# Free energy of the φ⁴ field in the continuum plane: bounds proved in Lean

## Problem

Take an L by L torus with lattice spacing a = 1/N, and a real field φ on its sites. The free field of mass 1 has density proportional to exp(−(1/2) Σ (φ(x) − φ(y))² − (a²/2) Σ φ(x)²), where the first sum is over the bonds and the second over the sites. With c the variance of φ at one site, the Wick-ordered fourth power is :φ⁴: = φ⁴ − 6cφ² + 3c². Let Z(N, L) be the mean of exp(−(a²/4) Σ :φ(x)⁴:) in the free field, and let p(N) be the limit of log Z(N, L) / (aL)² as L goes to infinity. The number is the pressure of the continuum theory: the limit of p(N) as N goes to infinity. It is less than 1.

## Result

The exact value is between 0.0027852555570515728 and 0.0027852555599728306. The gap is 1.0e-9 of its size. This result is probabilistic: some of the numerical facts use random numbers, and the proof shows that the chance of a false bound passing is at most 10⁻⁹.

## The claim in Lean 4

```lean
import Mathlib

namespace Problem

noncomputable section

abbrev Site (L : ℕ) := ZMod L × ZMod L

def freeWeight (a : ℝ) (L : ℕ) [NeZero L] (φ : Site L → ℝ) : ℝ :=
  Real.exp (-∑ x : Site L,
    ((φ (x + (1, 0)) - φ x) ^ 2 + (φ (x + (0, 1)) - φ x) ^ 2 + a ^ 2 * φ x ^ 2) / 2)

/-- The mean of `f` in the free field with lattice spacing `a`. -/
def freeMean (a : ℝ) (L : ℕ) [NeZero L] (f : (Site L → ℝ) → ℝ) : ℝ :=
  (∫ φ : Site L → ℝ, f φ * freeWeight a L φ) / ∫ φ : Site L → ℝ, freeWeight a L φ

def wick (c t : ℝ) : ℝ := t ^ 4 - 6 * c * t ^ 2 + 3 * c ^ 2

def partition (a : ℝ) (L : ℕ) [NeZero L] : ℝ :=
  let c := freeMean a L fun φ => φ 0 ^ 2
  freeMean a L fun φ => Real.exp (-(a ^ 2 / 4) * ∑ x : Site L, wick c (φ x))

def pressure (a : ℝ) : ℝ :=
  Filter.limsup (fun L : ℕ => Real.log (partition a (L + 1)) / (a * ((L : ℝ) + 1)) ^ 2) Filter.atTop

end

end Problem

noncomputable def value : ℝ :=
  Filter.limsup (fun N : ℕ => min 1 (Problem.pressure (1 / ((N : ℝ) + 1)))) Filter.atTop

def Lower (b : ℝ) : Prop := b ≤ value

def Upper (b : ℝ) : Prop := value ≤ b
```

## Numerical facts for the lower bound

The proof assumes some finite numerical facts, as the proposition `Facts`, with their definitions in the namespace `Numerics`. They were checked in ball arithmetic by a generated program, which isn't shown.

Some assertions are random. `Passes d` says that those hold for a draw `d` of independent uniform numbers, whose law is `Chance.law`. Of them, `Facts` says only that they hold with probability above 10⁻⁹.

## Proof for the lower bound

Comments that start with `-->` or `/->` are Lean's own output: what is new in the first goal and its hypotheses before the next tactic, apart from very long entries. In them, … is a subterm that hasn't changed since that goal or hypothesis was last shown.

```lean
section -- P.Lin

noncomputable section
namespace Phi
set_option maxHeartbeats 300000
set_option autoImplicit false
open Finset Filter Topology Real
open Matrix Matrix.Norms.L2Operator Kronecker
/-! Lindblad flows on matrices, and their mixing. -/
macro "fins" xs:ident* : command => `(variable {$xs* : Type} $[[Fintype $xs]]* $[[DecidableEq $xs]]*)
fins ι κ ι' κ'
abbrev Mat (ι κ : Type) := Matrix ι κ ℝ

def nsq (v : ι → ℝ) : ℝ := v ⬝ᵥ v

section
variable (X : Mat ι κ) (u w : ι → ℝ) (v : κ → ℝ) {c : ℝ}
lemma nsq_sum : nsq u = ∑ i, u i ^ 2 := by simp [nsq, dotProduct, sq]
lemma nsq_eq : nsq u = ‖WithLp.toLp 2 u‖ ^ 2 := by simp [nsq_sum, EuclideanSpace.norm_sq_eq]
lemma nsq0 : 0 ≤ nsq u := by rw [nsq_eq]; /-> ⊢ 0 ≤ ‖WithLp.toLp 2 u‖ ^ 2 -/ positivity
@[simp] lemma nsq_single (i : ι) : nsq (Pi.single i 1) = 1 := by simp [nsq]
lemma nsq_add : nsq (u + w) = nsq u + 2 * u ⬝ᵥ w + nsq w := by simp [nsq, dotProduct_comm w]; /-> ⊢ u ⬝ᵥ u + u ⬝ᵥ w + (u ⬝ᵥ w + w ⬝ᵥ w) = u ⬝ᵥ u + 2 * u ⬝ᵥ w + w ⬝ᵥ w -/ ring
lemma nsq_smul : nsq (c • u) = c ^ 2 * nsq u := by simp [nsq]; /-> ⊢ c * (c * u ⬝ᵥ u) = c ^ 2 * u ⬝ᵥ u -/ ring
lemma dot_sq : (u ⬝ᵥ w) ^ 2 ≤ nsq u * nsq w := by simp only [nsq_sum]; /-> ⊢ (u ⬝ᵥ w) ^ 2 ≤ (∑ i, u i ^ 2) * ∑ i, w i ^ 2 -/ exact sum_mul_sq_le_sq_mul_sq ..
lemma nsq_mul : nsq (X *ᵥ v) ≤ ‖X‖ ^ 2 * nsq v := by
  grw [nsq_eq, nsq_eq, ← mul_pow, ← l2_opNorm_mulVec]; /-> ⊢ ‖WithLp.toLp 2 (X *ᵥ v)‖ ^ 2 ≤ ‖(EuclideanSpace.equiv ι ℝ).symm (X *ᵥ (WithLp.toLp 2 v).ofLp)‖ ^ 2 -/ rfl
lemma bil_abs : |u ⬝ᵥ X *ᵥ v| ≤ ‖X‖ * (√(nsq u) * √(nsq v)) :=
  abs_le_of_sq_le_sq (by have := nsq0 u; grw [dot_sq, nsq_mul]; simp [mul_pow, nsq0, mul_left_comm]) (by positivity)
lemma bil_le : 2 * u ⬝ᵥ X *ᵥ v ≤ ‖X‖ * (nsq u + nsq v) := by
  grw [le_of_abs_le (bil_abs ..), mul_left_comm, ← mul_assoc 2, two_mul_le_add_sq]; /-> ⊢ ‖X‖ * (√(nsq u) ^ 2 + √(nsq v) ^ 2) ≤ ‖X‖ * (nsq u + nsq v) -/ simp [nsq0]
lemma norm_le_nsq (h : 0 ≤ c) (e : ∀ v, nsq (X *ᵥ v) ≤ c ^ 2 * nsq v) : ‖X‖ ≤ c := by
  rw [l2_opNorm_def]; simp only [nsq_eq, ← mul_pow] at e
  --> e : ∀ (v : κ → ℝ), ‖WithLp.toLp 2 (X *ᵥ v)‖ ^ 2 ≤ (c * ‖WithLp.toLp 2 v‖) ^ 2
  --> ⊢ ‖(toEuclideanLin ≪≫ₗ LinearMap.toContinuousLinearMap) X‖ ≤ c
  exact ContinuousLinearMap.opNorm_le_bound _ h fun v => le_of_sq_le_sq (e v) (by positivity)
lemma norm_le_bil (h : 0 ≤ c) (e : ∀ u v, 2 * u ⬝ᵥ X *ᵥ v ≤ c * (nsq u + nsq v)) : ‖X‖ ≤ c := by
  refine le_of_forall_gt_imp_ge_of_dense fun d a => norm_le_nsq X (by linarith) fun v => ?_
  --> d : ℝ;  a : c < d;  v : κ → ℝ  ⊢ nsq (X *ᵥ v) ≤ d ^ 2 * nsq v
  have := e (X *ᵥ v) (d • v)
  --> this : 2 * X *ᵥ v ⬝ᵥ X *ᵥ d • v ≤ c * (nsq (X *ᵥ v) + nsq (d • v))
  have p := add_nonneg (nsq0 (X *ᵥ v)) (nsq0 (d • v))
  --> p : 0 ≤ nsq (X *ᵥ v) + nsq (d • v)
  grw [a.le, nsq_smul, mulVec_smul, dotProduct_smul, ← nsq, smul_eq_mul] at this
  --> this : 2 * (d * nsq (X *ᵥ v)) ≤ d * (nsq (X *ᵥ v) + d ^ 2 * nsq v)
  exact le_of_mul_le_mul_left (by linarith) (h.trans_lt a)
@[simp] lemma norm_tr : ‖Xᵀ‖ = ‖X‖ := l2_opNorm_conjTranspose X
lemma norm_le_frob : ‖X‖ ≤ √(∑ i, ∑ j, X i j ^ 2) := norm_le_nsq X (sqrt_nonneg _) fun v => by
  --> ⊢ nsq (X *ᵥ v) ≤ √(∑ i, ∑ j, X i j ^ 2) ^ 2 * nsq v
  rw [sq_sqrt (by positivity), nsq_sum, sum_mul]; gcongr; rw [← nsq_sum]; /-> i : ι;  a✝ : i ∈ univ  ⊢ (X *ᵥ v) i ^ 2 ≤ nsq (X i) * nsq v -/ exact dot_sq ..
lemma entry_le (i j) : |X i j| ≤ ‖X‖ := by simpa using bil_abs X (Pi.single i 1) (Pi.single j 1)
lemma dot_tr : v ⬝ᵥ Xᵀ *ᵥ u = X *ᵥ v ⬝ᵥ u := by rw [dotProduct_transpose_mulVec, dotProduct_comm]
end

lemma pow_lim {A : Type} [NormedRing A] [NormedAlgebra ℝ A] [CompleteSpace A] {T : ℕ → A} {Q : A} {h : ℕ → ℝ} {k : ℕ → ℕ} {t : ℝ}
    (a : Tendsto T atTop (𝓝 Q)) (b : Tendsto h atTop (𝓝 0)) (c : Tendsto (fun N => k N * h N) atTop (𝓝 t)) :
    Tendsto (fun N => (1 + h N • T N) ^ k N) atTop (𝓝 (NormedSpace.exp (t • Q))) := by
  let := NormedAlgebra.restrictScalars ℚ ℝ A
  have d : HasStrictFDerivAt NormedSpace.exp (ContinuousLinearEquiv.refl ℝ A : A →L[ℝ] A) 0 := hasStrictFDerivAt_exp_zero
  have z := zero_smul ℝ Q ▸ b.smul a
  --> z : Tendsto (fun x => h x • T x) atTop (𝓝 0)
  have := d.to_localInverse.hasFDerivAt.hasFDerivWithinAt.lim (s := .univ) z (by simp) ((c.smul a).congr fun _ => mul_smul ..)
  --> this : Tendsto (fun n => ↑(k n) • (HasStrictFDerivAt.localInverse NormedSpace.exp (ContinuousLinearEquiv.refl ℝ A) 0 d (NormedSpace.exp 0 + h n • T n) - HasStrictFDerivAt.localInverse NormedSpace.exp (ContinuousLinearEquiv.refl ℝ A) 0 d (NormedSpace.exp 0))) atTop (𝓝 (↑(ContinuousLinearEquiv.refl ℝ A).symm (t • Q)))
  refine ((NormedSpace.exp_continuous.tendsto _).comp this).congr' ?_
  --> ⊢ (NormedSpace.exp ∘ fun n => ↑(k n) • (HasStrictFDerivAt.localInverse NormedSpace.exp (ContinuousLinearEquiv.refl ℝ A) 0 d (NormedSpace.exp 0 + h n • T n) - HasStrictFDerivAt.localInverse NormedSpace.exp (ContinuousLinearEquiv.refl ℝ A) 0 d (NormedSpace.exp 0))) =ᶠ[atTop] fun N => (1 + h N • T N) ^ k N
  filter_upwards [(z.const_add 1).eventually (by simpa using d.eventually_right_inverse)] with N e
  --> N : ℕ
  --> e : NormedSpace.exp (HasStrictFDerivAt.localInverse NormedSpace.exp (ContinuousLinearEquiv.refl ℝ A) 0 d (1 + h N • T N)) = 1 + h N • T N
  --> ⊢ … N = (1 + h N • T N) ^ k N
  rw [d.localInverse_apply_image]
  --> ⊢ (NormedSpace.exp ∘ fun n => ↑(k n) • (… - 0)) N = (1 + h N • T N) ^ k N
  simp only [Function.comp, sub_zero, Nat.cast_smul_eq_nsmul, NormedSpace.exp_nsmul, NormedSpace.exp_zero, e]

structure Sys (ι : Type) where (Q R : Mat ι ι)

@[simps] def sw (M : Mat ι ι') (M' : Mat κ κ') : Mat ι κ →ₗ[ℝ] Mat ι' κ' :=
  ⟨⟨fun X => Mᵀ * X * M', by simp [Matrix.mul_add, Matrix.add_mul]⟩, by simp⟩
def ap : Mat (ι × κ) (ι × κ) →ₗ[ℝ] Mat ι κ →ₗ[ℝ] Mat ι κ :=
  .mk₂ ℝ (fun K X => .of fun i j => ∑ p, X p.1 p.2 * K p (i, j)) (by intros; ext; /-> m₁✝ m₂✝ : Mat (ι × κ) (ι × κ);  n✝ : Mat ι κ;  i✝ : ι;  j✝ : κ  ⊢ of (fun i j => ∑ p, n✝ p.1 p.2 * (m₁✝ + m₂✝) p (i, j)) i✝ j✝ = ((of fun i j => ∑ p, n✝ p.1 p.2 * m₁✝ p (i, j)) + of fun i j => ∑ p, n✝ p.1 p.2 * m₂✝ p (i, j)) i✝ j✝ -/ simp [mul_add, sum_add_distrib])
    (by intros; ext; simp [mul_sum, mul_left_comm]) (by intros; ext; simp [add_mul, sum_add_distrib]) (by intros; ext; /-> c✝ : ℝ;  m✝ : Mat (ι × κ) (ι × κ);  n✝ : Mat ι κ;  i✝ : ι;  j✝ : κ  ⊢ of (fun i j => ∑ p, (c✝ • n✝) p.1 p.2 * m✝ p (i, j)) i✝ j✝ = (c✝ • of fun i j => ∑ p, n✝ p.1 p.2 * m✝ p (i, j)) i✝ j✝ -/ simp [mul_sum, mul_assoc])
def Pos (X : Mat ι ι) : Prop := ∀ v, 0 ≤ v ⬝ᵥ X *ᵥ v

variable (s : Sys ι) (t : Sys κ) (L : ℝ) (M : Mat ι ι) (M' : Mat κ κ) (X : Mat ι κ)

def kron : Sys (ι × κ) := ⟨s.Q ⊗ₖ 1 + 1 ⊗ₖ t.Q + s.R ⊗ₖ t.R, s.R ⊗ₖ 1 + 1 ⊗ₖ t.R⟩
def Lv := ap (kron s t).Q
def fl := ap (NormedSpace.exp (L • (kron s t).Q))
def Rg : ℝ := trace (NormedSpace.exp (L • (kron s t).Q) * M ⊗ₖ M')

lemma dot_sw (M : Mat ι ι') (M' : Mat κ κ') (u v) : u ⬝ᵥ sw M M' X *ᵥ v = M *ᵥ u ⬝ᵥ X *ᵥ M' *ᵥ v := by
  simp only [sw_apply, ← mulVec_mulVec, dot_tr]
lemma norm_sw (M : Mat ι ι') (M' : Mat κ κ') : ‖sw M M' X‖ ≤ ‖M‖ * ‖X‖ * ‖M'‖ := by
  grw [sw_apply, l2_opNorm_mul, l2_opNorm_mul, norm_tr]
lemma Pos.sw {X : Mat ι ι} (h : Pos X) (M : Mat ι κ) : Pos (sw M M X) := fun _ => by rw [dot_sw]; /-> ⊢ 0 ≤ M *ᵥ x✝ ⬝ᵥ X *ᵥ M *ᵥ x✝ -/ apply h
lemma ap_one : ap 1 X = X := by ext; /-> i✝ : ι;  j✝ : κ  ⊢ (ap 1) X i✝ j✝ = X i✝ j✝ -/ simp [ap, one_apply]
lemma ap_mul (K K') : ap (K * K') X = ap K' (ap K X) := by
  ext; simp [ap, mul_apply, mul_sum, sum_mul, mul_assoc]; /-> i✝ : ι;  j✝ : κ  ⊢ ∑ x, ∑ i, X x.1 x.2 * (K x i * K' i (i✝, j✝)) = ∑ x, ∑ x_1, X x_1.1 x_1.2 * (K x_1 x * K' x (i✝, j✝)) -/ exact sum_comm
lemma ap_kron : ap (M ⊗ₖ M') X = sw M M' X := by
  ext; simp [ap, mul_apply, sum_mul, Fintype.sum_prod_type_right]; congr! 2; /-> i✝ : ι;  j✝ x✝¹ : κ;  a✝¹ : x✝¹ ∈ univ;  x✝ : ι;  a✝ : x✝ ∈ univ  ⊢ X x✝ x✝¹ * (M x✝ i✝ * M' x✝¹ j✝) = M x✝ i✝ * X x✝ x✝¹ * M' x✝¹ j✝ -/ ring
lemma Lv_eq : Lv s t X = s.Qᵀ * X + X * t.Q + s.Rᵀ * X * t.R := by simp [Lv, kron, ap_kron]
@[simp] lemma fl_zero : fl s t 0 X = X := by simp [fl, ap_one]
lemma fl_Lv : fl s t L (Lv s t X) = Lv s t (fl s t L X) := by
  simp only [fl, Lv, ← ap_mul]; congr 2; /-> ⊢ (kron s t).Q * NormedSpace.exp (L • (kron s t).Q) = NormedSpace.exp (L • (kron s t).Q) * (kron s t).Q -/ exact ((Commute.refl _).smul_right L).exp_right

lemma fl_deriv (f : Mat ι κ →ₗ[ℝ] ℝ) : HasDerivAt (fun L => f (fl s t L X)) (f (fl s t L (Lv s t X))) L := by
  rw [fl, Lv, ← ap_mul]
  --> ⊢ HasDerivAt (fun L => f ((fl s t L) X)) (f ((ap ((kron s t).Q * NormedSpace.exp (L • (kron s t).Q))) X)) L
  exact (f ∘ₗ ap.flip X).toContinuousLinearMap.hasFDerivAt.comp_hasDerivAt L (hasDerivAt_exp_smul_const' (kron s t).Q L)

lemma fl_const (f : Mat ι κ →ₗ[ℝ] ℝ) (h : ∀ L, f (fl s t L (Lv s t X)) = 0) : f (fl s t L X) = f X := by
  simpa using is_const_of_deriv_eq_zero (fun L => (fl_deriv s t L X f).differentiableAt) (fun _ => (fl_deriv ..).deriv.trans (h _)) L 0

lemma fl_lim (K) : ∃ Y : ℕ → ℕ → Mat ι κ, (∀ N, Y N 0 = X) ∧ Tendsto (fun N => Y N N) atTop (𝓝 (fl s t L X)) ∧
    ∀ N k, Y N (k + 1) = Y N k + (L / N) • (Lv s t (Y N k) + (L / N) • ap K (Y N k)) := by
  have a := tendsto_const_div_atTop_nhds_zero_nat L
  --> a : Tendsto (fun n => L / ↑n) atTop (𝓝 0)
  have := pow_lim (k := id) ((a.smul_const K).const_add (kron s t).Q) a (t := L)
    (tendsto_const_nhds.congr' ((eventually_gt_atTop 0).mono fun _ _ => by dsimp; /-> x✝¹ : ℕ;  x✝ : 0 < x✝¹  ⊢ L = ↑x✝¹ * (L / ↑x✝¹) -/ field))
  --> this : Tendsto (fun N => (1 + (L / ↑N) • ((kron s t).Q + (L / ↑N) • K)) ^ id N) atTop (𝓝 (NormedSpace.exp (L • ((kron s t).Q + 0 • K))))
  rw [zero_smul, add_zero] at this
  --> this : Tendsto … atTop (𝓝 (NormedSpace.exp (L • (kron s t).Q)))
  exact ⟨fun N k => ap ((1 + (L / N) • ((kron s t).Q + (L / N) • K)) ^ k) X, by simp [ap_one],
    ((ap.flip X).continuous_of_finiteDimensional.tendsto _).comp this, by simp [pow_succ, ap_mul, ap_one, Lv]⟩

variable {s t L X}

lemma Pos.fl {X} (h : Pos X) (l : 0 ≤ L) : Pos (fl s s L X) := fun v => by
  --> ⊢ 0 ≤ v ⬝ᵥ (Phi.fl s s L) X *ᵥ v
  obtain ⟨Y, a, b, c⟩ := fl_lim s s L X (s.Q ⊗ₖ s.Q)
  --> Y : ℕ → ℕ → Mat ι ι;  a : ∀ (N : ℕ), Y N 0 = X
  --> b : Tendsto (fun N => Y N N) atTop (𝓝 ((Phi.fl s s L) X))
  --> c : ∀ (N k : ℕ), Y N (k + 1) = Y N k + (L / ↑N) • ((Lv s s) (Y N k) + (L / ↑N) • (ap (kroneckerMap (fun x1 x2 => x1 * x2) s.Q s.Q)) (Y N k))
  suffices ∀ N k, Pos (Y N k) from
    ge_of_tendsto' (((by fun_prop : Continuous (v ⬝ᵥ · *ᵥ v)).tendsto _).comp b) fun _ => this ..
  --> ⊢ ∀ (N k : ℕ), Pos (Y N k)
  intro N k
  --> N k : ℕ
  induction k with
  --> ⊢ Pos (Y N 0)
  | zero => rwa [a]
  | succ k h =>
    --> h : Pos (Y N k)  ⊢ Pos (Y N (k + 1))
    intro v
    --> ⊢ 0 ≤ v ⬝ᵥ Y N (k + 1) *ᵥ v
    have := h (v + (L / N) • s.Q *ᵥ v)
    --> this : 0 ≤ (v + (L / ↑N) • s.Q *ᵥ v) ⬝ᵥ Y N k *ᵥ (v + (L / ↑N) • s.Q *ᵥ v)
    simp [c, Lv_eq, ap_kron, add_mulVec, smul_mulVec, ← mulVec_mulVec, dot_tr, mulVec_add, mulVec_smul] at this ⊢
    --> this : 0 ≤ v ⬝ᵥ Y N k *ᵥ v + L / ↑N * s.Q *ᵥ v ⬝ᵥ Y N k *ᵥ v + L / ↑N * (v ⬝ᵥ Y N k *ᵥ s.Q *ᵥ v + L / ↑N * s.Q *ᵥ v ⬝ᵥ Y N k *ᵥ s.Q *ᵥ v)
    --> ⊢ 0 ≤ v ⬝ᵥ Y N k *ᵥ v + (L / ↑N * s.Q *ᵥ v ⬝ᵥ Y N k *ᵥ v + L / ↑N * v ⬝ᵥ Y N k *ᵥ s.Q *ᵥ v + L / ↑N * s.R *ᵥ v ⬝ᵥ Y N k *ᵥ s.R *ᵥ v + L / ↑N * (L / ↑N * s.Q *ᵥ v ⬝ᵥ Y N k *ᵥ s.Q *ᵥ v))
    linear_combination this + L / N * h (s.R *ᵥ v)

lemma fl_le {X δ} (f : Mat ι ι →ₗ[ℝ] ℝ) (p : ∀ X, Pos X → 0 ≤ f X) (h : Pos (δ • X - Lv s s X)) (l : 0 ≤ L) :
    f (fl s s L X) ≤ exp (δ * L) * f X := by
  have := fun L => (fl_deriv s s L X f).fun_div (hasDerivAt_const_mul δ).exp (exp_ne_zero _)
  --> this : ∀ (L : ℝ), HasDerivAt (fun y => f ((fl s s y) X) / rexp (δ * y)) ((f ((fl s s L) ((Lv s s) X)) * rexp (δ * L) - f ((fl s s L) X) * (rexp (δ * L) * δ)) / rexp (δ * L) ^ 2) L
  simpa [div_le_iff₀', exp_pos] using antitoneOn_of_hasDerivWithinAt_nonpos (convex_Ici 0)
    (HasDerivAt.continuousOn fun _ _ => this _) (fun _ _ => (this _).hasDerivWithinAt) (fun x e => by
      --> x : ℝ;  e : x ∈ interior (Set.Ici 0)
      --> ⊢ (f ((fl s s x) ((Lv s s) X)) * rexp (δ * x) - f ((fl s s x) X) * (rexp (δ * x) * δ)) / rexp (δ * x) ^ 2 ≤ 0
      have := p _ (h.fl (s := s) (interior_subset e))
      --> this : 0 ≤ f ((fl s s x) (δ • X - (Lv s s) X))
      simp at this; grw [this]; apply le_of_eq; ring) (le_refl (0 : ℝ)) l l

lemma rank_one (f : Mat ι κ →ₗ[ℝ] ℝ) (G) {e : ℝ} (e0 : 0 ≤ e) (h : ∀ X, ‖fl s t L X - f X • G‖ ≤ e * ‖X‖) :
    |Rg s t L M M' - f (sw M M' G)| ≤ Fintype.card ι * Fintype.card κ * (‖M‖ * e * ‖M'‖) := by
  trans |∑ p : ι × κ, sw M M' (fl s t L (single p.1 p.2 1) - f (single p.1 p.2 1) • G) p.1 p.2|
  --> ⊢ |Rg s t L M M' - f ((sw M M') G)| ≤ |∑ p, (sw M M') ((fl s t L) (single p.1 p.2 1) - f (single p.1 p.2 1) • G) p.1 p.2|
  · simp only [map_sub, Matrix.sub_apply, sum_sub_distrib, map_smul]
    --> ⊢ |Rg s t L M M' - f ((sw M M') G)| ≤ |∑ x, (sw M M') ((fl s t L) (single x.1 x.2 1)) x.1 x.2 - ∑ x, (f (single x.1 x.2 1) • (sw M M') G) x.1 x.2|
    refine le_of_eq (congrArg _ (congrArg₂ _ ?_ ?_))
    --> ⊢ Rg s t L M M' = ∑ x, (sw M M') ((fl s t L) (single x.1 x.2 1)) x.1 x.2
    · simp only [← ap_kron, fl, ← ap_mul]; /-> ⊢ Rg s t L M M' = ∑ x, (ap (NormedSpace.exp (L • (kron s t).Q) * kroneckerMap (fun x1 x2 => x1 * x2) M M')) (single x.1 x.2 1) x.1 x.2 -/ simp [ap, single_apply, ← Prod.ext_iff, Rg, trace]
    --> ⊢ f ((sw M M') G) = ∑ x, (f (single x.1 x.2 1) • (sw M M') G) x.1 x.2
    generalize sw M M' G = X
    --> X : Mat ι κ  ⊢ f X = ∑ x, (f (single x.1 x.2 1) • X) x.1 x.2
    simp only [Matrix.smul_apply, smul_eq_mul, mul_comm (f _)]
    --> ⊢ f X = ∑ x, X x.1 x.2 * f (single x.1 x.2 1)
    simp only [← smul_eq_mul, ← f.map_smul, ← map_sum]
    --> ⊢ f X = f (∑ x, X x.1 x.2 • single x.1 x.2 1)
    simp only [smul_single, smul_eq_mul, mul_one, Fintype.sum_prod_type, ← matrix_eq_sum_single]
  --> ⊢ |∑ p, (sw M M') ((fl s t L) (single p.1 p.2 1) - f (single p.1 p.2 1) • G) p.1 p.2| ≤ …
  grw [abs_sum_le_sum_abs, entry_le, norm_sw, h, norm_le_frob (single _ _ _)]
  --> ⊢ ∑ i, ‖M‖ * (e * √(∑ i_1, ∑ j, single i.1 i.2 1 i_1 j ^ 2)) * ‖M'‖ ≤ …
  simp [single_apply, ite_and]

def Dis (s : Sys ι) (o : ι → ℝ) (z γ : ℝ) : Prop := ∀ u, 2 * u ⬝ᵥ s.Q *ᵥ u + z * nsq (s.R *ᵥ u) + γ * nsq u ≤ 2 * (u ⬝ᵥ o) ^ 2
def Mixes (s : Sys ι) (t : Sys κ) (f : Mat ι κ →ₗ[ℝ] ℝ) (ρ : ℝ) : Prop :=
  ∀ᶠ h in 𝓝 (0 : ℝ), 0 ≤ h → ∀ X, ‖X + h • Lv s t X‖ ≤ (1 - h * ρ) * ‖X‖ + 2 * h * |f X|

variable {o : ι → ℝ} {o' : κ → ℝ} {f : Mat ι κ →ₗ[ℝ] ℝ} {γ ρ η ν μ : ℝ}

lemma Dis.step (d : Dis s o 1 γ) (e : ρ < γ) : ∀ᶠ h in 𝓝 (0 : ℝ), 0 ≤ h → ∀ u, nsq (u + h • (s.Q *ᵥ u - (u ⬝ᵥ o) • o)) +
    h * nsq (s.R *ᵥ u) + h ^ 2 * nsq (s.Q *ᵥ u - (u ⬝ᵥ o) • o) ≤ (1 - h * ρ) * nsq u := by
  filter_upwards [(tendsto_id.mul_const (‖s.Q - vecMulVec o o‖ ^ 2)).eventually_le_const (u := (γ - ρ) / 2) (by simpa)] with h a p u
  --> h : ℝ;  a : id h * ‖s.Q - vecMulVec o o‖ ^ 2 ≤ (γ - ρ) / 2;  p : 0 ≤ h;  u : ι → ℝ
  have := nsq_mul (s.Q - vecMulVec o o) u
  --> this : nsq ((s.Q - vecMulVec o o) *ᵥ u) ≤ ‖s.Q - vecMulVec o o‖ ^ 2 * nsq u
  have q := nsq0 u
  --> q : 0 ≤ nsq u
  simp [sub_mulVec, vecMulVec_mulVec, dotProduct_comm o] at this a
  --> a : h * ‖s.Q - vecMulVec o o‖ ^ 2 ≤ (γ - ρ) / 2
  --> this : nsq (s.Q *ᵥ u - (u ⬝ᵥ o) • o) ≤ ‖s.Q - vecMulVec o o‖ ^ 2 * nsq u
  simp [nsq_add, nsq_smul]
  --> ⊢ nsq u + 2 * (h * (u ⬝ᵥ s.Q *ᵥ u - u ⬝ᵥ o * u ⬝ᵥ o)) + … + h * nsq (s.R *ᵥ u) + h ^ 2 * nsq (s.Q *ᵥ u - (u ⬝ᵥ o) • o) ≤ (1 - h * ρ) * nsq u
  linear_combination h * d u + 2 * h ^ 2 * this + 2 * h * nsq u * a

theorem Dis.mixes (d : Dis s o 1 γ) (d' : Dis t o' 1 γ) (n : nsq o = 1) (n' : nsq o' = 1) (e0 : 0 ≤ η)
    (hf : ∀ X, |o ⬝ᵥ X *ᵥ o'| ≤ |f X| + η * ‖X‖) (e : ρ + 1 + 2 * η < γ) : Mixes s t f ρ := by
  filter_upwards [d.step e, d'.step e, (tendsto_id.mul_const ρ).eventually_le_const (u := 1) (by simp)] with h a b c p X
  --> h : ℝ
  --> a : 0 ≤ h → ∀ (u : ι → ℝ), nsq (u + h • (s.Q *ᵥ u - (u ⬝ᵥ o) • o)) + h * nsq (s.R *ᵥ u) + h ^ 2 * nsq (s.Q *ᵥ u - (u ⬝ᵥ o) • o) ≤ (1 - h * (ρ + 1 + 2 * η)) * nsq u
  --> b : 0 ≤ h → ∀ (u : κ → ℝ), nsq (u + h • (t.Q *ᵥ u - (u ⬝ᵥ o') • o')) + h * nsq (t.R *ᵥ u) + h ^ 2 * nsq (t.Q *ᵥ u - (u ⬝ᵥ o') • o') ≤ (1 - h * (ρ + 1 + 2 * η)) * nsq u
  --> c : id h * ρ ≤ 1;  p : 0 ≤ h;  X : Mat ι κ
  --> ⊢ ‖X + h • (Lv s t) X‖ ≤ (1 - h * ρ) * ‖X‖ + 2 * h * |f X|
  have : 0 ≤ 1 - h * ρ := sub_nonneg.2 c
  refine norm_le_bil _ (by positivity) fun u v => ?_
  --> u : ι → ℝ;  v : κ → ℝ
  --> ⊢ 2 * u ⬝ᵥ (X + h • (Lv s t) X) *ᵥ v ≤ ((1 - h * ρ) * ‖X‖ + 2 * h * |f X|) * (nsq u + nsq v)
  have b1 := bil_le X (u + h • (s.Q *ᵥ u - (u ⬝ᵥ o) • o)) (v + h • (t.Q *ᵥ v - (v ⬝ᵥ o') • o'))
  --> b1 : 2 * (u + h • (s.Q *ᵥ u - (u ⬝ᵥ o) • o)) ⬝ᵥ X *ᵥ (v + h • (t.Q *ᵥ v - (v ⬝ᵥ o') • o')) ≤ ‖X‖ * (nsq (u + h • (s.Q *ᵥ u - (u ⬝ᵥ o) • o)) + nsq (v + h • (t.Q *ᵥ v - (v ⬝ᵥ o') • o')))
  have b2 := bil_le (-X) (s.Q *ᵥ u - (u ⬝ᵥ o) • o) (t.Q *ᵥ v - (v ⬝ᵥ o') • o')
  --> b2 : 2 * (s.Q *ᵥ u - (u ⬝ᵥ o) • o) ⬝ᵥ -X *ᵥ (t.Q *ᵥ v - (v ⬝ᵥ o') • o') ≤ ‖-X‖ * (nsq (s.Q *ᵥ u - (u ⬝ᵥ o) • o) + nsq (t.Q *ᵥ v - (v ⬝ᵥ o') • o'))
  have b3 := bil_le (-X) (u + (-2 * u ⬝ᵥ o) • o) (v + (-2 * v ⬝ᵥ o') • o')
  --> b3 : 2 * (u + (-2 * u ⬝ᵥ o) • o) ⬝ᵥ -X *ᵥ (v + (-2 * v ⬝ᵥ o') • o') ≤ ‖-X‖ * (nsq (u + (-2 * u ⬝ᵥ o) • o) + nsq (v + (-2 * v ⬝ᵥ o') • o'))
  have b4 : o ⬝ᵥ X *ᵥ o' * (2 * u ⬝ᵥ o * v ⬝ᵥ o') ≤ (|f X| + η * ‖X‖) * (nsq u + nsq v) := by
    grw [le_abs_self (_ * (_ * _)), abs_mul, hf, abs_mul, abs_mul, abs_two, two_mul_le_add_sq, sq_abs, sq_abs, dot_sq, dot_sq, n, n']
    --> ⊢ (|f X| + η * ‖X‖) * (nsq u * 1 + nsq v * 1) ≤ (|f X| + η * ‖X‖) * (nsq u + nsq v)
    simp
  simp only [nsq_add, nsq_smul, n, n'] at b3
  --> b3 : … ≤ ‖-X‖ * (nsq u + 2 * u ⬝ᵥ (-2 * u ⬝ᵥ o) • o + (-2 * u ⬝ᵥ o) ^ 2 * 1 + (nsq v + 2 * v ⬝ᵥ (-2 * v ⬝ᵥ o') • o' + (-2 * v ⬝ᵥ o') ^ 2 * 1))
  simp [Lv_eq, add_mulVec, smul_mulVec, ← mulVec_mulVec, dot_tr, mulVec_add, mulVec_smul, mulVec_sub, neg_mulVec, mulVec_neg] at b1 b2 b3 ⊢
  --> b1 : 2 * (u ⬝ᵥ X *ᵥ v + h * (s.Q *ᵥ u ⬝ᵥ X *ᵥ v - u ⬝ᵥ o * o ⬝ᵥ X *ᵥ v) + h * (u ⬝ᵥ X *ᵥ t.Q *ᵥ v + h * (s.Q *ᵥ u ⬝ᵥ X *ᵥ t.Q *ᵥ v - u ⬝ᵥ o * o ⬝ᵥ X *ᵥ t.Q *ᵥ v) - v ⬝ᵥ o' * (u ⬝ᵥ X *ᵥ o' + h * (s.Q *ᵥ u ⬝ᵥ X *ᵥ o' - u ⬝ᵥ o * o ⬝ᵥ X *ᵥ o')))) ≤ …
  --> b2 : 2 * (u ⬝ᵥ o * o ⬝ᵥ X *ᵥ t.Q *ᵥ v - s.Q *ᵥ u ⬝ᵥ X *ᵥ t.Q *ᵥ v + v ⬝ᵥ o' * (s.Q *ᵥ u ⬝ᵥ X *ᵥ o' - u ⬝ᵥ o * o ⬝ᵥ X *ᵥ o')) ≤ ‖X‖ * …
  --> b3 : 2 * (2 * u ⬝ᵥ o * o ⬝ᵥ X *ᵥ v + -(u ⬝ᵥ X *ᵥ v) + 2 * v ⬝ᵥ o' * (u ⬝ᵥ X *ᵥ o' + -(2 * u ⬝ᵥ o * o ⬝ᵥ X *ᵥ o'))) ≤ ‖X‖ * (nsq u + -(2 * (2 * u ⬝ᵥ o * u ⬝ᵥ o)) + (2 * u ⬝ᵥ o) ^ 2 + (nsq v + -(2 * (2 * v ⬝ᵥ o' * v ⬝ᵥ o')) + (2 * v ⬝ᵥ o') ^ 2))
  --> ⊢ 2 * (u ⬝ᵥ X *ᵥ v + (h * s.Q *ᵥ u ⬝ᵥ X *ᵥ v + h * u ⬝ᵥ X *ᵥ t.Q *ᵥ v + h * s.R *ᵥ u ⬝ᵥ X *ᵥ t.R *ᵥ v)) ≤ …
  linear_combination b1 + h ^ 2 * b2 + h * ((b3 + bil_le X u v) / 2 + 2 * b4 + bil_le X (s.R *ᵥ u) (t.R *ᵥ v)) + ‖X‖ * (a p u + b p v)

lemma Mixes.res (m : Mixes s t f ρ) (e : 0 ≤ μ) (X) : (ρ + μ) * ‖X‖ ≤ ‖μ • X - Lv s t X‖ + 2 * |f X| := by
  obtain ⟨h, p, a⟩ := Eventually.exists_gt m
  --> h : ℝ;  p : 0 < h
  --> a : 0 ≤ h → ∀ (X : Mat ι κ), ‖X + h • (Lv s t) X‖ ≤ (1 - h * ρ) * ‖X‖ + 2 * h * |f X|
  have := norm_add_le (X + h • Lv s t X) (h • (μ • X - Lv s t X))
  --> this : ‖X + h • (Lv s t) X + h • (μ • X - (Lv s t) X)‖ ≤ ‖X + h • (Lv s t) X‖ + ‖h • (μ • X - (Lv s t) X)‖
  grw [show X + h • Lv s t X + h • (μ • X - Lv s t X) = (1 + h * μ) • X by module, a p.le,
    norm_smul_of_nonneg (by positivity), norm_smul_of_nonneg p.le] at this
  --> this : (1 + h * μ) * ‖X‖ ≤ (1 - h * ρ) * ‖X‖ + 2 * h * |f X| + h * ‖μ • X - (Lv s t) X‖
  exact le_of_mul_le_mul_left (by linarith) p

lemma Mixes.cone (m : Mixes s t f (ρ + 4 * ν)) (r : 1 / 2 ≤ ρ) (e : ∀ X, |f (Lv s t X)| ≤ ν * ‖X‖) (l : 0 ≤ L) (X) :
    ‖fl s t L X‖ - 4 * |f (fl s t L X)| ≤ exp (-ρ * L) * ‖X‖ := by
  obtain ⟨Y, a, b, c⟩ := fl_lim s t L X 0
  --> Y : ℕ → ℕ → Mat ι κ;  a : ∀ (N : ℕ), Y N 0 = X;  b : Tendsto (fun N => Y N N) atTop (𝓝 ((fl s t L) X))
  --> c : ∀ (N k : ℕ), Y N (k + 1) = Y N k + (L / ↑N) • ((Lv s t) (Y N k) + (L / ↑N) • (ap 0) (Y N k))
  have z := tendsto_const_div_atTop_nhds_zero_nat L
  --> z : Tendsto (fun n => L / ↑n) atTop (𝓝 0)
  refine le_of_tendsto_of_tendsto (b.norm.sub (((f.continuous_of_finiteDimensional.tendsto _).comp b).abs.const_mul 4))
    ((tendsto_one_add_div_pow_exp _).mul_const _) ?_
  --> ⊢ (fun x => ‖Y x x‖ - 4 * |(⇑f ∘ fun N => Y N N) x|) ≤ᶠ[atTop] fun x => (1 + -ρ * L / ↑x) ^ x * ‖X‖
  filter_upwards [z.eventually m, (z.const_mul ρ).eventually_le_const (u := 1) (by simp)] with N m q
  --> N : ℕ
  --> m : 0 ≤ L / ↑N → ∀ (X : Mat ι κ), ‖X + (L / ↑N) • (Lv s t) X‖ ≤ (1 - L / ↑N * (ρ + 4 * ν)) * ‖X‖ + 2 * (L / ↑N) * |f X|
  --> q : ρ * (L / ↑N) ≤ 1  ⊢ ‖Y N N‖ - 4 * |(⇑f ∘ fun N => Y N N) N| ≤ (1 + -ρ * L / ↑N) ^ N * ‖X‖
  suffices ∀ k, ‖Y N k‖ - 4 * |f (Y N k)| ≤ (1 + -ρ * L / N) ^ k * ‖X‖ from this N
  intro k
  --> k : ℕ
  have p : 0 ≤ L / N := by positivity
  have q : 0 ≤ 1 + -ρ * L / N := by linear_combination q
  induction k with
  --> ⊢ ‖Y N 0‖ - 4 * |f (Y N 0)| ≤ (1 + -ρ * L / ↑N) ^ 0 * ‖X‖
  | zero => simp [a]
  | succ k h =>
    --> h : ‖Y N k‖ - 4 * |f (Y N k)| ≤ (1 + -ρ * L / ↑N) ^ k * ‖X‖
    --> ⊢ ‖Y N (k + 1)‖ - 4 * |f (Y N (k + 1))| ≤ (1 + -ρ * L / ↑N) ^ (k + 1) * ‖X‖
    grw [pow_succ', mul_assoc, ← h, c]
    --> ⊢ ‖Y N k + (L / ↑N) • ((Lv s t) (Y N k) + (L / ↑N) • (ap 0) (Y N k))‖ - 4 * |f (Y N k + (L / ↑N) • ((Lv s t) (Y N k) + (L / ↑N) • (ap 0) (Y N k)))| ≤ (1 + -ρ * L / ↑N) * (‖Y N k‖ - 4 * |f (Y N k)|)
    have := abs_add' (f (Y N k)) (L / N * f (Lv s t (Y N k)))
    --> this : |f (Y N k)| ≤ |L / ↑N * f ((Lv s t) (Y N k))| + |L / ↑N * f ((Lv s t) (Y N k)) + f (Y N k)|
    grw [abs_mul, abs_of_nonneg p, e, add_comm _ (f _)] at this
    --> this : |f (Y N k)| ≤ L / ↑N * (ν * ‖Y N k‖) + |f (Y N k) + L / ↑N * f ((Lv s t) (Y N k))|
    simp
    --> ⊢ ‖Y N k + (L / ↑N) • (Lv s t) (Y N k)‖ ≤ (1 + -(ρ * L) / ↑N) * (‖Y N k‖ - 4 * |f (Y N k)|) + 4 * |f (Y N k) + L / ↑N * f ((Lv s t) (Y N k))|
    linear_combination m p (Y N k) + 4 * this + 4 * (L / N) * |f (Y N k)| * r

lemma Mixes.exists (m : Mixes s t f ρ) (r : 0 < ρ) (e : ∀ X, f (Lv s t X) = 0) (h : f X = 1) : ∃ G, Lv s t G = 0 ∧ f G = 1 := by
  have k {G} {c : ℝ} (a : Lv s t G + f G • X = c • X) : Lv s t G = 0 ∧ f G = c := by
    have : f G = c := by simpa [e, h] using congrArg f a
    simpa [this] using a
  refine (LinearMap.surjective_of_injective (f := Lv s t + f.smulRight X) ((injective_iff_map_eq_zero _).2 fun G a => ?_) _).imp fun _ => k
  --> G : Mat ι κ;  a : (Lv s t + f.smulRight X) G = 0  ⊢ G = 0
  simpa [k (a.trans (zero_smul ℝ X).symm), ← le_div_iff₀' r] using m.res le_rfl G

lemma Mixes.solve (m : Mixes s t f ρ) (r : 0 < ρ) (e : ∀ X, f (Lv s t X) = 0) (h : 0 < μ) (B) : ∃ X, μ • X - Lv s t X = B := by
  refine LinearMap.surjective_of_injective (f := μ • 1 - Lv s t) ((injective_iff_map_eq_zero _).2 fun G (a : μ • G - _ = _) => ?_) B
  --> G : Mat ι κ;  a : μ • G - (Lv s t) G = 0  ⊢ G = 0
  have : f G = 0 := by simpa [e, h.ne'] using congrArg f a
  simpa [a, this, ← le_div_iff₀' (add_pos r h)] using m.res h.le G

end Phi
end
end

section -- P.Probe



noncomputable section
namespace Phi
set_option maxHeartbeats 300000
set_option autoImplicit false
open Finset Filter Topology Real
open Matrix Matrix.Norms.L2Operator MeasureTheory ProbabilityTheory Chance
/-! Gaussian probes bound an operator norm. -/
def gs (d : Draw) : ℝ := √(-2 * log (uniform d 0)) * cos (2 * π * uniform d 1 - π)
@[fun_prop] lemma gs_meas : Measurable gs := by unfold gs; /-> ⊢ Measurable fun d => √(-2 * log (uniform d 0)) * cos (2 * π * uniform d 1 - π) -/ fun_prop

lemma gs_law : MeasurePreserving gs law (gaussianReal 0 1) := by
  refine ⟨gs_meas, Measure.ext_of_lintegral _ fun f m => ?_⟩
  --> f : ℝ → ENNReal;  m : Measurable f
  --> ⊢ ∫⁻ (a : ℝ), f a ∂Measure.map gs law = ∫⁻ (a : ℝ), f a ∂gaussianReal 0 1
  have i := (indepFun_iff_map_prod_eq_prod_map_map (by fun_prop) (by fun_prop)).1 (indep_uniform.indepFun zero_ne_one)
  --> i : Measure.map (fun ω => (uniform ω 0, uniform ω 1)) law = (Measure.map (fun d => uniform d 0) law).prod (Measure.map (fun d => uniform d 1) law)
  trans ∫⁻ p : ℝ × ℝ, f (√(-2 * log p.1) * cos (2 * π * p.2 - π)) ∂law.map fun d => (uniform d 0, uniform d 1)
  --> ⊢ ∫⁻ (a : ℝ), f a ∂Measure.map gs law = ∫⁻ (p : ℝ × ℝ), f (√(-2 * log p.1) * cos (2 * π * p.2 - π)) ∂Measure.map (fun d => (uniform d 0, uniform d 1)) law
  · rw [lintegral_map, lintegral_map]; rfl; /-> ⊢ Measurable fun p => f (√(-2 * log p.1) * cos (2 * π * p.2 - π)) -/ all_goals fun_prop
  --> ⊢ ∫⁻ (p : ℝ × ℝ), f (√(-2 * log p.1) * cos (2 * π * p.2 - π)) ∂Measure.map (fun d => (uniform d 0, uniform d 1)) law = ∫⁻ (a : ℝ), f a ∂gaussianReal 0 1
  trans ∫⁻ p : ℝ × ℝ, gaussianPDF 0 1 p.1 * f p.1 * gaussianPDF 0 1 p.2
  swap
  --> ⊢ ∫⁻ (p : ℝ × ℝ), gaussianPDF 0 1 p.1 * f p.1 * gaussianPDF 0 1 p.2 = ∫⁻ (a : ℝ), f a ∂gaussianReal 0 1
  · rw [Measure.volume_eq_prod, lintegral_prod_mul (f := fun x => gaussianPDF 0 1 x * f x) (by fun_prop) (by fun_prop)]
    --> ⊢ (∫⁻ (x : ℝ), gaussianPDF 0 1 x * f x ∂ℙ) * ∫⁻ (y : ℝ), gaussianPDF 0 1 y = ∫⁻ (a : ℝ), f a ∂gaussianReal 0 1
    simp [gaussianReal, lintegral_withDensity_eq_lintegral_mul _ (measurable_gaussianPDF ..) m]
  --> ⊢ … = ∫⁻ (p : ℝ × ℝ), gaussianPDF 0 1 p.1 * f p.1 * gaussianPDF 0 1 p.2
  have a : Set.Ioo 0 1 = (fun r => exp (-r ^ 2 / 2)) '' Set.Ioi 0 := Set.ext fun u => ⟨fun ⟨a, b⟩ =>
    have : 0 < -2 * log u := by linarith [log_neg a b]
    ⟨_, sqrt_pos.2 this, by dsimp; rw [sq_sqrt this.le]; simp [exp_log a]⟩, by rintro ⟨r, a : 0 < r, rfl⟩; simp [exp_pos]; /-> r : ℝ;  a : 0 < r  ⊢ -r ^ 2 / 2 < 0 -/ nlinarith⟩
  have b : Set.Ioo 0 1 = ((2 * π)⁻¹ * · + 1 / 2) '' Set.Ioo (-π) π := by rw [Set.image_affine_Ioo (by positivity)]; /-> ⊢ Set.Ioo 0 1 = Set.Ioo ((2 * π)⁻¹ * -π + 1 / 2) ((2 * π)⁻¹ * π + 1 / 2) -/ congr 1 <;> field
  rw [i, (law_uniform 0).map_eq, (law_uniform 1).map_eq, ← restrict_Ioo_eq_restrict_Icc, lintegral_prod _ (by fun_prop), ← lintegral_comp_polarCoord_symm]
  --> ⊢ ∫⁻ (x : ℝ) in Set.Ioo 0 1, ∫⁻ (y : ℝ) in Set.Ioo 0 1, f (√(-2 * log (x, y).1) * cos (2 * π * (x, y).2 - π)) ∂ℙ ∂ℙ = ∫⁻ (p : ℝ × ℝ) in polarCoord.target, ENNReal.ofReal p.1 • (gaussianPDF 0 1 (↑polarCoord.symm p).1 * f (↑polarCoord.symm p).1 * gaussianPDF 0 1 (↑polarCoord.symm p).2)
  simp only [polarCoord_target, polarCoord_symm_apply]
  --> ⊢ ∫⁻ (x : ℝ) in Set.Ioo 0 1, ∫⁻ (y : ℝ) in Set.Ioo 0 1, f (√(-2 * log x) * cos (2 * π * y - π)) ∂ℙ ∂ℙ = ∫⁻ (p : ℝ × ℝ) in Set.Ioi 0 ×ˢ Set.Ioo (-π) π, ENNReal.ofReal p.1 • (gaussianPDF 0 1 (p.1 * cos p.2) * f (p.1 * cos p.2) * gaussianPDF 0 1 (p.1 * sin p.2))
  rw [Measure.volume_eq_prod, setLIntegral_prod _ (by fun_prop)]
  --> ⊢ … = ∫⁻ (x : ℝ) in Set.Ioi 0, ∫⁻ (y : ℝ) in Set.Ioo (-π) π, ENNReal.ofReal (x, y).1 • (gaussianPDF 0 1 ((x, y).1 * cos (x, y).2) * f ((x, y).1 * cos (x, y).2) * gaussianPDF 0 1 ((x, y).1 * sin (x, y).2))
  nth_rw 1 [a]
  --> ⊢ ∫⁻ (x : ℝ) in (fun r => rexp (-r ^ 2 / 2)) '' Set.Ioi 0, … ∂ℙ = …
  rw [lintegral_image_eq_lintegral_abs_deriv_mul measurableSet_Ioi (fun r _ => ((hasDerivAt_pow 2 r).fun_neg.div_const 2).exp.hasDerivWithinAt)
    (by simp +contextual [Set.InjOn, le_of_lt])]
  --> ⊢ ∫⁻ (x : ℝ) in Set.Ioi 0, ENNReal.ofReal |rexp (-x ^ 2 / 2) * (-(↑2 * x ^ (2 - 1)) / 2)| * ∫⁻ (y : ℝ) in Set.Ioo 0 1, f (√(-2 * log (rexp (-x ^ 2 / 2))) * cos (2 * π * y - π)) ∂ℙ = …
  refine setLIntegral_congr_fun measurableSet_Ioi fun r (p : 0 < r) => ?_
  --> r : ℝ;  p : 0 < r
  --> ⊢ ENNReal.ofReal |rexp (-r ^ 2 / 2) * (-(↑2 * r ^ (2 - 1)) / 2)| * ∫⁻ (y : ℝ) in Set.Ioo 0 1, f (√(-2 * log (rexp (-r ^ 2 / 2))) * cos (2 * π * y - π)) ∂ℙ = ∫⁻ (y : ℝ) in Set.Ioo (-π) π, ENNReal.ofReal (r, y).1 • (gaussianPDF 0 1 ((r, y).1 * cos (r, y).2) * f ((r, y).1 * cos (r, y).2) * gaussianPDF 0 1 ((r, y).1 * sin (r, y).2))
  rw [b, lintegral_image_eq_lintegral_abs_deriv_mul measurableSet_Ioo (fun _ _ => ((hasDerivAt_const_mul _).add_const _).hasDerivWithinAt) (by simp [Set.InjOn])]
  --> ⊢ … * ∫⁻ (x : ℝ) in Set.Ioo (-π) π, ENNReal.ofReal |(2 * π)⁻¹| * f (√(-2 * log (rexp (-r ^ 2 / 2))) * cos (2 * π * ((2 * π)⁻¹ * x + 1 / 2) - π)) = …
  rw [← lintegral_const_mul' _ _ ENNReal.ofReal_ne_top]
  --> ⊢ ∫⁻ (a : ℝ) in Set.Ioo (-π) π, … * (ENNReal.ofReal |(2 * π)⁻¹| * f (√(-2 * log (rexp (-r ^ 2 / 2))) * cos (2 * π * ((2 * π)⁻¹ * a + 1 / 2) - π))) = …
  refine lintegral_congr fun t => ?_
  --> t : ℝ
  --> ⊢ … * (ENNReal.ofReal |(2 * π)⁻¹| * f (√(-2 * log (rexp (-r ^ 2 / 2))) * cos (2 * π * ((2 * π)⁻¹ * t + 1 / 2) - π))) = ENNReal.ofReal (r, t).1 • (gaussianPDF 0 1 ((r, t).1 * cos (r, t).2) * f ((r, t).1 * cos (r, t).2) * gaussianPDF 0 1 ((r, t).1 * sin (r, t).2))
  simp only [gaussianPDF, smul_eq_mul, ← mul_assoc, mul_right_comm _ (f _)]
  --> ⊢ … * ENNReal.ofReal |(2 * π)⁻¹| * … = ENNReal.ofReal r * ENNReal.ofReal (gaussianPDFReal 0 1 (r * cos t)) * ENNReal.ofReal (gaussianPDFReal 0 1 (r * sin t)) * f (r * cos t)
  congr 1
  --> ⊢ ENNReal.ofReal |rexp (-r ^ 2 / 2) * (-(↑2 * r ^ (2 - 1)) / 2)| * ENNReal.ofReal |(2 * π)⁻¹| = ENNReal.ofReal r * ENNReal.ofReal (gaussianPDFReal 0 1 (r * cos t)) * ENNReal.ofReal (gaussianPDFReal 0 1 (r * sin t))
  · simp only [gaussianPDFReal, mul_pow, sub_zero, sin_sq]
    --> ⊢ … = ENNReal.ofReal r * ENNReal.ofReal ((√(2 * π * ↑1))⁻¹ * rexp (-(r ^ 2 * cos t ^ 2) / (2 * ↑1))) * ENNReal.ofReal ((√(2 * π * ↑1))⁻¹ * rexp (-(r ^ 2 * (1 - cos t ^ 2)) / (2 * ↑1)))
    simp (disch := positivity) only [← ENNReal.ofReal_mul]
    --> ⊢ ENNReal.ofReal (… * |(2 * π)⁻¹|) = ENNReal.ofReal (r * … * …)
    congr 1; simp [neg_div, abs_of_pos, p, pi_pos]; field_simp; simp [mul_assoc _ (exp _), ← exp_add, pi_nonneg]; /-> ⊢ rexp (-(r ^ 2 / 2)) * π * 2 = 2 * π * rexp (-(r ^ 2 * cos t ^ 2 / 2) + -(r ^ 2 * (1 - cos t ^ 2) / 2)) -/ ring_nf
  --> ⊢ f (√(-2 * log (rexp (-r ^ 2 / 2))) * cos (2 * π * ((2 * π)⁻¹ * t + 1 / 2) - π)) = f (r * cos t)
  congr 2; simp [mul_div_cancel₀, p.le]; congr 1; /-> ⊢ 2 * π * ((2 * π)⁻¹ * t + 1 / 2) - π = t -/ field

fins ι κ
def gvec (c : ι → ℕ) (d : Draw) (i : ι) : ℝ := gs (part d (c i))
def Often (p : Draw → Prop) : Prop := 1 / 10 ^ 9 < law.real {d | p d}
lemma Often.ex {p} (h : Often p) : ∃ d, p d := by by_contra! e; norm_num [Often, e] at h
lemma Often.mono {p q} (h : Often p) (e : ∀ d, p d → q d) : Often q := h.trans_le (measureReal_mono e)

variable {c : ι → ℕ} (h : Function.Injective c)
include h

lemma gvec_law (v : ι → ℝ) : law.map (v ⬝ᵥ gvec c ·) = gaussianReal 0 (∑ i, .mk (v i ^ 2) (sq_nonneg _)) := by
  simp only [dotProduct, gvec, ← sum_fn]
  --> ⊢ Measure.map (∑ c_1, fun a => v c_1 * gs (part a (c c_1))) law = gaussianReal 0 (∑ i, NNReal.mk (v i ^ 2) ⋯)
  induction (univ : Finset ι) using Finset.cons_induction with
  --> ⊢ Measure.map (∑ c_1 ∈ ∅, …) law = gaussianReal 0 (∑ i ∈ ∅, NNReal.mk (v i ^ 2) ⋯)
  | empty => simp [Pi.zero_def]
  | cons i s a b =>
    --> i : ι;  s : Finset ι;  a : i ∉ s
    --> b : Measure.map (∑ c_1 ∈ s, fun a => v c_1 * gs (part a (c c_1))) law = gaussianReal 0 (∑ i ∈ s, NNReal.mk (v i ^ 2) ⋯)
    --> ⊢ Measure.map (∑ c_1 ∈ cons i s a, …) law = gaussianReal 0 (∑ i ∈ cons i s a, NNReal.mk (v i ^ 2) ⋯)
    rw [sum_cons, sum_cons, gaussianReal_add_gaussianReal_of_indepFun (by
      --> ⊢ (fun a => v i * gs (part a (c i))) ⟂ᵢ[law] ∑ c_1 ∈ s, fun a => v c_1 * gs (part a (c c_1))
      exact (((indep_part.precomp h).comp (v · * gs ·) (by fun_prop)).indepFun_finsetSum_of_notMem (by fun_prop) a).symm)
      (by exact (gaussianReal_const_mul (gs_law.comp (law_part _)).hasLaw _).map_eq) b]
    --> ⊢ gaussianReal (v i * 0 + 0) (NNReal.mk (v i ^ 2) ⋯ * 1 + ∑ i ∈ s, NNReal.mk (v i ^ 2) ⋯) = gaussianReal 0 (NNReal.mk (v i ^ 2) ⋯ + ∑ x ∈ s, NNReal.mk (v x ^ 2) ⋯)
    simp

lemma small_ball {v : ι → ℝ} (p : 0 < nsq v) {s : ℝ} : law {d | |v ⬝ᵥ gvec c d| ≤ s * √(nsq v)} ≤ .ofReal (0.8 * s) := by
  refine (Measure.le_map_apply (f := (v ⬝ᵥ gvec c ·)) (by unfold dotProduct gvec; fun_prop) {x | |x| ≤ s * √(nsq v)}).trans ?_
  --> ⊢ (Measure.map (fun x => v ⬝ᵥ gvec c x) law) {x | |x| ≤ s * √(nsq v)} ≤ ENNReal.ofReal (0.8 * s)
  grw [gvec_law h, gaussianReal_apply _ (by simpa [← NNReal.coe_inj, nsq_sum, -sum_eq_zero_iff] using p.ne')]
  --> ⊢ ∫⁻ (x : ℝ) in {x | |x| ≤ s * √(nsq v)}, gaussianPDF 0 (∑ i, NNReal.mk (v i ^ 2) ⋯) x ≤ ENNReal.ofReal (0.8 * s)
  refine (lintegral_mono (g := fun _ => .ofReal (2.5 * √(nsq v))⁻¹) fun x => ENNReal.ofReal_le_ofReal ?_).trans ?_
  swap
  --> ⊢ ∫⁻ (a : ℝ) in {x | |x| ≤ s * √(nsq v)}, ENNReal.ofReal (2.5 * √(nsq v))⁻¹ ≤ ENNReal.ofReal (0.8 * s)
  · simp only [abs_le, Set.Icc_def, setLIntegral_const, volume_Icc]
    --> ⊢ ENNReal.ofReal (2.5 * √(nsq v))⁻¹ * ENNReal.ofReal (s * √(nsq v) - -(s * √(nsq v))) ≤ ENNReal.ofReal (0.8 * s)
    rw [← ENNReal.ofReal_mul (by positivity)]; /-> ⊢ ENNReal.ofReal ((2.5 * √(nsq v))⁻¹ * (s * √(nsq v) - -(s * √(nsq v)))) ≤ ENNReal.ofReal (0.8 * s) -/ exact (congrArg _ (by field)).le
  --> x : ℝ  ⊢ gaussianPDFReal 0 (∑ i, NNReal.mk (v i ^ 2) ⋯) x ≤ (2.5 * √(nsq v))⁻¹
  rw [gaussianPDFReal]; push_cast
  --> ⊢ (√(2 * π * ∑ i, v i ^ 2))⁻¹ * rexp (-(x - 0) ^ 2 / (2 * ∑ i, v i ^ 2)) ≤ (2.5 * √(nsq v))⁻¹
  grw [← nsq_sum, ← sq_nonneg (x - 0), sqrt_mul' _ p.le, ← le_sqrt_of_sq_le (x := 2.5) (y := 2 * π) (by linarith [pi_gt_d2])]; /-> ⊢ (2.5 * √(nsq v))⁻¹ * rexp (-0 / (2 * nsq v)) ≤ (2.5 * √(nsq v))⁻¹ -/ simp

lemma not_often {v : ι → ℝ} (a : 0 < nsq v) {s : ℝ} {k : ℕ} (s0 : 0 < s) (n : (0.8 * s) ^ k ≤ 1e-9) :
    ¬Often fun d => ∀ p < k, |v ⬝ᵥ gvec c (part d p)| ≤ s * √(nsq v) := by
  intro e
  --> e : Often fun d => ∀ p < k, |v ⬝ᵥ gvec c (part d p)| ≤ s * √(nsq v)  ⊢ False
  have b := small_ball h (s := s) a
  --> b : law {d | |v ⬝ᵥ gvec c d| ≤ s * √(nsq v)} ≤ ENNReal.ofReal (0.8 * s)
  have i := indep_part.measure_inter_preimage_eq_mul (range k) (sets := fun _ => {d | |v ⬝ᵥ gvec c d| ≤ s * √(nsq v)})
    fun _ _ => measurableSet_le (by unfold dotProduct gvec; fun_prop) (by simp)
  --> i : law (⋂ i ∈ range k, (fun d => part d i) ⁻¹' {d | |v ⬝ᵥ gvec c d| ≤ s * √(nsq v)}) = ∏ i ∈ range k, law ((fun d => part d i) ⁻¹' {d | |v ⬝ᵥ gvec c d| ≤ s * √(nsq v)})
  refine e.not_ge (ENNReal.toReal_le_of_le_ofReal (by simp) ((measure_mono fun d e => Set.mem_iInter₂.2 fun p q => ?_).trans (i.trans_le ?_)))
  --> d : Draw;  e : d ∈ {d | (fun d => ∀ p < k, |v ⬝ᵥ gvec c (part d p)| ≤ s * √(nsq v)) d};  p : ℕ
  --> q : p ∈ range k  ⊢ d ∈ (fun d => part d p) ⁻¹' {d | |v ⬝ᵥ gvec c d| ≤ s * √(nsq v)}
  · exact e p (mem_range.1 q)
  --> ⊢ ∏ i ∈ range k, law ((fun d => part d i) ⁻¹' {d | |v ⬝ᵥ gvec c d| ≤ s * √(nsq v)}) ≤ ENNReal.ofReal (1 / 10 ^ 9)
  grw [prod_le_prod' fun p _ => ((law_part p).measure_preimage_le _).trans b, prod_const, card_range, ← ENNReal.ofReal_pow (by positivity), n]; /-> ⊢ ENNReal.ofReal 1e-9 ≤ ENNReal.ofReal (1 / 10 ^ 9) -/ norm_num

theorem probe {M : Mat κ ι} {s t : ℝ} {k : ℕ} {f : Draw → ℝ} (e : Often fun d => (0 < s ∧ 0 < t ∧ (0.8 * s) ^ k ≤ 1e-9) ∧ ∀ p < k, f (part d p) ≤ s * t)
    (hf : ∀ d, f d ≤ s * t → √(nsq (M *ᵥ gvec c d)) ≤ s * t) : ‖M‖ ≤ t := by
  obtain ⟨_, ⟨s0, t0, n⟩, -⟩ := e.ex
  --> w✝ : Draw;  s0 : 0 < s;  t0 : 0 < t;  n : (0.8 * s) ^ k ≤ 1e-9
  refine norm_tr M ▸ norm_le_nsq _ t0.le fun u => le_of_not_gt fun a => ?_
  --> u : κ → ℝ;  a : t ^ 2 * nsq u < nsq (Mᵀ *ᵥ u)  ⊢ False
  have u0 := nsq0 u
  --> u0 : 0 ≤ nsq u
  refine not_often h (a.trans_le' (by positivity)) s0 n (e.mono fun d e p q => abs_le_of_sq_le_sq ?_ (by positivity))
  --> d : Draw;  e : (0 < s ∧ 0 < t ∧ (0.8 * s) ^ k ≤ 1e-9) ∧ ∀ p < k, f (part d p) ≤ s * t;  p : ℕ
  --> q : p < k  ⊢ (Mᵀ *ᵥ u ⬝ᵥ gvec c (part d p)) ^ 2 ≤ (s * √(nsq (Mᵀ *ᵥ u))) ^ 2
  grw [mul_pow, sq_sqrt (nsq0 _), ← a, ← dot_tr, transpose_transpose, dot_sq, (sqrt_le_iff.1 (hf _ (e.2 p q))).2]; /-> ⊢ nsq u * (s * t) ^ 2 ≤ s ^ 2 * (t ^ 2 * nsq u) -/ linarith

end Phi
end
end

section -- P.Stat


noncomputable section
namespace Phi
set_option maxHeartbeats 300000
set_option autoImplicit false
open Finset Filter Topology Real
open Matrix Matrix.Norms.L2Operator Kronecker
/-! Systems over a base, their stationary solutions, and the values of long rings. -/
fins β ι κ ι' κ'

def tr (r : β → ℝ) : Mat β β →ₗ[ℝ] ℝ := ⟨⟨fun X => ∑ i, r i * X i i, by simp [mul_add, sum_add_distrib]⟩, by simp [mul_sum, mul_left_comm]⟩
def Hom (s : Sys ι) (t : Sys κ) (E : Mat κ ι) : Prop := t.Q * E = E * s.Q ∧ t.R * E = E * s.R
def ext (s : Sys ι) (t : Sys κ) (C : Mat ι κ) : Sys (ι ⊕ κ) := ⟨fromBlocks s.Q C 0 t.Q, fromBlocks s.R 0 0 t.R⟩
def damp (s : Sys ι) (μ : ℝ) : Sys ι := ⟨s.Q - μ • 1, s.R⟩
def chan (s : Sys β) (k : ι → ℝ) (B B' : Mat ι ι) : Sys (ι × β) := ⟨1 ⊗ₖ s.Q - diagonal k ⊗ₖ 1 + B' ⊗ₖ s.R, 1 ⊗ₖ s.R + B ⊗ₖ 1⟩
def bank (s : Sys β) (k : ι → ℝ) : Sys (ι × β) := ⟨1 ⊗ₖ s.Q - diagonal k ⊗ₖ 1, 1 ⊗ₖ s.R⟩
variable (β) in
def emb (v : ι → ℝ) : Mat (ι × β) β := .of fun p j => if p.2 = j then v p.1 else 0
abbrev e1 (o : ι) : ι → ℝ := Pi.single o 1
def nuc (r : β → ℝ) (M : Mat ι β) : ℝ := ∑ i, r i * √(∑ j, M j i ^ 2)

lemma kron_emb (C : Mat ι κ) (M : Mat β β) (v) : C ⊗ₖ M * emb β v = emb β (C *ᵥ v) * M := by
  ext; /-> i✝ : ι × β;  j✝ : β  ⊢ (kroneckerMap (fun x1 x2 => x1 * x2) C M * emb β v) i✝ j✝ = (emb β (C *ᵥ v) * M) i✝ j✝ -/ simp [emb, mul_apply, Fintype.sum_prod_type, mulVec, dotProduct, sum_mul, mul_right_comm]
lemma emb_emb (v w : ι → ℝ) : (emb β v)ᵀ * emb β w = (v ⬝ᵥ w) • 1 := by
  ext; /-> i✝ j✝ : β  ⊢ ((emb β v)ᵀ * emb β w) i✝ j✝ = ((v ⬝ᵥ w) • 1) i✝ j✝ -/ simp [emb, mul_apply, Fintype.sum_prod_type, dotProduct, one_apply, eq_comm]
@[simp] lemma emb_zero : emb β (0 : ι → ℝ) = 0 := by ext; /-> i✝ : ι × β;  j✝ : β  ⊢ emb β 0 i✝ j✝ = 0 i✝ j✝ -/ simp [emb]
lemma emb_vec (v : ι → ℝ) (u) : emb β v *ᵥ u = fun p => v p.1 * u p.2 := by ext; /-> x✝ : ι × β  ⊢ (emb β v *ᵥ u) x✝ = v x✝.1 * u x✝.2 -/ simp [emb, mulVec, dotProduct]
lemma nsq_emb (v : ι → ℝ) (u) : nsq (emb β v *ᵥ u) = nsq v * nsq u := by simp [nsq, ← dot_tr, emb_emb, smul_mulVec]
lemma nsq_elim (u : ι → ℝ) (v : κ → ℝ) : nsq (Sum.elim u v) = nsq u + nsq v := by simp [nsq]
lemma nsq_iso {E : Mat ι κ} (h : Eᵀ * E = 1) (v) : nsq (E *ᵥ v) = nsq v := by simp [nsq, ← dot_tr, h]
lemma norm_one_le : ‖(1 : Mat ι ι)‖ ≤ 1 := norm_le_nsq _ zero_le_one (by simp)
lemma norm_iso {E : Mat ι κ} (h : Eᵀ * E = 1) : ‖E‖ ≤ 1 := norm_le_nsq _ zero_le_one (by simp [nsq_iso h])
lemma all_elim {p : (ι ⊕ κ → ℝ) → Prop} (h : ∀ u v, p (Sum.elim u v)) (u) : p u := Sum.elim_comp_inl_inr u ▸ h _ _
lemma sw_sw (M : Mat ι ι') (M' : Mat κ κ') (E : Mat ι' β) (F : Mat κ' β) (X) : sw E F (sw M M' X) = sw (M * E) (M' * F) X := by
  simp [Matrix.mul_assoc]
lemma Lv_tr (s : Sys ι) (t : Sys κ) (X) : Lv t s Xᵀ = (Lv s t X)ᵀ := by simp [Lv_eq, Matrix.mul_assoc, add_comm]
lemma Hom.Lv {s s' t t'} {E : Mat ι ι'} {F : Mat κ κ'} (a : Hom s s' E) (b : Hom t t' F) (X) :
    sw E F (Lv s' t' X) = Lv s t (sw E F X) := by
  simp only [Lv_eq, map_add, sw_apply, ← Matrix.mul_assoc, ← transpose_mul, a.1, a.2]
  --> ⊢ (E * s.Q)ᵀ * X * F + Eᵀ * X * t'.Q * F + (E * s.R)ᵀ * X * t'.R * F = (E * s.Q)ᵀ * X * F + Eᵀ * X * F * t.Q + (E * s.R)ᵀ * X * F * t.R
  simp only [Matrix.mul_assoc, b.1, b.2]

section
variable {r : β → ℝ}
lemma tr_tr (X) : tr r Xᵀ = tr r X := rfl
variable (h : ∀ i, 0 ≤ r i)
include h
lemma Pos.tr {X} (p : Pos X) : 0 ≤ tr r X := sum_nonneg fun i _ => mul_nonneg (h i) (by simpa using p (e1 i))
lemma tr_le (M : Mat ι β) (M' : Mat κ β) (X) :
    |tr r (sw M M' X)| ≤ ‖X‖ * ∑ i, r i * (√(nsq (M *ᵥ e1 i)) * √(nsq (M' *ᵥ e1 i))) := by
  rw [mul_sum]; refine (abs_sum_le_sum_abs ..).trans (sum_le_sum fun i _ => ?_)
  --> i : β;  x✝ : i ∈ univ
  --> ⊢ |r i * (sw M M') X i i| ≤ ‖X‖ * (r i * (√(nsq (M *ᵥ e1 i)) * √(nsq (M' *ᵥ e1 i))))
  have := h i
  --> this : 0 ≤ r i
  grw [mul_left_comm, ← bil_abs, ← dot_sw]; /-> ⊢ |r i * (sw M M') X i i| ≤ r i * |e1 i ⬝ᵥ (sw M M') X *ᵥ e1 i| -/ simp [abs_of_nonneg this]
lemma tr_nuc (M : Mat ι β) {M' : Mat κ β} {c} (e : ∀ v, nsq (M' *ᵥ v) = c * nsq v) (X) : |tr r (sw M M' X)| ≤ ‖X‖ * (nuc r M * √c) := by
  grw [tr_le h]; simp only [e, nsq_single]; /-> ⊢ ‖X‖ * ∑ x, r x * (√(nsq (M *ᵥ e1 x)) * √(c * 1)) ≤ ‖X‖ * (nuc r M * √c) -/ simp [nuc, nsq_sum, sum_mul, mul_assoc]
lemma nuc0 (M : Mat ι β) : 0 ≤ nuc r M := sum_nonneg fun i _ => by positivity [h i]
end

lemma Dis.mono {s : Sys ι} {o z γ γ'} (d : Dis s o z γ) (a : 1 ≤ z) (b : γ' ≤ γ) : Dis s o 1 γ' := fun u => by
  --> ⊢ 2 * u ⬝ᵥ s.Q *ᵥ u + 1 * nsq (s.R *ᵥ u) + γ' * nsq u ≤ 2 * (u ⬝ᵥ o) ^ 2
  grw [← d u]; /-> ⊢ 2 * u ⬝ᵥ s.Q *ᵥ u + 1 * nsq (s.R *ᵥ u) + γ' * nsq u ≤ 2 * u ⬝ᵥ s.Q *ᵥ u + z * nsq (s.R *ᵥ u) + γ * nsq u -/ gcongr <;> apply nsq0

variable (β) in
structure Base where
  (s : Sys β) (r : β → ℝ) (o : β → ℝ) (γ ρ η : ℝ) (r0 : ∀ i, 0 ≤ r i) (r1 : ∑ i, r i ≠ 0) (r2 : ∑ i, r i ≤ 1.1)
  (o1 : nsq o = 1) (e0 : 0 ≤ η) (hf : ∀ X, |o ⬝ᵥ X *ᵥ o| ≤ |tr r X| + η * ‖X‖)
  (fix : ∀ X, tr r (Lv s s X) = 0) (half : 1 / 2 ≤ ρ) (gap : ρ + 1 + 2 * η < γ) (dis : Dis s o 1.2 (γ + 0.012))

structure Nice (b : Base β) (s : Sys ι) (E : Mat ι β) (g : ℕ) : Prop where
  (hom : Hom b.s s E) (iso : Eᵀ * E = 1) (dis : Dis s (E *ᵥ b.o) 1 (b.γ + 0.004 * g))

def slack (k : ℝ) : ℝ := 0.004 + 2 * max (k - 1) 0
structure Weak (o : ι) (k : ι → ℝ) (B B' : Mat ι ι) : Prop where
  (k0 : k o = 0) (k1 : ∀ c ≠ o, 1 ≤ k c) (b0 : B *ᵥ e1 o = 0) (b1 : B' *ᵥ e1 o = 0)
  small : 11 * ∑ c, ∑ d, B c d ^ 2 / slack (k d) + 10 * ∑ c, ∑ d, B' d c ^ 2 / slack (k d) ≤ 1

lemma Weak.le {o : ι} {k B B'} (w : Weak o k B B') (u y) :
    2 * u ⬝ᵥ B' *ᵥ y + nsq (y + B *ᵥ u) + 1.996 * nsq u ≤ 1.2 * nsq y + 2 * u ⬝ᵥ diagonal k *ᵥ u + 2 * u o ^ 2 := by
  have p (c) : 0 < slack c := by unfold slack; /-> ⊢ 0 < 4e-3 + 2 * max (c - 1) 0 -/ positivity
  have a (B : Mat ι ι) : nsq (B *ᵥ u) ≤ (∑ c, ∑ d, B c d ^ 2 / slack (k d)) * ∑ d, slack (k d) * u d ^ 2 := by
    rw [nsq_sum, sum_mul]; gcongr
    --> i : ι;  a✝ : i ∈ univ  ⊢ (B *ᵥ u) i ^ 2 ≤ (∑ d, B i d ^ 2 / slack (k d)) * ∑ d, slack (k d) * u d ^ 2
    refine sum_sq_le_sum_mul_sum_of_sq_le_mul _ ?_ ?_ ?_ <;> intro d _ <;> have := p (k d) <;> first | positivity | (apply le_of_eq; field)
  have b : ∑ d, slack (k d) * u d ^ 2 + 1.996 * nsq u = 2 * u ⬝ᵥ diagonal k *ᵥ u + 2 * u o ^ 2 := by
    simp only [← Fintype.sum_ite_eq' o (u · ^ 2), nsq, dotProduct, mulVec_diagonal, mul_sum, ← sum_add_distrib]
    --> ⊢ ∑ x, (slack (k x) * u x ^ 2 + 1.996 * (u x * u x)) = ∑ x, (2 * (u x * (k x * u x)) + 2 * if x = o then u x ^ 2 else 0)
    congr! 1 with c
    --> c : ι;  a✝ : c ∈ univ
    --> ⊢ slack (k c) * u c ^ 2 + 1.996 * (u c * u c) = 2 * (u c * (k c * u c)) + 2 * if c = o then u c ^ 2 else 0
    by_cases h : c = o <;> simp [slack, h, w.k0, w.k1] <;> ring
  have : 0 ≤ ∑ d, slack (k d) * u d ^ 2 := by unfold slack; /-> ⊢ 0 ≤ ∑ d, (4e-3 + 2 * max (k d - 1) 0) * u d ^ 2 -/ positivity
  have c := add_nonneg (nsq0 (y + (-10 : ℝ) • B *ᵥ u)) (nsq0 (y + (-10 : ℝ) • B'ᵀ *ᵥ u))
  --> c : 0 ≤ nsq (y + -10 • B *ᵥ u) + nsq (y + -10 • B'ᵀ *ᵥ u)
  have d := a B'ᵀ
  --> d : nsq (B'ᵀ *ᵥ u) ≤ (∑ c, ∑ d, B'ᵀ c d ^ 2 / slack (k d)) * ∑ d, slack (k d) * u d ^ 2
  simp only [nsq_add, nsq_smul, dotProduct_smul, smul_eq_mul, dotProduct_transpose_mulVec, transpose_apply] at c d ⊢
  --> d : nsq (B'ᵀ *ᵥ u) ≤ (∑ c, ∑ d, B' d c ^ 2 / slack (k d)) * ∑ d, slack (k d) * u d ^ 2
  --> c : 0 ≤ nsq y + 2 * (-10 * y ⬝ᵥ B *ᵥ u) + (-10) ^ 2 * nsq (B *ᵥ u) + (nsq y + 2 * (-10 * u ⬝ᵥ B' *ᵥ y) + (-10) ^ 2 * nsq (B'ᵀ *ᵥ u))
  --> ⊢ 2 * u ⬝ᵥ B' *ᵥ y + (nsq y + 2 * y ⬝ᵥ B *ᵥ u + nsq (B *ᵥ u)) + 1.996 * nsq u ≤ …
  linear_combination b + c / 10 + 10 * d + 11 * a B + w.small * ∑ d, slack (k d) * u d ^ 2

lemma kron_vec (C : Mat ι κ) (M : Mat β β) (u p) : (C ⊗ₖ M *ᵥ u) p = (C *ᵥ fun c => (M *ᵥ fun i => u (c, i)) p.2) p.1 := by
  simp [mulVec, dotProduct, Fintype.sum_prod_type, mul_sum, mul_assoc]

lemma Weak.nice {o : ι} {k B B'} (w : Weak o k B B') (b : Base β) : Nice b (chan b.s k B B') (emb β (e1 o)) 2 := by
  refine ⟨by simp [Hom, chan, Matrix.add_mul, Matrix.sub_mul, kron_emb, w.b0, w.b1, w.k0, diagonal_mulVec_single, -mulVec_single],
    by simp [emb_emb], fun u => ?_⟩
  --> u : ι × β → ℝ
  --> ⊢ 2 * u ⬝ᵥ (chan b.s k B B').Q *ᵥ u + 1 * nsq ((chan b.s k B B').R *ᵥ u) + (b.γ + 4e-3 * ↑2) * nsq u ≤ 2 * (u ⬝ᵥ emb β (e1 o) *ᵥ b.o) ^ 2
  have x := sum_le_sum (s := univ) fun c _ => (b.dis fun i => u (c, i)).trans (show _ ≤
    2 * nsq (fun i => u (c, i)) + if c = o then 2 * (((fun i => u (o, i)) ⬝ᵥ b.o) ^ 2 - nsq fun i => u (o, i)) else 0 by
      split_ifs with h
      --> h : c = o  ⊢ … ≤ (2 * nsq fun i => u (c, i)) + …
      · simp [h, mul_sub]
      --> h : ¬c = o  ⊢ 2 * ((fun i => u (c, i)) ⬝ᵥ b.o) ^ 2 ≤ (2 * nsq fun i => u (c, i)) + 0
      · grw [dot_sq]; /-> ⊢ 2 * ((nsq fun i => u (c, i)) * nsq b.o) ≤ (2 * nsq fun i => u (c, i)) + 0 -/ simp [b.o1])
  --> x : ∑ i, ((2 * (fun i_1 => u (i, i_1)) ⬝ᵥ b.s.Q *ᵥ fun i_1 => u (i, i_1)) + 1.2 * nsq (b.s.R *ᵥ fun i_1 => u (i, i_1)) + (b.γ + 12e-3) * nsq fun i_1 => u (i, i_1)) ≤ ∑ i, ((2 * nsq fun i_1 => u (i, i_1)) + if i = o then 2 * (((fun i => u (o, i)) ⬝ᵥ b.o) ^ 2 - nsq fun i => u (o, i)) else 0)
  have y := sum_le_sum (s := univ) fun i _ => w.le (fun c => u (c, i)) fun c => (b.s.R *ᵥ fun i => u (c, i)) i
  --> y : ∑ i, ((2 * (fun c => u (c, i)) ⬝ᵥ B' *ᵥ fun c => (b.s.R *ᵥ fun i => u (c, i)) i) + nsq ((fun c => (b.s.R *ᵥ fun i => u (c, i)) i) + B *ᵥ fun c => u (c, i)) + 1.996 * nsq fun c => u (c, i)) ≤ ∑ i, (((1.2 * nsq fun c => (b.s.R *ᵥ fun i => u (c, i)) i) + 2 * (fun c => u (c, i)) ⬝ᵥ diagonal k *ᵥ fun c => u (c, i)) + 2 * u (o, i) ^ 2)
  rw [emb_vec]
  --> ⊢ … ≤ 2 * (u ⬝ᵥ fun p => e1 o p.1 * b.o p.2) ^ 2
  simp [chan, add_mulVec, sub_mulVec, nsq_sum, dotProduct, kron_vec, Fintype.sum_prod_type, sum_add_distrib, ← mul_sum,
    Pi.single_apply, mul_add, mul_sub, sum_comm (γ := β) (α := ι)] at x y ⊢
  --> x : 2 * ∑ i, ∑ x, u (i, x) * (b.s.Q *ᵥ fun i_1 => u (i, i_1)) x + 1.2 * ∑ i, ∑ i_1, (b.s.R *ᵥ fun i_2 => u (i, i_2)) i_1 ^ 2 + (b.γ + 12e-3) * ∑ i, ∑ i_1, u (i, i_1) ^ 2 ≤ 2 * ∑ i, ∑ i_1, u (i, i_1) ^ 2 + (2 * (∑ x, u (o, x) * b.o x) ^ 2 - 2 * ∑ i, u (o, i) ^ 2)
  --> y : 2 * ∑ y, ∑ x, u (y, x) * (B' *ᵥ fun c => (b.s.R *ᵥ fun i => u (c, i)) x) y + ∑ y, ∑ x, ((b.s.R *ᵥ fun i => u (y, i)) x + (B *ᵥ fun c => u (c, x)) y) ^ 2 + 1.996 * ∑ y, ∑ x, u (y, x) ^ 2 ≤ 1.2 * ∑ y, ∑ x, (b.s.R *ᵥ fun i => u (y, i)) x ^ 2 + 2 * ∑ y, ∑ x, u (y, x) * (diagonal k *ᵥ fun c => u (c, x)) y + 2 * ∑ i, u (o, i) ^ 2
  --> ⊢ 2 * ∑ x, ∑ x_1, u (x, x_1) * (b.s.Q *ᵥ fun i => u (x, i)) x_1 - 2 * ∑ x, ∑ x_1, u (x, x_1) * (diagonal k *ᵥ fun c => u (c, x_1)) x + 2 * ∑ x, ∑ x_1, u (x, x_1) * (B' *ᵥ fun c => (b.s.R *ᵥ fun i => u (c, i)) x_1) x + ∑ x, ∑ x_1, ((b.s.R *ᵥ fun i => u (x, i)) x_1 + (B *ᵥ fun c => u (c, x_1)) x) ^ 2 + (b.γ + 4e-3 * 2) * ∑ x, ∑ y, u (x, y) ^ 2 ≤ 2 * (∑ x, u (o, x) * b.o x) ^ 2
  linarith

lemma Base.nice (b : Base β) : Nice b b.s 1 1 := ⟨by simp [Hom], by simp, by rw [one_mulVec]; /-> ⊢ Dis b.s b.o 1 (b.γ + 4e-3 * ↑1) -/ exact b.dis.mono (by norm_num) (by norm_num)⟩
def Base.wr (b : Base β) (L : ℝ) (m n : ℕ) : ℝ := m * n * (6 * exp (-b.ρ * L))
def Base.ph (b : Base β) (E : Mat ι β) (F : Mat κ β) := tr b.r ∘ₗ sw E F
def Base.St (b : Base β) (s t) (E : Mat ι β) (F : Mat κ β) (G) := Lv s t G = 0 ∧ b.ph E F G = 1

variable {b : Base β} {s : Sys ι} {t : Sys κ} {E : Mat ι β} {F : Mat κ β} {g g' : ℕ} {L μ α σ δ η : ℝ} {S : Mat ι ι}

lemma Nice.ext (n : Nice b s E (g + 1)) {C} (d : Dis t 0 1 (b.γ + 0.004 * g + η)) (e : ‖C‖ ^ 2 ≤ 0.004 * η) :
    Nice b (ext s t C) (fromRows E 0) g := by
  refine ⟨by simp [Hom, Phi.ext, fromBlocks_mul_fromRows, n.hom.1, n.hom.2], by simp [transpose_fromRows, fromCols_mul_fromRows, n.iso],
    all_elim fun u v => ?_⟩
  --> u : ι → ℝ;  v : κ → ℝ
  --> ⊢ 2 * (u ⊕ᵥ v) ⬝ᵥ (Phi.ext s t C).Q *ᵥ (u ⊕ᵥ v) + 1 * nsq ((Phi.ext s t C).R *ᵥ (u ⊕ᵥ v)) + (b.γ + 4e-3 * ↑g) * nsq (u ⊕ᵥ v) ≤ 2 * ((u ⊕ᵥ v) ⬝ᵥ fromRows E 0 *ᵥ b.o) ^ 2
  have : 0 ≤ η := by nlinarith
  have := nsq0 u
  --> this : 0 ≤ nsq u
  have := nsq0 v
  --> this : 0 ≤ nsq v
  have := two_mul_le_add_of_sq_le_mul (r := u ⬝ᵥ C *ᵥ v) (a := 0.004 * nsq u) (b := η * nsq v) (by positivity) (by positivity)
    (by grw [dot_sq, nsq_mul, e]; /-> ⊢ nsq u * (4e-3 * η * nsq v) ≤ 4e-3 * nsq u * (η * nsq v) -/ linarith)
  --> this : 2 * u ⬝ᵥ C *ᵥ v ≤ 4e-3 * nsq u + η * nsq v
  specialize d v
  --> d : 2 * v ⬝ᵥ t.Q *ᵥ v + 1 * nsq (t.R *ᵥ v) + (b.γ + 4e-3 * ↑g + η) * nsq v ≤ 2 * (v ⬝ᵥ 0) ^ 2
  have x := n.dis u
  --> x : 2 * u ⬝ᵥ s.Q *ᵥ u + 1 * nsq (s.R *ᵥ u) + (b.γ + 4e-3 * ↑(g + 1)) * nsq u ≤ 2 * (u ⬝ᵥ E *ᵥ b.o) ^ 2
  simp [Phi.ext, fromBlocks_mulVec, nsq_elim] at d x ⊢
  --> d : 2 * v ⬝ᵥ t.Q *ᵥ v + nsq (t.R *ᵥ v) + (b.γ + 4e-3 * ↑g + η) * nsq v ≤ 0
  --> x : 2 * u ⬝ᵥ s.Q *ᵥ u + nsq (s.R *ᵥ u) + (b.γ + 4e-3 * (↑g + 1)) * nsq u ≤ 2 * (u ⬝ᵥ E *ᵥ b.o) ^ 2
  --> ⊢ 2 * (u ⬝ᵥ s.Q *ᵥ u + u ⬝ᵥ C *ᵥ v + v ⬝ᵥ t.Q *ᵥ v) + (nsq (s.R *ᵥ u) + nsq (t.R *ᵥ v)) + (b.γ + 4e-3 * ↑g) * (nsq u + nsq v) ≤ 2 * (u ⬝ᵥ E *ᵥ b.o) ^ 2
  linarith

lemma Nice.damp (n : Nice b s E 1) (m : 1 ≤ μ) : Dis (damp s μ) 0 1 (b.γ + 0.004 * (0 : ℕ) + 0.004 * μ) := fun u => by
  --> ⊢ 2 * u ⬝ᵥ (Phi.damp s μ).Q *ᵥ u + 1 * nsq ((Phi.damp s μ).R *ᵥ u) + (b.γ + 4e-3 * ↑0 + 4e-3 * μ) * nsq u ≤ 2 * (u ⬝ᵥ 0) ^ 2
  have := n.dis u
  --> this : 2 * u ⬝ᵥ s.Q *ᵥ u + 1 * nsq (s.R *ᵥ u) + (b.γ + 4e-3 * ↑1) * nsq u ≤ 2 * (u ⬝ᵥ E *ᵥ b.o) ^ 2
  grw [dot_sq, nsq_iso n.iso] at this
  --> this : 2 * u ⬝ᵥ s.Q *ᵥ u + 1 * nsq (s.R *ᵥ u) + (b.γ + 4e-3 * ↑1) * nsq u ≤ 2 * (nsq u * nsq b.o)
  simp [b.o1, Phi.damp, sub_mulVec, smul_mulVec, ← nsq.eq_1] at this ⊢
  --> this : 2 * u ⬝ᵥ s.Q *ᵥ u + nsq (s.R *ᵥ u) + (b.γ + 4e-3) * nsq u ≤ 2 * nsq u
  --> ⊢ 2 * (u ⬝ᵥ s.Q *ᵥ u - μ * nsq u) + nsq (s.R *ᵥ u) + (b.γ + 4e-3 * μ) * nsq u ≤ 0
  nlinarith [nsq0 u]

section
variable (n : Nice b s E g) (m : Nice b t F g') {G X : Mat ι κ}
include n m

lemma Nice.mixes : Mixes s t (b.ph E F) b.ρ :=
  (n.dis.mono le_rfl (by norm_num)).mixes (m.dis.mono le_rfl (by norm_num)) (by rw [nsq_iso n.iso, b.o1]) (by rw [nsq_iso m.iso, b.o1]) b.e0
    (fun X => by have := b.e0; grw [← dot_sw, b.hf, norm_sw, norm_iso n.iso, norm_iso m.iso]; simp [Base.ph]) b.gap
lemma Nice.fix (X) : b.ph E F (Lv s t X) = 0 := (congrArg _ (n.hom.Lv m.hom X)).trans (b.fix _)
lemma Nice.abs (X) : |b.ph E F X| ≤ ‖X‖ * 1.1 :=
  (tr_le b.r0 ..).trans (by gcongr; /-> ⊢ ∑ i, b.r i * (√(nsq (E *ᵥ e1 i)) * √(nsq (F *ᵥ e1 i))) ≤ 1.1 -/ simpa [nsq_iso n.iso, nsq_iso m.iso, -mulVec_single] using b.r2)
lemma Nice.exists : ∃ G, b.St s t E F G := (n.mixes m).exists (X := (∑ i, b.r i)⁻¹ • (E * Fᵀ)) (by linarith [b.half]) (n.fix m)
  (by simp [Base.ph, ← Matrix.mul_assoc Eᵀ, n.iso, Matrix.mul_assoc _ _ F, m.iso, tr, Pi.single_apply, b.r1])
lemma Nice.solve (h : 1 ≤ μ) : ∀ B, ∃ X, μ • X - Lv s t X = B := (n.mixes m).solve (by linarith [b.half]) (n.fix m) (by linarith)
lemma Nice.near (h : b.St s t E F G) (X) : ‖X - G‖ ≤ 2 * ‖Lv s t X‖ + 4 * |b.ph E F X - 1| := by
  have := (n.mixes m).res le_rfl (X - G)
  --> this : (b.ρ + 0) * ‖X - G‖ ≤ ‖0 • (X - G) - (Lv s t) (X - G)‖ + 2 * |(b.ph E F) (X - G)|
  simp [h.1, h.2] at this; grw [← b.half] at this; /-> this : 1 / 2 * ‖X - G‖ ≤ ‖(Lv s t) X‖ + 2 * |(b.ph E F) X - 1| -/ linarith
lemma Nice.norm (h : b.St s t E F G) : ‖G‖ ≤ 4 := by simpa using n.near m h 0
lemma Nice.res (h : 1 ≤ μ) (X) : μ * ‖X‖ ≤ 4 * ‖μ • X - Lv s t X‖ := by
  have := n.abs m (μ • X - Lv s t X)
  --> this : |(b.ph E F) (μ • X - (Lv s t) X)| ≤ ‖μ • X - (Lv s t) X‖ * 1.1
  simp [n.fix m] at this
  --> this : |μ| * |(b.ph E F) X| ≤ ‖μ • X - (Lv s t) X‖ * 1.1
  nlinarith [(n.mixes m).res (zero_le_one.trans h) X, b.half, norm_nonneg X, abs_nonneg (b.ph E F X), le_abs_self μ]
lemma Nice.flow (h : b.St s t E F G) (l : 0 ≤ L) (X) : ‖fl s t L X - b.ph E F X • G‖ ≤ 6 * exp (-b.ρ * L) * ‖X‖ := by
  have a : fl s t L G = G := Matrix.ext fun i j => fl_const s t L G (entryLinearMap ℝ ℝ i j) (by simp [h.1])
  have := Mixes.cone (ν := 0) (by simpa using n.mixes m) b.half (by simp [n.fix m]) l (X - b.ph E F X • G)
  --> this : ‖(fl s t L) (X - (b.ph E F) X • G)‖ - 4 * |(b.ph E F) ((fl s t L) (X - (b.ph E F) X • G))| ≤ rexp (-b.ρ * L) * ‖X - (b.ph E F) X • G‖
  grw [norm_sub_le, norm_smul, norm_eq_abs, n.abs m X, n.norm m h] at this
  --> this : … ≤ rexp (-b.ρ * L) * (‖X‖ + ‖X‖ * 1.1 * 4)
  simp [a, h.2, fl_const, fl_Lv, n.fix m] at this ⊢
  --> this : ‖(fl s t L) X - (b.ph E F) X • G‖ ≤ rexp (-(b.ρ * L)) * (‖X‖ + ‖X‖ * 1.1 * 4)
  --> ⊢ ‖(fl s t L) X - (b.ph E F) X • G‖ ≤ 6 * rexp (-(b.ρ * L)) * ‖X‖
  linarith [(by positivity : 0 ≤ exp (-(b.ρ * L)) * ‖X‖)]
lemma Nice.ring (h : b.St s t E F G) (l : 0 ≤ L) (M M') :
    |Rg s t L M M' - b.ph (M * E) (M' * F) G| ≤ b.wr L (Fintype.card ι) (Fintype.card κ) * (‖M‖ * ‖M'‖) := by
  convert rank_one M M' _ G (by positivity) (n.flow m h l) using 1
  --> ⊢ |Rg s t L M M' - (b.ph (M * E) (M' * F)) G| = |Rg s t L M M' - (b.ph E F) ((sw M M') G)|
  · simp [Base.ph, Matrix.mul_assoc]
  --> ⊢ … = ↑(Fintype.card ι) * ↑(Fintype.card κ) * (‖M‖ * (6 * rexp (-b.ρ * L)) * ‖M'‖)
  · rw [Base.wr]; /-> ⊢ … * (6 * rexp (-b.ρ * L)) * (‖M‖ * ‖M'‖) = ↑(Fintype.card ι) * ↑(Fintype.card κ) * … -/ ring
end

lemma ph_sw (M : Mat ι' ι) (M' : Mat κ' κ) (X) : b.ph E F (sw M M' X) = b.ph (M * E) (M' * F) X := congrArg (tr _) (sw_sw ..)
lemma Base.wr0 (b : Base β) (L m n) : 0 ≤ b.wr L m n := by unfold Base.wr; /-> ⊢ 0 ≤ ↑m * ↑n * (6 * rexp (-b.ρ * L)) -/ positivity

lemma Nice.filter (n : Nice b s E 1) {G X} (h : b.St s s E E G) (l : 0 ≤ L) (m : 1 ≤ μ) (x : μ • X - Lv s s X = G * S)
    (s0 : 0 < σ) (s1 : ‖S‖ ≤ σ) : ∃ α > (0 : ℝ), |Rg s (Phi.ext s (Phi.damp s μ) (α • S)) L S (fromBlocks 0 0 1 0) / α - b.ph (S * E) E X| ≤
      500 * b.wr L (Fintype.card ι) (Fintype.card ι) * σ ^ 2 / √μ := by
  obtain ⟨α, p, a⟩ : ∃ α > 0, α = 0.004 * √μ / σ := ⟨_, by positivity, rfl⟩
  have := n.ring (n.ext (C := α • S) (n.damp m) (by
    --> ⊢ ‖α • S‖ ^ 2 ≤ 4e-3 * (4e-3 * μ)
    grw [norm_smul_of_nonneg p.le, s1, a, div_mul_cancel₀ _ s0.ne', mul_pow, sq_sqrt] <;> linarith)) (G := fromCols G (α • X))
    ⟨?_, by simpa [Base.ph, fromCols_mul_fromRows] using h.2⟩ l S (fromBlocks 0 0 1 0)
  --> this : |Rg s (Phi.ext s (Phi.damp s μ) (α • S)) L S (fromBlocks 0 0 1 0) - (b.ph (S * E) (fromBlocks 0 0 1 0 * fromRows E 0)) (fromCols G (α • X))| ≤ b.wr L (Fintype.card ι) (Fintype.card (ι ⊕ ι)) * (‖S‖ * ‖fromBlocks 0 0 1 0‖)
  · refine ⟨α, p, ?_⟩
    --> ⊢ |Rg s (Phi.ext s (Phi.damp s μ) (α • S)) L S (fromBlocks 0 0 1 0) / α - (b.ph (S * E) E) X| ≤ 500 * b.wr L (Fintype.card ι) (Fintype.card ι) * σ ^ 2 / √μ
    unfold Base.wr at *
    --> this : … ≤ ↑(Fintype.card ι) * ↑(Fintype.card (ι ⊕ ι)) * (6 * rexp (-b.ρ * L)) * (‖S‖ * ‖fromBlocks 0 0 1 0‖)
    --> ⊢ … ≤ 500 * (↑(Fintype.card ι) * ↑(Fintype.card ι) * (6 * rexp (-b.ρ * L))) * σ ^ 2 / √μ
    grw [s1, norm_le_nsq _ zero_le_one (all_elim (by simp [fromBlocks_mulVec, nsq_sum]; intros; positivity))] at this
    --> this : |Rg s (Phi.ext s (Phi.damp s μ) (α • S)) L S (fromBlocks 0 0 1 0) - (b.ph (S * E) (fromBlocks 0 0 1 0 * fromRows E 0)) (fromCols G (α • X))| ≤ ↑(Fintype.card ι) * ↑(Fintype.card (ι ⊕ ι)) * (6 * rexp (-b.ρ * L)) * (σ * 1)
    simp [Base.ph, fromCols_mul_fromRows, fromBlocks_mul_fromRows] at this ⊢
    --> this : |… - α * (tr b.r) (Eᵀ * Sᵀ * X * E)| ≤ ↑(Fintype.card ι) * (↑(Fintype.card ι) + ↑(Fintype.card ι)) * (6 * rexp (-(b.ρ * L))) * σ
    --> ⊢ |… - (tr b.r) (Eᵀ * Sᵀ * X * E)| ≤ 500 * (… * (6 * rexp (-(b.ρ * L)))) * σ ^ 2 / √μ
    grw [div_sub' p.ne', abs_div, this, abs_of_pos p, a]; apply le_of_eq; /-> ⊢ ↑(Fintype.card ι) * (↑(Fintype.card ι) + ↑(Fintype.card ι)) * (6 * rexp (-(b.ρ * L))) * σ / (4e-3 * √μ / σ) = … -/ field
  --> ⊢ (Lv s (Phi.ext s (Phi.damp s μ) (α • S))) (fromCols G (α • X)) = 0
  have h := h.1
  --> h : (Lv s s) G = 0
  simp [Lv_eq, Phi.ext, Phi.damp, fromCols_mul_fromBlocks, ← x, mul_sub] at h ⊢
  --> h : s.Qᵀ * G + G * s.Q + s.Rᵀ * G * s.R = 0
  --> ⊢ (s.Qᵀ * G).fromCols (α • (s.Qᵀ * X)) + (G * s.Q).fromCols (α • (μ • X - (s.Qᵀ * X + X * s.Q + s.Rᵀ * X * s.R)) + (α • (X * s.Q) - μ • α • X)) + (s.Rᵀ * G * s.R).fromCols (α • (s.Rᵀ * X * s.R)) = 0
  ext i (j | j)
  --> i j : ι  ⊢ (… + …) i (Sum.inl j) = 0 i (Sum.inl j)
  · exact congrFun₂ h i j
  --> i j : ι  ⊢ (… + …) i (Sum.inr j) = 0 i (Sum.inr j)
  · simp; /-> ⊢ α * (s.Qᵀ * X) i j + (α * (μ * X i j - ((s.Qᵀ * X) i j + (X * s.Q) i j + (s.Rᵀ * X * s.R) i j)) + (α * (X * s.Q) i j - μ * (α * X i j))) + α * (s.Rᵀ * X * s.R) i j = 0 -/ ring

lemma Base.abs (b : Base β) (X) : |tr b.r X| ≤ ‖X‖ * 1.1 := by simpa [Base.ph] using b.nice.abs b.nice X
def Dom (b : Base β) (δ : ℝ) (s : Sys ι) (E F : Mat ι β) (x : ℝ) := ∃ H, Pos (δ • H - Lv s s H) ∧ ‖H‖ ≤ 1e200 ∧ 1 ≤ b.ph E E H ∧ b.ph F F H ≤ x ∧ 0 ≤ x
def Fil (b : Base β) (δ : ℝ) (s : Sys ι) (E S : Mat ι β) (μ x : ℝ) :=
  Dom b δ (ext s (damp b.s μ) ((1e-43 : ℝ) • S)) (fromRows E 0) (fromRows 0 1) (1e-43 * (1e-43 * x))
lemma Nice.compare (n : Nice b s E g) {G F x} (h : b.St s s E E G) (i : ‖F‖ ≤ 1e40) : Dom b δ s E F x → b.ph F F G ≤ exp (δ * 2000) * x + 1e-150 := by
  intro ⟨H, p, h2, h1, h3, h4⟩
  --> H : Mat ι ι;  p : Pos (δ • H - (Lv s s) H);  h2 : ‖H‖ ≤ 1e200;  h1 : 1 ≤ (b.ph E E) H
  --> h3 : (b.ph F F) H ≤ x;  h4 : 0 ≤ x
  have a := fl_le (L := 2000) (b.ph F F) (fun _ p => (p.sw F).tr b.r0) p (by simp)
  --> a : (b.ph F F) ((fl s s 2000) H) ≤ rexp (δ * 2000) * (b.ph F F) H
  have : |b.ph F F (fl s s 2000 H - b.ph E E H • G)| ≤ 1e-150 := (b.abs _).trans (by
    --> ⊢ ‖(sw F F) ((fl s s 2000) H - (b.ph E E) H • G)‖ * 1.1 ≤ 1e-150
    grw [norm_sw, i, i, n.flow n h (by simp), h2, ← b.half, show -(1 / 2 : ℝ) * 2000 = -((10 : ℕ) * ((100 : ℕ) * 1)) by norm_num,
      Real.exp_neg, exp_nat_mul, exp_nat_mul, ← exp_one_gt_d9]
    --> ⊢ 1e40 * (6 * ((2.7182818283 ^ 100) ^ 10)⁻¹ * 1e200) * 1e40 * 1.1 ≤ 1e-150
    norm_num)
  replace := (abs_le.1 this).1
  --> this : -1e-150 ≤ (b.ph F F) ((fl s s 2000) H - (b.ph E E) H • G)
  grw [map_sub, a, h3, map_smul, smul_eq_mul] at this
  --> this : -1e-150 ≤ rexp (δ * 2000) * x - (b.ph E E) H * (b.ph F F) G
  nlinarith only [this, h1, (by positivity : 0 < exp (δ * 2000) * x + 1e-150)]

theorem Nice.flux (n : Nice b s E 1) {G X z} (m : 1 ≤ μ) (h : b.St s s E E G) (sy : Gᵀ = G)
    (x : μ • X - Lv s s X = G * S) (s1 : ‖S‖ ≤ 1e40) (p : Fil b δ s E (S * E) μ z) : b.ph (S * E) E X / μ ≤ exp (δ * 2000) * z + 1e-64 := by
  obtain ⟨α, a⟩ : ∃ α : ℝ, α = 1e-43 := ⟨_, rfl⟩
  obtain ⟨K, k⟩ := b.nice.solve b.nice (μ := 2 * μ) (by linarith) (sw (S * E) E X + (sw (S * E) E X)ᵀ)
  --> K : Mat β β;  k : (2 * μ) • K - (Lv b.s b.s) K = (sw (S * E) E) X + ((sw (S * E) E) X)ᵀ
  have n' := n.ext (C := α • (S * E)) (b.nice.damp m) (by
    --> ⊢ ‖α • (S * E)‖ ^ 2 ≤ 4e-3 * (4e-3 * μ)
    grw [norm_smul, l2_opNorm_mul, s1, a, norm_le_nsq E zero_le_one (by simp [nsq_iso n.iso]), ← m]; /-> ⊢ (‖1e-43‖ * (1e40 * 1)) ^ 2 ≤ 4e-3 * (4e-3 * 1) -/ norm_num)
  --> n' : Nice b (Phi.ext s (Phi.damp b.s μ) (α • (S * E))) (fromRows E 0) 0
  rw [Fil, ← a] at p
  --> p : Dom b δ (Phi.ext s (Phi.damp b.s μ) (α • (S * E))) (fromRows E 0) (fromRows 0 1) (α * (α * z))
  have := n'.compare (G := fromBlocks G (α • (X * E)) (α • (X * E)ᵀ) (α ^ 2 • K)) (F := fromRows 0 1) ⟨?_, ?_⟩ (by
    --> ⊢ ‖fromRows 0 1‖ ≤ 1e40
    grw [norm_iso (by simp [transpose_fromRows, fromCols_mul_fromRows])]; norm_num) p
  rotate_left
  --> ⊢ (Lv (Phi.ext s (Phi.damp b.s μ) (α • (S * E))) (Phi.ext s (Phi.damp b.s μ) (α • (S * E)))) (fromBlocks G (α • (X * E)) (α • (X * E)ᵀ) (α ^ 2 • K)) = 0
  · have y := congrArg (α • · * E) x
    --> y : α • (μ • X - (Lv s s) X) * E = α • (G * S) * E
    have h := h.1
    --> h : (Lv s s) G = 0
    simp [Lv_eq, Matrix.sub_mul, Matrix.add_mul, Matrix.mul_assoc, n.hom.1, n.hom.2] at y k h
    --> y : α • (μ • (X * E) - (s.Qᵀ * (X * E) + X * (E * b.s.Q) + s.Rᵀ * (X * (E * b.s.R)))) = α • (G * (S * E))
    --> k : (2 * μ) • K - (b.s.Qᵀ * K + K * b.s.Q + b.s.Rᵀ * (K * b.s.R)) = Eᵀ * (Sᵀ * (X * E)) + Eᵀ * (Xᵀ * (S * E))
    --> h : s.Qᵀ * G + G * s.Q + s.Rᵀ * (G * s.R) = 0
    have z := congrArg transpose y
    --> p : Dom b δ (Phi.ext s (Phi.damp b.s μ) (α • (S * E))) (fromRows E 0) (fromRows 0 1) (α * (α * z✝))
    --> z : (α • (μ • (X * E) - (s.Qᵀ * (X * E) + X * (E * b.s.Q) + s.Rᵀ * (X * (E * b.s.R)))))ᵀ = (α • (G * (S * E)))ᵀ
    simp [Matrix.mul_assoc, sy] at z
    --> z : α • (μ • (Eᵀ * Xᵀ) - (Eᵀ * (Xᵀ * s.Q) + b.s.Qᵀ * (Eᵀ * Xᵀ) + b.s.Rᵀ * (Eᵀ * (Xᵀ * s.R)))) = α • (Eᵀ * (Sᵀ * G))
    simp [Lv_eq, Phi.ext, Phi.damp, fromBlocks_transpose, fromBlocks_multiply, fromBlocks_add, Matrix.mul_assoc, Matrix.sub_mul, Matrix.mul_sub]
    rw [← fromBlocks_zero, fromBlocks_inj]
    exact ⟨h, by linear_combination (norm := module) -y, by linear_combination (norm := module) -z, by linear_combination (norm := module) -α ^ 2 • k⟩
  --> ⊢ (b.ph (fromRows E 0) (fromRows E 0)) (fromBlocks G (α • (X * E)) (α • (X * E)ᵀ) (α ^ 2 • K)) = 1
  · simpa [Base.ph, transpose_fromRows, fromCols_mul_fromRows, fromCols_mul_fromBlocks] using h.2
  --> this : (b.ph (fromRows 0 1) (fromRows 0 1)) (fromBlocks G (α • (X * E)) (α • (X * E)ᵀ) (α ^ 2 • K)) ≤ rexp (δ * 2000) * (α * (α * z)) + 1e-150
  replace k := congrArg (tr b.r) k
  --> k : (tr b.r) ((2 * μ) • K - (Lv b.s b.s) K) = (tr b.r) ((sw (S * E) E) X + ((sw (S * E) E) X)ᵀ)
  simp only [map_add, tr_tr] at k
  --> k : (tr b.r) ((2 * μ) • K - (Lv b.s b.s) K) = (tr b.r) ((sw (S * E) E) X) + (tr b.r) ((sw (S * E) E) X)
  simp [Base.ph, transpose_fromRows, fromCols_mul_fromRows, fromCols_mul_fromBlocks, fromBlocks_mul_fromRows, b.fix, a] at this k ⊢
  --> this : 1e-43 ^ 2 * (tr b.r) K ≤ rexp (δ * 2000) * (1e-43 * (1e-43 * z)) + 1e-150
  --> k : 2 * μ * (tr b.r) K = (tr b.r) (Eᵀ * Sᵀ * X * E) + (tr b.r) (Eᵀ * Sᵀ * X * E)
  --> ⊢ (tr b.r) (Eᵀ * Sᵀ * X * E) / μ ≤ rexp (δ * 2000) * z + 1e-64
  trans tr b.r K
  --> ⊢ (tr b.r) (Eᵀ * Sᵀ * X * E) / μ ≤ (tr b.r) K
  · rw [div_le_iff₀] <;> linarith
  --> ⊢ (tr b.r) K ≤ rexp (δ * 2000) * z + 1e-64
  norm_num at this ⊢; linarith


end Phi
end
end

section -- P.PF


noncomputable section
namespace Phi
set_option maxHeartbeats 300000
set_option autoImplicit false
open Finset Filter Topology Real
open Matrix Matrix.Norms.L2Operator
/-! An approximately stationary positive functional is near an exact one. -/
fins β
abbrev Fun (β : Type) := Mat β β →ₗ[ℝ] ℝ
def PosF (f : Fun β) := ∀ X, Pos X → 0 ≤ f X
def trm (r : Mat β β) : Fun β := traceLinearMap β ℝ ℝ ∘ₗ .mulLeft ℝ r
lemma trm_eq (r X : Mat β β) : trm r X = trace (r * X) := rfl
lemma trm_sw (r W X : Mat β β) : trm r (sw W W X) = trm (W * r * Wᵀ) X := by simp [trm_eq, mul_assoc, trace_mul_comm W]
lemma trm_le (r X : Mat β β) : |trm r X| ≤ Fintype.card β * ‖r‖ * ‖X‖ := by
  grw [trm_eq, trace, abs_sum_le_sum_abs]; dsimp; grw [entry_le, l2_opNorm_mul]; /-> ⊢ ∑ i, ‖r‖ * ‖X‖ ≤ ↑(Fintype.card β) * ‖r‖ * ‖X‖ -/ simp [mul_assoc]
variable {f g : Fun β} {s : Sys β} {o : β → ℝ} {ν ξ : ℝ}

lemma PosF.abs (p : PosF f) (X) : |f X| ≤ ‖X‖ * f 1 := by
  have k (X) : f X ≤ ‖X‖ * f 1 := by
    simpa using p (‖X‖ • 1 - X) fun v => by simp [sub_mulVec, smul_mulVec, ← nsq.eq_1]; /-> v : β → ℝ  ⊢ v ⬝ᵥ X *ᵥ v ≤ ‖X‖ * nsq v -/ linarith [bil_le X v v]
  exact abs_le'.2 ⟨k X, by simpa using k (-X)⟩
lemma PosF.tr (p : PosF f) (X) : f Xᵀ = f X := by
  have k (X) : f Xᵀ ≤ f X := by simpa using p (X - Xᵀ) fun v => by simp [sub_mulVec, dot_tr, dotProduct_comm _ v]
  exact (k X).antisymm (k Xᵀ)

lemma Pos.diag {r : Mat β β} (p : Pos r) (h : rᵀ = r) : ∃ (O : Mat β β) (d : β → ℝ), Oᵀ * O = 1 ∧ (∀ i, 0 ≤ d i) ∧ ∀ X, trm r X = Phi.tr d (Phi.sw O O X) := by
  have h : r.IsHermitian := h
  refine ⟨_, _, h.eigenvectorUnitary.2.1, (PosSemidef.of_dotProduct_mulVec_nonneg h p).eigenvalues_nonneg, fun X => ?_⟩
  --> X : Mat β β
  --> ⊢ (trm r) X = (Phi.tr ⋯.eigenvalues) ((Phi.sw (fun y x => star ((↑h.eigenvectorUnitary)ᵀ x y)) fun y x => star ((↑h.eigenvectorUnitary)ᵀ x y)) X)
  exact (congrArg (trm · X) h.spectral_theorem).trans ((trm_sw ..).symm.trans (by simp [trm_eq, Phi.tr, trace]; /-> ⊢ ∑ i, h.eigenvalues i * ((↑h.eigenvectorUnitary)ᵀ * X * ↑h.eigenvectorUnitary) i i = ∑ i, ⋯.eigenvalues i * (Phi.sw (fun y x => (h.eigenvectorBasis x).ofLp y) fun y x => (h.eigenvectorBasis x).ofLp y) X i i -/ rfl))
lemma Pos.posF {r : Mat β β} (p : Pos r) (h : rᵀ = r) : PosF (trm r) := fun X q => let ⟨O, _, _, a, b⟩ := p.diag h; b X ▸ (q.sw O).tr a
lemma PosF.mat (p : PosF f) : ∃ r, Pos r ∧ rᵀ = r ∧ trm r = f := by
  have k (X : Mat β β) : f X = ∑ i, ∑ j, X i j * f (single i j 1) := by
    simp only [← smul_eq_mul, ← f.map_smul, ← map_sum]; /-> ⊢ f X = f (∑ x, ∑ x_1, X x x_1 • single x x_1 1) -/ simp only [smul_single, smul_eq_mul, mul_one, ← matrix_eq_sum_single]
  refine ⟨.of fun i j => f (single i j 1), fun v => (p (vecMulVec v v) ?_).trans_eq ?_, by ext; simp; rw [← p.tr]; simp, ?_⟩
  --> v : β → ℝ  ⊢ Pos (vecMulVec v v)
  · simp [Pos, vecMulVec_mulVec, dotProduct_comm v, mul_self_nonneg]
  --> v : β → ℝ  ⊢ f (vecMulVec v v) = v ⬝ᵥ (of fun i j => f (single i j 1)) *ᵥ v
  · rw [k]; /-> ⊢ ∑ i, ∑ j, vecMulVec v v i j * f (single i j 1) = v ⬝ᵥ (of fun i j => f (single i j 1)) *ᵥ v -/ simp [vecMulVec, mulVec, dotProduct, mul_sum, mul_comm (f _), mul_assoc]
  --> ⊢ trm (of fun i j => f (single i j 1)) = f
  · ext X : 1; rw [← p.tr, k]; /-> X : Mat β β  ⊢ (trm (of fun i j => f (single i j 1))) X = ∑ i, ∑ j, Xᵀ i j * f (single i j 1) -/ simp [trm_eq, trace, mul_apply, mul_comm]

lemma PosF.near (p : PosF f) (n : nsq o = 1) (h : ∀ X, |f (vecMulVec o o * X) - o ⬝ᵥ X *ᵥ o| ≤ ξ * ‖X‖) (x0 : 0 ≤ ξ) (X) :
    |f X - o ⬝ᵥ X *ᵥ o| ≤ (f 1 - 1 + 3 * ξ) * ‖X‖ := by
  rw [nsq] at n
  --> n : o ⬝ᵥ o = 1
  obtain ⟨P, e, a, b, c, d⟩ : ∃ P : Mat β β, vecMulVec o o = 1 - P ∧ Pᵀ = P ∧ P * P = P ∧ P *ᵥ o = 0 ∧ ‖P‖ ≤ 1 :=
    ⟨1 - vecMulVec o o, by simp, by simp, by simp [mul_sub, sub_mul, vecMulVec_mul_vecMulVec, n], by simp [sub_mulVec, vecMulVec_mulVec, n],
      norm_le_nsq _ zero_le_one fun v => by simp [nsq, sub_mulVec, vecMulVec_mulVec, n, dotProduct_comm v o, mul_self_nonneg]⟩
  have q := PosF.abs (f := f ∘ₗ sw P P) (fun _ q => p _ (q.sw P)) X
  --> q : |(f ∘ₗ sw P P) X| ≤ ‖X‖ * (f ∘ₗ sw P P) 1
  have u := h (P * X)ᵀ; have v := h 1; specialize h X
  --> h : |f (vecMulVec o o * X) - o ⬝ᵥ X *ᵥ o| ≤ ξ * ‖X‖
  --> u : |f (vecMulVec o o * (P * X)ᵀ) - o ⬝ᵥ (P * X)ᵀ *ᵥ o| ≤ ξ * ‖(P * X)ᵀ‖
  --> v : |f (vecMulVec o o * 1) - o ⬝ᵥ 1 *ᵥ o| ≤ ξ * ‖1‖
  grw [← p.tr, norm_tr, l2_opNorm_mul, d] at u
  --> u : |f (vecMulVec o o * (P * X)ᵀ)ᵀ - o ⬝ᵥ (P * X)ᵀ *ᵥ o| ≤ ξ * (1 * ‖X‖)
  grw [norm_one_le] at v
  --> v : |f (vecMulVec o o * 1) - o ⬝ᵥ 1 *ᵥ o| ≤ ξ * 1
  simp [e, a, b, ← mulVec_mulVec, c, n, sub_mul, mul_sub, abs_le] at q u v h ⊢
  --> q : -(‖X‖ * f P) ≤ f (P * X * P) ∧ f (P * X * P) ≤ ‖X‖ * f P
  --> u : f (P * X * P) ≤ f (P * X) + ξ * ‖X‖ ∧ f (P * X) ≤ ξ * ‖X‖ + f (P * X * P)
  --> v : 1 ≤ f 1 - f P + ξ ∧ f 1 ≤ ξ + 1 + f P
  --> h : o ⬝ᵥ X *ᵥ o ≤ f X - f (P * X) + ξ * ‖X‖ ∧ f X ≤ ξ * ‖X‖ + o ⬝ᵥ X *ᵥ o + f (P * X)
  --> ⊢ o ⬝ᵥ X *ᵥ o ≤ f X + (f 1 - 1 + 3 * ξ) * ‖X‖ ∧ f X ≤ (f 1 - 1 + 3 * ξ) * ‖X‖ + o ⬝ᵥ X *ᵥ o
  constructor <;> nlinarith [norm_nonneg X]

lemma Mixes.eigen (m : Mixes s s g (1 / 2)) (e : ∀ X, |g (Lv s s X)| ≤ ν * ‖X‖) (a : ∀ X, |g X| ≤ ‖X‖ * 1.1) (n0 : 0 ≤ ν) (n1 : ν ≤ 1e-4) {G}
    (g1 : g G = 1) (g2 : ‖G‖ ≤ 2) : ∃ (μ : ℝ) (f : Fun β), |μ| ≤ 40 * ν ∧ (∀ X, f (Lv s s X) = μ * f X) ∧ ∀ X, |f X - g X| ≤ 20 * ν * ‖X‖ := by
  let T (μ : ℝ) := μ • 1 - Lv s s + g.smulRight G
  have t (μ X) : (1 + μ) * g X - g (T μ X) = g (Lv s s X) := by simp [T, g1]; /-> ⊢ (1 + μ) * g X - (μ * g X - g ((Lv s s) X) + g X) = g ((Lv s s) X) -/ ring
  have k {μ} (h : |μ| ≤ 40 * ν) (X) : ‖X‖ ≤ 20 * ‖T μ X‖ := by
    have p := m.res le_rfl X; specialize e X
    --> e : |g ((Lv s s) X)| ≤ ν * ‖X‖;  p : (1 / 2 + 0) * ‖X‖ ≤ ‖0 • X - (Lv s s) X‖ + 2 * |g X|
    grw [show (0 : ℝ) • X - Lv s s X = T μ X - μ • X - g X • G by simp [T]; abel, norm_sub_le, norm_sub_le, norm_smul, norm_smul, g2, norm_eq_abs, h, n1, norm_eq_abs] at p
    --> p : (1 / 2 + 0) * ‖X‖ ≤ ‖(T μ) X‖ + 40 * 1e-4 * ‖X‖ + |g X| * 2 + 2 * |g X|
    grw [← t μ, ← abs_sub_abs_le_abs_sub, abs_mul, a (T μ X), n1, ← le_abs_self (1 + μ), ← neg_le_of_abs_le h, n1] at e
    --> e : (1 + -(40 * 1e-4)) * |g X| - ‖(T μ) X‖ * 1.1 ≤ 1e-4 * ‖X‖
    linarith [norm_nonneg X]
  choose I i using fun μ : Set.Icc (-(40 * ν)) (40 * ν) => (T μ).exists_rightInverse_of_surjective (LinearMap.ker_eq_bot_iff_range_eq_top.1
    (LinearMap.ker_eq_bot'.2 fun X h => by simpa [h] using k (abs_le.2 μ.2) X))
  --> I : ↑(Set.Icc (-(40 * ν)) (40 * ν)) → Mat β β →ₗ[ℝ] Mat β β
  --> i : ∀ (μ : ↑(Set.Icc (-(40 * ν)) (40 * ν))), T ↑μ ∘ₗ I μ = LinearMap.id
  replace i (μ X) : T _ (I μ X) = X := LinearMap.congr_fun (i μ) X
  --> i : ∀ (μ : ↑(Set.Icc (-(40 * ν)) (40 * ν))) (X : Mat β β), (T ↑μ) ((I μ) X) = X
  have b (μ X) : ‖I μ X‖ ≤ 20 * ‖X‖ := by grw [k (abs_le.2 μ.2), i]
  have c (μ : Set.Icc _ _) (X) : |(1 + μ.1) * g (I μ X) - g X| ≤ 20 * ν * ‖X‖ := by
    have := t μ (I μ X); rw [i] at this; grw [this, e, b]; /-> this : (1 + ↑μ) * g ((I μ) X) - g X = g ((Lv s s) ((I μ) X))  ⊢ ν * (20 * ‖X‖) ≤ 20 * ν * ‖X‖ -/ linarith
  have l : LipschitzWith 800 (I · G) := .of_dist_le_mul fun x y => by
    --> x y : ↑(Set.Icc (-(40 * ν)) (40 * ν))  ⊢ dist ((I x) G) ((I y) G) ≤ ↑800 * dist x y
    grw [dist_eq_norm, k (abs_le.2 y.2), map_sub, (i y G).trans (i x G).symm, show ∀ X, T y X - T x X = (y - x : ℝ) • X by simp [T, sub_smul], norm_smul, b, g2, dist_comm]
    --> ⊢ 20 * (‖↑y - ↑x‖ * (20 * 2)) ≤ ↑800 * dist y x
    norm_num [Subtype.dist_eq, Real.dist_eq]; /-> ⊢ 20 * (|↑y - ↑x| * 40) ≤ 800 * |↑y - ↑x| -/ linarith
  have := Subtype.preconnectedSpace (isPreconnected_Icc (a := -(40 * ν)) (b := 40 * ν))
  --> this : PreconnectedSpace ↑(Set.Icc (-(40 * ν)) (40 * ν))
  have d (μ) := abs_le.1 ((c μ G).trans (mul_le_mul_of_nonneg_left g2 (by positivity)))
  --> d : ∀ (μ : ↑(Set.Icc (-(40 * ν)) (40 * ν))), -(20 * ν * 2) ≤ (1 + ↑μ) * g ((I μ) G) - g G ∧ (1 + ↑μ) * g ((I μ) G) - g G ≤ 20 * ν * 2
  have z : -(40 * ν) ≤ 40 * ν := by linarith
  obtain ⟨μ, h⟩ := intermediate_value_univ₂ (a := ⟨_, le_rfl, z⟩) (b := ⟨_, z, le_rfl⟩) (continuous_const (y := 1))
    (g.continuous_of_finiteDimensional.comp l.continuous) (by dsimp; nlinarith [d ⟨_, le_rfl, z⟩]) (by dsimp; /-> ⊢ g ((I ⟨40 * ν, ⋯⟩) G) ≤ 1 -/ nlinarith [d ⟨_, z, le_rfl⟩])
  --> μ : ↑(Set.Icc (-(40 * ν)) (40 * ν));  h : 1 = (⇑g ∘ fun x => (I x) G) μ
  refine ⟨μ, (1 + μ.1) • g ∘ₗ I μ, abs_le.2 μ.2, fun X => ?_, c μ⟩
  --> X : Mat β β  ⊢ ((1 + ↑μ) • g ∘ₗ I μ) ((Lv s s) X) = ↑μ * ((1 + ↑μ) • g ∘ₗ I μ) X
  have := congrArg g (LinearMap.congr_fun (mul_eq_one_comm.1 (LinearMap.ext (i μ) : T μ * I μ = 1)) X)
  --> this : g ((I μ * T ↑μ) X) = g (1 X)
  simp [T] at this h ⊢; /-> h : 1 = g ((I μ) G);  this : ↑μ * g ((I μ) X) - g ((I μ) ((Lv s s) X)) + g X * g ((I μ) G) = g X  ⊢ (1 + ↑μ) * g ((I μ) ((Lv s s) X)) = ↑μ * ((1 + ↑μ) * g ((I μ) X)) -/ grind

theorem Mixes.posF (m : Mixes s s f (1 / 2)) (e : ∀ X, f (Lv s s X) = 0) (p : PosF g) (h : ∀ X, |f X - g X| ≤ 0.01 * ‖X‖) (f1 : 1 / 2 ≤ f 1) : PosF f := by
  intro X q; by_contra! n
  --> X : Mat β β;  q : Pos X;  n : f X < 0  ⊢ False
  obtain ⟨c, c0, c1⟩ : ∃ c > (0 : ℝ), f (c • X + 1) = 0 := ⟨f 1 / -f X, div_pos (by linarith) (by simpa), by simp; /-> ⊢ f 1 / -f X * f X + f 1 = 0 -/ field [n.ne]⟩
  obtain ⟨L, l, t⟩ := ((eventually_ge_atTop 0).and (((tendsto_exp_atBot.comp (tendsto_id.const_mul_atTop_of_neg (r := -(1 / 2)) (by simp))).mul_const
    ‖c • X + 1‖).eventually_le_const (u := 0.1) (by norm_num))).exists
  --> L : ℝ;  l : 0 ≤ L;  t : (rexp ∘ fun x => -(1 / 2) * id x) L * ‖c • X + 1‖ ≤ 0.1
  have a := Mixes.cone (ν := 0) (by rwa [mul_zero, add_zero]) le_rfl (by simp [e]) l
  --> a : ∀ (X : Mat β β), ‖(fl s s L) X‖ - 4 * |f ((fl s s L) X)| ≤ rexp (-(1 / 2) * L) * ‖X‖
  have b (X) : f (fl s s L X) = f X := by simp [fl_const, fl_Lv, e]
  have u := (a _).trans t; have v := a 1
  --> u : ‖(fl s s L) (c • X + 1)‖ - 4 * |f ((fl s s L) (c • X + 1))| ≤ 0.1
  --> v : ‖(fl s s L) 1‖ - 4 * |f ((fl s s L) 1)| ≤ rexp (-(1 / 2) * L) * ‖1‖
  have x := abs_le.1 (h (fl s s L (c • X + 1))); have y := abs_le.1 (h (fl s s L 1))
  --> x : -(1e-2 * ‖(fl s s L) (c • X + 1)‖) ≤ f ((fl s s L) (c • X + 1)) - g ((fl s s L) (c • X + 1)) ∧ f ((fl s s L) (c • X + 1)) - g ((fl s s L) (c • X + 1)) ≤ 1e-2 * ‖(fl s s L) (c • X + 1)‖
  --> y : -(1e-2 * ‖(fl s s L) 1‖) ≤ f ((fl s s L) 1) - g ((fl s s L) 1) ∧ f ((fl s s L) 1) - g ((fl s s L) 1) ≤ 1e-2 * ‖(fl s s L) 1‖
  grw [norm_one_le, exp_le_one_iff.2 (by linarith), b, abs_of_pos (by linarith)] at v
  --> v : ‖(fl s s L) 1‖ - 4 * f 1 ≤ 1 * 1
  rw [b] at u x y; rw [c1] at u x
  --> u : ‖(fl s s L) (c • X + 1)‖ - 4 * |0| ≤ 0.1
  --> x : -(1e-2 * ‖(fl s s L) (c • X + 1)‖) ≤ 0 - g ((fl s s L) (c • X + 1)) ∧ 0 - g ((fl s s L) (c • X + 1)) ≤ 1e-2 * ‖(fl s s L) (c • X + 1)‖
  --> y : -(1e-2 * ‖(fl s s L) 1‖) ≤ f 1 - g ((fl s s L) 1) ∧ f 1 - g ((fl s s L) 1) ≤ 1e-2 * ‖(fl s s L) 1‖
  simp at u v x; /-> u : ‖c • (fl s s L) X + (fl s s L) 1‖ ≤ 0.1;  v : ‖(fl s s L) 1‖ ≤ 1 + 4 * f 1;  x : c * g ((fl s s L) X) + g ((fl s s L) 1) ≤ 1e-2 * ‖c • (fl s s L) X + (fl s s L) 1‖ ∧ -g ((fl s s L) 1) ≤ 1e-2 * ‖c • (fl s s L) X + (fl s s L) 1‖ + c * g ((fl s s L) X) -/ nlinarith [p _ (q.fl (s := s) l)]

def cj (A Z : Mat β β) (s : Sys β) : Sys β := ⟨A * s.Q * Z, A * s.R * Z⟩
lemma Lv_damp {ι κ : Type} [Fintype ι] [DecidableEq ι] [Fintype κ] [DecidableEq κ] (s : Sys ι) (t : Sys κ) (μ X) :
    Lv (damp s μ) (damp t μ) X = Lv s t X - (2 * μ) • X := by simp [Lv_eq, damp, Matrix.sub_mul, Matrix.mul_sub]; /-> ⊢ s.Qᵀ * X - μ • X + (X * t.Q - μ • X) + s.Rᵀ * X * t.R = s.Qᵀ * X + X * t.Q + s.Rᵀ * X * t.R - (2 * μ) • X -/ module
lemma cancel {κ} {A Z : Mat β β} (h : A * Z = 1) (X : Mat β κ) : A * (Z * X) = X := by rw [← Matrix.mul_assoc, h, Matrix.one_mul]

theorem perron {γ ρ η} (p : PosF g) (n : nsq o = 1) (d : Dis s o 1.2 (γ + 0.013)) (h : ∀ X, |g X - o ⬝ᵥ X *ᵥ o| ≤ η * ‖X‖)
    (e : ∀ X, |g (Lv s s X)| ≤ ν * ‖X‖) (k : 0 ≤ ν ∧ 0 ≤ η ∧ ν ≤ 1e-9 ∧ η ≤ 0.09 ∧ 1 / 2 ≤ ρ ∧ ρ + 1.001 + 2 * η ≤ γ) :
    ∃ (b : Base β) (O : Mat β β) (μ : ℝ), O * Oᵀ = 1 ∧ b.s = cj Oᵀ O (damp s μ) ∧ b.o = Oᵀ *ᵥ o ∧ b.ρ = ρ ∧ b.γ = γ ∧ |μ| ≤ 20 * ν ∧
      ∀ X, |tr b.r (sw O O X) - g X| ≤ 20 * ν * ‖X‖ := by
  obtain ⟨n0, e0, n1, e1, r0, r1⟩ := k
  --> n0 : 0 ≤ ν;  e0 : 0 ≤ η;  n1 : ν ≤ 1e-9;  e1 : η ≤ 9e-2;  r0 : 1 / 2 ≤ ρ;  r1 : ρ + 1.001 + 2 * η ≤ γ
  have g1 := h 1
  --> g1 : |g 1 - o ⬝ᵥ 1 *ᵥ o| ≤ η * ‖1‖
  grw [norm_one_le, one_mulVec, ← nsq, n, abs_le] at g1
  --> g1 : -(η * 1) ≤ g 1 - 1 ∧ g 1 - 1 ≤ η * 1
  obtain ⟨μ, f, m, a, c⟩ := Mixes.eigen (G := (g 1)⁻¹ • 1) (have d := d.mono (by norm_num) le_rfl
    d.mixes d n n e0 (fun X => by have := h X; grind) (by linarith)) e (fun X => by grw [p.abs]; gcongr; linarith) n0 (by linarith) (by simp; /-> ⊢ (g 1)⁻¹ * g 1 = 1 -/ grind)
    (by grw [norm_smul, norm_one_le, norm_inv, norm_of_nonneg (by linarith), ← show 1 / 2 ≤ g 1 by linarith]; /-> ⊢ (1 / 2)⁻¹ * 1 ≤ 2 -/ simp)
  --> μ : ℝ;  f : Fun β;  m : |μ| ≤ 40 * ν;  a : ∀ (X : Mat β β), f ((Lv s s) X) = μ * f X
  --> c : ∀ (X : Mat β β), |f X - g X| ≤ 20 * ν * ‖X‖
  have f1 := c 1
  --> f1 : |f 1 - g 1| ≤ 20 * ν * ‖1‖
  grw [norm_one_le, abs_le] at f1
  --> f1 : -(20 * ν * 1) ≤ f 1 - g 1 ∧ f 1 - g 1 ≤ 20 * ν * 1
  replace d : Dis (damp s (μ / 2)) o 1.2 (γ + 0.012) := fun u => by
    --> u : β → ℝ
    --> ⊢ 2 * u ⬝ᵥ (damp s (μ / 2)).Q *ᵥ u + 1.2 * nsq ((damp s (μ / 2)).R *ᵥ u) + (γ + 12e-3) * nsq u ≤ 2 * (u ⬝ᵥ o) ^ 2
    simp [damp, sub_mulVec, smul_mulVec, ← nsq.eq_1]; /-> ⊢ 2 * (u ⬝ᵥ s.Q *ᵥ u - μ / 2 * nsq u) + 1.2 * nsq (s.R *ᵥ u) + (γ + 12e-3) * nsq u ≤ 2 * (u ⬝ᵥ o) ^ 2 -/ nlinarith only [d u, nsq0 u, neg_le_of_abs_le m, n1]
  replace a (X) : f (Lv (damp s (μ / 2)) (damp s (μ / 2)) X) = 0 := by simp [Lv_damp, a]; /-> ⊢ μ * f X - 2 * (μ / 2) * f X = 0 -/ ring
  replace h (X) : |o ⬝ᵥ X *ᵥ o| ≤ |f X| + (η + 20 * ν) * ‖X‖ := by specialize h X; specialize c X; clear * - h c; /-> c : |f X - g X| ≤ 20 * ν * ‖X‖;  h : |g X - o ⬝ᵥ X *ᵥ o| ≤ η * ‖X‖ -/ grind
  obtain ⟨r, p, q, rfl⟩ := (Mixes.posF (have d := d.mono (by norm_num) le_rfl
    d.mixes d n n (by positivity) h (by linarith)) a p (fun X => by grw [c]; gcongr; linarith) (by linarith)).mat
  --> r : Mat β β;  p : Pos r;  q : rᵀ = r;  c : ∀ (X : Mat β β), |(trm r) X - g X| ≤ 20 * ν * ‖X‖
  --> f1 : -(20 * ν * 1) ≤ (trm r) 1 - g 1 ∧ (trm r) 1 - g 1 ≤ 20 * ν * 1
  --> a : ∀ (X : Mat β β), (trm r) ((Lv (damp s (μ / 2)) (damp s (μ / 2))) X) = 0
  --> h : ∀ (X : Matrix β β ℝ), |o ⬝ᵥ X *ᵥ o| ≤ |(trm r) X| + (η + 20 * ν) * ‖X‖
  obtain ⟨O, t, i, t0, q⟩ := p.diag q
  --> O : Mat β β;  t : β → ℝ;  i : Oᵀ * O = 1;  t0 : ∀ (i : β), 0 ≤ t i
  --> q : ∀ (X : Mat β β), (trm r) X = (tr t) ((sw O O) X)
  have j := mul_eq_one_comm.1 i
  --> j : O * Oᵀ = 1
  have t1 : trm r 1 = ∑ i, t i := by simp [q, i, tr]
  have w (X) : tr t X = trm r (sw Oᵀ Oᵀ X) := by rw [q, sw_sw, i]; /-> ⊢ (tr t) X = (tr t) ((sw 1 1) X) -/ simp
  have l : Hom (damp s (μ / 2)) (cj Oᵀ O (damp s (μ / 2))) Oᵀ := by simp [Hom, cj, mul_assoc, j]
  refine ⟨⟨cj Oᵀ O (damp s (μ / 2)), t, _, γ, ρ, η + 20 * ν, t0, by linarith, by linarith, (nsq_iso (E := Oᵀ) j o).trans n, by positivity, fun X => ?_,
    fun X => by rw [w, l.Lv l, a], r0, by linarith, fun u => ?_⟩, O, μ / 2, j, rfl, rfl, rfl, rfl, by grw [abs_div, m]; simp; linarith, fun X => q X ▸ c X⟩
  --> X : Matrix β β ℝ  ⊢ |Oᵀ *ᵥ o ⬝ᵥ X *ᵥ Oᵀ *ᵥ o| ≤ |(tr t) X| + (η + 20 * ν) * ‖X‖
  · grw [← dot_sw, h, w, norm_sw, norm_tr, norm_iso i, norm_iso i]; /-> ⊢ |(trm r) ((sw Oᵀ Oᵀ) X)| + (η + 20 * ν) * (1 * ‖X‖ * 1) ≤ |(trm r) ((sw Oᵀ Oᵀ) X)| + (η + 20 * ν) * ‖X‖ -/ simp
  --> u : β → ℝ
  --> ⊢ 2 * u ⬝ᵥ (cj Oᵀ O (damp s (μ / 2))).Q *ᵥ u + 1.2 * nsq ((cj Oᵀ O (damp s (μ / 2))).R *ᵥ u) + (γ + 12e-3) * nsq u ≤ 2 * (u ⬝ᵥ Oᵀ *ᵥ o) ^ 2
  simpa only [cj, ← mulVec_mulVec, dot_tr, nsq_iso i, nsq_iso (E := Oᵀ) j] using d (O *ᵥ u)

end Phi
end
end

section -- P.Fourier

noncomputable section
namespace Phi
set_option maxHeartbeats 300000
set_option autoImplicit false
open Finset Filter Topology Real
open Matrix RealInnerProductSpace
/-! The Hartley transform on a finite torus. -/
section
variable {Λ E : Type} [Fintype Λ] [DecidableEq Λ] [SeminormedAddCommGroup E] [InnerProductSpace ℝ E]
  (A B : Matrix Λ Λ ℝ) (u v : Λ → E) (x : Λ)

def act : E := ∑ y, A x y • u y

lemma act_act : act A (act B u) = act (A * B) u := by
  ext x; simp only [act, mul_apply, sum_smul, smul_sum, mul_smul]; /-> x : Λ  ⊢ ∑ y, ∑ x_1, A x y • B y x_1 • u x_1 = ∑ x_1, ∑ x_2, A x x_2 • B x_2 x_1 • u x_1 -/ exact sum_comm
@[simp] lemma act_one : act 1 u = u := by ext; /-> x✝ : Λ  ⊢ act 1 u x✝ = u x✝ -/ simp [act, one_apply]
@[simp] lemma act_diag (φ : Λ → ℝ) : act (diagonal φ) u x = φ x • u x := by simp [act, diagonal_apply]
@[simp] lemma act_add : act (A + B) u x = act A u x + act B u x := by simp [act, add_smul, sum_add_distrib]
@[simp] lemma act_sub : act (A - B) u x = act A u x - act B u x := by simp [act, sub_smul]
@[simp] lemma act_smul (c : ℝ) : act (c • A) u x = c • act A u x := by simp [act, mul_smul, smul_sum]
lemma act_vadd : act A (fun y => u y + v y) x = act A u x + act A v x := by simp [act, sum_add_distrib]
lemma act_vsub : act A (fun y => u y - v y) x = act A u x - act A v x := by simp [act, smul_sub]
lemma act_vsmul (c : ℝ) : act A (fun y => c • u y) x = c • act A u x := by simp [act, smul_sum, smul_comm c]
lemma inner_act : ∑ x, ⟪act A u x, v x⟫ = ∑ x, ⟪u x, act Aᵀ v x⟫ := by
  simp only [act, sum_inner, inner_sum, real_inner_smul_left, real_inner_smul_right]; /-> ⊢ ∑ x, ∑ x_1, A x x_1 * ⟪u x_1, v x⟫ = ∑ x, ∑ x_1, Aᵀ x x_1 * ⟪u x, v x_1⟫ -/ exact sum_comm
end

class Four (Λ : Type) [AddCommGroup Λ] [Fintype Λ] [DecidableEq Λ] where
  ch : Λ → AddChar Λ ℂ
  comm : ∀ k x, ch k x = ch x k
  sum : ∀ x, ∑ k, ch k x = if x = 0 then (Fintype.card Λ : ℂ) else 0

variable {Λ E : Type} [AddCommGroup Λ] [Fintype Λ] [DecidableEq Λ] [Four Λ] [SeminormedAddCommGroup E]
  [InnerProductSpace ℝ E] (k x y e : Λ) (u v : Λ → E) (φ ψ : Λ → ℝ)

instance fourZMod (n : ℕ) [NeZero n] : Four (ZMod n) where
  ch := ZMod.stdAddChar.mulShift
  comm := by simp [mul_comm]
  sum x := by simp [AddChar.sum_mulShift x (ZMod.isPrimitive_stdAddChar n)]

instance fourProd (m n : ℕ) [NeZero m] [NeZero n] : Four (ZMod m × ZMod n) where
  ch k := (Four.ch k.1).compAddMonoidHom (AddMonoidHom.fst _ (ZMod n)) * (Four.ch k.2).compAddMonoidHom (AddMonoidHom.snd (ZMod m) _)
  comm k x := by simp [Four.comm k.1, Four.comm k.2]
  sum x := by simp [Fintype.sum_prod_type, ← sum_mul_sum, Four.sum, Prod.ext_iff]; /-> ⊢ (if x.2 = 0 then if x.1 = 0 then ↑m * ↑n else 0 else 0) = if x.1 = 0 ∧ x.2 = 0 then ↑m * ↑n else 0 -/ grind

def cs : ℝ := (Four.ch k x).re
def sn : ℝ := (Four.ch k x).im

lemma cs_comm : cs k x = cs x k := by simp [cs, Four.comm k]
lemma sn_comm : sn k x = sn x k := by simp [sn, Four.comm k]
lemma cs_add : cs k (x + y) = cs k x * cs k y - sn k x * sn k y := by simp [cs, sn, AddChar.map_add_eq_mul]
lemma sn_add : sn k (x + y) = cs k x * sn k y + sn k x * cs k y := by simp [cs, sn, AddChar.map_add_eq_mul]
@[simp] lemma cs_neg : cs k (-x) = cs k x := by simp [cs, AddChar.map_neg_eq_conj]
@[simp] lemma sn_neg : sn k (-x) = -sn k x := by simp [sn, AddChar.map_neg_eq_conj]
@[simp] lemma neg_cs : cs (-k) x = cs k x := by simp [cs_comm _ x]
@[simp] lemma neg_sn : sn (-k) x = -sn k x := by simp [sn_comm _ x]
@[simp] lemma cs_zero : cs k 0 = 1 := by simp [cs]
lemma cs_abs : |cs k x| ≤ 1 := (Complex.abs_re_le_norm _).trans (by simp)
lemma cs_sum : ∑ k, cs k x = if x = 0 then (Fintype.card Λ : ℝ) else 0 := by
  simp [cs, ← Complex.re_sum, Four.sum, apply_ite Complex.re]

def Ha : Matrix Λ Λ ℝ := .of fun x k => (cs k x + sn k x) / √(Fintype.card Λ)
def circ : Matrix Λ Λ ℝ := Ha (Λ := Λ) * diagonal φ * Ha (Λ := Λ)
def sh : Matrix Λ Λ ℝ := circulant (Pi.single e 1)

lemma Ha_comm : Ha x y = Ha y x := by simp [Ha, cs_comm x, sn_comm x]
@[simp] lemma Ha_tr : (Ha (Λ := Λ))ᵀ = Ha := by ext x y; /-> x y : Λ  ⊢ Haᵀ x y = Ha x y -/ exact Ha_comm ..
lemma circ_apply : circ φ x y = ∑ k, φ k * (Ha x k * Ha y k) := by
  rw [circ, mul_apply]; congr! 1; rw [mul_diagonal, Ha_comm y]; /-> a✝ : x✝ ∈ univ  ⊢ Ha x x✝ * φ x✝ * Ha x✝ y = φ x✝ * (Ha x x✝ * Ha x✝ y) -/ ring

lemma circ_eq (h : φ.Even) : circ φ = circulant fun d => (∑ k, φ k * cs k d) / Fintype.card Λ := by
  ext x y
  --> x y : Λ  ⊢ circ φ x y = circulant (fun d => (∑ k, φ k * cs k d) / ↑(Fintype.card Λ)) x y
  have : ∑ k, φ k * sn k (x + y) = 0 := Function.Odd.sum_eq_zero fun k => by simp [h k]
  rw [circ_apply, circulant_apply, ← add_zero (∑ k, φ k * cs k _), ← this, ← sum_add_distrib, sum_div]
  --> ⊢ ∑ k, φ k * (Ha x k * Ha y k) = ∑ i, (φ i * cs i (x - y) + φ i * sn i (x + y)) / ↑(Fintype.card Λ)
  congr! 1
  --> a✝ : x✝ ∈ univ
  --> ⊢ φ x✝ * (Ha x x✝ * Ha y x✝) = (φ x✝ * cs x✝ (x - y) + φ x✝ * sn x✝ (x + y)) / ↑(Fintype.card Λ)
  simp [Ha, div_mul_div_comm, sub_eq_add_neg, cs_add, sn_add]; /-> ⊢ φ x✝ * ((cs x✝ x + sn x✝ x) * (cs x✝ y + sn x✝ y) / ↑(Fintype.card Λ)) = (φ x✝ * (cs x✝ x * cs x✝ y + sn x✝ x * sn x✝ y) + φ x✝ * (cs x✝ x * sn x✝ y + sn x✝ x * cs x✝ y)) / ↑(Fintype.card Λ) -/ ring

@[simp] lemma Ha_Ha : Ha (Λ := Λ) * Ha (Λ := Λ) = 1 := by
  ext x y
  --> x y : Λ  ⊢ (Ha * Ha) x y = 1 x y
  simpa [circ, cs_sum, one_apply, sub_eq_zero, ite_div] using congrFun₂ (circ_eq (fun _ : Λ => 1) fun _ => rfl) x y

lemma Ha_dot : Ha x ⬝ᵥ Ha y = if x = y then 1 else 0 := by
  simp only [← one_apply, ← Ha_Ha, mul_apply, dotProduct, Ha_comm y]
lemma circ_diag (h : φ.Even) : ∑ k, φ k * Ha x k ^ 2 = (∑ k, φ k) / Fintype.card Λ := by
  simp [sq, ← circ_apply, circ_eq φ h]
@[simp] lemma hat_hat : act Ha (act Ha u) = u := by simp [act_act]
lemma hat_inner : ∑ k, ⟪act Ha u k, act Ha v k⟫ = ∑ x, ⟪u x, v x⟫ := by simp [inner_act]
lemma hat_norm : ∑ k, ‖act Ha u k‖ ^ 2 = ∑ x, ‖u x‖ ^ 2 := by simpa using hat_inner u u
lemma hat_sq : ∑ k, act Ha φ k ^ 2 = ∑ x, φ x ^ 2 := by simpa using hat_norm φ

lemma circ_mul : circ φ * circ ψ = circ fun k => φ k * ψ k := by
  simp only [circ, ← diagonal_mul_diagonal, mul_assoc]; /-> ⊢ Ha * (diagonal φ * (Ha * (Ha * (diagonal ψ * Ha)))) = Ha * (diagonal φ * (diagonal ψ * Ha)) -/ rw [← mul_assoc Ha Ha, Ha_Ha, one_mul]
lemma circ_add : circ (fun k => φ k + ψ k) = circ φ + circ ψ := by simp only [circ, ← diagonal_add, mul_add, add_mul]
lemma circ_sub : circ (fun k => φ k - ψ k) = circ φ - circ ψ := by simp only [circ, ← diagonal_sub, mul_sub, sub_mul]
lemma circ_smul (c : ℝ) : circ (fun k => c * φ k) = c • circ φ := by ext; /-> i✝ j✝ : Λ  ⊢ circ (fun k => c * φ k) i✝ j✝ = (c • circ φ) i✝ j✝ -/ simp [circ_apply, mul_sum, mul_assoc]
lemma circ_const (c : ℝ) : circ (fun _ : Λ => c) = c • 1 := by simp [circ, ← smul_one_eq_diagonal]

lemma inner_circ : ∑ x, ⟪u x, act (circ φ) v x⟫ = ∑ k, φ k * ⟪act Ha u k, act Ha v k⟫ := by
  simp only [← real_inner_smul_right, ← act_diag, inner_act, act_act, Ha_tr, circ, mul_assoc]

lemma norm_act {A : Matrix Λ Λ ℝ} {φ} (h : Aᵀ * A = circ φ) : ∑ x, ‖act A u x‖ ^ 2 = ∑ k, φ k * ‖act Ha u k‖ ^ 2 := by
  simp only [← real_inner_self_eq_norm_sq, inner_act, act_act, h, inner_circ]

lemma sh_apply : sh e x y = if y = x - e then 1 else 0 := by simp [sh, Pi.single_apply]; /-> ⊢ (if x - y = e then 1 else 0) = if y = x - e then 1 else 0 -/ grind
@[simp] lemma act_sh : act (sh e) u x = u (x - e) := by simp [act, sh_apply]
@[simp] lemma sh_tr : (sh e)ᵀ = sh (-e) := by ext; simp [sh_apply]; /-> ⊢ (if i✝ = j✝ - e then 1 else 0) = if j✝ = i✝ + e then 1 else 0 -/ grind
@[simp] lemma sh_mul : sh x * sh y = sh (x + y) := by ext; simp [mul_apply, sh_apply _ _ x]; /-> ⊢ sh y (i✝ - x) j✝ = sh (x + y) i✝ j✝ -/ simp [sh_apply, sub_sub]
@[simp] lemma sh_zero : sh (0 : Λ) = 1 := by simp [sh]

lemma circ_cs : circ (fun k => 2 * cs k e) = sh e + sh (-e) := by
  have h (k d : Λ) : 2 * cs k e * cs k d = cs k (d + -e) + cs k (d + e) := by simp [cs_add]; /-> ⊢ 2 * cs k e * cs k d = cs k d * cs k e + cs k d * cs k e -/ ring
  rw [circ_eq _ fun _ => by simp]; ext
  --> ⊢ circulant (fun d => (∑ k, 2 * cs k e * cs k d) / ↑(Fintype.card Λ)) i✝ j✝ = (sh e + sh (-e)) i✝ j✝
  simp [h, sum_add_distrib, cs_sum, sh, Pi.single_apply, add_div, ite_div, add_eq_zero_iff_eq_neg]

lemma diff_gram (r : ℝ) : (1 - r • sh e)ᵀ * (1 - r • sh e) = circ fun k => (1 - r) ^ 2 + r * (2 - 2 * cs k e) := by
  rw [circ_add, circ_smul, circ_sub, circ_cs]
  --> ⊢ (1 - r • sh e)ᵀ * (1 - r • sh e) = (circ fun k => (1 - r) ^ 2) + r • ((circ fun k => 2) - (sh e + sh (-e)))
  simp [circ_const, mul_sub, sub_mul]; /-> ⊢ 1 - r • sh (-e) - r • (sh e - r • 1) = (1 - r) ^ 2 • 1 + r • (2 • 1 - (sh e + sh (-e))) -/ module

lemma dirichlet : ∑ x, (φ (x + e) - φ x) ^ 2 = ∑ k, (2 - 2 * cs k e) * act Ha φ k ^ 2 := by
  simpa [sub_sq_comm] using norm_act φ (diff_gram (-e) 1)

/-- The symbol of the Laplacian on a ring. -/
def lap {n : ℕ} [NeZero n] (k : ZMod n) : ℝ := 2 - 2 * cs k 1

variable {n : ℕ} [NeZero n] (k : ZMod n)

lemma lap_nonneg : 0 ≤ lap k := by linarith [lap.eq_1 k, (abs_le.1 (cs_abs k 1)).2]
lemma lap_le : lap k ≤ 4 := by linarith [lap.eq_1 k, (abs_le.1 (cs_abs k 1)).1]
@[simp] lemma lap_neg : lap (-k) = lap k := by simp [lap]
lemma lap_int (j : ℤ) : lap (j : ZMod n) = 2 - 2 * cos (2 * π * j / n) := by
  rw [← Complex.exp_ofReal_mul_I_re]
  --> ⊢ lap ↑j = 2 - 2 * (Complex.exp (↑(2 * π * ↑j / ↑n) * Complex.I)).re
  simp [lap, cs, Four.ch, ZMod.stdAddChar_coe]; /-> ⊢ (Complex.exp (2 * ↑π * Complex.I * ↑j / ↑n)).re = (Complex.exp (2 * ↑π * ↑j / ↑n * Complex.I)).re -/ ring_nf

end Phi
end
end

section -- P.Causal


noncomputable section
namespace Phi
set_option maxHeartbeats 300000
set_option autoImplicit false
open Finset Filter Topology Real
open Matrix Finset.HasAntidiagonal
/-! Causal filters on a ring, and the causal factor of the equal-time covariance. -/
def bn : ℕ → ℝ
  | 0 => 1
  | j + 1 => bn j * (2 * j + 1) / (2 * j + 2)

lemma bn_pos (j) : 0 < bn j := by induction j <;> rw [bn] <;> positivity

lemma hasSum_binom {x : ℝ} (hx : |x| < 1) (t : ℝ) {f : ℕ → ℝ} (h0 : f 0 = 1)
    (h : ∀ j, f (j + 1) * (j + 1) = f j * (t + j)) : HasSum (fun j => f j * x ^ j) ((1 - x) ^ t)⁻¹ := by
  have e (j : ℕ) : Ring.choose (t + j - 1) j = f j := by
    refine nsmul_right_injective j.factorial_ne_zero ?_
    --> ⊢ (fun a => j.factorial • a) (Ring.choose (t + ↑j - 1) j) = (fun a => j.factorial • a) (f j)
    simp only [← Ring.multichoose_eq, Ring.factorial_nsmul_multichoose_eq_ascPochhammer,
      Polynomial.ascPochhammer_smeval_eq_eval]
    --> ⊢ Polynomial.eval t (ascPochhammer ℝ j) = j.factorial • f j
    induction j with
    --> ⊢ Polynomial.eval t (ascPochhammer ℝ 0) = Nat.factorial 0 • f 0
    | zero => simp [h0]
    --> e : Polynomial.eval t (ascPochhammer ℝ j) = j.factorial • f j
    --> ⊢ Polynomial.eval t (ascPochhammer ℝ (j + 1)) = (j + 1).factorial • f (j + 1)
    | succ j e => simp [ascPochhammer_succ_eval, e, Nat.factorial_succ]; /-> ⊢ ↑j.factorial * f j * (t + ↑j) = (↑j + 1) * ↑j.factorial * f (j + 1) -/ linear_combination (-j.factorial : ℝ) * h j
  simpa [e, mul_comm] using (Real.one_div_one_sub_rpow_hasFPowerSeriesOnBall_zero t).hasSum (y := x)
    (by simpa [enorm_eq_ofReal_abs])

lemma hasSum_bn {x : ℝ} (hx : |x| < 1) : HasSum (fun j => bn j * x ^ j) (√(1 - x))⁻¹ := by
  rw [sqrt_eq_rpow]; /-> ⊢ HasSum (fun j => bn j * x ^ j) ((1 - x) ^ (1 / 2))⁻¹ -/ exact hasSum_binom hx _ rfl fun j => by rw [bn]; /-> j : ℕ  ⊢ bn j * (2 * ↑j + 1) / (2 * ↑j + 2) * (↑j + 1) = bn j * (1 / 2 + ↑j) -/ field

lemma hasSum_wt {x : ℝ} (hx : |x| < 1) : HasSum (fun j : ℕ => (2 * j + 1) * bn j * x ^ j) ((1 - x) * √(1 - x))⁻¹ := by
  rw [sqrt_eq_rpow, ← rpow_one_add' (by grind) (by norm_num)]
  --> ⊢ HasSum (fun j => (2 * ↑j + 1) * bn j * x ^ j) ((1 - x) ^ (1 + 1 / 2))⁻¹
  exact hasSum_binom hx _ (by simp [bn]) fun j => by rw [bn]; push_cast; /-> j : ℕ  ⊢ (2 * (↑j + 1) + 1) * (bn j * (2 * ↑j + 1) / (2 * ↑j + 2)) * (↑j + 1) = (2 * ↑j + 1) * bn j * (1 + 1 / 2 + ↑j) -/ field

def cnv (f g : ℕ → ℝ) (j : ℕ) : ℝ := ∑ p ∈ antidiagonal j, f p.1 * g p.2

lemma cnv_bn (j) : cnv bn bn j = 1 := by
  have e (j : ℕ) : j * cnv bn bn j = 2 * cnv (fun i => i * bn i) bn j := by
    rw [two_mul]; unfold cnv
    --> ⊢ ↑j * ∑ p ∈ HasAntidiagonal.antidiagonal j, bn p.1 * bn p.2 = ∑ p ∈ HasAntidiagonal.antidiagonal j, (fun i => ↑i * bn i) p.1 * bn p.2 + ∑ p ∈ HasAntidiagonal.antidiagonal j, (fun i => ↑i * bn i) p.1 * bn p.2
    nth_rw 2 [← Nat.sum_antidiagonal_swap]
    --> ⊢ … = ∑ p ∈ HasAntidiagonal.antidiagonal j, (fun i => ↑i * bn i) p.swap.1 * bn p.swap.2 + …
    rw [mul_sum, ← sum_add_distrib]
    --> ⊢ ∑ i ∈ HasAntidiagonal.antidiagonal j, ↑j * (bn i.1 * bn i.2) = ∑ x ∈ HasAntidiagonal.antidiagonal j, ((fun i => ↑i * bn i) x.swap.1 * bn x.swap.2 + (fun i => ↑i * bn i) x.1 * bn x.2)
    congr! 1 with p hp
    --> p : ℕ × ℕ;  hp : p ∈ HasAntidiagonal.antidiagonal j
    --> ⊢ ↑j * (bn p.1 * bn p.2) = (fun i => ↑i * bn i) p.swap.1 * bn p.swap.2 + (fun i => ↑i * bn i) p.1 * bn p.2
    simp [← mem_antidiagonal.1 hp]; /-> ⊢ (↑p.1 + ↑p.2) * (bn p.1 * bn p.2) = ↑p.2 * bn p.2 * bn p.1 + ↑p.1 * bn p.1 * bn p.2 -/ ring
  induction j with
  --> ⊢ cnv bn bn 0 = 1
  | zero => simp [cnv, bn]
  | succ j h =>
    --> h : cnv bn bn j = 1  ⊢ cnv bn bn (j + 1) = 1
    refine mul_left_cancel₀ (Nat.cast_ne_zero.2 j.add_one_ne_zero) ?_
    --> ⊢ ↑(j + 1) * cnv bn bn (j + 1) = ↑(j + 1) * 1
    rw [e, ← h, Nat.cast_succ, add_mul, e]
    --> ⊢ 2 * cnv (fun i => ↑i * bn i) bn (j + 1) = 2 * cnv (fun i => ↑i * bn i) bn j + 1 * cnv bn bn j
    simp [cnv, Nat.sum_antidiagonal_succ, bn, mul_sum, ← sum_add_distrib]
    --> ⊢ ∑ i ∈ HasAntidiagonal.antidiagonal j, 2 * ((↑i.1 + 1) * (bn i.1 * (2 * ↑i.1 + 1) / (2 * ↑i.1 + 2)) * bn i.2) = ∑ x ∈ HasAntidiagonal.antidiagonal j, (2 * (↑x.1 * bn x.1 * bn x.2) + bn x.1 * bn x.2)
    congr! 1; /-> x✝ : ℕ × ℕ;  a✝ : x✝ ∈ HasAntidiagonal.antidiagonal j  ⊢ 2 * ((↑x✝.1 + 1) * (bn x✝.1 * (2 * ↑x✝.1 + 1) / (2 * ↑x✝.1 + 2)) * bn x✝.2) = 2 * (↑x✝.1 * bn x✝.1 * bn x✝.2) + bn x✝.1 * bn x✝.2 -/ field

lemma cnv_pow (f g : ℕ → ℝ) (r : ℝ) : cnv (fun j => f j * r ^ j) (fun j => g j * r ^ j) = fun j => cnv f g j * r ^ j := by
  ext j; rw [cnv, cnv, sum_mul]; congr! 1 with p hp; rw [← mem_antidiagonal.1 hp]; /-> j : ℕ;  p : ℕ × ℕ;  hp : p ∈ HasAntidiagonal.antidiagonal j  ⊢ f p.1 * r ^ p.1 * (g p.2 * r ^ p.2) = f p.1 * g p.2 * r ^ (p.1 + p.2) -/ ring

def th (t : ℝ) : ℝ := 2 * arsinh (√t / 2)
def rt (t : ℝ) : ℝ := exp (-th t)
def cv (t : ℝ) : ℝ := rt t / (1 - rt t ^ 2)

lemma rt_pos (t) : 0 < rt t := exp_pos _
lemma th_le (t) : th t ≤ √t := by
  have := self_le_sinh_iff.2 (arsinh_nonneg_iff.2 (by positivity : 0 ≤ √t / 2))
  --> this : arsinh (√t / 2) ≤ sinh (arsinh (√t / 2))
  rw [sinh_arsinh] at this; rw [th]; /-> this : arsinh (√t / 2) ≤ √t / 2  ⊢ 2 * arsinh (√t / 2) ≤ √t -/ linarith

section
variable {t : ℝ} (h : 0 < t)
include h
lemma th_pos : 0 < th t := by simpa [th]
lemma rt_lt : rt t < 1 := by simp [rt, th_pos h]
lemma rt_abs : |rt t| < 1 := by simp [rt, th_pos h]
lemma rt_sq_lt : 0 < 1 - rt t ^ 2 := by simp [rt_abs h]
lemma cv_pos : 0 < cv t := div_pos (rt_pos t) (rt_sq_lt h)
lemma rt_eq : (1 - rt t) ^ 2 = rt t * t := by
  have : cosh (th t) = 1 + t / 2 := by rw [th, cosh_two_mul, cosh_sq]; simp [ div_pow, h.le]; /-> ⊢ t / 2 ^ 2 + 1 + t / 2 ^ 2 = 1 + t / 2 -/ ring
  rw [cosh_eq, Real.exp_neg] at this; rw [rt, Real.exp_neg]
  --> this : (rexp (th t) + (rexp (th t))⁻¹) / 2 = 1 + t / 2
  --> ⊢ (1 - (rexp (th t))⁻¹) ^ 2 = (rexp (th t))⁻¹ * t
  field_simp at this ⊢; /-> this : rexp (th t) ^ 2 + 1 = rexp (th t) * (2 + t)  ⊢ (rexp (th t) - 1) ^ 2 = rexp (th t) * t -/ linarith
lemma rt_eq' : (1 - rt t) ^ 2 / rt t = t := by rw [rt_eq h]; /-> ⊢ rt t * t / rt t = t -/ field [(rt_pos t).ne']
lemma cv_sq : cv t ^ 2 = (t * (t + 4))⁻¹ := by
  have := rt_pos t
  --> this : 0 < rt t
  conv_rhs => rw [← rt_eq' h]
  --> ⊢ cv t ^ 2 = ((1 - rt t) ^ 2 / rt t * ((1 - rt t) ^ 2 / rt t + 4))⁻¹
  rw [cv, ← inv_div, inv_pow]; congr 1; /-> ⊢ ((1 - rt t ^ 2) / rt t) ^ 2 = (1 - rt t) ^ 2 / rt t * ((1 - rt t) ^ 2 / rt t + 4) -/ field
end

variable {n : ℕ} [NeZero n] {f g : ℕ → ℝ} {r t : ℝ}

variable (n) in
def per (f : ℕ → ℝ) : Matrix (ZMod n) (ZMod n) ℝ := circulant fun d => ∑' w, f (d.val + n * w)

lemma hasSum_per (h : Summable f) : HasSum (fun j => f j • sh (j : ZMod n)) (per n f) := by
  refine Pi.hasSum.2 fun x => Pi.hasSum.2 fun y => ?_
  --> x y : ZMod n  ⊢ HasSum (fun i => (f i • sh ↑i) x y) (per n f x y)
  have i : Function.Injective ((x - y).val + n * ·) := fun _ _ => by simp [NeZero.ne n]
  refine (i.hasSum_iff fun j e => ?_).1 (by simpa [Function.comp_def, sh, per] using (h.comp_injective i).hasSum)
  --> j : ℕ;  e : j ∉ Set.range fun x_1 => (x - y).val + n * x_1  ⊢ (f j • sh ↑j) x y = 0
  simp [sh, Pi.single_apply]
  --> ⊢ x - y = ↑j → f j = 0
  exact fun a => (e ⟨j / n, by simp [a, Nat.mod_add_div]⟩).elim

open Matrix.Norms.Operator in
lemma per_mul (hf : Summable f) (hg : Summable g) : per n f * per n g = per n (cnv f g) := by
  have s {f : ℕ → ℝ} (h : Summable f) : Summable fun j => ‖f j • sh (j : ZMod n)‖ := by
    obtain ⟨C, e⟩ := Finite.exists_le fun x : ZMod n => ‖sh x‖
    --> C : ℝ;  e : ∀ (i : ZMod n), ‖sh i‖ ≤ C
    exact .of_nonneg_of_le (by simp) (fun j => by grw [norm_smul, e]) (h.norm.mul_right C)
  rw [← (hasSum_per hf).tsum_eq, ← (hasSum_per hg).tsum_eq, ← (hasSum_per (f := cnv f g)
    (summable_norm_sum_mul_antidiagonal_of_summable_norm hf.norm hg.norm).of_norm).tsum_eq]
  --> ⊢ (∑' (b : ℕ), f b • sh ↑b) * ∑' (b : ℕ), g b • sh ↑b = ∑' (b : ℕ), cnv f g b • sh ↑b
  refine (tsum_mul_tsum_eq_tsum_sum_antidiagonal_of_summable_norm (s hf) (s hg)).trans (tsum_congr fun j => ?_)
  --> j : ℕ
  --> ⊢ ∑ kl ∈ HasAntidiagonal.antidiagonal j, f kl.1 • sh ↑kl.1 * g kl.2 • sh ↑kl.2 = cnv f g j • sh ↑j
  rw [cnv, sum_smul]
  --> ⊢ … = ∑ i ∈ HasAntidiagonal.antidiagonal j, (f i.1 * g i.2) • sh ↑j
  exact sum_congr rfl fun p hp => by simp [← mem_antidiagonal.1 hp, smul_smul, mul_comm]

lemma per_smul (c : ℝ) : per n (fun j => c * f j) = c • per n f := by ext; /-> i✝ j✝ : ZMod n  ⊢ per n (fun j => c * f j) i✝ j✝ = (c • per n f) i✝ j✝ -/ simp [per, tsum_mul_left]

def IsCirc (A : Matrix (ZMod n) (ZMod n) ℝ) : Prop := ∃ v, circulant v = A

lemma gram_mul {A B : Matrix (ZMod n) (ZMod n) ℝ} (a : IsCirc A) (b : IsCirc B) :
    (A * B)ᵀ * (A * B) = Aᵀ * A * (Bᵀ * B) := by
  obtain ⟨⟨a, rfl⟩, b, rfl⟩ := a, b
  --> a b : ZMod n → ℝ
  --> ⊢ (circulant a * circulant b)ᵀ * (circulant a * circulant b) = (circulant a)ᵀ * circulant a * ((circulant b)ᵀ * circulant b)
  nth_rw 1 [circulant_mul_comm]
  --> ⊢ (circulant b * circulant a)ᵀ * (circulant a * circulant b) = …
  rw [transpose_mul, transpose_circulant b]
  --> ⊢ ((circulant a)ᵀ * circulant fun i => b (-i)) * (circulant a * circulant b) = (circulant a)ᵀ * circulant a * ((circulant fun i => b (-i)) * circulant b)
  exact Commute.mul_mul_mul_comm (by exact circulant_mul_comm ..) _ _

variable (n) in
def Dm (r : ℝ) : Matrix (ZMod n) (ZMod n) ℝ := 1 - r • sh 1
variable (n) in
def Km (r : ℝ) : Matrix (ZMod n) (ZMod n) ℝ := per n (r ^ ·)
def den (r : ℝ) (k : ZMod n) : ℝ := (1 - r) ^ 2 + r * lap k

lemma Dm_circ : IsCirc (Dm n r) := ⟨Pi.single 0 1 - r • Pi.single 1 1, by simp [Dm, sh, circulant_sub, circulant_smul]⟩
lemma Km_circ : IsCirc (Km n r) := by unfold Km per; /-> ⊢ IsCirc (circulant fun d => ∑' (w : ℕ), (fun x => r ^ x) (d.val + n * w)) -/ exact ⟨_, rfl⟩
lemma Dm_gram : (Dm n r)ᵀ * Dm n r = circ (den r) := diff_gram ..

section
variable (h : |r| < 1)
include h

lemma den_pos (k : ZMod n) : 0 < den r k := by
  obtain ⟨a, b⟩ := abs_lt.1 h
  --> a : -1 < r;  b : r < 1
  rw [den]; /-> ⊢ 0 < (1 - r) ^ 2 + r * lap k -/ cases le_total 0 r <;> nlinarith [lap_nonneg k, lap_le k]

lemma Dm_Km : Dm n r * Km n r = 1 := by
  have a := hasSum_per (n := n) (summable_geometric_of_abs_lt_one h)
  --> a : HasSum (fun j => r ^ j • sh ↑j) (per n fun n => r ^ n)
  have := (a.mul_left (r • sh 1)).unique (((hasSum_nat_add_iff' 1).2 a).congr_fun fun j => by
    --> j : ℕ  ⊢ r • sh 1 * r ^ j • sh ↑j = r ^ (j + 1) • sh ↑(j + 1)
    simp [pow_succ, add_comm, smul_smul])
  --> this : (r • sh 1 * per n fun n => r ^ n) = (per n fun n => r ^ n) - ∑ i ∈ range 1, r ^ i • sh ↑i
  rw [Dm, sub_mul, Km, this]; /-> ⊢ (1 * per n fun x => r ^ x) - ((per n fun n => r ^ n) - ∑ i ∈ range 1, r ^ i • sh ↑i) = 1 -/ simp

lemma Km_Dm : Km n r * Dm n r = 1 := mul_eq_one_comm.1 (Dm_Km h)

lemma Km_gram : (Km n r)ᵀ * Km n r = circ fun k => (den r k)⁻¹ := by
  refine left_inv_eq_right_inv (a := circ (den r)) ?_ (by simp [circ_mul, (den_pos h _).ne', circ_const])
  --> ⊢ (Km n r)ᵀ * Km n r * circ (den r) = 1
  rw [← Dm_gram, ← gram_mul Km_circ Dm_circ]; /-> ⊢ (Km n r * Dm n r)ᵀ * (Km n r * Dm n r) = 1 -/ simp [Km_Dm h]

lemma Km_symm : Km n r + (Km n r)ᵀ = circ fun k => 1 + (1 - r ^ 2) * (den r k)⁻¹ := by
  have : (Dm n r)ᵀ + Dm n r = (Dm n r)ᵀ * Dm n r + (1 - r ^ 2) • 1 := by simp [Dm, mul_sub, sub_mul]; /-> ⊢ 1 - r • sh (-1) + (1 - r • sh 1) = 1 - r • sh (-1) - r • (sh 1 - r • 1) + (1 - r ^ 2) • 1 -/ module
  have := congrArg (fun A => (Km n r)ᵀ * (A * Km n r)) this
  --> this : (Km n r)ᵀ * (((Dm n r)ᵀ + Dm n r) * Km n r) = (Km n r)ᵀ * (((Dm n r)ᵀ * Dm n r + (1 - r ^ 2) • 1) * Km n r)
  simp only [add_mul, mul_assoc, Dm_Km h] at this
  --> this : (Km n r)ᵀ * ((Dm n r)ᵀ * Km n r + 1) = (Km n r)ᵀ * ((Dm n r)ᵀ * 1 + (1 - r ^ 2) • 1 * Km n r)
  simpa [circ_add, circ_smul, circ_const, ← Km_gram h, mul_add, ← mul_assoc, ← transpose_mul, Dm_Km h] using this

lemma Km_diag (x) : Km n r x x = (1 - r ^ n)⁻¹ := by
  simpa [Km, per, pow_mul] using tsum_geometric_of_abs_lt_one (r := r ^ n)
    (by simpa using pow_lt_one₀ (abs_nonneg r) h (NeZero.ne n))
end

lemma den_rt (h : 0 < t) (k : ZMod n) : den (rt t) k = rt t * (t + lap k) := by rw [den, rt_eq h, mul_add]

lemma sum_inv_lap (h : 0 < t) : ∑ k : ZMod n, (t + lap k)⁻¹ = n * (cv t * (2 / (1 - rt t ^ n) - 1)) := by
  have e := congrFun₂ (Km_symm (n := n) (rt_abs h)) 0 0
  --> e : (Km n (rt t) + (Km n (rt t))ᵀ) 0 0 = circ (fun k => 1 + (1 - rt t ^ 2) * (den (rt t) k)⁻¹) 0 0
  rw [circ_eq _ fun _ => by simp [den]] at e
  --> e : (Km n (rt t) + (Km n (rt t))ᵀ) 0 0 = circulant (fun d => (∑ k, (1 + (1 - rt t ^ 2) * (den (rt t) k)⁻¹) * cs k d) / ↑(Fintype.card (ZMod n))) 0 0
  simp [Km_diag (rt_abs h), den_rt h, sum_add_distrib, ← mul_sum, ← sum_mul] at e
  --> e : (1 - rt t ^ n)⁻¹ + (1 - rt t ^ n)⁻¹ = (↑n + (1 - rt t ^ 2) * ((∑ i, (t + lap i)⁻¹) * (rt t)⁻¹)) / ↑n
  rw [div_eq_mul_inv, two_mul, e, cv]
  --> ⊢ ∑ k, (t + lap k)⁻¹ = ↑n * (rt t / (1 - rt t ^ 2) * ((↑n + (1 - rt t ^ 2) * ((∑ i, (t + lap i)⁻¹) * (rt t)⁻¹)) / ↑n - 1))
  field [(rt_pos t).ne', (rt_sq_lt h).ne', NeZero.ne (n : ℝ)]

def Jf (a : ℝ) (j : ℕ) : ℝ :=
  √√(rt (a ^ 2 + 4) * rt (a ^ 2)) * cnv (fun j => bn j * rt (a ^ 2 + 4) ^ j) (fun j => bn j * rt (a ^ 2) ^ j) j

open MatrixOrder in
theorem Jf_gram {a : ℝ} (h : 0 < a) : (per n (Jf a))ᵀ * per n (Jf a) = circ fun k => cv (a ^ 2 + lap k) := by
  have h1 : 0 < a ^ 2 := by positivity
  have h2 : 0 < a ^ 2 + 4 := by positivity
  have h3 (k : ZMod n) := add_pos_of_pos_of_nonneg h1 (lap_nonneg k)
  --> h3 : ∀ (k : ZMod n), 0 < a ^ 2 + lap k
  have s {t} (h : 0 < t) := (hasSum_bn (rt_abs h)).summable
  --> s : ∀ {t : ℝ}, 0 < t → Summable fun j => bn j * rt t ^ j
  have e : per n (Jf a) * per n (Jf a) = √(rt (a ^ 2 + 4) * rt (a ^ 2)) • (Km n (rt (a ^ 2 + 4)) * Km n (rt (a ^ 2))) := by
    unfold Jf
    --> ⊢ ((per n fun j => √√(rt (a ^ 2 + 4) * rt (a ^ 2)) * cnv (fun j => bn j * rt (a ^ 2 + 4) ^ j) (fun j => bn j * rt (a ^ 2) ^ j) j) * per n fun j => √√(rt (a ^ 2 + 4) * rt (a ^ 2)) * cnv (fun j => bn j * rt (a ^ 2 + 4) ^ j) (fun j => bn j * rt (a ^ 2) ^ j) j) = …
    rw [per_smul, ← per_mul (s h2) (s h1), smul_mul_smul_comm, Commute.mul_mul_mul_comm (by exact circulant_mul_comm ..)]
    --> ⊢ (√√(rt (a ^ 2 + 4) * rt (a ^ 2)) * √√(rt (a ^ 2 + 4) * rt (a ^ 2))) • (((per n fun j => bn j * rt (a ^ 2 + 4) ^ j) * per n fun j => bn j * rt (a ^ 2 + 4) ^ j) * ((per n fun j => bn j * rt (a ^ 2) ^ j) * per n fun j => bn j * rt (a ^ 2) ^ j)) = …
    simp [per_mul, s h1, s h2, cnv_pow, cnv_bn, Km]
  refine (CFC.mul_self_eq_mul_self_iff _ _ (star_mul_self_nonneg (per n (Jf a))) ?_).1 ?_
  --> ⊢ 0 ≤ circ fun k => cv (a ^ 2 + lap k)
  · simpa [circ] using ((PosSemidef.diagonal fun k => (cv_pos (h3 k)).le).conjTranspose_mul_mul_same Ha).nonneg
  --> ⊢ star (per n (Jf a)) * per n (Jf a) * (star (per n (Jf a)) * per n (Jf a)) = (circ fun k => cv (a ^ 2 + lap k)) * circ fun k => cv (a ^ 2 + lap k)
  refine (gram_mul (A := per n _) (B := per n _) ⟨_, rfl⟩ ⟨_, rfl⟩).symm.trans ?_
  --> ⊢ (per n (Jf a) * per n (Jf a))ᵀ * (per n (Jf a) * per n (Jf a)) = …
  rw [e, transpose_smul, smul_mul_smul_comm, gram_mul Km_circ Km_circ, Km_gram (rt_abs h1),
    Km_gram (rt_abs h2), circ_mul, circ_mul, ← circ_smul, mul_self_sqrt (mul_pos (rt_pos _) (rt_pos _)).le]
  --> ⊢ (circ fun k => rt (a ^ 2 + 4) * rt (a ^ 2) * ((den (rt (a ^ 2 + 4)) k)⁻¹ * (den (rt (a ^ 2)) k)⁻¹)) = circ fun k => cv (a ^ 2 + lap k) * cv (a ^ 2 + lap k)
  congr! 2 with k
  --> k : ZMod n
  --> ⊢ rt (a ^ 2 + 4) * rt (a ^ 2) * ((den (rt (a ^ 2 + 4)) k)⁻¹ * (den (rt (a ^ 2)) k)⁻¹) = cv (a ^ 2 + lap k) * cv (a ^ 2 + lap k)
  rw [← sq, cv_sq (h3 k), den_rt h1, den_rt h2, add_right_comm]
  --> ⊢ rt (a ^ 2 + 4) * rt (a ^ 2) * ((rt (a ^ 2 + 4) * (a ^ 2 + lap k + 4))⁻¹ * (rt (a ^ 2) * (a ^ 2 + lap k))⁻¹) = ((a ^ 2 + lap k) * (a ^ 2 + lap k + 4))⁻¹
  field [(rt_pos _).ne']

end Phi
end
end

section -- P.Free


noncomputable section
namespace Phi
set_option maxHeartbeats 300000
set_option autoImplicit false
open Finset Filter Topology Real
/-! The free field on a torus with sides at least 150. -/
section
variable {t : ℝ} (h : 0 < t) (h5 : t ≤ 5)
include h h5
lemma th_ge : √t / 2 ≤ th t ∧ √t - t ≤ th t := by
  have a := add_one_le_exp (-th t / 2)
  --> a : -th t / 2 + 1 ≤ rexp (-th t / 2)
  have e := congrArg Real.sqrt (rt_eq h)
  --> e : √((1 - rt t) ^ 2) = √(rt t * t)
  have p := rt_pos t
  --> p : 0 < rt t
  rw [sqrt_sq (sub_pos.2 (rt_lt h)).le, sqrt_mul p.le] at e
  --> e : 1 - rt t = √(rt t) * √t
  rw [exp_half, ← rt] at a
  --> a : -th t / 2 + 1 ≤ √(rt t)
  have s := sq_sqrt p.le
  --> s : √(rt t) ^ 2 = rt t
  have u := sq_sqrt h.le
  --> u : √t ^ 2 = t
  have u0 := sqrt_pos.2 h
  --> u0 : 0 < √t
  have s0 := sqrt_pos.2 p
  --> s0 : 0 < √(rt t)
  have : √t ≤ 5 / 2 := by nlinarith
  have : 1 / 3 ≤ √(rt t) := by nlinarith
  have : √(rt t) ≤ 1 := by nlinarith
  have : 1 - √t ≤ √(rt t) := by nlinarith
  constructor <;> nlinarith
end

variable {a : ℝ} {m n : ℕ} [NeZero m] [NeZero n]

def tha (a : ℝ) (k : ZMod n) : ℝ := th (a ^ 2 + lap k)
def Cv (a : ℝ) (k : ZMod m × ZMod n) : ℝ := (a ^ 2 + lap k.2 + lap k.1)⁻¹
variable (a m n) in
def cM : ℝ := (∑ k : ZMod m × ZMod n, Cv a k) / (m * n)
variable (a n) in
def cR : ℝ := (∑ k : ZMod n, cv (a ^ 2 + lap k)) / n
variable (a m n) in
def lf : ℝ := ∑ k : ZMod n, log (1 - rt (a ^ 2 + lap k) ^ m)⁻¹

lemma cM_symm : cM a m n = cM a n m := by
  rw [cM, cM, Fintype.sum_prod_type, Fintype.sum_prod_type_right, mul_comm]
  --> ⊢ (∑ x, ∑ y, Cv a (x, y)) / (↑n * ↑m) = (∑ y, ∑ x, Cv a (x, y)) / (↑n * ↑m)
  congr! 3; /-> x✝¹ : ZMod m;  a✝¹ : x✝¹ ∈ univ;  x✝ : ZMod n;  a✝ : x✝ ∈ univ  ⊢ Cv a (x✝¹, x✝) = Cv a (x✝, x✝¹) -/ simp [Cv, add_right_comm]

lemma npos (n : ℕ) [NeZero n] : (0 : ℝ) < n := Nat.cast_pos.2 (NeZero.pos n)

variable (h : 0 < a) (h1 : a ≤ 1) (hm : 150 ≤ a * m) (hn : 150 ≤ a * n)
include h

lemma t_pos (k : ZMod n) : 0 < a ^ 2 + lap k := by positivity [lap_nonneg k]
lemma tha_pos (k : ZMod n) : 0 < tha a k := th_pos (t_pos h k)
lemma Cv_pos (k : ZMod m × ZMod n) : 0 < Cv a k := by unfold Cv; /-> ⊢ 0 < (a ^ 2 + lap k.2 + lap k.1)⁻¹ -/ positivity [lap_nonneg k.1, lap_nonneg k.2]
lemma lf_nonneg : 0 ≤ lf a m n := sum_nonneg fun k _ => by
  --> ⊢ 0 ≤ log (1 - rt (a ^ 2 + lap k) ^ m)⁻¹
  rw [log_inv, neg_nonneg]
  --> ⊢ log (1 - rt (a ^ 2 + lap k) ^ m) ≤ 0
  exact log_nonpos (sub_nonneg.2 (pow_le_one₀ (rt_pos _).le (rt_lt (t_pos h k)).le)) (by simp [(rt_pos _).le])

lemma cv_le {t} (e : a ^ 2 ≤ t) : cv t ≤ a⁻¹ := by
  refine le_of_sq_le_sq ?_ (by positivity)
  --> ⊢ cv t ^ 2 ≤ a⁻¹ ^ 2
  rw [cv_sq (by nlinarith), inv_pow]; gcongr; /-> ⊢ a ^ 2 ≤ t * (t + 4) -/ nlinarith

include hm in
lemma rt_pow {t} (e : a ^ 2 ≤ t) (h5 : t ≤ 5) :
    0 < 1 - rt t ^ m ∧ |(1 - rt t ^ m)⁻¹ - 1| ≤ 2e-30 * (a ^ 2 / t) := by
  have p : 0 < t := by nlinarith
  obtain ⟨w, w0, hw⟩ := exists_nonneg_add_of_le ((one_le_div h).2 (le_sqrt_of_sq_le e))
  --> w : ℝ;  w0 : 0 ≤ w;  hw : 1 + w = √t / a
  have : rt t ^ m ≤ 1e-30 * (a ^ 2 / t) := by
    trans (exp 1 ^ 75 * exp w ^ 2)⁻¹
    --> ⊢ rt t ^ m ≤ (rexp 1 ^ 75 * rexp w ^ 2)⁻¹
    · simp only [rt, ← exp_nat_mul, ← exp_add, ← exp_neg, exp_le_exp]
      --> ⊢ ↑m * -th t ≤ -(↑75 * 1 + ↑2 * w)
      grw [← (th_ge p h5).1, ← (eq_div_iff h.ne').1 hw]; push_cast; /-> ⊢ ↑m * -((1 + w) * a / 2) ≤ -(75 * 1 + 2 * w) -/ nlinarith
    --> ⊢ (rexp 1 ^ 75 * rexp w ^ 2)⁻¹ ≤ 1e-30 * (a ^ 2 / t)
    · grw [← exp_one_gt_d9.le, ← add_one_le_exp, add_comm w, hw, div_pow, sq_sqrt p.le, mul_inv, inv_div]
      --> ⊢ (2.7182818283 ^ 75)⁻¹ * (a ^ 2 / t) ≤ 1e-30 * (a ^ 2 / t)
      gcongr; /-> ⊢ (2.7182818283 ^ 75)⁻¹ ≤ 1e-30 -/ norm_num
  have q := (div_le_one p).2 e
  --> q : a ^ 2 / t ≤ 1
  have r := pow_pos (rt_pos t) m
  --> r : 0 < rt t ^ m
  have s : 0 < 1 - rt t ^ m := by linarith
  refine ⟨s, abs_le.2 ⟨?_, ?_⟩⟩ <;> nlinarith [inv_mul_cancel₀ s.ne', inv_pos.2 s]

include h1 hn

lemma sum_inv_le : ∑ k : ZMod n, a ^ 2 / (a ^ 2 + lap k) ≤ 2 * (a * n) := by
  have p := pow_pos h 2
  --> p : 0 < a ^ 2
  have := (abs_le.1 (rt_pow h hn le_rfl (by nlinarith)).2).2
  --> this : (1 - rt (a ^ 2) ^ n)⁻¹ - 1 ≤ 2e-30 * (a ^ 2 / a ^ 2)
  rw [div_self p.ne'] at this
  --> this : (1 - rt (a ^ 2) ^ n)⁻¹ - 1 ≤ 2e-30 * 1
  have c := cv_pos p
  --> c : 0 < cv (a ^ 2)
  simp only [div_eq_mul_inv, ← mul_sum, sum_inv_lap p]
  --> ⊢ a ^ 2 * (↑n * (cv (a ^ 2) * (2 * (1 - rt (a ^ 2) ^ n)⁻¹ - 1))) ≤ 2 * (a * ↑n)
  grw [show 2 * (1 - rt (a ^ 2) ^ n)⁻¹ - 1 ≤ 2 by linarith, cv_le h le_rfl]
  --> ⊢ a ^ 2 * (↑n * (a⁻¹ * 2)) ≤ 2 * (a * ↑n)
  apply le_of_eq; /-> ⊢ a ^ 2 * (↑n * (a⁻¹ * 2)) = 2 * (a * ↑n) -/ field

include hm

lemma sum_rt_pow : ∑ k : ZMod n, |(1 - rt (a ^ 2 + lap k) ^ m)⁻¹ - 1| ≤ 4e-30 * (a * n) := by
  refine (sum_le_sum fun k _ => (rt_pow h hm (by simp [lap_nonneg]) (by nlinarith [lap_le k])).2).trans ?_
  --> ⊢ ∑ i, 2e-30 * (a ^ 2 / (a ^ 2 + lap i)) ≤ 4e-30 * (a * ↑n)
  grw [← mul_sum, sum_inv_le h h1 hn]; /-> ⊢ 2e-30 * (2 * (a * ↑n)) ≤ 4e-30 * (a * ↑n) -/ linarith

lemma lf_le : lf a m n ≤ 4e-30 * (a * n) :=
  le_trans (sum_le_sum fun k _ => (log_le_sub_one_of_pos (inv_pos.2 (rt_pow h hm (by simp [lap_nonneg])
    (by nlinarith [lap_le k])).1)).trans (le_abs_self _)) (sum_rt_pow h h1 hm hn)

lemma cM_cR : |cM a m n - cR a n| ≤ 8e-30 := by
  have p := npos n
  --> p : 0 < ↑n
  have q := npos m
  --> q : 0 < ↑m
  have : cM a m n - cR a n = 2 / n * ∑ k : ZMod n, cv (a ^ 2 + lap k) * ((1 - rt (a ^ 2 + lap k) ^ m)⁻¹ - 1) := by
    simp only [cM, cR, Fintype.sum_prod_type_right, Cv, sum_inv_lap (t_pos h _)]
    --> ⊢ (∑ x, ↑m * (cv (a ^ 2 + lap x) * (2 / (1 - rt (a ^ 2 + lap x) ^ m) - 1))) / (↑m * ↑n) - (∑ k, cv (a ^ 2 + lap k)) / ↑n = …
    rw [sum_div, sum_div, mul_sum, ← sum_sub_distrib]; congr! 1; /-> x✝ : ZMod n;  a✝ : x✝ ∈ univ  ⊢ ↑m * (cv (a ^ 2 + lap x✝) * (2 / (1 - rt (a ^ 2 + lap x✝) ^ m) - 1)) / (↑m * ↑n) - cv (a ^ 2 + lap x✝) / ↑n = 2 / ↑n * (cv (a ^ 2 + lap x✝) * ((1 - rt (a ^ 2 + lap x✝) ^ m)⁻¹ - 1)) -/ field
  grw [this, abs_mul, abs_sum_le_sum_abs, sum_le_sum fun k _ => (abs_mul ..).trans_le (mul_le_mul_of_nonneg_right
    ((abs_of_pos (cv_pos (t_pos h k))).trans_le (cv_le h (by simp [lap_nonneg]))) (abs_nonneg _)), ← mul_sum,
    sum_rt_pow h h1 hm hn, abs_of_pos (by positivity)]
  --> ⊢ 2 / ↑n * (a⁻¹ * (4e-30 * (a * ↑n))) ≤ 8e-30
  field_simp; /-> ⊢ 2 * 4e-30 ≤ 8e-30 -/ norm_num

lemma cMM_cR : |cM a m m - cR a n| ≤ 1e-28 := by
  have a1 := abs_le.1 (cM_cR h h1 hm hn)
  --> a1 : -8e-30 ≤ cM a m n - cR a n ∧ cM a m n - cR a n ≤ 8e-30
  have a2 := abs_le.1 (cM_cR h h1 hn hm)
  --> a2 : -8e-30 ≤ cM a n m - cR a m ∧ cM a n m - cR a m ≤ 8e-30
  have a3 := abs_le.1 (cM_cR h h1 hm hm)
  --> a3 : -8e-30 ≤ cM a m m - cR a m ∧ cM a m m - cR a m ≤ 8e-30
  rw [cM_symm] at a2
  --> a2 : -8e-30 ≤ cM a m n - cR a m ∧ cM a m n - cR a m ≤ 8e-30
  exact abs_le.2 ⟨by linarith, by linarith⟩

end Phi
end
end

section -- P.Seq


noncomputable section
namespace Phi
set_option maxHeartbeats 300000
set_option autoImplicit false
open Finset Filter Topology Real
/-! The sequence of lattices on a ring of length `L`. -/
def aa (N : ℕ) : ℝ := 1 / (N + 1)
def ee (N : ℕ) : ℝ := √(aa N)
def nn (L N : ℕ) : ℕ := L * (N + 1)
instance nn_ne (L N : ℕ) [NeZero L] : NeZero (nn L N) := by unfold nn; /-> ⊢ NeZero (L * (N + 1)) -/ infer_instance

lemma aa_pos (N) : 0 < aa N := by unfold aa; positivity
lemma aa_le (N) : aa N ≤ 1 := by simp [aa, inv_le_one_iff₀]
lemma ee_pos (N) : 0 < ee N := sqrt_pos.2 (aa_pos N)
lemma ee_sq (N) : ee N ^ 2 = aa N := sq_sqrt (aa_pos N).le
lemma aa_nn (L N) : aa N * nn L N = L := by simp [aa, nn]; /-> ⊢ (↑N + 1)⁻¹ * (↑L * (↑N + 1)) = ↑L -/ field
lemma aa_lim : Tendsto aa atTop (𝓝 0) := tendsto_one_div_add_atTop_nhds_zero_nat
lemma ee_lim : Tendsto ee atTop (𝓝 0) := sqrt_zero ▸ aa_lim.sqrt
lemma nn_lim (L) [NeZero L] : Tendsto (nn L) atTop atTop :=
  tendsto_atTop_mono (fun N => by rw [nn, id]; nlinarith [NeZero.pos L]) tendsto_id
lemma aa_small (c : ℝ) {d : ℝ} (h : 0 < d) : ∀ᶠ N in atTop, aa N * c ≤ d :=
  (aa_lim.mul_const c).eventually_le_const (by simpa)

end Phi
end
end

section -- P.Tame

noncomputable section
namespace Phi
set_option maxHeartbeats 300000
open Finset Filter Topology Real
open MeasureTheory
/-! The standard Gaussian measure, and functions of at most exponential growth. -/
variable {σ α : Type} [Fintype σ]

def Gr (l : Filter α) (f : α → (σ → ℝ) → ℝ) : Prop :=
  ∃ C, ∀ᶠ t in l, Continuous (f t) ∧ ∀ x, |f t x| ≤ exp (C * (1 + ‖x‖))

abbrev Tame (f : (σ → ℝ) → ℝ) : Prop := Gr (⊤ : Filter Unit) fun _ x => f x

namespace Gr
variable {l : Filter α} {f g : α → (σ → ℝ) → ℝ}

lemma bdd (C : ℝ) (h : ∀ᶠ t in l, Continuous (f t) ∧ ∀ x, |f t x| ≤ C) : Gr l f :=
  ⟨C, h.mono fun t h => ⟨h.1, fun x => by
    --> ⊢ |f t x| ≤ rexp (C * (1 + ‖x‖))
    nlinarith [h.2 x, abs_nonneg (f t x), norm_nonneg x, add_one_le_exp (C * (1 + ‖x‖))]⟩⟩

lemma const (c : ℝ) : Gr l fun _ (_ : σ → ℝ) => c :=
  bdd |c| (.of_forall fun _ => ⟨continuous_const, fun _ => le_rfl⟩)

lemma par {c : ℝ → ℝ} {t : ℝ} (h : ContinuousAt c t) : Gr (𝓝 t) fun t (_ : σ → ℝ) => c t :=
  bdd _ ((h.abs.eventually_le_const (lt_add_one _)).mono fun _ h => ⟨continuous_const, fun _ => h⟩)

lemma coord (k : σ) : Gr l fun _ x => x k :=
  ⟨1, .of_forall fun _ => ⟨continuous_apply k, fun x =>
    (norm_le_pi_norm x k).trans (by linarith [add_one_le_exp (1 * (1 + ‖x‖))])⟩⟩

lemma mul (hf : Gr l f) (hg : Gr l g) : Gr l fun t x => f t x * g t x := by
  obtain ⟨⟨A, hA⟩, B, hB⟩ := hf, hg
  --> A : ℝ;  hA : ∀ᶠ (t : α) in l, Continuous (f t) ∧ ∀ (x : σ → ℝ), |f t x| ≤ rexp (A * (1 + ‖x‖));  B : ℝ
  --> hB : ∀ᶠ (t : α) in l, Continuous (g t) ∧ ∀ (x : σ → ℝ), |g t x| ≤ rexp (B * (1 + ‖x‖))
  refine ⟨A + B, (hA.and hB).mono fun t h => ⟨h.1.1.mul h.2.1, fun x => ?_⟩⟩
  --> t : α
  --> h : (Continuous (f t) ∧ ∀ (x : σ → ℝ), |f t x| ≤ rexp (A * (1 + ‖x‖))) ∧ Continuous (g t) ∧ ∀ (x : σ → ℝ), |g t x| ≤ rexp (B * (1 + ‖x‖))
  --> x : σ → ℝ  ⊢ |(fun t x => f t x * g t x) t x| ≤ rexp ((A + B) * (1 + ‖x‖))
  grw [abs_mul, h.1.2, h.2.2, add_mul, exp_add]

lemma add (hf : Gr l f) (hg : Gr l g) : Gr l fun t x => f t x + g t x := by
  obtain ⟨⟨A, hA⟩, B, hB⟩ := hf, hg
  --> A : ℝ;  hA : ∀ᶠ (t : α) in l, Continuous (f t) ∧ ∀ (x : σ → ℝ), |f t x| ≤ rexp (A * (1 + ‖x‖));  B : ℝ
  --> hB : ∀ᶠ (t : α) in l, Continuous (g t) ∧ ∀ (x : σ → ℝ), |g t x| ≤ rexp (B * (1 + ‖x‖))
  refine ⟨max A B + 1, (hA.and hB).mono fun t h => ⟨h.1.1.add h.2.1, fun x => ?_⟩⟩
  --> t : α
  --> h : (Continuous (f t) ∧ ∀ (x : σ → ℝ), |f t x| ≤ rexp (A * (1 + ‖x‖))) ∧ Continuous (g t) ∧ ∀ (x : σ → ℝ), |g t x| ≤ rexp (B * (1 + ‖x‖))
  --> x : σ → ℝ  ⊢ |(fun t x => f t x + g t x) t x| ≤ rexp ((max A B + 1) * (1 + ‖x‖))
  have : 2 ≤ exp (1 + ‖x‖) := by linarith [add_one_le_exp (1 + ‖x‖), norm_nonneg x]
  grw [abs_add_le, h.1.2, h.2.2, add_mul, exp_add, one_mul, ← this, mul_two]
  --> ⊢ rexp (A * (1 + ‖x‖)) + rexp (B * (1 + ‖x‖)) ≤ rexp (max A B * (1 + ‖x‖)) + rexp (max A B * (1 + ‖x‖))
  gcongr <;> simp

lemma neg (hf : Gr l f) : Gr l fun t x => -f t x := by simpa using hf.mul (const (-1))
lemma sub (hf : Gr l f) (hg : Gr l g) : Gr l fun t x => f t x - g t x := hf.add hg.neg
lemma div (hf : Gr l f) (c : ℝ) : Gr l fun t x => f t x / c := hf.mul (const c⁻¹)
lemma pow (hf : Gr l f) (n : ℕ) : Gr l fun t x => f t x ^ n := by
  induction n with
  --> ⊢ Gr l fun t x => f t x ^ 0
  | zero => simpa using const 1
  --> h : Gr l fun t x => f t x ^ n  ⊢ Gr l fun t x => f t x ^ (n + 1)
  | succ n h => exact h.mul hf

lemma sum {ι : Type} {f : ι → α → (σ → ℝ) → ℝ} (s : Finset ι) (h : ∀ i, Gr l (f i)) :
    Gr l fun t x => ∑ i ∈ s, f i t x := by
  induction s using Finset.cons_induction with
  --> ⊢ Gr l fun t x => ∑ i ∈ ∅, f i t x
  | empty => exact const 0
  --> i : ι;  h✝ : i ∉ s;  e : Gr l fun t x => ∑ i ∈ s, f i t x
  --> ⊢ Gr l fun t x => ∑ i ∈ cons i s h✝, f i t x
  | cons i s _ e => simpa only [sum_cons] using (h i).add e

lemma ev (h : Gr l f) : ∀ᶠ t in l, Tame (f t) :=
  h.choose_spec.mono fun _ h => ⟨_, .of_forall fun _ => h⟩

lemma cont {f : (σ → ℝ) → ℝ} (h : Tame f) : Continuous f := (h.choose_spec ()).1

lemma poly (p : MvPolynomial σ ℝ) : Gr l fun _ x => MvPolynomial.eval x p := by
  induction p using MvPolynomial.induction_on with
  --> a : ℝ  ⊢ Gr l fun x x_1 => (MvPolynomial.eval x_1) (MvPolynomial.C a)
  | C a => simpa using const a
  --> q : MvPolynomial σ ℝ;  a : Gr l fun x x_1 => (MvPolynomial.eval x_1) p
  --> b : Gr l fun x x_1 => (MvPolynomial.eval x_1) q  ⊢ Gr l fun x x_1 => (MvPolynomial.eval x_1) (p + q)
  | add p q a b => simpa using a.add b
  --> k : σ;  a : Gr l fun x x_1 => (MvPolynomial.eval x_1) p
  --> ⊢ Gr l fun x x_1 => (MvPolynomial.eval x_1) (p * MvPolynomial.X k)
  | mul_X p k a => simpa using a.mul (coord k)
end Gr

macro "tame" : tactic => `(tactic| repeat' with_reducible first
  | assumption | exact Gr.const _ | exact Gr.coord _ | exact Gr.poly _
  | apply Gr.add | apply Gr.sub | apply Gr.mul | apply Gr.neg | apply Gr.div | apply Gr.pow
  | refine Gr.sum _ fun _ => ?_ | apply Gr.par)

lemma quad_sq {A : ℝ} (h : 0 < A) (B C z : ℝ) :
    exp (-A * z ^ 2 + B * z + C) = exp (-A * (z - B / (2 * A)) ^ 2) * exp (C + B ^ 2 / (4 * A)) := by
  rw [← exp_add]; congr 1; /-> ⊢ -A * z ^ 2 + B * z + C = -A * (z - B / (2 * A)) ^ 2 + (C + B ^ 2 / (4 * A)) -/ field

lemma integrable_quad {A : ℝ} (h : 0 < A) (B C : ℝ) : Integrable fun z => exp (-A * z ^ 2 + B * z + C) := by
  simpa only [quad_sq h] using ((integrable_exp_neg_mul_sq h).comp_sub_right _).mul_const _

lemma integral_quad {A : ℝ} (h : 0 < A) (B C : ℝ) :
    ∫ z, exp (-A * z ^ 2 + B * z + C) = √(π / A) * exp (C + B ^ 2 / (4 * A)) := by
  simp only [quad_sq h]
  --> ⊢ ∫ (z : ℝ), rexp (-A * (z - B / (2 * A)) ^ 2) * rexp (C + B ^ 2 / (4 * A)) = …
  rw [integral_mul_const, integral_sub_right_eq_self (fun z => exp (-A * z ^ 2)), integral_gaussian]

def rho1 (z : ℝ) : ℝ := exp (-z ^ 2 / 2) / √(2 * π)
def rho (x : σ → ℝ) : ℝ := ∏ k, rho1 (x k)
def gam : Measure (σ → ℝ) := volume.withDensity fun x => .ofReal (rho x)

lemma rho_eq (x : σ → ℝ) : rho x = exp (∑ k, -x k ^ 2 / 2) / √(2 * π) ^ Fintype.card σ := by
  simp only [rho, rho1, exp_sum, prod_div_distrib, prod_const, card_univ]
lemma rho_pos (x : σ → ℝ) : 0 < rho x := by rw [rho_eq]; /-> ⊢ 0 < rexp (∑ k, -x k ^ 2 / 2) / √(2 * π) ^ Fintype.card σ -/ positivity
@[fun_prop] lemma rho_cont : Continuous (rho (σ := σ)) := by unfold rho rho1; /-> ⊢ Continuous fun x => ∏ k, rexp (-x k ^ 2 / 2) / √(2 * π) -/ fun_prop

lemma integral_gam (f : (σ → ℝ) → ℝ) : ∫ x, f x ∂gam = ∫ x, rho x * f x := by
  rw [gam, integral_withDensity_eq_integral_toReal_smul (by fun_prop) (by simp)]
  --> ⊢ ∫ (x : σ → ℝ), (ENNReal.ofReal (rho x)).toReal • f x ∂volume = ∫ (x : σ → ℝ), rho x * f x
  simp [(rho_pos _).le]

lemma integrable_gam {f : (σ → ℝ) → ℝ} : Integrable f gam ↔ Integrable fun x => rho x * f x := by
  rw [gam, integrable_withDensity_iff_integrable_smul' (by fun_prop) (by simp)]
  --> ⊢ Integrable (fun x => (ENNReal.ofReal (rho x)).toReal • f x) volume ↔ Integrable (fun x => rho x * f x) volume
  simp [(rho_pos _).le]

lemma integral_gam_prod (f : σ → ℝ → ℝ) : ∫ x, ∏ k, f k (x k) ∂gam = ∏ k, ∫ z, rho1 z * f k z := by
  simp only [integral_gam, rho, ← prod_mul_distrib]
  --> ⊢ ∫ (x : σ → ℝ), ∏ x_1, rho1 (x x_1) * f x_1 (x x_1) = ∏ k, ∫ (z : ℝ), rho1 z * f k z
  exact integral_fintype_prod_volume_eq_prod fun k z => rho1 z * f k z

lemma integral_rho1 {v : ℝ} (h : 0 < v) (B C : ℝ) {f : ℝ → ℝ}
    (e : ∀ z, f z = z ^ 2 / 2 - z ^ 2 / (2 * v) + B * z + C) :
    ∫ z, rho1 z * exp (f z) = √v * exp (C + B ^ 2 * v / 2) := by
  have (z : ℝ) : rho1 z * exp (f z) = exp (-(1 / (2 * v)) * z ^ 2 + B * z + C) / √(2 * π) := by
    rw [rho1, div_mul_eq_mul_div, ← exp_add, e]; congr 2; /-> ⊢ -z ^ 2 / 2 + (z ^ 2 / 2 - z ^ 2 / (2 * v) + B * z + C) = -(1 / (2 * v)) * z ^ 2 + B * z + C -/ ring
  simp only [this]
  --> ⊢ ∫ (z : ℝ), rexp (-(1 / (2 * v)) * z ^ 2 + B * z + C) / √(2 * π) = √v * rexp (C + B ^ 2 * v / 2)
  rw [integral_div, integral_quad (by positivity), mul_div_right_comm, ← sqrt_div (by positivity)]
  --> ⊢ √(π / (1 / (2 * v)) / (2 * π)) * rexp (C + B ^ 2 / (4 * (1 / (2 * v)))) = √v * rexp (C + B ^ 2 * v / 2)
  congr 2 <;> field

instance gam_prob : IsProbabilityMeasure (gam (σ := σ)) := by
  have h := integral_gam_prod fun (_ : σ) _ => exp 0
  --> h : ∫ (x : σ → ℝ), ∏ k, rexp 0 ∂gam = ∏ k, ∫ (z : ℝ), rho1 z * rexp 0
  rw [integral_rho1 one_pos 0 0 fun z => by ring] at h
  --> h : ∫ (x : σ → ℝ), ∏ k, rexp 0 ∂gam = ∏ k, √1 * rexp (0 + 0 ^ 2 * 1 / 2)
  exact isProbabilityMeasure_iff_real.2 (by simpa using h)

lemma integrable_exp_norm (C : ℝ) : Integrable (fun x : σ → ℝ => exp (C * (1 + ‖x‖))) gam := by
  refine integrable_gam.2 <| (((Integrable.fintype_prod fun _ : σ => integrable_exp_neg_mul_sq
    (b := 1 / 4) (by simp)).mul_const (exp (C + C ^ 2))).div_const (√(2 * π) ^ Fintype.card σ)).mono'
    (by fun_prop) (.of_forall fun x => ?_)
  --> x : σ → ℝ
  --> ⊢ ‖rho x * rexp (C * (1 + ‖x‖))‖ ≤ (∏ i, rexp (-(1 / 4) * x i ^ 2)) * rexp (C + C ^ 2) / √(2 * π) ^ Fintype.card σ
  rw [rho_eq, norm_of_nonneg (by positivity), div_mul_eq_mul_div, ← exp_sum, ← exp_add, ← exp_add]
  --> ⊢ rexp (∑ k, -x k ^ 2 / 2 + C * (1 + ‖x‖)) / √(2 * π) ^ Fintype.card σ ≤ rexp (∑ x_1, -(1 / 4) * x x_1 ^ 2 + (C + C ^ 2)) / √(2 * π) ^ Fintype.card σ
  gcongr exp ?_ / _
  --> ⊢ ∑ k, -x k ^ 2 / 2 + C * (1 + ‖x‖) ≤ ∑ x_1, -(1 / 4) * x x_1 ^ 2 + (C + C ^ 2)
  have : ‖x‖ ^ 2 ≤ ∑ k, x k ^ 2 := by
    rw [← le_sqrt (by positivity) (by positivity), pi_norm_le_iff_of_nonneg (by positivity)]
    --> ⊢ ∀ (i : σ), ‖x i‖ ≤ √(∑ k, x k ^ 2)
    exact fun k => abs_le_sqrt (single_le_sum (fun k _ => sq_nonneg (x k)) (mem_univ k))
  rw [← mul_sum, ← sum_div, sum_neg_distrib]
  --> ⊢ (-∑ x_1, x x_1 ^ 2) / 2 + C * (1 + ‖x‖) ≤ -(1 / 4) * ∑ i, x i ^ 2 + (C + C ^ 2)
  nlinarith [sq_nonneg (‖x‖ - 2 * C)]

lemma Gr.int {f : (σ → ℝ) → ℝ} (h : Tame f) : Integrable f gam :=
  (integrable_exp_norm _).mono' h.cont.aestronglyMeasurable (.of_forall (h.choose_spec ()).2)

lemma Gr.memLp {f : (σ → ℝ) → ℝ} (h : Tame f) : MemLp f 2 gam :=
  (memLp_two_iff_integrable_sq h.cont.aestronglyMeasurable).2 (Gr.int (h.pow 2))

lemma stein {f f' : (σ → ℝ) → ℝ} (v : σ → ℝ) (hf : Tame f) (hf' : Tame f')
    (h : ∀ x, HasLineDerivAt ℝ f (f' x) x v) : ∫ x, (∑ k, v k * x k) * f x ∂gam = ∫ x, f' x ∂gam := by
  have := integral_bilinear_hasLineDerivAt_right_eq_neg_left_of_integrable (μ := volume)
    (B := .mul ℝ ℝ) (f := rho) (f' := fun x => rho x * -∑ k, v k * x k) ?_
    (integrable_gam.1 hf'.int) (integrable_gam.1 hf.int) (fun x _ => ?_) fun x _ => h x
  --> this : ∫ (x : σ → ℝ), ((ContinuousLinearMap.mul ℝ ℝ) (rho x)) (f' x) = -∫ (x : σ → ℝ), ((ContinuousLinearMap.mul ℝ ℝ) (rho x * -∑ k, v k * x k)) (f x)
  · simpa [integral_gam, integral_neg, mul_assoc] using this.symm
  --> ⊢ Integrable (fun x => ((ContinuousLinearMap.mul ℝ ℝ) (rho x * -∑ k, v k * x k)) (f x)) volume
  · simp only [ContinuousLinearMap.mul_apply', mul_assoc]
    --> ⊢ Integrable (fun x => rho x * ((-∑ k, v k * x k) * f x)) volume
    exact integrable_gam.1 (Gr.int (by tame))
  --> x : σ → ℝ;  x✝ : x ∈ tsupport f  ⊢ HasLineDerivAt ℝ rho (rho x * -∑ k, v k * x k) x v
  · simp only [HasLineDerivAt, rho_eq]
    --> ⊢ HasDerivAt (fun t => rexp (∑ k, -(x + t • v) k ^ 2 / 2) / √(2 * π) ^ Fintype.card σ) (rexp (∑ k, -x k ^ 2 / 2) / √(2 * π) ^ Fintype.card σ * -∑ k, v k * x k) 0
    refine ((HasDerivAt.fun_sum fun k _ => ((((hasDerivAt_mul_const (v k)).const_add (x k)).fun_pow
      2).fun_neg).div_const 2).exp.div_const _).congr_deriv ?_
    --> ⊢ (rexp (∑ i, -(x i + 0 * v i) ^ 2 / 2) * ∑ i, -(↑2 * (x i + 0 * v i) ^ (2 - 1) * v i) / 2) / √(2 * π) ^ Fintype.card σ = … * -∑ k, v k * x k
    rw [← sum_neg_distrib, mul_div_right_comm]
    --> ⊢ … / √(2 * π) ^ Fintype.card σ * … = … * ∑ x_1, -(v x_1 * x x_1)
    congr 2 <;> simp [funext_iff]
    --> ⊢ ∀ (x_1 : σ), -(2 * x x_1 * v x_1) / 2 = -(v x_1 * x x_1)
    exact fun k => by ring

lemma Gr.contAt {f : ℝ → (σ → ℝ) → ℝ} {t : ℝ} (h : Gr (𝓝 t) f) (c : ∀ x, ContinuousAt (f · x) t) :
    ContinuousAt (fun t => ∫ x, f t x ∂gam) t :=
  continuousAt_of_dominated (h.ev.mono fun _ h => h.int.1)
    (h.choose_spec.mono fun _ h => .of_forall h.2) (integrable_exp_norm _) (.of_forall c)

lemma Gr.derivAt {f f' : ℝ → (σ → ℝ) → ℝ} {t : ℝ} (h : Gr (𝓝 t) f) (h' : Gr (𝓝 t) f')
    (c : ∀ᶠ s in 𝓝 t, ∀ x, HasDerivAt (f · x) (f' s x) s) :
    HasDerivAt (fun t => ∫ x, f t x ∂gam) (∫ x, f' t x ∂gam) t :=
  (hasDerivAt_integral_of_dominated_loc_of_deriv_le (h'.choose_spec.and c) (h.ev.mono fun _ h => h.int.1)
    h.ev.self_of_nhds.int h'.ev.self_of_nhds.int.1 (.of_forall fun x _ h => h.1.2 x)
    (integrable_exp_norm _) (.of_forall fun x _ h => h.2 x)).2

lemma ae_zero_of_moments {f : (σ → ℝ) → ℝ} (hm : Measurable f) (hf : MemLp f 2 gam)
    (h : ∀ p, ∫ x, f x * MvPolynomial.eval x p ∂gam = 0) : f =ᵐ[gam] 0 := by
  classical
  have hi := hf.integrable one_le_two
  --> hi : Integrable f gam
  have key (L : (σ → ℝ) →L[ℝ] ℝ) : ∫ x, f x • Complex.exp (L x * .I) ∂gam = 0 := by
    have S (x : σ → ℝ) : HasSum (fun n : ℕ => |f x| * (|L x| ^ n / n.factorial)) (|f x| * exp |L x|) := by
      simpa only [← exp_eq_exp_ℝ] using (NormedSpace.expSeries_div_hasSum_exp |L x|).mul_left |f x|
    refine (hasSum_integral_of_dominated_convergence (fun (n : ℕ) x => |f x| * (|L x| ^ n / n.factorial))
      (F := fun (n : ℕ) x => f x • ((L x * Complex.I) ^ n / n.factorial)) (fun n => ?_) (by simp)
      (.of_forall fun x => (S x).summable) ?_ (.of_forall fun x => ?_)).unique ?_
    --> n : ℕ  ⊢ AEStronglyMeasurable (fun x => f x • ((↑(L x) * Complex.I) ^ n / ↑n.factorial)) gam
    · fun_prop
    --> ⊢ Integrable (fun a => ∑' (n : ℕ), |f a| * (|L a| ^ n / ↑n.factorial)) gam
    · simp only [fun x => (S x).tsum_eq]
      --> ⊢ Integrable (fun a => |f a| * rexp |L a|) gam
      refine MemLp.integrable_mul (f := |f|) (g := fun x => exp |L x|) hf.abs (Gr.memLp ⟨‖L‖, .of_forall fun _ => ⟨by fun_prop, fun x => ?_⟩⟩)
      --> x✝ : Unit;  x : σ → ℝ  ⊢ |(fun x x_1 => (fun x => rexp |L x|) x_1) x✝ x| ≤ rexp (‖L‖ * (1 + ‖x‖))
      rw [abs_exp, exp_le_exp]
      --> ⊢ |L x| ≤ ‖L‖ * (1 + ‖x‖)
      exact (L.le_opNorm x).trans (by linarith [norm_nonneg L])
    --> x : σ → ℝ
    --> ⊢ HasSum (fun n => f x • ((↑(L x) * Complex.I) ^ n / ↑n.factorial)) (f x • Complex.exp (↑(L x) * Complex.I))
    · rw [Complex.exp_eq_exp_ℂ]
      --> ⊢ HasSum (fun n => f x • ((↑(L x) * Complex.I) ^ n / ↑n.factorial)) (f x • NormedSpace.exp (↑(L x) * Complex.I))
      exact (NormedSpace.expSeries_div_hasSum_exp _).const_smul _
    --> ⊢ HasSum (fun n => ∫ (a : σ → ℝ), f a • ((↑(L a) * Complex.I) ^ n / ↑n.factorial) ∂gam) 0
    refine hasSum_zero.congr_fun fun n : ℕ => ?_
    --> n : ℕ  ⊢ ∫ (a : σ → ℝ), f a • ((↑(L a) * Complex.I) ^ n / ↑n.factorial) ∂gam = 0
    obtain ⟨p, e⟩ : ∃ p : MvPolynomial σ ℝ, ∀ x, MvPolynomial.eval x p = L x :=
      ⟨∑ k, L (fun j => if k = j then 1 else 0) • MvPolynomial.X k, fun x => by
        --> x : σ → ℝ
        --> ⊢ (MvPolynomial.eval x) (∑ k, (L fun j => if k = j then 1 else 0) • MvPolynomial.X k) = L x
        simpa [mul_comm] using (L.toLinearMap.pi_apply_eq_sum_univ x).symm⟩
    have := congrArg (fun t : ℝ => t • (Complex.I ^ n / (n.factorial : ℂ))) (h (p ^ n))
    --> this : (∫ (x : σ → ℝ), f x * (MvPolynomial.eval x) (p ^ n) ∂gam) • (Complex.I ^ n / ↑n.factorial) = 0 • (Complex.I ^ n / ↑n.factorial)
    simp only [map_pow, e, zero_smul, ← integral_smul_const] at this
    --> this : ∫ (x : σ → ℝ), (f x * L x ^ n) • (Complex.I ^ n / ↑n.factorial) ∂gam = 0
    simpa [mul_pow, mul_assoc, mul_div_assoc] using this
  have := isFiniteMeasure_withDensity_ofReal hi.2
  --> this : IsFiniteMeasure (gam.withDensity fun x => ENNReal.ofReal (f x))
  have := isFiniteMeasure_withDensity_ofReal hi.neg.2
  --> this : IsFiniteMeasure (gam.withDensity fun x => ENNReal.ofReal ((-f) x))
  have e : gam.withDensity (fun x => .ofReal (f x)) = gam.withDensity fun x => .ofReal ((-f) x) := by
    refine Measure.ext_of_charFunDual (funext fun L => ?_)
    --> L : StrongDual ℝ (σ → ℝ)
    --> ⊢ charFunDual … L = charFunDual (gam.withDensity fun x => ENNReal.ofReal ((-f) x)) L
    have I {g : (σ → ℝ) → ℝ} (h : Integrable g gam) :
        Integrable (fun x => (ENNReal.ofReal (g x)).toReal • Complex.exp (L x * .I)) gam :=
      h.pos_part.smul_bdd 1 (by fun_prop) (by simp)
    simp only [charFunDual_apply]
    --> ⊢ (∫ (v : σ → ℝ), Complex.exp (↑(L v) * Complex.I) ∂gam.withDensity fun x => ENNReal.ofReal (f x)) = ∫ (v : σ → ℝ), Complex.exp (↑(L v) * Complex.I) ∂gam.withDensity fun x => ENNReal.ofReal ((-f) x)
    iterate 2 rw [integral_withDensity_eq_integral_toReal_smul (by fun_prop) (by simp)]
    --> ⊢ ∫ (x : σ → ℝ), (ENNReal.ofReal (f x)).toReal • Complex.exp (↑(L x) * Complex.I) ∂gam = ∫ (x : σ → ℝ), (ENNReal.ofReal ((-f) x)).toReal • Complex.exp (↑(L x) * Complex.I) ∂gam
    rw [← sub_eq_zero, ← integral_sub (I hi) (I hi.neg), ← key L]
    --> ⊢ ∫ (a : σ → ℝ), (ENNReal.ofReal (f a)).toReal • Complex.exp (↑(L a) * Complex.I) - (ENNReal.ofReal ((-f) a)).toReal • Complex.exp (↑(L a) * Complex.I) ∂gam = ∫ (x : σ → ℝ), f x • Complex.exp (↑(L x) * Complex.I) ∂gam
    simp only [← sub_smul, ENNReal.toReal_ofReal', Pi.neg_apply, max_zero_sub_max_neg_zero_eq_self]
  rw [withDensity_eq_iff_of_sigmaFinite (by fun_prop) (by fun_prop)] at e
  --> e : (fun x => ENNReal.ofReal (f x)) =ᵐ[gam] fun x => ENNReal.ofReal ((-f) x)
  filter_upwards [e] with x e
  --> x : σ → ℝ;  e : ENNReal.ofReal (f x) = ENNReal.ofReal ((-f) x)  ⊢ f x = 0 x
  have := congrArg ENNReal.toReal e
  --> this : (ENNReal.ofReal (f x)).toReal = (ENNReal.ofReal ((-f) x)).toReal
  simp only [ENNReal.toReal_ofReal', Pi.neg_apply, Pi.zero_apply] at this ⊢
  --> this : max (f x) 0 = max (-f x) 0  ⊢ f x = 0
  grind

end Phi
end
end

section -- P.Gauss


noncomputable section
namespace Phi
set_option maxHeartbeats 300000
set_option autoImplicit false
open Finset Filter Topology Real
open MeasureTheory MvPolynomial RealInnerProductSpace
/-! Polynomials in Gaussian variables. -/
abbrev P (σ : Type) := MvPolynomial σ ℝ
variable {σ : Type} [Fintype σ]

def Ex : P σ →ₗ[ℝ] ℝ where
  toFun f := ∫ x, eval x f ∂gam
  map_add' f g := by simpa using integral_add (Gr.int (.poly f)) (Gr.int (.poly g))
  map_smul' c f := by simp [integral_const_mul]

@[simp] lemma Ex_one : Ex (1 : P σ) = 1 := by simp [Ex]
@[simp] lemma Ex_C (c : ℝ) : Ex (C c : P σ) = c := by simp [Ex]

@[reducible] def pcore : PreInnerProductSpace.Core ℝ (P σ) where
  inner f g := Ex (f * g)
  conj_inner_symm f g := by simp [mul_comm]
  re_inner_nonneg f := integral_nonneg fun x => by simp [mul_self_nonneg]
  add_left := by simp [add_mul]
  smul_left := by simp

instance (priority := 10) pnorm : SeminormedAddCommGroup (P σ) :=
  InnerProductSpace.Core.toSeminormedAddCommGroup (c := pcore)
instance pinner : InnerProductSpace ℝ (P σ) := .ofCore pcore

lemma inner_Ex (f g : P σ) : ⟪f, g⟫ = Ex (f * g) := rfl
lemma inner_int (f g : P σ) : ⟪f, g⟫ = ∫ x, eval x f * eval x g ∂gam := by simp [inner_Ex, Ex]
lemma norm_Ex (f : P σ) : ‖f‖ ^ 2 = Ex (f * f) := (real_inner_self_eq_norm_sq f).symm
@[simp] lemma pnorm_one : ‖(1 : P σ)‖ = 1 := by rw [norm_eq_sqrt_real_inner, inner_Ex]; /-> ⊢ √(Ex (1 * 1)) = 1 -/ simp

variable [DecidableEq σ]

lemma line_poly (k : σ) (f : P σ) (x : σ → ℝ) :
    HasLineDerivAt ℝ (eval · f) (eval x (pderiv k f)) x (Pi.single k 1) := by
  unfold HasLineDerivAt
  --> ⊢ HasDerivAt (fun t => (fun x => (eval x) f) (x + t • Pi.single k 1)) ((eval x) ((pderiv k) f)) 0
  induction f using MvPolynomial.induction_on with
  --> a : ℝ
  --> ⊢ HasDerivAt (fun t => (fun x => (eval x) (C a)) (x + t • Pi.single k 1)) ((eval x) ((pderiv k) (C a))) 0
  | C a => simpa using hasDerivAt_const _ _
  --> p q : MvPolynomial σ ℝ
  --> a : HasDerivAt (fun t => (fun x => (eval x) p) (x + t • Pi.single k 1)) ((eval x) ((pderiv k) p)) 0
  --> b : HasDerivAt (fun t => (fun x => (eval x) q) (x + t • Pi.single k 1)) ((eval x) ((pderiv k) q)) 0
  --> ⊢ HasDerivAt (fun t => (fun x => (eval x) (p + q)) (x + t • Pi.single k 1)) ((eval x) ((pderiv k) (p + q))) 0
  | add p q a b => simpa using a.fun_add b
  | mul_X p j a =>
    --> p : MvPolynomial σ ℝ;  j : σ
    --> a : HasDerivAt (fun t => (fun x => (eval x) p) (x + t • Pi.single k 1)) ((eval x) ((pderiv k) p)) 0
    --> ⊢ HasDerivAt (fun t => (fun x => (eval x) (p * X j)) (x + t • Pi.single k 1)) ((eval x) ((pderiv k) (p * X j))) 0
    simp only [map_mul, eval_X]
    --> ⊢ HasDerivAt (fun t => (eval (x + t • Pi.single k 1)) p * (x + t • Pi.single k 1) j) ((eval x) ((pderiv k) (p * X j))) 0
    refine (a.fun_mul ((hasDerivAt_mul_const _).const_add (x j))).congr_deriv ?_
    --> ⊢ (eval x) ((pderiv k) p) * (x j + 0 * Pi.single k 1 j) + (fun x => (eval x) p) (x + 0 • Pi.single k 1) * Pi.single k 1 j = (eval x) ((pderiv k) (p * X j))
    by_cases h : j = k <;> simp [h, Pi.single_apply] <;> ring

lemma Ex_X (k : σ) (f : P σ) : Ex (X k * f) = Ex (pderiv k f) := by
  simpa [Ex, Pi.single_apply] using stein _ (.poly f) (.poly (pderiv k f)) (line_poly k f)

lemma inner_cr (k : σ) (f g : P σ) : ⟪X k * f - pderiv k f, g⟫ = ⟪f, pderiv k g⟫ := by
  simp [inner_Ex, sub_mul, mul_assoc, Ex_X, mul_comm g]

lemma mono_ind {p : (σ →₀ ℕ) → Prop} (h0 : p 0)
    (h : ∀ k α, (∀ β ≤ α, p β) → p (α + .single k 1)) (α) : p α := by
  induction α using WellFoundedLT.induction with | _ α ih
  --> ih : ∀ y < α, p y
  obtain rfl | e := eq_or_ne α 0
  --> ih : ∀ y < 0, p y  ⊢ p 0
  · exact h0
  --> e : α ≠ 0
  obtain ⟨k, hk⟩ := Finsupp.ne_iff.1 e
  --> k : σ;  hk : α k ≠ 0 k
  obtain ⟨β, rfl⟩ := le_iff_exists_add'.1 (Finsupp.single_le_iff.2 (Nat.one_le_iff_ne_zero.2 hk))
  --> β : σ →₀ ℕ;  ih : ∀ y < β + fun₀ | k => 1, p y;  e : (β + fun₀ | k => 1) ≠ 0
  --> hk : (β + fun₀ | k => 1) k ≠ 0 k  ⊢ p (β + fun₀ | k => 1)
  exact h k β fun _ e => ih _ (e.trans_lt (by simp [pos_iff_ne_zero]))

lemma mono_succ (k : σ) (α : σ →₀ ℕ) (c : ℝ) : monomial (α + .single k 1) c = X k * monomial α c := by
  simp [monomial_add_single, mul_comm]

@[elab_as_elim] lemma pind {p : P σ → Prop} (C : ∀ c, p (C c)) (add : ∀ f g, p f → p g → p (f + g))
    (X : ∀ k f, p f → p (pderiv k f) → p (X k * f)) (f) : p f := by
  refine induction_on' f (mono_ind C fun k α h c => ?_) add
  --> k : σ;  α : σ →₀ ℕ;  h : ∀ β ≤ α, ∀ (a : ℝ), p ((monomial β) a);  c : ℝ
  --> ⊢ p ((monomial (α + fun₀ | k => 1)) c)
  rw [mono_succ]
  --> ⊢ p (MvPolynomial.X k * (monomial α) c)
  exact X _ _ (h _ le_rfl c) (by rw [pderiv_monomial]; /-> ⊢ p ((monomial (α - fun₀ | k => 1)) (c * ↑(α k))) -/ exact h _ tsub_le_self _)

lemma pd_comm (j k : σ) (f : P σ) : pderiv j (pderiv k f) = pderiv k (pderiv j f) := by
  obtain rfl | h := eq_or_ne j k
  --> ⊢ (pderiv j) ((pderiv j) f) = (pderiv j) ((pderiv j) f)
  · rfl
  --> h : j ≠ k
  ext α
  --> α : σ →₀ ℕ  ⊢ coeff α ((pderiv j) ((pderiv k) f)) = coeff α ((pderiv k) ((pderiv j) f))
  simp [coeff_pderiv, h, h.symm, add_right_comm α (.single j 1), mul_right_comm]

def he {A : Type} [CommRing A] (y s : A) : ℕ → A
  | 0 => 1
  | n + 1 => y * he y s n + n * s * he y s (n - 1)

/-- `f ↦ E f(b x + √s ξ)`. -/
def Gam (b s : σ → ℝ) : P σ →ₗ[ℝ] P σ :=
  (basisMonomials σ ℝ).constr ℝ fun α => ∏ k, he (C (b k) * X k) (C (s k)) (α k)

variable (b s : σ → ℝ) (k : σ) (f g : P σ)

lemma Gam_mono (α c) : Gam b s (monomial α c) = C c * ∏ k, he (C (b k) * X k) (C (s k)) (α k) := by
  have : monomial α c = c • basisMonomials σ ℝ α := by simp [smul_monomial]
  rw [this, map_smul, Gam, Module.Basis.constr_basis, smul_eq_C_mul]

@[simp] lemma Gam_C (c) : Gam b s (C c) = C c := by simpa [he] using Gam_mono b s 0 c
@[simp] lemma Gam_one : Gam b s 1 = 1 := Gam_C b s 1

lemma Gam_X : Gam b s (X k * f) = b k • (X k * Gam b s f) + s k • Gam b s (pderiv k f) := by
  induction f using MvPolynomial.induction_on' with
  --> p q : MvPolynomial σ ℝ
  --> a : (Gam b✝ s) (X k * p) = b✝ k • (X k * (Gam b✝ s) p) + s k • (Gam b✝ s) ((pderiv k) p)
  --> b : (Gam b✝ s) (X k * q) = b✝ k • (X k * (Gam b✝ s) q) + s k • (Gam b✝ s) ((pderiv k) q)
  --> ⊢ (Gam b✝ s) (X k * (p + q)) = b✝ k • (X k * (Gam b✝ s) (p + q)) + s k • (Gam b✝ s) ((pderiv k) (p + q))
  | add p q a b => simp only [mul_add, map_add, a, b]; /-> ⊢ b✝ k • (X k * (Gam b✝ s) p) + s k • (Gam b✝ s) ((pderiv k) p) + (b✝ k • (X k * (Gam b✝ s) q) + s k • (Gam b✝ s) ((pderiv k) q)) = b✝ k • (X k * (Gam b✝ s) p + X k * (Gam b✝ s) q) + s k • ((Gam b✝ s) ((pderiv k) p) + (Gam b✝ s) ((pderiv k) q)) -/ module
  | monomial α c =>
    --> α : σ →₀ ℕ;  c : ℝ
    --> ⊢ (Gam b s) (X k * (monomial α) c) = b k • (X k * (Gam b s) ((monomial α) c)) + s k • (Gam b s) ((pderiv k) ((monomial α) c))
    have e (β : σ →₀ ℕ) (h : ∀ j ≠ k, β j = α j) : ∏ k, he (C (b k) * X k) (C (s k)) (β k) =
        he (C (b k) * X k) (C (s k)) (β k) * ∏ k ∈ univ.erase k, he (C (b k) * X k) (C (s k)) (α k) := by
      rw [← mul_prod_erase _ _ (mem_univ k)]
      --> ⊢ he (C (b k) * X k) (C (s k)) (β k) * ∏ x ∈ univ.erase k, he (C (b x) * X x) (C (s x)) (β x) = …
      exact congrArg _ (prod_congr rfl fun j e => by rw [h j (ne_of_mem_erase e)])
    simp only [← mono_succ, pderiv_monomial, Gam_mono]
    --> ⊢ C c * ∏ k_1, he (C (b k_1) * X k_1) (C (s k_1)) ((α + fun₀ | k => 1) k_1) = b k • (X k * (C c * ∏ k, he (C (b k) * X k) (C (s k)) (α k))) + s k • (C (c * ↑(α k)) * ∏ k_1, he (C (b k_1) * X k_1) (C (s k_1)) ((α - fun₀ | k => 1) k_1))
    rw [e, e, e] <;> simp +contextual [he, smul_eq_C_mul]
    ring

attribute [irreducible] Gam

lemma pd_X (j : σ) : pderiv k (X j * f) = X j * pderiv k f + if j = k then f else 0 := by
  simp [Pi.single_apply]

lemma pd_Gam : pderiv k (Gam b s f) = b k • Gam b s (pderiv k f) := by
  induction f using pind with
  --> a : ℝ  ⊢ (pderiv k) ((Gam b s) (C a)) = b k • (Gam b s) ((pderiv k) (C a))
  | C a => simp
  --> p q : P σ;  a : (pderiv k) ((Gam b✝ s) p) = b✝ k • (Gam b✝ s) ((pderiv k) p)
  --> b : (pderiv k) ((Gam b✝ s) q) = b✝ k • (Gam b✝ s) ((pderiv k) q)
  --> ⊢ (pderiv k) ((Gam b✝ s) (p + q)) = b✝ k • (Gam b✝ s) ((pderiv k) (p + q))
  | add p q a b => simp [a, b]
  | X j f a c =>
    --> j : σ;  a : (pderiv k) ((Gam b s) f) = b k • (Gam b s) ((pderiv k) f)
    --> c : (pderiv k) ((Gam b s) ((pderiv j) f)) = b k • (Gam b s) ((pderiv k) ((pderiv j) f))
    --> ⊢ (pderiv k) ((Gam b s) (X j * f)) = b k • (Gam b s) ((pderiv k) (X j * f))
    simp only [Gam_X, pd_X, map_add, Derivation.map_smul, a, c, pd_comm j, mul_smul_comm]
    --> ⊢ b j • (b k • (X j * (Gam b s) ((pderiv k) f)) + if j = k then (Gam b s) f else 0) + s j • b k • (Gam b s) ((pderiv k) ((pderiv j) f)) = b k • (b j • (X j * (Gam b s) ((pderiv k) f)) + s j • (Gam b s) ((pderiv k) ((pderiv j) f)) + (Gam b s) (if j = k then f else 0))
    split_ifs with h <;> simp only [h, map_zero] <;> module

lemma Gam_Gam (b' s' : σ → ℝ) : Gam b s (Gam b' s' f) = Gam (b * b') (s' + b' ^ 2 * s) f := by
  induction f using pind with
  --> a : ℝ  ⊢ (Gam b s) ((Gam b' s') (C a)) = (Gam (b * b') (s' + b' ^ 2 * s)) (C a)
  | C a => simp
  --> p q : P σ;  a : (Gam b✝ s) ((Gam b' s') p) = (Gam (b✝ * b') (s' + b' ^ 2 * s)) p
  --> b : (Gam b✝ s) ((Gam b' s') q) = (Gam (b✝ * b') (s' + b' ^ 2 * s)) q
  --> ⊢ (Gam b✝ s) ((Gam b' s') (p + q)) = (Gam (b✝ * b') (s' + b' ^ 2 * s)) (p + q)
  | add p q a b => simp [a, b]
  | X j f a c =>
    --> j : σ;  a : (Gam b s) ((Gam b' s') f) = (Gam (b * b') (s' + b' ^ 2 * s)) f
    --> c : (Gam b s) ((Gam b' s') ((pderiv j) f)) = (Gam (b * b') (s' + b' ^ 2 * s)) ((pderiv j) f)
    --> ⊢ (Gam b s) ((Gam b' s') (X j * f)) = (Gam (b * b') (s' + b' ^ 2 * s)) (X j * f)
    simp only [Gam_X, map_add, map_smul, pd_Gam, a, c, Pi.mul_apply, Pi.add_apply, Pi.pow_apply]; /-> ⊢ b' j • (b j • (X j * (Gam (b * b') (s' + b' ^ 2 * s)) f) + s j • b' j • (Gam (b * b') (s' + b' ^ 2 * s)) ((pderiv j) f)) + s' j • (Gam (b * b') (s' + b' ^ 2 * s)) ((pderiv j) f) = (b j * b' j) • (X j * (Gam (b * b') (s' + b' ^ 2 * s)) f) + (s' j + b' j ^ 2 * s j) • (Gam (b * b') (s' + b' ^ 2 * s)) ((pderiv j) f) -/ module

def mpow (α : σ →₀ ℕ) : ℝ := ∏ k, b k ^ α k

lemma coeff_Gam (α) : coeff α (Gam b 0 f) = mpow b α * coeff α f := by
  have e (y : P σ) (n) : he y 0 n = y ^ n := by induction n <;> simp [he, pow_succ', *]
  induction f using MvPolynomial.induction_on' with
  --> p q : MvPolynomial σ ℝ;  a : coeff α ((Gam b✝ 0) p) = mpow b✝ α * coeff α p
  --> b : coeff α ((Gam b✝ 0) q) = mpow b✝ α * coeff α q
  --> ⊢ coeff α ((Gam b✝ 0) (p + q)) = mpow b✝ α * coeff α (p + q)
  | add p q a b => simp [a, b, mul_add]
  | monomial β c =>
    --> β : σ →₀ ℕ;  c : ℝ  ⊢ coeff α ((Gam b 0) ((monomial β) c)) = mpow b α * coeff α ((monomial β) c)
    have : Gam b 0 (monomial β c) = C (mpow b β) * monomial β c := by
      rw [Gam_mono]; /-> ⊢ C c * ∏ k, he (C (b k) * X k) (C (0 k)) (β k) = C (mpow b β) * (monomial β) c -/ simp [e, monomial_eq, mpow, mul_pow, prod_mul_distrib, mul_left_comm]
    simp +contextual [this]

@[simp] lemma Gam_id : Gam 1 0 f = f := by ext α; /-> α : σ →₀ ℕ  ⊢ coeff α ((Gam 1 0) f) = coeff α f -/ simp [coeff_Gam, mpow]

def wk : P σ →ₗ[ℝ] P σ := Gam 1 (-1)
def meh : P σ →ₗ[ℝ] P σ := Gam b (1 - b ^ 2)
def co (α : σ →₀ ℕ) : P σ →ₗ[ℝ] ℝ := lcoeff ℝ α ∘ₗ Gam 1 1
def fac (α : σ →₀ ℕ) : ℝ := ∏ k, (α k).factorial

lemma pd_wk : pderiv k (wk f) = wk (pderiv k f) := by simp [wk, pd_Gam]
lemma wk_X : wk (X k * f) = X k * wk f - pderiv k (wk f) := by simp [wk, Gam_X, pd_Gam, sub_eq_add_neg]
lemma wk_surj : ∃ g, wk g = f := ⟨Gam 1 1 f, by simp [wk, Gam_Gam]⟩
lemma co_wk (α) : co α (wk f) = coeff α f := by simp [co, wk, Gam_Gam]
lemma meh_meh : meh b (meh s f) = meh (b * s) f := by simp only [meh, Gam_Gam]; congr 2; /-> ⊢ 1 - s ^ 2 + s ^ 2 * (1 - b ^ 2) = 1 - (b * s) ^ 2 -/ ring
@[simp] lemma meh_id : meh 1 f = f := by simp [meh]
lemma co_meh (α) : co α (meh b f) = mpow b α * co α f := by simp [co, ← coeff_Gam, meh, Gam_Gam]
lemma co_pd (α) : co α (pderiv k f) = co (α + .single k 1) f * (α k + 1) := by
  simp [co, ← coeff_pderiv, pd_Gam]
lemma co_zero : co 0 f = Ex f := by
  induction f using pind with
  --> a : ℝ  ⊢ (co 0) (C a) = Ex (C a)
  | C a => simp [co]
  --> p q : P σ;  a : (co 0) p = Ex p;  b : (co 0) q = Ex q  ⊢ (co 0) (p + q) = Ex (p + q)
  | add p q a b => simp [a, b]
  --> j : σ;  a : (co 0) f = Ex f;  c : (co 0) ((pderiv j) f) = Ex ((pderiv j) f)
  --> ⊢ (co 0) (X j * f) = Ex (X j * f)
  | X j f a c => simp [Ex_X, ← c, co, Gam_X, coeff_X_mul']

lemma fac_pos (α : σ →₀ ℕ) : 0 < fac α := by unfold fac; /-> ⊢ 0 < ∏ k, ↑(α k).factorial -/ positivity
lemma fac_succ (α : σ →₀ ℕ) : fac (α + .single k 1) = fac α * (α k + 1) := by
  rw [← Fintype.prod_ite_eq k fun k => (α k + 1 : ℝ), fac, fac, ← prod_mul_distrib]
  --> ⊢ ∏ k_1, ↑((α + fun₀ | k => 1) k_1).factorial = ∏ x, ↑(α x).factorial * if k = x then ↑(α x) + 1 else 1
  congr! 1 with j
  --> j : σ;  a✝ : j ∈ univ
  --> ⊢ ↑((α + fun₀ | k => 1) j).factorial = ↑(α j).factorial * if k = j then ↑(α j) + 1 else 1
  by_cases h : k = j <;> simp [h, Nat.factorial_succ, mul_comm]

/-- The quadratic form that is `w α` on the Hermite polynomial `α`. -/
def form (w : (σ →₀ ℕ) → ℝ) (f g : P σ) : ℝ := ∑' α, fac α * (w α * co α f * co α g)

variable (w u v : (σ →₀ ℕ) → ℝ)

lemma form_sum : HasSum (fun α => fac α * (w α * co α f * co α g)) (form w f g) :=
  (summable_of_ne_finset_zero (s := (Gam 1 1 f).support) (by simp +contextual [co])).hasSum

lemma form_comm : form w f g = form w g f := tsum_congr fun _ => by ring
lemma form_add (h : P σ) : form w (f + g) h = form w f h + form w g h :=
  .trans (tsum_congr fun _ => by rw [map_add]; ring) ((form_sum ..).add (form_sum ..)).tsum_eq
lemma form_smul (c : ℝ) : form w (c • f) g = c * form w f g :=
  .trans (tsum_congr fun _ => by rw [map_smul, smul_eq_mul]; ring) tsum_mul_left
lemma form_wadd : form (fun α => u α + v α) f g = form u f g + form v f g :=
  .trans (tsum_congr fun _ => by ring) ((form_sum ..).add (form_sum ..)).tsum_eq
lemma form_wsub : form (fun α => u α - v α) f g = form u f g - form v f g :=
  .trans (tsum_congr fun _ => by ring) ((form_sum ..).sub (form_sum ..)).tsum_eq
lemma form_wmul (c : ℝ) : form (fun α => c * w α) f g = c * form w f g :=
  .trans (tsum_congr fun _ => by ring) tsum_mul_left
lemma form_wsum {ι : Type} (s : Finset ι) (w : ι → (σ →₀ ℕ) → ℝ) :
    form (fun α => ∑ i ∈ s, w i α) f g = ∑ i ∈ s, form (w i) f g :=
  .trans (tsum_congr fun _ => by simp only [sum_mul, mul_sum]) (hasSum_sum fun _ _ => form_sum ..).tsum_eq
lemma form_meh : form w (meh b f) g = form (fun α => w α * mpow b α) f g :=
  tsum_congr fun _ => by rw [co_meh]; /-> ⊢ fac x✝ * (w x✝ * (mpow b x✝ * (co x✝) f) * (co x✝) g) = fac x✝ * ((fun α => w α * mpow b α) x✝ * (co x✝) f * (co x✝) g) -/ ring
lemma form_meh' : form w f (meh b g) = form (fun α => w α * mpow b α) f g :=
  tsum_congr fun _ => by rw [co_meh]; /-> ⊢ fac x✝ * (w x✝ * (co x✝) f * (mpow b x✝ * (co x✝) g)) = fac x✝ * ((fun α => w α * mpow b α) x✝ * (co x✝) f * (co x✝) g) -/ ring

lemma form_pd : form w (pderiv k f) (pderiv k g) = form (fun α => α k * w (α - .single k 1)) f g := by
  refine .trans (tsum_congr fun α => ?_) ((add_left_injective (Finsupp.single k 1)).tsum_eq fun α h => ?_)
  --> α : σ →₀ ℕ
  --> ⊢ fac α * (w α * (co α) ((pderiv k) f) * (co α) ((pderiv k) g)) = fac (α + fun₀ | k => 1) * (… (α + fun₀ | k => 1) * (co (α + fun₀ | k => 1)) f * (co (α + fun₀ | k => 1)) g)
  · simp [co_pd, fac_succ]; /-> ⊢ fac α * (w α * ((co (α + fun₀ | k => 1)) f * (↑(α k) + 1)) * ((co (α + fun₀ | k => 1)) g * (↑(α k) + 1))) = fac α * (↑(α k) + 1) * ((↑(α k) + 1) * w α * (co (α + fun₀ | k => 1)) f * (co (α + fun₀ | k => 1)) g) -/ ring
  --> α : σ →₀ ℕ
  --> h : α ∈ Function.support fun α => fac α * ((fun α => ↑(α k) * w (α - fun₀ | k => 1)) α * (co α) f * (co α) g)
  --> ⊢ α ∈ Set.range fun x => x + fun₀ | k => 1
  · refine ⟨_, tsub_add_cancel_of_le (Finsupp.single_le_iff.2 ?_)⟩
    --> ⊢ 1 ≤ α k
    simp at h; /-> h : ¬fac α = 0 ∧ ((¬α k = 0 ∧ ¬w (α - fun₀ | k => 1) = 0) ∧ ¬(co α) f = 0) ∧ ¬(co α) g = 0 -/ omega

lemma form_one : form (fun _ => 1) f g = ⟪f, g⟫ := by
  obtain ⟨f, rfl⟩ := wk_surj f
  --> ⊢ form (fun x => 1) (wk f) g = ⟪wk f, g⟫
  induction f using MvPolynomial.induction_on' with
  --> p q : MvPolynomial σ ℝ;  a : form (fun x => 1) (wk p) g = ⟪wk p, g⟫
  --> b : form (fun x => 1) (wk q) g = ⟪wk q, g⟫  ⊢ form (fun x => 1) (wk (p + q)) g = ⟪wk (p + q), g⟫
  | add p q a b => simp [a, b, form_add, inner_add_left]
  | monomial α c =>
    --> α : σ →₀ ℕ;  c : ℝ  ⊢ form (fun x => 1) (wk ((monomial α) c)) g = ⟪wk ((monomial α) c), g⟫
    simp [form, co_wk, eq_comm (a := α)]
    --> ⊢ fac α * (c * (co α) g) = ⟪wk ((monomial α) c), g⟫
    induction α using mono_ind generalizing g with
    --> ⊢ fac 0 * (c * (co 0) g) = ⟪wk ((monomial 0) c), g⟫
    | h0 => simp [fac, wk, co_zero, inner_Ex, C_mul']
    --> k : σ;  h : ∀ β ≤ α, ∀ (g : P σ), fac β * (c * (co β) g) = ⟪wk ((monomial β) c), g⟫
    --> ⊢ fac (α + fun₀ | k => 1) * (c * (co (α + fun₀ | k => 1)) g) = ⟪wk ((monomial (α + fun₀ | k => 1)) c), g⟫
    | h k α h => rw [mono_succ, wk_X, inner_cr, ← h α le_rfl, co_pd, fac_succ]; /-> ⊢ fac α * (↑(α k) + 1) * (c * (co (α + fun₀ | k => 1)) g) = fac α * (c * ((co (α + fun₀ | k => 1)) g * (↑(α k) + 1))) -/ ring

lemma form_const (c : ℝ) : form (fun _ => c) f g = c * ⟪f, g⟫ := by rw [← form_one, ← form_wmul, mul_one]

variable {w u v f g}

lemma form_mono (h : ∀ α, co α f ≠ 0 → u α ≤ v α) : form u f f ≤ form v f f := by
  refine hasSum_le (fun α => mul_le_mul_of_nonneg_left ?_ (fac_pos α).le) (form_sum ..) (form_sum ..)
  --> α : σ →₀ ℕ  ⊢ u α * (co α) f * (co α) f ≤ v α * (co α) f * (co α) f
  by_cases e : co α f = 0
  --> e : (co α) f = 0
  · simp [e]
  --> e : ¬(co α) f = 0
  · nlinarith [h α e, sq_nonneg (co α f)]

lemma form_nonneg (h : ∀ α, 0 ≤ w α) : 0 ≤ form w f f := by
  simpa [form_const] using form_mono (f := f) fun α _ => h α

lemma form_amgm (hu : ∀ α, 0 ≤ u α) (hv : ∀ α, 0 ≤ v α) (h : ∀ α, w α ^ 2 ≤ u α * v α) :
    2 * form w f g ≤ form u f f + form v g g := by
  refine hasSum_le (fun α => ?_) ((form_sum ..).mul_left 2) ((form_sum ..).add (form_sum ..))
  --> α : σ →₀ ℕ
  --> ⊢ 2 * (fac α * (w α * (co α) f * (co α) g)) ≤ fac α * (u α * (co α) f * (co α) f) + fac α * (v α * (co α) g * (co α) g)
  have := two_mul_le_add_of_sq_le_mul (r := w α * co α f * co α g) (mul_nonneg (hu α) (sq_nonneg (co α f)))
    (mul_nonneg (hv α) (sq_nonneg (co α g))) (by linear_combination (co α f * co α g) ^ 2 * h α)
  --> this : 2 * (w α * (co α) f * (co α) g) ≤ u α * (co α) f ^ 2 + v α * (co α) g ^ 2
  have p := fac_pos α
  --> p : 0 < fac α
  linear_combination fac α * this

end Phi
end
end

section -- P.Chaos


noncomputable section
namespace Phi
set_option maxHeartbeats 300000
set_option autoImplicit false
open Finset Filter Topology Real
open MvPolynomial RealInnerProductSpace
/-! Wiener chaos, and the product of a chaos with any polynomial. -/
lemma le_of_sq_le_mul {x y : ℝ} (hy : 0 ≤ y) (h : x ^ 2 ≤ y * x) : x ≤ y := by nlinarith

lemma sum_inner_sq {ι E : Type} [SeminormedAddCommGroup E] [InnerProductSpace ℝ E] (s : Finset ι) (u v : ι → E) :
    (∑ i ∈ s, ⟪u i, v i⟫) ^ 2 ≤ (∑ i ∈ s, ‖u i‖ ^ 2) * ∑ i ∈ s, ‖v i‖ ^ 2 :=
  sum_sq_le_sum_mul_sum_of_sq_le_mul _ (by simp) (by simp) fun _ _ => by
    --> ⊢ ⟪u x✝¹, v x✝¹⟫ ^ 2 ≤ ‖u x✝¹‖ ^ 2 * ‖v x✝¹‖ ^ 2
    grw [← sq_abs, abs_real_inner_le_norm, mul_pow]

variable {σ : Type} [Fintype σ] [DecidableEq σ] (v w : σ → ℝ) (f g : P σ) {F : P σ} {d : ℕ}

def lin : P σ := ∑ k, v k • X k
def der : Derivation ℝ (P σ) (P σ) := ∑ k, v k • pderiv k
def cre : P σ →ₗ[ℝ] P σ := .mulLeft ℝ (lin v) - der v

lemma der_eq : der v f = ∑ k, v k • pderiv k f := by
  unfold der; /-> ⊢ (∑ k, v k • pderiv k) f = ∑ k, v k • (pderiv k) f -/ induction (univ : Finset σ) using Finset.induction <;> simp [*]
lemma cre_def : cre v f = lin v * f - der v f := rfl
lemma cre_eq : cre v f = ∑ k, v k • (X k * f - pderiv k f) := by simp [cre_def, der_eq, lin, sum_mul, smul_sub]
lemma der_lin : der v (lin w) = C (v ⬝ᵥ w) := by
  simp [der_eq, lin, Pi.single_apply, dotProduct, smul_eq_C_mul, mul_comm]
lemma inner_cre : ⟪cre v f, g⟫ = ⟪f, der v g⟫ := by
  simp only [cre_eq, der_eq, sum_inner, inner_sum, real_inner_smul_left, real_inner_smul_right, inner_cr]
lemma Ex_cre : Ex (cre v f) = 0 := by simpa [inner_Ex] using inner_cre v f 1
lemma der_comm : der v (der w f) = der w (der v f) := by
  simp only [der_eq, map_sum, Derivation.map_smul, smul_sum]
  --> ⊢ ∑ x, ∑ x_1, w x • v x_1 • (pderiv x_1) ((pderiv x) f) = ∑ x, ∑ x_1, v x • w x_1 • (pderiv x_1) ((pderiv x) f)
  rw [sum_comm]; congr! 2; /-> x✝¹ : σ;  a✝¹ : x✝¹ ∈ univ;  x✝ : σ;  a✝ : x✝ ∈ univ  ⊢ w x✝ • v x✝¹ • (pderiv x✝¹) ((pderiv x✝) f) = v x✝¹ • w x✝ • (pderiv x✝) ((pderiv x✝¹) f) -/ rw [pd_comm, smul_comm]
lemma der_cre : der v (cre w f) = cre w (der v f) + (v ⬝ᵥ w) • f := by
  simp [cre_def, der_lin, der_comm v w, smul_eq_C_mul]; /-> ⊢ lin w * (der v) f + f * C (v ⬝ᵥ w) - (der w) ((der v) f) = lin w * (der v) f - (der w) ((der v) f) + C (v ⬝ᵥ w) * f -/ ring
lemma der_meh (z : ℝ) : der v (meh (fun _ => z) f) = z • meh (fun _ => z) (der v f) := by
  simp [der_eq, meh, pd_Gam, smul_sum, smul_comm z]
lemma meh_cre (z : ℝ) : meh (fun _ => z) (cre v f) = z • cre v (meh (fun _ => z) f) := by
  simp only [cre_eq, map_sum, smul_sum]
  --> ⊢ ∑ x, (meh fun x => z) (v x • (X x * f - (pderiv x) f)) = ∑ x, z • v x • (X x * (meh fun x => z) f - (pderiv x) ((meh fun x => z) f))
  congr! 1
  --> x✝ : σ;  a✝ : x✝ ∈ univ
  --> ⊢ (meh fun x => z) (v x✝ • (X x✝ * f - (pderiv x✝) f)) = z • v x✝ • (X x✝ * (meh fun x => z) f - (pderiv x✝) ((meh fun x => z) f))
  simp [meh, Gam_X, pd_Gam]; /-> ⊢ v x✝ • (z • (X x✝ * (Gam (fun x => z) (1 - (fun x => z) ^ 2)) f) + (1 - z ^ 2) • (Gam (fun x => z) (1 - (fun x => z) ^ 2)) ((pderiv x✝) f) - (Gam (fun x => z) (1 - (fun x => z) ^ 2)) ((pderiv x✝) f)) = z • v x✝ • (X x✝ * (Gam (fun x => z) (1 - (fun x => z) ^ 2)) f - z • (Gam (fun x => z) (1 - (fun x => z) ^ 2)) ((pderiv x✝) f)) -/ module

def Chaos (d : ℕ) : Submodule ℝ (P σ) := (homogeneousSubmodule σ ℝ d).map wk

lemma chaos_C (c : ℝ) : (C c : P σ) ∈ Chaos 0 := ⟨_, isHomogeneous_C σ c, Gam_C ..⟩
lemma chaos_pd (k) : F ∈ Chaos (d + 1) → pderiv k F ∈ Chaos d :=
  fun ⟨G, h, e⟩ => ⟨_, IsHomogeneous.pderiv (i := k) h, by rw [← e, pd_wk]⟩
lemma chaos_cr (k) : F ∈ Chaos d → X k * F - pderiv k F ∈ Chaos (d + 1) :=
  fun ⟨G, h, e⟩ => ⟨_, IsHomogeneous.mul h (isHomogeneous_X ℝ k), by rw [mul_comm, wk_X, e]⟩
lemma chaos_cre (h : F ∈ Chaos d) : cre v F ∈ Chaos (d + 1) := by
  rw [cre_eq]; /-> ⊢ ∑ k, v k • (X k * F - (pderiv k) F) ∈ Chaos (d + 1) -/ exact sum_mem fun k _ => Submodule.smul_mem _ _ (chaos_cr k h)
lemma chaos_euler (h : F ∈ Chaos d) : ∑ k, ⟪pderiv k F, pderiv k g⟫ = d * ⟪F, g⟫ := by
  obtain ⟨G, h, rfl⟩ := h
  --> G : P σ;  h : G ∈ ↑(homogeneousSubmodule σ ℝ d)
  --> ⊢ ∑ k, ⟪(pderiv k) (wk G), (pderiv k) g⟫ = ↑d * ⟪wk G, g⟫
  rw [← real_inner_smul_left, ← map_smul, Nat.cast_smul_eq_nsmul, ← IsHomogeneous.sum_X_mul_pderiv h]
  --> ⊢ ∑ k, ⟪(pderiv k) (wk G), (pderiv k) g⟫ = ⟪wk (∑ i, X i * (pderiv i) G), g⟫
  simp only [map_sum, sum_inner, wk_X, inner_cr]; /-> ⊢ ∑ k, ⟪(pderiv k) (wk G), (pderiv k) g⟫ = ∑ x, ⟪wk ((pderiv x) G), (pderiv x) g⟫ -/ simp only [pd_wk]
lemma chaos_sq (h : F ∈ Chaos d) : ∑ k, ‖pderiv k F‖ ^ 2 = d * ‖F‖ ^ 2 := by simpa using chaos_euler F h

lemma chaos_dual (U : σ → P σ) (h : F ∈ Chaos d) (e : ⟪F, F⟫ = ∑ k, ⟪U k, pderiv k F⟫) :
    ‖F‖ ^ 2 ≤ d * ∑ k, ‖U k‖ ^ 2 := by
  have := sum_inner_sq univ U (pderiv · F)
  --> this : (∑ i, ⟪U i, (pderiv i) F⟫) ^ 2 ≤ (∑ i, ‖U i‖ ^ 2) * ∑ i, ‖(pderiv i) F‖ ^ 2
  rw [← e, chaos_sq h, real_inner_self_eq_norm_sq] at this
  --> this : (‖F‖ ^ 2) ^ 2 ≤ (∑ i, ‖U i‖ ^ 2) * (↑d * ‖F‖ ^ 2)
  exact le_of_sq_le_mul (by positivity) (by linarith)

lemma norm_cre (h : F ∈ Chaos d) : ‖cre v F‖ ^ 2 ≤ (d + 1) * (v ⬝ᵥ v * ‖F‖ ^ 2) := by
  simpa [norm_smul, mul_pow, dotProduct, sum_mul, ← sq] using chaos_dual (v · • F) (chaos_cre v h) (by
    --> ⊢ ⟪(cre v) F, (cre v) F⟫ = ∑ k, ⟪v k • F, (pderiv k) ((cre v) F)⟫
    rw [inner_cre]; /-> ⊢ ⟪F, (der v) ((cre v) F)⟫ = ∑ k, ⟪v k • F, (pderiv k) ((cre v) F)⟫ -/ simp only [der_eq, inner_sum, real_inner_smul_left, real_inner_smul_right])

def dg (α : σ →₀ ℕ) : ℕ := ∑ k, α k
def zn (z : ℝ) (f : P σ) : ℝ := form (z ^ dg ·) f f
def mom (i : ℕ) (b : ℝ) (f : P σ) : ℝ := form (fun α => (dg α).descFactorial i * b ^ (dg α - i)) f f

lemma mpow_const (z : ℝ) (α : σ →₀ ℕ) : mpow (fun _ => z) α = z ^ dg α := prod_pow_eq_pow_sum ..
lemma zn_nonneg {z : ℝ} (h : 0 ≤ z) : 0 ≤ zn z f := form_nonneg fun _ => by positivity
lemma mom_nonneg (i) {z : ℝ} (h : 0 ≤ z) : 0 ≤ mom i z f := form_nonneg fun _ => by positivity
lemma zn_one : zn 1 f = ‖f‖ ^ 2 := by simp [zn, form_one]
lemma zn_sq (z : ℝ) : zn (z ^ 2) f = ‖meh (fun _ => z) f‖ ^ 2 := by
  rw [← zn_one]; /-> ⊢ zn (z ^ 2) f = zn 1 ((meh fun x => z) f) -/ simp [zn, form_meh, form_meh', mpow_const, sq, mul_pow]

lemma form_dg_pd (k : σ) (w : ℕ → ℝ) :
    form (fun α => w (dg α)) (pderiv k f) (pderiv k g) = form (fun α => α k * w (dg α - 1)) f g := by
  rw [form_pd]; congr! 2 with α
  --> α : σ →₀ ℕ  ⊢ ↑(α k) * w (dg (α - fun₀ | k => 1)) = ↑(α k) * w (dg α - 1)
  obtain h | h := (α k).eq_zero_or_pos
  --> h : α k = 0
  · simp [h]
  --> h : α k > 0
  obtain ⟨β, rfl⟩ : ∃ β, α = β + Finsupp.single k 1 := le_iff_exists_add'.1 (Finsupp.single_le_iff.2 h)
  --> ⊢ ↑((β + fun₀ | k => 1) k) * w (dg ((β + fun₀ | k => 1) - fun₀ | k => 1)) = ↑((β + fun₀ | k => 1) k) * w (dg (β + fun₀ | k => 1) - 1)
  simp [dg, sum_add_distrib]

lemma sum_mom (i b) : ∑ k, mom i b (pderiv k f) = mom (i + 1) b f := by
  simp only [mom, form_dg_pd _ _ _ fun n => n.descFactorial i * b ^ (n - i), ← form_wsum]
  --> ⊢ form (fun α => ∑ i_1, ↑(α i_1) * (↑((dg α - 1).descFactorial i) * b ^ (dg α - 1 - i))) f f = form (fun α => ↑((dg α).descFactorial (i + 1)) * b ^ (dg α - (i + 1))) f f
  congr! 2 with α
  --> α : σ →₀ ℕ
  --> ⊢ ∑ i_1, ↑(α i_1) * (↑((dg α - 1).descFactorial i) * b ^ (dg α - 1 - i)) = ↑((dg α).descFactorial (i + 1)) * b ^ (dg α - (i + 1))
  rw [← sum_mul, ← Nat.cast_sum, ← dg]
  --> ⊢ ↑(dg α) * … = …
  cases dg α
  --> ⊢ ↑0 * (↑((0 - 1).descFactorial i) * b ^ (0 - 1 - i)) = ↑(Nat.descFactorial 0 (i + 1)) * b ^ (0 - (i + 1))
  · simp
  --> ⊢ ↑(n✝ + 1) * (↑((n✝ + 1 - 1).descFactorial i) * b ^ (n✝ + 1 - 1 - i)) = ↑((n✝ + 1).descFactorial (i + 1)) * b ^ (n✝ + 1 - (i + 1))
  · rw [Nat.succ_descFactorial_succ]; /-> ⊢ … = ↑((n✝ + 1) * n✝.descFactorial i) * b ^ (n✝ + 1 - (i + 1)) -/ simp [mul_assoc]

lemma tri_aux {b : ℝ} (hb : 0 < b) (h : F ∈ Chaos d) : √d.factorial * ⟪F, f * g⟫ ≤
    ∑ p ∈ HasAntidiagonal.antidiagonal d, d.choose p.1 * (‖F‖ * √(mom p.1 b f) * √(mom p.2 b⁻¹ g)) := by
  induction d generalizing F f g with
  | zero =>
    --> h : F ∈ Chaos 0
    --> ⊢ √↑(Nat.factorial 0) * ⟪F, f * g⟫ ≤ ∑ p ∈ HasAntidiagonal.antidiagonal 0, ↑(Nat.choose 0 p.1) * …
    obtain ⟨G, h, rfl⟩ := h
    --> G : P σ;  h : G ∈ ↑(homogeneousSubmodule σ ℝ 0)
    --> ⊢ √↑(Nat.factorial 0) * ⟪wk G, f * g⟫ ≤ ∑ p ∈ HasAntidiagonal.antidiagonal 0, ↑(Nat.choose 0 p.1) * (‖wk G‖ * √(mom p.1 b f) * √(mom p.2 b⁻¹ g))
    rw [totalDegree_eq_zero_iff_eq_C.1 ((totalDegree_zero_iff_isHomogeneous _).2 h)]
    --> ⊢ √↑(Nat.factorial 0) * ⟪wk (C (coeff 0 G)), f * g⟫ ≤ ∑ p ∈ HasAntidiagonal.antidiagonal 0, ↑(Nat.choose 0 p.1) * (‖wk (C (coeff 0 G))‖ * √(mom p.1 b f) * √(mom p.2 b⁻¹ g))
    have : |⟪f, g⟫| ≤ √(zn (√b ^ 2) f) * √(zn (√b⁻¹ ^ 2) g) := by
      grw [zn_sq, zn_sq, sqrt_sq (norm_nonneg _), sqrt_sq (norm_nonneg _), ← abs_real_inner_le_norm]
      --> ⊢ |⟪f, g⟫| ≤ |⟪(meh fun x => √b) f, (meh fun x => √b⁻¹) g⟫|
      simp [← form_one, form_meh, form_meh', mpow_const, (sqrt_pos.2 hb).ne']
    rw [sq_sqrt hb.le, sq_sqrt (by positivity)] at this
    --> this : |⟪f, g⟫| ≤ √(zn b f) * √(zn b⁻¹ g)
    rw [wk, Gam_C, C_eq_smul_one]
    --> ⊢ √↑(Nat.factorial 0) * ⟪coeff 0 G • 1, f * g⟫ ≤ ∑ p ∈ HasAntidiagonal.antidiagonal 0, ↑(Nat.choose 0 p.1) * (‖coeff 0 G • 1‖ * √(mom p.1 b f) * √(mom p.2 b⁻¹ g))
    simp [mom, inner_Ex, norm_smul, mul_assoc]
    --> ⊢ coeff 0 G * Ex (f * g) ≤ |coeff 0 G| * (√(form (fun α => b ^ dg α) f f) * √(form (fun α => (b ^ dg α)⁻¹) g g))
    exact (le_abs_self _).trans (by rw [abs_mul]; gcongr; /-> ⊢ |Ex (f * g)| ≤ √(form (fun α => b ^ dg α) f f) * √(form (fun α => (b ^ dg α)⁻¹) g g) -/ simpa [zn, inner_Ex] using this)
  | succ d ih =>
    --> ih : ∀ (f g : P σ) {F : P σ}, F ∈ Chaos d → √↑d.factorial * ⟪F, f * g⟫ ≤ ∑ p ∈ HasAntidiagonal.antidiagonal d, ↑(d.choose p.1) * (‖F‖ * √(mom p.1 b f) * √(mom p.2 b⁻¹ g))
    --> h : F ∈ Chaos (d + 1)
    --> ⊢ √↑(d + 1).factorial * ⟪F, f * g⟫ ≤ ∑ p ∈ HasAntidiagonal.antidiagonal (d + 1), ↑((d + 1).choose p.1) * …
    have cs (i : ℕ) (f : P σ) {b : ℝ} (hb : 0 < b) :
        ∑ k, ‖pderiv k F‖ * √(mom i b (pderiv k f)) ≤ √(d + 1) * ‖F‖ * √(mom (i + 1) b f) := by
      grw [sum_mul_le_sqrt_mul_sqrt]; /-> ⊢ √(∑ i, ‖(pderiv i) F‖ ^ 2) * √(∑ i_1, √(mom i b ((pderiv i_1) f)) ^ 2) ≤ √(↑d + 1) * ‖F‖ * √(mom (i + 1) b f) -/ simp [chaos_sq h, sq_nonneg, mom_nonneg _ _ hb.le, sum_mom]
    refine le_of_mul_le_mul_left ?_ (by positivity : 0 < √(d + 1))
    --> ⊢ √(↑d + 1) * (√↑(d + 1).factorial * ⟪F, f * g⟫) ≤ √(↑d + 1) * …
    trans √d.factorial * ∑ k, ⟪pderiv k F, pderiv k (f * g)⟫
    --> ⊢ √(↑d + 1) * (√↑(d + 1).factorial * ⟪F, f * g⟫) ≤ √↑d.factorial * ∑ k, ⟪(pderiv k) F, (pderiv k) (f * g)⟫
    · rw [chaos_euler _ h, Nat.factorial_succ, Nat.cast_mul, sqrt_mul (by positivity), Nat.cast_succ]
      --> ⊢ √(↑d + 1) * (√(↑d + 1) * √↑d.factorial * ⟪F, f * g⟫) ≤ √↑d.factorial * ((↑d + 1) * ⟪F, f * g⟫)
      linear_combination √d.factorial * ⟪F, f * g⟫ * sq_sqrt (by positivity : (0 : ℝ) ≤ d + 1)
    --> ⊢ √↑d.factorial * ∑ k, ⟪(pderiv k) F, (pderiv k) (f * g)⟫ ≤ …
    simp only [pderiv_mul, inner_add_right, mul_sum _ _ √d.factorial, mul_add]
    --> ⊢ ∑ x, (√↑d.factorial * ⟪(pderiv x) F, (pderiv x) f * g⟫ + √↑d.factorial * ⟪(pderiv x) F, f * (pderiv x) g⟫) ≤ …
    refine (sum_le_sum fun k _ => add_le_add (ih _ _ (chaos_pd k h)) (ih _ _ (chaos_pd k h))).trans ?_
    --> ⊢ ∑ i, (∑ p ∈ HasAntidiagonal.antidiagonal d, ↑(d.choose p.1) * (‖(pderiv i) F‖ * √(mom p.1 b ((pderiv i) f)) * √(mom p.2 b⁻¹ g)) + ∑ p ∈ HasAntidiagonal.antidiagonal d, ↑(d.choose p.1) * (‖(pderiv i) F‖ * √(mom p.1 b f) * √(mom p.2 b⁻¹ ((pderiv i) g)))) ≤ …
    rw [sum_antidiagonal_choose_succ_mul fun i j => ‖F‖ * √(mom i b f) * √(mom j b⁻¹ g)]
    --> ⊢ … ≤ √(↑d + 1) * (∑ ij ∈ HasAntidiagonal.antidiagonal d, ↑(d.choose ij.1) * (‖F‖ * √(mom ij.1 b f) * √(mom (ij.2 + 1) b⁻¹ g)) + ∑ ij ∈ HasAntidiagonal.antidiagonal d, ↑(d.choose ij.2) * (‖F‖ * √(mom (ij.1 + 1) b f) * √(mom ij.2 b⁻¹ g)))
    simp only [← sum_add_distrib, mul_sum]
    --> ⊢ ∑ x, ∑ x_1 ∈ HasAntidiagonal.antidiagonal d, (↑(d.choose x_1.1) * (‖(pderiv x) F‖ * √(mom x_1.1 b ((pderiv x) f)) * √(mom x_1.2 b⁻¹ g)) + ↑(d.choose x_1.1) * (‖(pderiv x) F‖ * √(mom x_1.1 b f) * √(mom x_1.2 b⁻¹ ((pderiv x) g)))) ≤ ∑ i ∈ HasAntidiagonal.antidiagonal d, √(↑d + 1) * (↑(d.choose i.1) * (‖F‖ * √(mom i.1 b f) * √(mom (i.2 + 1) b⁻¹ g)) + ↑(d.choose i.2) * (‖F‖ * √(mom (i.1 + 1) b f) * √(mom i.2 b⁻¹ g)))
    rw [sum_comm]
    --> ⊢ ∑ y ∈ HasAntidiagonal.antidiagonal d, ∑ x, (↑(d.choose y.1) * (‖(pderiv x) F‖ * √(mom y.1 b ((pderiv x) f)) * √(mom y.2 b⁻¹ g)) + ↑(d.choose y.1) * (‖(pderiv x) F‖ * √(mom y.1 b f) * √(mom y.2 b⁻¹ ((pderiv x) g)))) ≤ …
    refine sum_le_sum fun p hp => ?_
    --> p : ℕ × ℕ;  hp : p ∈ HasAntidiagonal.antidiagonal d
    --> ⊢ ∑ x, (↑(d.choose p.1) * (‖(pderiv x) F‖ * √(mom p.1 b ((pderiv x) f)) * √(mom p.2 b⁻¹ g)) + ↑(d.choose p.1) * (‖(pderiv x) F‖ * √(mom p.1 b f) * √(mom p.2 b⁻¹ ((pderiv x) g)))) ≤ √(↑d + 1) * (↑(d.choose p.1) * (‖F‖ * √(mom p.1 b f) * √(mom (p.2 + 1) b⁻¹ g)) + ↑(d.choose p.2) * (‖F‖ * √(mom (p.1 + 1) b f) * √(mom p.2 b⁻¹ g)))
    rw [← Nat.choose_symm_of_eq_add (HasAntidiagonal.mem_antidiagonal.1 hp).symm]
    --> ⊢ … ≤ √(↑d + 1) * (… + ↑(d.choose p.1) * …)
    simp only [sum_add_distrib, mul_right_comm _ √(mom p.1 b f), ← mul_sum, ← sum_mul]
    --> ⊢ ↑(d.choose p.1) * ((∑ i, ‖(pderiv i) F‖ * √(mom p.1 b ((pderiv i) f))) * √(mom p.2 b⁻¹ g)) + ↑(d.choose p.1) * ((∑ i, ‖(pderiv i) F‖ * √(mom p.2 b⁻¹ ((pderiv i) g))) * √(mom p.1 b f)) ≤ √(↑d + 1) * (↑(d.choose p.1) * (‖F‖ * √(mom (p.2 + 1) b⁻¹ g) * √(mom p.1 b f)) + …)
    grw [cs _ _ hb, cs _ _ (inv_pos.2 hb)]
    --> ⊢ ↑(d.choose p.1) * (√(↑d + 1) * ‖F‖ * √(mom (p.1 + 1) b f) * √(mom p.2 b⁻¹ g)) + ↑(d.choose p.1) * (√(↑d + 1) * ‖F‖ * √(mom (p.2 + 1) b⁻¹ g) * √(mom p.1 b f)) ≤ …
    linarith

lemma sum_mom_le {a b : ℝ} (ha : 0 < a) (hb : 0 < b) (s : Finset ℕ) :
    ∑ i ∈ s, a ^ i / i.factorial * mom i b f ≤ zn (a + b) f := by
  simp only [mom, ← form_wmul, ← form_wsum]
  --> ⊢ form (fun α => ∑ i ∈ s, a ^ i / ↑i.factorial * (↑((dg α).descFactorial i) * b ^ (dg α - i))) f f ≤ zn (a + b) f
  refine form_mono fun α _ => ?_
  --> α : σ →₀ ℕ;  x✝ : (co α) f ≠ 0
  --> ⊢ ∑ i ∈ s, a ^ i / ↑i.factorial * (↑((dg α).descFactorial i) * b ^ (dg α - i)) ≤ (a + b) ^ dg α
  rw [add_pow]
  --> ⊢ … ≤ ∑ m ∈ range (dg α + 1), a ^ m * b ^ (dg α - m) * ↑((dg α).choose m)
  refine le_trans (sum_le_sum fun i _ => le_of_eq ?_) (sum_le_hasSum s (fun _ _ => by positivity)
    (hasSum_sum_of_ne_finset_zero (L := .unconditional _) (by simp +contextual [Nat.choose_eq_zero_iff])))
  --> i : ℕ;  x✝ : i ∈ s  ⊢ … = a ^ i * b ^ (dg α - i) * ↑((dg α).choose i)
  simp [Nat.descFactorial_eq_factorial_mul_choose]; /-> ⊢ a ^ i / ↑i.factorial * (↑i.factorial * ↑((dg α).choose i) * b ^ (dg α - i)) = … -/ field

lemma tri {a b c : ℝ} (ha : 0 < a) (hb : 0 < b) (hc : 0 < c) (h : F ∈ Chaos d) :
    ⟪F, f * g⟫ ≤ √((a⁻¹ + c⁻¹) ^ d * ‖F‖ ^ 2 * (zn (a + b) f * zn (c + b⁻¹) g)) := by
  have m1 (i) := mom_nonneg f i hb.le
  --> m1 : ∀ (i : ℕ), 0 ≤ mom i b f
  have m2 (i) := mom_nonneg g i (inv_pos.2 hb).le
  --> m2 : ∀ (i : ℕ), 0 ≤ mom i b⁻¹ g
  have m3 := zn_nonneg g (z := c + b⁻¹) (by positivity)
  --> m3 : 0 ≤ zn (c + b⁻¹) g
  grw [(le_div_iff₀' (by positivity)).2 (tri_aux f g hb h), ← sum_mom_le f ha hb (range (d + 1))]
  --> ⊢ (∑ p ∈ HasAntidiagonal.antidiagonal d, ↑(d.choose p.1) * (‖F‖ * √(mom p.1 b f) * √(mom p.2 b⁻¹ g))) / √↑d.factorial ≤ √((a⁻¹ + c⁻¹) ^ d * ‖F‖ ^ 2 * ((∑ i ∈ range (d + 1), a ^ i / ↑i.factorial * mom i b f) * zn (c + b⁻¹) g))
  rw [Nat.sum_antidiagonal_eq_sum_range_succ_mk, add_pow, sum_mul _ _ (zn _ _), sum_mul _ _ (_ ^ 2), sum_div]
  --> ⊢ ∑ i ∈ range d.succ, ↑(d.choose (i, d - i).1) * (‖F‖ * √(mom (i, d - i).1 b f) * √(mom (i, d - i).2 b⁻¹ g)) / √↑d.factorial ≤ √((∑ i ∈ range (d + 1), a⁻¹ ^ i * c⁻¹ ^ (d - i) * ↑(d.choose i) * ‖F‖ ^ 2) * ∑ i ∈ range (d + 1), a ^ i / ↑i.factorial * mom i b f * zn (c + b⁻¹) g)
  refine le_sqrt_of_sq_le (sum_sq_le_sum_mul_sum_of_sq_le_mul _ (fun _ _ => by positivity)
    (fun i _ => by have := m1 i; positivity) fun i hi => ?_)
  --> i : ℕ;  hi : i ∈ range d.succ
  --> ⊢ (… / √↑d.factorial) ^ 2 ≤ … * (a ^ i / ↑i.factorial * mom i b f * zn (c + b⁻¹) g)
  have := m1 i
  --> this : 0 ≤ mom i b f
  grw [← sum_mom_le g hc (inv_pos.2 hb) {d - i}]
  --> ⊢ … ≤ … * (a ^ i / ↑i.factorial * mom i b f * ∑ i ∈ {d - i}, c ^ i / ↑i.factorial * mom i b⁻¹ g)
  simp [mul_pow, div_pow, m1, m2]
  --> ⊢ ↑(d.choose i) ^ 2 * (‖F‖ ^ 2 * mom i b f * mom (d - i) b⁻¹ g) / ↑d.factorial ≤ (a ^ i)⁻¹ * (c ^ (d - i))⁻¹ * ↑(d.choose i) * ‖F‖ ^ 2 * (a ^ i / ↑i.factorial * mom i b f * (c ^ (d - i) / ↑(d - i).factorial * mom (d - i) b⁻¹ g))
  have := Nat.choose_pos (mem_range_succ_iff.1 hi)
  --> this : 0 < d.choose i
  rw [← Nat.choose_mul_factorial_mul_factorial (mem_range_succ_iff.1 hi)]
  --> ⊢ … / ↑(d.choose i * i.factorial * (d - i).factorial) ≤ …
  push_cast; apply le_of_eq; /-> ⊢ … / (↑(d.choose i) * ↑i.factorial * ↑(d - i).factorial) = … -/ field

lemma zn_mul {a b c u : ℝ} (ha : 0 < a) (hb : 0 < b) (hc : 0 < c) (hu : (a + b) * u = 1) (h : F ∈ Chaos d) :
    zn u (F * g) ≤ (a⁻¹ + c⁻¹) ^ d * ‖F‖ ^ 2 * zn (c + b⁻¹) g := by
  have := tri (meh (fun _ => u) (F * g)) g ha hb hc h
  --> this : ⟪F, (meh fun x => u) (F * g) * g⟫ ≤ √((a⁻¹ + c⁻¹) ^ d * ‖F‖ ^ 2 * (zn (a + b) ((meh fun x => u) (F * g)) * zn (c + b⁻¹) g))
  have m1 := zn_nonneg g (z := c + b⁻¹) (by positivity)
  --> m1 : 0 ≤ zn (c + b⁻¹) g
  have m2 := zn_nonneg (F * g) (z := u) (by nlinarith)
  --> m2 : 0 ≤ zn u (F * g)
  rw [inner_Ex, mul_left_comm, ← inner_Ex, ← form_one, zn] at this
  --> this : form (fun x => 1) ((meh fun x => u) (F * g)) (F * g) ≤ √((a⁻¹ + c⁻¹) ^ d * ‖F‖ ^ 2 * (form (fun x => (a + b) ^ dg x) ((meh fun x => u) (F * g)) ((meh fun x => u) (F * g)) * zn (c + b⁻¹) g))
  simp only [form_meh, form_meh', mpow_const, ← mul_pow, hu, one_pow, one_mul] at this
  --> this : form (fun α => u ^ dg α) (F * g) (F * g) ≤ √((a⁻¹ + c⁻¹) ^ d * ‖F‖ ^ 2 * (form (fun α => u ^ dg α) (F * g) (F * g) * zn (c + b⁻¹) g))
  rw [← zn, le_sqrt m2 (by positivity)] at this
  --> this : zn u (F * g) ^ 2 ≤ (a⁻¹ + c⁻¹) ^ d * ‖F‖ ^ 2 * (zn u (F * g) * zn (c + b⁻¹) g)
  exact le_of_sq_le_mul (by positivity) (by linarith)

lemma chaos_mul {z : ℝ} (hz : 1 < z) (h : F ∈ Chaos d) :
    ‖F * g‖ ^ 2 ≤ ((z + 3) / (z - 1)) ^ d * ‖F‖ ^ 2 * zn z g := by
  have := sub_pos.2 hz
  --> this : 0 < z - 1
  rw [← zn_one]
  --> ⊢ zn 1 (F * g) ≤ ((z + 3) / (z - 1)) ^ d * ‖F‖ ^ 2 * zn z g
  convert! zn_mul g (a := (z - 1) / (z + 1)) (b := 2 / (z + 1)) (c := (z - 1) / 2) (u := 1)
    (by positivity) (by positivity) (by positivity) (by field) h using 3 <;> [congr 1; skip] <;> field

lemma chaos_mul_mul (h : F ∈ Chaos 4) : ‖F * (F * g)‖ ^ 2 ≤ 5 ^ 8 * (‖F‖ ^ 2) ^ 2 * zn 5 g := by
  grw [chaos_mul _ one_lt_two h, zn_mul g (a := 1 / 4) (b := 1 / 4) (by simp) (by simp) one_pos (by norm_num) h]
  --> ⊢ ((2 + 3) / (2 - 1)) ^ 4 * ‖F‖ ^ 2 * (((1 / 4)⁻¹ + 1⁻¹) ^ 4 * ‖F‖ ^ 2 * zn (1 + (1 / 4)⁻¹) g) ≤ 5 ^ 8 * (‖F‖ ^ 2) ^ 2 * zn 5 g
  norm_num; /-> ⊢ 625 * ‖F‖ ^ 2 * (625 * ‖F‖ ^ 2 * zn 5 g) ≤ 390625 * (‖F‖ ^ 2) ^ 2 * zn 5 g -/ linarith

end Phi
end
end

section -- P.Ring




noncomputable section
namespace Phi
set_option maxHeartbeats 300000
set_option autoImplicit false
open Finset Filter Topology Real
open Matrix MvPolynomial Kronecker RealInnerProductSpace
/-! Matrix product states on a ring, with tensors polynomial in the site variable and in the root of the spacing. -/
fins ι κ ι' κ'
abbrev Tp := P Bool
def eP : Tp := X false
def qP : Tp := X true
def dq : Derivation ℝ Tp Tp := pderiv true
def cq (t : Tp) : Tp := qP * t - dq t
@[simp] lemma dq_e : dq eP = 0 := by simp [dq, eP]
@[simp] lemma dq_q : dq qP = 1 := by simp [dq, qP]

def Jet (f : Tp) (a s t : ℝ) : Prop := ∃ u v, f = C a + eP * cq (C s + eP * u) + eP ^ 2 * (C t + eP * v)
def MJet (A : Matrix ι κ Tp) (M S T : Mat ι κ) : Prop := ∀ i j, Jet (A i j) (M i j) (S i j) (T i j)
def up (M : Mat ι κ) : Matrix ι κ Tp := M.map C
def Eqv (A : Matrix ι κ Tp) (M : Mat ι κ) : Prop := ∃ U : Matrix ι κ Tp, A = up M + eP • U

@[simp] lemma up_apply (M : Mat ι κ) (i j) : up M i j = C (M i j) := rfl
@[simp] lemma up_one : up (1 : Mat ι ι) = 1 := Matrix.map_one _ C_0 C_1
@[simp] lemma up_zero : up (0 : Mat ι κ) = 0 := by simp [up]
lemma up_mul (M : Mat ι κ) (S : Mat κ ι') : up (M * S) = up M * up S := Matrix.map_mul
lemma up_add (M S : Mat ι κ) : up (M + S) = up M + up S := by ext : 1; /-> i✝ : ι;  j✝ : κ  ⊢ up (M + S) i✝ j✝ = (up M + up S) i✝ j✝ -/ simp
lemma up_sub (M S : Mat ι κ) : up (M - S) = up M - up S := by ext : 1; /-> i✝ : ι;  j✝ : κ  ⊢ up (M - S) i✝ j✝ = (up M - up S) i✝ j✝ -/ simp

section
variable {f g : Tp} {a s t a' s' t' : ℝ}
lemma Jet.const (a) : Jet (C a) a 0 0 := ⟨0, 0, by simp [cq]⟩
lemma Jet.sq (a) : Jet (eP ^ 2 * C a) 0 0 a := ⟨0, 0, by simp [cq]⟩
lemma Jet.q : Jet (eP * qP) 0 1 0 := ⟨0, 0, by simp [cq]⟩
lemma Jet.add : Jet f a s t → Jet g a' s' t' → Jet (f + g) (a + a') (s + s') (t + t') :=
  fun ⟨u, v, h⟩ ⟨x, y, e⟩ => ⟨u + x, v + y, by simp [h, e, cq]; /-> ⊢ C a + eP * (qP * (C s + eP * u) - eP * dq u) + eP ^ 2 * (C t + eP * v) + (C a' + eP * (qP * (C s' + eP * x) - eP * dq x) + eP ^ 2 * (C t' + eP * y)) = C a + C a' + eP * (qP * (C s + C s' + eP * (u + x)) - eP * (dq u + dq x)) + eP ^ 2 * (C t + C t' + eP * (v + y)) -/ ring⟩
lemma Jet.sub : Jet f a s t → Jet g a' s' t' → Jet (f - g) (a - a') (s - s') (t - t') :=
  fun ⟨u, v, h⟩ ⟨x, y, e⟩ => ⟨u - x, v - y, by simp [h, e, cq]; /-> ⊢ C a + eP * (qP * (C s + eP * u) - eP * dq u) + eP ^ 2 * (C t + eP * v) - (C a' + eP * (qP * (C s' + eP * x) - eP * dq x) + eP ^ 2 * (C t' + eP * y)) = C a - C a' + eP * (qP * (C s - C s' + eP * (u - x)) - eP * (dq u - dq x)) + eP ^ 2 * (C t - C t' + eP * (v - y)) -/ ring⟩
lemma Jet.mul : Jet f a s t → Jet g a' s' t' → Jet (f * g) (a * a') (s * a' + a * s') (t * a' + a * t' + s * s') :=
  fun ⟨u, v, h⟩ ⟨x, y, e⟩ => let F := C t + cq u + eP * v; let G := C t' + cq x + eP * y
  ⟨C a * x + C a' * u + C s * C s' * qP, C a * y + C a' * v + qP * (C s * G + C s' * F) + eP * F * G, by simp [h, e, cq, F, G]; ring⟩
lemma Jet.sum {f : ι → Tp} {a s t : ι → ℝ} (h : ∀ i, Jet (f i) (a i) (s i) (t i)) : Jet (∑ i, f i) (∑ i, a i) (∑ i, s i) (∑ i, t i) := by
  induction (univ : Finset ι) using Finset.cons_induction with
  --> ⊢ Jet (∑ i ∈ ∅, f i) (∑ i ∈ ∅, a i) (∑ i ∈ ∅, s i) (∑ i ∈ ∅, t i)
  | empty => simpa using Jet.const 0
  --> i : ι;  s✝ : Finset ι;  h✝ : i ∉ s✝
  --> e : Jet (∑ i ∈ s✝, f i) (∑ i ∈ s✝, a i) (∑ i ∈ s✝, s i) (∑ i ∈ s✝, t i)
  --> ⊢ Jet (∑ i ∈ cons i s✝ h✝, f i) (∑ i ∈ cons i s✝ h✝, a i) (∑ i ∈ cons i s✝ h✝, s i) (∑ i ∈ cons i s✝ h✝, t i)
  | cons i _ _ e => simpa only [sum_cons] using (h i).add e

variable {A B : Matrix ι κ Tp} {M S T M' S' T' : Mat ι κ} (h : MJet A M S T)
lemma MJet.const (M : Mat ι κ) : MJet (up M) M 0 0 := fun _ _ => .const _
lemma Eqv.const (M : Mat ι κ) : Eqv (up M) M := ⟨0, by simp⟩
lemma Eqv.sq : Eqv A M → MJet (eP ^ 2 • A) 0 0 M := fun ⟨U, e⟩ i j => ⟨0, U i j, by simp [e, cq, mul_add]⟩
lemma Eqv.cre : Eqv A M → MJet (eP • A.map cq) 0 M 0 := fun ⟨U, e⟩ i j => ⟨U i j, 0, by simp [e]⟩
include h
lemma MJet.add (e : MJet B M' S' T') : MJet (A + B) (M + M') (S + S') (T + T') := fun i j => (h i j).add (e i j)
lemma MJet.sub (e : MJet B M' S' T') : MJet (A - B) (M - M') (S - S') (T - T') := fun i j => (h i j).sub (e i j)
lemma MJet.smul (e : Jet f a s t) : MJet (f • A) (a • M) (s • M + a • S) (t • M + a • T + s • S) := fun i j => e.mul (h i j)
lemma MJet.mul {B : Matrix κ ι' Tp} {M' S' T'} (e : MJet B M' S' T') : MJet (A * B) (M * M') (S * M' + M * S') (T * M' + M * T' + S * S') :=
  fun i j => by simpa [mul_apply, sum_add_distrib] using Jet.sum fun k => (h i k).mul (e k j)
lemma MJet.kron {B : Matrix ι' κ' Tp} {M' S' T'} (e : MJet B M' S' T') :
    MJet (A ⊗ₖ B) (M ⊗ₖ M') (S ⊗ₖ M' + M ⊗ₖ S') (T ⊗ₖ M' + M ⊗ₖ T' + S ⊗ₖ S') := fun _ _ => (h _ _).mul (e _ _)
lemma MJet.blocks {B : Matrix ι κ' Tp} {D : Matrix ι' κ' Tp} {U M' S' T'} (d : MJet B 0 0 U) (e : MJet D M' S' T') :
    MJet (fromBlocks A B 0 D) (fromBlocks M 0 0 M') (fromBlocks S 0 0 S') (fromBlocks T U 0 T') := by
  rintro (i | i) (j | j); /-> i : ι;  j : κ  ⊢ Jet (fromBlocks A B 0 D (Sum.inl i) (Sum.inl j)) (fromBlocks M 0 0 M' (Sum.inl i) (Sum.inl j)) (fromBlocks S 0 0 S' (Sum.inl i) (Sum.inl j)) (fromBlocks T U 0 T' (Sum.inl i) (Sum.inl j)) -/ exacts [h i j, d i j, by simpa using Jet.const 0, e i j]
lemma MJet.split : ∃ U V, Eqv U S ∧ Eqv V T ∧ A = up M + eP • U.map cq + eP ^ 2 • V := by
  choose u v e using h
  --> u v : ι → κ → Tp
  --> e : ∀ (i : ι) (j : κ), A i j = C (M i j) + eP * cq (C (S i j) + eP * u i j) + eP ^ 2 * (C (T i j) + eP * v i j)
  exact ⟨_, _, ⟨u, rfl⟩, ⟨v, rfl⟩, Matrix.ext e⟩
lemma MJet.eqv : Eqv A M := let ⟨U, V, _, _, e⟩ := h.split; ⟨U.map cq + eP • V, by rw [e]; /-> ⊢ up M + eP • U.map cq + eP ^ 2 • V = up M + eP • (U.map cq + eP • V) -/ module⟩
end

variable {n : ℕ} [NeZero n] (ε : ℝ) (x : ZMod n)

section
variable {M : Type} [Monoid M] (f : ZMod n → M)
def chn (x : ZMod n) : ℕ → M
  | 0 => 1
  | m + 1 => f (x - (m + 1)) * chn x m
lemma chn_add (j m) : chn f x (j + m) = chn f (x - j) m * chn f x j := by
  induction m <;> simp [chn, mul_assoc, sub_sub, add_assoc, *]
lemma chn_succ (m) : chn f (x + 1) (m + 1) = chn f x m * f x := by rw [add_comm m, chn_add]; /-> ⊢ chn f (x + 1 - ↑1) m * chn f (x + 1) 1 = chn f x m * f x -/ simp [chn]
end

def qq : P (ZMod n) := lin (Ha x)
def ev : Tp →ₐ[ℝ] P (ZMod n) := aeval fun b => if b then qq x else C ε
@[simp] lemma ev_e : ev ε x eP = C ε := by simp [ev, eP]
@[simp] lemma ev_q : ev ε x qP = qq x := by simp [ev, qP]
def ten (A : Matrix ι κ Tp) (x : ZMod n) := A.map (ev ε x)
def rng (A M : Matrix ι ι Tp) (x : ZMod n) := trace (chn (ten ε A) x (n - 1) * ten ε M x)

@[elab_as_elim] lemma tind {p : Tp → Prop} (C : ∀ c, p (C c)) (add : ∀ f g, p f → p g → p (f + g))
    (e : ∀ f, p f → p (eP * f)) (q : ∀ f, p f → p (dq f) → p (cq f)) (f) : p f :=
  pind C add (fun | false, f, a, _ => e f a | true, f, a, b => by simpa [cq, qP, dq] using add _ _ (q f a b) b) f

lemma der_ev (v t) : der v (ev ε x t) = (v ⬝ᵥ Ha x) • ev ε x (dq t) := by
  induction t using MvPolynomial.induction_on with
  --> a : ℝ  ⊢ (der v) ((ev ε x) (C a)) = (v ⬝ᵥ Ha x) • (ev ε x) (dq (C a))
  | C a => simp
  --> p q : MvPolynomial Bool ℝ;  a : (der v) ((ev ε x) p) = (v ⬝ᵥ Ha x) • (ev ε x) (dq p)
  --> b : (der v) ((ev ε x) q) = (v ⬝ᵥ Ha x) • (ev ε x) (dq q)
  --> ⊢ (der v) ((ev ε x) (p + q)) = (v ⬝ᵥ Ha x) • (ev ε x) (dq (p + q))
  | add p q a b => simp [a, b]
  --> p : MvPolynomial Bool ℝ;  j : Bool;  a : (der v) ((ev ε x) p) = (v ⬝ᵥ Ha x) • (ev ε x) (dq p)
  --> ⊢ (der v) ((ev ε x) (p * X j)) = (v ⬝ᵥ Ha x) • (ev ε x) (dq (p * X j))
  | mul_X p j a => cases j <;> simp [a] <;> simp [ev, dq, qq, der_lin, smul_eq_C_mul] <;> ring

lemma Ha_far {j : ℕ} (h : j + 1 < n) : Ha x ⬝ᵥ Ha (x - (j + 1)) = 0 := by
  rw [Ha_dot, if_neg]
  --> ⊢ ¬x = x - (↑j + 1)
  rw [eq_comm, sub_eq_self, ← Nat.cast_succ, ZMod.natCast_eq_zero_iff]
  --> ⊢ ¬n ∣ j.succ
  exact Nat.not_dvd_of_pos_of_lt j.succ_pos h

variable (A M S : Matrix ι ι Tp) (B M' : Matrix κ κ Tp)

lemma ten_mul (A : Matrix ι κ Tp) (B : Matrix κ ι' Tp) : ten ε (A * B) x = ten ε A x * ten ε B x := Matrix.map_mul
lemma ten_up (A : Mat ι κ) : ten ε (up A) x = A.map C := by ext : 1; /-> i✝ : ι;  j✝ : κ  ⊢ ten ε (up A) x i✝ j✝ = Matrix.map A (⇑C) i✝ j✝ -/ simp [ten]
@[simp] lemma ten_apply (A : Matrix ι κ Tp) (i j) : ten ε A x i j = ev ε x (A i j) := rfl

lemma der_chn {m} (h : m < n) (i j) : der (Ha x) (chn (ten ε A) x m i j) = 0 := by
  induction m generalizing i with
  --> h : 0 < n  ⊢ (der (Ha x)) (chn (ten ε A) x 0 i j) = 0
  | zero => simp [chn, one_apply, apply_ite]
  --> e : m < n → ∀ (i : ι), (der (Ha x)) (chn (ten ε A) x m i j) = 0;  h : m + 1 < n
  --> ⊢ (der (Ha x)) (chn (ten ε A) x (m + 1) i j) = 0
  | succ m e => simp [chn, mul_apply, e (by omega), der_ev, Ha_far x h]

lemma pred_lt : n - 1 < n := Nat.pred_lt (NeZero.ne n)
lemma rng_eq : rng ε A M x = ∑ i, ∑ j, chn (ten ε A) x (n - 1) i j * ev ε x (M j i) := rfl
@[simp] lemma rng_add : rng ε A (M + S) x = rng ε A M x + rng ε A S x := by simp [rng_eq, mul_add, sum_add_distrib]
@[simp] lemma rng_sub : rng ε A (M - S) x = rng ε A M x - rng ε A S x := by simp [rng_eq, mul_sub]
@[simp] lemma rng_smul (t : Tp) : rng ε A (t • M) x = ev ε x t * rng ε A M x := by simp [rng_eq, mul_sum, mul_left_comm]
lemma rng_dq : rng ε A (M.map dq) x = der (Ha x) (rng ε A M x) := by simp [rng_eq, der_chn ε x A pred_lt, der_ev, Ha_dot]
lemma mul_cq {f} (h : der (Ha x) f = 0) (t) : f * ev ε x (cq t) = cre (Ha x) (f * ev ε x t) := by
  simp [cq, cre_def, h, der_ev, Ha_dot, qq]; /-> ⊢ f * (lin (Ha x) * (ev ε x) t - (ev ε x) (dq t)) = lin (Ha x) * (f * (ev ε x) t) - f * (ev ε x) (dq t) -/ ring
lemma rng_cq : rng ε A (M.map cq) x = cre (Ha x) (rng ε A M x) := by simp [rng_eq, mul_cq, der_chn ε x A pred_lt]

lemma rng_hom {E : Mat κ ι} (h : B * up E = up E * A) (M : Matrix ι κ Tp) : rng ε B (up E * M) x = rng ε A (M * up E) x := by
  have e (m) : chn (ten ε B) x m * ten ε (up E) x = ten ε (up E) x * chn (ten ε A) x m := by
    induction m with
    --> ⊢ chn (ten ε B) x 0 * ten ε (up E) x = ten ε (up E) x * chn (ten ε A) x 0
    | zero => simp [chn]
    | succ m e =>
      --> e : chn (ten ε B) x m * ten ε (up E) x = ten ε (up E) x * chn (ten ε A) x m
      --> ⊢ chn (ten ε B) x (m + 1) * ten ε (up E) x = ten ε (up E) x * chn (ten ε A) x (m + 1)
      rw [chn, chn, Matrix.mul_assoc, e, ← Matrix.mul_assoc, ← Matrix.mul_assoc]
      --> ⊢ ten ε B (x - (↑m + 1)) * ten ε (up E) x * chn (ten ε A) x m = ten ε (up E) x * ten ε A (x - (↑m + 1)) * chn (ten ε A) x m
      have := ten_mul (n := n) ε (x - (m + 1)) B (up E)
      --> this : ten ε (B * up E) (x - (↑m + 1)) = ten ε B (x - (↑m + 1)) * ten ε (up E) (x - (↑m + 1))
      rw [h, ten_mul, ten_up] at this; /-> this : Matrix.map E ⇑C * ten ε A (x - (↑m + 1)) = ten ε B (x - (↑m + 1)) * Matrix.map E ⇑C -/ rw [ten_up, this]
  rw [rng, rng, ten_mul, ten_mul, ← Matrix.mul_assoc, e, ← trace_mul_cycle, Matrix.mul_assoc]

lemma rng_cyc (Y : Mat ι ι) : rng ε A (up Y * A) (x + 1) = rng ε A (A * up Y) x := by
  rw [rng, rng, ten_mul, ten_mul, ← mul_assoc, ← mul_assoc, ← chn_succ, trace_mul_cycle]
  --> ⊢ (ten ε A (x + 1) * chn (ten ε A) (x + 1) (n - 1) * ten ε (up Y) (x + 1)).trace = (chn (ten ε A) (x + 1) (n - 1 + 1) * ten ε (up Y) x).trace
  simp [chn, ten_up, NeZero.one_le]

lemma rng_mul : rng ε A M x * rng ε B M' x = rng ε (A ⊗ₖ B) (M ⊗ₖ M') x := by
  have e (A : Matrix ι ι Tp) (B : Matrix κ κ Tp) (x : ZMod n) : ten ε (A ⊗ₖ B) x = ten ε A x ⊗ₖ ten ε B x := by ext : 1; /-> i✝ j✝ : ι × κ  ⊢ ten ε … x i✝ j✝ = kroneckerMap (fun x1 x2 => x1 * x2) (ten ε A x) (ten ε B x) i✝ j✝ -/ simp
  rw [rng, rng, rng, ← trace_kronecker, mul_kronecker_mul, e]; congr 2
  --> ⊢ kroneckerMap (fun x1 x2 => x1 * x2) (chn (ten ε A) x (n - 1)) (chn (ten ε B) x (n - 1)) = chn (ten ε …) x (n - 1)
  induction n - 1 <;> simp [chn, mul_kronecker_mul, *]

lemma chn_blocks {R : Type} [CommRing R] (f : ZMod n → Matrix ι ι R) (g : ZMod n → Matrix ι κ R) (h : ZMod n → Matrix κ κ R) (m) :
    chn (fun y => fromBlocks (f y) (g y) 0 (h y)) x m = fromBlocks (chn f x m)
      (∑ j ∈ range m, chn f (x - (j + 1)) (m - (j + 1)) * g (x - (j + 1)) * chn h x j) 0 (chn h x m) := by
  induction m with
  --> ⊢ chn … x 0 = fromBlocks (chn f x 0) (∑ j ∈ range 0, chn f (x - (↑j + 1)) (0 - (j + 1)) * g (x - (↑j + 1)) * chn h x j) 0 (chn h x 0)
  | zero => simp [chn]
  | succ m e =>
    --> e : chn (fun y => fromBlocks (f y) (g y) 0 (h y)) x m = fromBlocks (chn f x m) (∑ j ∈ range m, chn f (x - (↑j + 1)) (m - (j + 1)) * g (x - (↑j + 1)) * chn h x j) 0 (chn h x m)
    --> ⊢ chn … x (m + 1) = fromBlocks (chn f x (m + 1)) (∑ j ∈ range (m + 1), chn f (x - (↑j + 1)) (m + 1 - (j + 1)) * g (x - (↑j + 1)) * chn h x j) 0 (chn h x (m + 1))
    simp [chn, e, fromBlocks_multiply, sum_range_succ, Matrix.mul_sum, ← Matrix.mul_assoc]
    --> ⊢ ∑ x_1 ∈ range m, f (x - (↑m + 1)) * chn f (x - (↑x_1 + 1)) (m - (x_1 + 1)) * g (x - (↑x_1 + 1)) * chn h x x_1 = ∑ x_1 ∈ range m, chn f (x - (↑x_1 + 1)) (m - x_1) * g (x - (↑x_1 + 1)) * chn h x x_1
    refine sum_congr rfl fun j e => ?_
    --> j : ℕ;  e : j ∈ range m
    --> ⊢ f (x - (↑m + 1)) * chn f (x - (↑j + 1)) (m - (j + 1)) * g (x - (↑j + 1)) * chn h x j = chn f (x - (↑j + 1)) (m - j) * g (x - (↑j + 1)) * chn h x j
    obtain ⟨k, rfl⟩ := Nat.exists_eq_add_of_lt (mem_range.1 e)
    --> k : ℕ
    --> e✝ : chn (fun y => fromBlocks (f y) (g y) 0 (h y)) x (j + k + 1) = fromBlocks (chn f x (j + k + 1)) (∑ j_1 ∈ range (j + k + 1), chn f (x - (↑j_1 + 1)) (j + k + 1 - (j_1 + 1)) * g (x - (↑j_1 + 1)) * chn h x j_1) 0 (chn h x (j + k + 1))
    --> e : j ∈ range (j + k + 1)
    --> ⊢ f (x - (↑(j + k + 1) + 1)) * chn f (x - (↑j + 1)) (j + k + 1 - (j + 1)) * g (x - (↑j + 1)) * chn h x j = chn f (x - (↑j + 1)) (j + k + 1 - j) * g (x - (↑j + 1)) * chn h x j
    rw [show j + k + 1 - j = k + 1 by omega, chn]; simp; /-> ⊢ f (x - (↑j + ↑k + 1 + 1)) * chn f (x - (↑j + 1)) k * g (x - (↑j + 1)) * chn h x j = f (x - (↑j + 1) - (↑k + 1)) * chn f (x - (↑j + 1)) k * g (x - (↑j + 1)) * chn h x j -/ ring_nf

lemma rng_filter {t : Tp} {l : ℝ} (h : ∀ y : ZMod n, ev ε y t = C l) :
    rng ε (fromBlocks A S 0 (t • A)) (fromBlocks 0 0 A 0) x = ∑ j ∈ range (n - 1), l ^ j • rng ε A S (x - ((j : ZMod n) + 1)) := by
  have e (m) : chn (ten ε (t • A)) x m = l ^ m • chn (ten ε A) x m := by
    have (y : ZMod n) : ten ε (t • A) y = l • ten ε A y := by ext : 1; /-> i✝ j✝ : ι  ⊢ ten ε (t • A) y i✝ j✝ = (l • ten ε A y) i✝ j✝ -/ simp [h, C_mul']
    induction m <;> simp [chn, smul_smul, pow_succ, *]
  have b (A B C D : Matrix ι ι Tp) : ten ε (fromBlocks A B C D) = fun x : ZMod n => fromBlocks (ten ε A x) (ten ε B x) (ten ε C x) (ten ε D x) :=
    _root_.funext fun _ => fromBlocks_map ..
  have z (x : ZMod n) : ten ε (0 : Matrix ι ι Tp) x = 0 := by simp [ten]
  have c (A B : Matrix ι ι (P (ZMod n))) : trace (fromBlocks A 0 B 0) = trace A := by simp [trace]
  simp [rng, b, z, chn_blocks, fromBlocks_multiply, c, e, sum_mul]
  --> ⊢ ∑ x_1 ∈ range (n - 1), l ^ x_1 • (chn (ten ε A) (x - (↑x_1 + 1)) (n - 1 - (x_1 + 1)) * ten ε S (x - (↑x_1 + 1)) * chn (ten ε A) x x_1 * ten ε A x).trace = ∑ j ∈ range (n - 1), l ^ j • (chn (ten ε A) (x - (↑j + 1)) (n - 1) * ten ε S (x - (↑j + 1))).trace
  refine sum_congr rfl fun j e => congrArg _ ?_
  --> j : ℕ;  e : j ∈ range (n - 1)
  --> ⊢ (chn (ten ε A) (x - (↑j + 1)) (n - 1 - (j + 1)) * ten ε S (x - (↑j + 1)) * chn (ten ε A) x j * ten ε A x).trace = …
  obtain ⟨k, e⟩ := Nat.exists_eq_add_of_le' (mem_range.1 e)
  --> k : ℕ;  e : n - 1 = k + j.succ
  rw [mul_assoc, trace_mul_cycle, ← chn_succ, e, chn_add _ _ k, Nat.add_sub_cancel, show x - (j + 1) - k = x + 1 from ?_]
  --> ⊢ x - (↑j + 1) - ↑k = x + 1
  have := congrArg (Nat.cast (R := ZMod n)) e
  --> this : ↑(n - 1) = ↑(k + j.succ)
  simp [NeZero.one_le] at this; /-> this : -1 = ↑k + (↑j + 1) -/ linear_combination this

lemma rng_fac {R : Type} [CommRing R] [Algebra ℝ R] (F : P (ZMod n) →ₗ[ℝ] R) (g : ZMod n → Tp → R) (h1 : F 1 = 1)
    (h : ∀ x f t, der (Ha x) f = 0 → F (f * ev ε x t) = F f * g x t) :
    F (rng ε A M x) = trace (chn (fun y => A.map (g y)) x (n - 1) * M.map (g x)) := by
  suffices ∀ m < n, ∀ i j, F (chn (ten ε A) x m i j) = chn (fun y => A.map (g y)) x m i j by
    --> this : ∀ m < n, ∀ (i j : ι), F (chn (ten ε A) x m i j) = chn (fun y => A.map (g y)) x m i j
    simp [rng_eq, h, der_chn ε x A pred_lt, this _ pred_lt, trace, mul_apply]
  intro m
  --> m : ℕ  ⊢ m < n → ∀ (i j : ι), F (chn (ten ε A) x m i j) = chn (fun y => A.map (g y)) x m i j
  induction m generalizing x with
  --> ⊢ 0 < n → ∀ (i j : ι), F (chn (ten ε A) x 0 i j) = chn (fun y => A.map (g y)) x 0 i j
  | zero => simp [chn, one_apply, apply_ite F, h1]
  | succ m e =>
    --> e : ∀ (x : ZMod n), m < n → ∀ (i j : ι), F (chn (ten ε A) x m i j) = chn (fun y => A.map (g y)) x m i j
    --> ⊢ m + 1 < n → ∀ (i j : ι), F (chn (ten ε A) x (m + 1) i j) = chn (fun y => A.map (g y)) x (m + 1) i j
    intro l
    --> l : m + 1 < n
    rw [← sub_add_cancel x 1, chn_succ, chn_succ]
    --> ⊢ ∀ (i j : ι), F ((chn (ten ε A) (x - 1) m * ten ε A (x - 1)) i j) = (chn (fun y => A.map (g y)) (x - 1) m * A.map (g (x - 1))) i j
    simp [mul_apply, h, der_chn, e, show m < n by omega]

def Ee (t : Tp) : ℝ := Ex (ev ε (0 : ZMod 1) t)
lemma Ee_simp (t u c) : Ee ε (C c) = c ∧ Ee ε (t + u) = Ee ε t + Ee ε u ∧ Ee ε (eP * t) = ε * Ee ε t ∧ Ee ε (cq t) = 0 := by
  simp [Ee, C_mul']; rw [← one_mul (ev _ _ _), mul_cq, Ex_cre]; /-> ⊢ (der (Ha 0)) 1 = 0 -/ simp
@[simp] lemma Ee_C (c) : Ee ε (C c) = c := (Ee_simp ε 0 0 c).1
@[simp] lemma Ee_add (t u) : Ee ε (t + u) = Ee ε t + Ee ε u := (Ee_simp ε t u 0).2.1
@[simp] lemma Ee_e (t) : Ee ε (eP * t) = ε * Ee ε t ∧ Ee ε (cq t) = 0 := (Ee_simp ε t 0 0).2.2

lemma Ex_rng : Ex (rng ε A M x) = trace (A.map (Ee ε) ^ (n - 1) * M.map (Ee ε)) := by
  rw [rng_fac ε x A M Ex (fun _ => Ee ε) Ex_one]
  --> ⊢ (chn (fun y => A.map (Ee ε)) x (n - 1) * M.map (Ee ε)).trace = (A.map (Ee ε) ^ (n - 1) * M.map (Ee ε)).trace
  · congr 2; /-> ⊢ chn (fun y => A.map (Ee ε)) x (n - 1) = A.map (Ee ε) ^ (n - 1) -/ induction n - 1 <;> simp [chn, pow_succ', *]
  --> ⊢ ∀ (x : ZMod n) (f : P (ZMod n)) (t : Tp), (der (Ha x)) f = 0 → Ex (f * (ev ε x) t) = Ex f * Ee ε t
  intro x f t h
  --> f : P (ZMod n);  t : Tp;  h : (der (Ha x)) f = 0
  induction t using tind <;> simp [mul_add, mul_cq, Ex_cre, C_mul', mul_comm f (C _), *] <;> ring

def mq (w : ℝ) : Tp →ₗ[ℝ] Tp := meh fun b => if b then w else 1
lemma mq_e (w t) : mq w (eP * t) = eP * mq w t ∧ mq w (cq t) = w • cq (mq w t) := by
  simp [mq, meh, cq, eP, qP, dq, Gam_X, pd_Gam]; module

lemma meh_rng (w) : meh (fun _ => w) (rng ε A M x) = rng ε (A.map (mq w)) (M.map (mq w)) x := by
  obtain ⟨F, e, a, b, d⟩ : ∃ F : P (ZMod n) →ₗ[ℝ] P (ZMod n), meh (fun _ => w) = F ∧ F 1 = 1 ∧ (∀ v f, F (cre v f) = w • cre v (F f)) ∧ ∀ v f, der v (F f) = w • F (der v f) :=
    ⟨_, rfl, by rw [meh, Gam_one], fun _ _ => meh_cre .., fun _ _ => der_meh ..⟩
  --> F : P (ZMod n) →ₗ[ℝ] P (ZMod n);  e : (meh fun x => w) = F;  a : F 1 = 1
  --> b : ∀ (v : ZMod n → ℝ) (f : P (ZMod n)), F ((cre v) f) = w • (cre v) (F f)
  --> d : ∀ (v : ZMod n → ℝ) (f : P (ZMod n)), (der v) (F f) = w • F ((der v) f)
  have k := mq_e w
  --> k : ∀ (t : Tp), (mq w) (eP * t) = eP * (mq w) t ∧ (mq w) (cq t) = w • cq ((mq w) t)
  have c (c) : mq w (C c) = C c := by rw [mq, meh, Gam_C]
  rw [e]; clear e; generalize mq w = G at *
  --> G : Tp →ₗ[ℝ] Tp;  k : ∀ (t : Tp), G (eP * t) = eP * G t ∧ G (cq t) = w • cq (G t)
  --> c : ∀ (c : ℝ), G (C c) = C c  ⊢ F (rng ε A M x) = rng ε (A.map ⇑G) (M.map ⇑G) x
  rw [rng.eq_1 ε (A.map G)]; unfold ten; simp only [Matrix.map_map, Function.comp_def]
  --> ⊢ F (rng ε A M x) = (chn (fun x => A.map fun x_1 => (ev ε x) (G x_1)) x (n - 1) * M.map fun x_1 => (ev ε x) (G x_1)).trace
  refine rng_fac ε x A M _ (fun x t => ev ε x (G t)) a fun x f t h => ?_
  --> f : P (ZMod n);  t : Tp;  h : (der (Ha x)) f = 0  ⊢ F (f * (ev ε x) t) = F f * (ev ε x) (G t)
  induction t using tind
  --> ⊢ F (f * (ev ε x) (C c✝)) = F f * (ev ε x) (G (C c✝))
  · rw [c]; /-> ⊢ F (f * (ev ε x) (C c✝)) = F f * (ev ε x) (C c✝) -/ simp [mul_comm _ (C _), C_mul']
  --> a✝¹ : F (f * (ev ε x) f✝) = F f * (ev ε x) (G f✝);  a✝ : F (f * (ev ε x) g✝) = F f * (ev ε x) (G g✝)
  --> ⊢ F (f * (ev ε x) (f✝ + g✝)) = F f * (ev ε x) (G (f✝ + g✝))
  all_goals simp [mul_add, mul_cq, mq_e, C_mul', *]

variable {A M B M'} {L : ℕ} [NeZero L] {s : Sys ι} {t : Sys κ}

lemma Eqv.lim {S} : Eqv M S → Tendsto (fun N => M.map (Ee (ee N))) atTop (𝓝 S) := fun ⟨U, e⟩ =>
  tendsto_pi_nhds.2 fun i => tendsto_pi_nhds.2 fun j => by
    --> ⊢ Tendsto (fun i_1 => M.map (Ee (ee i_1)) i j) atTop (𝓝 (S i j))
    have : Continuous (Ee · (U i j)) := by induction U i j using tind <;> simp <;> fun_prop
    simpa [e] using (ee_lim.mul ((this.tendsto _).comp ee_lim)).const_add (S i j)

lemma pred_lim : Tendsto (fun N => (nn L N - 1 : ℕ) * aa N) atTop (𝓝 L) := by
  simpa [NeZero.one_le, mul_comm _ (aa _), mul_sub, aa_nn] using aa_lim.const_sub (L : ℝ)

open Matrix.Norms.L2Operator in
theorem inner_lim {S S'} (a : MJet A 1 s.R s.Q) (b : MJet B 1 t.R t.Q) (c : Eqv M S) (d : Eqv M' S') :
    ∃ g, Tendsto g atTop (𝓝 (Rg s t L S S')) ∧ ∀ N (x : ZMod (nn L N)), ⟪rng (ee N) A M x, rng (ee N) B M' x⟫ = g N := by
  obtain ⟨U, V, -, v, e⟩ := (a.kron b).split
  --> U V : Matrix (ι × κ) (ι × κ) Tp
  --> v : Eqv V (kroneckerMap (fun x1 x2 => x1 * x2) s.Q 1 + kroneckerMap (fun x1 x2 => x1 * x2) 1 t.Q + kroneckerMap (fun x1 x2 => x1 * x2) s.R t.R)
  --> e : kroneckerMap (fun x1 x2 => x1 * x2) A B = up (kroneckerMap (fun x1 x2 => x1 * x2) 1 1) + eP • U.map cq + eP ^ 2 • V
  have : Eqv (M ⊗ₖ M') (S ⊗ₖ S') := let ⟨U, c⟩ := c; let ⟨V, d⟩ := d; ⟨U ⊗ₖ M' + up S ⊗ₖ V, by ext : 1; simp [c, d]; ring⟩
  refine ⟨_, (continuous_id.matrix_trace.tendsto _).comp ((pow_lim v.lim aa_lim pred_lim).mul this.lim), fun N x => ?_⟩
  --> N : ℕ;  x : ZMod (nn L N)
  --> ⊢ … = ((fun x => (id x).trace) ∘ fun x => (1 + aa x • V.map (Ee (ee x))) ^ (nn L x - 1) * (kroneckerMap (fun x1 x2 => x1 * x2) M M').map (Ee (ee x))) N
  rw [inner_Ex, rng_mul, Ex_rng, e]; refine congrArg (fun A : Mat _ _ => trace (A ^ _ * _)) ?_; ext
  --> i✝ j✝ : ι × κ
  --> ⊢ (up (kroneckerMap (fun x1 x2 => x1 * x2) 1 1) + eP • U.map cq + eP ^ 2 • V).map (Ee (ee N)) i✝ j✝ = (1 + aa N • V.map (Ee (ee N))) i✝ j✝
  simp [sq, mul_assoc, ← ee_sq, -up_one]

end Phi
end
end

section -- P.Kernel


noncomputable section
namespace Phi
set_option maxHeartbeats 300000
set_option autoImplicit false
open Finset Filter Topology Real
open MeasureTheory RealInnerProductSpace
/-! A nonnegative symmetric Hilbert-Schmidt kernel: its norm and its cyclic integrals. -/
lemma le_of_pow_le {x y C : ℝ} (hy : 0 < y) (h : ∀ j : ℕ, x ^ (j + 1) ≤ C * y ^ (j + 1)) : x ≤ y := by
  by_contra! e
  --> e : y < x  ⊢ False
  obtain ⟨j, hj⟩ := (((tendsto_pow_atTop_atTop_of_one_lt ((one_lt_div hy).2 e)).comp
    (tendsto_add_atTop_nat 1)).eventually_gt_atTop C).exists
  --> j : ℕ;  hj : C < ((fun n => (x / y) ^ n) ∘ fun a => a + 1) j
  rw [Function.comp, div_pow, lt_div_iff₀ (by positivity)] at hj
  --> hj : C * y ^ (j + 1) < x ^ (j + 1)
  exact (h j).not_gt hj

lemma norm_pow_sa {A : Type} [NormedRing A] [StarRing A] [CStarRing A] {T : A} (h : IsSelfAdjoint T) (j : ℕ) :
    ‖T‖ ^ (j + 1) ≤ ‖T ^ (j + 1)‖ := by
  obtain e | e := (norm_nonneg T).eq_or_lt'
  --> e : ‖T‖ = 0
  · simp [e]
  --> e : 0 < ‖T‖
  obtain ⟨k, hk⟩ := Nat.exists_eq_add_of_lt (j + 1).lt_two_pow_self
  --> k : ℕ;  hk : 2 ^ (j + 1) = j + 1 + k + 1
  refine le_of_mul_le_mul_right ?_ (pow_pos e (k + 1))
  --> ⊢ ‖T‖ ^ (j + 1) * ‖T‖ ^ (k + 1) ≤ ‖T ^ (j + 1)‖ * ‖T‖ ^ (k + 1)
  grw [← pow_add, ← add_assoc, ← hk, ← h.norm_pow_two_pow, hk, add_assoc, pow_add, norm_mul_le,
    norm_pow_le' T k.succ_pos]

section
variable {X : Type} [MeasureSpace X] [SigmaFinite (volume : Measure X)]

lemma lintegral_cons {j : ℕ} {f : (Fin (j + 1) → X) → ENNReal} (h : Measurable f) :
    ∫⁻ φ, f φ = ∫⁻ x, ∫⁻ ψ : Fin j → X, f (Fin.cons x ψ) := by
  rw [← (volume_preserving_piFinSuccAbove (fun _ => X) 0).symm.lintegral_comp h, Measure.volume_eq_prod,
    lintegral_prod _ (by fun_prop)]
  --> ⊢ ∫⁻ (x : X) (y : Fin j → X), f ((MeasurableEquiv.piFinSuccAbove (fun x => X) 0).symm (x, y)) = …
  simp [Fin.consEquiv]

def pth (W : X → X → ENNReal) (j : ℕ) (x y : X) : ENNReal :=
  ∫⁻ ψ : Fin j → X, ∏ i, W (Fin.cons (α := fun _ => X) x ψ i) (Fin.snoc (α := fun _ => X) ψ y i)

lemma pth_succ {W : X → X → ENNReal} (h : Measurable ↿W) (j x y) :
    pth W (j + 1) x y = ∫⁻ z, W x z * pth W j z y := by
  have m (j x) : Measurable fun ψ : Fin j → X =>
      ∏ i, W (Fin.cons (α := fun _ => X) x ψ i) (Fin.snoc (α := fun _ => X) ψ y i) := by
    refine Finset.measurable_prod _ fun i _ => h.comp (Measurable.prodMk
      (f := fun ψ => Fin.cons (α := fun _ => X) x ψ i) (g := fun ψ => Fin.snoc (α := fun _ => X) ψ y i) ?_ ?_)
    --> i : Fin (j + 1);  x✝ : i ∈ univ  ⊢ Measurable fun ψ => Fin.cons x ψ i
    · cases i using Fin.cases <;> simp [measurable_pi_apply]
    --> i : Fin (j + 1);  x✝ : i ∈ univ  ⊢ Measurable fun ψ => Fin.snoc ψ y i
    · cases i using Fin.lastCases <;> simp [measurable_pi_apply]
  rw [pth, lintegral_cons (m ..)]
  --> ⊢ ∫⁻ (x_1 : X) (ψ : Fin j → X), ∏ i, W (Fin.cons x (Fin.cons x_1 ψ) i) (Fin.snoc (Fin.cons x_1 ψ) y i) = ∫⁻ (z : X), W x z * pth W j z y
  congr! 2 with z
  --> z : X
  --> ⊢ ∫⁻ (ψ : Fin j → X), ∏ i, W (Fin.cons x (Fin.cons z ψ) i) (Fin.snoc (Fin.cons z ψ) y i) = W x z * pth W j z y
  rw [pth, ← lintegral_const_mul _ (m ..)]
  --> ⊢ … = ∫⁻ (a : Fin j → X), W x z * ∏ i, W (Fin.cons z a i) (Fin.snoc a y i) ∂volume
  simp [Fin.prod_univ_succ (n := j + 1), ← Fin.cons_snoc_eq_snoc_cons]
end

variable {σ : Type} [Fintype σ]

abbrev L2 (σ : Type) [Fintype σ] : Type := Lp ℝ 2 (gam (σ := σ))

lemma L2_inner {f g : L2 σ} {u v} (hf : f =ᵐ[gam] u) (hg : g =ᵐ[gam] v) : ⟪f, g⟫ = ∫ x, u x * v x ∂gam :=
  integral_congr_ae (by filter_upwards [hf, hg] with x a b; /-> x : σ → ℝ;  a : ↑↑f x = u x;  b : ↑↑g x = v x  ⊢ ⟪↑↑f x, ↑↑g x⟫ = u x * v x -/ simp [a, b, mul_comm])

lemma L2_norm {f : L2 σ} {u} (hf : f =ᵐ[gam] u) : ‖f‖ ^ 2 = ∫ x, u x ^ 2 ∂gam := by
  simpa [sq] using L2_inner hf hf

def cyc (K : (σ → ℝ) → (σ → ℝ) → ℝ) (M : ℕ) [NeZero M] : ℝ :=
  ∫ φ : ZMod M → σ → ℝ, ∏ t, rho (φ t) * K (φ t) (φ (t + 1))

structure Ker (K : (σ → ℝ) → (σ → ℝ) → ℝ) : Prop where
  meas : Measurable ↿K
  pos : ∀ x y, 0 ≤ K x y
  symm : ∀ x y, K x y = K y x
  row : ∀ x, MemLp (K x) 2 gam
  hs : Integrable (fun x => ∫ y, K x y ^ 2 ∂gam) gam

namespace Ker
variable {K : (σ → ℝ) → (σ → ℝ) → ℝ} (h : Ker K) (f g : L2 σ)

def k (x : σ → ℝ) : L2 σ := (h.row x).toLp
lemma k_ae (x) : h.k x =ᵐ[gam] K x := MemLp.coeFn_toLp _
lemma k_inner (x) : ⟪h.k x, f⟫ = ∫ y, K x y * f y ∂gam := L2_inner (h.k_ae x) .rfl
lemma k_int : Integrable (fun x => ‖h.k x‖ ^ 2) gam := by simpa only [L2_norm (h.k_ae _)] using h.hs

lemma inner_sq : ⟪f, g⟫ ^ 2 ≤ ‖f‖ ^ 2 * ‖g‖ ^ 2 := by grw [← sq_abs, abs_real_inner_le_norm, mul_pow]

lemma meas_int {Y : Type} [MeasurableSpace Y] {F : Y → (σ → ℝ) → ℝ} (h : Measurable fun p : _ × _ => F p.1 p.2) :
    Measurable fun x => ∫ y, F x y ∂gam := h.stronglyMeasurable.integral_prod_right'.measurable

lemma app_mem : MemLp (⟪h.k ·, f⟫) 2 gam := by
  have m : Measurable (⟪h.k ·, f⟫) := by
    simp only [k_inner]; /-> ⊢ Measurable fun x => ∫ (y : σ → ℝ), K x y * ↑↑f y ∂gam -/ exact meas_int (h.meas.mul ((Lp.stronglyMeasurable f).measurable.comp measurable_snd))
  exact (memLp_two_iff_integrable_sq m.aestronglyMeasurable).2 ((h.k_int.mul_const (‖f‖ ^ 2)).mono'
    (m.pow_const 2).aestronglyMeasurable (by simp [inner_sq]))

def T : L2 σ →L[ℝ] L2 σ := LinearMap.mkContinuous
  { toFun f := (h.app_mem f).toLp
    map_add' f g := by simp only [inner_add_right]; /-> ⊢ MemLp.toLp (fun x => ⟪h.k x, f⟫ + ⟪h.k x, g⟫) ⋯ = MemLp.toLp (fun x => ⟪h.k x, f⟫) ⋯ + MemLp.toLp (fun x => ⟪h.k x, g⟫) ⋯ -/ rfl
    map_smul' c f := by simp only [real_inner_smul_right]; rfl }
  √(∫ x, ‖h.k x‖ ^ 2 ∂gam) fun f => by
    --> ⊢ ‖{ toFun := fun f => MemLp.toLp (fun x => ⟪h.k x, f⟫) ⋯, map_add' := ⋯, map_smul' := ⋯ } f‖ ≤ √(∫ (x : σ → ℝ), ‖h.k x‖ ^ 2 ∂gam) * ‖f‖
    refine le_of_sq_le_sq ((L2_norm (h.app_mem f).coeFn_toLp).trans_le ?_) (by positivity)
    --> ⊢ ∫ (x : σ → ℝ), ⟪h.k x, f⟫ ^ 2 ∂gam ≤ (√(∫ (x : σ → ℝ), ‖h.k x‖ ^ 2 ∂gam) * ‖f‖) ^ 2
    rw [mul_pow, sq_sqrt (by positivity), ← integral_mul_const]
    --> ⊢ ∫ (x : σ → ℝ), ⟪h.k x, f⟫ ^ 2 ∂gam ≤ ∫ (a : σ → ℝ), ‖h.k a‖ ^ 2 * ‖f‖ ^ 2 ∂gam
    exact integral_mono (h.app_mem f).integrable_sq (h.k_int.mul_const _) fun _ => inner_sq ..

lemma T_ae : h.T f =ᵐ[gam] (⟪h.k ·, f⟫) := (h.app_mem f).coeFn_toLp
attribute [irreducible] T k

lemma T_symm : ⟪h.T f, g⟫ = ⟪f, h.T g⟫ := by
  rw [L2_inner (h.T_ae f) .rfl, L2_inner .rfl (h.T_ae g)]
  --> ⊢ ∫ (x : σ → ℝ), ⟪h.k x, f⟫ * ↑↑g x ∂gam = ∫ (x : σ → ℝ), ↑↑f x * ⟪h.k x, g⟫ ∂gam
  simp only [k_inner, ← integral_mul_const, ← integral_const_mul]
  --> ⊢ ∫ (x : σ → ℝ), ∫ (a : σ → ℝ), K x a * ↑↑f a * ↑↑g x ∂gam ∂gam = ∫ (x : σ → ℝ), ∫ (a : σ → ℝ), ↑↑f x * (K x a * ↑↑g a) ∂gam ∂gam
  have m := h.meas
  --> m : Measurable ↿K
  have mf := (Lp.stronglyMeasurable f).measurable
  --> mf : Measurable ↑↑f
  have mg := (Lp.stronglyMeasurable g).measurable
  --> mg : Measurable ↑↑g
  have a : Integrable (fun p : _ × _ => K p.1 p.2 ^ 2) (gam.prod gam) :=
    (integrable_prod_iff (m.pow_const 2).aestronglyMeasurable).2
      ⟨.of_forall fun x => (h.row x).integrable_sq, by simp; /-> ⊢ Integrable (fun x => ∫ (y : σ → ℝ), ↿K (x, y) ^ 2 ∂gam) gam -/ exact h.hs⟩
  --> a : Integrable (fun p => K p.1 p.2 ^ 2) (gam.prod gam)
  rw [integral_integral_swap]
  --> ⊢ ∫ (y : σ → ℝ), ∫ (x : σ → ℝ), K x y * ↑↑f y * ↑↑g x ∂gam ∂gam = …
  · congr! 4; rw [h.symm]; /-> x✝¹ x✝ : σ → ℝ  ⊢ K x✝¹ x✝ * ↑↑f x✝¹ * ↑↑g x✝ = ↑↑f x✝¹ * (K x✝¹ x✝ * ↑↑g x✝) -/ ring
  --> ⊢ Integrable (Function.uncurry fun x a => K x a * ↑↑f a * ↑↑g x) (gam.prod gam)
  refine (a.add ((Lp.memLp g).integrable_sq.mul_prod (Lp.memLp f).integrable_sq)).mono'
    (Measurable.aestronglyMeasurable (by fun_prop)) (.of_forall fun ⟨x, y⟩ => abs_le.2 ?_)
  --> x✝ : (σ → ℝ) × (σ → ℝ);  x y : σ → ℝ
  --> ⊢ -((fun p => K p.1 p.2 ^ 2) + fun z => ↑↑g z.1 ^ 2 * ↑↑f z.2 ^ 2) (x, y) ≤ Function.uncurry (fun x a => K x a * ↑↑f a * ↑↑g x) (x, y) ∧ Function.uncurry (fun x a => K x a * ↑↑f a * ↑↑g x) (x, y) ≤ ((fun p => K p.1 p.2 ^ 2) + fun z => ↑↑g z.1 ^ 2 * ↑↑f z.2 ^ 2) (x, y)
  constructor <;> dsimp <;> nlinarith [sq_nonneg (K x y + g x * f y), sq_nonneg (K x y - g x * f y)]

lemma T_sa : IsSelfAdjoint h.T := ContinuousLinearMap.isSelfAdjoint_iff_isSymmetric.2 h.T_symm
lemma pow_symm (j : ℕ) : ⟪(h.T ^ j) f, g⟫ = ⟪f, (h.T ^ j) g⟫ := (h.T_sa.pow j).isSymmetric f g

def it (K : (σ → ℝ) → (σ → ℝ) → ℝ) : ℕ → (σ → ℝ) → (σ → ℝ) → ℝ
  | 0 => K
  | j + 1 => fun x y => ∫ z, K x z * it K j z y ∂gam

lemma it_ae (j y) : (h.T ^ j) (h.k y) =ᵐ[gam] (it K j · y) := by
  induction j with
  --> ⊢ ↑↑((h.T ^ 0) (h.k y)) =ᵐ[gam] fun x => it K 0 x y
  | zero => simpa [it, h.symm _ y] using h.k_ae y
  --> e : ↑↑((h.T ^ j) (h.k y)) =ᵐ[gam] fun x => it K j x y
  --> ⊢ ↑↑((h.T ^ (j + 1)) (h.k y)) =ᵐ[gam] fun x => it K (j + 1) x y
  | succ j e => rw [pow_succ']; /-> ⊢ ↑↑((h.T * h.T ^ j) (h.k y)) =ᵐ[gam] fun x => it K (j + 1) x y -/ exact (h.T_ae _).trans (.of_forall fun x => L2_inner (h.k_ae x) e)

lemma it_eq (j x y) : it K (j + 1) x y = ⟪h.k x, (h.T ^ j) (h.k y)⟫ := (L2_inner (h.k_ae x) (h.it_ae j y)).symm

include h

lemma it_meas (j) : Measurable ↿(it K j) := by
  have m := h.meas
  --> m : Measurable ↿K
  induction j with
  --> ⊢ Measurable ↿(it K 0)
  | zero => exact m
  --> e : Measurable ↿(it K j)  ⊢ Measurable ↿(it K (j + 1))
  | succ j e => exact meas_int (by fun_prop)

lemma it_pos (j x y) : 0 ≤ it K j x y := by
  induction j generalizing x with
  --> ⊢ 0 ≤ it K 0 x y
  | zero => exact h.pos ..
  --> e : ∀ (x : σ → ℝ), 0 ≤ it K j x y  ⊢ 0 ≤ it K (j + 1) x y
  | succ j e => exact integral_nonneg fun _ => mul_nonneg (h.pos ..) (e _)

lemma it_int (j) : Integrable (fun x => it K (j + 1) x x) gam := by
  have := h.it_meas (j + 1)
  --> this : Measurable ↿(it K (j + 1))
  refine (h.k_int.const_mul ‖h.T ^ j‖).mono' (Measurable.aestronglyMeasurable (by fun_prop)) (.of_forall fun x => ?_)
  --> x : σ → ℝ  ⊢ ‖it K (j + 1) x x‖ ≤ ‖h.T ^ j‖ * ‖h.k x‖ ^ 2
  grw [h.it_eq, norm_inner_le_norm, (h.T ^ j).le_opNorm]; /-> ⊢ ‖h.k x‖ * (‖h.T ^ j‖ * ‖h.k x‖) ≤ ‖h.T ^ j‖ * ‖h.k x‖ ^ 2 -/ linarith

lemma cyc_eq (j) : cyc K (j + 2) = ∫ x, it K (j + 1) x x ∂gam := by
  have m := h.meas
  --> m : Measurable ↿K
  have p (x y) := mul_nonneg (rho_pos x).le (h.pos x y)
  --> p : ∀ (x y : σ → ℝ), 0 ≤ rho x * K x y
  have e (j x y) : pth (fun x y => .ofReal (rho x * K x y)) j x y = .ofReal (rho x * it K j x y) := by
    induction j generalizing x with
    --> ⊢ pth (fun x y => ENNReal.ofReal (rho x * K x y)) 0 x y = ENNReal.ofReal (rho x * it K 0 x y)
    | zero => simp [pth, it, Fin.snoc, volume_pi]
    | succ j e =>
      --> e : ∀ (x : σ → ℝ), pth (fun x y => ENNReal.ofReal (rho x * K x y)) j x y = ENNReal.ofReal (rho x * it K j x y)
      --> ⊢ pth (fun x y => ENNReal.ofReal (rho x * K x y)) (j + 1) x y = ENNReal.ofReal (rho x * it K (j + 1) x y)
      rw [pth_succ (by fun_prop), it, ← integral_const_mul, integral_gam, ofReal_integral_eq_lintegral_ofReal]
      --> ⊢ ∫⁻ (z : σ → ℝ), ENNReal.ofReal (rho x * K x z) * pth … j z y = ∫⁻ (x_1 : σ → ℝ), ENNReal.ofReal (rho x_1 * (rho x * (K x x_1 * it K j x_1 y)))
      · congr! 2; rw [e, ← ENNReal.ofReal_mul (p ..)]; congr 1; /-> ⊢ rho x * K x x✝ * (rho x✝ * it K j x✝ y) = rho x✝ * (rho x * (K x x✝ * it K j x✝ y)) -/ ring
      --> ⊢ Integrable (fun x_1 => rho x_1 * (rho x * (K x x_1 * it K j x_1 y))) volume
      · exact integrable_gam.1 (((h.row x).integrable_mul ((Lp.memLp _).ae_eq (h.it_ae j y))).const_mul _)
      --> ⊢ 0 ≤ᵐ[volume] fun x_1 => rho x_1 * (rho x * (K x x_1 * it K j x_1 y))
      · exact .of_forall fun z => by positivity [rho_pos x, rho_pos z, h.pos x z, h.it_pos j z y]
  change ∫ φ : Fin (j + 2) → σ → ℝ, ∏ t, rho (φ t) * K (φ t) (φ (t + 1)) = _
  --> ⊢ ∫ (φ : Fin (j + 2) → σ → ℝ), ∏ t, rho (φ t) * K (φ t) (φ (t + 1)) = ∫ (x : σ → ℝ), it K (j + 1) x x ∂gam
  rw [integral_eq_lintegral_of_nonneg_ae (.of_forall fun _ => prod_nonneg fun _ _ => p ..)
    (Measurable.aestronglyMeasurable (by fun_prop)), lintegral_cons (by fun_prop), integral_gam,
    integral_eq_lintegral_of_nonneg_ae (.of_forall fun x => mul_nonneg (rho_pos x).le (h.it_pos ..))
    (integrable_gam.1 (h.it_int j)).1]
  --> ⊢ (∫⁻ (x : σ → ℝ) (ψ : Fin (j + 1) → σ → ℝ), ENNReal.ofReal (∏ i, rho (Fin.cons x ψ i) * K (Fin.cons x ψ i) (Fin.cons x ψ (i + 1)))).toReal = (∫⁻ (a : σ → ℝ), ENNReal.ofReal (rho a * it K (j + 1) a a)).toReal
  simp [← e, pth, Fin.snoc_eq_cons_rotate, ENNReal.ofReal_prod_of_nonneg, p]

lemma it_diag (j i x) : it K (2 * j + i + 1) x x = ⟪(h.T ^ j) (h.k x), (h.T ^ i) ((h.T ^ j) (h.k x))⟫ := by
  rw [h.it_eq, pow_symm, show 2 * j + i = j + i + j by ring, pow_add, pow_add]; /-> ⊢ ⟪h.k x, (h.T ^ j * h.T ^ i * h.T ^ j) (h.k x)⟫ = ⟪h.k x, (h.T ^ j) ((h.T ^ i) ((h.T ^ j) (h.k x)))⟫ -/ rfl

lemma it_even (j x) : it K (2 * j + 1) x x = ‖(h.T ^ j) (h.k x)‖ ^ 2 :=
  (h.it_diag j 0 x).trans (real_inner_self_eq_norm_sq _)

lemma cyc_le (j i : ℕ) : cyc K (2 * j + (i + 1) + 2) ≤ ‖h.T‖ ^ (i + 1) * cyc K (2 * j + 2) := by
  rw [h.cyc_eq, h.cyc_eq, ← integral_const_mul]
  --> ⊢ ∫ (x : σ → ℝ), it K (2 * j + (i + 1) + 1) x x ∂gam ≤ ∫ (a : σ → ℝ), ‖h.T‖ ^ (i + 1) * it K (2 * j + 1) a a ∂gam
  refine integral_mono (h.it_int _) ((h.it_int _).const_mul _) fun x => ?_
  --> x : σ → ℝ  ⊢ it K (2 * j + (i + 1) + 1) x x ≤ ‖h.T‖ ^ (i + 1) * it K (2 * j + 1) x x
  dsimp only
  grw [h.it_diag, h.it_even, real_inner_le_norm, (h.T ^ (i + 1)).le_opNorm, norm_pow_le' _ i.add_one_pos]
  --> ⊢ ‖(h.T ^ j) (h.k x)‖ * (‖h.T‖ ^ (i + 1) * ‖(h.T ^ j) (h.k x)‖) ≤ ‖h.T‖ ^ (i + 1) * ‖(h.T ^ j) (h.k x)‖ ^ 2
  linarith

lemma le_cyc (j : ℕ) : ‖h.T‖ ^ (2 * j + 2) ≤ cyc K (2 * j + 2) := by
  have p : 0 ≤ ∫ x, it K (2 * j + 1) x x ∂gam := integral_nonneg fun _ => h.it_pos ..
  grw [h.cyc_eq, ← mul_add_one, pow_mul', ← le_sqrt (by positivity) p, norm_pow_sa h.T_sa]
  --> ⊢ ‖h.T ^ (j + 1)‖ ≤ √(∫ (x : σ → ℝ), it K (2 * j + 1) x x ∂gam)
  refine ContinuousLinearMap.opNorm_le_bound _ (sqrt_nonneg _) fun f => le_of_sq_le_sq ?_ (by positivity)
  --> f : L2 σ  ⊢ ‖(h.T ^ (j + 1)) f‖ ^ 2 ≤ (√(∫ (x : σ → ℝ), it K (2 * j + 1) x x ∂gam) * ‖f‖) ^ 2
  rw [mul_pow, sq_sqrt p, ← integral_mul_const, pow_succ' h.T]
  --> ⊢ ‖(h.T * h.T ^ j) f‖ ^ 2 ≤ ∫ (a : σ → ℝ), it K (2 * j + 1) a a * ‖f‖ ^ 2 ∂gam
  refine (L2_norm (h.T_ae ((h.T ^ j) f))).trans_le
    (integral_mono (h.app_mem _).integrable_sq ((h.it_int _).mul_const _) fun x => ?_)
  --> x : σ → ℝ  ⊢ ⟪h.k x, (h.T ^ j) f⟫ ^ 2 ≤ it K (2 * j + 1) x x * ‖f‖ ^ 2
  simp only [← pow_symm, h.it_even, inner_sq]

lemma T_mono (e : |f| ≤ g) : |h.T f| ≤ h.T g := by
  have m (f g : L2 σ) (e : f ≤ g) : h.T f ≤ h.T g := by
    rw [← sub_nonneg, ← Lp.coeFn_nonneg] at e ⊢
    --> e : 0 ≤ᵐ[gam] ↑↑(g - f)  ⊢ 0 ≤ᵐ[gam] ↑↑(h.T g - h.T f)
    filter_upwards [h.T_ae (g - f)] with x a
    --> x : σ → ℝ;  a : ↑↑(h.T (g - f)) x = ⟪h.k x, g - f⟫  ⊢ 0 x ≤ ↑↑(h.T g - h.T f) x
    rw [← map_sub, a, k_inner]
    --> ⊢ 0 x ≤ ∫ (y : σ → ℝ), K x y * ↑↑(g - f) y ∂gam
    exact integral_nonneg_of_ae (e.mono fun _ => mul_nonneg (h.pos ..))
  rw [abs_le'] at e ⊢
  --> e : f ≤ g ∧ -f ≤ g  ⊢ h.T f ≤ h.T g ∧ -h.T f ≤ h.T g
  exact ⟨m _ _ e.1, map_neg h.T f ▸ m _ _ e.2⟩

/-- It is enough to bound the operator on an invariant set that dominates everything. -/
lemma norm_le {c : ℝ} (hc : 0 < c) (p : L2 σ → Prop) (hp : ∀ f, p f → p (h.T f) ∧ ‖h.T f‖ ≤ c * ‖f‖)
    (hd : ∀ f, ∃ g, p g ∧ |f| ≤ g ∧ ‖g‖ ≤ 2 * ‖f‖) : ‖h.T‖ ≤ c := by
  refine le_of_pow_le (C := 2) hc fun j => (norm_pow_sa h.T_sa j).trans
    (ContinuousLinearMap.opNorm_le_bound _ (by positivity) fun f => ?_)
  --> j : ℕ;  f : L2 σ  ⊢ ‖(h.T ^ (j + 1)) f‖ ≤ 2 * c ^ (j + 1) * ‖f‖
  obtain ⟨g, a, b, d⟩ := hd f
  --> g : L2 σ;  a : p g;  b : |f| ≤ g;  d : ‖g‖ ≤ 2 * ‖f‖
  have e (j : ℕ) : p ((h.T ^ j) g) ∧ |(h.T ^ j) f| ≤ (h.T ^ j) g ∧ ‖(h.T ^ j) g‖ ≤ c ^ j * ‖g‖ := by
    induction j with
    --> ⊢ p ((h.T ^ 0) g) ∧ |(h.T ^ 0) f| ≤ (h.T ^ 0) g ∧ ‖(h.T ^ 0) g‖ ≤ c ^ 0 * ‖g‖
    | zero => simp [a, b]
    | succ j e =>
      --> e : p ((h.T ^ j) g) ∧ |(h.T ^ j) f| ≤ (h.T ^ j) g ∧ ‖(h.T ^ j) g‖ ≤ c ^ j * ‖g‖
      --> ⊢ p ((h.T ^ (j + 1)) g) ∧ |(h.T ^ (j + 1)) f| ≤ (h.T ^ (j + 1)) g ∧ ‖(h.T ^ (j + 1)) g‖ ≤ c ^ (j + 1) * ‖g‖
      rw [pow_succ', pow_succ', mul_assoc]
      --> ⊢ p ((h.T * h.T ^ j) g) ∧ |(h.T * h.T ^ j) f| ≤ (h.T * h.T ^ j) g ∧ ‖(h.T * h.T ^ j) g‖ ≤ c * (c ^ j * ‖g‖)
      exact ⟨(hp _ e.1).1, h.T_mono _ _ e.2.1, (hp _ e.1).2.trans (by grw [e.2.2])⟩
  grw [HasSolidNorm.solid ((e _).2.1.trans (le_abs_self _)), (e _).2.2, d]; /-> ⊢ c ^ (j + 1) * (2 * ‖f‖) ≤ 2 * c ^ (j + 1) * ‖f‖ -/ linarith

end Ker
end Phi
end
end

section -- P.Transfer



noncomputable section
namespace Phi
set_option maxHeartbeats 300000
set_option autoImplicit false
open Finset Filter Topology Real
open MeasureTheory MvPolynomial RealInnerProductSpace
/-! The transfer operator, and what its norm means for polynomials. -/
section
variable {H : Type} [NormedAddCommGroup H] [InnerProductSpace ℝ H] [CompleteSpace H] {E S : H →L[ℝ] H}
lemma op_star (h : S = E * star E) : ‖E‖ ^ 2 ≤ ‖S‖ := by rw [h, CStarRing.norm_self_mul_star (x := E), sq]
lemma op_sqrt (sa : IsSelfAdjoint E) (s : IsSelfAdjoint S) : ‖E * S‖ ^ 2 ≤ ‖E * E * (S * S)‖ := by
    rw [sq, ← CStarRing.norm_star_mul_self]
    --> ⊢ ‖star (E * S) * (E * S)‖ ≤ ‖E * E * (S * S)‖
    refine le_of_forall_gt_imp_ge_of_dense fun d hd => ?_
    --> d : ℝ;  hd : ‖E * E * (S * S)‖ < d  ⊢ ‖star (E * S) * (E * S)‖ ≤ d
    have p := (norm_nonneg _).trans_lt hd
    --> p : 0 < d
    refine le_of_pow_le (C := ‖S‖ * ‖E * E * S‖ / d) p fun j => (norm_pow_sa (.star_mul_self _) j).trans ?_
    --> j : ℕ  ⊢ ‖(star (E * S) * (E * S)) ^ (j + 1)‖ ≤ ‖S‖ * ‖E * E * S‖ / d * d ^ (j + 1)
    obtain ⟨A, a, b⟩ : ∃ A, (star (E * S) * (E * S)) ^ (j + 1) = S * A ∧ ‖A‖ ≤ d ^ j * ‖E * E * S‖ := by
      rw [star_mul, sa.star_eq, s.star_eq]
      --> ⊢ ∃ A, (S * E * (E * S)) ^ (j + 1) = S * A ∧ ‖A‖ ≤ d ^ j * ‖E * E * S‖
      induction j with
      --> ⊢ ∃ A, (S * E * (E * S)) ^ (0 + 1) = S * A ∧ ‖A‖ ≤ d ^ 0 * ‖E * E * S‖
      | zero => exact ⟨E * E * S, by simp only [zero_add, pow_one, mul_assoc], by simp⟩
      | succ j e =>
        --> e : ∃ A, (S * E * (E * S)) ^ (j + 1) = S * A ∧ ‖A‖ ≤ d ^ j * ‖E * E * S‖
        --> ⊢ ∃ A, (S * E * (E * S)) ^ (j + 1 + 1) = S * A ∧ ‖A‖ ≤ d ^ (j + 1) * ‖E * E * S‖
        obtain ⟨A, a, b⟩ := e
        --> A : H →L[ℝ] H;  a : (S * E * (E * S)) ^ (j + 1) = S * A;  b : ‖A‖ ≤ d ^ j * ‖E * E * S‖
        exact ⟨E * E * (S * S) * A, by rw [pow_succ', a]; simp only [mul_assoc], by
          --> ⊢ ‖E * E * (S * S) * A‖ ≤ d ^ (j + 1) * ‖E * E * S‖
          grw [norm_mul_le, hd, b, pow_succ', mul_assoc d]⟩
    grw [a, norm_mul_le, b]; apply le_of_eq; /-> ⊢ ‖S‖ * (d ^ j * ‖E * E * S‖) = ‖S‖ * ‖E * E * S‖ / d * d ^ (j + 1) -/ field
end

def mk1 (b x y : ℝ) : ℝ := exp ((2 * b * x * y - b ^ 2 * (x ^ 2 + y ^ 2)) / (2 * (1 - b ^ 2))) / √(1 - b ^ 2)

lemma mk1_comp {b c : ℝ} (hb : 0 < 1 - b ^ 2) (hc : 0 < 1 - c ^ 2) (x y : ℝ) :
    ∫ z, rho1 z * (mk1 b x z * mk1 c z y) = mk1 (b * c) x y := by
  have h : 0 < 1 - b ^ 2 * c ^ 2 := by nlinarith [sq_nonneg b]
  simp only [mk1, div_mul_div_comm]
  --> ⊢ ∫ (z : ℝ), rho1 z * (rexp ((2 * b * x * z - b ^ 2 * (x ^ 2 + z ^ 2)) / (2 * (1 - b ^ 2))) * rexp ((2 * c * z * y - c ^ 2 * (z ^ 2 + y ^ 2)) / (2 * (1 - c ^ 2))) / (√(1 - b ^ 2) * √(1 - c ^ 2))) = rexp ((2 * (b * c) * x * y - (b * c) ^ 2 * (x ^ 2 + y ^ 2)) / (2 * (1 - (b * c) ^ 2))) / √(1 - (b * c) ^ 2)
  simp only [← exp_add, ← mul_div_assoc, integral_div, mul_pow]
  --> ⊢ (∫ (a : ℝ), rho1 a * rexp ((2 * b * x * a - b ^ 2 * (x ^ 2 + a ^ 2)) / (2 * (1 - b ^ 2)) + (2 * c * a * y - c ^ 2 * (a ^ 2 + y ^ 2)) / (2 * (1 - c ^ 2)))) / (√(1 - b ^ 2) * √(1 - c ^ 2)) = rexp ((2 * (b * c) * x * y - b ^ 2 * c ^ 2 * (x ^ 2 + y ^ 2)) / (2 * (1 - b ^ 2 * c ^ 2))) / √(1 - b ^ 2 * c ^ 2)
  rw [integral_rho1 (v := (1 - b ^ 2) * (1 - c ^ 2) / (1 - b ^ 2 * c ^ 2)) (by positivity)
    (b * x / (1 - b ^ 2) + c * y / (1 - c ^ 2)) (-(b ^ 2 * x ^ 2 / (1 - b ^ 2) + c ^ 2 * y ^ 2 / (1 - c ^ 2)) / 2)
    fun z => by field, sqrt_div' _ h.le, sqrt_mul hb.le]
  --> ⊢ √(1 - b ^ 2) * √(1 - c ^ 2) / √(1 - b ^ 2 * c ^ 2) * rexp (-(b ^ 2 * x ^ 2 / (1 - b ^ 2) + c ^ 2 * y ^ 2 / (1 - c ^ 2)) / 2 + (b * x / (1 - b ^ 2) + c * y / (1 - c ^ 2)) ^ 2 * ((1 - b ^ 2) * (1 - c ^ 2) / (1 - b ^ 2 * c ^ 2)) / 2) / (√(1 - b ^ 2) * √(1 - c ^ 2)) = …
  field_simp; congr 1; /-> ⊢ (-((1 - b ^ 2 * c ^ 2) * (b ^ 2 * (1 - c ^ 2) * x ^ 2 + (1 - b ^ 2) * c ^ 2 * y ^ 2)) + (b * (1 - c ^ 2) * x + (1 - b ^ 2) * c * y) ^ 2) / ((1 - b ^ 2) * (1 - c ^ 2) * (1 - b ^ 2 * c ^ 2) * 2) = b * c * (x * y * 2 - b * c * (x ^ 2 + y ^ 2)) / ((1 - b ^ 2 * c ^ 2) * 2) -/ field

lemma mk1_diag {b : ℝ} (hb : 0 < 1 - b ^ 2) : ∫ z, rho1 z * mk1 b z z = (1 - b)⁻¹ := by
  have h : 0 < 1 - b := by nlinarith
  have : 0 < 1 + b := by nlinarith
  simp only [mk1, ← mul_div_assoc, integral_div]
  --> ⊢ (∫ (a : ℝ), rho1 a * rexp ((2 * b * a * a - b ^ 2 * (a ^ 2 + a ^ 2)) / (2 * (1 - b ^ 2)))) / √(1 - b ^ 2) = (1 - b)⁻¹
  rw [integral_rho1 (v := (1 - b ^ 2) / (1 - b) ^ 2) (by positivity) 0 0 fun z => by field]
  --> ⊢ √((1 - b ^ 2) / (1 - b) ^ 2) * rexp (0 + 0 ^ 2 * ((1 - b ^ 2) / (1 - b) ^ 2) / 2) / √(1 - b ^ 2) = (1 - b)⁻¹
  simp [h.le, hb.le]; /-> ⊢ √(1 - b ^ 2) / (1 - b) / √(1 - b ^ 2) = (1 - b)⁻¹ -/ field

variable {σ : Type} [Fintype σ] {θ θ' : σ → ℝ} {W : P σ}

def bb (θ : σ → ℝ) (k : σ) : ℝ := exp (-θ k)
def mker (θ x y : σ → ℝ) : ℝ := ∏ k, mk1 (bb θ k) (x k) (y k)
def kk (θ : σ → ℝ) (W : P σ) (x y : σ → ℝ) : ℝ := exp (-eval x W / 2) * exp (-eval y W / 2) * mker θ x y
def en (θ : σ → ℝ) (α : σ →₀ ℕ) : ℝ := ∑ k, θ k * α k
def Low (W : P σ) : Prop := ∃ m, ∀ x, m ≤ eval x W

lemma bb_add : bb (θ + θ') = bb θ * bb θ' := by ext; /-> x✝ : σ  ⊢ bb (θ + θ') x✝ = (bb θ * bb θ') x✝ -/ simp [bb, ← exp_add, add_comm]
lemma mpow_bb (α) : mpow (bb θ) α = exp (-en θ α) := by
  simp [mpow, bb, en, ← exp_nat_mul, ← exp_sum, mul_comm]
lemma en_smul (c : ℝ) (α) : en (c • θ) α = c * en θ α := by simp [en, mul_sum, mul_assoc]
lemma mker_symm (x y) : mker θ x y = mker θ y x := by unfold mker mk1; congr! 4; /-> x✝ : σ;  a✝ : x✝ ∈ univ  ⊢ 2 * bb θ x✝ * x x✝ * y x✝ - bb θ x✝ ^ 2 * (x x✝ ^ 2 + y x✝ ^ 2) = 2 * bb θ x✝ * y x✝ * x x✝ - bb θ x✝ ^ 2 * (y x✝ ^ 2 + x x✝ ^ 2) -/ ring
lemma mker_pos (x y) : 0 ≤ mker θ x y := by unfold mker mk1; /-> ⊢ 0 ≤ ∏ k, rexp ((2 * bb θ k * x k * y k - bb θ k ^ 2 * (x k ^ 2 + y k ^ 2)) / (2 * (1 - bb θ k ^ 2))) / √(1 - bb θ k ^ 2) -/ positivity

variable (h : ∀ k, 0 < θ k) (hW : Low W)
section
include h

lemma bb_lt (k) : 0 < 1 - bb θ k ^ 2 := by simp [bb, h]
lemma pos_smul {c : ℝ} (hc : 0 < c) (k) : 0 < (c • θ) k := mul_pos hc (h k)

lemma mker_comp (h' : ∀ k, 0 < θ' k) (x y) : ∫ z, mker θ x z * mker θ' z y ∂gam = mker (θ + θ') x y := by
  simp only [mker, ← prod_mul_distrib, bb_add, Pi.mul_apply, ← mk1_comp (bb_lt h _) (bb_lt h' _), ← integral_gam_prod]

lemma mker_diag : ∫ x, mker θ x x ∂gam = ∏ k, (1 - bb θ k)⁻¹ := by
  simp only [mker, ← mk1_diag (bb_lt h _), ← integral_gam_prod]

lemma mker_tame (x) : Tame (mker θ x) := by
  refine Gr.bdd (∏ k, exp (x k ^ 2 / 2) / √(1 - bb θ k ^ 2))
    (.of_forall fun _ => ⟨by unfold mker mk1; fun_prop, fun y => ?_⟩)
  --> x✝ : Unit;  y : σ → ℝ  ⊢ |mker θ x y| ≤ ∏ k, rexp (x k ^ 2 / 2) / √(1 - bb θ k ^ 2)
  rw [abs_of_nonneg (mker_pos ..)]
  --> ⊢ mker θ x y ≤ ∏ k, rexp (x k ^ 2 / 2) / √(1 - bb θ k ^ 2)
  unfold mker mk1
  --> ⊢ ∏ k, rexp ((2 * bb θ k * x k * y k - bb θ k ^ 2 * (x k ^ 2 + y k ^ 2)) / (2 * (1 - bb θ k ^ 2))) / √(1 - bb θ k ^ 2) ≤ …
  gcongr ∏ k, exp ?_ / _ with k
  --> k : σ;  a✝ : k ∈ univ
  --> ⊢ (2 * bb θ k * x k * y k - bb θ k ^ 2 * (x k ^ 2 + y k ^ 2)) / (2 * (1 - bb θ k ^ 2)) ≤ x k ^ 2 / 2
  rw [div_le_iff₀ (by positivity [bb_lt h k])]
  --> ⊢ 2 * bb θ k * x k * y k - bb θ k ^ 2 * (x k ^ 2 + y k ^ 2) ≤ x k ^ 2 / 2 * (2 * (1 - bb θ k ^ 2))
  linarith [sq_nonneg (x k - bb θ k * y k)]

lemma mker_ker : Ker (mker θ) := by
  refine ⟨by unfold mker mk1; fun_prop, mker_pos, mker_symm, fun x => (mker_tame h x).memLp,
    .of_integral_ne_zero ?_⟩
  --> ⊢ ∫ (a : σ → ℝ), ∫ (y : σ → ℝ), mker θ a y ^ 2 ∂gam ∂gam ≠ 0
  conv => enter [1, 2, x, 2, y]; rw [sq]; rhs; rw [mker_symm]
  --> ⊢ ∫ (x : σ → ℝ), ∫ (y : σ → ℝ), mker θ x y * mker θ y x ∂gam ∂gam ≠ 0
  simp [mker_comp h h, mker_diag (θ := θ + θ) fun k => add_pos (h k) (h k), prod_eq_zero_iff, bb,
    sub_eq_zero, eq_comm (a := (1 : ℝ)), (h _).ne']

lemma cyc_free (j : ℕ) : cyc (mker θ) (j + 2) = ∏ k, (1 - bb θ k ^ (j + 2))⁻¹ := by
  have e (j : ℕ) : Ker.it (mker θ) j = mker ((j + 1 : ℝ) • θ) := by
    induction j with
    --> ⊢ Ker.it (mker θ) 0 = mker ((↑0 + 1) • θ)
    | zero => simp [Ker.it]
    | succ j e =>
      --> e : Ker.it (mker θ) j = mker ((↑j + 1) • θ)  ⊢ Ker.it (mker θ) (j + 1) = mker ((↑(j + 1) + 1) • θ)
      simp only [Ker.it, e, mker_comp h (pos_smul h j.cast_add_one_pos)]
      --> ⊢ (fun x y => mker (θ + (↑j + 1) • θ) x y) = mker ((↑(j + 1) + 1) • θ)
      rw [Nat.cast_succ, add_smul (_ + 1), one_smul, add_comm θ]
  rw [(mker_ker h).cyc_eq, e, mker_diag (pos_smul h (by positivity))]
  --> ⊢ ∏ k, (1 - bb ((↑(j + 1) + 1) • θ) k)⁻¹ = ∏ k, (1 - bb θ k ^ (j + 2))⁻¹
  simp [bb, ← exp_nat_mul, add_assoc, one_add_one_eq_two]

include hW in
lemma kk_ker : Ker (kk θ W) := by
  obtain ⟨m, hm⟩ := hW
  --> m : ℝ;  hm : ∀ (x : σ → ℝ), m ≤ (eval x) W
  have c : Measurable (eval · W) := (continuous_eval W).measurable
  have k := mker_ker h
  --> k : Ker (mker θ)
  have a : Measurable ↿(kk θ W) := by
    have (w : (σ → ℝ) → ℝ) (c : Measurable w) : Measurable fun p : (σ → ℝ) × (σ → ℝ) =>
      exp (-w p.1 / 2) * exp (-w p.2 / 2) * mker θ p.1 p.2 := by unfold mker mk1; /-> ⊢ Measurable fun p => … * ∏ k, rexp ((2 * bb θ k * p.1 k * p.2 k - bb θ k ^ 2 * (p.1 k ^ 2 + p.2 k ^ 2)) / (2 * (1 - bb θ k ^ 2))) / √(1 - bb θ k ^ 2) -/ fun_prop
    exact this _ c
  have b (x y) : kk θ W x y ^ 2 ≤ (exp (-m / 2) * exp (-m / 2)) ^ 2 * mker θ x y ^ 2 := by
    grw [kk, mul_pow, ← hm, ← hm]
  have a' (x) : Measurable (kk θ W x) := Measurable.of_uncurry_left a
  have i (x) : Integrable (kk θ W x · ^ 2) gam := ((k.row x).integrable_sq.const_mul _).mono'
    ((a' x).pow_const 2).aestronglyMeasurable (.of_forall fun y => (abs_sq _).trans_le (b x y))
  refine ⟨a, fun x y => mul_nonneg (by positivity) (k.pos ..), fun x y => by rw [kk, kk, k.symm]; /-> x y : σ → ℝ  ⊢ rexp (-(eval x) W / 2) * rexp (-(eval y) W / 2) * mker θ y x = rexp (-(eval y) W / 2) * rexp (-(eval x) W / 2) * mker θ y x -/ ring,
    fun x => (memLp_two_iff_integrable_sq (a' x).aestronglyMeasurable).2 (i x),
    (k.hs.const_mul ((exp (-m / 2) * exp (-m / 2)) ^ 2)).mono' (Ker.meas_int (a.pow_const 2)).aestronglyMeasurable
    (.of_forall fun x => ?_)⟩
  --> x : σ → ℝ
  --> ⊢ ‖∫ (y : σ → ℝ), kk θ W x y ^ 2 ∂gam‖ ≤ (rexp (-m / 2) * rexp (-m / 2)) ^ 2 * ∫ (y : σ → ℝ), mker θ x y ^ 2 ∂gam
  rw [norm_of_nonneg (by positivity), ← integral_const_mul]
  --> ⊢ ∫ (y : σ → ℝ), kk θ W x y ^ 2 ∂gam ≤ ∫ (a : σ → ℝ), (rexp (-m / 2) * rexp (-m / 2)) ^ 2 * mker θ x a ^ 2 ∂gam
  exact integral_mono (i x) ((k.row x).integrable_sq.const_mul _) (b x)

variable [DecidableEq σ]

lemma mker_poly (x) (f : P σ) : ∫ y, mker θ x y * eval y f ∂gam = eval x (meh (bb θ) f) := by
  have t := mker_tame h x
  --> t : Tame (mker θ x)
  have i (f : P σ) : Integrable (fun y => mker θ x y * eval y f) gam := Gr.int (t.mul (.poly f))
  induction f using pind with
  | C a =>
    --> a : ℝ  ⊢ ∫ (y : σ → ℝ), mker θ x y * (eval y) (C a) ∂gam = (eval x) ((meh (bb θ)) (C a))
    have e (k) : ∫ z, rho1 z * mk1 (bb θ k) (x k) z = 1 := by
      simpa [mk1] using mk1_comp (c := 0) (bb_lt h k) (by simp) (x k) 0
    simp [meh, integral_mul_const, mker, integral_gam_prod, e]
  --> p q : P σ;  a : ∫ (y : σ → ℝ), mker θ x y * (eval y) p ∂gam = (eval x) ((meh (bb θ)) p)
  --> b : ∫ (y : σ → ℝ), mker θ x y * (eval y) q ∂gam = (eval x) ((meh (bb θ)) q)
  --> ⊢ ∫ (y : σ → ℝ), mker θ x y * (eval y) (p + q) ∂gam = (eval x) ((meh (bb θ)) (p + q))
  | add p q a b => simp [mul_add, integral_add (i p) (i q), a, b]
  | X k f a c =>
    --> k : σ;  a : ∫ (y : σ → ℝ), mker θ x y * (eval y) f ∂gam = (eval x) ((meh (bb θ)) f)
    --> c : ∫ (y : σ → ℝ), mker θ x y * (eval y) ((pderiv k) f) ∂gam = (eval x) ((meh (bb θ)) ((pderiv k) f))
    --> ⊢ ∫ (y : σ → ℝ), mker θ x y * (eval y) (X k * f) ∂gam = (eval x) ((meh (bb θ)) (X k * f))
    have p := bb_lt h k
    --> p : 0 < 1 - bb θ k ^ 2
    have := stein (f := fun y => mker θ x y * eval y f) (f' := fun y => mker θ x y * eval y (pderiv k f) + (bb θ k * x k * (mker θ x y * eval y f) -
      bb θ k ^ 2 * (mker θ x y * eval y (X k * f))) / (1 - bb θ k ^ 2)) (Pi.single k 1)
      (t.mul (.poly f)) (by tame) fun y => ?_
    --> this : ∫ (x_1 : σ → ℝ), (∑ k_1, Pi.single k 1 k_1 * x_1 k_1) * (mker θ x x_1 * (eval x_1) f) ∂gam = ∫ (x_1 : σ → ℝ), mker θ x x_1 * (eval x_1) ((pderiv k) f) + (bb θ k * x k * (mker θ x x_1 * (eval x_1) f) - bb θ k ^ 2 * (mker θ x x_1 * (eval x_1) (X k * f))) / (1 - bb θ k ^ 2) ∂gam
    · rw [integral_add (i _) (Gr.int (by tame)), integral_div, integral_sub ((i _).const_mul _) ((i _).const_mul _)] at this
      --> this : … = ∫ (a : σ → ℝ), mker θ x a * (eval a) ((pderiv k) f) ∂gam + (∫ (a : σ → ℝ), bb θ k * x k * (mker θ x a * (eval a) f) ∂gam - ∫ (a : σ → ℝ), bb θ k ^ 2 * (mker θ x a * (eval a) (X k * f)) ∂gam) / (1 - bb θ k ^ 2)
      simp [Pi.single_apply, integral_const_mul, a, c, meh, Gam_X, ← mul_left_comm _ (mker ..)] at this ⊢
      --> this : ∫ (x_1 : σ → ℝ), x_1 k * (mker θ x x_1 * (eval x_1) f) ∂gam = (eval x) ((Gam (bb θ) (1 - bb θ ^ 2)) ((pderiv k) f)) + (bb θ k * x k * (eval x) ((Gam (bb θ) (1 - bb θ ^ 2)) f) - bb θ k ^ 2 * ∫ (a : σ → ℝ), a k * (mker θ x a * (eval a) f) ∂gam) / (1 - bb θ k ^ 2)
      --> ⊢ ∫ (y : σ → ℝ), y k * (mker θ x y * (eval y) f) ∂gam = bb θ k * (x k * (eval x) ((Gam (bb θ) (1 - bb θ ^ 2)) f)) + (1 - bb θ k ^ 2) * (eval x) ((Gam (bb θ) (1 - bb θ ^ 2)) ((pderiv k) f))
      rw [← sub_eq_iff_eq_add', eq_div_iff p.ne'] at this
      --> this : (… - …) * (1 - bb θ k ^ 2) = … - …
      linarith
    --> y : σ → ℝ
    --> ⊢ HasLineDerivAt ℝ (fun y => mker θ x y * (eval y) f) (mker θ x y * (eval y) ((pderiv k) f) + (bb θ k * x k * (mker θ x y * (eval y) f) - bb θ k ^ 2 * (mker θ x y * (eval y) (X k * f))) / (1 - bb θ k ^ 2)) y (Pi.single k 1)
    have e (y) : mker θ x y = exp (∑ k, (2 * bb θ k * x k * y k - bb θ k ^ 2 * (x k ^ 2 + y k ^ 2)) /
        (2 * (1 - bb θ k ^ 2))) / ∏ k, √(1 - bb θ k ^ 2) := by simp [mker, mk1, exp_sum]
    have d (j) := (hasDerivAt_mul_const (x := 0) ((Pi.single k 1 : σ → ℝ) j)).const_add (y j)
    --> d : ∀ (j : σ), HasDerivAt (fun x => y j + x * Pi.single k 1 j) (Pi.single k 1 j) 0
    simp only [e]
    refine (((HasDerivAt.fun_sum fun j _ => (((d j).const_mul _).fun_sub ((((d j).fun_pow 2).const_add _).const_mul
      _)).div_const _).exp.div_const _).fun_mul (line_poly k f y)).congr_deriv ?_
    conv_lhs => enter [1, 1, 1, 2]; rw [Fintype.sum_eq_single k (by simp +contextual)]
    simp; field

end
variable [DecidableEq σ]

def toL : P σ →ₗ[ℝ] L2 σ where
  toFun f := (Gr.memLp (.poly f)).toLp
  map_add' f g := by simp only [map_add]; /-> ⊢ MemLp.toLp (fun x => (eval x) f + (eval x) g) ⋯ = MemLp.toLp (fun x => (eval x) f) ⋯ + MemLp.toLp (fun x => (eval x) g) ⋯ -/ rfl
  map_smul' c f := by simp only [smul_eval]; /-> ⊢ MemLp.toLp (fun x => c * (eval x) f) ⋯ = (RingHom.id ℝ) c • MemLp.toLp (fun x => (eval x) f) ⋯ -/ rfl

lemma toL_ae (f : P σ) : toL f =ᵐ[gam] (eval · f) := (Gr.memLp (.poly f)).coeFn_toLp
lemma toL_norm (f : P σ) : ‖toL f‖ ^ 2 = form (fun _ => 1) f f := by
  simp only [L2_norm (toL_ae f), form_one, inner_int, ← sq]

lemma toL_dense : DenseRange (toL (σ := σ)) := by
  refine (Submodule.dense_iff_topologicalClosure_eq_top (s := toL.range)).2 ?_
  --> ⊢ toL.range.topologicalClosure = ⊤
  rw [Submodule.topologicalClosure_eq_top_iff, Submodule.eq_bot_iff]
  --> ⊢ ∀ x ∈ toL.rangeᗮ, x = 0
  refine fun f h => Lp.eq_zero_iff_ae_eq_zero.2 (ae_zero_of_moments (Lp.stronglyMeasurable f).measurable
    (Lp.memLp f) fun p => ?_)
  --> f : L2 σ;  h : f ∈ toL.rangeᗮ;  p : MvPolynomial σ ℝ  ⊢ ∫ (x : σ → ℝ), ↑↑f x * (eval x) p ∂gam = 0
  rw [← L2_inner .rfl (toL_ae p), real_inner_comm]
  --> ⊢ ⟪toL p, f⟫ = 0
  exact h _ ⟨p, rfl⟩

lemma op_ext {A B : L2 σ →L[ℝ] L2 σ} (h : ∀ f, A (toL f) = B (toL f)) : A = B :=
  DFunLike.coe_injective (toL_dense.equalizer A.continuous B.continuous (_root_.funext h))

lemma S_toL (f : P σ) : (mker_ker h).T (toL f) = toL (meh (bb θ) f) :=
  Lp.ext <| (Ker.T_ae ..).trans <| .trans (.of_forall fun x =>
    (L2_inner (Ker.k_ae ..) (toL_ae f)).trans (mker_poly h x f)) (toL_ae _).symm

lemma gam_neg : MeasurePreserving (fun x : σ → ℝ => -x) gam gam := by
  refine ⟨measurable_neg, Measure.ext_of_lintegral _ fun f hf => ?_⟩
  --> f : (σ → ℝ) → ENNReal;  hf : Measurable f
  --> ⊢ ∫⁻ (a : σ → ℝ), f a ∂Measure.map (fun x => -x) gam = ∫⁻ (a : σ → ℝ), f a ∂gam
  rw [lintegral_map hf measurable_neg, gam]
  --> ⊢ (∫⁻ (a : σ → ℝ), f (-a) ∂volume.withDensity fun x => ENNReal.ofReal (rho x)) = ∫⁻ (a : σ → ℝ), f a ∂volume.withDensity fun x => ENNReal.ofReal (rho x)
  iterate 2 rw [lintegral_withDensity_eq_lintegral_mul _ (by fun_prop) (by fun_prop)]
  --> ⊢ ∫⁻ (a : σ → ℝ), ((fun x => ENNReal.ofReal (rho x)) * fun a => f (-a)) a ∂volume = ∫⁻ (a : σ → ℝ), ((fun x => ENNReal.ofReal (rho x)) * f) a ∂volume
  rw [← lintegral_neg_eq_self]; /-> ⊢ ∫⁻ (x : σ → ℝ), … (-x) ∂volume = … -/ simp [rho_eq]

def Rf : L2 σ →L[ℝ] L2 σ := (Lp.compMeasurePreservingₗᵢ ℝ _ gam_neg).toContinuousLinearMap

lemma Rf_ae {f : L2 σ} {u} (e : f =ᵐ[gam] u) : Rf f =ᵐ[gam] fun x => u (-x) :=
  (Lp.coeFn_compMeasurePreserving f gam_neg).trans (gam_neg.quasiMeasurePreserving.ae_eq_comp e)

lemma eval_neg (x) (f : P σ) : eval (-x) f = eval x (meh (-1) f) := by
  induction f using pind <;> simp_all [meh, Gam_X]

lemma Rf_toL (f : P σ) : Rf (toL f) = toL (meh (-1) f) :=
  Lp.ext <| (Rf_ae (toL_ae f)).trans (by simpa only [eval_neg] using (toL_ae _).symm)

include hW in
lemma exists_mu : ∃ E : L2 σ →L[ℝ] L2 σ, IsSelfAdjoint E ∧
    ∀ {f : L2 σ} {u}, f =ᵐ[gam] u → E f =ᵐ[gam] fun x => exp (-eval x W / 2) * u x := by
  obtain ⟨m, hm⟩ := hW
  --> m : ℝ;  hm : ∀ (x : σ → ℝ), m ≤ (eval x) W
  have a : MemLp (fun x => exp (-eval x W / 2)) ⊤ gam := memLp_top_of_bound
    ((continuous_eval W).neg.div_const 2).rexp.aestronglyMeasurable (exp (-m / 2))
    (.of_forall fun x => by grw [norm_eq_abs, abs_exp, hm x])
  let E := (ContinuousLinearMap.mul ℝ ℝ).holderL gam ⊤ 2 2 a.toLp
  have e {f : L2 σ} {u} (e : f =ᵐ[gam] u) : E f =ᵐ[gam] fun x => exp (-eval x W / 2) * u x :=
    (ContinuousLinearMap.coeFn_holder ..).trans (a.coeFn_toLp.mul e)
  refine ⟨E, ContinuousLinearMap.isSelfAdjoint_iff_isSymmetric.2 fun f g => ?_, e⟩
  --> f g : ↥(Lp ℝ 2 gam)  ⊢ ⟪↑E f, g⟫ = ⟪f, ↑E g⟫
  refine (L2_inner (e .rfl) .rfl).trans (.trans ?_ (L2_inner .rfl (e .rfl)).symm)
  --> ⊢ ∫ (x : σ → ℝ), rexp (-(eval x) W / 2) * ↑↑f x * ↑↑g x ∂gam = ∫ (x : σ → ℝ), ↑↑f x * (rexp (-(eval x) W / 2) * ↑↑g x) ∂gam
  congr! 2; /-> x✝ : σ → ℝ  ⊢ rexp (-(eval x✝) W / 2) * ↑↑f x✝ * ↑↑g x✝ = ↑↑f x✝ * (rexp (-(eval x✝) W / 2) * ↑↑g x✝) -/ ring

/-- `exp (-W) ≤ c exp (θ ⬝ N)` on the vector `g`. -/
def Bound (θ : σ → ℝ) (W : P σ) (c : ℝ) (g : P σ) : Prop :=
  ∫ x, exp (-eval x W) * eval x g ^ 2 ∂gam ≤ c * form (fun α => exp (en θ α)) g g

def Sh : L2 σ →L[ℝ] L2 σ := (mker_ker (pos_smul h one_half_pos)).T

lemma Sh_toL (f : P σ) : Sh h (toL f) = toL (meh (bb ((1 / 2 : ℝ) • θ)) f) := S_toL (pos_smul h one_half_pos) f
lemma Sh_sa : IsSelfAdjoint (Sh h) := Ker.T_sa _
lemma Sh_sq : Sh h * Sh h = (mker_ker h).T := op_ext fun f => by
  --> ⊢ (Sh h * Sh h) (toL f) = ⋯.T (toL f)
  norm_num [Sh_toL, S_toL h, meh_meh, ← bb_add, ← add_smul]

attribute [irreducible] Sh
lemma meh_comm (a b : σ → ℝ) (f : P σ) : meh a (meh b f) = meh b (meh a f) := by simp [meh_meh, mul_comm]

section
variable {E : L2 σ →L[ℝ] L2 σ} (hE : ∀ {f : L2 σ} {u}, f =ᵐ[gam] u → E f =ᵐ[gam] fun x => exp (-eval x W / 2) * u x)
include hE

lemma bound_iff (c f) : Bound θ W c (meh (bb ((1 / 2 : ℝ) • θ)) f) ↔ ‖(E * Sh h) (toL f)‖ ^ 2 ≤ c * ‖toL f‖ ^ 2 := by
  simp [Bound, Sh_toL, toL_norm, L2_norm (hE (toL_ae _)), form_meh, form_meh', mpow_bb, en_smul, ← exp_add,
    mul_pow, ← exp_nat_mul]
  --> ⊢ ∫ (x : σ → ℝ), rexp (-(eval x) W) * (eval x) ((meh (bb (2⁻¹ • θ))) f) ^ 2 ∂gam ≤ c * form (fun α => rexp (en θ α + -(2⁻¹ * en θ α) + -(2⁻¹ * en θ α))) f f ↔ ∫ (x : σ → ℝ), rexp (2 * (-(eval x) W / 2)) * (eval x) ((meh (bb (2⁻¹ • θ))) f) ^ 2 ∂gam ≤ c * form (fun x => 1) f f
  ring_nf; /-> ⊢ ∫ (x : σ → ℝ), rexp (-(eval x) W) * (eval x) ((meh (bb ((1 / 2) • θ))) f) ^ 2 ∂gam ≤ c * form (fun α => rexp 0) f f ↔ ∫ (x : σ → ℝ), rexp (-(eval x) W) * (eval x) ((meh (bb ((1 / 2) • θ))) f) ^ 2 ∂gam ≤ c * form (fun x => 1) f f -/ simp

lemma bound_op {c} (hc : ‖E * Sh h‖ ^ 2 ≤ c) (g) : Bound θ W c g := by
  have := (bound_iff h hE c (meh (bb (-((1 / 2 : ℝ) • θ))) g)).2 (by grw [(E * Sh h).le_opNorm, mul_pow, hc])
  --> this : Bound θ W c ((meh (bb ((1 / 2) • θ))) ((meh (bb (-((1 / 2) • θ)))) g))
  rwa [meh_meh, ← bb_add, add_neg_cancel, show bb 0 = 1 by ext; simp [bb], meh_id] at this
end

include h hW

theorem transfer : ∃ c, 0 ≤ c ∧ (∀ j, c ^ (2 * j + 2) ≤ cyc (kk θ W) (2 * j + 2)) ∧
    (∀ j i, cyc (kk θ W) (2 * j + (i + 1) + 2) ≤ c ^ (i + 1) * cyc (kk θ W) (2 * j + 2)) ∧ (∀ g, Bound θ W c g) ∧
    ((∀ x, eval (-x) W = eval x W) → ∀ d, 0 < d → (∀ g, meh (-1) g = g → Bound θ W d g) → c ≤ d) := by
  have k := kk_ker h hW
  --> k : Ker (kk θ W)
  obtain ⟨E, sa, hE⟩ := exists_mu hW
  --> E : L2 σ →L[ℝ] L2 σ;  sa : IsSelfAdjoint E
  --> hE : ∀ {f : L2 σ} {u : (σ → ℝ) → ℝ}, ↑↑f =ᵐ[gam] u → ↑↑(E f) =ᵐ[gam] fun x => rexp (-(eval x) W / 2) * u x
  have e : k.T = E * Sh h * star (E * Sh h) := by
    rw [star_mul, sa.star_eq, (Sh_sa h).star_eq, mul_assoc, ← mul_assoc (Sh h), Sh_sq]
    --> ⊢ k.T = E * (⋯.T * E)
    refine ContinuousLinearMap.ext fun f => Lp.ext <| (k.T_ae f).trans <| .trans (.of_forall fun x => ?_)
      (hE ((mker_ker h).T_ae (E f))).symm
    --> f : L2 σ;  x : σ → ℝ  ⊢ (fun x => ⟪k.k x, f⟫) x = rexp (-(eval x) W / 2) * ⟪⋯.k x, E f⟫
    simp only [k.k_inner, L2_inner (Ker.k_ae ..) (hE .rfl), ← integral_const_mul, kk]
    --> ⊢ ∫ (y : σ → ℝ), rexp (-(eval x) W / 2) * rexp (-(eval y) W / 2) * mker θ x y * ↑↑f y ∂gam = ∫ (a : σ → ℝ), rexp (-(eval x) W / 2) * (mker θ x a * (rexp (-(eval a) W / 2) * ↑↑f a)) ∂gam
    congr! 2; /-> ⊢ rexp (-(eval x) W / 2) * rexp (-(eval x✝) W / 2) * mker θ x x✝ * ↑↑f x✝ = rexp (-(eval x) W / 2) * (mker θ x x✝ * (rexp (-(eval x✝) W / 2) * ↑↑f x✝)) -/ ring
  refine ⟨‖k.T‖, norm_nonneg _, k.le_cyc, k.cyc_le, bound_op h hE (op_star e),
    fun ev d hd b => ?_⟩
  --> ev : ∀ (x : σ → ℝ), (eval (-x)) W = (eval x) W;  d : ℝ;  hd : 0 < d
  --> b : ∀ (g : P σ), (meh (-1)) g = g → Bound θ W d g  ⊢ ‖k.T‖ ≤ d
  have RS : Commute Rf (Sh h) := op_ext fun f => by simp [Sh_toL, Rf_toL, meh_comm (-1)]
  have RE : Commute Rf E := ContinuousLinearMap.ext fun f => Lp.ext <| (Rf_ae (hE .rfl)).trans
    (by simpa [ev] using (hE (Rf_ae .rfl)).symm)
  have RR (f : L2 σ) : Rf (Rf f) = f := Lp.ext (by simpa using Rf_ae (Rf_ae (f := f) .rfl))
  have cm {A : L2 σ →L[ℝ] L2 σ} (c : Commute Rf A) {f} (e : Rf f = f) : Rf (A f) = A f :=
    (DFunLike.congr_fun c f).trans (congrArg A e)
  have a (f) : ‖(E * Sh h) (f + Rf f)‖ ^ 2 ≤ d * ‖f + Rf f‖ ^ 2 := by
    refine toL_dense.induction_on f (isClosed_le (by fun_prop) (by fun_prop)) fun f => ?_
    --> f : P σ  ⊢ ‖(E * Sh h) (toL f + Rf (toL f))‖ ^ 2 ≤ d * ‖toL f + Rf (toL f)‖ ^ 2
    rw [Rf_toL, ← map_add, ← bound_iff h hE]
    --> ⊢ Bound θ W d ((meh (bb ((1 / 2) • θ))) (f + (meh (-1)) f))
    exact b _ (by simp [meh_meh, add_comm])
  have RA := RE.mul_right RS
  --> RA : Commute Rf (E * Sh h)
  have RB : Commute Rf (star (E * Sh h)) := by rw [star_mul, sa.star_eq, (Sh_sa h).star_eq]; /-> ⊢ Commute Rf (Sh h * E) -/ exact RS.mul_right RE
  generalize E * Sh h = A at *
  --> A : L2 σ →L[ℝ] L2 σ;  e : k.T = A * star A;  a : ∀ (f : L2 σ), ‖A (f + Rf f)‖ ^ 2 ≤ d * ‖f + Rf f‖ ^ 2
  --> RA : Commute Rf A;  RB : Commute Rf (star A)
  replace a {f} (e : Rf f = f) : ‖A f‖ ^ 2 ≤ d * ‖f‖ ^ 2 := by
    have := a ((1 / 2 : ℝ) • f)
    --> this : ‖A ((1 / 2) • f + Rf ((1 / 2) • f))‖ ^ 2 ≤ d * ‖(1 / 2) • f + Rf ((1 / 2) • f)‖ ^ 2
    rwa [map_smul, e, ← add_smul, add_halves, one_smul] at this
  refine k.norm_le hd (fun f => Rf f = f) (fun f hf => ?_) fun f => ⟨|f| + Rf |f|, by simp [RR, add_comm], ?_, ?_⟩
  --> f : L2 σ;  hf : Rf f = f  ⊢ Rf (k.T f) = k.T f ∧ ‖k.T f‖ ≤ d * ‖f‖
  · rw [e]
    --> ⊢ Rf ((A * star A) f) = (A * star A) f ∧ ‖(A * star A) f‖ ≤ d * ‖f‖
    refine ⟨cm (RA.mul_right RB) hf, le_of_sq_le_mul (by positivity) ((a (cm RB hf)).trans ?_)⟩
    --> ⊢ d * ‖(star A) f‖ ^ 2 ≤ d * ‖f‖ * ‖(A * star A) f‖
    grw [← real_inner_self_eq_norm_sq, A.star_eq_adjoint, A.adjoint_inner_left, real_inner_le_norm, mul_assoc]; /-> ⊢ d * (‖f‖ * ‖A ((ContinuousLinearMap.adjoint A) f)‖) ≤ d * (‖f‖ * ‖(A * ContinuousLinearMap.adjoint A) f‖) -/ rfl
  --> f : L2 σ  ⊢ |f| ≤ |f| + Rf |f|
  · refine le_add_of_nonneg_right ((Lp.coeFn_nonneg _).1 ?_)
    --> ⊢ 0 ≤ᵐ[gam] ↑↑(Rf |f|)
    filter_upwards [Rf_ae (Lp.coeFn_abs f)] with x e using by simp [e]
  --> f : L2 σ  ⊢ ‖|f| + Rf |f|‖ ≤ 2 * ‖f‖
  · grw [norm_add_le]; /-> ⊢ ‖|f|‖ + ‖Rf |f|‖ ≤ 2 * ‖f‖ -/ simp [Rf, two_mul, norm_abs_eq_norm]

theorem bound_sqrt {c : ℝ} (hc : 0 ≤ c) (b : ∀ g, Bound θ ((2 : ℝ) • W) (c ^ 2) g) :
    ∀ g, Bound ((1 / 2 : ℝ) • θ) W c g := by
  obtain ⟨E, sa, hE⟩ := exists_mu hW
  --> E : L2 σ →L[ℝ] L2 σ;  sa : IsSelfAdjoint E
  --> hE : ∀ {f : L2 σ} {u : (σ → ℝ) → ℝ}, ↑↑f =ᵐ[gam] u → ↑↑(E f) =ᵐ[gam] fun x => rexp (-(eval x) W / 2) * u x
  have h2 := pos_smul h one_half_pos
  --> h2 : ∀ (k : σ), 0 < ((1 / 2) • θ) k
  refine bound_op h2 hE (le_trans ?_ (?_ : ‖E * E * Sh h‖ ≤ c))
  --> ⊢ ‖E * Sh h2‖ ^ 2 ≤ ‖E * E * Sh h‖
  · rw [Sh.eq_1 h, ← Sh_sq h2]; /-> ⊢ ‖E * Sh h2‖ ^ 2 ≤ ‖E * E * (Sh h2 * Sh h2)‖ -/ exact op_sqrt sa (Sh_sa h2)
  --> ⊢ ‖E * E * Sh h‖ ≤ c
  refine ContinuousLinearMap.opNorm_le_bound _ hc fun f => le_of_sq_le_sq ?_ (by positivity)
  --> f : L2 σ  ⊢ ‖(E * E * Sh h) f‖ ^ 2 ≤ (c * ‖f‖) ^ 2
  refine toL_dense.induction_on f (isClosed_le (by fun_prop) (by fun_prop)) fun f => ?_
  --> f : P σ  ⊢ ‖(E * E * Sh h) (toL f)‖ ^ 2 ≤ (c * ‖toL f‖) ^ 2
  rw [mul_pow]
  --> ⊢ ‖(E * E * Sh h) (toL f)‖ ^ 2 ≤ c ^ 2 * ‖toL f‖ ^ 2
  refine (bound_iff h (E := E * E) (W := (2 : ℝ) • W) (fun e => (hE (hE e)).trans (.of_forall fun x => ?_)) _ f).1 (b _)
  --> u✝ : (σ → ℝ) → ℝ;  e : ↑↑f✝ =ᵐ[gam] u✝;  x : σ → ℝ
  --> ⊢ (fun x => rexp (-(eval x) W / 2) * (rexp (-(eval x) W / 2) * u✝ x)) x = (fun x => rexp (-(eval x) (2 • W) / 2) * u✝ x) x
  simp only [← mul_assoc, ← exp_add, smul_eval]; /-> ⊢ rexp (-(eval x) W / 2 + -(eval x) W / 2) * u✝ x = rexp (-(2 * (eval x) W) / 2) * u✝ x -/ ring_nf

end Phi
end
end

section -- P.Torus



noncomputable section
namespace Phi
set_option maxHeartbeats 300000
set_option autoImplicit false
open Finset Filter Topology Real
open MeasureTheory MvPolynomial Problem
open scoped Matrix
/-! The partition function on a torus, in normal modes and as a trace. -/
lemma haar_ratio {E F : Type} [NormedAddCommGroup E] [NormedSpace ℝ E] [FiniteDimensional ℝ E] [MeasureSpace E]
    [BorelSpace E] [NormedAddCommGroup F] [NormedSpace ℝ F] [FiniteDimensional ℝ F] [MeasureSpace F] [BorelSpace F]
    [(volume : Measure E).IsAddHaarMeasure] [(volume : Measure F).IsAddHaarMeasure] (e : E →ₗ[ℝ] F)
    (h : Function.Surjective e) {f g : F → ℝ} (hf : Continuous f) (hg : Continuous g)
    (r : Module.finrank ℝ E = Module.finrank ℝ F := by simp [Module.finrank_pi_fintype, mul_comm]) :
    (∫ x, f x) / ∫ x, g x = (∫ x, f (e x)) / ∫ x, g (e x) := by
  obtain ⟨c, a, b, d⟩ := e.exists_map_addHaar_eq_smul_addHaar' volume volume h
  --> c : ENNReal;  a : 0 < c;  b : c < ⊤
  --> d : Measure.map (⇑e) volume = (c * Measure.addHaar Set.univ) • volume
  have m := e.continuous_of_finiteDimensional.aemeasurable (μ := volume)
  --> m : AEMeasurable (⇑e) volume
  rw [← integral_map m hf.aestronglyMeasurable, ← integral_map m hg.aestronglyMeasurable, d]
  --> ⊢ (∫ (x : F), f x) / ∫ (x : F), g x = (∫ (y : F), f y ∂(c * Measure.addHaar Set.univ) • volume) / ∫ (y : F), g y ∂(c * Measure.addHaar Set.univ) • volume
  have : Subsingleton e.ker := Submodule.subsingleton_iff_eq_bot.2 (LinearMap.ker_eq_bot.2
    ((LinearMap.injective_iff_surjective_of_finrank_eq_finrank r).2 h))
  simp only [integral_smul_measure]
  --> ⊢ (∫ (x : F), f x) / ∫ (x : F), g x = ((c * Measure.addHaar Set.univ).toReal • ∫ (x : F), f x) / (c * Measure.addHaar Set.univ).toReal • ∫ (x : F), g x
  exact (mul_div_mul_left _ _ (ENNReal.toReal_pos (mul_ne_zero a.ne' (NeZero.ne _)) (by finiteness)).ne').symm

lemma sum_shift {G M : Type} [AddGroup G] [Fintype G] [AddCommMonoid M] (f : G → M) (e : G) :
    ∑ x, f (x + e) = ∑ x, f x := Equiv.sum_comp (Equiv.addRight e) f

variable (a g c : ℝ) (m n : ℕ) [NeZero m] [NeZero n]

def action (φ : ZMod m × ZMod n → ℝ) : ℝ :=
  ∑ x, ((φ (x + (1, 0)) - φ x) ^ 2 + (φ (x + (0, 1)) - φ x) ^ 2 + a ^ 2 * φ x ^ 2) / 2
def mean (f : (ZMod m × ZMod n → ℝ) → ℝ) : ℝ := (∫ φ, f φ * exp (-action a m n φ)) / ∫ φ, exp (-action a m n φ)
def Zr : ℝ := mean a m n fun φ => exp (-(g * a ^ 2 * ∑ x, wick c (φ x)))
def Gm : Matrix (ZMod n) (ZMod n) ℝ := per n (Jf a) * Ha (Λ := ZMod n)
def Vp : P (ZMod n) := ∑ x, (lin (Gm a n x) ^ 4 - 6 * C c * lin (Gm a n x) ^ 2 + 3 * C c ^ 2)
def fld {Λ : Type} [AddCommGroup Λ] [Fintype Λ] [DecidableEq Λ] [Four Λ] (D ξ : Λ → ℝ) : Λ → ℝ :=
  act Ha fun k => √(D k) * ξ k

@[fun_prop] lemma action_cont : Continuous (action a m n) := by unfold action; /-> ⊢ Continuous fun φ => ∑ x, ((φ (x + (1, 0)) - φ x) ^ 2 + (φ (x + (0, 1)) - φ x) ^ 2 + a ^ 2 * φ x ^ 2) / 2 -/ fun_prop
@[fun_prop] lemma wick_cont : Continuous (wick c) := by unfold wick; /-> ⊢ Continuous fun t => t ^ 4 - 6 * c * t ^ 2 + 3 * c ^ 2 -/ fun_prop
lemma wick_ge (t) : -6 * c ^ 2 ≤ wick c t := by rw [wick]; /-> ⊢ -6 * c ^ 2 ≤ t ^ 4 - 6 * c * t ^ 2 + 3 * c ^ 2 -/ linarith [sq_nonneg (t ^ 2 - 3 * c)]
lemma eval_Vp (v) : eval v (Vp a c n) = ∑ x, wick c (act (Gm a n) v x) := by simp [Vp, wick, lin, act]
lemma Vp_low {g : ℝ} (h : 0 ≤ g) : Low (g • Vp a c n) :=
  ⟨g * ∑ _ : ZMod n, -6 * c ^ 2, fun x => by grw [smul_eval, eval_Vp, ← wick_ge]⟩

lemma Zr_symm : Zr a g c m n = Zr a g c n m := by
  rw [Zr, mean, haar_ratio (LinearEquiv.funCongrLeft ℝ ℝ (.prodComm (ZMod m) (ZMod n))).toLinearMap
    (LinearEquiv.surjective _) (by fun_prop) (by fun_prop)]
  --> ⊢ (∫ (x : ZMod n × ZMod m → ℝ), rexp (-(g * a ^ 2 * ∑ x_1, wick c (↑(LinearEquiv.funCongrLeft ℝ ℝ (Equiv.prodComm (ZMod m) (ZMod n))) x x_1))) * rexp (-action a m n (↑(LinearEquiv.funCongrLeft ℝ ℝ (Equiv.prodComm (ZMod m) (ZMod n))) x))) / ∫ (x : ZMod n × ZMod m → ℝ), rexp (-action a m n (↑(LinearEquiv.funCongrLeft ℝ ℝ (Equiv.prodComm (ZMod m) (ZMod n))) x)) = Zr a g c n m
  simp only [Zr, mean, action, ← (Equiv.prodComm (ZMod m) (ZMod n)).sum_comp]
  simp [add_comm]

variable {a m n} (h : 0 < a)
include h

lemma mean_gauss {f} (hf : Continuous f) : mean a m n f = ∫ ξ, f (fld (Cv a) ξ) ∂gam := by
  have p := Cv_pos (m := m) (n := n) h
  --> p : ∀ (k : ZMod m × ZMod n), 0 < Cv a k
  have e (ξ : ZMod m × ZMod n → ℝ) :
      exp (-action a m n (fld (Cv a) ξ)) = rho ξ * √(2 * π) ^ Fintype.card (ZMod m × ZMod n) := by
    rw [rho_eq, div_mul_cancel₀ _ (by positivity), action, ← sum_div, sum_add_distrib, sum_add_distrib, dirichlet,
      dirichlet, ← mul_sum, fld, hat_hat, hat_sq]
    --> ⊢ rexp (-((∑ k, (2 - 2 * cs k (1, 0)) * (√(Cv a k) * ξ k) ^ 2 + ∑ k, (2 - 2 * cs k (0, 1)) * (√(Cv a k) * ξ k) ^ 2 + a ^ 2 * ∑ x, (√(Cv a x) * ξ x) ^ 2) / 2)) = rexp (∑ k, -ξ k ^ 2 / 2)
    simp only [mul_sum, ← sum_add_distrib, sum_div, ← sum_neg_distrib, mul_pow, sq_sqrt (p _).le]
    --> ⊢ rexp (∑ x, -(((2 - 2 * cs x (1, 0)) * (Cv a x * ξ x ^ 2) + (2 - 2 * cs x (0, 1)) * (Cv a x * ξ x ^ 2) + a ^ 2 * (Cv a x * ξ x ^ 2)) / 2)) = rexp (∑ k, -ξ k ^ 2 / 2)
    congr! 2 with k
    --> k : ZMod m × ZMod n;  a✝ : k ∈ univ
    --> ⊢ -(((2 - 2 * cs k (1, 0)) * (Cv a k * ξ k ^ 2) + (2 - 2 * cs k (0, 1)) * (Cv a k * ξ k ^ 2) + a ^ 2 * (Cv a k * ξ k ^ 2)) / 2) = -ξ k ^ 2 / 2
    have : (a ^ 2 + (2 - 2 * cs k (0, 1)) + (2 - 2 * cs k (1, 0))) * Cv a k = 1 := by
      simpa [Cv, lap, cs, Four.ch] using inv_mul_cancel₀ (p k).ne'
    linear_combination -ξ k ^ 2 / 2 * this
  obtain ⟨L, hL⟩ : ∃ L : Module.End ℝ (ZMod m × ZMod n → ℝ), ⇑L = fld (Cv a) :=
    ⟨⟨⟨fld (Cv a), by simp [fld, _root_.funext_iff, mul_add, act_vadd]⟩,
      by simp [fld, _root_.funext_iff, act, mul_sum, mul_left_comm]⟩, rfl⟩
  rw [mean, haar_ratio L _ (by fun_prop) (by fun_prop)] <;> rw [hL]
  --> ⊢ (∫ (x : ZMod m × ZMod n → ℝ), f (fld (Cv a) x) * rexp (-action a m n (fld (Cv a) x))) / ∫ (x : ZMod m × ZMod n → ℝ), rexp (-action a m n (fld (Cv a) x)) = …
  · have := (integral_gam (σ := ZMod m × ZMod n) fun _ => 1).symm
    --> this : ∫ (x : ZMod m × ZMod n → ℝ), rho x * 1 = ∫ (x : ZMod m × ZMod n → ℝ), 1 ∂gam
    simp at this
    --> this : ∫ (x : ZMod m × ZMod n → ℝ), rho x = 1
    simp [e, ← mul_assoc, integral_mul_const, this, integral_gam, mul_comm (f _), mul_right_comm _ _ (f _)]
    --> ⊢ (∫ (a_1 : ZMod m × ZMod n → ℝ), rho a_1 * f (fld (Cv a) a_1)) * (√2 * √π) ^ (m * n) / (√2 * √π) ^ (m * n) = ∫ (x : ZMod m × ZMod n → ℝ), rho x * f (fld (Cv a) x)
    field
  --> ⊢ Function.Surjective (fld (Cv a))
  · exact fun φ => ⟨fun k => (√(Cv a k))⁻¹ * act Ha φ k, by simp [fld, (sqrt_pos.2 (p _)).ne']⟩

omit h in
lemma Cv_even : (Cv (m := m) (n := n) a).Even := fun _ => by simp [Cv]

lemma partition_eq : partition a m = Zr a (1 / 4) (cM a m m) m m := by
  have : mean a m m (fun φ => φ 0 ^ 2) = cM a m m := by
    have := Ex_cre (fun k : Site m => Ha 0 k * √(Cv a k)) (lin fun k => Ha 0 k * √(Cv a k))
    --> this : Ex ((cre fun k => Ha 0 k * √(Cv a k)) (lin fun k => Ha 0 k * √(Cv a k))) = 0
    rw [cre_def, der_lin, map_sub, Ex_C, sub_eq_zero] at this
    --> this : Ex ((lin fun k => Ha 0 k * √(Cv a k)) * lin fun k => Ha 0 k * √(Cv a k)) = (fun k => Ha 0 k * √(Cv a k)) ⬝ᵥ fun k => Ha 0 k * √(Cv a k)
    rw [mean_gauss h (by fun_prop)]
    --> ⊢ ∫ (ξ : ZMod m × ZMod m → ℝ), fld (Cv a) ξ 0 ^ 2 ∂gam = cM a m m
    refine .trans (by simp [Ex, fld, lin, act, sq, mul_assoc]) (this.trans ?_)
    --> ⊢ ((fun k => Ha 0 k * √(Cv a k)) ⬝ᵥ fun k => Ha 0 k * √(Cv a k)) = cM a m m
    simp [dotProduct, ← sq, mul_pow, (Cv_pos h _).le, ← mul_comm (Cv a _), circ_diag 0 (Cv (m := m) (n := m) a) Cv_even, cM]
  simp only [← this, Zr, one_div_mul_eq_div, ← neg_mul]; /-> ⊢ partition a m = mean a m m fun φ => rexp (-(a ^ 2 / 4) * ∑ x, wick (mean a m m fun φ => φ 0 ^ 2) (φ x)) -/ rfl

lemma Zr_bound {g : ℝ} (hg : 0 ≤ g) : 0 < Zr a g c m n ∧ Zr a g c m n ≤ exp (g * a ^ 2 * (m * n * (6 * c ^ 2))) := by
  have e (φ : ZMod m × ZMod n → ℝ) :
      ‖exp (-(g * a ^ 2 * ∑ x, wick c (φ x)))‖ ≤ exp (g * a ^ 2 * (m * n * (6 * c ^ 2))) := by
    grw [norm_eq_abs, abs_exp, ← wick_ge]; /-> ⊢ rexp (-(g * a ^ 2 * ∑ x, -6 * c ^ 2)) ≤ rexp (g * a ^ 2 * (↑m * ↑n * (6 * c ^ 2))) -/ simp
  rw [Zr, mean_gauss h (by fun_prop)]
  --> ⊢ 0 < ∫ (ξ : ZMod m × ZMod n → ℝ), rexp (-(g * a ^ 2 * ∑ x, wick c (fld (Cv a) ξ x))) ∂gam ∧ ∫ (ξ : ZMod m × ZMod n → ℝ), rexp (-(g * a ^ 2 * ∑ x, wick c (fld (Cv a) ξ x))) ∂gam ≤ …
  exact ⟨integral_exp_pos (.of_bound (by unfold fld act; exact Continuous.aestronglyMeasurable (by fun_prop)) _ (.of_forall fun _ => e _)),
    (le_norm_self _).trans ((norm_integral_le_of_norm_le_const (.of_forall fun _ => e _)).trans (by simp))⟩

lemma Gm_norm {E : Type} [SeminormedAddCommGroup E] [InnerProductSpace ℝ E] (v : ZMod n → E) :
    ∑ x, ‖act (Gm a n) v x‖ ^ 2 = ∑ k, cv (a ^ 2 + lap k) * ‖v k‖ ^ 2 := by
  simpa [act_act, Gm] using norm_act (act Ha v) (Jf_gram h)

lemma Gm_gram : (Gm a n)ᵀ * Gm a n = .diagonal fun k => cv (a ^ 2 + lap k) := by
  rw [Gm, Matrix.transpose_mul, mul_assoc, ← mul_assoc (per _ _)ᵀ, Jf_gram h, circ, mul_assoc _ Ha Ha]
  --> ⊢ Haᵀ * ((Ha * …) * (Ha * Ha)) = Matrix.diagonal fun k => cv (a ^ 2 + lap k)
  simp [← mul_assoc]

lemma action_Gm (v : ZMod m → ZMod n → ℝ) : action a m n (fun p => act (Gm a n) (v p.1) p.2) =
    ∑ t, ∑ k, cv (a ^ 2 + lap k) * ((v (t + 1) k - v t k) ^ 2 + (a ^ 2 + lap k) * v t k ^ 2) / 2 := by
  rw [action, Fintype.sum_prod_type]
  --> ⊢ ∑ x, ∑ y, ((act (Gm a n) (v ((x, y) + (1, 0)).1) ((x, y) + (1, 0)).2 - act (Gm a n) (v (x, y).1) (x, y).2) ^ 2 + (act (Gm a n) (v ((x, y) + (0, 1)).1) ((x, y) + (0, 1)).2 - act (Gm a n) (v (x, y).1) (x, y).2) ^ 2 + a ^ 2 * act (Gm a n) (v (x, y).1) (x, y).2 ^ 2) / 2 = …
  congr! 1 with t
  --> t : ZMod m;  a✝ : t ∈ univ
  --> ⊢ ∑ y, ((act (Gm a n) (v ((t, y) + (1, 0)).1) ((t, y) + (1, 0)).2 - act (Gm a n) (v (t, y).1) (t, y).2) ^ 2 + (act (Gm a n) (v ((t, y) + (0, 1)).1) ((t, y) + (0, 1)).2 - act (Gm a n) (v (t, y).1) (t, y).2) ^ 2 + a ^ 2 * act (Gm a n) (v (t, y).1) (t, y).2 ^ 2) / 2 = …
  have a1 := Gm_norm (n := n) (E := ℝ) h
  --> a1 : ∀ (v : ZMod n → ℝ), ∑ x, ‖act (Gm a n) v x‖ ^ 2 = ∑ k, cv (a ^ 2 + lap k) * ‖v k‖ ^ 2
  have a2 := norm_act (act Ha (v t)) (A := Dm n 1 * per n (Jf a)) (φ := fun k => den 1 k * cv (a ^ 2 + lap k))
    (by rw [gram_mul Dm_circ (B := per n _) ⟨_, rfl⟩, Dm_gram, Jf_gram h, circ_mul])
  --> a2 : ∑ x, ‖act (Dm n 1 * per n (Jf a)) (act Ha (v t)) x‖ ^ 2 = ∑ k, den 1 k * cv (a ^ 2 + lap k) * ‖act Ha (act Ha (v t)) k‖ ^ 2
  rw [← act_act, act_act _ Ha, ← Gm, ← sum_shift _ 1] at a2
  --> a2 : ∑ x, ‖act (Dm n 1) (act (Gm a n) (v t)) (x + 1)‖ ^ 2 = …
  simp [Dm, den] at a1 a2
  --> a1 : ∀ (v : ZMod n → ℝ), ∑ x, act (Gm a n) v x ^ 2 = ∑ x, cv (a ^ 2 + lap x) * v x ^ 2
  --> a2 : ∑ x, (act (Gm a n) (v t) (x + 1) - act (Gm a n) (v t) x) ^ 2 = ∑ x, lap x * cv (a ^ 2 + lap x) * v t x ^ 2
  rw [← sum_div]
  --> ⊢ (∑ i, ((act (Gm a n) (v ((t, i) + (1, 0)).1) ((t, i) + (1, 0)).2 - act (Gm a n) (v (t, i).1) (t, i).2) ^ 2 + (act (Gm a n) (v ((t, i) + (0, 1)).1) ((t, i) + (0, 1)).2 - act (Gm a n) (v (t, i).1) (t, i).2) ^ 2 + a ^ 2 * act (Gm a n) (v (t, i).1) (t, i).2 ^ 2)) / 2 = …
  simp [sum_add_distrib, a2, ← act_vsub, ← mul_sum, a1]
  --> ⊢ (∑ x, cv (a ^ 2 + lap x) * (v (t + 1) x - v t x) ^ 2 + ∑ x, lap x * cv (a ^ 2 + lap x) * v t x ^ 2 + a ^ 2 * ∑ x, cv (a ^ 2 + lap x) * v t x ^ 2) / 2 = …
  simp only [mul_sum, ← sum_add_distrib, sum_div]
  --> ⊢ ∑ i, (cv (a ^ 2 + lap i) * (v (t + 1) i - v t i) ^ 2 + lap i * cv (a ^ 2 + lap i) * v t i ^ 2 + a ^ 2 * (cv (a ^ 2 + lap i) * v t i ^ 2)) / 2 = …
  congr! 1; /-> x✝ : ZMod n;  a✝ : x✝ ∈ univ  ⊢ (cv (a ^ 2 + lap x✝) * (v (t + 1) x✝ - v t x✝) ^ 2 + lap x✝ * cv (a ^ 2 + lap x✝) * v t x✝ ^ 2 + a ^ 2 * (cv (a ^ 2 + lap x✝) * v t x✝ ^ 2)) / 2 = cv (a ^ 2 + lap x✝) * ((v (t + 1) x✝ - v t x✝) ^ 2 + (a ^ 2 + lap x✝) * v t x✝ ^ 2) / 2 -/ ring

lemma weight_Gm : ∃ K ≠ 0, ∀ v : ZMod m → ZMod n → ℝ, ∏ t, rho (v t) * mker (tha a) (v t) (v (t + 1)) =
    exp (-action a m n fun p => act (Gm a n) (v p.1) p.2) / K := by
  refine ⟨∏ _ : ZMod m, ∏ k : ZMod n, √(2 * π) * √(1 - bb (tha a) k ^ 2),
    (prod_pos fun _ _ => prod_pos fun k _ => by positivity [bb_lt (tha_pos h) k]).ne', fun v => ?_⟩
  --> v : ZMod m → ZMod n → ℝ  ⊢ … = … / ∏ x, ∏ k, √(2 * π) * √(1 - bb (tha a) k ^ 2)
  simp only [rho, mker, ← prod_mul_distrib, rho1, mk1, div_mul_div_comm, ← exp_add]
  --> ⊢ ∏ t, ∏ x, rexp (-v t x ^ 2 / 2 + (2 * bb (tha a) x * v t x * v (t + 1) x - bb (tha a) x ^ 2 * (v t x ^ 2 + v (t + 1) x ^ 2)) / (2 * (1 - bb (tha a) x ^ 2))) / (√(2 * π) * √(1 - bb (tha a) x ^ 2)) = …
  simp only [prod_div_distrib, ← exp_sum, action_Gm h]
  --> ⊢ rexp (∑ x, ∑ x_1, (-v x x_1 ^ 2 / 2 + (2 * bb (tha a) x_1 * v x x_1 * v (x + 1) x_1 - bb (tha a) x_1 ^ 2 * (v x x_1 ^ 2 + v (x + 1) x_1 ^ 2)) / (2 * (1 - bb (tha a) x_1 ^ 2)))) / ∏ x, ∏ x, √(2 * π) * √(1 - bb (tha a) x ^ 2) = rexp (-∑ t, ∑ k, cv (a ^ 2 + lap k) * ((v (t + 1) k - v t k) ^ 2 + (a ^ 2 + lap k) * v t k ^ 2) / 2) / …
  congr 2
  --> ⊢ ∑ x, ∑ x_1, (-v x x_1 ^ 2 / 2 + (2 * bb (tha a) x_1 * v x x_1 * v (x + 1) x_1 - bb (tha a) x_1 ^ 2 * (v x x_1 ^ 2 + v (x + 1) x_1 ^ 2)) / (2 * (1 - bb (tha a) x_1 ^ 2))) = -∑ t, ∑ k, cv (a ^ 2 + lap k) * ((v (t + 1) k - v t k) ^ 2 + (a ^ 2 + lap k) * v t k ^ 2) / 2
  rw [eq_neg_iff_add_eq_zero]
  --> ⊢ ∑ x, ∑ x_1, (-v x x_1 ^ 2 / 2 + (2 * bb (tha a) x_1 * v x x_1 * v (x + 1) x_1 - bb (tha a) x_1 ^ 2 * (v x x_1 ^ 2 + v (x + 1) x_1 ^ 2)) / (2 * (1 - bb (tha a) x_1 ^ 2))) + ∑ t, ∑ k, cv (a ^ 2 + lap k) * ((v (t + 1) k - v t k) ^ 2 + (a ^ 2 + lap k) * v t k ^ 2) / 2 = 0
  simp only [← sum_add_distrib]
  --> ⊢ ∑ x, ∑ x_1, (-v x x_1 ^ 2 / 2 + … + cv (a ^ 2 + lap x_1) * ((v (x + 1) x_1 - v x x_1) ^ 2 + (a ^ 2 + lap x_1) * v x x_1 ^ 2) / 2) = 0
  refine sum_comm.trans (sum_eq_zero fun k _ => ?_)
  --> k : ZMod n;  x✝ : k ∈ univ
  --> ⊢ ∑ x, (-v x k ^ 2 / 2 + (2 * bb (tha a) k * v x k * v (x + 1) k - bb (tha a) k ^ 2 * (v x k ^ 2 + v (x + 1) k ^ 2)) / (2 * (1 - bb (tha a) k ^ 2)) + cv (a ^ 2 + lap k) * ((v (x + 1) k - v x k) ^ 2 + (a ^ 2 + lap k) * v x k ^ 2) / 2) = 0
  rw [← sub_eq_zero.2 (sum_shift (v · k ^ 2 * (rt (a ^ 2 + lap k) - rt (a ^ 2 + lap k) ^ 2) / (2 * (1 - rt (a ^ 2 + lap k) ^ 2))) 1),
    ← sum_sub_distrib, bb, tha, ← rt, cv]
  congr! 1 with t
  --> t : ZMod m;  a✝ : t ∈ univ  ⊢ (long)
  have p := t_pos h k
  --> p : 0 < a ^ 2 + lap k  ⊢ (long)
  have := rt_sq_lt p
  --> this : 0 < 1 - rt (a ^ 2 + lap k) ^ 2  ⊢ (long)
  field_simp
  --> ⊢ -(v t k ^ 2 * (1 - rt (a ^ 2 + lap k) ^ 2)) + rt (a ^ 2 + lap k) * (v t k * 2 * v (t + 1) k - rt (a ^ 2 + lap k) * (v t k ^ 2 + v (t + 1) k ^ 2)) + rt (a ^ 2 + lap k) * ((v (t + 1) k - v t k) ^ 2 + v t k ^ 2 * (a ^ 2 + lap k)) = rt (a ^ 2 + lap k) * (1 - rt (a ^ 2 + lap k)) * (v (t + 1) k ^ 2 - v t k ^ 2)
  linear_combination -v t k ^ 2 * rt_eq p

lemma Zr_cyc : Zr a g c m n = cyc (kk (tha a) ((g * a ^ 2) • Vp a c n)) m / cyc (mker (tha (n := n) a)) m := by
  obtain ⟨K, k0, e⟩ := weight_Gm (m := m) (n := n) h
  --> K : ℝ;  k0 : K ≠ 0
  --> e : ∀ (v : ZMod m → ZMod n → ℝ), ∏ t, rho (v t) * mker (tha a) (v t) (v (t + 1)) = rexp (-action a m n fun p => act (Gm a n) (v p.1) p.2) / K
  rw [Zr, mean, haar_ratio (E := ZMod m → ZMod n → ℝ) ⟨⟨fun v (p : _ × _) => act (Gm a n) (v p.1) p.2,
    fun _ _ => _root_.funext fun _ => act_vadd ..⟩, fun _ _ => _root_.funext fun _ => act_vsmul ..⟩ _ (by fun_prop) (by fun_prop)]
  --> ⊢ (∫ (x : ZMod m → ZMod n → ℝ), rexp (-(g * a ^ 2 * ∑ x_1, wick c ({ toFun := fun v p => act (Gm a n) (v p.1) p.2, map_add' := ⋯, map_smul' := ⋯ } x x_1))) * rexp (-action a m n ({ toFun := fun v p => act (Gm a n) (v p.1) p.2, map_add' := ⋯, map_smul' := ⋯ } x))) / ∫ (x : ZMod m → ZMod n → ℝ), rexp (-action a m n ({ toFun := fun v p => act (Gm a n) (v p.1) p.2, map_add' := ⋯, map_smul' := ⋯ } x)) = …
  · rw [← div_div_div_cancel_right₀ k0, ← integral_div K, ← integral_div K, cyc, cyc]
    --> ⊢ (∫ (a_1 : ZMod m → ZMod n → ℝ), rexp (-(g * a ^ 2 * ∑ x, wick c (… a_1 x))) * rexp (-action a m n (… a_1)) / K) / ∫ (a_1 : ZMod m → ZMod n → ℝ), rexp (-action a m n (… a_1)) / K = (∫ (φ : ZMod m → ZMod n → ℝ), ∏ t, rho (φ t) * kk (tha a) ((g * a ^ 2) • Vp a c n) (φ t) (φ (t + 1))) / ∫ (φ : ZMod m → ZMod n → ℝ), ∏ t, rho (φ t) * mker (tha a) (φ t) (φ (t + 1))
    congr 2 <;> ext v
    swap; /-> v : ZMod m → ZMod n → ℝ  ⊢ rexp (-action a m n (… v)) / K = ∏ t, rho (v t) * mker (tha a) (v t) (v (t + 1)) -/ exact (e v).symm
    --> v : ZMod m → ZMod n → ℝ
    --> ⊢ rexp (-(g * a ^ 2 * ∑ x, wick c (… v x))) * rexp (-action a m n (… v)) / K = ∏ t, rho (v t) * kk (tha a) ((g * a ^ 2) • Vp a c n) (v t) (v (t + 1))
    simp only [kk, mul_left_comm (rho _)]
    --> ⊢ … = ∏ t, rexp (-(eval (v t)) ((g * a ^ 2) • Vp a c n) / 2) * rexp (-(eval (v (t + 1))) ((g * a ^ 2) • Vp a c n) / 2) * (rho (v t) * mker (tha a) (v t) (v (t + 1)))
    rw [prod_mul_distrib, e, mul_div_assoc, prod_mul_distrib, ← exp_sum, ← exp_sum,
      sum_shift fun t => -eval (v t) ((g * a ^ 2) • Vp a c n) / 2]
    --> ⊢ … * (… / K) = rexp (∑ x, -(eval (v x)) ((g * a ^ 2) • Vp a c n) / 2) * rexp (∑ x, -(eval (v x)) ((g * a ^ 2) • Vp a c n) / 2) * (rexp (-action a m n fun p => act (Gm a n) (v p.1) p.2) / K)
    simp [← exp_add, ← sum_div, eval_Vp, ← mul_sum, Fintype.sum_prod_type]
  --> ⊢ Function.Surjective ⇑{ toFun := fun v p => act (Gm a n) (v p.1) p.2, map_add' := ⋯, map_smul' := ⋯ }
  have u : IsUnit (Gm a n) := isUnit_of_mul_isUnit_right (x := (Gm a n)ᵀ)
    (by simp [Gm_gram h, Pi.isUnit_iff, (cv_pos (t_pos h _)).ne'])
  choose f e using Matrix.mulVec_surjective_iff_isUnit.2 u
  --> f : (ZMod n → ℝ) → ZMod n → ℝ;  e : ∀ (b : ZMod n → ℝ), Gm a n *ᵥ f b = b
  exact fun φ => ⟨fun t => f fun x => φ (t, x), _root_.funext fun p => congrFun (e _) p.2⟩

/-- The logarithm `l` of the top eigenvalue of the transfer operator on a ring of `n` sites. -/
theorem exists_lam (n : ℕ) [NeZero n] {g : ℝ} (hg : 0 ≤ g) : ∃ l : ℝ,
    (∀ (m : ℕ) [NeZero m], 2 ∣ m → m * l ≤ log (Zr a g c m n) + lf a m n ∧
      ∀ (M : ℕ) [NeZero M], m < M → log (Zr a g c M n) ≤ (M - m) * l + log (Zr a g c m n) + lf a m n) ∧
    (∀ f, Bound (tha a) ((g * a ^ 2) • Vp a c n) (exp l) f) ∧
    ∀ d, (∀ f, meh (-1) f = f → Bound (tha a) ((g * a ^ 2) • Vp a c n) (exp d) f) → l ≤ d := by
  obtain ⟨l, l0, a1, a2, a3, a4⟩ := transfer (tha_pos h) (Vp_low a c n (mul_nonneg hg (sq_nonneg a)))
  --> l : ℝ;  l0 : 0 ≤ l
  --> a1 : ∀ (j : ℕ), l ^ (2 * j + 2) ≤ cyc (kk (tha a) ((g * a ^ 2) • Vp a c n)) (2 * j + 2)
  --> a2 : ∀ (j i : ℕ), cyc (kk (tha a) ((g * a ^ 2) • Vp a c n)) (2 * j + (i + 1) + 2) ≤ l ^ (i + 1) * cyc (kk (tha a) ((g * a ^ 2) • Vp a c n)) (2 * j + 2)
  --> a3 : ∀ (g_1 : P (ZMod n)), Bound (tha a) ((g * a ^ 2) • Vp a c n) l g_1
  --> a4 : (∀ (x : ZMod n → ℝ), (eval (-x)) ((g * a ^ 2) • Vp a c n) = (eval x) ((g * a ^ 2) • Vp a c n)) → ∀ (d : ℝ), 0 < d → (∀ (g_1 : P (ZMod n)), (meh (-1)) g_1 = g_1 → Bound (tha a) ((g * a ^ 2) • Vp a c n) d g_1) → l ≤ d
  have e (j : ℕ) : cyc (kk (tha a) ((g * a ^ 2) • Vp a c n)) (j + 2) = exp (log (Zr a g c (j + 2) n) + lf a (j + 2) n) := by
    have : cyc (mker (tha (n := n) a)) (j + 2) = exp (lf a (j + 2) n) := by
      rw [cyc_free (tha_pos h), lf, exp_sum]
      --> ⊢ ∏ k, (1 - bb (tha a) k ^ (j + 2))⁻¹ = ∏ x, rexp (log (1 - rt (a ^ 2 + lap x) ^ (j + 2))⁻¹)
      exact prod_congr rfl fun k _ => (exp_log (inv_pos.2 (sub_pos.2 (pow_lt_one₀ (rt_pos _).le (rt_lt (t_pos h k)) (by simp))))).symm
    rw [exp_add, exp_log (Zr_bound c h hg).1, Zr_cyc g c h, this]; /-> ⊢ … = cyc (kk (tha a) ((g * a ^ 2) • Vp a c n)) (j + 2) / rexp (lf a (j + 2) n) * rexp (lf a (j + 2) n) -/ field
  simp only [e] at a1 a2
  --> a1 : ∀ (j : ℕ), l ^ (2 * j + 2) ≤ rexp (log (Zr a g c (2 * j + 2) n) + lf a (2 * j + 2) n)
  --> a2 : ∀ (j i : ℕ), rexp (log (Zr a g c (2 * j + (i + 1) + 2) n) + lf a (2 * j + (i + 1) + 2) n) ≤ l ^ (i + 1) * rexp (log (Zr a g c (2 * j + 2) n) + lf a (2 * j + 2) n)
  obtain rfl | l0 := l0.eq_or_lt
  --> l0 : 0 ≤ 0;  a3 : ∀ (g_1 : P (ZMod n)), Bound (tha a) ((g * a ^ 2) • Vp a c n) 0 g_1
  --> a4 : … → ∀ (d : ℝ), 0 < d → … → 0 ≤ d
  --> a1 : ∀ (j : ℕ), 0 ^ (2 * j + 2) ≤ rexp (log (Zr a g c (2 * j + 2) n) + lf a (2 * j + 2) n)
  --> a2 : ∀ (j i : ℕ), … ≤ 0 ^ (i + 1) * …
  · simpa [(exp_pos _).not_ge] using a2 0 0
  --> l0 : 0 < l
  obtain ⟨l, rfl⟩ : ∃ x, exp x = l := ⟨_, exp_log l0⟩
  simp only [← exp_nat_mul, ← exp_add, exp_le_exp] at a1 a2
  --> a1 : ∀ (j : ℕ), ↑(2 * j + 2) * l ≤ log (Zr a g c (2 * j + 2) n) + lf a (2 * j + 2) n
  --> a2 : ∀ (j i : ℕ), … + lf a (2 * j + (i + 1) + 2) n ≤ ↑(i + 1) * l + …
  refine ⟨l, fun m _ d => ?_, a3, fun d b => exp_le_exp.1 (a4 (fun x => ?_) _ (exp_pos d) b)⟩
  --> m : ℕ;  x✝ : NeZero m;  d : 2 ∣ m  ⊢ … ∧ ∀ (M : ℕ) [inst : NeZero M], …
  · obtain ⟨j, rfl⟩ : ∃ j, m = 2 * j + 2 := ⟨m / 2 - 1, by have := NeZero.ne m; /-> this : m ≠ 0  ⊢ m = 2 * (m / 2 - 1) + 2 -/ omega⟩
    --> ⊢ ↑(2 * j + 2) * l ≤ log (Zr a g c (2 * j + 2) n) + lf a (2 * j + 2) n ∧ ∀ (M : ℕ) [inst : NeZero M], 2 * j + 2 < M → log (Zr a g c M n) ≤ (↑M - ↑(2 * j + 2)) * l + log (Zr a g c (2 * j + 2) n) + lf a (2 * j + 2) n
    refine ⟨a1 j, fun M _ d => ?_⟩
    --> M : ℕ;  x✝ : NeZero M;  d : 2 * j + 2 < M
    have := lf_nonneg (m := M) (n := n) h
    --> this : 0 ≤ lf a M n
    obtain ⟨i, rfl⟩ : ∃ i, M = 2 * j + (i + 1) + 2 := ⟨M - 2 * j - 3, by omega⟩
    --> ⊢ log (Zr a g c (2 * j + (i + 1) + 2) n) ≤ (↑(2 * j + (i + 1) + 2) - ↑(2 * j + 2)) * l + log (Zr a g c (2 * j + 2) n) + lf a (2 * j + 2) n
    have := a2 j i
    --> this : log (Zr a g c (2 * j + (i + 1) + 2) n) + lf a (2 * j + (i + 1) + 2) n ≤ ↑(i + 1) * l + (log (Zr a g c (2 * j + 2) n) + lf a (2 * j + 2) n)
    push_cast at *; /-> a1 : ∀ (j : ℕ), (2 * ↑j + 2) * l ≤ log (Zr a g c (2 * j + 2) n) + lf a (2 * j + 2) n;  a2 : ∀ (j i : ℕ), … ≤ (↑i + 1) * l + …;  this : … ≤ (↑i + 1) * l + …  ⊢ … ≤ (2 * ↑j + (↑i + 1) + 2 - (2 * ↑j + 2)) * l + log (Zr a g c (2 * j + 2) n) + lf a (2 * j + 2) n -/ linarith
  --> d : ℝ;  b : ∀ (f : P (ZMod n)), (meh (-1)) f = f → Bound (tha a) ((g * a ^ 2) • Vp a c n) (rexp d) f
  --> x : ZMod n → ℝ  ⊢ (eval (-x)) ((g * a ^ 2) • Vp a c n) = (eval x) ((g * a ^ 2) • Vp a c n)
  · simp [eval_Vp, act, wick, Even.neg_pow (n := 4) (by decide)]

end Phi
end
end

section -- P.Spec




noncomputable section
namespace Phi
set_option maxHeartbeats 300000
set_option autoImplicit false
open Finset Filter Topology Real
open Matrix MvPolynomial Matrix.Norms.L2Operator RealInnerProductSpace
/-! The spectra of marked rings. -/
fins β ι κ
section
variable {n : ℕ} [NeZero n] (a : ℝ) (φ ψ : ℝ → ℝ) (u v : ZMod n → P (ZMod n))

def ss (k : ZMod n) : ℝ := lap k / a ^ 2
lemma ss0 (k : ZMod n) : 0 ≤ ss a k := div_nonneg (lap_nonneg k) (sq_nonneg a)
def Wn : ℝ := ∑ k, φ (ss a k) * ‖u k‖ ^ 2
def Sp : ℝ := a * Wn a φ (act Ha u)
def lor (μ s : ℝ) : ℝ := (s + μ ^ 2)⁻¹
lemma lor_le {μ s} (m : 1 ≤ μ) (h : 0 ≤ s) : 0 < lor μ s ∧ lor μ s ≤ (μ ^ 2)⁻¹ ∧ lor μ s ≤ 1 := by
  rw [lor]; /-> ⊢ 0 < (s + μ ^ 2)⁻¹ ∧ (s + μ ^ 2)⁻¹ ≤ (μ ^ 2)⁻¹ ∧ (s + μ ^ 2)⁻¹ ≤ 1 -/ exact ⟨by positivity, by gcongr; linarith, inv_le_one_of_one_le₀ (by nlinarith)⟩
lemma Wn_mono (h : ∀ s, 0 ≤ s → φ s ≤ ψ s) : Wn a φ u ≤ Wn a ψ u := by unfold Wn; gcongr; /-> k : ZMod n;  a✝ : k ∈ univ  ⊢ φ (ss a k) ≤ ψ (ss a k) -/ exact h _ (ss0 ..)
lemma Wn_mul (c : ℝ) : Wn a (fun s => c * φ s) u = c * Wn a φ u := by simp [Wn, mul_sum, mul_assoc]
lemma Wn_add : Wn a (fun s => φ s + ψ s) u = Wn a φ u + Wn a ψ u := by simp [Wn, add_mul, sum_add_distrib]
lemma Wn_sum {ι : Type} (t : Finset ι) (φ : ι → ℝ → ℝ) : Wn a (fun s => ∑ i ∈ t, φ i s) u = ∑ i ∈ t, Wn a (φ i) u := by
  simp only [Wn, sum_mul]; /-> ⊢ ∑ x, ∑ i ∈ t, φ i (ss a x) * ‖u x‖ ^ 2 = ∑ i ∈ t, ∑ k, φ i (ss a k) * ‖u k‖ ^ 2 -/ exact sum_comm
lemma Wn0 (h : ∀ s, 0 ≤ s → 0 ≤ φ s) : 0 ≤ Wn a φ u := le_trans (by simp [Wn]) (Wn_mono a _ _ u h)
lemma Wn_le {c} (h : ∀ s, 0 ≤ s → φ s ≤ c) : Wn a φ u ≤ c * ∑ k, ‖u k‖ ^ 2 := (Wn_mono a _ _ u h).trans (mul_sum ..).ge
lemma Wn_tri (h : ∀ s, 0 ≤ s → 0 ≤ φ s) {t : ℝ} (p : 0 < t) : Wn a φ (u + v) ≤ (1 + t) * Wn a φ u + (1 + t⁻¹) * Wn a φ v := by
  simp only [Wn, mul_sum, ← sum_add_distrib, Pi.add_apply]; gcongr with k
  --> k : ZMod n;  a✝ : k ∈ univ
  --> ⊢ φ (ss a k) * ‖u k + v k‖ ^ 2 ≤ (1 + t) * (φ (ss a k) * ‖u k‖ ^ 2) + (1 + t⁻¹) * (φ (ss a k) * ‖v k‖ ^ 2)
  have := h _ (ss0 a k)
  --> this : 0 ≤ φ (ss a k)
  grw [norm_add_le]; /-> ⊢ φ (ss a k) * (‖u k‖ + ‖v k‖) ^ 2 ≤ (1 + t) * (φ (ss a k) * ‖u k‖ ^ 2) + (1 + t⁻¹) * (φ (ss a k) * ‖v k‖ ^ 2) -/ linear_combination φ (ss a k) * two_mul_le_add_mul_sq (a := ‖u k‖) (b := ‖v k‖) p

variable (n) in
def Kt (l : ℝ) : Mat (ZMod n) (ZMod n) := ∑ j ∈ range (n - 1), l ^ j • sh ((j : ZMod n) + 1)
lemma act_Kt (l x) : act (Kt n l) u x = ∑ j ∈ range (n - 1), l ^ j • u (x - ((j : ZMod n) + 1)) := by
  simp only [← act_sh (u := u), act, Kt, Matrix.sum_apply, sum_smul, smul_sum, smul_smul]; /-> ⊢ ∑ x_1, ∑ i ∈ range (n - 1), (l ^ i • sh (↑i + 1)) x x_1 • u x_1 = ∑ x_1 ∈ range (n - 1), ∑ x_2, (l ^ x_1 * sh (↑x_1 + 1) x x_2) • u x_2 -/ exact sum_comm
lemma Kt_eq {l} (h : |l| < 1) : l • Kt n l = (1 - l ^ n) • Km n l - 1 := by
  have := congrArg (Km n l * ·) (mul_neg_geom_sum (l • sh (1 : ZMod n)) (n - 1 + 1))
  --> this : Km n l * ((1 - l • sh 1) * ∑ i ∈ range (n - 1 + 1), (l • sh 1) ^ i) = Km n l * (1 - (l • sh 1) ^ (n - 1 + 1))
  have e (j : ℕ) : sh (1 : ZMod n) ^ j = sh (j : ZMod n) := by induction j <;> simp [pow_succ, *]
  rw [← Dm, ← mul_assoc, Km_Dm h, sum_range_succ', Nat.sub_add_cancel NeZero.one_le] at this
  --> this : 1 * (∑ k ∈ range (n - 1), (l • sh 1) ^ (k + 1) + (l • sh 1) ^ 0) = Km n l * (1 - (l • sh 1) ^ n)
  simp [smul_pow, e, mul_sub] at this
  --> this : ∑ x ∈ range (n - 1), l ^ (x + 1) • sh (↑x + 1) + 1 = Km n l - l ^ n • Km n l
  simp [sub_smul, ← this, Kt, smul_sum, pow_succ', mul_smul]
end

variable {L : ℕ} [NeZero L] {μ η w σ : ℝ}

lemma Kt_lim (m : 1 ≤ μ) (e : 0 < η) : ∀ᶠ N in atTop, ∃ φ, aa N • (Kt (nn L N) (1 - aa N * μ) + (Kt _ (1 - aa N * μ))ᵀ) = circ φ ∧
    ∀ k, |φ k - 2 * μ * lor μ (ss (aa N) k)| ≤ η + 2 * exp (-L) / μ := by
  have l := (aa_lim.mul_const μ).const_sub 1
  --> l : Tendsto (fun x => 1 - aa x * μ) atTop (𝓝 (1 - 0 * μ))
  have p : Tendsto (fun N => (1 - aa N * μ) ^ nn L N) atTop _ := ((tendsto_one_add_div_pow_exp (-(L * μ))).comp (nn_lim L)).congr fun N =>
    congrArg (· ^ _) (by rw [← aa_nn L N]; /-> N : ℕ  ⊢ 1 + -(aa N * ↑(nn L N) * μ) / ↑(nn L N) = 1 - aa N * μ -/ field [(npos (nn L N)).ne'])
  --> p : Tendsto (fun N => (1 - aa N * μ) ^ nn L N) atTop (𝓝 (rexp (-(↑L * μ))))
  filter_upwards [aa_small μ one_half_pos, ((((aa_lim.mul (p.const_add 1)).div l (by simp)).abs.add
    ((((p.const_sub 1).mul ((l.const_add 1).mul_const μ)).div l (by simp)).sub_const ((1 - exp (-(L * μ))) * (2 * μ))).abs).add
    ((aa_lim.mul_const μ).const_mul |(1 - exp (-(L * μ))) * (2 * μ)|)).eventually_le_const (u := η) (by norm_num [e])] with N h e
  --> N : ℕ;  h : aa N * μ ≤ 1 / 2
  --> e : |((fun x => aa x * (1 + (1 - aa x * μ) ^ nn L x)) / fun x => 1 - aa x * μ) N| + |((fun x => (1 - (1 - aa x * μ) ^ nn L x) * ((1 + (1 - aa x * μ)) * μ)) / fun x => 1 - aa x * μ) N - (1 - rexp (-(↑L * μ))) * (2 * μ)| + |(1 - rexp (-(↑L * μ))) * (2 * μ)| * (aa N * μ) ≤ η
  dsimp at e
  --> e : |aa N * (1 + (1 - aa N * μ) ^ nn L N) / (1 - aa N * μ)| + |(1 - (1 - aa N * μ) ^ nn L N) * ((1 + (1 - aa N * μ)) * μ) / (1 - aa N * μ) - (1 - rexp (-(↑L * μ))) * (2 * μ)| + … ≤ η
  have a0 := aa_pos N
  --> a0 : 0 < aa N
  generalize aa N = a at *
  --> a : ℝ;  h : a * μ ≤ 1 / 2
  --> e : |a * (1 + (1 - a * μ) ^ nn L N) / (1 - a * μ)| + |(1 - (1 - a * μ) ^ nn L N) * ((1 + (1 - a * μ)) * μ) / (1 - a * μ) - (1 - rexp (-(↑L * μ))) * (2 * μ)| + |(1 - rexp (-(↑L * μ))) * (2 * μ)| * (a * μ) ≤ η
  --> a0 : 0 < a
  --> ⊢ ∃ φ, a • (Kt (nn L N) (1 - a * μ) + (Kt (nn L N) (1 - a * μ))ᵀ) = circ φ ∧ ∀ (k : ZMod (nn L N)), |φ k - 2 * μ * lor μ (ss a k)| ≤ η + 2 * rexp (-↑L) / μ
  have l0 : 0 < 1 - a * μ := by linarith
  have l1 : |1 - a * μ| < 1 := by rw [abs_of_pos l0]; /-> ⊢ 1 - a * μ < 1 -/ nlinarith only [a0, m]
  refine ⟨fun k => a / (1 - a * μ) * ((1 - (1 - a * μ) ^ nn L N) * (1 + (1 - (1 - a * μ) ^ 2) * (den (1 - a * μ) k)⁻¹) - 2), ?_, fun k => ?_⟩
  --> ⊢ … = circ fun k => a / (1 - a * μ) * ((1 - (1 - a * μ) ^ nn L N) * (1 + (1 - (1 - a * μ) ^ 2) * (den (1 - a * μ) k)⁻¹) - 2)
  · rw [circ_smul, circ_sub, circ_smul, ← Km_symm l1, circ_const, (eq_inv_smul_iff₀ l0.ne').2 (Kt_eq l1)]; simp; /-> ⊢ a • (1 - a * μ)⁻¹ • ((1 - (1 - a * μ) ^ nn L N) • Km (nn L N) (1 - a * μ) - 1) + a • (1 - a * μ)⁻¹ • ((1 - (1 - a * μ) ^ nn L N) • (Km (nn L N) (1 - a * μ))ᵀ - 1) = (a / (1 - a * μ)) • ((1 - (1 - a * μ) ^ nn L N) • Km (nn L N) (1 - a * μ) + (1 - (1 - a * μ) ^ nn L N) • (Km (nn L N) (1 - a * μ))ᵀ - 2 • 1) -/ module
  --> k : ZMod (nn L N)
  --> ⊢ |(fun k => a / (1 - a * μ) * ((1 - (1 - a * μ) ^ nn L N) * (1 + (1 - (1 - a * μ) ^ 2) * (den (1 - a * μ) k)⁻¹) - 2)) k - 2 * μ * lor μ (ss a k)| ≤ η + 2 * rexp (-↑L) / μ
  have s0 := ss0 a k
  --> s0 : 0 ≤ ss a k
  dsimp only
  --> ⊢ |… - 2 * μ * lor μ (ss a k)| ≤ η + 2 * rexp (-↑L) / μ
  rw [show den _ k = a ^ 2 * ((1 - a * μ) * ss a k + μ ^ 2) by rw [den, ss]; /-> ⊢ (1 - (1 - a * μ)) ^ 2 + (1 - a * μ) * lap k = a ^ 2 * ((1 - a * μ) * (lap k / a ^ 2) + μ ^ 2) -/ field]
  --> ⊢ |a / (1 - a * μ) * ((1 - (1 - a * μ) ^ nn L N) * (1 + (1 - (1 - a * μ) ^ 2) * (a ^ 2 * ((1 - a * μ) * ss a k + μ ^ 2))⁻¹) - 2) - 2 * μ * lor μ (ss a k)| ≤ η + 2 * rexp (-↑L) / μ
  generalize ss a k = s, (1 - a * μ) ^ nn L N = p at *
  --> s p : ℝ
  --> e : |a * (1 + p) / (1 - a * μ)| + |(1 - p) * ((1 + (1 - a * μ)) * μ) / (1 - a * μ) - (1 - rexp (-(↑L * μ))) * (2 * μ)| + … ≤ η
  --> s0 : 0 ≤ s
  --> ⊢ |a / (1 - a * μ) * ((1 - p) * (1 + (1 - (1 - a * μ) ^ 2) * (a ^ 2 * ((1 - a * μ) * s + μ ^ 2))⁻¹) - 2) - 2 * μ * lor μ s| ≤ η + 2 * rexp (-↑L) / μ
  obtain ⟨b1, -, b2⟩ := lor_le m (mul_nonneg l0.le s0)
  --> b1 : 0 < lor μ ((1 - a * μ) * s);  b2 : lor μ ((1 - a * μ) * s) ≤ 1
  obtain ⟨b3, b4, -⟩ := lor_le m s0
  --> b3 : 0 < lor μ s;  b4 : lor μ s ≤ (μ ^ 2)⁻¹
  have b5 : s * lor μ s ≤ 1 := mul_inv_le_one_of_le₀ (by nlinarith) (by positivity)
  trans |((1 - p) * ((1 + (1 - a * μ)) * μ) / (1 - a * μ) - (1 - exp (-(L * μ))) * (2 * μ)) * |lor μ ((1 - a * μ) * s)| - a * (1 + p) / (1 - a * μ) +
    (1 - exp (-(L * μ))) * (2 * μ) * |a * μ * lor μ ((1 - a * μ) * s) * (s * lor μ s)| - (|2 * exp (-(L * μ)) * μ * lor μ s|)|
  --> ⊢ … ≤ |((1 - p) * ((1 + (1 - a * μ)) * μ) / (1 - a * μ) - (1 - rexp (-(↑L * μ))) * (2 * μ)) * |lor μ ((1 - a * μ) * s)| - a * (1 + p) / (1 - a * μ) + (1 - rexp (-(↑L * μ))) * (2 * μ) * |a * μ * lor μ ((1 - a * μ) * s) * (s * lor μ s)| - |2 * rexp (-(↑L * μ)) * μ * lor μ s||
  · simp (disch := positivity) only [abs_of_nonneg]
    --> ⊢ … ≤ |… * lor μ ((1 - a * μ) * s) - a * (1 + p) / (1 - a * μ) + (1 - rexp (-(↑L * μ))) * (2 * μ) * (a * μ * lor μ ((1 - a * μ) * s) * (s * lor μ s)) - 2 * rexp (-(↑L * μ)) * μ * lor μ s|
    refine (congrArg _ ?_).le; unfold lor; /-> ⊢ … - 2 * μ * (s + μ ^ 2)⁻¹ = … * ((1 - a * μ) * s + μ ^ 2)⁻¹ - a * (1 + p) / (1 - a * μ) + (1 - rexp (-(↑L * μ))) * (2 * μ) * (a * μ * ((1 - a * μ) * s + μ ^ 2)⁻¹ * (s * (s + μ ^ 2)⁻¹)) - 2 * rexp (-(↑L * μ)) * μ * (s + μ ^ 2)⁻¹ -/ field
  --> ⊢ |((1 - p) * ((1 + (1 - a * μ)) * μ) / (1 - a * μ) - (1 - rexp (-(↑L * μ))) * (2 * μ)) * |lor μ ((1 - a * μ) * s)| - a * (1 + p) / (1 - a * μ) + (1 - rexp (-(↑L * μ))) * (2 * μ) * |a * μ * lor μ ((1 - a * μ) * s) * (s * lor μ s)| - |2 * rexp (-(↑L * μ)) * μ * lor μ s|| ≤ η + 2 * rexp (-↑L) / μ
  grw [abs_sub, abs_add_le, abs_sub, ← e, abs_mul, abs_mul _ |_|]; simp only [abs_abs]
  --> ⊢ |… - (1 - rexp (-(↑L * μ))) * (2 * μ)| * |lor μ ((1 - a * μ) * s)| + |a * (1 + p) / (1 - a * μ)| + |(1 - rexp (-(↑L * μ))) * (2 * μ)| * … + … ≤ |a * (1 + p) / (1 - a * μ)| + |(1 - p) * ((1 + (1 - a * μ)) * μ) / (1 - a * μ) - (1 - rexp (-(↑L * μ))) * (2 * μ)| + |(1 - rexp (-(↑L * μ))) * (2 * μ)| * (a * μ) + 2 * rexp (-↑L) / μ
  grw [abs_of_pos b1, abs_of_nonneg (a := a * _ * _ * _) (by positivity), abs_of_nonneg (a := 2 * _ * _ * _) (by positivity), b2, b5, b4]
  --> ⊢ … * 1 + |a * (1 + p) / (1 - a * μ)| + |(1 - rexp (-(↑L * μ))) * (2 * μ)| * (a * μ * 1 * 1) + 2 * rexp (-(↑L * μ)) * μ * (μ ^ 2)⁻¹ ≤ …
  gcongr ?_ + ?_; /-> ⊢ |(1 - p) * ((1 + (1 - a * μ)) * μ) / (1 - a * μ) - (1 - rexp (-(↑L * μ))) * (2 * μ)| * 1 + |a * (1 + p) / (1 - a * μ)| + |(1 - rexp (-(↑L * μ))) * (2 * μ)| * (a * μ * 1 * 1) ≤ |a * (1 + p) / (1 - a * μ)| + |(1 - p) * ((1 + (1 - a * μ)) * μ) / (1 - a * μ) - (1 - rexp (-(↑L * μ))) * (2 * μ)| + |(1 - rexp (-(↑L * μ))) * (2 * μ)| * (a * μ) -/ linarith
  --> ⊢ 2 * rexp (-(↑L * μ)) * μ * (μ ^ 2)⁻¹ ≤ 2 * rexp (-↑L) / μ
  field_simp; gcongr; /-> ⊢ ↑L ≤ ↑L * μ -/ nlinarith [npos L]

variable (L) in
abbrev Fld := ∀ N, ZMod (nn L N) → P (ZMod (nn L N))
def Rep (s : Sys ι) (S : Mat ι ι) (u : Fld L) : Prop := ∃ A M, MJet A 1 s.R s.Q ∧ Eqv M S ∧ u = fun N => rng (ee N) A M
def Tot (s : Sys ι) (S T : Mat ι ι) (f : ∀ N, P (ZMod (nn L N))) : Prop :=
  ∃ A M, MJet A 1 s.R s.Q ∧ MJet M 0 S T ∧ ∀ N, f N = ∑ x, rng (ee N) A M x

variable {s : Sys ι} {S T G X : Mat ι ι} {u : Fld L} {f : ∀ N, P (ZMod (nn L N))}

def tens (s : Sys ι) : Matrix ι ι Tp := up 1 + (eP * qP) • up s.R + eP ^ 2 • up s.Q
lemma tens_jet (s : Sys ι) : MJet (tens s) 1 s.R s.Q := by
  simpa [tens] using ((MJet.const 1).add ((MJet.const s.R).smul .q)).add (Eqv.const s.Q).sq

lemma Tot.gauge (Y) : Tot s S T f → Tot s (S + (s.R * Y - Y * s.R)) (T + (s.Q * Y - Y * s.Q)) f := fun ⟨A, M, a, m, e⟩ =>
  ⟨A, M + (A * up Y - up Y * A), a, by simpa using m.add ((a.mul (.const Y)).sub ((MJet.const Y).mul a)),
    by simp [sum_add_distrib, e, ← rng_cyc, sum_shift]⟩

lemma Tot.ext (t : Sys κ) (K) : Tot s S T f → Tot (ext s t K) (fromBlocks S 0 0 0) (fromBlocks T 0 0 0) f := by
  intro ⟨A, M, a, m, e⟩
  --> A M : Matrix ι ι Tp;  a : MJet A 1 s.R s.Q;  m : MJet M 0 S T
  --> e : ∀ (N : ℕ), f N = ∑ x, rng (ee N) A M x
  refine ⟨_, fromBlocks M 0 0 0, fromBlocks_one (α := ℝ) (l := ι) (m := κ) ▸ a.blocks (Eqv.const K).sq (tens_jet t),
    by simpa using m.blocks (ι' := κ) (κ' := κ) (.const 0) (.const 0), fun N => (e N).trans (sum_congr rfl fun x _ => ?_)⟩
  --> N : ℕ;  x : ZMod (nn L N);  x✝ : x ∈ univ
  --> ⊢ rng (ee N) A M x = rng (ee N) (fromBlocks A (eP ^ 2 • up K) 0 (tens t)) (fromBlocks M 0 0 0) x
  have u : up (fromRows (1 : Mat ι ι) (0 : Mat κ ι)) = fromRows (up 1) (up 0) := fromRows_map ..
  simpa [u, fromRows_mul_fromCols, fromCols_mul_fromRows, eq_comm, -fromRows_mul, -mul_fromCols] using
    rng_hom (ee N) x A (fromBlocks A (eP ^ 2 • up K) 0 (tens t)) (E := fromRows 1 0) (by simp [u, fromBlocks_mul_fromRows]) (fromCols M 0)

lemma Tot.split : Tot s S T f → ∃ u v : Fld L, Rep s S u ∧ Rep s T v ∧ ∀ N, f N = ∑ x, cre (Ha x) (ee N • u N x) + aa N • ∑ x, v N x := by
  intro ⟨A, M, a, m, e⟩
  --> A M : Matrix ι ι Tp;  a : MJet A 1 s.R s.Q;  m : MJet M 0 S T
  --> e : ∀ (N : ℕ), f N = ∑ x, rng (ee N) A M x
  obtain ⟨U, V, u, v, rfl⟩ := m.split
  --> U V : Matrix ι ι Tp;  u : Eqv U S;  v : Eqv V T;  m : MJet (up 0 + eP • U.map cq + eP ^ 2 • V) 0 S T
  --> e : ∀ (N : ℕ), f N = ∑ x, rng (ee N) A (up 0 + eP • U.map cq + eP ^ 2 • V) x
  exact ⟨_, _, ⟨A, U, a, u, rfl⟩, ⟨A, V, a, v, rfl⟩, by simp [e, ← ee_sq, rng_cq]; /-> ⊢ ∀ (N : ℕ), ∑ x, (C (ee N) * (cre (Ha x)) (rng (ee N) A U x) + C (ee N) ^ 2 * rng (ee N) A V x) = ∑ x, ee N • (cre (Ha x)) (rng (ee N) A U x) + ee N ^ 2 • ∑ x, rng (ee N) A V x -/ simp [smul_eq_C_mul, sum_add_distrib, mul_sum]⟩

def Long (b : Base β) (L : ℕ) (w : ℝ) : Prop := b.wr L 100000 100000 ≤ w ∧ exp (-L) ≤ w ∧ w ≤ 1

lemma sum_le_L {N} {f : ZMod (nn L N) → ℝ} {c} (h : ∀ x, f x ≤ c) : aa N * ∑ x, f x ≤ L * c := by
  have := aa_pos N
  --> this : 0 < aa N
  grw [h]; /-> ⊢ aa N * ∑ x, c ≤ ↑L * c -/ simp [← mul_assoc, aa_nn]

section
variable {b : Base β} {E : Mat ι β} (r : Rep s S u) (n : Nice b s E 1) (l : Long b L w) (c : Fintype.card ι ≤ 100000)
  (g : b.St s s E E G) (s0 : 0 < σ) (s1 : ‖S‖ ≤ σ)

include l in
lemma Long.pos : 0 < w := (exp_pos _).trans_le l.2.1
include n g in
lemma Nice.var (S : Mat ι β) : b.ph S S G ≤ 4 * ∑ i, b.r i * nsq (S *ᵥ e1 i) := (le_of_abs_le (tr_le b.r0 ..)).trans (by
  --> ⊢ ‖G‖ * ∑ i, b.r i * (√(nsq (S *ᵥ e1 i)) * √(nsq (S *ᵥ e1 i))) ≤ 4 * ∑ i, b.r i * nsq (S *ᵥ e1 i)
  simp only [mul_self_sqrt (nsq0 _)]
  --> ⊢ ‖G‖ * ∑ x, b.r x * nsq (S *ᵥ e1 x) ≤ 4 * ∑ x, b.r x * nsq (S *ᵥ e1 x)
  exact mul_le_mul_of_nonneg_right (n.norm n g) (sum_nonneg fun _ _ => mul_nonneg (b.r0 _) (nsq0 _)))
include n g s1 in
lemma Nice.var' : b.ph (S * E) (S * E) G ≤ 5 * σ ^ 2 := by
  grw [n.var g, sum_le_sum fun i _ => mul_le_mul_of_nonneg_left (c := σ ^ 2) ?_ (b.r0 i), ← sum_mul, b.r2]
  --> ⊢ 4 * (1.1 * σ ^ 2) ≤ 5 * σ ^ 2
  · nlinarith
  --> i : β;  x✝ : i ∈ univ  ⊢ nsq ((S * E) *ᵥ e1 i) ≤ σ ^ 2
  grw [← mulVec_mulVec, nsq_mul, nsq_iso n.iso, nsq_single, s1, mul_one]

include l c
lemma Long.le : b.wr L (Fintype.card ι) (Fintype.card ι) ≤ w := le_trans (by unfold Base.wr; gcongr) l.1
include r n g s0 s1

theorem Rep.var : ∀ᶠ N in atTop, ∀ x, ‖u N x‖ ^ 2 ≤ b.ph (S * E) (S * E) G + 2 * (w * σ ^ 2) := by
  obtain ⟨A, M, a, m, rfl⟩ := r
  --> A M : Matrix ι ι Tp;  a : MJet A 1 s.R s.Q;  m : Eqv M S
  --> ⊢ ∀ᶠ (N : ℕ) in atTop, ∀ (x : ZMod (nn L N)), ‖(fun N => rng (ee N) A M) N x‖ ^ 2 ≤ …
  obtain ⟨f, t, e⟩ := inner_lim (L := L) a a m m
  --> f : ℕ → ℝ;  t : Tendsto f atTop (𝓝 (Rg s s (↑L) S S))
  --> e : ∀ (N : ℕ) (x : ZMod (nn L N)), ⟪rng (ee N) A M x, rng (ee N) A M x⟫ = f N
  have p := l.pos
  --> p : 0 < w
  have := le_of_abs_le (n.ring n g (npos L).le S S)
  --> this : Rg s s (↑L) S S - (b.ph (S * E) (S * E)) G ≤ b.wr (↑L) (Fintype.card ι) (Fintype.card ι) * (‖S‖ * ‖S‖)
  grw [l.le c, s1, s1] at this
  --> this : Rg s s (↑L) S S - (b.ph (S * E) (S * E)) G ≤ w * (σ * σ)
  simpa [← e _ _, ← real_inner_self_eq_norm_sq, e, -inner_self_eq_norm_sq_to_K] using t.eventually_le_const (u := b.ph (S * E) (S * E) G + 2 * (w * σ ^ 2))
    (by linarith [(by positivity : 0 < w * σ ^ 2)])

theorem Rep.filter (m : 1 ≤ μ) (x : μ • X - Lv s s X = G * S) :
    ∀ᶠ N in atTop, |Sp (aa N) (lor μ) (u N) - L * (b.ph (S * E) E X / μ)| ≤ L * (520 * (w * σ ^ 2) / √μ / μ) := by
  have v := r.var n l c g s0 s1
  --> v : ∀ᶠ (N : ℕ) in atTop, ∀ (x : ZMod (nn L N)), ‖u N x‖ ^ 2 ≤ (b.ph (S * E) (S * E)) G + 2 * (w * σ ^ 2)
  obtain ⟨A, M, a, j, rfl⟩ := r
  --> A M : Matrix ι ι Tp;  a : MJet A 1 s.R s.Q;  j : Eqv M S
  --> v : ∀ᶠ (N : ℕ) in atTop, ∀ (x : ZMod (nn L N)), ‖(fun N => rng (ee N) A M) N x‖ ^ 2 ≤ …
  --> ⊢ ∀ᶠ (N : ℕ) in atTop, |Sp (aa N) (lor μ) ((fun N => rng (ee N) A M) N) - ↑L * ((b.ph (S * E) E) X / μ)| ≤ ↑L * (520 * (w * σ ^ 2) / √μ / μ)
  obtain ⟨α, p, h⟩ := n.filter g (npos L).le m x s0 s1
  --> α : ℝ;  p : α > 0
  --> h : |Rg s (ext s (damp s μ) (α • S)) (↑L) S (fromBlocks 0 0 1 0) / α - (b.ph (S * E) E) X| ≤ 500 * b.wr (↑L) (Fintype.card ι) (Fintype.card ι) * σ ^ 2 / √μ
  have k : Eqv ((C α : Tp) • M) (α • S) := let ⟨U, e⟩ := j; ⟨(C α : Tp) • U, by ext : 1; simp [e]; /-> U : Matrix ι ι Tp;  e : M = up S + eP • U;  i✝ j✝ : ι  ⊢ C α * (C (S i✝ j✝) + eP * U i✝ j✝) = C α * C (S i✝ j✝) + eP * (C α * U i✝ j✝) -/ ring⟩
  have d : MJet ((C 1 - eP ^ 2 * C μ) • A) 1 s.R (s.Q - μ • 1) := by simpa [neg_add_eq_sub] using a.smul ((Jet.const 1).sub (.sq μ))
  obtain ⟨f, t, e⟩ := inner_lim (L := L) (t := ext s (damp s μ) (α • S)) (M' := fromBlocks 0 0 A 0) (S' := fromBlocks 0 0 1 0) a
    (fromBlocks_one (α := ℝ) (l := ι) (m := ι) ▸ a.blocks k.sq d) j (let ⟨U, e⟩ := a.eqv; ⟨fromBlocks 0 0 U 0, by ext (_ | _) (_ | _) : 1 <;> simp [e, -up_one]⟩)
  --> f : ℕ → ℝ;  t : Tendsto f atTop (𝓝 (Rg s (ext s (damp s μ) (α • S)) (↑L) S (fromBlocks 0 0 1 0)))
  --> e : ∀ (N : ℕ) (x : ZMod (nn L N)), ⟪rng (ee N) A M x, rng (ee N) (fromBlocks A (eP ^ 2 • C α • M) 0 ((C 1 - eP ^ 2 * C μ) • A)) (fromBlocks 0 0 A 0) x⟫ = f N
  have w0 := l.pos
  --> w0 : 0 < w
  grw [l.le c, mul_assoc] at h
  --> h : … ≤ 500 * (w * σ ^ 2) / √μ
  filter_upwards [v, Kt_lim (L := L) (η := w / √μ) m (by positivity), ((t.div_const α).sub_const _).abs.eventually_le_const
    (h.trans_lt (c := 501 * (w * σ ^ 2) / √μ) (by gcongr; norm_num))] with N v ⟨φ, y, z⟩ h
  --> N : ℕ;  v : ∀ (x : ZMod (nn L N)), ‖rng (ee N) A M x‖ ^ 2 ≤ (b.ph (S * E) (S * E)) G + 2 * (w * σ ^ 2)
  --> φ : ZMod (nn L N) → ℝ
  --> y : aa N • (Kt (nn L N) (1 - aa N * μ) + (Kt (nn L N) (1 - aa N * μ))ᵀ) = circ φ
  --> z : ∀ (k : ZMod (nn L N)), |φ k - 2 * μ * lor μ (ss (aa N) k)| ≤ w / √μ + 2 * rexp (-↑L) / μ
  --> h : |f N / α - (b.ph (S * E) E) X| ≤ 501 * (w * σ ^ 2) / √μ
  --> ⊢ |Sp (aa N) (lor μ) (rng (ee N) A M) - ↑L * ((b.ph (S * E) E) X / μ)| ≤ ↑L * (520 * (w * σ ^ 2) / √μ / μ)
  have a0 := aa_pos N
  --> a0 : 0 < aa N
  specialize e N
  --> e : ∀ (x : ZMod (nn L N)), …
  simp only [rng_filter (ee N) _ A _ (t := C 1 - eP ^ 2 * C μ) (l := 1 - aa N * μ) (n := nn L N) (by simp [← ee_sq]), rng_smul,
    map_pow, ev_e, algHom_C, algebraMap_eq] at e
  --> e : ∀ (x : ZMod (nn L N)), ⟪rng (ee N) A M x, ∑ x_1 ∈ range (nn L N - 1), (1 - aa N * μ) ^ x_1 • (C (ee N) ^ 2 * (C α * rng (ee N) A M (x - (↑x_1 + 1))))⟫ = f N
  simp only [← C_pow, ee_sq, C_mul', smul_comm ((_ : ℝ) ^ (_ : ℕ)), ← smul_sum, ← act_Kt, real_inner_smul_right] at e
  --> e : ∀ (x : ZMod (nn L N)), aa N * (α * ⟪rng (ee N) A M x, act (Kt (nn L N) (1 - aa N * μ)) (rng (ee N) A M) x⟫) = f N
  generalize rng (n := nn L N) (ee N) A M = u at *
  --> u : ZMod (nn L N) → P (ZMod (nn L N))
  --> v : ∀ (x : ZMod (nn L N)), ‖u x‖ ^ 2 ≤ (b.ph (S * E) (S * E)) G + 2 * (w * σ ^ 2)
  --> e : ∀ (x : ZMod (nn L N)), aa N * (α * ⟪u x, act (Kt (nn L N) (1 - aa N * μ)) u x⟫) = f N
  --> ⊢ |Sp (aa N) (lor μ) u - ↑L * ((b.ph (S * E) E) X / μ)| ≤ ↑L * (520 * (w * σ ^ 2) / √μ / μ)
  replace v := sum_le_L v
  --> v : aa N * ∑ x, ‖u x‖ ^ 2 ≤ ↑L * ((b.ph (S * E) (S * E)) G + 2 * (w * σ ^ 2))
  grw [n.var' g s1, l.2.2, ← hat_norm] at v
  --> v : aa N * ∑ k, ‖act Ha u k‖ ^ 2 ≤ ↑L * (5 * σ ^ 2 + 2 * (1 * σ ^ 2))
  have i := inner_circ u u φ
  --> i : ∑ x, ⟪u x, act (circ φ) u x⟫ = ∑ k, φ k * ⟪act Ha u k, act Ha u k⟫
  simp only [← y, act_smul, act_add, real_inner_smul_right, inner_add_right, ← mul_sum, sum_add_distrib, ← inner_act,
    real_inner_comm (u _) (act _ _ _), eq_div_of_mul_eq (mul_pos a0 p).ne' ((mul_rotate' ..).trans (e _))] at i
  --> i : aa N * (∑ x, f N / (aa N * α) + ∑ x, f N / (aa N * α)) = ∑ k, φ k * ⟪act Ha u k, act Ha u k⟫
  have : |aa N * ∑ k, (φ k - 2 * μ * lor μ (ss (aa N) k)) * ‖act Ha u k‖ ^ 2| ≤ 3 * w / √μ * (L * (5 * σ ^ 2 + 2 * (1 * σ ^ 2))) := by
    grw [← v, abs_mul, abs_sum_le_sum_abs]; simp only [abs_mul, abs_of_pos a0, abs_sq]
    --> ⊢ aa N * ∑ x, |φ x - 2 * μ * lor μ (ss (aa N) x)| * ‖act Ha u x‖ ^ 2 ≤ 3 * w / √μ * (aa N * ∑ k, ‖act Ha u k‖ ^ 2)
    grw [z, l.2.1, ← mul_sum, div_le_div_of_nonneg_left (b := μ) (c := √μ) (by positivity) (by positivity) (sqrt_le_iff.2 ⟨by linarith, by nlinarith only [m]⟩)]
    --> ⊢ aa N * ((w / √μ + 2 * w / √μ) * ∑ i, ‖act Ha u i‖ ^ 2) ≤ 3 * w / √μ * (aa N * ∑ k, ‖act Ha u k‖ ^ 2)
    apply le_of_eq; /-> ⊢ aa N * ((w / √μ + 2 * w / √μ) * ∑ i, ‖act Ha u i‖ ^ 2) = 3 * w / √μ * (aa N * ∑ k, ‖act Ha u k‖ ^ 2) -/ ring
  simp only [sub_mul, sum_sub_distrib, mul_assoc, ← mul_sum] at this
  --> this : |aa N * (∑ x, φ x * ‖act Ha u x‖ ^ 2 - 2 * (μ * ∑ i, lor μ (ss (aa N) i) * ‖act Ha u i‖ ^ 2))| ≤ …
  simp at i
  --> i : aa N * (↑(nn L N) * (f N / (aa N * α)) + ↑(nn L N) * (f N / (aa N * α))) = ∑ x, φ x * ‖act Ha u x‖ ^ 2
  rw [← i, ← Wn] at this
  --> this : |aa N * (aa N * (↑(nn L N) * (f N / (aa N * α)) + ↑(nn L N) * (f N / (aa N * α))) - 2 * (μ * Wn (aa N) (lor μ) (act Ha u)))| ≤ …
  trans (L * |f N / α - b.ph (S * E) E X| + |2 * (L * (f N / α) - μ * Sp (aa N) (lor μ) u)| / 2) / μ
  --> ⊢ … ≤ (↑L * |f N / α - (b.ph (S * E) E) X| + |2 * (↑L * (f N / α) - μ * Sp (aa N) (lor μ) u)| / 2) / μ
  · rw [le_div_iff₀ (by linarith), abs_mul, abs_two, mul_div_cancel_left₀ _ two_ne_zero]
    --> ⊢ … * μ ≤ ↑L * |f N / α - (b.ph (S * E) E) X| + |↑L * (f N / α) - μ * Sp (aa N) (lor μ) u|
    grw [← Nat.abs_cast L, ← abs_mul, ← abs_sub, ← abs_of_pos (a := μ) (by linarith), ← abs_mul, abs_of_pos (a := μ) (by linarith)]
    --> ⊢ |(Sp (aa N) (lor μ) u - |↑L| * ((b.ph (S * E) E) X / μ)) * μ| ≤ |↑L * (f N / α - (b.ph (S * E) E) X) - (|↑L| * (f N / α) - μ * Sp (aa N) (lor μ) u)|
    exact (congrArg abs (by rw [Nat.abs_cast]; field)).le
  --> ⊢ (↑L * |f N / α - (b.ph (S * E) E) X| + |2 * (↑L * (f N / α) - μ * Sp (aa N) (lor μ) u)| / 2) / μ ≤ ↑L * (520 * (w * σ ^ 2) / √μ / μ)
  grw [h, le_trans (congrArg abs (?_ : (2 : ℝ) * _ = _)).le this]
  --> ⊢ (↑L * (501 * (w * σ ^ 2) / √μ) + 3 * w / √μ * (↑L * (5 * σ ^ 2 + 2 * (1 * σ ^ 2))) / 2) / μ ≤ ↑L * (520 * (w * σ ^ 2) / √μ / μ)
  · field_simp; /-> ⊢ ↑L * (501 * 2 + 3 * (5 + 2)) ≤ ↑L * 2 * 520 -/ linarith [npos L]
  --> ⊢ … = aa N * (aa N * (↑(nn L N) * (f N / (aa N * α)) + ↑(nn L N) * (f N / (aa N * α))) - 2 * (μ * Wn (aa N) (lor μ) (act Ha u)))
  rw [Sp, ← aa_nn L N]; /-> ⊢ 2 * (aa N * ↑(nn L N) * (f N / α) - μ * (aa N * Wn (aa N) (lor μ) (act Ha u))) = … -/ field
end

end Phi
end
end

section -- P.Psi


noncomputable section
namespace Phi
set_option maxHeartbeats 300000
set_option autoImplicit false
open Finset Filter Topology Real
open Matrix MvPolynomial RealInnerProductSpace
/-! The trial state. -/
fins β
def hn : ℕ → Tp
  | 0 => 1
  | k + 1 => (k + 1 : ℝ)⁻¹ • cq (hn k)

lemma cq_smul (c : ℝ) (t) : cq (c • t) = c • cq t := by simp [cq, smul_sub]
lemma dq_cq (t) : dq (cq t) = cq (dq t) + t := by simp [cq]; /-> ⊢ qP * dq t + t - dq (dq t) = qP * dq t - dq (dq t) + t -/ ring
lemma dq_hn (k) : dq (hn (k + 1)) = hn k := by
  induction k with
  --> ⊢ dq (hn (0 + 1)) = hn 0
  | zero => simp [hn, cq]
  --> e : dq (hn (k + 1)) = hn k  ⊢ dq (hn (k + 1 + 1)) = hn (k + 1)
  | succ k e => rw [hn, Derivation.map_smul, dq_cq, e, hn]; match_scalars; /-> ⊢ (↑k + 1 + 1)⁻¹ * (1 + (↑k + 1)⁻¹ * 1) = (↑k + 1)⁻¹ * 1 -/ field
lemma mq_hn (w k j) : mq w (eP ^ j * hn k) = w ^ k • (eP ^ j * hn k) := by
  induction j with
  --> ⊢ (mq w) (eP ^ 0 * hn k) = w ^ k • (eP ^ 0 * hn k)
  | zero => simp; induction k; exact (Gam_one ..).trans (by simp [hn]); simp [hn, mq_e, cq_smul, *]; /-> a✝ : (mq w) (hn n✝) = w ^ n✝ • hn n✝  ⊢ (↑n✝ + 1)⁻¹ • w • w ^ n✝ • cq (hn n✝) = w ^ (n✝ + 1) • (↑n✝ + 1)⁻¹ • cq (hn n✝) -/ module
  --> e : (mq w) (eP ^ k * hn k✝) = w ^ k✝ • (eP ^ k * hn k✝)
  --> ⊢ (mq w) (eP ^ (k + 1) * hn k✝) = w ^ k✝ • (eP ^ (k + 1) * hn k✝)
  | succ k e => simp [pow_succ', mul_assoc, mq_e, e]

variable (s : Sys β) {L : ℕ} [NeZero L] {n : ℕ} [NeZero n] (ε w : ℝ) (x : ZMod n)

def bD (m : ℕ) : Matrix β β Tp := ∑ k ∈ range m, (eP ^ k * hn k) • up (s.R ^ k)
def bA := bD s 4 + eP ^ 2 • up s.Q
def zs : Sys β := ⟨s.Q, w • s.R⟩
def Dd := s.R + s.Q * s.R - s.R * s.Q
variable (n) in
def psi : P (ZMod n) := rng ε (bA s) (bA s) 0

lemma bA_jet : MJet (bA s) 1 s.R s.Q := fun i j => ⟨C 2⁻¹ * C ((s.R ^ 2) i j) * qP, hn 3 * C ((s.R ^ 3) i j), by
  --> ⊢ bA s i j = C (1 i j) + eP * cq (C (s.R i j) + eP * (C 2⁻¹ * C ((s.R ^ 2) i j) * qP)) + eP ^ 2 * (C (s.Q i j) + eP * (hn 3 * C ((s.R ^ 3) i j)))
  simp [bA, bD, sum_range_succ, -up_one]; generalize hn 3 = h; norm_num [hn, cq, smul_eq_C_mul]; /-> h : Tp  ⊢ C (1 i j) + eP * qP * C (s.R i j) + eP ^ 2 * (C (1 / 2) * (qP * qP - 1)) * C ((s.R ^ 2) i j) + eP ^ 3 * h * C ((s.R ^ 3) i j) + eP ^ 2 * C (s.Q i j) = C (1 i j) + eP * (qP * (C (s.R i j) + eP * (C (1 / 2) * C ((s.R ^ 2) i j) * qP)) - eP * (C (1 / 2) * C ((s.R ^ 2) i j))) + eP ^ 2 * (C (s.Q i j) + eP * (h * C ((s.R ^ 3) i j))) -/ ring⟩
lemma bD_eqv : Eqv (bD s 3 * up s.R) s.R := ⟨hn 1 • up (s.R * s.R) + (eP * hn 2) • up (s.R ^ 2 * s.R), by
  --> ⊢ bD s 3 * up s.R = up s.R + eP • (hn 1 • up (s.R * s.R) + (eP * hn 2) • up (s.R ^ 2 * s.R))
  simp [bD, sum_range_succ, add_mul, up_mul, hn.eq_1]; /-> ⊢ up s.R + (eP * hn 1) • (up s.R * up s.R) + (eP ^ 2 * hn 2) • (up (s.R ^ 2) * up s.R) = up s.R + (eP • hn 1 • (up s.R * up s.R) + eP • (eP * hn 2) • (up (s.R ^ 2) * up s.R)) -/ module⟩
lemma bA_dq : (bA s).map dq = eP • (bD s 3 * up s.R) := by
  simp only [bA, bD, sum_mul, smul_mul_assoc, ← up_mul, ← pow_succ]
  --> ⊢ (∑ k ∈ range 4, (eP ^ k * hn k) • up (s.R ^ k) + eP ^ 2 • up s.Q).map ⇑dq = eP • ∑ x ∈ range 3, (eP ^ x * hn x) • up (s.R ^ (x + 1))
  ext : 1; simp [sum_range_succ, dq_hn, hn.eq_1, -up_one]; /-> i✝ j✝ : β  ⊢ C (s.R i✝ j✝) * eP + C ((s.R ^ 2) i✝ j✝) * (eP ^ 2 * hn 1) + C ((s.R ^ 3) i✝ j✝) * (eP ^ 3 * hn 2) = eP * (C (s.R i✝ j✝) + eP * hn 1 * C ((s.R ^ 2) i✝ j✝) + eP ^ 2 * hn 2 * C ((s.R ^ 3) i✝ j✝)) -/ ring

lemma psi_eq : rng ε (bA s) (bA s) x = psi s n ε := by
  obtain ⟨k, rfl⟩ := ZMod.natCast_zmod_surjective x
  --> k : ℕ  ⊢ rng ε (bA s) (bA s) ↑k = psi s n ε
  induction k with
  --> ⊢ rng ε (bA s) (bA s) ↑0 = psi s n ε
  | zero => simp [psi]
  --> e : rng ε (bA s) (bA s) ↑k = psi s n ε  ⊢ rng ε (bA s) (bA s) ↑(k + 1) = psi s n ε
  | succ k e => simpa [e] using rng_cyc ε (k : ZMod n) (bA s) 1

lemma meh_psi : meh (fun _ => w) (psi s n ε) = psi (zs s w) n ε := by
  suffices (bA s).map (mq w) = bA (zs s w) by rw [psi, psi, meh_rng, this]
  have := mq_hn w 0 2
  --> this : (mq w) (eP ^ 2 * hn 0) = w ^ 0 • (eP ^ 2 * hn 0)
  simp [hn] at this
  --> this : (mq w) (eP ^ 2) = eP ^ 2
  ext : 1; /-> i✝ j✝ : β  ⊢ (bA s).map (⇑(mq w)) i✝ j✝ = bA (zs s w) i✝ j✝ -/ simp [bA, bD, Matrix.sum_apply, mul_comm _ (C _), C_mul', mq_hn, this, zs, smul_pow, -C_mul, -map_mul, smul_smul, mul_comm (w ^ _)]

lemma psi_even {U : Mat β β} (h : Hom s (zs s (-1)) U) (e : U * U = 1) : meh (-1) (psi s n ε) = psi s n ε := by
  have k (k : ℕ) := (SemiconjBy.pow_right h.2.symm k).symm
  --> k : ∀ (k : ℕ), (zs s (-1)).R ^ k * U = U * s.R ^ k
  have a : bA (zs s (-1)) * up U = up U * bA s := by simp only [bA, bD, add_mul, mul_add, sum_mul, mul_sum, smul_mul_assoc, mul_smul_comm, ← up_mul, k, h.1]
  have := rng_hom ε (0 : ZMod n) _ _ a (bA s * up U)
  --> this : rng ε (bA (zs s (-1))) (up U * (bA s * up U)) 0 = rng ε (bA s) (bA s * up U * up U) 0
  rw [← mul_assoc, ← a, mul_assoc, mul_assoc, ← up_mul, e, up_one, mul_one, mul_one] at this
  --> this : rng ε (bA (zs s (-1))) (bA (zs s (-1))) 0 = rng ε (bA s) (bA s) 0
  exact (meh_psi ..).trans this

lemma der_psi : der (Ha x) (psi s n ε) = ε • rng ε (bA s) (bD s 3 * up s.R) x := by
  rw [← psi_eq s ε x, ← rng_dq, bA_dq]; /-> ⊢ rng ε (bA s) (eP • (bD s 3 * up s.R)) x = ε • rng ε (bA s) (bD s 3 * up s.R) x -/ simp [C_mul']

lemma act_fsmul (A) (u : ZMod n → P (ZMod n)) : act A (fun y => w • u y) = fun x => w • act A u x := _root_.funext fun _ => act_vsmul ..
lemma Wn_smul (a c : ℝ) (φ) (u : ZMod n → P (ZMod n)) : Wn a φ (fun k => c • u k) = c ^ 2 * Wn a φ u := by
  simp [Wn, norm_smul, mul_pow, mul_sum, mul_left_comm]

lemma Wn_Dm {a : ℝ} (h : 0 < a) (φ) (u : ZMod n → P (ZMod n)) :
    Wn a φ (act Ha (act (Dm n (rt (a ^ 2))) u)) = a ^ 2 * rt (a ^ 2) * Wn a (fun s => (1 + s) * φ s) (act Ha u) := by
  rw [← Wn_mul]
  --> ⊢ Wn a φ (act Ha (act (Dm n (rt (a ^ 2))) u)) = Wn a (fun s => a ^ 2 * rt (a ^ 2) * ((1 + s) * φ s)) (act Ha u)
  simp only [Wn, ← real_inner_self_eq_norm_sq, ← inner_circ]
  --> ⊢ ∑ x, ⟪act (Dm n (rt (a ^ 2))) u x, act (circ fun k => φ (ss a k)) (act (Dm n (rt (a ^ 2))) u) x⟫ = ∑ x, ⟪u x, act (circ fun k => a ^ 2 * rt (a ^ 2) * ((1 + ss a k) * φ (ss a k))) u x⟫
  obtain ⟨v, e⟩ := Dm_circ (n := n) (r := rt (a ^ 2))
  --> v : ZMod n → ℝ;  e : circulant v = Dm n (rt (a ^ 2))
  have c := circ_eq (fun k : ZMod n => φ (ss a k)) fun _ => by simp [ss]
  --> c : (circ fun k => φ (ss a k)) = circulant fun d => (∑ k, φ (ss a k) * cs k d) / ↑(Fintype.card (ZMod n))
  rw [inner_act, act_act (circ _), c, ← e, circulant_mul_comm, e, ← c, act_act, ← mul_assoc, Dm_gram, circ_mul]
  --> ⊢ ∑ x, ⟪u x, act (circ fun k => den (rt (a ^ 2)) k * φ (ss a k)) u x⟫ = …
  refine congrArg (fun φ => ∑ x, ⟪u x, act (circ φ) u x⟫) (_root_.funext fun k => ?_)
  --> k : ZMod n  ⊢ den (rt (a ^ 2)) k * φ (ss a k) = a ^ 2 * rt (a ^ 2) * ((1 + ss a k) * φ (ss a k))
  rw [den_rt (by positivity), ss]; /-> ⊢ rt (a ^ 2) * (a ^ 2 + lap k) * φ (lap k / a ^ 2) = a ^ 2 * rt (a ^ 2) * ((1 + lap k / a ^ 2) * φ (lap k / a ^ 2)) -/ field

lemma Wn_near (a : ℝ) {φ : ℝ → ℝ} (h : ∀ s, 0 ≤ s → |φ s| ≤ 1) (u v : ZMod n → P (ZMod n)) :
    |Wn a φ u - Wn a φ v| ≤ ∑ k, ‖u k - v k‖ ^ 2 + 2 * (√(∑ k, ‖u k - v k‖ ^ 2) * √(∑ k, ‖v k‖ ^ 2)) := by
  grw [Wn, Wn, ← sum_sub_distrib, abs_sum_le_sum_abs, ← sum_mul_le_sqrt_mul_sqrt, mul_sum, ← sum_add_distrib]
  --> ⊢ ∑ i, |φ (ss a i) * ‖u i‖ ^ 2 - φ (ss a i) * ‖v i‖ ^ 2| ≤ ∑ x, (‖u x - v x‖ ^ 2 + 2 * (‖u x - v x‖ * ‖v x‖))
  gcongr with k
  --> k : ZMod n;  a✝ : k ∈ univ
  --> ⊢ |φ (ss a k) * ‖u k‖ ^ 2 - φ (ss a k) * ‖v k‖ ^ 2| ≤ ‖u k - v k‖ ^ 2 + 2 * (‖u k - v k‖ * ‖v k‖)
  nth_rw 1 [← sub_add_cancel (u k) (v k)]
  --> ⊢ |φ (ss a k) * ‖u k - v k + v k‖ ^ 2 - φ (ss a k) * ‖v k‖ ^ 2| ≤ ‖u k - v k‖ ^ 2 + 2 * (‖u k - v k‖ * ‖v k‖)
  grw [← mul_sub, abs_mul, h _ (ss0 ..), norm_add_sq_real, add_sub_cancel_right, abs_add_le, ← abs_real_inner_le_norm]; /-> ⊢ 1 * (|‖u k - v k‖ ^ 2| + |2 * ⟪u k - v k, v k⟫|) ≤ ‖u k - v k‖ ^ 2 + 2 * |⟪u k - v k, v k⟫| -/ simp

variable {s} in
lemma Rep.lim {S} {u : Fld L} : Rep s S u → ∃ g, Tendsto g atTop (𝓝 (Rg s s L S S)) ∧ ∀ N x, ‖u N x‖ ^ 2 = g N :=
  fun ⟨A, M, a, m, e⟩ => by simpa [e] using inner_lim (L := L) a a m m

variable (L) in
def dpsi : Fld L := fun N => rng (ee N) (bA s) (up (Dd s))
lemma dpsi_rep : Rep s (Dd s) (dpsi s L) := ⟨_, _, bA_jet s, .const _, rfl⟩

theorem psi_der {φ : ℝ → ℝ} (h : ∀ s, 0 ≤ s → |φ s| ≤ 1) : Tendsto (fun N =>
    Wn (aa N) (fun s => (1 + s) * φ s) (pderiv · (psi s (nn L N) (ee N))) - Sp (aa N) φ (dpsi s L N)) atTop (𝓝 0) := by
  have z {M S} (m : Eqv M S) : ∃ g, Tendsto g atTop (𝓝 √(Rg s s L S S)) ∧ ∀ N (x : ZMod (nn L N)), ‖rng (ee N) (bA s) M x‖ = g N :=
    let ⟨g, a, b⟩ := inner_lim (L := L) (bA_jet s) (bA_jet s) m m; ⟨_, a.sqrt, fun _ _ => by rw [norm_eq_sqrt_real_inner, b]⟩
  obtain ⟨Z, k1, k2⟩ : ∃ Z, bD s 3 * up s.R = up s.R * bA s - eP ^ 2 • (up (s.R * s.Q) + eP • Z) ∧
      bD s 3 * up s.R = bA s * up s.R - eP ^ 2 • (up (s.Q * s.R) + eP • Z) := ⟨hn 3 • up (s.R ^ 4), by
    --> ⊢ bD s 3 * up s.R = up s.R * bA s - eP ^ 2 • (up (s.R * s.Q) + eP • hn 3 • up (s.R ^ 4)) ∧ bD s 3 * up s.R = bA s * up s.R - eP ^ 2 • (up (s.Q * s.R) + eP • hn 3 • up (s.R ^ 4))
    constructor <;> simp [bA, bD, sum_range_succ, add_mul, mul_add, up_mul, pow_succ, mul_assoc] <;> module⟩
  obtain ⟨⟨U, u⟩, V, v⟩ := (bA_jet s).eqv, bD_eqv s
  --> U : Matrix β β Tp;  u : bA s = up 1 + eP • U;  V : Matrix β β Tp
  --> v : bD s 3 * up s.R = up s.R + eP • V
  obtain ⟨⟨g1, t1, e1⟩, g2, t2, e2⟩ := z (S := s.R * s.Q) ⟨Z, rfl⟩, z (S := s.Q * s.R) ⟨Z, rfl⟩
  --> g1 : ℕ → ℝ;  t1 : Tendsto g1 atTop (𝓝 √(Rg s s (↑L) (s.R * s.Q) (s.R * s.Q)))
  --> e1 : ∀ (N : ℕ) (x : ZMod (nn L N)), ‖rng (ee N) (bA s) (up (s.R * s.Q) + eP • Z) x‖ = g1 N
  --> g2 : ℕ → ℝ;  t2 : Tendsto g2 atTop (𝓝 √(Rg s s (↑L) (s.Q * s.R) (s.Q * s.R)))
  --> e2 : ∀ (N : ℕ) (x : ZMod (nn L N)), ‖rng (ee N) (bA s) (up (s.Q * s.R) + eP • Z) x‖ = g2 N
  obtain ⟨Y, y⟩ : ∃ Y, Y = s.R + s.Q * s.R := ⟨_, rfl⟩
  obtain ⟨g3, t3, e3⟩ := z (M := up (s.Q * s.R) + eP • Z + bD s 3 * up s.R - bA s * up Y) (S := 0) ⟨Z + V - U * up Y, by
    --> ⊢ up (s.Q * s.R) + eP • Z + bD s 3 * up s.R - bA s * up Y = up 0 + eP • (Z + V - U * up Y)
    simp [u, v, add_mul, y, up_add]; /-> ⊢ up (s.Q * s.R) + eP • Z + (up s.R + eP • V) - (up s.R + up (s.Q * s.R) + eP • (U * (up s.R + up (s.Q * s.R)))) = eP • (Z + V - U * (up s.R + up (s.Q * s.R))) -/ module⟩
  --> g3 : ℕ → ℝ;  t3 : Tendsto g3 atTop (𝓝 √(Rg s s (↑L) 0 0))
  --> e3 : ∀ (N : ℕ) (x : ZMod (nn L N)), ‖rng (ee N) (bA s) (up (s.Q * s.R) + eP • Z + bD s 3 * up s.R - bA s * up Y) x‖ = g3 N
  obtain ⟨g4, t4, e4⟩ := z (M := up Y * bA s - (up (s.R * s.Q) + eP • Z) - up (Dd s)) (S := 0) ⟨up Y * U - Z, by
    --> ⊢ up Y * bA s - (up (s.R * s.Q) + eP • Z) - up (Dd s) = up 0 + eP • (up Y * U - Z)
    simp [u, mul_add, y, Dd, up_sub]; /-> ⊢ up (s.R + s.Q * s.R) + eP • (up (s.R + s.Q * s.R) * U) - (up (s.R * s.Q) + eP • Z) - (up (s.R + s.Q * s.R) - up (s.R * s.Q)) = eP • (up (s.R + s.Q * s.R) * U - Z) -/ module⟩
  --> g4 : ℕ → ℝ;  t4 : Tendsto g4 atTop (𝓝 √(Rg s s (↑L) 0 0))
  --> e4 : ∀ (N : ℕ) (x : ZMod (nn L N)), ‖rng (ee N) (bA s) (up Y * bA s - (up (s.R * s.Q) + eP • Z) - up (Dd s)) x‖ = g4 N
  obtain ⟨g5, t5, e5⟩ := z (.const (Dd s))
  --> g5 : ℕ → ℝ;  t5 : Tendsto g5 atTop (𝓝 √(Rg s s (↑L) (Dd s) (Dd s)))
  --> e5 : ∀ (N : ℕ) (x : ZMod (nn L N)), ‖rng (ee N) (bA s) (up (Dd s)) x‖ = g5 N
  generalize up (s.R * s.Q) + eP • Z = M, up (s.Q * s.R) + eP • Z = M' at *
  --> M M' : Matrix β β Tp;  k1 : bD s 3 * up s.R = up s.R * bA s - eP ^ 2 • M
  --> k2 : bD s 3 * up s.R = bA s * up s.R - eP ^ 2 • M'
  --> e1 : ∀ (N : ℕ) (x : ZMod (nn L N)), ‖rng (ee N) (bA s) M x‖ = g1 N
  --> e2 : ∀ (N : ℕ) (x : ZMod (nn L N)), ‖rng (ee N) (bA s) M' x‖ = g2 N
  --> e3 : ∀ (N : ℕ) (x : ZMod (nn L N)), ‖rng (ee N) (bA s) (M' + bD s 3 * up s.R - bA s * up Y) x‖ = g3 N
  --> e4 : ∀ (N : ℕ) (x : ZMod (nn L N)), ‖rng (ee N) (bA s) (up Y * bA s - M - up (Dd s)) x‖ = g4 N
  have r : Tendsto (fun N => (√(rt (aa N ^ 2)))⁻¹ - 1) atTop _ :=
    ((((aa_lim.pow 2).sqrt.div_const 2).arsinh.const_mul 2).neg.rexp.sqrt.inv₀ (by simp)).sub_const 1
  --> r : Tendsto (fun N => (√(rt (aa N ^ 2)))⁻¹ - 1) atTop (𝓝 ((√(rexp (-(2 * arsinh (√(0 ^ 2) / 2)))))⁻¹ - 1))
  obtain ⟨g, t, e⟩ : ∃ g : ℕ → ℝ, Tendsto g atTop (𝓝 0) ∧ ∀ N x, ‖(aa N * √(rt (aa N ^ 2)))⁻¹ •
      act (Dm _ (rt (aa N ^ 2))) (rng (ee N) (bA s) (bD s 3 * up s.R)) x - dpsi s L N x‖ ≤ g N := by
    refine ⟨_, (((r.norm.mul (t2.add t1)).add t3).add t4).trans_eq (by simp [Rg]), fun N x => ?_⟩
    --> N : ℕ;  x : ZMod (nn L N)  ⊢ … ≤ ‖(√(rt (aa N ^ 2)))⁻¹ - 1‖ * (g2 N + g1 N) + g3 N + g4 N
    grw [← e1 N x, ← e2 N (x - 1), ← e3 N (x - 1), ← e4 N x, ← norm_sub_le, ← norm_smul, ← norm_add₃_le]
    --> ⊢ … ≤ ‖((√(rt (aa N ^ 2)))⁻¹ - 1) • (rng (ee N) (bA s) M' (x - 1) - rng (ee N) (bA s) M x) + rng (ee N) (bA s) (M' + bD s 3 * up s.R - bA s * up Y) (x - 1) + rng (ee N) (bA s) (up Y * bA s - M - up (Dd s)) x‖
    refine (congrArg _ ?_).le
    --> ⊢ (aa N * √(rt (aa N ^ 2)))⁻¹ • act (Dm (nn L N) (rt (aa N ^ 2))) (rng (ee N) (bA s) (bD s 3 * up s.R)) x - dpsi s L N x = ((√(rt (aa N ^ 2)))⁻¹ - 1) • (rng (ee N) (bA s) M' (x - 1) - rng (ee N) (bA s) M x) + rng (ee N) (bA s) (M' + bD s 3 * up s.R - bA s * up Y) (x - 1) + rng (ee N) (bA s) (up Y * bA s - M - up (Dd s)) x
    replace k1 := congrArg (rng (ee N) (bA s) · x) k1
    --> k1 : rng (ee N) (bA s) (bD s 3 * up s.R) x = rng (ee N) (bA s) (up s.R * bA s - eP ^ 2 • M) x
    replace k2 := congrArg (rng (ee N) (bA s) · (x - 1)) k2
    --> k2 : rng (ee N) (bA s) (bD s 3 * up s.R) (x - 1) = rng (ee N) (bA s) (bA s * up s.R - eP ^ 2 • M') (x - 1)
    have a0 := aa_pos N
    --> a0 : 0 < aa N
    have p := rt_pos (aa N ^ 2)
    --> p : 0 < rt (aa N ^ 2)
    have e := congrArg Real.sqrt (rt_eq (pow_pos a0 2))
    --> e : √((1 - rt (aa N ^ 2)) ^ 2) = √(rt (aa N ^ 2) * aa N ^ 2)
    simp [(rt_lt (pow_pos a0 2)).le, a0.le] at e
    --> e : 1 - rt (aa N ^ 2) = √(rt (aa N ^ 2)) * aa N
    simp only [rng_sub, rng_smul, map_pow, ev_e, ← rng_cyc, sub_add_cancel] at k1 k2
    --> k1 : … = rng (ee N) (bA s) (up s.R * bA s) x - C (ee N) ^ 2 * rng (ee N) (bA s) M x
    --> k2 : … = rng (ee N) (bA s) (up s.R * bA s) x - C (ee N) ^ 2 * rng (ee N) (bA s) M' (x - 1)
    rw [← C_pow, ee_sq, C_mul'] at k1 k2
    --> k1 : rng (ee N) (bA s) (bD s 3 * up s.R) x = rng (ee N) (bA s) (up s.R * bA s) x - aa N • rng (ee N) (bA s) M x
    --> k2 : … = rng (ee N) (bA s) (up s.R * bA s) x - aa N • rng (ee N) (bA s) M' (x - 1)
    simp only [dpsi, Dm, act_sub, act_one, act_smul, act_sh, rng_sub, rng_add, k1, k2, ← rng_cyc, sub_add_cancel]
    match_scalars <;> field_simp <;> linarith
  --> g : ℕ → ℝ;  t : Tendsto g atTop (𝓝 0)
  --> e : ∀ (N : ℕ) (x : ZMod (nn L N)), ‖(aa N * √(rt (aa N ^ 2)))⁻¹ • act (Dm (nn L N) (rt (aa N ^ 2))) (rng (ee N) (bA s) (bD s 3 * up s.R)) x - dpsi s L N x‖ ≤ g N
  refine squeeze_zero_norm (fun N => ?_) ((((t.pow 2).add ((t.abs.mul t5.abs).const_mul 2)).const_mul (L : ℝ)).trans_eq (by simp))
  --> N : ℕ  ⊢ ‖…‖ ≤ ↑L * (g N ^ 2 + 2 * (|g N| * |g5 N|))
  have a0 := aa_pos N
  --> a0 : 0 < aa N
  have p := rt_pos (aa N ^ 2)
  --> p : 0 < rt (aa N ^ 2)
  have := Wn_near (aa N) h (act Ha fun x => (aa N * √(rt (aa N ^ 2)))⁻¹ •
    act (Dm _ (rt (aa N ^ 2))) (rng (ee N) (bA s) (bD s 3 * up s.R)) x) (act Ha (dpsi s L N))
  simp only [← act_vsub, hat_norm] at this
  grw [e, e, act_fsmul, Wn_smul, Wn_Dm a0, ← mul_assoc, inv_pow, mul_pow, sq_sqrt p.le, inv_mul_cancel₀ (by positivity), one_mul] at this
  --> this : |Wn (aa N) (fun s => (1 + s) * φ s) (act Ha (rng (ee N) (bA s) (bD s 3 * up s.R))) - Wn (aa N) φ (act Ha (dpsi s L N))| ≤ ∑ x, g N ^ 2 + 2 * (√(∑ x, g N ^ 2) * √(∑ x, ‖dpsi s L N x‖ ^ 2))
  have d : act Ha (pderiv · (psi s (nn L N) (ee N))) = _ := _root_.funext fun x : ZMod (nn L N) => (der_eq ..).symm.trans (der_psi s (ee N) x)
  --> d : (act Ha fun x => (pderiv x) (psi s (nn L N) (ee N))) = fun x => ee N • rng (ee N) (bA s) (bD s 3 * up s.R) x
  rw [← hat_hat (pderiv · (psi s (nn L N) (ee N))), d]
  --> ⊢ ‖Wn (aa N) (fun s => (1 + s) * φ s) (act Ha fun x => ee N • rng (ee N) (bA s) (bD s 3 * up s.R) x) - Sp (aa N) φ (dpsi s L N)‖ ≤ …
  grw [act_fsmul, Wn_smul, ee_sq, Sp, ← mul_sub, norm_eq_abs, abs_mul, this, abs_of_pos a0, ← aa_nn L N]
  --> ⊢ aa N * (∑ x, g N ^ 2 + 2 * (√(∑ x, g N ^ 2) * √(∑ x, ‖dpsi s L N x‖ ^ 2))) ≤ aa N * ↑(nn L N) * (g N ^ 2 + 2 * (|g N| * |g5 N|))
  simp [dpsi, e5, sqrt_sq_eq_abs]; /-> ⊢ aa N * (↑(nn L N) * g N ^ 2 + 2 * (√↑(nn L N) * |g N| * (√↑(nn L N) * |g5 N|))) ≤ … -/ linear_combination 2 * aa N * |g N| * |g5 N| * sq_sqrt (npos (nn L N)).le

theorem psi_zn {w : ℝ} (h : w ≠ 0) : Tendsto (fun N => zn (w ^ 2) (psi s (nn L N) (ee N))) atTop (𝓝 (Rg (zs s w) (zs s w) L 1 1)) ∧
    Tendsto (fun N => ∑ k, (1 + ss (aa N) k) * zn (w ^ 2) (pderiv k (psi s (nn L N) (ee N)))) atTop
      (𝓝 (L * Rg (zs s w) (zs s w) L (Dd s) (Dd s))) := by
  constructor
  --> ⊢ Tendsto (fun N => zn (w ^ 2) (psi s (nn L N) (ee N))) atTop (𝓝 (Rg (zs s w) (zs s w) (↑L) 1 1))
  · obtain ⟨g, t, e⟩ := inner_lim (L := L) (bA_jet (zs s w)) (bA_jet (zs s w)) (bA_jet (zs s w)).eqv (bA_jet (zs s w)).eqv
    --> g : ℕ → ℝ;  t : Tendsto g atTop (𝓝 (Rg (zs s w) (zs s w) (↑L) 1 1))
    --> e : ∀ (N : ℕ) (x : ZMod (nn L N)), ⟪rng (ee N) (bA (zs s w)) (bA (zs s w)) x, rng (ee N) (bA (zs s w)) (bA (zs s w)) x⟫ = g N
    exact t.congr fun N => by simp [← e N 0, zn_sq, meh_psi, psi_eq]
  --> ⊢ Tendsto (fun N => ∑ k, (1 + ss (aa N) k) * zn (w ^ 2) ((pderiv k) (psi s (nn L N) (ee N)))) atTop (𝓝 (↑L * Rg (zs s w) (zs s w) (↑L) (Dd s) (Dd s)))
  obtain ⟨g, t, e⟩ := (dpsi_rep (zs s w) (L := L)).lim
  --> g : ℕ → ℝ;  t : Tendsto g atTop (𝓝 (Rg (zs s w) (zs s w) (↑L) (Dd (zs s w)) (Dd (zs s w))))
  --> e : ∀ (N : ℕ) (x : ZMod (nn L N)), ‖dpsi (zs s w) L N x‖ ^ 2 = g N
  refine ((((psi_der (zs s w) (L := L) (φ := 1) (by simp)).add (t.const_mul (L : ℝ))).div_const (w ^ 2)).congr fun N => ?_).trans_eq (congrArg _ ?_)
  --> N : ℕ
  --> ⊢ ((Wn (aa N) (fun s => (1 + s) * 1 s) fun x => (pderiv x) (psi (zs s w) (nn L N) (ee N))) - Sp (aa N) 1 (dpsi (zs s w) L N) + ↑L * g N) / w ^ 2 = …
  · simp [Sp, Wn, hat_norm, e, ← mul_assoc, aa_nn, ← meh_psi, zn_sq, meh, pd_Gam, norm_smul, mul_pow, sum_div]
    --> ⊢ ∑ i, (1 + ss (aa N) i) * w ^ 2 * ‖(Gam (fun x => w) (1 - (fun x => w) ^ 2)) ((pderiv i) (psi s (nn L N) (ee N)))‖ ^ 2 / w ^ 2 = ∑ x, (1 + ss (aa N) x) * ‖(Gam (fun x => w) (1 - (fun x => w) ^ 2)) ((pderiv x) (psi s (nn L N) (ee N)))‖ ^ 2
    exact sum_congr rfl fun _ _ => by field
  --> ⊢ (0 + ↑L * Rg (zs s w) (zs s w) (↑L) (Dd (zs s w)) (Dd (zs s w))) / w ^ 2 = ↑L * …
  simp [Rg, show Dd (zs s w) = w • Dd s by simp [Dd, zs, smul_sub], smul_kronecker, kronecker_smul]; /-> ⊢ ↑L * (w * (w * trace (NormedSpace.exp (↑L • (kron (zs s w) (zs s w)).Q) * kroneckerMap (fun x1 x2 => x1 * x2) (Dd s) (Dd s)))) / w ^ 2 = ↑L * (NormedSpace.exp (↑L • (kron (zs s w) (zs s w)).Q) * kroneckerMap (fun x1 x2 => x1 * x2) (Dd s) (Dd s)).trace -/ field

end Phi
end
end

section -- P.Aut


noncomputable section
namespace Phi
set_option maxHeartbeats 300000
set_option autoImplicit false
open Finset Filter Topology Real
open Matrix MvPolynomial Kronecker RealInnerProductSpace
/-! Automata, and the reduced Hamiltonian applied to the trial state. -/
fins β ι κ
variable (ι) in
structure Aut where (o : ι) (k : ι → ℝ) (B : Mat ι ι) (b : ι → ℝ)

section
variable {n : ℕ} [NeZero n] (T : Aut ι) (s : Sys β) (ε : ℝ) (x : ZMod n) (v : ι → ℝ) {m : ℕ}

def Aut.Ok : Prop := Weak T.o T.k T.B (T.B + vecMulVec (e1 T.o) T.b) ∧ ∀ c d, T.b c * T.B c d = 0
def Aut.sys := chan s T.k T.B (T.B + vecMulVec (e1 T.o) T.b)
def lam (c : ι) : ℝ := 1 - ε ^ 2 * T.k c
def Fa : ℕ → ZMod n → (ι → ℝ) →ₗ[ℝ] P (ZMod n)
  | 0, _ => (LinearMap.proj T.o : (ι → ℝ) →ₗ[ℝ] ℝ).smulRight 1
  | m + 1, x => Fa m (x - 1) ∘ₗ .mulLeft ℝ (lam T ε) + .mulLeft ℝ (qq (x - 1)) ∘ₗ Fa m (x - 1) ∘ₗ (ε • T.B).mulVecLin
@[simp] lemma Fa_zero : Fa T ε 0 x v = v T.o • 1 := rfl
lemma Fa_succ : Fa T ε (m + 1) x v = Fa T ε m (x - 1) (lam T ε * v) + qq (x - 1) * Fa T ε m (x - 1) (ε • T.B *ᵥ v) := by
  rw [← smul_mulVec]; /-> ⊢ (Fa T ε (m + 1) x) v = (Fa T ε m (x - 1)) (lam T ε * v) + qq (x - 1) * (Fa T ε m (x - 1)) ((ε • T.B) *ᵥ v) -/ rfl
attribute [irreducible] Fa
lemma der_qq (v) : der v (qq x) = C (v ⬝ᵥ Ha x) := der_lin ..

lemma der_Fa' {j : ℕ} (h : m + j < n) : der (Ha x) (Fa T ε m (x - (j : ZMod n)) v) = 0 := by
  induction m generalizing j v with
  --> h : 0 + j < n  ⊢ (der (Ha x)) ((Fa T ε 0 (x - ↑j)) v) = 0
  | zero => simp
  | succ m e =>
    --> e : ∀ (v : ι → ℝ) {j : ℕ}, m + j < n → (der (Ha x)) ((Fa T ε m (x - ↑j)) v) = 0;  h : m + 1 + j < n
    --> ⊢ (der (Ha x)) ((Fa T ε (m + 1) (x - ↑j)) v) = 0
    replace e (v) := @e v (j + 1) (by omega)
    --> e : ∀ (v : ι → ℝ), (der (Ha x)) ((Fa T ε m (x - ↑(j + 1))) v) = 0
    push_cast at e; /-> e : ∀ (v : ι → ℝ), (der (Ha x)) ((Fa T ε m (x - (↑j + 1))) v) = 0 -/ simp [Fa_succ, sub_sub, e, der_qq, Ha_far x (j := j) (by omega)]
lemma der_Fa (h : m < n) : der (Ha x) (Fa T ε m x v) = 0 := by simpa using der_Fa' T ε x v (j := 0) h

def Aut.Sub (U : Aut κ) (E : Mat κ ι) : Prop := E U.o = e1 T.o ∧ (∀ c d, U.k c * E c d = E c d * T.k d) ∧ U.B * E = E * T.B
variable {T} in
lemma Aut.Sub.Fa {U : Aut κ} {E} (h : T.Sub U E) : Fa U ε m x (E *ᵥ v) = Fa T ε m x v := by
  induction m generalizing x v with
  --> ⊢ (Phi.Fa U ε 0 x) (E *ᵥ v) = (Phi.Fa T ε 0 x) v
  | zero => simp [mulVec, h.1]
  | succ m e =>
    --> e : ∀ (x : ZMod n) (v : ι → ℝ), (Phi.Fa U ε m x) (E *ᵥ v) = (Phi.Fa T ε m x) v
    --> ⊢ (Phi.Fa U ε (m + 1) x) (E *ᵥ v) = (Phi.Fa T ε (m + 1) x) v
    suffices lam U ε * E *ᵥ v = E *ᵥ (lam T ε * v) by simp [Fa_succ, ← e, this, h.2.2, mulVec_smul]
    ext c; /-> c : κ  ⊢ (lam U ε * E *ᵥ v) c = (E *ᵥ (lam T ε * v)) c -/ exact (mul_sum ..).trans (sum_congr rfl fun d _ => by dsimp [lam]; /-> d : ι;  x✝ : d ∈ univ  ⊢ (1 - ε ^ 2 * U.k c) * (E c d * v d) = E c d * ((1 - ε ^ 2 * T.k d) * v d) -/ linear_combination -ε ^ 2 * v d * h.2.1 c d)

def Oa (m : ℕ) (f : P (ZMod n)) := Fa T ε m x v * f + ∑ j ∈ range m, (ε * T.b ⬝ᵥ (lam T ε ^ j * v)) • der (Ha (x - ((j : ZMod n) + 1))) f
def Tn := tens ⟨-diagonal T.k, T.B⟩ ⊗ₖ bA s + up (vecMulVec (e1 T.o) T.b) ⊗ₖ (eP • (bA s).map dq)
def Fx (u : ZMod n → P (ZMod n)) := ∑ x, cre (Ha x) (ε • u x)
def Aut.Leg (μ b b' : ℝ) : Prop := (∀ c, T.k c * v c = μ * v c) ∧ v T.o = 0 ∧ T.B *ᵥ v = b • e1 T.o ∧ T.b ⬝ᵥ v = b'

lemma inner_Fx (f) (u : ZMod n → P (ZMod n)) : ⟪f, Fx ε u⟫ = ∑ k, ⟪pderiv k f, ε • act Ha u k⟫ := by
  rw [real_inner_comm, Fx, sum_inner]
  --> ⊢ ∑ i, ⟪(cre (Ha i)) (ε • u i), f⟫ = ∑ k, ⟪(pderiv k) f, ε • act Ha u k⟫
  simpa only [inner_cre, der_eq, Ha_tr, act_vsmul, ← act.eq_1, real_inner_comm (ε • u _)] using inner_act Ha (pderiv · f) (ε • u ·)

lemma MJet.congr {A : Matrix ι ι Tp} {M S T M' S' T'} (h : MJet A M S T) (a : M = M') (b : S = S') (c : T = T') : MJet A M' S' T' := a ▸ b ▸ c ▸ h
lemma dq_jet : MJet (eP • (bA s).map dq) 0 0 s.R := by rw [bA_dq, smul_smul, ← sq]; /-> ⊢ MJet (eP ^ 2 • (bD s 3 * up s.R)) 0 0 s.R -/ exact (bD_eqv s).sq
lemma Tn_jet : MJet (Tn T s) 1 (T.sys s).R (T.sys s).Q := by
  convert ((tens_jet ⟨-diagonal T.k, T.B⟩).kron (bA_jet s)).add ((MJet.const (vecMulVec (e1 T.o) T.b)).kron (dq_jet s)) using 1
  --> ⊢ Tn T s = kroneckerMap (fun x1 x2 => x1 * x2) (tens { Q := -diagonal T.k, R := T.B }) (bA s) + kroneckerMap (fun x1 x2 => x1 * x2) (up (vecMulVec (e1 T.o) T.b)) (eP • (bA s).map ⇑dq)
  rfl; simp; /-> ⊢ (T.sys s).R = kroneckerMap (fun x1 x2 => x1 * x2) { Q := -diagonal T.k, R := T.B }.R 1 + kroneckerMap (fun x1 x2 => x1 * x2) 1 s.R + (kroneckerMap (fun x1 x2 => x1 * x2) 0 0 + kroneckerMap (fun x1 x2 => x1 * x2) (vecMulVec (e1 T.o) T.b) 0) -/ all_goals ext; simp [Aut.sys, chan, -diagonal_neg]; ring

lemma Oa_mul (h : m < n) (f t) : Oa T ε x v m (f * ev ε x t) = Oa T ε x v m f * ev ε x t := by
  rw [Oa, Oa, add_mul, mul_assoc, sum_mul, add_right_inj]
  --> ⊢ ∑ j ∈ range m, (ε * T.b ⬝ᵥ (lam T ε ^ j * v)) • (der (Ha (x - (↑j + 1)))) (f * (ev ε x) t) = ∑ i ∈ range m, (ε * T.b ⬝ᵥ (lam T ε ^ i * v)) • (der (Ha (x - (↑i + 1)))) f * (ev ε x) t
  exact sum_congr rfl fun j e => by simp [der_ev, dotProduct_comm _ (Ha x), Ha_far x (j := j) (by grind), mul_comm]

variable {T} (h : T.Ok)
include h

lemma lam_o : lam T ε * e1 T.o = e1 T.o := by simp [← Pi.single_mul_right, lam, h.1.k0]
lemma Fa_o : Fa T ε m x (e1 T.o) = 1 := by induction m generalizing x <;> simp [Fa_succ, lam_o, h.1.b0, -mulVec_single, *]
lemma Oa_o (f) : Oa T ε x (e1 T.o) m f = f := by
  have := congrFun h.1.b1 T.o
  --> this : ((T.B + vecMulVec (e1 T.o) T.b) *ᵥ e1 T.o) T.o = 0 T.o
  rw [add_mulVec, h.1.b0] at this
  --> this : (0 + vecMulVec (e1 T.o) T.b *ᵥ e1 T.o) T.o = 0 T.o
  simp [vecMulVec] at this
  --> this : T.b T.o = 0
  simp [Oa, Fa_o, h, ← Pi.single_mul_right, this]

variable {v} in
lemma Aut.Leg.eq {μ b b'} (l : T.Leg v μ b b') (f) : Oa T ε x v m f =
    ∑ j ∈ range m, (1 - ε ^ 2 * μ) ^ j • ε • (b • (qq (x - ((j : ZMod n) + 1)) * f) + b' • der (Ha (x - ((j : ZMod n) + 1))) f) := by
  have a : lam T ε * v = (1 - ε ^ 2 * μ) • v := by ext; /-> x✝ : ι  ⊢ (lam T ε * v) x✝ = ((1 - ε ^ 2 * μ) • v) x✝ -/ simp [lam, sub_mul, mul_assoc, l.1]
  have c (j : ℕ) : lam T ε ^ j * v = (1 - ε ^ 2 * μ) ^ j • v := by
    induction j with | zero => simp | succ j e => rw [pow_succ, mul_assoc, a, mul_smul_comm, e]; /-> e : lam T ε ^ j * v = (1 - ε ^ 2 * μ) ^ j • v  ⊢ (1 - ε ^ 2 * μ) • (1 - ε ^ 2 * μ) ^ j • v = (1 - ε ^ 2 * μ) ^ (j + 1) • v -/ module
  have : Fa T ε m x v = ∑ j ∈ range m, (1 - ε ^ 2 * μ) ^ j • ε • b • qq (x - ((j : ZMod n) + 1)) := by
    obtain ⟨-, l⟩ := l
    --> l : v T.o = 0 ∧ T.B *ᵥ v = b • e1 T.o ∧ T.b ⬝ᵥ v = b'
    induction m generalizing x <;> simp [Fa_succ, l.2, Fa_o, sum_range_succ', smul_sum, pow_succ' (1 - ε ^ 2 * μ), mul_smul, sub_sub, add_comm (1 : ZMod n), *]
  simp only [Phi.Oa, this, c, dotProduct_smul, l.2, sum_mul, ← sum_add_distrib, smul_mul_assoc]
  --> ⊢ ∑ x_1 ∈ range m, ((1 - ε ^ 2 * μ) ^ x_1 • ε • b • (qq (x - (↑x_1 + 1)) * f) + (ε * (1 - ε ^ 2 * μ) ^ x_1 • b') • (der (Ha (x - (↑x_1 + 1)))) f) = …
  exact sum_congr rfl fun _ _ => by module

lemma chn_Tn (l : m < n) (i j) : ∑ d, v d • chn (ten ε (Tn T s)) x m (T.o, i) (d, j) = Oa T ε x v m (chn (ten ε (bA s)) x m i j) := by
  induction m generalizing x v j with
  --> l : 0 < n
  --> ⊢ ∑ d, v d • chn (ten ε (Tn T s)) x 0 (T.o, i) (d, j) = Oa T ε x v 0 (chn (ten ε (bA s)) x 0 i j)
  | zero => by_cases i = j <;> simp [Oa, chn, one_apply, *]
  | succ m e =>
    --> e : ∀ (x : ZMod n) (v : ι → ℝ), m < n → ∀ (j : β), ∑ d, v d • chn (ten ε (Tn T s)) x m (T.o, i) (d, j) = Oa T ε x v m (chn (ten ε (bA s)) x m i j)
    --> l : m + 1 < n
    --> ⊢ ∑ d, v d • chn (ten ε (Tn T s)) x (m + 1) (T.o, i) (d, j) = Oa T ε x v (m + 1) (chn (ten ε (bA s)) x (m + 1) i j)
    replace l : m < n := by omega
    obtain ⟨x, rfl⟩ := add_right_surjective 1 x
    --> ⊢ ∑ d, v d • chn (ten ε (Tn T s)) ((fun x => x + 1) x) (m + 1) (T.o, i) (d, j) = Oa T ε ((fun x => x + 1) x) v (m + 1) (chn (ten ε (bA s)) ((fun x => x + 1) x) (m + 1) i j)
    simp only [chn_succ, mul_apply, smul_sum]
    --> ⊢ ∑ x_1, ∑ x_2, v x_1 • (chn (ten ε (Tn T s)) x m (T.o, i) x_2 * ten ε (Tn T s) x x_2 (x_1, j)) = Oa T ε (x + 1) v (m + 1) (∑ j_1, chn (ten ε (bA s)) x m i j_1 * ten ε (bA s) x j_1 j)
    rw [sum_comm, Fintype.sum_prod_type_right]
    --> ⊢ ∑ y, ∑ x_1, ∑ x_2, v x_2 • (chn (ten ε (Tn T s)) x m (T.o, i) (x_1, y) * ten ε (Tn T s) x (x_1, y) (x_2, j)) = …
    trans ∑ k, Oa T ε (x + 1) v (m + 1) (chn (ten ε (bA s)) x m i k * ev ε x (bA s k j))
    swap; /-> ⊢ ∑ k, Oa T ε (x + 1) v (m + 1) (chn (ten ε (bA s)) x m i k * (ev ε x) (bA s k j)) = … -/ simp only [Oa, sum_add_distrib, mul_sum, map_sum, smul_sum, sum_comm (s := range _), ten_apply]
    --> ⊢ … = ∑ k, Oa T ε (x + 1) v (m + 1) (chn (ten ε (bA s)) x m i k * (ev ε x) (bA s k j))
    refine sum_congr rfl fun k _ => ?_
    --> k : β;  x✝ : k ∈ univ
    --> ⊢ ∑ x_1, ∑ x_2, v x_2 • (chn (ten ε (Tn T s)) x m (T.o, i) (x_1, k) * ten ε (Tn T s) x (x_1, k) (x_2, j)) = …
    trans let O v t := Oa T ε x v m (chn (ten ε (bA s)) x m i k * ev ε x t)
      O (lam T ε * v) (bA s k j) + qq x * O (ε • T.B *ᵥ v) (bA s k j) + (ε * T.b ⬝ᵥ v) • O (e1 T.o) (dq (bA s k j))
    --> ⊢ … = let O := fun v t => Oa T ε x v m (chn (ten ε (bA s)) x m i k * (ev ε x) t); O (lam T ε * v) (bA s k j) + qq x * O (ε • T.B *ᵥ v) (bA s k j) + (ε * T.b ⬝ᵥ v) • O (e1 T.o) (dq (bA s k j))
    · simp only [Oa_mul, l, ← e, sum_mul, mul_sum, smul_sum, ← sum_add_distrib]
      --> ⊢ … = ∑ x_1, ((lam T ε * v) x_1 • chn (ten ε (Tn T s)) x m (T.o, i) (x_1, k) * (ev ε x) (bA s k j) + qq x * ((ε • T.B *ᵥ v) x_1 • chn (ten ε (Tn T s)) x m (T.o, i) (x_1, k) * (ev ε x) (bA s k j)) + (ε * T.b ⬝ᵥ v) • (e1 T.o x_1 • chn (ten ε (Tn T s)) x m (T.o, i) (x_1, k) * (ev ε x) (dq (bA s k j))))
      refine sum_congr rfl fun c _ => ?_
      --> c : ι;  x✝ : c ∈ univ
      --> ⊢ ∑ x_1, v x_1 • (chn (ten ε (Tn T s)) x m (T.o, i) (c, k) * ten ε (Tn T s) x (c, k) (x_1, j)) = (lam T ε * v) c • chn (ten ε (Tn T s)) x m (T.o, i) (c, k) * (ev ε x) (bA s k j) + qq x * ((ε • T.B *ᵥ v) c • chn (ten ε (Tn T s)) x m (T.o, i) (c, k) * (ev ε x) (bA s k j)) + (ε * T.b ⬝ᵥ v) • (e1 T.o c • chn (ten ε (Tn T s)) x m (T.o, i) (c, k) * (ev ε x) (dq (bA s k j)))
      rw [← Fintype.sum_ite_eq c (lam T ε * v)]
      --> ⊢ … = (∑ j, if c = j then (lam T ε * v) j else 0) • … * (ev ε x) (bA s k j) + … + …
      simp only [Pi.smul_apply, mulVec, dotProduct, sum_mul, mul_sum, smul_sum, sum_smul, ← sum_add_distrib]
      --> ⊢ … = ∑ x_1, ((if c = x_1 then (lam T ε * v) x_1 else 0) • … * (ev ε x) (bA s k j) + qq x * ((ε • (T.B c x_1 * v x_1)) • … * (ev ε x) (bA s k j)) + (ε * (T.b x_1 * v x_1)) • …)
      refine sum_congr rfl fun d _ => ?_
      --> d : ι;  x✝ : d ∈ univ
      --> ⊢ v d • (… * ten ε (Tn T s) x (c, k) (d, j)) = (if c = d then (lam T ε * v) d else 0) • … * (ev ε x) (bA s k j) + qq x * ((ε • (T.B c d * v d)) • … * (ev ε x) (bA s k j)) + (ε * (T.b d * v d)) • …
      by_cases e : c = d <;> simp [e, Tn, tens, vecMulVec, lam, smul_eq_C_mul] <;> ring
    --> ⊢ (let O := fun v t => Oa T ε x v m (chn (ten ε (bA s)) x m i k * (ev ε x) t); O (lam T ε * v) (bA s k j) + qq x * O (ε • T.B *ᵥ v) (bA s k j) + (ε * T.b ⬝ᵥ v) • O (e1 T.o) (dq (bA s k j))) = …
    have this (u) : T.b ⬝ᵥ (u * T.B *ᵥ v) = 0 := by simp [dotProduct, mulVec, mul_sum, mul_left_comm _ (u _), ← mul_assoc (T.b _) (T.B _ _), h.2]
    simp only [Oa_o, h]
    --> ⊢ Oa T ε x (lam T ε * v) m … + qq x * Oa T ε x (ε • T.B *ᵥ v) m (chn (ten ε (bA s)) x m i k * (ev ε x) (bA s k j)) + (ε * T.b ⬝ᵥ v) • (chn (ten ε (bA s)) x m i k * (ev ε x) (dq (bA s k j))) = Oa T ε (x + 1) v (m + 1) (chn (ten ε (bA s)) x m i k * (ev ε x) (bA s k j))
    simp [Oa, Fa_succ, this, sum_range_succ', pow_succ, mul_assoc, der_chn, l, der_ev _ _ (Ha x), Ha_dot, smul_eq_C_mul]; ring

lemma rng_Tn (M) : rng ε (Tn T s) (up (vecMulVec v (e1 T.o)) ⊗ₖ M) x = Oa T ε x v (n - 1) (rng ε (bA s) M x) := by
  trans ∑ i, ∑ k, Oa T ε x v (n - 1) (chn (ten ε (bA s)) x (n - 1) i k * ev ε x (M k i))
  --> ⊢ … = ∑ i, ∑ k, Oa T ε x v (n - 1) (chn (ten ε (bA s)) x (n - 1) i k * (ev ε x) (M k i))
  · simp [Oa_mul, NeZero.pos, ← chn_Tn s _ _ _ h pred_lt, rng_eq, Fintype.sum_prod_type_right, vecMulVec, Pi.single_apply, apply_ite, C_mul', sum_mul]
  --> ⊢ ∑ i, ∑ k, Oa T ε x v (n - 1) (chn (ten ε (bA s)) x (n - 1) i k * (ev ε x) (M k i)) = …
  · simp only [Oa, sum_add_distrib, mul_sum, map_sum, smul_sum, sum_comm (s := range _), rng_eq]
end

variable {L : ℕ} [NeZero L] {T : Aut ι} (h : T.Ok) (s : Sys β) (v : ι → ℝ)

lemma mark_eq (w : ι → ℝ) (M : Mat β β) : vecMulVec v w ⊗ₖ M = emb β v * M * (emb β w)ᵀ := by
  ext; /-> i✝ j✝ : ι × β  ⊢ kroneckerMap (fun x1 x2 => x1 * x2) (vecMulVec v w) M i✝ j✝ = (emb β v * M * (emb β w)ᵀ) i✝ j✝ -/ simp [emb, mul_apply, vecMulVec, mul_right_comm]

include h
theorem rep_Fa (b : T.b = 0) : Rep (L := L) (T.sys s) (emb β v * (emb β (e1 T.o))ᵀ)
    fun N x => Fa T (ee N) (nn L N - 1) x v * psi s _ (ee N) :=
  ⟨_, _, Tn_jet T s, by simpa [mark_eq] using ((MJet.const (vecMulVec v (e1 T.o))).kron (bA_jet s)).eqv,
    funext₂ fun N x => .trans (by simp [Oa, b, psi_eq]) (rng_Tn s _ x v h (bA s)).symm⟩

theorem tot_H {u u' : κ → ι → ℝ} {μ b : κ → ℝ} (l : ∀ j, T.Leg (u j) (μ j) 0 (b j)) (l' : ∀ j, T.Leg (u' j) (μ j) (b j) (-2 * b j))
    (z : ∀ c, T.b c * v c = 0) (w e : ℝ) :
    ∃ H, Tot (L := L) (T.sys s) ((emb β (v + ∑ j, u j) + w • (emb β (e1 T.o) * s.R)) * (emb β (e1 T.o))ᵀ)
      ((emb β (v + ∑ j, u j + ∑ j, u' j) * s.R - e • emb β (e1 T.o)) * (emb β (e1 T.o))ᵀ) H ∧ ∀ N f, let ψ := psi s (nn L N) (ee N)
    ⟪f, H N⟫ = ⟪f, Fx (ee N) (Fa T (ee N) (nn L N - 1) · v) * ψ⟫ + w * ∑ x, ⟪der (Ha x) f, der (Ha x) ψ⟫ - L * e * ⟪f, ψ⟫ +
      ∑ j, b j * ∑ x, ⟪der (Ha x) f, act (aa N • (Kt _ (1 - aa N * μ j) + (Kt _ (1 - aa N * μ j))ᵀ)) (fun y => der (Ha y) ψ) x⟫ := by
  have k (v) := MJet.const (vecMulVec (v : ι → ℝ) (e1 T.o))
  --> k : ∀ (v : ι → ℝ), MJet (up (vecMulVec v (e1 T.o))) (vecMulVec v (e1 T.o)) 0 0
  have := (((k (v + ∑ j, u j)).kron ((bA_jet s).smul .q)).add ((k (∑ j, u' j)).kron (dq_jet s))).add
    ((k (e1 T.o)).kron (((bD_eqv s).cre.smul (.const w)).sub ((bA_jet s).smul (.sq e))))
  refine ⟨_, ⟨_, _, Tn_jet T s, this.congr ?_ ?_ ?_, fun _ => rfl⟩, fun N f => ?_⟩
  --> ⊢ kroneckerMap (fun x1 x2 => x1 * x2) (vecMulVec (v + ∑ j, u j) (e1 T.o)) (0 • 1) + kroneckerMap (fun x1 x2 => x1 * x2) (vecMulVec (∑ j, u' j) (e1 T.o)) 0 + kroneckerMap (fun x1 x2 => x1 * x2) (vecMulVec (e1 T.o) (e1 T.o)) (w • 0 - 0 • 1) = 0
  iterate 3 · ext; simp [emb, mul_apply, vecMulVec, one_apply] <;> split_ifs <;> ring
  --> N : ℕ;  f : P (ZMod (nn L N))
  --> ⊢ let ψ := psi s (nn L N) (ee N); ⟪f, ∑ x, rng (ee N) (Tn T s) (kroneckerMap (fun x1 x2 => x1 * x2) (up (vecMulVec (v + ∑ j, u j) (e1 T.o))) ((eP * qP) • bA s) + kroneckerMap (fun x1 x2 => x1 * x2) (up (vecMulVec (∑ j, u' j) (e1 T.o))) (eP • (bA s).map ⇑dq) + kroneckerMap (fun x1 x2 => x1 * x2) (up (vecMulVec (e1 T.o) (e1 T.o))) (C w • eP • (bD s 3 * up s.R).map cq - (eP ^ 2 * C e) • bA s)) x⟫ = …
  have a (x v w g) : Oa (n := nn L N) T (ee N) x (v + w) (nn L N - 1) g = Oa T (ee N) x v (nn L N - 1) g + Oa T (ee N) x w (nn L N - 1) g := by
    simp [Oa, mul_add, add_smul, sum_add_distrib]; ring
  have c (x : ZMod (nn L N)) (g) (u : κ → _) := map_sum (AddMonoidHom.mk' (Oa T (ee N) x · (nn L N - 1) g) (a x · · g)) u univ
  --> c : ∀ (x : ZMod (nn L N)) (g : P (ZMod (nn L N))) (u : κ → ι → ℝ), (AddMonoidHom.mk' (fun x_1 => Oa T (ee N) x x_1 (nn L N - 1) g) ⋯) (∑ x, u x) = ∑ x_1, (AddMonoidHom.mk' (fun x_2 => Oa T (ee N) x x_2 (nn L N - 1) g) ⋯) (u x_1)
  simp only [AddMonoidHom.mk'_apply] at c
  --> c : ∀ (x : ZMod (nn L N)) (g : P (ZMod (nn L N))) (u : κ → ι → ℝ), Oa T (ee N) x (∑ x, u x) (nn L N - 1) g = ∑ x_1, Oa T (ee N) x (u x_1) (nn L N - 1) g
  simp only [rng_add, rng_Tn, Oa_o, h, a, c, rng_sub, rng_smul, rng_cq, rng_dq, psi_eq]
  have d (K) (u v : ZMod (nn L N) → P (ZMod (nn L N))) : ∑ x, ⟪u x, act (aa N • (K + Kᵀ)) v x⟫ = ∑ x, aa N * (⟪u x, act K v x⟫ + ⟪act K u x, v x⟫) := by
    simp only [act_smul, act_add, real_inner_smul_right, inner_add_right, ← mul_sum, sum_add_distrib, inner_act]
  rw [show (L : ℝ) = ∑ _ : ZMod (nn L N), aa N by simp [mul_comm, aa_nn]]
  simp only [d, Fx, inner_sum, mul_sum, sum_mul, sum_comm (γ := κ) (α := ZMod _), ← sum_add_distrib, ← sum_sub_distrib]
  refine sum_congr rfl fun x _ => ?_
  --> x : ZMod (nn L N);  x✝ : x ∈ univ  ⊢ (long)
  rw [add_assoc (Oa ..) (∑ _, _), ← sum_add_distrib, add_right_comm, inner_add_right, inner_sum]
  refine congrArg₂ _ ?_ (sum_congr rfl fun j _ => ?_)
  · have z (u) : T.b ⬝ᵥ (u * v) = 0 := by simp [dotProduct, mul_left_comm _ (u _), z]
    rw [real_inner_comm _ (der _ f), ← inner_cre, cre_def _ (_ • _)]
    simp [Oa, z, der_Fa, NeZero.pos, qq, der_psi, C_mul', sq, ← ee_sq, real_inner_comm f, inner_add_right, inner_sub_right, real_inner_smul_right]
    --> ⊢ ee N * ⟪f, (Fa T (ee N) (nn L N - 1) x) v * (lin (Ha x) * psi s (nn L N) (ee N))⟫ + (ee N * (w * ⟪f, (cre (Ha x)) (rng (ee N) (bA s) (bD s 3 * up s.R) x)⟫) - ee N * (ee N * (e * ⟪f, psi s (nn L N) (ee N)⟫))) = ee N * ⟪f, lin (Ha x) * (Fa T (ee N) (nn L N - 1) x) v * psi s (nn L N) (ee N)⟫ + w * (ee N * ⟪f, (cre (Ha x)) (rng (ee N) (bA s) (bD s 3 * up s.R) x)⟫) - ee N * ee N * e * ⟪f, psi s (nn L N) (ee N)⟫
    ring_nf
  --> j : κ;  x✝ : j ∈ univ
  --> ⊢ ⟪f, Oa T (ee N) x (u j) (nn L N - 1) ((ev (ee N) x) (eP * qP) * psi s (nn L N) (ee N)) + Oa T (ee N) x (u' j) (nn L N - 1) ((ev (ee N) x) eP * (der (Ha x)) (psi s (nn L N) (ee N)))⟫ = b j * (aa N * (⟪(der (Ha x)) f, act (Kt (nn L N) (1 - aa N * μ j)) (fun y => (der (Ha y)) (psi s (nn L N) (ee N))) x⟫ + ⟪act (Kt (nn L N) (1 - aa N * μ j)) (fun x => (der (Ha x)) f) x, (der (Ha x)) (psi s (nn L N) (ee N))⟫))
  rw [(l j).eq _ _ h, (l' j).eq _ _ h]
  simp only [act_Kt, inner_sum, sum_inner, mul_sum, ← sum_add_distrib, real_inner_smul_right, real_inner_smul_left]
  simp only [real_inner_comm _ (der _ f), ← inner_cre _ _ f]
  refine sum_congr rfl fun i e => ?_
  --> i : ℕ;  e : i ∈ range (nn L N - 1)  ⊢ (long)
  simp [C_mul', cre_def, qq, der_lin, dotProduct_comm _ (Ha x), Ha_far x (j := i) (by grind), der_comm (Ha x), ← ee_sq,
    real_inner_comm f, inner_add_right, inner_sub_right, real_inner_smul_right]; ring

end Phi
end
end

section -- P.Gram


noncomputable section
namespace Phi
set_option maxHeartbeats 300000
set_option autoImplicit false
open Finset Filter Topology Real
open Matrix MvPolynomial Kronecker RealInnerProductSpace Matrix.Norms.L2Operator
/-! The Gram matrix of a graded automaton. -/
fins ι
variable (T : Aut ι) (a : ℝ)
def Pl : ℕ → Mat ι ι
  | 0 => vecMulVec (e1 T.o) (e1 T.o)
  | j + 1 => .of fun c d => sw T.B T.B (Pl j) c d / (T.k c + T.k d - a * T.k c * T.k d)
def Pg := ∑ j ∈ range 4, Pl T a j
structure Aut.Gr (deg : ι → ℕ) : Prop where
  (w : Weak T.o T.k T.B T.B) (b : T.b = 0) (d0 : deg T.o = 0) (d1 : ∀ c d, deg d ≠ deg c + 1 → T.B c d = 0) (d3 : ∀ c, deg c ≠ 4)

lemma Pg_symm : (Pg T a)ᵀ = Pg T a := by
  rw [Pg, transpose_sum]; refine sum_congr rfl fun j e => ?_; clear e
  --> j : ℕ  ⊢ (Pl T a j)ᵀ = Pl T a j
  induction j with
  --> ⊢ (Pl T a 0)ᵀ = Pl T a 0
  | zero => simp [Pl]
  | succ j e =>
    --> e : (Pl T a j)ᵀ = Pl T a j  ⊢ (Pl T a (j + 1))ᵀ = Pl T a (j + 1)
    ext c d; dsimp [Pl]; rw [sw_apply, ← transpose_apply (_ * _) c d]
    --> c d : ι
    --> ⊢ (T.Bᵀ * Pl T a j * T.B)ᵀ c d / (T.k d + T.k c - a * T.k d * T.k c) = (T.Bᵀ * Pl T a j * T.B) c d / (T.k c + T.k d - a * T.k c * T.k d)
    simp only [transpose_mul, e, transpose_transpose, mul_assoc]; /-> ⊢ (T.Bᵀ * (Pl T a j * T.B)) c d / (T.k d + T.k c - a * (T.k d * T.k c)) = (T.Bᵀ * (Pl T a j * T.B)) c d / (T.k c + T.k d - a * (T.k c * T.k d)) -/ ring

variable {T a} {deg : ι → ℕ} (h : T.Gr deg) {n L : ℕ} [NeZero n] [NeZero L] {m d : ℕ}

lemma norm_qq {x : ZMod n} {f g} (a : der (Ha x) f = 0) (b : der (Ha x) g = 0) : ‖f + qq x * g‖ ^ 2 = ‖f‖ ^ 2 + ‖g‖ ^ 2 := by
  rw [show qq x * g = cre (Ha x) g by simp [cre_def, b, qq], norm_add_sq_real, real_inner_comm, ← real_inner_self_eq_norm_sq (cre _ _),
    inner_cre, inner_cre]
  --> ⊢ ‖f‖ ^ 2 + 2 * ⟪g, (der (Ha x)) f⟫ + ⟪g, (der (Ha x)) ((cre (Ha x)) g)⟫ = ‖f‖ ^ 2 + ‖g‖ ^ 2
  simp [der_cre, a, b, Ha_dot]

def base1 : Base Unit where
  s := ⟨0, 0⟩; r := 1; o := 1; η := 0; e0 := le_rfl; γ := 1.98; ρ := 0.97; r0 := by simp
  r1 := by simp
  o1 := by simp [nsq]
  hf := by simp [tr, mulVec, dotProduct]
  r2 := by norm_num
  fix := by simp [Lv_eq]
  half := by norm_num
  gap := by norm_num
  dis u := by simp [nsq_sum]; /-> ⊢ (1.98 + 12e-3) * u PUnit.unit ^ 2 ≤ 2 * u PUnit.unit ^ 2 -/ nlinarith

lemma Weak.col {B'} (w : Weak T.o T.k T.B B') (c) : T.B c T.o = 0 := by simpa using congrFun w.b0 c
lemma Weak.k {B'} (w : Weak T.o T.k T.B B') (c) : 0 ≤ T.k c := by have := w.k0; have := w.k1 c; /-> this✝ : T.k T.o = 0;  this : c ≠ T.o → 1 ≤ T.k c -/ grind
lemma Weak.ok (w : Weak T.o T.k T.B T.B) (b : T.b = 0) : T.Ok := by simpa [Aut.Ok, b]
lemma Nice.mono {β : Type} [Fintype β] [DecidableEq β] {b : Base β} {s : Sys ι} {E} (n : Nice b s E 2) : Nice b s E 1 :=
  ⟨n.1, n.2, n.3.mono le_rfl (by norm_num)⟩
lemma norm_mark {β : Type} [Fintype β] [DecidableEq β] {v : ι → ℝ} {σ} (p : 0 < σ) (h : nsq v ≤ σ ^ 2) (o : ι) :
    ‖emb β v * (emb β (e1 o))ᵀ‖ ≤ σ := by
  grw [l2_opNorm_mul, norm_tr, norm_le_nsq (emb β (e1 o)) zero_le_one (by simp [nsq_emb]), mul_one]
  --> ⊢ ‖emb β v‖ ≤ σ
  exact norm_le_nsq _ p.le fun u => by have := nsq0 u; /-> u : β → ℝ;  this : 0 ≤ nsq u  ⊢ nsq (emb β v *ᵥ u) ≤ σ ^ 2 * nsq u -/ grw [nsq_emb, h]

include h

lemma Pl_supp {j c d} (e : deg c ≠ j ∨ deg d ≠ j) : Pl T a j c d = 0 := by
  induction j generalizing c d with
  --> e : deg c ≠ 0 ∨ deg d ≠ 0  ⊢ Pl T a 0 c d = 0
  | zero => have := h.d0; simp [Pl, vecMulVec, Pi.single_apply]; /-> this : deg T.o = 0  ⊢ d = T.o → ¬c = T.o -/ grind
  | succ j i =>
    --> i : ∀ {c d : ι}, deg c ≠ j ∨ deg d ≠ j → Pl T a j c d = 0;  e : deg c ≠ j + 1 ∨ deg d ≠ j + 1
    --> ⊢ Pl T a (j + 1) c d = 0
    simp [Pl, mul_apply, sum_mul]
    --> ⊢ ∑ x, ∑ i, T.B i c * Pl T a j i x * T.B x d = 0 ∨ T.k c + T.k d - a * T.k c * T.k d = 0
    exact .inl (sum_eq_zero fun x _ => sum_eq_zero fun y _ => by have := h.d1 x d; have := h.d1 y c; have := @i y x; /-> x : ι;  x✝¹ : x ∈ univ;  y : ι;  x✝ : y ∈ univ;  this✝¹ : deg d ≠ deg x + 1 → T.B x d = 0;  this✝ : deg c ≠ deg y + 1 → T.B y c = 0;  this : deg y ≠ j ∨ deg x ≠ j → Pl T a j y x = 0  ⊢ T.B y c * Pl T a j y x * T.B x d = 0 -/ grind)

lemma Fa_chaos (ε) (x : ZMod n) {v} (l : m < n) (e : ∀ c, deg c ≠ d → v c = 0) : Fa T ε m x v ∈ Chaos d := by
  induction m generalizing x v d with
  --> l : 0 < n  ⊢ (Fa T ε 0 x) v ∈ Chaos d
  | zero => cases d; simpa [C_eq_smul_one] using chaos_C (σ := ZMod n) (v T.o); /-> e : ∀ (c : ι), deg c ≠ n✝ + 1 → v c = 0  ⊢ (Fa T ε 0 x) v ∈ Chaos (n✝ + 1) -/ simp [e, h.d0]
  | succ m i =>
    --> i : ∀ {d : ℕ} (x : ZMod n) {v : ι → ℝ}, m < n → (∀ (c : ι), deg c ≠ d → v c = 0) → (Fa T ε m x) v ∈ Chaos d
    --> l : m + 1 < n  ⊢ (Fa T ε (m + 1) x) v ∈ Chaos d
    have k (c) (p : deg c + 1 ≠ d) : (ε • T.B *ᵥ v) c = 0 := mul_eq_zero_of_right _ (sum_eq_zero fun y _ => by have := h.d1 c y; /-> c : ι;  p : deg c + 1 ≠ d;  y : ι;  x✝ : y ∈ univ;  this : deg y ≠ deg c + 1 → T.B c y = 0  ⊢ (fun j => T.B c j) y * v y = 0 -/ grind)
    replace l : m < n := by omega
    rw [Fa_succ]; refine add_mem (i _ l (by simp +contextual [e])) ?_
    --> ⊢ qq (x - 1) * (Fa T ε m (x - 1)) (ε • T.B *ᵥ v) ∈ Chaos d
    obtain _ | d := d
    --> e : ∀ (c : ι), deg c ≠ 0 → v c = 0;  k : ∀ (c : ι), deg c + 1 ≠ 0 → (ε • T.B *ᵥ v) c = 0
    --> ⊢ qq (x - 1) * (Fa T ε m (x - 1)) (ε • T.B *ᵥ v) ∈ Chaos 0
    · rw [show ε • T.B *ᵥ v = 0 from _root_.funext fun c => k c (by simp)]; /-> ⊢ qq (x - 1) * (Fa T ε m (x - 1)) 0 ∈ Chaos 0 -/ simp
    --> e : ∀ (c : ι), deg c ≠ d + 1 → v c = 0;  k : ∀ (c : ι), deg c + 1 ≠ d + 1 → (ε • T.B *ᵥ v) c = 0
    --> ⊢ qq (x - 1) * (Fa T ε m (x - 1)) (ε • T.B *ᵥ v) ∈ Chaos (d + 1)
    simpa only [cre_def, der_Fa, l, sub_zero, qq] using chaos_cre (Ha (x - 1)) (i (d := d) (x - 1) l fun c _ => k c (by simpa))

lemma Pg_lim : Tendsto (fun N => Pg T (aa N)) atTop (𝓝 (Pg T 0)) := tendsto_finsetSum _ fun j e => by
  --> ⊢ Tendsto (fun N => Pl T (aa N) j) atTop (𝓝 (Pl T 0 j))
  clear e
  induction j with
  --> ⊢ Tendsto (fun N => Pl T (aa N) 0) atTop (𝓝 (Pl T 0 0))
  | zero => exact tendsto_const_nhds
  | succ j i =>
    --> i : Tendsto (fun N => Pl T (aa N) j) atTop (𝓝 (Pl T 0 j))
    --> ⊢ Tendsto (fun N => Pl T (aa N) (j + 1)) atTop (𝓝 (Pl T 0 (j + 1)))
    refine tendsto_pi_nhds.2 fun c => tendsto_pi_nhds.2 fun d => ?_
    --> c d : ι  ⊢ Tendsto (fun i => Pl T (aa i) (j + 1) c d) atTop (𝓝 (Pl T 0 (j + 1) c d))
    by_cases e : d = T.o
    --> e : d = T.o
    · simp [Pl, e, mul_apply, h.w.col]
    --> e : ¬d = T.o
    exact (((((sw _ _).continuous_of_finiteDimensional.tendsto _).comp i).apply_nhds c).apply_nhds d).div
      (((aa_lim.mul_const _).mul_const _).const_sub _) (by linarith [h.w.k c, h.w.k1 d e])

section
variable (a1 : ∀ c, a * T.k c ≤ 1)
include a1
lemma Pl_eq (j c d) : sw T.B T.B (Pl T a j) c d = (T.k c + T.k d - a * T.k c * T.k d) * Pl T a (j + 1) c d := by
  by_cases e : d = T.o
  --> e : d = T.o
  · simp [Pl, e, mul_apply, h.w.col]
  --> e : ¬d = T.o
  exact (mul_div_cancel₀ _ (by nlinarith [h.w.k c, h.w.k1 d e, a1 d])).symm
lemma Pg_eq (c d) : sw T.B T.B (Pg T a) c d = (T.k c + T.k d - a * T.k c * T.k d) * Pg T a c d := by
  have : (T.k c + T.k d - a * T.k c * T.k d) * Pl T a 0 c d = 0 := by simp +contextual [Pl, vecMulVec, Pi.single_apply, h.w.k0]
  simp only [Pg, map_sum, Matrix.sum_apply, Pl_eq h a1]
  --> ⊢ ∑ x ∈ range 4, (T.k c + T.k d - a * T.k c * T.k d) * Pl T a (x + 1) c d = (T.k c + T.k d - a * T.k c * T.k d) * ∑ c_1 ∈ range 4, Pl T a c_1 c d
  simp [sum_range_succ, Pl_supp h (.inl (h.d3 c)), mul_add, this]

lemma Fa_norm {ε} (a0 : 0 < a) (e : ε ^ 2 = a) (x : ZMod n) (v) (l : m < n) : ‖Fa T ε m x v‖ ^ 2 ≤ v ⬝ᵥ Pg T a *ᵥ v := by
  have k {X Y : Mat ι ι} (p : ∀ c d, sw T.B T.B X c d = (T.k c + T.k d - a * T.k c * T.k d) * Y c d) (v) :
      v ⬝ᵥ Y *ᵥ v = (lam T ε * v) ⬝ᵥ Y *ᵥ (lam T ε * v) + a * (T.B *ᵥ v ⬝ᵥ X *ᵥ T.B *ᵥ v) := by
    rw [← dot_sw]; simp only [dotProduct, mulVec, mul_sum, ← sum_add_distrib, p, Pi.mul_apply, lam, e]; congr! 2; /-> x✝¹ : ι;  a✝¹ : x✝¹ ∈ univ;  x✝ : ι;  a✝ : x✝ ∈ univ  ⊢ v x✝¹ * (Y x✝¹ x✝ * v x✝) = (1 - a * T.k x✝¹) * v x✝¹ * (Y x✝¹ x✝ * ((1 - a * T.k x✝) * v x✝)) + a * (v x✝¹ * ((T.k x✝¹ + T.k x✝ - a * T.k x✝¹ * T.k x✝) * Y x✝¹ x✝ * v x✝)) -/ ring
  have t : Tendsto (lam T ε ^ ·) atTop (𝓝 (e1 T.o)) := tendsto_pi_nhds.2 fun c => by
    --> c : ι  ⊢ Tendsto (fun i => (lam T ε ^ i) c) atTop (𝓝 (e1 T.o c))
    by_cases i : c = T.o <;> simp [lam, i, h.w.k0, e, abs_lt]
    --> i : ¬c = T.o  ⊢ a * T.k c < 1 + 1 ∧ 0 < a * T.k c
    constructor <;> nlinarith [a1 c, h.w.k1 c i]
  have p (j) : Pos (Pl T a j) := by
    induction j with
    --> ⊢ Pos (Pl T a 0)
    | zero => simp [Pos, Pl, vecMulVec_mulVec, mul_self_nonneg]
    | succ j i =>
      --> i : Pos (Pl T a j)  ⊢ Pos (Pl T a (j + 1))
      intro v
      --> ⊢ 0 ≤ v ⬝ᵥ Pl T a (j + 1) *ᵥ v
      have := (antitone_nat_of_succ_le fun m => ?_).le_of_tendsto
        (((by fun_prop : Continuous fun v => v ⬝ᵥ Pl T a (j + 1) *ᵥ v).tendsto _).comp (t.mul_const v)) 0
      --> this : (e1 T.o * v) ⬝ᵥ Pl T a (j + 1) *ᵥ (e1 T.o * v) ≤ ((fun v => v ⬝ᵥ Pl T a (j + 1) *ᵥ v) ∘ fun x => lam T ε ^ x * v) 0
      · simpa [← Pi.single_mul_left, Pl, mul_apply, h.w.col] using this
      --> l : m✝ < n
      --> ⊢ ((fun v => v ⬝ᵥ Pl T a (j + 1) *ᵥ v) ∘ fun x => lam T ε ^ x * v) (m + 1) ≤ ((fun v => v ⬝ᵥ Pl T a (j + 1) *ᵥ v) ∘ fun x => lam T ε ^ x * v) m
      dsimp; grw [k (Pl_eq h a1 j) (_ ^ m * v), ← i _, pow_succ', mul_assoc]; /-> ⊢ (lam T ε * (lam T ε ^ m * v)) ⬝ᵥ Pl T a (j + 1) *ᵥ (lam T ε * (lam T ε ^ m * v)) ≤ (lam T ε * (lam T ε ^ m * v)) ⬝ᵥ Pl T a (j + 1) *ᵥ (lam T ε * (lam T ε ^ m * v)) + a * 0 -/ simp
  induction m generalizing x v with
  --> l : 0 < n  ⊢ ‖(Fa T ε 0 x) v‖ ^ 2 ≤ v ⬝ᵥ Pg T a *ᵥ v
  | zero => simp [Pg, sum_range_succ, add_mulVec]; grw [← p 1 v, ← p 2 v, ← p 3 v]; /-> ⊢ ‖v T.o • 1‖ ^ 2 ≤ v ⬝ᵥ Pl T a 0 *ᵥ v + 0 + 0 + 0 -/ simp [Pl, vecMulVec_mulVec, norm_smul, sq]
  | succ m i =>
    --> i : ∀ (x : ZMod n) (v : ι → ℝ), m < n → ‖(Fa T ε m x) v‖ ^ 2 ≤ v ⬝ᵥ Pg T a *ᵥ v;  l : m + 1 < n
    --> ⊢ ‖(Fa T ε (m + 1) x) v‖ ^ 2 ≤ v ⬝ᵥ Pg T a *ᵥ v
    replace l : m < n := by omega
    grw [Fa_succ, norm_qq (der_Fa _ _ _ _ l) (der_Fa _ _ _ _ l), k (Pg_eq h a1), ← i (x - 1) _ l, ← i (x - 1) _ l]
    --> ⊢ ‖(Fa T ε m (x - 1)) (lam T ε * v)‖ ^ 2 + ‖(Fa T ε m (x - 1)) (ε • T.B *ᵥ v)‖ ^ 2 ≤ ‖(Fa T ε m (x - 1)) (lam T ε * v)‖ ^ 2 + a * ‖(Fa T ε m (x - 1)) (T.B *ᵥ v)‖ ^ 2
    simp [norm_smul, mul_pow, e]
end

theorem Fa_spec {v w σ} (l : Long base1 L w) (c : Fintype.card ι ≤ 100000) (p : 0 < σ) (e : nsq v ≤ σ ^ 2) :
    (∀ᶠ N in atTop, ∀ x : ZMod (nn L N), ‖Fa T (ee N) (nn L N - 1) x v‖ ^ 2 ≤ 7 * σ ^ 2) ∧ ∀ μ, 1 ≤ μ →
    ∀ᶠ N in atTop, Sp (n := nn L N) (aa N) (lor μ) (Fa T (ee N) (nn L N - 1) · v) ≤
      L * ((∑ c, v c * (Pg T 0 *ᵥ v) c / (μ + T.k c) + 520 * (w * σ ^ 2) / √μ) / μ) := by
  have r := rep_Fa (L := L) (h.w.ok h.b) base1.s v h.b
  --> r : Rep (T.sys base1.s) (emb Unit v * (emb Unit (e1 T.o))ᵀ) fun N x => (Fa T (ee N) (nn L N - 1) x) v * psi base1.s (nn L N) (ee N)
  have n := (h.w.nice base1).mono
  --> n : Nice base1 (chan base1.s T.k T.B T.B) (emb Unit (e1 T.o)) 1
  have this (N) : psi base1.s (nn L N) (ee N) = 1 := by
    rw [psi, show bA base1.s = 1 by simp [bA, bD, base1, sum_range_succ, hn.eq_1], rng]
    --> ⊢ (chn (ten (ee N) 1) 0 (nn L N - 1) * ten (ee N) 1 0).trace = 1
    induction nn L N - 1 with
    --> ⊢ (chn (ten (ee N) 1) 0 0 * ten (ee N) 1 0).trace = 1
    | zero => simp [chn, trace]
    --> e : (chn (ten (ee N) 1) 0 n✝ * ten (ee N) 1 0).trace = 1
    --> ⊢ (chn (ten (ee N) 1) 0 (n✝ + 1) * ten (ee N) 1 0).trace = 1
    | succ _ e => simpa [chn, trace, mul_apply] using e
  simp [this, Aut.sys, h.b] at r
  --> r : Rep (chan base1.s T.k T.B T.B) (emb Unit v * (emb Unit (e1 T.o))ᵀ) fun N x => (Fa T (ee N) (nn L N - 1) x) v
  have k (X c d) : Lv (chan base1.s T.k T.B T.B) (chan base1.s T.k T.B T.B) X c d =
      sw T.B T.B (.of fun c d => X (c, ()) (d, ())) c.1 d.1 - (T.k c.1 + T.k d.1) * X c d := by
    simp [Lv_eq, chan, base1, mul_apply, Fintype.sum_prod_type, diagonal_apply]; /-> ⊢ -(T.k c.1 * X (c.1, PUnit.unit) d) + -(X c (d.1, PUnit.unit) * T.k d.1) + ∑ x, (∑ x_1, T.B x_1 c.1 * X (x_1, PUnit.unit) (x, PUnit.unit)) * T.B x d.1 = ∑ x, (∑ j, T.B j c.1 * X (j, ()) (x, ())) * T.B x d.1 - (T.k c.1 + T.k d.1) * X c d -/ ring!
  have g : base1.St (chan base1.s T.k T.B T.B) (chan base1.s T.k T.B T.B) (emb _ (e1 T.o)) (emb _ (e1 T.o)) (.of fun c d => Pg T 0 c.1 d.1) :=
    ⟨Matrix.ext fun c d => (k ..).trans (sub_eq_zero.2 ((Pg_eq h (a := 0) (by simp) ..).trans (by simp))), by
      --> ⊢ (base1.ph (emb Unit (e1 T.o)) (emb Unit (e1 T.o))) (of fun c d => Pg T 0 c.1 d.1) = 1
      simp [Base.ph, tr, base1, mul_apply, emb, Fintype.sum_prod_type, Pi.single_apply, Pg, sum_range_succ, Pl_supp h, h.d0]
      --> ⊢ Pl T 0 0 T.o T.o = 1
      simp [Pl, vecMulVec]⟩
  --> g : base1.St (chan base1.s T.k T.B T.B) (chan base1.s T.k T.B T.B) (emb Unit (e1 T.o)) (emb Unit (e1 T.o)) (of fun c d => Pg T 0 c.1 d.1)
  replace c : Fintype.card (ι × Unit) ≤ 100000 := by simpa
  replace e := norm_mark (β := Unit) p e T.o
  --> e : ‖emb Unit v * (emb Unit (e1 T.o))ᵀ‖ ≤ σ
  refine ⟨(r.var n l c g p e).mono fun N i x => by grw [i, n.var' g e, l.2.2]; linarith, fun μ m => ?_⟩
  --> μ : ℝ;  m : 1 ≤ μ
  refine (n.solve n m _).elim fun X x => (r.filter n l c g p e m x).mono fun N i => ?_
  --> X : Mat (ι × Unit) (ι × Unit)
  --> x : μ • X - (Lv (chan base1.s T.k T.B T.B) (chan base1.s T.k T.B T.B)) X = (of fun c d => Pg T 0 c.1 d.1) * (emb Unit v * (emb Unit (e1 T.o))ᵀ)
  --> N : ℕ
  --> i : |(Sp (aa N) (lor μ) fun x => (Fa T (ee N) (nn L N - 1) x) v) - ↑L * ((base1.ph (emb Unit v * (emb Unit (e1 T.o))ᵀ * emb Unit (e1 T.o)) (emb Unit (e1 T.o))) X / μ)| ≤ ↑L * (520 * (w * σ ^ 2) / √μ / μ)
  have y (c) : X (c, ()) (T.o, ()) = (Pg T 0 *ᵥ v) c / (μ + T.k c) := by
    have := congrFun₂ x (c, ()) (T.o, ())
    --> this : (μ • X - (Lv (chan base1.s T.k T.B T.B) (chan base1.s T.k T.B T.B)) X) (c, ()) (T.o, ()) = ((of fun c d => Pg T 0 c.1 d.1) * (emb Unit v * (emb Unit (e1 T.o))ᵀ)) (c, ()) (T.o, ())
    simp [k, mul_apply, h.w.col, h.w.k0, emb, Fintype.sum_prod_type] at this
    --> this : μ * X (c, ()) (T.o, ()) + T.k c * X (c, ()) (T.o, ()) = ∑ x, Pg T 0 c x * v x
    rw [mulVec, dotProduct, ← this]; have := h.w.k c; /-> this : 0 ≤ T.k c  ⊢ X (c, ()) (T.o, ()) = (μ * X (c, ()) (T.o, ()) + T.k c * X (c, ()) (T.o, ())) / (μ + T.k c) -/ field
  replace i := le_of_abs_le i
  --> i : … ≤ ↑L * (520 * (w * σ ^ 2) / √μ / μ)
  simp [Base.ph, tr, base1, mul_apply, emb, Fintype.sum_prod_type, Pi.single_apply, y, mul_div (v _)] at i
  --> i : … ≤ ↑L * (520 * (w * σ ^ 2) / √μ / μ) + ↑L * ((∑ x, v x * (Pg T 0 *ᵥ v) x / (μ + T.k x)) / μ)
  linear_combination i

end Phi
end
end

section -- P.Abel


noncomputable section
namespace Phi
set_option maxHeartbeats 300000
set_option autoImplicit false
open Finset Filter Topology Real
/-! The continuum limit of sums that involve the causal factor. -/
lemma bn_anti : Antitone bn := antitone_nat_of_succ_le fun j => by rw [bn, div_le_iff₀ (by positivity)]; /-> ⊢ bn j * (2 * ↑j + 1) ≤ bn j * (2 * ↑j + 2) -/ linarith [bn_pos j]
lemma bn_mul (i j) : bn i * bn j ≤ bn (i + j) := by
  induction j with
  --> ⊢ bn i * bn 0 ≤ bn (i + 0)
  | zero => simp [bn]
  | succ j e =>
    --> e : bn i * bn j ≤ bn (i + j)  ⊢ bn i * bn (j + 1) ≤ bn (i + (j + 1))
    have := bn_pos i; have := bn_pos j
    --> this✝ : 0 < bn i;  this : 0 < bn j
    grw [← add_assoc, bn, bn, ← e]; push_cast; field_simp; /-> ⊢ (2 * ↑j + 1) * (↑i + ↑j + 1) ≤ (↑j + 1) * (2 * (↑i + ↑j) + 1) -/ linarith [i.cast_nonneg (α := ℝ)]
lemma bn_sq (j : ℕ) : (2 * j + 1) * bn j ^ 2 ≤ 1 := by
  induction j with
  --> ⊢ (2 * ↑0 + 1) * bn 0 ^ 2 ≤ 1
  | zero => simp [bn]
  --> e : (2 * ↑j + 1) * bn j ^ 2 ≤ 1  ⊢ (2 * ↑(j + 1) + 1) * bn (j + 1) ^ 2 ≤ 1
  | succ j e => refine le_trans ?_ e; have := bn_pos j; rw [bn]; push_cast; field_simp; /-> this : 0 < bn j  ⊢ (2 * (↑j + 1) + 1) * (2 * ↑j + 1) ≤ 2 ^ 2 * (↑j + 1) ^ 2 -/ linarith
lemma bn_lim : Tendsto (fun j : ℕ => (2 * j + 1) * bn j ^ 2) atTop (𝓝 (π / 2)⁻¹) :=
  (Wallis.tendsto_W_nhds_pi_div_two.inv₀ (by simp)).congr fun j => by
    --> ⊢ (Wallis.W j)⁻¹ = (2 * ↑j + 1) * bn j ^ 2
    induction j with
    --> ⊢ (Wallis.W 0)⁻¹ = (2 * ↑0 + 1) * bn 0 ^ 2
    | zero => simp [bn, Wallis.W]
    --> e : (Wallis.W j)⁻¹ = (2 * ↑j + 1) * bn j ^ 2
    --> ⊢ (Wallis.W (j + 1))⁻¹ = (2 * ↑(j + 1) + 1) * bn (j + 1) ^ 2
    | succ j e => rw [Wallis.W_succ, mul_inv, e, bn]; push_cast; /-> ⊢ (2 * ↑j + 1) * bn j ^ 2 * ((2 * ↑j + 2) / (2 * ↑j + 1) * ((2 * ↑j + 2) / (2 * ↑j + 3)))⁻¹ = (2 * (↑j + 1) + 1) * (bn j * (2 * ↑j + 1) / (2 * ↑j + 2)) ^ 2 -/ field
lemma bn_ratio (i) : Tendsto (fun j => bn (j + i) / bn j) atTop (𝓝 1) := by
  induction i with
  --> ⊢ Tendsto (fun j => bn (j + 0) / bn j) atTop (𝓝 1)
  | zero => simp [(bn_pos _).ne']
  | succ i e =>
    --> e : Tendsto (fun j => bn (j + i) / bn j) atTop (𝓝 1)
    --> ⊢ Tendsto (fun j => bn (j + (i + 1)) / bn j) atTop (𝓝 1)
    convert e.mul (tendsto_add_mul_div_add_mul_atTop_nhds (2 * i + 1 : ℝ) (2 * i + 2) 2 two_ne_zero) using 2
    --> ⊢ bn (x✝ + (i + 1)) / bn x✝ = bn (x✝ + i) / bn x✝ * ((2 * ↑i + 1 + 2 * ↑x✝) / (2 * ↑i + 2 + 2 * ↑x✝))
    rw [← add_assoc, bn]; push_cast; ring; /-> ⊢ 1 = 1 * (2 / 2) -/ simp

lemma hasSum_range (f : ℕ → ℝ) (S) : HasSum (fun s => if s < S then f s else 0) (∑ s ∈ range S, f s) := by
  convert! hasSum_sum_of_ne_finset_zero (α := ℝ) (L := .unconditional _) (s := range S) _ using 2 <;> grind

def SumLim (f : ℕ → ℕ → ℝ) (x : ℝ) : Prop := ∃ g, Tendsto g atTop (𝓝 x) ∧ ∀ᶠ N in atTop, HasSum (f N) (g N)
def BL (u : ℕ → ℕ → ℝ) (x : ℝ) : Prop :=
  ∃ C, (∀ᶠ N in atTop, ∀ s, |u N s| ≤ C) ∧ Tendsto (fun p : ℕ × ℕ => u p.1 p.2) (atTop ×ˢ atTop) (𝓝 x)
def Rate (l : ℕ → ℝ) (k : ℝ) : Prop := Tendsto (fun N => (1 - l N) / aa N) atTop (𝓝 k)

section
variable {p u : ℕ → ℕ → ℝ} {l m : ℕ → ℝ} {x y : ℝ}
lemma SumLim.zero : SumLim (fun _ _ => 0) 0 := ⟨_, tendsto_const_nhds, by simp⟩
lemma SumLim.add : SumLim p x → SumLim u y → SumLim (fun N s => p N s + u N s) (x + y) :=
  fun ⟨_, a, b⟩ ⟨_, c, d⟩ => ⟨_, a.add c, d.mp (b.mono fun _ => .add)⟩
lemma SumLim.mul (h : Tendsto l atTop (𝓝 y)) : SumLim p x → SumLim (fun N s => l N * p N s) (y * x) :=
  fun ⟨_, a, b⟩ => ⟨_, h.mul a, b.mono fun _ => .mul_left _⟩
lemma SumLim.le (h : SumLim p x) (e : x < y) : ∀ᶠ N in atTop, (∀ s, 0 ≤ p N s) → ∀ S, ∑ s ∈ range S, p N s ≤ y :=
  let ⟨_, a, b⟩ := h; b.mp ((a.eventually_le_const e).mono fun _ a b c _ => (sum_le_hasSum _ (fun _ _ => c _) b).trans a)
lemma SumLim.congr (h : SumLim p x) (a : ∀ N s, p N s = u N s) (b : x = y) : SumLim u y := funext₂ a ▸ b ▸ h
lemma SumLim.sum {ι : Type} [Fintype ι] (c : ι → ℝ) {p : ι → ℕ → ℕ → ℝ} {x : ι → ℝ} (h : ∀ i, c i ≠ 0 → SumLim (p i) (x i)) :
    SumLim (fun N s => ∑ i, c i * p i N s) (∑ i, c i * x i) := by
  induction (univ : Finset ι) using Finset.cons_induction with
  --> ⊢ SumLim (fun N s => ∑ i ∈ ∅, c i * p i N s) (∑ i ∈ ∅, c i * x i)
  | empty => exact .zero
  --> i : ι;  s✝ : Finset ι;  h✝ : i ∉ s✝
  --> e : SumLim (fun N s => ∑ i ∈ s✝, c i * p i N s) (∑ i ∈ s✝, c i * x i)
  --> ⊢ SumLim (fun N s => ∑ i ∈ cons i s✝ h✝, c i * p i N s) (∑ i ∈ cons i s✝ h✝, c i * x i)
  | cons i _ _ e => simp only [sum_cons]; by_cases a : c i = 0; simpa [a]; /-> a : ¬c i = 0  ⊢ SumLim (fun N s => c i * p i N s + ∑ i ∈ s✝, c i * p i N s) (c i * x i + ∑ i ∈ s✝, c i * x i) -/ exact ((h i a).mul tendsto_const_nhds).add e

lemma BL.fst (h : Tendsto l atTop (𝓝 x)) : BL (fun N _ => l N) x :=
  ⟨_, (h.abs.eventually_le_const (lt_add_one _)).mono fun _ h _ => h, h.comp tendsto_fst⟩
lemma BL.snd (h : Tendsto l atTop (𝓝 x)) : BL (fun _ => l) x :=
  h.abs.bddAbove_range.imp fun _ a => ⟨.of_forall fun _ s => a ⟨s, rfl⟩, h.comp tendsto_snd⟩
lemma BL.mul : BL p x → BL u y → BL (fun N s => p N s * u N s) (x * y) :=
  fun ⟨_, a, b⟩ ⟨_, c, d⟩ => ⟨_, c.mp (a.mono fun N a c s => norm_mul_le_of_le (a₁ := p N s) (a s) (c s)), b.mul d⟩
lemma BL.succ : BL p x → BL (fun N s => p N (s + 1)) x :=
  fun ⟨_, a, b⟩ => ⟨_, a.mono fun _ a _ => a _, b.comp (tendsto_id.prodMap (tendsto_add_atTop_nat 1))⟩

lemma SumLim.abel (h : SumLim p x) (b : BL u y) (p0 : ∀ᶠ N in atTop, ∀ s, 0 ≤ p N s) (z : ∀ s, Tendsto (p · s) atTop (𝓝 0)) :
    SumLim (fun N s => p N s * u N s) (x * y) := by
  obtain ⟨⟨g, t, h⟩, C, a, b⟩ := h, b
  --> g : ℕ → ℝ;  t : Tendsto g atTop (𝓝 x);  h : ∀ᶠ (N : ℕ) in atTop, HasSum (p N) (g N);  C : ℝ
  --> a : ∀ᶠ (N : ℕ) in atTop, ∀ (s : ℕ), |u N s| ≤ C
  --> b : Tendsto (fun p => u p.1 p.2) (atTop ×ˢ atTop) (𝓝 y)
  refine ⟨fun N => ∑' s, p N s * u N s, (t.mul_const y).congr_dist (Metric.tendsto_nhds.2 fun ε e => ?_), ?_⟩
  --> ε : ℝ;  e : ε > 0  ⊢ ∀ᶠ (x : ℕ) in atTop, dist (dist (g x * y) (∑' (s : ℕ), p x s * u x s)) 0 < ε
  all_goals have k : ∀ᶠ N in atTop, Summable fun s => p N s * u N s := by
              filter_upwards [h, a, p0] with N h a p0
              exact (h.summable.mul_right C).of_norm_bounded fun s => norm_mul_le_of_le (abs_of_nonneg (p0 s)).le (a s)
  swap; /-> k : ∀ᶠ (N : ℕ) in atTop, Summable fun s => p N s * u N s  ⊢ ∀ᶠ (N : ℕ) in atTop, HasSum ((fun N s => p N s * u N s) N) ((fun N => ∑' (s : ℕ), p N s * u N s) N) -/ exact k.mono fun _ h => h.hasSum
  --> k : ∀ᶠ (N : ℕ) in atTop, Summable fun s => p N s * u N s
  obtain ⟨η, e0, e⟩ := exists_pos_mul_lt e x
  --> η : ℝ;  e0 : 0 < η;  e : x * η < ε
  obtain ⟨_, b, _, c, d⟩ := eventually_prod_iff.1 (Metric.tendsto_nhds.1 b η e0)
  --> w✝¹ : ℕ → Prop;  b : ∀ᶠ (x : ℕ) in atTop, w✝¹ x;  w✝ : ℕ → Prop;  c : ∀ᶠ (y : ℕ) in atTop, w✝ y
  --> d : ∀ {x : ℕ}, w✝¹ x → ∀ {y_1 : ℕ}, w✝ y_1 → dist (u (x, y_1).1 (x, y_1).2) y < η
  obtain ⟨S, c⟩ := eventually_atTop.1 c
  --> S : ℕ;  c : ∀ (b : ℕ), S ≤ b → w✝ b
  filter_upwards [h, a, p0, k, b, ((t.mul_const η).add (tendsto_finsetSum (range S) fun s _ => (z s).mul_const (C + |y|))).eventually_lt_const
    (u := ε) (by simpa)] with N h a p0 k b e
  --> N : ℕ;  h : HasSum (p N) (g N);  a : ∀ (s : ℕ), |u N s| ≤ C;  p0 : ∀ (s : ℕ), 0 ≤ p N s
  --> k : Summable fun s => p N s * u N s;  b : w✝¹ N;  e : g N * η + ∑ c ∈ range S, p N c * (C + |y|) < ε
  --> ⊢ dist (dist (g N * y) (∑' (s : ℕ), p N s * u N s)) 0 < ε
  rw [dist_zero_right, norm_of_nonneg dist_nonneg, dist_eq_norm']
  --> ⊢ ‖∑' (s : ℕ), p N s * u N s - g N * y‖ < ε
  refine ((k.hasSum.sub (h.mul_right y)).norm_le_of_bounded ((h.mul_right η).add (hasSum_range _ S)) fun s => ?_).trans_lt e
  --> s : ℕ  ⊢ ‖p N s * u N s - p N s * y‖ ≤ p N s * η + if s < S then p N s * (C + |y|) else 0
  specialize p0 s
  --> p0 : 0 ≤ p N s
  rw [← mul_sub, norm_mul, norm_of_nonneg p0]
  --> ⊢ p N s * ‖u N s - y‖ ≤ p N s * η + if s < S then p N s * (C + |y|) else 0
  split_ifs with i
  --> i : s < S  ⊢ p N s * ‖u N s - y‖ ≤ p N s * η + p N s * (C + |y|)
  · grw [norm_sub_le, ← e0.le, ← a s]; /-> ⊢ p N s * (‖u N s‖ + ‖y‖) ≤ p N s * 0 + p N s * (|u N s| + |y|) -/ simp
  --> i : ¬s < S  ⊢ p N s * ‖u N s - y‖ ≤ p N s * η + 0
  · grw [← dist_eq_norm, (d b (c s (by omega))).le, add_zero]

lemma Rate.lin (k) : Rate (1 - aa · * k) k := by simp [Rate, (aa_pos _).ne']
lemma Rate.lim (h : Rate l x) : Tendsto l atTop (𝓝 1) := by simpa [(aa_pos _).ne'] using (h.mul aa_lim).const_sub 1
lemma Rate.mul (h : Rate l x) (e : Rate m y) : Rate (fun N => l N * m N) (x + y) :=
  one_mul y ▸ (h.add (h.lim.mul e)).congr fun _ => by ring
lemma Rate.lt (h : Rate l x) (e : Rate m y) (p : x < y) : ∀ᶠ N in atTop, 0 < m N ∧ m N < l N := by
  filter_upwards [e.lim.eventually_const_lt one_pos, h.eventually_lt e p] with N a b
  --> N : ℕ;  a : 0 < m N;  b : (1 - l N) / aa N < (1 - m N) / aa N
  simpa [a, div_lt_div_iff_of_pos_right, aa_pos] using b
lemma Rate.abs (h : Rate l x) (p : 0 < x) : ∀ᶠ N in atTop, |l N| < 1 := ((Rate.lin 0).lt h p).mono (by grind)
lemma rt_lim (x) : Tendsto (fun N => rt (aa N ^ 2 + x)) atTop (𝓝 (rt x)) :=
  (((((aa_lim.pow 2).add_const x).sqrt.div_const 2).arsinh.const_mul 2).neg.rexp).trans_eq (by simp [rt, th])
lemma rt_lim0 : Tendsto (fun N => rt (aa N ^ 2)) atTop (𝓝 1) := by simpa [rt, th] using rt_lim 0
lemma rate_rt : Rate (fun N => rt (aa N ^ 2)) 1 := (sqrt_one ▸ rt_lim0.sqrt).congr fun N => by
  --> ⊢ √(rt (aa N ^ 2)) = (1 - (fun N => rt (aa N ^ 2)) N) / aa N
  have a0 := aa_pos N
  --> a0 : 0 < aa N
  simpa [(rt_lt (pow_pos a0 2)).le, a0.le, a0.ne'] using congrArg (√· / aa N) (rt_eq (pow_pos a0 2)).symm

variable (h : Rate l x) (x0 : 0 < x)
include h x0
lemma Rate.one (b : BL u y) : SumLim (fun N s => ee N * (bn s * l N ^ s) * u N s) ((√x)⁻¹ * y) :=
  .abel ⟨_, (h.sqrt.inv₀ (by positivity)).congr fun N => by simp [ee, (aa_pos N).le, div_eq_mul_inv],
    (h.abs x0).mono fun N a => (hasSum_bn a).mul_left (ee N)⟩ b ((h.lim.eventually_const_lt one_pos).mono fun N _ s => by
    --> ⊢ 0 ≤ ee N * (bn s * l N ^ s)
    positivity [ee_pos N, bn_pos s]) fun s => by simpa using ee_lim.mul ((h.lim.pow s).const_mul _)
lemma Rate.two (b : BL u y) : SumLim (fun N s => aa N * l N ^ s * u N s) (x⁻¹ * y) :=
  .abel ⟨_, (h.inv₀ x0.ne').congr fun N => inv_div .., (h.abs x0).mono fun N a => (hasSum_geometric_of_abs_lt_one a).mul_left (aa N)⟩ b
    ((h.lim.eventually_const_lt one_pos).mono fun N _ s => by positivity [aa_pos N]) fun s => by simpa using aa_lim.mul (h.lim.pow s)
lemma Rate.three : SumLim (fun N s => aa N * ee N * ((2 * s + 1) * bn s * l N ^ s)) (x * √x)⁻¹ :=
  ⟨_, ((Tendsto.mul h h.sqrt).inv₀ (by positivity)).congr fun N => by rw [sqrt_div' _ (aa_pos N).le, div_mul_div_comm]; /-> ⊢ ((1 - l N) * √(1 - l N) / (aa N * √(aa N)))⁻¹ = aa N * ee N * ((1 - l N) * √(1 - l N))⁻¹ -/ exact inv_div ..,
    (h.abs x0).mono fun N a => (hasSum_wt a).mul_left (aa N * ee N)⟩
end

lemma Jf_lim : ∃ t, BL t (√2)⁻¹ ∧ (∀ N j, Jf (aa N) j = bn j * rt (aa N ^ 2) ^ j * t N j) ∧ ∀ᶠ N in atTop, ∀ j, |t N j| ≤ 7 / 8 := by
  have r := rt_eq four_pos
  --> r : (1 - rt 4) ^ 2 = rt 4 * 4
  have r0 := rt_pos 4
  --> r0 : 0 < rt 4
  have r1 : rt 4 < 1 / 5 := by nlinarith [rt_lt four_pos]
  have a := ((rt_lim 4).mul rt_lim0).sqrt.sqrt
  --> a : Tendsto (fun x => √√(rt (aa x ^ 2 + 4) * rt (aa x ^ 2))) atTop (𝓝 √√(rt 4 * 1))
  have b := (rt_lim 4).div rt_lim0 one_ne_zero
  --> b : Tendsto ((fun N => rt (aa N ^ 2 + 4)) / fun N => rt (aa N ^ 2)) atTop (𝓝 (rt 4 / 1))
  let f (N j i : ℕ) := if i < j + 1 then bn i * (bn (j - i) / bn j) * (rt (aa N ^ 2 + 4) / rt (aa N ^ 2)) ^ i else 0
  have c : ∀ᶠ N in atTop, ∀ j i, ‖f N j i‖ ≤ (1 / 5) ^ i := (b.abs.eventually_le_const (u := 1 / 5) (by grind)).mono fun N h j i => by
    --> N : ℕ;  h : |((fun N => rt (aa N ^ 2 + 4)) / fun N => rt (aa N ^ 2)) N| ≤ 1 / 5;  j i : ℕ
    --> ⊢ ‖f N j i‖ ≤ (1 / 5) ^ i
    dsimp [f] at h ⊢; split_ifs
    --> h : |rt (aa N ^ 2 + 4) / rt (aa N ^ 2)| ≤ 1 / 5;  h✝ : i < j + 1
    --> ⊢ |bn i * (bn (j - i) / bn j) * (rt (aa N ^ 2 + 4) / rt (aa N ^ 2)) ^ i| ≤ (1 / 5) ^ i
    · have := bn_pos j
      --> this : 0 < bn j
      grw [abs_mul, abs_pow, h, abs_of_pos (by positivity [bn_pos i, bn_pos (j - i)]), mul_div, bn_mul, Nat.add_sub_cancel' (by omega)]
      --> ⊢ bn j / bn j * (1 / 5) ^ i ≤ (1 / 5) ^ i
      simp [this.ne']
    --> h : |rt (aa N ^ 2 + 4) / rt (aa N ^ 2)| ≤ 1 / 5;  h✝ : ¬i < j + 1  ⊢ |0| ≤ (1 / 5) ^ i
    · simp
  have g := hasSum_geometric_of_lt_one (r := 1 / 5) (by simp) (by norm_num)
  --> g : HasSum (fun n => (1 / 5) ^ n) (1 - 1 / 5)⁻¹
  have d : ∀ᶠ N in atTop, ∀ j, |√√(rt (aa N ^ 2 + 4) * rt (aa N ^ 2)) * ∑' i, f N j i| ≤ 7 / 8 := by
    filter_upwards [c, a.eventually_le_const (u := 0.7) (by rw [sqrt_lt', sqrt_lt'] <;> linarith)] with N c a j
    --> N : ℕ;  c : ∀ (j i : ℕ), ‖f N j i‖ ≤ (1 / 5) ^ i;  a : √√(rt (aa N ^ 2 + 4) * rt (aa N ^ 2)) ≤ 0.7
    --> j : ℕ
    grw [abs_mul, abs_of_nonneg (sqrt_nonneg _), a, ← norm_eq_abs, tsum_of_norm_bounded g (c _)]; /-> ⊢ 0.7 * (1 - 1 / 5)⁻¹ ≤ 7 / 8 -/ norm_num
  refine ⟨_, ⟨_, d, ((a.comp tendsto_fst).mul (tendsto_tsum_of_dominated_convergence (g := fun i => bn i * 1⁻¹ * (rt 4 / 1) ^ i)
    g.summable (fun i => ?_) ((c.prod_inl _).mono fun p h => h p.2))).trans_eq (congrArg _ ?_)⟩, fun N j => ?_, d⟩
  --> i : ℕ  ⊢ Tendsto (fun x => f x.1 x.2 i) (atTop ×ˢ atTop) (𝓝 (bn i * 1⁻¹ * (rt 4 / 1) ^ i))
  · refine (((((bn_ratio i).comp ((tendsto_sub_atTop_nat i).comp tendsto_snd)).inv₀ one_ne_zero).const_mul _).mul
      ((b.comp tendsto_fst).pow i)).congr' (((eventually_ge_atTop i).prod_inr _).mono fun p h => by simp [f, h])
  --> ⊢ √√(rt 4 * 1) * ∑' (k : ℕ), bn k * 1⁻¹ * (rt 4 / 1) ^ k = (√2)⁻¹
  · rw [mul_one, inv_one, div_one]; simp only [mul_one]
    --> ⊢ √√(rt 4) * ∑' (k : ℕ), bn k * rt 4 ^ k = (√2)⁻¹
    rw [(hasSum_bn (rt_abs four_pos)).tsum_eq, ← sqrt_sq (x := 1 - _) (by linarith), r]; simp; norm_num; /-> ⊢ √√(rt 4) * ((√2)⁻¹ * (√√(rt 4))⁻¹) = (√2)⁻¹ -/ field
  --> N j : ℕ
  --> ⊢ Jf (aa N) j = bn j * rt (aa N ^ 2) ^ j * (√√(rt (aa N ^ 2 + 4) * rt (aa N ^ 2)) * ∑' (i : ℕ), f N j i)
  rw [(hasSum_range _ _).tsum_eq, mul_left_comm, mul_sum, Jf, cnv, Nat.sum_antidiagonal_eq_sum_range_succ_mk]
  --> ⊢ … * ∑ k ∈ range j.succ, bn (k, j - k).1 * rt (aa N ^ 2 + 4) ^ (k, j - k).1 * (bn (k, j - k).2 * rt (aa N ^ 2) ^ (k, j - k).2) = √√(rt (aa N ^ 2 + 4) * rt (aa N ^ 2)) * ∑ i ∈ range (j + 1), bn j * rt (aa N ^ 2) ^ j * (bn i * (bn (j - i) / bn j) * (rt (aa N ^ 2 + 4) / rt (aa N ^ 2)) ^ i)
  congr! 2 with i h
  --> i : ℕ;  h : i ∈ range (j + 1)
  --> ⊢ bn (i, j - i).1 * rt (aa N ^ 2 + 4) ^ (i, j - i).1 * (bn (i, j - i).2 * rt (aa N ^ 2) ^ (i, j - i).2) = …
  rw [← pow_sub_mul_pow _ (mem_range_succ_iff.1 h), div_pow]; /-> ⊢ … = bn j * (rt (aa N ^ 2) ^ (j - i) * rt (aa N ^ 2) ^ i) * (bn i * (bn (j - i) / bn j) * (rt (aa N ^ 2 + 4) ^ i / rt (aa N ^ 2) ^ i)) -/ field [(rt_pos _).ne', (bn_pos _).ne']

def Jp (a : ℝ) (n j : ℕ) : ℝ := if j < n then ∑' w, Jf a (j + n * w) else 0
def rr (N : ℕ) : ℝ := 1 - aa N * 0.49

variable {L : ℕ} [NeZero L] (hL : (150 : ℝ) ≤ L)
include hL

lemma Jp_le : ∀ᶠ N in atTop, (0 < rr N ∧ rr N < 1) ∧ ∀ j,
    |Jp (aa N) (nn L N) j| ≤ bn j * rr N ^ j ∧ |Jp (aa N) (nn L N) j - Jf (aa N) j| ≤ 1e-30 * (bn j * rr N ^ j) := by
  obtain ⟨t, -, e, a⟩ := Jf_lim
  --> t : ℕ → ℕ → ℝ;  e : ∀ (N j : ℕ), Jf (aa N) j = bn j * rt (aa N ^ 2) ^ j * t N j
  --> a : ∀ᶠ (N : ℕ) in atTop, ∀ (j : ℕ), |t N j| ≤ 7 / 8
  filter_upwards [a, ((Rate.lin 0.49).mul (.lin 0.49)).lt rate_rt (by norm_num), (nn_lim L).eventually
    ((tendsto_one_add_div_pow_exp (-(L * 0.49))).eventually_le_const (u := 1e-30) (by
      --> ⊢ rexp (-(↑L * 0.49)) < 1e-30
      grw [← show (73 : ℕ) * (1 : ℝ) ≤ L * 0.49 by norm_num; linarith, exp_neg, exp_nat_mul, ← exp_one_gt_d9.le]; norm_num))] with N a ⟨b0, b⟩ c
  --> N : ℕ;  a : ∀ (j : ℕ), |t N j| ≤ 7 / 8;  b0 : 0 < rt (aa N ^ 2)
  --> b : rt (aa N ^ 2) < (1 - aa N * 0.49) * (1 - aa N * 0.49)
  --> c : (1 + -(↑L * 0.49) / ↑(nn L N)) ^ nn L N ≤ 1e-30
  have r : 0 < rr N ∧ rr N < 1 := by rw [rr]; /-> ⊢ 0 < 1 - aa N * 0.49 ∧ 1 - aa N * 0.49 < 1 -/ constructor <;> linarith [aa_pos N, aa_le N]
  obtain ⟨r0, r1⟩ := id r
  --> r0 : 0 < rr N;  r1 : rr N < 1
  rw [show 1 + -((L : ℝ) * 0.49) / nn L N = rr N by rw [← aa_nn L N, rr]; field [(npos (nn L N)).ne']] at c
  --> c : rr N ^ nn L N ≤ 1e-30
  have d (j) : |Jf (aa N) j| ≤ bn j * rr N ^ j * (7 / 8) * rr N ^ j := by
    have := bn_pos j
    --> this : 0 < bn j
    grw [e, abs_mul, a, abs_of_pos (by positivity), b, ← rr, mul_pow]; /-> ⊢ bn j * (rr N ^ j * rr N ^ j) * (7 / 8) ≤ bn j * rr N ^ j * (7 / 8) * rr N ^ j -/ linarith
  refine ⟨r, fun j => ?_⟩
  --> j : ℕ
  have := bn_pos j
  --> this : 0 < bn j
  have p : 0 < bn j * rr N ^ j := by positivity
  refine (and_iff_right_of_imp fun h => ?_).2 ?_
  --> h : |Jp (aa N) (nn L N) j - Jf (aa N) j| ≤ 1e-30 * (bn j * rr N ^ j)
  --> ⊢ |Jp (aa N) (nn L N) j| ≤ bn j * rr N ^ j
  · nlinarith only [h, d j, p, abs_sub_abs_le_abs_sub (Jp (aa N) (nn L N) j) (Jf (aa N) j), pow_le_one₀ r0.le r1.le (n := j)]
  --> ⊢ |Jp (aa N) (nn L N) j - Jf (aa N) j| ≤ 1e-30 * (bn j * rr N ^ j)
  rw [Jp]; split_ifs with h
  --> h : j < nn L N  ⊢ |∑' (w : ℕ), Jf (aa N) (j + nn L N * w) - Jf (aa N) j| ≤ 1e-30 * (bn j * rr N ^ j)
  · have k (w) : ‖Jf (aa N) (j + nn L N * w)‖ ≤ bn j * rr N ^ j * (7 / 8) * 1e-30 ^ w := by
      grw [norm_eq_abs, d, bn_anti (Nat.le_add_right ..), ← c, ← pow_mul]
      --> ⊢ bn j * rr N ^ (j + nn L N * w) * (7 / 8) * rr N ^ (j + nn L N * w) ≤ bn j * rr N ^ j * (7 / 8) * rr N ^ (nn L N * w)
      gcongr _ * ?_ * _ * ?_ <;> exact pow_le_pow_of_le_one r0.le r1.le (by simp)
    have g := (hasSum_geometric_of_lt_one (r := 1e-30) (by norm_num) (by norm_num)).mul_left (bn j * rr N ^ j * (7 / 8))
    --> g : HasSum (fun i => bn j * rr N ^ j * (7 / 8) * 1e-30 ^ i) (bn j * rr N ^ j * (7 / 8) * (1 - 1e-30)⁻¹)
    rw [(g.summable.of_norm_bounded k).tsum_eq_zero_add, mul_zero, add_zero, add_sub_cancel_left]
    --> ⊢ |∑' (b : ℕ), Jf (aa N) (j + nn L N * (b + 1))| ≤ 1e-30 * (bn j * rr N ^ j)
    refine (tsum_of_norm_bounded (g.mul_right 1e-30) fun _ => (k _).trans_eq (mul_assoc ..).symm).trans (by linarith)
  --> h : ¬j < nn L N  ⊢ |0 - Jf (aa N) j| ≤ 1e-30 * (bn j * rr N ^ j)
  grw [zero_sub, abs_neg, d, (pow_le_pow_of_le_one r0.le r1.le (not_lt.1 h)).trans c |> mul_le_mul_of_nonneg_left <| by positivity]
  --> ⊢ bn j * rr N ^ j * (7 / 8) * 1e-30 ≤ 1e-30 * (bn j * rr N ^ j)
  linarith

lemma Jp_sq : Tendsto (fun N => ee N * (∑ j ∈ range (nn L N), Jp (aa N) (nn L N) j ^ 2) ^ 2) atTop (𝓝 0) := by
  have := ((((continuous_mul_log.tendsto _).comp ee_lim.sqrt).const_mul 4).add (ee_lim.sqrt.mul_const (log 0.49))).div (Rate.lin 0.49).lim one_ne_zero
  --> this : Tendsto ((fun x => 4 * ((fun x => x * log x) ∘ fun x => √(ee x)) x + √(ee x) * log 0.49) / fun x => 1 - aa x * 0.49) atTop (𝓝 ((4 * (√0 * log √0) + √0 * log 0.49) / 1))
  refine squeeze_zero' (.of_forall fun N => by positivity [ee_pos N]) ((Jp_le hL).mono fun N ⟨⟨a, b⟩, h⟩ => ?_) ((this.pow 2).trans_eq (by simp))
  --> N : ℕ
  --> x✝ : (0 < rr N ∧ rr N < 1) ∧ ∀ (j : ℕ), |Jp (aa N) (nn L N) j| ≤ bn j * rr N ^ j ∧ |Jp (aa N) (nn L N) j - Jf (aa N) j| ≤ 1e-30 * (bn j * rr N ^ j)
  --> a : 0 < rr N;  b : rr N < 1
  --> h : ∀ (j : ℕ), |Jp (aa N) (nn L N) j| ≤ bn j * rr N ^ j ∧ |Jp (aa N) (nn L N) j - Jf (aa N) j| ≤ 1e-30 * (bn j * rr N ^ j)
  --> ⊢ … ≤ ((fun x => 4 * ((fun x => x * log x) ∘ fun x => √(ee x)) x + √(ee x) * log 0.49) / fun x => 1 - aa x * 0.49) N ^ 2
  have := ee_pos N
  --> this : 0 < ee N
  grw [(sum_le_sum fun j _ => ?_).trans (sum_le_hasSum _ (fun _ _ => by positivity)
    ((hasSum_pow_div_log_of_abs_lt_one ((abs_of_pos a).trans_lt b)).div_const (rr N)))]
  --> ⊢ ee N * (-log (1 - rr N) / rr N) ^ 2 ≤ …
  · dsimp; rw [rr, sub_sub_cancel, log_mul (aa_pos N).ne' (by norm_num), log_sqrt this.le, ← ee_sq, log_pow]
    --> ⊢ ee N * (-(↑2 * log (ee N) + log 0.49) / (1 - ee N ^ 2 * 0.49)) ^ 2 ≤ ((4 * (√(ee N) * (log (ee N) / 2)) + √(ee N) * log 0.49) / (1 - ee N ^ 2 * 0.49)) ^ 2
    nth_rw 1 [← sq_sqrt this.le]; apply le_of_eq; push_cast; /-> ⊢ √(ee N) ^ 2 * (-(2 * log (ee N) + log 0.49) / (1 - ee N ^ 2 * 0.49)) ^ 2 = … -/ ring
  --> j : ℕ;  x✝ : j ∈ range (nn L N)  ⊢ Jp (aa N) (nn L N) j ^ 2 ≤ rr N ^ (j + 1) / (↑j + 1) / rr N
  grw [← sq_abs, (h j).1, mul_pow, pow_le_of_le_one (a := rr N ^ j) (by positivity) (pow_le_one₀ a.le b.le) (by simp), pow_succ _ j]
  --> ⊢ bn j ^ 2 * rr N ^ j ≤ rr N ^ j * rr N / (↑j + 1) / rr N
  field_simp; /-> ⊢ bn j ^ 2 * (↑j + 1) ≤ 1 -/ nlinarith only [bn_sq j, (by positivity : 0 ≤ j * bn j ^ 2)]

end Phi
end
end

section -- P.Vapp



noncomputable section
namespace Phi
set_option maxHeartbeats 300000
set_option autoImplicit false
open Finset Filter Topology Real
open Matrix MvPolynomial RealInnerProductSpace
/-! An automaton approximates the cubic kernel. -/
fins ι
variable {n L : ℕ} [NeZero n] [NeZero L] (J : ℕ → ℝ) (T : Aut ι)

def Es : ℕ → ℕ → ℕ → ZMod n → P (ZMod n)
  | 0, _, _, _ => 1
  | _ + 1, _, 0, _ => 0
  | d + 1, s, m + 1, x => Es (d + 1) (s + 1) m (x - 1) + qq (x - 1) * J s • Es d (s + 1) m (x - 1)

lemma der_Es' (x : ZMod n) {m j : ℕ} (d s) (h : m + j < n) : der (Ha x) (Es J d s m (x - (j : ZMod n))) = 0 := by
  induction m generalizing j d s with
  --> h : 0 + j < n  ⊢ (der (Ha x)) (Es J d s 0 (x - ↑j)) = 0
  | zero => cases d <;> simp [Es]
  | succ m e =>
    --> e : ∀ {j : ℕ} (d s : ℕ), m + j < n → (der (Ha x)) (Es J d s m (x - ↑j)) = 0;  h : m + 1 + j < n
    --> ⊢ (der (Ha x)) (Es J d s (m + 1) (x - ↑j)) = 0
    replace e (d s) := @e (j + 1) d s (by omega)
    --> e : ∀ (d s : ℕ), (der (Ha x)) (Es J d s m (x - ↑(j + 1))) = 0
    push_cast at e; /-> e : ∀ (d s : ℕ), (der (Ha x)) (Es J d s m (x - (↑j + 1))) = 0 -/ cases d <;> simp [Es, sub_sub, e, der_qq, Ha_far x (j := j) (by omega)]
lemma der_Es (x : ZMod n) {m} (d s) (h : m < n) : der (Ha x) (Es J d s m x) = 0 := by simpa using der_Es' J x (j := 0) d s h

variable (L) in
def Err (d : ℕ) (o : ι → ℝ) (δ : ℝ) : Prop := ∀ᶠ N in atTop, ∃ g : ℕ → ℝ, (∀ s, ∀ m < nn L N, ∀ x : ZMod (nn L N),
  ‖Es (Jp (aa N) (nn L N)) d (s + 1) m x - Fa T (ee N) m x (lam T (ee N) ^ s * o)‖ ^ 2 ≤ g s) ∧ ∀ S, ∑ s ∈ range S, ee N * bn s * g s ≤ δ
def fm (M : Mat ι ι) (f : ℝ → ℝ) (o o' : ι → ℝ) : ℝ := ∑ c, o c * ∑ d, o' d * (M c d * f (T.k c + T.k d))
def Dv (o o' : ι → ℝ) : ℝ := fm T (Pg T 0) (fun k => (√(2 + k))⁻¹ / π) o o -
  2 * fm T (Pg T 0 * T.B) (fun k => √2 / π / (1 + k)) o o' + fm T (sw T.B T.B (Pg T 0)) (fun k => (k * √k)⁻¹) o' o'
def Kv (o : ι → ℝ) : Prop := ∑ c, |o c| * ∑ d, |Pg T 0 c d| * |o d| < 1e12

variable {T} {deg : ι → ℕ} (h : T.Gr deg) (hL : (150 : ℝ) ≤ L) {o o' : ι → ℝ} {δ : ℝ} {d : ℕ}

lemma fm_lim {M : ℕ → Mat ι ι} {X} (m : Tendsto M atTop (𝓝 X)) (p : ℕ → ℕ → ℝ) (f : ℝ → ℝ) (i j : ℕ) (o o' : ι → ℝ)
    (e : ∀ c d, o c ≠ 0 → SumLim (fun N s => p N s * (1 - aa N * T.k c) ^ (s + i) * (1 - aa N * T.k d) ^ (s + j)) (f (T.k c + T.k d))) :
    SumLim (fun N s => p N s * (lam T (ee N) ^ (s + i) * o) ⬝ᵥ M N *ᵥ (lam T (ee N) ^ (s + j) * o')) (fm T X f o o') :=
  (SumLim.sum o fun c h => .sum o' fun d _ => (e c d h).mul ((m.apply_nhds c).apply_nhds d)).congr (fun N s => by
    --> ⊢ ∑ i_1, o i_1 * ∑ i_2, o' i_2 * (M N i_1 i_2 * (p N s * (1 - aa N * T.k i_1) ^ (s + i) * (1 - aa N * T.k i_2) ^ (s + j))) = p N s * (lam T (ee N) ^ (s + i) * o) ⬝ᵥ M N *ᵥ (lam T (ee N) ^ (s + j) * o')
    simp only [dotProduct, mulVec, mul_sum, Pi.mul_apply, Pi.pow_apply, lam, ee_sq]; congr! 2; ring) rfl

lemma rr_sum : ∀ᶠ N in atTop, 0 < rr N → ∀ S, ∑ s ∈ range S, ee N * (bn s * rr N ^ s) * 1 ≤ 1.5 :=
  (((Rate.lin 0.49).one (by norm_num) (.fst (tendsto_const_nhds (x := 1)))).le (by norm_num)).mono
    fun N h p => h fun s => by rw [← rr]; /-> ⊢ 0 ≤ ee N * (bn s * rr N ^ s) * 1 -/ positivity [ee_pos N, bn_pos s]

include h
lemma ev_norm : ∀ᶠ N in atTop, ∀ m < nn L N, ∀ (x : ZMod (nn L N)) v, ‖Fa T (ee N) m x v‖ ^ 2 ≤ v ⬝ᵥ Pg T (aa N) *ᵥ v :=
  (eventually_all.2 fun c => aa_small (T.k c) one_pos).mono fun N a _ l x v => Fa_norm h a (aa_pos N) (ee_sq N) x v l

lemma Kv.le (k : Kv T o) : ∀ᶠ N in atTop, ∀ t (u : ι → ℝ), (∀ c, |u c| ≤ t) → (u * o) ⬝ᵥ Pg T (aa N) *ᵥ (u * o) ≤ t ^ 2 * 1e12 := by
  filter_upwards [(((by fun_prop : Continuous fun X : ι → ι → ℝ => ∑ c, |o c| * ∑ d, |X c d| * |o d|).tendsto _).comp
    (Pg_lim h)).eventually_le_const k] with N e t u a
  --> N : ℕ;  e : ((fun X => ∑ c, |o c| * ∑ d, |X c d| * |o d|) ∘ fun N => Pg T (aa N)) N ≤ 1e12;  t : ℝ
  --> u : ι → ℝ;  a : ∀ (c : ι), |u c| ≤ t
  have := (abs_nonneg _).trans (a T.o)
  --> this : 0 ≤ t
  grw [← e]; simp only [dotProduct, mulVec, mul_sum, Function.comp, Pi.mul_apply]
  --> ⊢ ∑ x, ∑ i, u x * o x * (Pg T (aa N) x i * (u i * o i)) ≤ ∑ x, ∑ i, t ^ 2 * (|o x| * (|Pg T (aa N) x i| * |o i|))
  gcongr 2; grw [le_abs_self (u _ * _ * _)]; simp only [abs_mul]; grw [a, a]; /-> x : ι;  a✝¹ : x ∈ univ;  i : ι;  a✝ : i ∈ univ  ⊢ t * |o x| * (|Pg T (aa N) x i| * (t * |o i|)) ≤ t ^ 2 * (|o x| * (|Pg T (aa N) x i| * |o i|)) -/ linarith

lemma Err.zero : Err L T 0 (e1 T.o) 0 := .of_forall fun N => ⟨0, by simp [Es, ← Pi.single_mul_right, lam, h.w.k0, Fa_o, h.w.ok h.b]⟩

include hL
theorem Err.succ (e : Err L T d o δ) (k : Kv T o) (z : o' T.o = 0) : Err L T (d + 1) o' (3 * (δ + Dv T o o' + 1e-47)) := by
  obtain ⟨t, b, j, -⟩ := Jf_lim
  --> t : ℕ → ℕ → ℝ;  b : BL t (√2)⁻¹;  j : ∀ (N j : ℕ), Jf (aa N) j = bn j * rt (aa N ^ 2) ^ j * t N j
  have r (c d) := (Rate.lin (T.k c)).mul (.lin (T.k d))
  --> r : ∀ (c d : ι), Rate (fun N => (1 - aa N * T.k c) * (1 - aa N * T.k d)) (T.k c + T.k d)
  obtain ⟨ρ, p1, p2⟩ : ∃ ρ : ℕ → ℝ, Tendsto ρ atTop (𝓝 1) ∧ ∀ s, bn (s + 1) = ρ s * bn s := ⟨_, bn_ratio 1, fun s => (div_mul_cancel₀ _ (bn_pos s).ne').symm⟩
  replace b (c) := (b.succ.mul (.snd p1)).mul (.fst (rate_rt.mul (.lin (T.k c))).lim)
  --> b : ∀ (c : ι), BL (fun N s => t N (s + 1) * ρ s * (rt (aa N ^ 2) * (1 - aa N * T.k c))) ((√2)⁻¹ * 1 * 1)
  have s1 := fm_lim (T := T) (Pg_lim h) (fun N s => ee N * ((2 * s + 1) * bn s) * Jf (aa N) (s + 1) ^ 2) (fun k => (√(2 + k))⁻¹ / π) 1 1 o o
    fun c d _ => (((rate_rt.mul rate_rt).mul (r c d)).one (by positivity [h.w.k c, h.w.k d]) (((b c).mul (b d)).mul (.snd bn_lim))).congr
      (fun N s => by simp only [j, mul_pow, p2, pow_succ _ s, add_zero]; ring) (by norm_num [← mul_inv]; /-> e : Err L T d✝ o δ;  c d : ι;  x✝ : o c ≠ 0  ⊢ (√(2 + (T.k c + T.k d)))⁻¹ * (1 / 2 * (2 / π)) = (√(2 + (T.k c + T.k d)))⁻¹ / π -/ ring)
  --> s1 : SumLim (fun N s => ee N * ((2 * ↑s + 1) * bn s) * Jf (aa N) (s + 1) ^ 2 * (lam T (ee N) ^ (s + 1) * o) ⬝ᵥ Pg T (aa N) *ᵥ (lam T (ee N) ^ (s + 1) * o)) (fm T (Pg T 0) (fun k => (√(2 + k))⁻¹ / π) o o)
  have s2 := fm_lim (T := T) ((Pg_lim h).mul_const T.B) (fun N s => aa N * ((2 * s + 1) * bn s) * Jf (aa N) (s + 1)) (fun k => √2 / π / (1 + k)) 1 0 o o'
    fun c d _ => ((rate_rt.mul (r c d)).two (by positivity [h.w.k c, h.w.k d]) ((b c).mul (.snd bn_lim))).congr
      (fun N s => by simp only [j, mul_pow, p2, pow_succ _ s, add_zero]; ring) (by rw [← sqrt_div_self]; /-> e : Err L T d✝ o δ;  c d : ι;  x✝ : o c ≠ 0  ⊢ (1 + (T.k c + T.k d))⁻¹ * (√2 / 2 * 1 * 1 * (π / 2)⁻¹) = √2 / π / (1 + (T.k c + T.k d)) -/ ring)
  --> s2 : SumLim (fun N s => aa N * ((2 * ↑s + 1) * bn s) * Jf (aa N) (s + 1) * (lam T (ee N) ^ (s + 1) * o) ⬝ᵥ (Pg T (aa N) * T.B) *ᵥ (lam T (ee N) ^ (s + 0) * o')) (fm T (Pg T 0 * T.B) (fun k => √2 / π / (1 + k)) o o')
  have s3 := fm_lim (T := T) (((sw T.B T.B).continuous_of_finiteDimensional.tendsto _).comp (Pg_lim h))
    (fun N s => aa N * ee N * ((2 * s + 1) * bn s)) (fun k => (k * √k)⁻¹) 0 0 o' o'
    fun c d e => ((r c d).three (by linarith [h.w.k1 c (by grind), h.w.k d])).congr (fun N s => by rw [mul_pow]; ring) rfl
  --> s3 : SumLim (fun N s => aa N * ee N * ((2 * ↑s + 1) * bn s) * (lam T (ee N) ^ (s + 0) * o') ⬝ᵥ (⇑(sw T.B T.B) ∘ fun N => Pg T (aa N)) N *ᵥ (lam T (ee N) ^ (s + 0) * o')) (fm T ((sw T.B T.B) (Pg T 0)) (fun k => (k * √k)⁻¹) o' o')
  filter_upwards [e, ev_norm (L := L) h, k.le h, Jp_le hL, rr_sum, eventually_all.2 fun c => aa_small (T.k c) one_pos,
    ((s1.add (s2.mul (tendsto_const_nhds (x := -2)))).add s3).le (y := Dv T o o' + 1e-48) (by rw [Dv]; /-> ⊢ fm T (Pg T 0) (fun k => (√(2 + k))⁻¹ / π) o o + -2 * fm T (Pg T 0 * T.B) (fun k => √2 / π / (1 + k)) o o' + fm T ((sw T.B T.B) (Pg T 0)) (fun k => (k * √k)⁻¹) o' o' < fm T (Pg T 0) (fun k => (√(2 + k))⁻¹ / π) o o - 2 * fm T (Pg T 0 * T.B) (fun k => √2 / π / (1 + k)) o o' + fm T ((sw T.B T.B) (Pg T 0)) (fun k => (k * √k)⁻¹) o' o' + 1e-48 -/ linarith)]
    with N ⟨g, g1, g2⟩ f k ⟨⟨r0, r1⟩, j⟩ r a q
  --> N : ℕ;  g : ℕ → ℝ
  --> g1 : ∀ (s m : ℕ), m < nn L N → ∀ (x : ZMod (nn L N)), ‖Es (Jp (aa N) (nn L N)) d (s + 1) m x - (Fa T (ee N) m x) (lam T (ee N) ^ s * o)‖ ^ 2 ≤ g s
  --> g2 : ∀ (S : ℕ), ∑ s ∈ range S, ee N * bn s * g s ≤ δ
  --> f : ∀ m < nn L N, ∀ (x : ZMod (nn L N)) (v : ι → ℝ), ‖(Fa T (ee N) m x) v‖ ^ 2 ≤ v ⬝ᵥ Pg T (aa N) *ᵥ v
  --> k : ∀ (t : ℝ) (u : ι → ℝ), (∀ (c : ι), |u c| ≤ t) → (u * o) ⬝ᵥ Pg T (aa N) *ᵥ (u * o) ≤ t ^ 2 * 1e12
  --> r0 : 0 < rr N;  r1 : rr N < 1
  --> j : ∀ (j : ℕ), |Jp (aa N) (nn L N) j| ≤ bn j * rr N ^ j ∧ |Jp (aa N) (nn L N) j - Jf (aa N) j| ≤ 1e-30 * (bn j * rr N ^ j)
  --> r : 0 < rr N → ∀ (S : ℕ), ∑ s ∈ range S, ee N * (bn s * rr N ^ s) * 1 ≤ 1.5
  --> a : ∀ (i : ι), aa N * T.k i ≤ 1
  --> ⊢ ∃ g, (∀ (s m : ℕ), m < nn L N → ∀ (x : ZMod (nn L N)), ‖Es (Jp (aa N) (nn L N)) (d + 1) (s + 1) m x - (Fa T (ee N) m x) (lam T (ee N) ^ s * o')‖ ^ 2 ≤ g s) ∧ ∀ (S : ℕ), ∑ s ∈ range S, ee N * bn s * g s ≤ 3 * (δ + Dv T o o' + 1e-47)
  clear s1 s2 s3 b p2
  have e0 := ee_pos N
  --> e0 : 0 < ee N
  have n0 := NeZero.pos (nn L N)
  --> n0 : 0 < nn L N
  have g0 (s) := (sq_nonneg _).trans (g1 s 0 n0 0)
  --> g0 : ∀ (s : ℕ), 0 ≤ g s
  have q0 (v) := (sq_nonneg _).trans (f 0 n0 0 v)
  --> q0 : ∀ (v : ι → ℝ), 0 ≤ v ⬝ᵥ Pg T (aa N) *ᵥ v
  generalize Jp (aa N) (nn L N) = J at *
  --> J : ℕ → ℝ;  g1 : ∀ (s m : ℕ), m < nn L N → ∀ (x : ZMod (nn L N)), ‖Es J d (s + 1) m x - …‖ ^ 2 ≤ g s
  --> j : ∀ (j : ℕ), |J j| ≤ bn j * rr N ^ j ∧ |J j - Jf (aa N) j| ≤ 1e-30 * (bn j * rr N ^ j)
  --> ⊢ ∃ g, (∀ (s m : ℕ), m < nn L N → ∀ (x : ZMod (nn L N)), ‖Es J (d + 1) (s + 1) m x - …‖ ^ 2 ≤ g s) ∧ …
  obtain ⟨v, hv⟩ : ∃ v : ℕ → ι → ℝ, ∀ s, v s = Jf (aa N) (s + 1) • (lam T (ee N) ^ (s + 1) * o) - ee N • T.B *ᵥ (lam T (ee N) ^ s * o') := ⟨_, fun _ => rfl⟩
  obtain ⟨u, hu⟩ : ∃ u : ℕ → ℝ, ∀ s, u s = 3 * (bn (s + 1) ^ 2 * (g (s + 1) + 1e-48 * rr N ^ s) + v s ⬝ᵥ Pg T (aa N) *ᵥ v s) := ⟨_, fun _ => rfl⟩
  have u0 (s) : 0 ≤ u s := by rw [hu]; /-> ⊢ 0 ≤ 3 * (bn (s + 1) ^ 2 * (g (s + 1) + 1e-48 * rr N ^ s) + v s ⬝ᵥ Pg T (aa N) *ᵥ v s) -/ positivity [g0 (s + 1), q0 (v s)]
  refine ⟨fun s => ∑ t ∈ Ico s (s + nn L N), u t, fun s m l x => le_trans (b := ∑ t ∈ Ico s (s + m), u t) ?_ (sum_le_sum_of_subset_of_nonneg (by gcongr) (by simp [u0])), fun S => ?_⟩
  --> s m : ℕ;  l : m < nn L N;  x : ZMod (nn L N)
  --> ⊢ ‖Es J (d + 1) (s + 1) m x - (Fa T (ee N) m x) (lam T (ee N) ^ s * o')‖ ^ 2 ≤ ∑ t ∈ Ico s (s + m), u t
  · induction m generalizing s x with
    --> l : 0 < nn L N
    --> ⊢ ‖Es J (d + 1) (s + 1) 0 x - (Fa T (ee N) 0 x) (lam T (ee N) ^ s * o')‖ ^ 2 ≤ ∑ t ∈ Ico s (s + 0), u t
    | zero => simp [Es, z]
    | succ m i =>
      --> i : ∀ (s : ℕ), m < nn L N → ∀ (x : ZMod (nn L N)), ‖Es J (d + 1) (s + 1) m x - (Fa T (ee N) m x) (lam T (ee N) ^ s * o')‖ ^ 2 ≤ ∑ t ∈ Ico s (s + m), u t
      --> l : m + 1 < nn L N
      --> ⊢ ‖Es J (d + 1) (s + 1) (m + 1) x - (Fa T (ee N) (m + 1) x) (lam T (ee N) ^ s * o')‖ ^ 2 ≤ ∑ t ∈ Ico s (s + (m + 1)), u t
      replace l : m < nn L N := by omega
      grw [Es, Fa_succ, add_sub_add_comm, ← mul_sub, norm_qq (by simp [der_Es, der_Fa, l]) (by simp [der_Es, der_Fa, l]), ← mul_assoc, ← pow_succ',
        i _ l, sum_eq_sum_Ico_succ_bot (a := s) (by simp), add_comm (u s), add_right_comm s, ← add_assoc s, add_le_add_iff_left]
      --> ⊢ ‖J (s + 1) • Es J d (s + 1 + 1) m (x - 1) - (Fa T (ee N) m (x - 1)) (ee N • T.B *ᵥ (lam T (ee N) ^ s * o'))‖ ^ 2 ≤ u s
      have b := bn_pos (s + 1)
      --> b : 0 < bn (s + 1)
      have this (x y z : P (ZMod (nn L N))) : ‖x + y + z‖ ^ 2 ≤ 3 * (‖x‖ ^ 2 + ‖y‖ ^ 2 + ‖z‖ ^ 2) := by
        grw [norm_add₃_le]; /-> ⊢ (‖x‖ + ‖y‖ + ‖z‖) ^ 2 ≤ 3 * (‖x‖ ^ 2 + ‖y‖ ^ 2 + ‖z‖ ^ 2) -/ linarith only [sq_nonneg (‖x‖ - ‖y‖), sq_nonneg (‖x‖ - ‖z‖), sq_nonneg (‖y‖ - ‖z‖)]
      refine le_trans (congrArg (‖·‖ ^ 2) (by simp only [hv, map_sub, map_smul]; module)).le ((this
        (J (s + 1) • (Es J d (s + 1 + 1) m (x - 1) - Fa T (ee N) m (x - 1) (lam T (ee N) ^ (s + 1) * o)))
        ((J (s + 1) - Jf (aa N) (s + 1)) • Fa T (ee N) m (x - 1) (lam T (ee N) ^ (s + 1) * o)) (Fa T (ee N) m (x - 1) (v s))).trans ?_)
      --> ⊢ 3 * (‖J (s + 1) • (Es J d (s + 1 + 1) m (x - 1) - (Fa T (ee N) m (x - 1)) (lam T (ee N) ^ (s + 1) * o))‖ ^ 2 + ‖(J (s + 1) - Jf (aa N) (s + 1)) • (Fa T (ee N) m (x - 1)) (lam T (ee N) ^ (s + 1) * o)‖ ^ 2 + ‖(Fa T (ee N) m (x - 1)) (v s)‖ ^ 2) ≤ u s
      simp only [norm_smul, mul_pow, norm_eq_abs]
      --> ⊢ 3 * (|J (s + 1)| ^ 2 * ‖Es J d (s + 1 + 1) m (x - 1) - …‖ ^ 2 + |J (s + 1) - Jf (aa N) (s + 1)| ^ 2 * ‖…‖ ^ 2 + ‖(Fa T (ee N) m (x - 1)) (v s)‖ ^ 2) ≤ u s
      grw [(j _).1, (j _).2, g1 _ _ l, f _ l, f _ l, k 1 (_ ^ _) fun c => ?_, hu]
      --> ⊢ 3 * ((bn (s + 1) * rr N ^ (s + 1)) ^ 2 * g (s + 1) + (1e-30 * (bn (s + 1) * rr N ^ (s + 1))) ^ 2 * (1 ^ 2 * 1e12) + v s ⬝ᵥ Pg T (aa N) *ᵥ v s) ≤ 3 * (bn (s + 1) ^ 2 * (g (s + 1) + 1e-48 * rr N ^ s) + v s ⬝ᵥ Pg T (aa N) *ᵥ v s)
      · have := g0 (s + 1)
        --> this : 0 ≤ g (s + 1)
        have p : (rr N ^ (s + 1)) ^ 2 ≤ rr N ^ s := by rw [← pow_mul]; /-> ⊢ rr N ^ ((s + 1) * 2) ≤ rr N ^ s -/ exact pow_le_pow_of_le_one r0.le r1.le (by omega)
        simp only [mul_pow]; grw [p]; nth_grw 1 [r1]; rw [one_pow]; /-> ⊢ 3 * (bn (s + 1) ^ 2 * 1 * g (s + 1) + 1e-30 ^ 2 * (bn (s + 1) ^ 2 * rr N ^ s) * (1 ^ 2 * 1e12) + v s ⬝ᵥ Pg T (aa N) *ᵥ v s) ≤ … -/ linarith only
      --> c : ι  ⊢ |(lam T (ee N) ^ (s + 1)) c| ≤ 1
      rw [Pi.pow_apply, abs_pow, lam, ee_sq]
      --> ⊢ |1 - aa N * T.k c| ^ (s + 1) ≤ 1
      exact pow_le_one₀ (abs_nonneg _) (abs_le.2 (by constructor <;> nlinarith only [a c, h.w.k c, aa_pos N]))
  --> S : ℕ
  --> ⊢ ∑ s ∈ range S, ee N * bn s * (fun s => ∑ t ∈ Ico s (s + nn L N), u t) s ≤ 3 * (δ + Dv T o o' + 1e-47)
  have w (t : ℕ) : ∑ s ∈ range (t + 1), bn s = (2 * t + 1) * bn t := by induction t <;> rw [sum_range_succ] <;> simp [bn, *]; /-> t : ℕ → ℕ → ℝ;  a✝ : ∑ s ∈ range (n✝ + 1), bn s = (2 * ↑n✝ + 1) * bn n✝  ⊢ (2 * ↑n✝ + 1) * bn n✝ + bn n✝ * (2 * ↑n✝ + 1) / (2 * ↑n✝ + 2) = (2 * (↑n✝ + 1) + 1) * (bn n✝ * (2 * ↑n✝ + 1) / (2 * ↑n✝ + 2)) -/ field
  trans ∑ s ∈ Ico 0 (S + nn L N), ∑ t ∈ Ico s (S + nn L N), ee N * bn s * u t
  --> ⊢ … ≤ ∑ s ∈ Ico 0 (S + nn L N), ∑ t ∈ Ico s (S + nn L N), ee N * bn s * u t
  · simp only [← mul_sum, ← range_eq_Ico]
    --> ⊢ ∑ x ∈ range S, ee N * bn x * ∑ t ∈ Ico x (x + nn L N), u t ≤ ∑ x ∈ range (S + nn L N), ee N * bn x * ∑ t ∈ Ico x (S + nn L N), u t
    refine (sum_le_sum fun s e => ?_).trans (sum_le_sum_of_subset_of_nonneg (by simp) fun s _ _ =>
      mul_nonneg (mul_pos e0 (bn_pos s)).le (sum_nonneg fun _ _ => u0 _))
    --> s : ℕ;  e : s ∈ range S
    --> ⊢ ee N * bn s * ∑ t ∈ Ico s (s + nn L N), u t ≤ ee N * bn s * ∑ t ∈ Ico s (S + nn L N), u t
    have := bn_pos s; have := (mem_range.1 e).le; gcongr; /-> this✝ : 0 < bn s;  this : s ≤ S  ⊢ ∀ i ∈ Ico s (S + nn L N), i ∉ Ico s (s + nn L N) → 0 ≤ u i -/ simp [u0]
  --> ⊢ ∑ s ∈ Ico 0 (S + nn L N), ∑ t ∈ Ico s (S + nn L N), ee N * bn s * u t ≤ 3 * (δ + Dv T o o' + 1e-47)
  rw [sum_Ico_Ico_comm]; simp only [← sum_mul, ← mul_sum, ← range_eq_Ico, w]
  --> ⊢ ∑ x ∈ range (S + nn L N), ee N * ((2 * ↑x + 1) * bn x) * u x ≤ 3 * (δ + Dv T o o' + 1e-47)
  generalize S + nn L N = S
  --> ⊢ ∑ x ∈ range S, ee N * ((2 * ↑x + 1) * bn x) * u x ≤ 3 * (δ + Dv T o o' + 1e-47)
  suffices ∀ p : ℕ → ℝ, ((∀ s, 0 ≤ p s) → ∀ S, ∑ s ∈ range S, p s ≤ Dv T o o' + 1e-48) →
      (∀ s, p s = ee N * ((2 * s + 1) * bn s) * v s ⬝ᵥ Pg T (aa N) *ᵥ v s) → _ from this _ q fun s => by
    --> this : ∀ (p : ℕ → ℝ), ((∀ (s : ℕ), 0 ≤ p s) → ∀ (S : ℕ), ∑ s ∈ range S, p s ≤ Dv T o o' + 1e-48) → (∀ (s : ℕ), p s = ee N * ((2 * ↑s + 1) * bn s) * v s ⬝ᵥ Pg T (aa N) *ᵥ v s) → ∑ x ∈ range S, ee N * ((2 * ↑x + 1) * bn x) * u x ≤ 3 * (δ + Dv T o o' + 1e-47)
    --> s : ℕ  ⊢ (long)
    have := dotProduct_transpose_mulVec (Pg T (aa N)) (T.B *ᵥ (lam T (ee N) ^ s * o')) (lam T (ee N) ^ (s + 1) * o)
    --> this : T.B *ᵥ (lam T (ee N) ^ s * o') ⬝ᵥ (Pg T (aa N))ᵀ *ᵥ (lam T (ee N) ^ (s + 1) * o) = (lam T (ee N) ^ (s + 1) * o) ⬝ᵥ Pg T (aa N) *ᵥ T.B *ᵥ (lam T (ee N) ^ s * o')
    --> ⊢ (long)
    rw [Pg_symm] at this
    --> this : T.B *ᵥ (lam T (ee N) ^ s * o') ⬝ᵥ Pg T (aa N) *ᵥ (lam T (ee N) ^ (s + 1) * o) = …  ⊢ (long)
    simp only [hv, Function.comp, dot_sw, ← mulVec_mulVec, mulVec_sub, mulVec_smul, dotProduct_sub, sub_dotProduct, dotProduct_smul, smul_dotProduct, this, smul_eq_mul, add_zero]
    rw [← ee_sq]; ring
  --> ⊢ ∀ (p : ℕ → ℝ), ((∀ (s : ℕ), 0 ≤ p s) → ∀ (S : ℕ), ∑ s ∈ range S, p s ≤ Dv T o o' + 1e-48) → (∀ (s : ℕ), p s = ee N * ((2 * ↑s + 1) * bn s) * v s ⬝ᵥ Pg T (aa N) *ᵥ v s) → …
  intro p q e
  --> p : ℕ → ℝ;  q : (∀ (s : ℕ), 0 ≤ p s) → ∀ (S : ℕ), ∑ s ∈ range S, p s ≤ Dv T o o' + 1e-48
  --> e : ∀ (s : ℕ), p s = ee N * ((2 * ↑s + 1) * bn s) * v s ⬝ᵥ Pg T (aa N) *ᵥ v s
  specialize q (fun s => by rw [e]; positivity [bn_pos s, q0 (v s)]) S
  --> q : ∑ s ∈ range S, p s ≤ Dv T o o' + 1e-48
  specialize g2 (S + 1)
  --> g2 : ∑ s ∈ range (S + 1), ee N * bn s * g s ≤ δ
  grw [sum_range_succ', bn, ← g0 0] at g2
  --> g2 : ∑ k ∈ range S, ee N * bn (k + 1) * g (k + 1) + ee N * 1 * 0 ≤ δ
  trans 3 * (∑ s ∈ range S, ee N * bn (s + 1) * g (s + 1) + 1e-48 * ∑ s ∈ range S, ee N * (bn s * rr N ^ s) * 1 + ∑ s ∈ range S, p s)
  swap; /-> ⊢ 3 * (∑ s ∈ range S, ee N * bn (s + 1) * g (s + 1) + 1e-48 * ∑ s ∈ range S, ee N * (bn s * rr N ^ s) * 1 + ∑ s ∈ range S, p s) ≤ 3 * (δ + Dv T o o' + 1e-47) -/ linarith only [g2, q, r r0 S]
  --> ⊢ … ≤ 3 * (∑ s ∈ range S, ee N * bn (s + 1) * g (s + 1) + 1e-48 * ∑ s ∈ range S, ee N * (bn s * rr N ^ s) * 1 + ∑ s ∈ range S, p s)
  simp only [mul_sum, ← sum_add_distrib, hu, e]; gcongr 1 with s
  --> s : ℕ;  a✝ : s ∈ range S
  --> ⊢ ee N * ((2 * ↑s + 1) * bn s) * (3 * (bn (s + 1) ^ 2 * (g (s + 1) + 1e-48 * rr N ^ s) + v s ⬝ᵥ Pg T (aa N) *ᵥ v s)) ≤ 3 * (ee N * bn (s + 1) * g (s + 1) + 1e-48 * (ee N * (bn s * rr N ^ s) * 1) + ee N * ((2 * ↑s + 1) * bn s) * v s ⬝ᵥ Pg T (aa N) *ᵥ v s)
  have := g0 (s + 1); have := bn_pos s; have := bn_pos (s + 1)
  --> this✝¹ : 0 ≤ g (s + 1);  this✝ : 0 < bn s;  this : 0 < bn (s + 1)
  have a : (2 * s + 1) * bn s * bn (s + 1) ≤ 1 := by grw [bn_anti s.le_succ]; /-> ⊢ (2 * ↑s + 1) * bn s * bn s ≤ 1 -/ linarith only [bn_sq s]
  linear_combination 3 * ee N * (bn (s + 1) * (g (s + 1) + 1e-48 * rr N ^ s) * a + 1e-48 * rr N ^ s * bn_anti (Nat.le_add_right s 1))

def outv (T : Aut ι) (o : ι → ℝ) (c : ι) : ℝ := 6 / √(2 * (1 + T.k c)) * o c

theorem Err.last (e : Err L T d o δ) (k : Kv T o) : ∀ᶠ N in atTop, ∀ x : ZMod (nn L N), ‖∑ s ∈ range (nn L N), (6 * ee N * Jp (aa N) (nn L N) s) •
    Es (Jp (aa N) (nn L N)) d (s + 1) (nn L N - 1) x - Fa T (ee N) (nn L N - 1) x (outv T o)‖ ≤ √(54 * δ) + 1e-23 := by
  obtain ⟨t, b, j, -⟩ := Jf_lim
  --> t : ℕ → ℕ → ℝ;  b : BL t (√2)⁻¹;  j : ∀ (N j : ℕ), Jf (aa N) j = bn j * rt (aa N ^ 2) ^ j * t N j
  choose y y1 y2 using fun c => ((rate_rt.mul (.lin (T.k c))).one (by positivity [h.w.k c]) b).congr
    (u := fun N s => ee N * Jf (aa N) s * lam T (ee N) c ^ s) (fun N s => by rw [j, lam, ee_sq, mul_pow]; ring) rfl
  --> y : ι → ℕ → ℝ;  y1 : ∀ (c : ι), Tendsto (y c) atTop (𝓝 ((√(1 + T.k c))⁻¹ * (√2)⁻¹))
  --> y2 : ∀ (c : ι), ∀ᶠ (N : ℕ) in atTop, HasSum ((fun N s => ee N * Jf (aa N) s * lam T (ee N) c ^ s) N) (y c N)
  filter_upwards [e, ev_norm (L := L) h, k.le h, Jp_le hL, rr_sum, eventually_all.2 fun c => (aa_small (T.k c) one_pos).and
    ((y2 c).and (Metric.tendsto_nhds.1 (y1 c) 1e-31 (by norm_num)))] with N ⟨g, g1, g2⟩ f k ⟨⟨r0, r1⟩, j⟩ r a x
  --> N : ℕ;  g : ℕ → ℝ
  --> g1 : ∀ (s m : ℕ), m < nn L N → ∀ (x : ZMod (nn L N)), ‖Es (Jp (aa N) (nn L N)) d (s + 1) m x - (Fa T (ee N) m x) (lam T (ee N) ^ s * o)‖ ^ 2 ≤ g s
  --> g2 : ∀ (S : ℕ), ∑ s ∈ range S, ee N * bn s * g s ≤ δ
  --> f : ∀ m < nn L N, ∀ (x : ZMod (nn L N)) (v : ι → ℝ), ‖(Fa T (ee N) m x) v‖ ^ 2 ≤ v ⬝ᵥ Pg T (aa N) *ᵥ v
  --> k : ∀ (t : ℝ) (u : ι → ℝ), (∀ (c : ι), |u c| ≤ t) → (u * o) ⬝ᵥ Pg T (aa N) *ᵥ (u * o) ≤ t ^ 2 * 1e12
  --> r0 : 0 < rr N;  r1 : rr N < 1
  --> j : ∀ (j : ℕ), |Jp (aa N) (nn L N) j| ≤ bn j * rr N ^ j ∧ |Jp (aa N) (nn L N) j - Jf (aa N) j| ≤ 1e-30 * (bn j * rr N ^ j)
  --> r : 0 < rr N → ∀ (S : ℕ), ∑ s ∈ range S, ee N * (bn s * rr N ^ s) * 1 ≤ 1.5
  --> a : ∀ (i : ι), aa N * T.k i ≤ 1 ∧ HasSum (fun s => ee N * Jf (aa N) s * lam T (ee N) i ^ s) (y i N) ∧ dist (y i N) ((√(1 + T.k i))⁻¹ * (√2)⁻¹) < 1e-31
  --> x : ZMod (nn L N)
  have e0 := ee_pos N
  --> e0 : 0 < ee N
  have g0 (s) := (sq_nonneg _).trans (g1 s _ pred_lt 0)
  --> g0 : ∀ (s : ℕ), 0 ≤ g s
  grw [norm_sub_le_norm_sub_add_norm_sub _ (Fa T (ee N) (nn L N - 1) x (∑ s ∈ range (nn L N), (6 * ee N * Jp (aa N) (nn L N) s) • (lam T (ee N) ^ s * o)))]
  --> ⊢ ‖… - (Fa T (ee N) (nn L N - 1) x) (∑ s ∈ range (nn L N), (6 * ee N * Jp (aa N) (nn L N) s) • (lam T (ee N) ^ s * o))‖ + ‖(Fa T (ee N) (nn L N - 1) x) (∑ s ∈ range (nn L N), (6 * ee N * Jp (aa N) (nn L N) s) • (lam T (ee N) ^ s * o)) - …‖ ≤ √(54 * δ) + 1e-23
  refine add_le_add ?_ (le_of_sq_le_sq ?_ (by norm_num))
  --> ⊢ … ≤ √(54 * δ)
  · simp only [map_sum, map_smul, ← sum_sub_distrib, ← smul_sub]
    --> ⊢ ‖∑ x_1 ∈ range (nn L N), (6 * ee N * Jp (aa N) (nn L N) x_1) • (Es (Jp (aa N) (nn L N)) d (x_1 + 1) (nn L N - 1) x - (Fa T (ee N) (nn L N - 1) x) (lam T (ee N) ^ x_1 * o))‖ ≤ √(54 * δ)
    refine (norm_sum_le ..).trans (le_sqrt_of_sq_le ?_)
    --> ⊢ (∑ i ∈ range (nn L N), ‖(6 * ee N * Jp (aa N) (nn L N) i) • (Es (Jp (aa N) (nn L N)) d (i + 1) (nn L N - 1) x - (Fa T (ee N) (nn L N - 1) x) (lam T (ee N) ^ i * o))‖) ^ 2 ≤ 54 * δ
    have : 0 ≤ δ := g2 0
    grw [show (54 : ℝ) = 36 * 1.5 by norm_num, ← r r0 (nn L N), ← g2 (nn L N), mul_sum _ _ 36]
    swap; /-> ⊢ 0 ≤ 36 * ∑ s ∈ range (nn L N), ee N * (bn s * rr N ^ s) * 1 -/ exact mul_nonneg (by simp) (sum_nonneg fun s _ => by positivity [bn_pos s])
    --> ⊢ … ≤ (∑ i ∈ range (nn L N), 36 * (ee N * (bn i * rr N ^ i) * 1)) * ∑ s ∈ range (nn L N), ee N * bn s * g s
    refine sum_sq_le_sum_mul_sum_of_sq_le_mul _ ?_ ?_ ?_ <;> intro s _ <;> have := bn_pos s <;> have := g0 s <;> try positivity
    --> s : ℕ;  a✝ : s ∈ range (nn L N);  this✝ : 0 < bn s;  this : 0 ≤ g s
    --> ⊢ ‖(6 * ee N * Jp (aa N) (nn L N) s) • (Es (Jp (aa N) (nn L N)) d (s + 1) (nn L N - 1) x - (Fa T (ee N) (nn L N - 1) x) (lam T (ee N) ^ s * o))‖ ^ 2 ≤ 36 * (ee N * (bn s * rr N ^ s) * 1) * (ee N * bn s * g s)
    grw [norm_smul, mul_pow, g1 _ _ pred_lt, norm_mul, norm_eq_abs (Jp ..), (j _).1]
    --> ⊢ (‖6 * ee N‖ * (bn s * rr N ^ s)) ^ 2 * g s ≤ 36 * (ee N * (bn s * rr N ^ s) * 1) * (ee N * bn s * g s)
    simp [mul_pow]; field_simp; grw [r1]; /-> ⊢ 6 ^ 2 * 1 ^ s * g s ≤ g s * 36 -/ norm_num [mul_comm]
  --> ⊢ … ^ 2 ≤ 1e-23 ^ 2
  grw [← map_sub, f _ pred_lt]
  --> ⊢ (∑ s ∈ range (nn L N), … - outv T o) ⬝ᵥ Pg T (aa N) *ᵥ (∑ s ∈ range (nn L N), (6 * ee N * Jp (aa N) (nn L N) s) • (lam T (ee N) ^ s * o) - outv T o) ≤ 1e-23 ^ 2
  refine le_trans (le_of_eq ?_) ((k 1e-29 (fun c => 6 * (∑ s ∈ range (nn L N), ee N * Jp (aa N) (nn L N) s * lam T (ee N) c ^ s - (√(1 + T.k c))⁻¹ * (√2)⁻¹)) fun c => ?_).trans (by norm_num))
  --> ⊢ … = ((fun c => 6 * (∑ s ∈ range (nn L N), ee N * Jp (aa N) (nn L N) s * lam T (ee N) c ^ s - (√(1 + T.k c))⁻¹ * (√2)⁻¹)) * o) ⬝ᵥ Pg T (aa N) *ᵥ ((fun c => 6 * (∑ s ∈ range (nn L N), ee N * Jp (aa N) (nn L N) s * lam T (ee N) c ^ s - (√(1 + T.k c))⁻¹ * (√2)⁻¹)) * o)
  · refine congrArg (fun v => v ⬝ᵥ Pg T (aa N) *ᵥ v) ?_
    --> ⊢ … - outv T o = … * o
    ext c; simp [outv, mul_sub, sub_mul, mul_sum, sum_mul, mul_assoc]; /-> c : ι  ⊢ 6 / (√2 * √(1 + T.k c)) * o c = 6 * ((√(1 + T.k c))⁻¹ * ((√2)⁻¹ * o c)) -/ ring
  --> c : ι
  --> ⊢ |6 * (∑ s ∈ range (nn L N), ee N * Jp (aa N) (nn L N) s * lam T (ee N) c ^ s - (√(1 + T.k c))⁻¹ * (√2)⁻¹)| ≤ 1e-29
  obtain ⟨a, b, d⟩ := a c
  --> e : Err L T d✝ o δ
  --> g1 : ∀ (s m : ℕ), m < nn L N → ∀ (x : ZMod (nn L N)), ‖Es (Jp (aa N) (nn L N)) d✝ (s + 1) m x - …‖ ^ 2 ≤ g s
  --> a : aa N * T.k c ≤ 1;  b : HasSum (fun s => ee N * Jf (aa N) s * lam T (ee N) c ^ s) (y c N)
  --> d : dist (y c N) ((√(1 + T.k c))⁻¹ * (√2)⁻¹) < 1e-31
  have p (s) : 0 ≤ ee N * (bn s * rr N ^ s) * 1 := by positivity [bn_pos s]
  grw [abs_mul, abs_sub_le _ (y c N), ← dist_eq (y c N), d, ← norm_eq_abs (_ - _), ((hasSum_range _ _).sub b).norm_le_of_bounded
    ((summable_of_sum_range_le p (r r0)).hasSum.mul_left 1e-30) fun s => ?_, tsum_le_of_sum_range_le p (r r0)]
  --> ⊢ |6| * (1e-30 * 1.5 + 1e-31) ≤ 1e-29
  · norm_num
  --> s : ℕ
  --> ⊢ ‖(if s < nn L N then … else 0) - ee N * Jf (aa N) s * lam T (ee N) c ^ s‖ ≤ 1e-30 * (ee N * (bn s * rr N ^ s) * 1)
  grw [ite_eq_left_iff.2 (by simp +contextual [Jp, -not_lt]), ← sub_mul, ← mul_sub, norm_eq_abs, abs_mul, abs_mul, (j _).2, abs_pow, abs_of_pos e0]
  --> ⊢ ee N * (1e-30 * (bn s * rr N ^ s)) * |lam T (ee N) c| ^ s ≤ 1e-30 * (ee N * (bn s * rr N ^ s) * 1)
  have := bn_pos s
  --> this : 0 < bn s
  grw [lam, ee_sq, abs_le (b := 1).2 (by constructor <;> nlinarith only [a, h.w.k c, aa_pos N] : _ ≤ 1 - aa N * T.k c ∧ _), one_pow]; /-> ⊢ ee N * (1e-30 * (bn s * rr N ^ s)) * 1 ≤ 1e-30 * (ee N * (bn s * rr N ^ s) * 1) -/ linarith

end Phi
end
end

section -- P.Wick


noncomputable section
namespace Phi
set_option maxHeartbeats 300000
set_option autoImplicit false
open Finset Filter Topology Real
open Matrix MvPolynomial RealInnerProductSpace
/-! The interaction as a flux. -/
fins ι
variable {n L : ℕ} [NeZero n] [NeZero L] (J : ℕ → ℝ) (x : ZMod n) {a c K K' : ℝ} {d m : ℕ} {f g : P ι}

def pw (i s m : ℕ) : P (ZMod n) := ∑ j ∈ range m, (J (s + j) • qq (x - ((j : ZMod n) + 1))) ^ i

lemma newton (s m) : let p := (pw J x · s m); Es J 1 s m x = p 1 ∧ 2 * Es J 2 s m x = p 1 ^ 2 - p 2 ∧
    6 * Es J 3 s m x = p 1 ^ 3 - 3 * p 1 * p 2 + 2 * p 3 ∧ 24 * Es J 4 s m x + ((6 * p 1 ^ 2 - 3 * p 2) * p 2 - 8 * p 1 * p 3 + 6 * p 4) = p 1 ^ 4 := by
  induction m generalizing s x with
  --> ⊢ let p := fun x_1 => pw J x x_1 s 0; Es J 1 s 0 x = p 1 ∧ 2 * Es J 2 s 0 x = p 1 ^ 2 - p 2 ∧ 6 * Es J 3 s 0 x = p 1 ^ 3 - 3 * p 1 * p 2 + 2 * p 3 ∧ 24 * Es J 4 s 0 x + … = p 1 ^ 4
  | zero => simp [Es, pw]
  | succ m e =>
    --> e : ∀ (x : ZMod n) (s : ℕ), let p := fun x_1 => pw J x x_1 s m; Es J 1 s m x = p 1 ∧ 2 * Es J 2 s m x = p 1 ^ 2 - p 2 ∧ 6 * Es J 3 s m x = p 1 ^ 3 - 3 * p 1 * p 2 + 2 * p 3 ∧ 24 * Es J 4 s m x + ((6 * p 1 ^ 2 - 3 * p 2) * p 2 - 8 * p 1 * p 3 + 6 * p 4) = p 1 ^ 4
    --> ⊢ let p := fun x_1 => pw J x x_1 s (m + 1); Es J 1 s (m + 1) x = p 1 ∧ 2 * Es J 2 s (m + 1) x = p 1 ^ 2 - p 2 ∧ 6 * Es J 3 s (m + 1) x = p 1 ^ 3 - 3 * p 1 * p 2 + 2 * p 3 ∧ 24 * Es J 4 s (m + 1) x + … = p 1 ^ 4
    have this (i) : pw J x i s (m + 1) = pw J (x - 1) i (s + 1) m + (C (J s) * qq (x - 1)) ^ i := by simp [pw, sum_range_succ', C_mul']; /-> ⊢ ∑ x_1 ∈ range m, (J (s + (x_1 + 1)) • qq (x - (↑x_1 + 1 + 1))) ^ i = ∑ j ∈ range m, (J (s + 1 + j) • qq (x - 1 - (↑j + 1))) ^ i -/ ring_nf
    obtain ⟨a, b, c, d⟩ := e (x - 1) (s + 1)
    --> a : Es J 1 (s + 1) m (x - 1) = (fun x_1 => pw J (x - 1) x_1 (s + 1) m) 1
    --> b : 2 * Es J 2 (s + 1) m (x - 1) = (fun x_1 => pw J (x - 1) x_1 (s + 1) m) 1 ^ 2 - (fun x_1 => pw J (x - 1) x_1 (s + 1) m) 2
    --> c : 6 * Es J 3 (s + 1) m (x - 1) = (fun x_1 => pw J (x - 1) x_1 (s + 1) m) 1 ^ 3 - 3 * (fun x_1 => pw J (x - 1) x_1 (s + 1) m) 1 * (fun x_1 => pw J (x - 1) x_1 (s + 1) m) 2 + 2 * (fun x_1 => pw J (x - 1) x_1 (s + 1) m) 3
    --> d : 24 * Es J 4 (s + 1) m (x - 1) + ((6 * (fun x_1 => pw J (x - 1) x_1 (s + 1) m) 1 ^ 2 - 3 * (fun x_1 => pw J (x - 1) x_1 (s + 1) m) 2) * (fun x_1 => pw J (x - 1) x_1 (s + 1) m) 2 - 8 * (fun x_1 => pw J (x - 1) x_1 (s + 1) m) 1 * (fun x_1 => pw J (x - 1) x_1 (s + 1) m) 3 + 6 * (fun x_1 => pw J (x - 1) x_1 (s + 1) m) 4) = (fun x_1 => pw J (x - 1) x_1 (s + 1) m) 1 ^ 4
    simp only [this, Es, smul_eq_C_mul] at a b c d ⊢
    --> a : Es J 1 (s + 1) m (x - 1) = pw J (x - 1) 1 (s + 1) m
    --> b : 2 * Es J 2 (s + 1) m (x - 1) = pw J (x - 1) 1 (s + 1) m ^ 2 - pw J (x - 1) 2 (s + 1) m
    --> c : 6 * Es J 3 (s + 1) m (x - 1) = pw J (x - 1) 1 (s + 1) m ^ 3 - 3 * pw J (x - 1) 1 (s + 1) m * pw J (x - 1) 2 (s + 1) m + 2 * pw J (x - 1) 3 (s + 1) m
    --> d : 24 * Es J 4 (s + 1) m (x - 1) + ((6 * pw J (x - 1) 1 (s + 1) m ^ 2 - 3 * pw J (x - 1) 2 (s + 1) m) * pw J (x - 1) 2 (s + 1) m - 8 * pw J (x - 1) 1 (s + 1) m * pw J (x - 1) 3 (s + 1) m + 6 * pw J (x - 1) 4 (s + 1) m) = pw J (x - 1) 1 (s + 1) m ^ 4
    --> ⊢ (long)
    exact ⟨by linear_combination a, by linear_combination b + 2 * C (J s) * qq (x - 1) * a,
      by linear_combination c + 3 * C (J s) * qq (x - 1) * b, by linear_combination d + 4 * C (J s) * qq (x - 1) * c⟩

lemma Es_unroll (h : ∀ j, n ≤ j → J j = 0) {s} (e : s + m = n) : Es J (d + 1) s m x =
    ∑ j ∈ range m, qq (x - ((j : ZMod n) + 1)) * J (s + j) • Es J d (s + j + 1) (n - 1) (x - ((j : ZMod n) + 1)) := by
  have k (i d s m) (x : ZMod n) (a : n ≤ s + m) (b : m ≤ i) : Es J d s i x = Es J d s m x := by
    induction i generalizing d s m x with
    --> b : m ≤ 0  ⊢ Es J d s 0 x = Es J d s m x
    | zero => rw [Nat.le_zero.1 b]
    | succ i e =>
      --> e : ∀ (d s m : ℕ) (x : ZMod n), n ≤ s + m → m ≤ i → Es J d s i x = Es J d s m x;  b : m ≤ i + 1
      --> ⊢ Es J d s (i + 1) x = Es J d s m x
      replace e (d x) := e d (s + 1) (m - 1) x (by omega) (by omega)
      --> e : ∀ (d : ℕ) (x : ZMod n), Es J d (s + 1) i x = Es J d (s + 1) (m - 1) x
      cases d; simp [Es]; cases m; simp [Es, e, h s a]; /-> e✝ : s✝ + m = n;  a : n ≤ s + (n✝ + 1);  b : n✝ + 1 ≤ i + 1;  e : ∀ (d : ℕ) (x : ZMod n), Es J d (s + 1) i x = Es J d (s + 1) (n✝ + 1 - 1) x  ⊢ Es J (n✝¹ + 1) s (i + 1) x = Es J (n✝¹ + 1) s (n✝ + 1) x -/ simp [Es, e]
  induction m generalizing s x with
  --> e : s + 0 = n
  --> ⊢ Es J (d + 1) s 0 x = ∑ j ∈ range 0, qq (x - (↑j + 1)) * J (s + j) • Es J d (s + j + 1) (n - 1) (x - (↑j + 1))
  | zero => simp [Es]
  --> i : ∀ (x : ZMod n) {s : ℕ}, s + m = n → Es J (d + 1) s m x = ∑ j ∈ range m, qq (x - (↑j + 1)) * J (s + j) • Es J d (s + j + 1) (n - 1) (x - (↑j + 1))
  --> e : s + (m + 1) = n  ⊢ Es J (d + 1) s (m + 1) x = ∑ j ∈ range (m + 1), …
  | succ m i => rw [Es, i _ (by omega), ← k (n - 1) _ _ m _ (by omega) (by omega), sum_range_succ']; push_cast; /-> ⊢ ∑ j ∈ range m, qq (x - 1 - (↑j + 1)) * J (s + 1 + j) • Es J d (s + 1 + j + 1) (n - 1) (x - 1 - (↑j + 1)) + qq (x - 1) * J s • Es J d (s + 1) (n - 1) (x - 1) = ∑ x_1 ∈ range m, qq (x - (↑x_1 + 1 + 1)) * J (s + (x_1 + 1)) • Es J d (s + (x_1 + 1) + 1) (n - 1) (x - (↑x_1 + 1 + 1)) + qq (x - (0 + 1)) * J (s + 0) • Es J d (s + 0 + 1) (n - 1) (x - (0 + 1)) -/ ring_nf

lemma wk_lin (v) (f : P ι) : wk (lin v * f) = cre v (wk f) := by simp [cre_eq, lin, sum_mul, wk_X]
lemma cre_qq {f} (h : der (Ha x) f = 0) : cre (Ha x) f = qq x * f := by rw [cre_def, h, sub_zero, qq]
lemma Es_wk (d s) (l : m < n) : wk (Es J d s m x) = Es J d s m x ∧ Es J d s m x ∈ Chaos d := by
  have : wk (1 : P (ZMod n)) = 1 ∧ (1 : P (ZMod n)) ∈ Chaos 0 := ⟨Gam_one .., chaos_C 1⟩
  fun_induction Es J d s m x with
  --> l : t✝ < n  ⊢ wk 1 = 1 ∧ 1 ∈ Chaos 0
  | case1 => exact this
  --> l : 0 < n  ⊢ wk 0 = 0 ∧ 0 ∈ Chaos n✝.succ
  | case2 => simp
  | case3 d s m x a b =>
    --> a : m < n → wk (Es J (d + 1) (s + 1) m (x - 1)) = Es J (d + 1) (s + 1) m (x - 1) ∧ Es J (d + 1) (s + 1) m (x - 1) ∈ Chaos (d + 1)
    --> b : m < n → wk (Es J d (s + 1) m (x - 1)) = Es J d (s + 1) m (x - 1) ∧ Es J d (s + 1) m (x - 1) ∈ Chaos d
    --> l : m.succ < n
    --> ⊢ wk (Es J (d + 1) (s + 1) m (x - 1) + qq (x - 1) * J s • Es J d (s + 1) m (x - 1)) = Es J (d + 1) (s + 1) m (x - 1) + qq (x - 1) * J s • Es J d (s + 1) m (x - 1) ∧ Es J (d + 1) (s + 1) m (x - 1) + qq (x - 1) * J s • Es J d (s + 1) m (x - 1) ∈ Chaos d.succ
    replace l : m < n := by omega
    rw [map_add, qq, wk_lin, map_smul, (a l).1, (b l).1, ← qq, ← cre_qq _ (by simp [der_Es, l])]
    --> ⊢ Es J (d + 1) (s + 1) m (x - 1) + (cre (Ha (x - 1))) (J s • Es J d (s + 1) m (x - 1)) = Es J (d + 1) (s + 1) m (x - 1) + (cre (Ha (x - 1))) (J s • Es J d (s + 1) m (x - 1)) ∧ Es J (d + 1) (s + 1) m (x - 1) + (cre (Ha (x - 1))) (J s • Es J d (s + 1) m (x - 1)) ∈ Chaos d.succ
    exact ⟨rfl, add_mem (a l).2 (chaos_cre _ (Submodule.smul_mem _ _ (b l).2))⟩

def Sz (d : ℕ) (K : ℝ) (f : P ι) : Prop := wk f ∈ Chaos d ∧ ‖wk f‖ ≤ K
lemma Sz.mono (h : Sz d K f) (e : f = g) (k : K ≤ K') : Sz d K' g := e ▸ ⟨h.1, h.2.trans k⟩
lemma Sz.add (h : Sz d K f) (e : Sz d K' g) : Sz d (K + K') (f + g) := by rw [Sz, map_add]; /-> ⊢ wk f + wk g ∈ Chaos d ∧ ‖wk f + wk g‖ ≤ K + K' -/ exact ⟨add_mem h.1 e.1, norm_add_le_of_le h.2 e.2⟩
lemma Sz.smul (c : ℝ) (h : Sz d K f) : Sz d (|c| * K) (c • f) := by rw [Sz, map_smul]; /-> ⊢ c • wk f ∈ Chaos d ∧ ‖c • wk f‖ ≤ |c| * K -/ exact ⟨Submodule.smul_mem _ _ h.1, by grw [norm_smul, h.2]; /-> ⊢ ‖c‖ * K ≤ |c| * K -/ rfl⟩
lemma Sz.sum {κ : Type} (s : Finset κ) {K : κ → ℝ} {f : κ → P ι} (h : ∀ i, Sz d (K i) (f i)) : Sz d (∑ i ∈ s, K i) (∑ i ∈ s, f i) := by
  rw [Sz, map_sum]; /-> ⊢ ∑ x ∈ s, wk (f x) ∈ Chaos d ∧ ‖∑ x ∈ s, wk (f x)‖ ≤ ∑ i ∈ s, K i -/ exact ⟨sum_mem fun i _ => (h i).1, norm_sum_le_of_le _ fun i _ => (h i).2⟩
lemma Sz.lin {v} (e : nsq v = c) (h : Sz d K f) (l : d ≤ 3 := by simp) : Sz (d + 1) (2 * √c * K) (lin v * f) := by
  have := (norm_nonneg _).trans h.2
  --> this : 0 ≤ K
  have := e ▸ nsq0 v
  --> this : 0 ≤ c
  rw [Sz, wk_lin]
  --> ⊢ (cre v) (wk f) ∈ Chaos (d + 1) ∧ ‖(cre v) (wk f)‖ ≤ 2 * √c * K
  exact ⟨chaos_cre v h.1, le_of_sq_le_sq (by grw [norm_cre v h.1, ← nsq, e, h.2, l]; simp [mul_pow, this]; linarith) (by positivity)⟩
lemma Sz.one : Sz 0 1 (1 : P ι) := by simpa [Sz, wk] using chaos_C (σ := ι) 1

lemma sum_val {M : Type} [AddCommMonoid M] (f : ℕ → M) : ∑ j ∈ range n, f j = ∑ x : ZMod n, f x.val := by
  cases n; exact (NeZero.ne 0 rfl).elim; /-> ⊢ ∑ j ∈ range (n✝ + 1), f j = ∑ x, f x.val -/ exact sum_range f

lemma lin_Gm : lin (Gm a n x) = pw (Jp a n) (x + 1) 1 0 n := by
  rw [pw, sum_val, ← (Equiv.subLeft x).sum_comp]
  --> ⊢ lin (Gm a n x) = ∑ i, (Jp a n (0 + ((Equiv.subLeft x) i).val) • qq (x + 1 - (↑((Equiv.subLeft x) i).val + 1))) ^ 1
  simp [Jp, ZMod.val_lt, qq, lin, Gm, mul_apply, sum_smul, smul_sum, mul_smul, per]; /-> ⊢ ∑ x_1, ∑ x_2, (∑' (w : ℕ), Jf a ((x - x_2).val + n * w)) • Ha x_2 x_1 • X x_1 = ∑ x_1, ∑ x_2, (∑' (w : ℕ), Jf a ((x - x_1).val + n * w)) • Ha x_1 x_2 • X x_2 -/ exact sum_comm

lemma cR_eq (h : 0 < a) : ∑ j ∈ range n, Jp a n j ^ 2 = cR a n ∧ nsq (Gm a n x) = cR a n := by
  have e (x) : ((per n (Jf a))ᵀ * per n (Jf a)) x x = cR a n := by rw [Jf_gram h, circ_eq _ fun _ => by simp]; /-> ⊢ circulant (fun d => (∑ k, cv (a ^ 2 + lap k) * cs k d) / ↑(Fintype.card (ZMod n))) x x = cR a n -/ simp [cR]
  refine ⟨by simp [← e 0, sum_val, Jp, ZMod.val_lt, mul_apply, per, sq], .trans (congrFun₂ (?_ : Gm a n * (Gm a n)ᵀ = _) x x) (e x)⟩
  --> ⊢ Gm a n * (Gm a n)ᵀ = (per n (Jf a))ᵀ * per n (Jf a)
  simp [Gm, mul_assoc, ← mul_assoc Ha, per, transpose_circulant]; /-> ⊢ ((circulant fun d => ∑' (w : ℕ), Jf a (d.val + n * w)) * circulant fun i => ∑' (w : ℕ), Jf a ((-i).val + n * w)) = (circulant fun i => ∑' (w : ℕ), Jf a ((-i).val + n * w)) * circulant fun d => ∑' (w : ℕ), Jf a (d.val + n * w) -/ exact circulant_mul_comm ..

lemma Vp_wk (h : 0 < a) : Vp a (cR a n) n = ∑ x, wk (lin (Gm a n x) ^ 4) := sum_congr rfl fun x _ => by
  --> ⊢ lin (Gm a n x) ^ 4 - 6 * C (cR a n) * lin (Gm a n x) ^ 2 + 3 * C (cR a n) ^ 2 = wk (lin (Gm a n x) ^ 4)
  simp only [pow_succ', wk_lin]; simp [cre_def, wk, der_lin, ← (cR_eq x h).2, nsq]; ring

lemma wk_four (h : 0 < a) : ∃ U : ℕ → P (ZMod n), (∀ j ∈ range n, Sz 3 (184 * cR a n) (U j)) ∧ wk (lin (Gm a n x) ^ 4) =
    ∑ j ∈ range n, cre (Ha (x - (j : ZMod n))) (Jp a n j ^ 2 • wk (U j) + (24 * Jp a n j) • Es (Jp a n) 3 (j + 1) (n - 1) (x - (j : ZMod n))) := by
  have e := (newton (Jp a n) (x + 1) 0 n).2.2.2
  --> e : 24 * Es (Jp a n) 4 0 n (x + 1) + ((6 * (fun x_1 => pw (Jp a n) (x + 1) x_1 0 n) 1 ^ 2 - 3 * (fun x_1 => pw (Jp a n) (x + 1) x_1 0 n) 2) * (fun x_1 => pw (Jp a n) (x + 1) x_1 0 n) 2 - 8 * (fun x_1 => pw (Jp a n) (x + 1) x_1 0 n) 1 * (fun x_1 => pw (Jp a n) (x + 1) x_1 0 n) 3 + 6 * (fun x_1 => pw (Jp a n) (x + 1) x_1 0 n) 4) = (fun x_1 => pw (Jp a n) (x + 1) x_1 0 n) 1 ^ 4
  obtain ⟨c1, c2⟩ := cR_eq x h
  --> c1 : ∑ j ∈ range n, Jp a n j ^ 2 = cR a n;  c2 : nsq (Gm a n x) = cR a n
  simp only [← lin_Gm, Es_unroll (Jp a n) _ (fun _ h => if_neg h.not_gt) (zero_add n)] at e
  --> e : 24 * ∑ j ∈ range n, qq (x + 1 - (↑j + 1)) * Jp a n (0 + j) • Es (Jp a n) 3 (0 + j + 1) (n - 1) (x + 1 - (↑j + 1)) + ((6 * lin (Gm a n x) ^ 2 - 3 * pw (Jp a n) (x + 1) 2 0 n) * pw (Jp a n) (x + 1) 2 0 n - 8 * lin (Gm a n x) * pw (Jp a n) (x + 1) 3 0 n + 6 * pw (Jp a n) (x + 1) 4 0 n) = lin (Gm a n x) ^ 4
  generalize Jp a n = J, cR a n = c, Gm a n x = v at *
  --> J : ℕ → ℝ;  c : ℝ;  v : ZMod n → ℝ;  c1 : ∑ j ∈ range n, J j ^ 2 = c;  c2 : nsq v = c
  --> e : 24 * ∑ j ∈ range n, qq (x + 1 - (↑j + 1)) * J (0 + j) • Es J 3 (0 + j + 1) (n - 1) (x + 1 - (↑j + 1)) + ((6 * lin v ^ 2 - 3 * pw J (x + 1) 2 0 n) * pw J (x + 1) 2 0 n - 8 * lin v * pw J (x + 1) 3 0 n + 6 * pw J (x + 1) 4 0 n) = lin v ^ 4
  --> ⊢ ∃ U, (∀ j ∈ range n, Sz 3 (184 * c) (U j)) ∧ wk (lin v ^ 4) = ∑ j ∈ range n, (cre (Ha (x - ↑j))) (J j ^ 2 • wk (U j) + (24 * J j) • Es J 3 (j + 1) (n - 1) (x - ↑j))
  have q (j : ℕ) : nsq (Ha (x - (j : ZMod n))) = 1 := by simp [nsq, Ha_dot]
  have z (j) := ((Sz.one.lin (q j)).lin (q j)).smul (J j ^ 2)
  --> z : ∀ (j : ℕ), Sz (0 + 1 + 1) (|J j ^ 2| * (2 * √1 * (2 * √1 * 1))) (J j ^ 2 • (lin (Ha (x - ↑j)) * (lin (Ha (x - ↑j)) * 1)))
  refine ⟨fun j => qq (x - (j : ZMod n)) * (6 * lin v ^ 2 - 3 * pw J (x + 1) 2 0 n - 8 * lin v * J j • qq (x - (j : ZMod n)) + 6 * (J j • qq (x - (j : ZMod n))) ^ 2), fun j i =>
    (((((((Sz.one.lin c2).lin c2).smul 6).add ((Sz.sum (range n) z).smul (-3))).add (((Sz.one.lin c2).lin (q j)).smul (-8 * J j))).add
    ((z j).smul 6)).lin (q j)).mono ?_ ?_, ?_⟩
  --> j : ℕ;  i : j ∈ range n
  --> ⊢ lin (Ha (x - ↑j)) * (6 • (lin v * (lin v * 1)) + -3 • ∑ i ∈ range n, J i ^ 2 • (lin (Ha (x - ↑i)) * (lin (Ha (x - ↑i)) * 1)) + (-8 * J j) • (lin (Ha (x - ↑j)) * (lin v * 1)) + 6 • J j ^ 2 • (lin (Ha (x - ↑j)) * (lin (Ha (x - ↑j)) * 1))) = (fun j => qq (x - ↑j) * (6 * lin v ^ 2 - 3 * pw J (x + 1) 2 0 n - 8 * lin v * J j • qq (x - ↑j) + 6 * (J j • qq (x - ↑j)) ^ 2)) j
  · simp [pw, qq, smul_eq_C_mul, map_ofNat, mul_pow, ← sq]; left; /-> ⊢ 6 * lin v ^ 2 + -(3 * ∑ x_1 ∈ range n, C (J x_1) ^ 2 * lin (Ha (x - ↑x_1)) ^ 2) + -(8 * C (J j) * (lin (Ha (x - ↑j)) * lin v)) = 6 * lin v ^ 2 - 3 * ∑ x_1 ∈ range n, C (J x_1) ^ 2 * lin (Ha (x - ↑x_1)) ^ 2 - 8 * lin v * (C (J j) * lin (Ha (x - ↑j))) -/ ring
  --> j : ℕ;  i : j ∈ range n
  --> ⊢ 2 * √1 * (|6| * (2 * √c * (2 * √c * 1)) + |(-3)| * ∑ i ∈ range n, |J i ^ 2| * (2 * √1 * (2 * √1 * 1)) + |-8 * J j| * (2 * √1 * (2 * √c * 1)) + |6| * (|J j ^ 2| * (2 * √1 * (2 * √1 * 1)))) ≤ 184 * c
  · have k : J j ^ 2 ≤ c := c1 ▸ single_le_sum (f := (J · ^ 2)) (by simp [sq_nonneg]) i
    simp [← sum_mul, c1]; grw [abs_le_sqrt k]; /-> ⊢ 2 * (6 * (2 * √c * (2 * √c)) + 3 * (c * (2 * 2)) + 8 * √c * (2 * (2 * √c)) + 6 * (J j ^ 2 * (2 * 2))) ≤ 184 * c -/ linarith [sq_sqrt ((sq_nonneg _).trans k)]
  --> ⊢ wk (lin v ^ 4) = ∑ j ∈ range n, (cre (Ha (x - ↑j))) (J j ^ 2 • wk ((fun j => qq (x - ↑j) * (6 * lin v ^ 2 - 3 * pw J (x + 1) 2 0 n - 8 * lin v * J j • qq (x - ↑j) + 6 * (J j • qq (x - ↑j)) ^ 2)) j) + …)
  simp only [map_add, sum_add_distrib, ← e]; rw [add_comm]; refine congrArg₂ _ ?_ ?_
  --> ⊢ wk ((6 * lin v ^ 2 - 3 * pw J (x + 1) 2 0 n) * pw J (x + 1) 2 0 n - 8 * lin v * pw J (x + 1) 3 0 n) + wk (6 * pw J (x + 1) 4 0 n) = ∑ x_1 ∈ range n, (cre (Ha (x - ↑x_1))) (J x_1 ^ 2 • wk (qq (x - ↑x_1) * (… - 8 * lin v * J x_1 • qq (x - ↑x_1) + 6 * (J x_1 • qq (x - ↑x_1)) ^ 2)))
  · simp only [← wk.map_smul, ← wk_lin, ← map_add, ← map_sum]
    --> ⊢ wk (… - 8 * lin v * pw J (x + 1) 3 0 n + 6 * pw J (x + 1) 4 0 n) = wk (∑ x_1 ∈ range n, lin (Ha (x - ↑x_1)) * J x_1 ^ 2 • …)
    refine congrArg _ ?_
    --> ⊢ … + 6 * pw J (x + 1) 4 0 n = ∑ x_1 ∈ range n, …
    generalize 6 * lin v ^ 2 - _ = w
    --> w : P (ZMod n)
    --> ⊢ w * pw J (x + 1) 2 0 n - 8 * lin v * pw J (x + 1) 3 0 n + 6 * pw J (x + 1) 4 0 n = ∑ x_1 ∈ range n, lin (Ha (x - ↑x_1)) * J x_1 ^ 2 • (qq (x - ↑x_1) * (w - 8 * lin v * J x_1 • qq (x - ↑x_1) + 6 * (J x_1 • qq (x - ↑x_1)) ^ 2))
    simp [pw, qq, mul_sum, ← sum_add_distrib, ← sum_sub_distrib, smul_eq_C_mul]
    --> ⊢ ∑ x_1 ∈ range n, (w * (C (J x_1) * lin (Ha (x - ↑x_1))) ^ 2 - 8 * lin v * (C (J x_1) * lin (Ha (x - ↑x_1))) ^ 3 + 6 * (C (J x_1) * lin (Ha (x - ↑x_1))) ^ 4) = ∑ x_1 ∈ range n, lin (Ha (x - ↑x_1)) * (C (J x_1) ^ 2 * (lin (Ha (x - ↑x_1)) * (w - 8 * lin v * (C (J x_1) * lin (Ha (x - ↑x_1))) + 6 * (C (J x_1) * lin (Ha (x - ↑x_1))) ^ 2)))
    exact sum_congr rfl fun _ _ => by ring
  --> ⊢ wk (24 * ∑ j ∈ range n, qq (x + 1 - (↑j + 1)) * J (0 + j) • Es J 3 (0 + j + 1) (n - 1) (x + 1 - (↑j + 1))) = ∑ x_1 ∈ range n, (cre (Ha (x - ↑x_1))) ((24 * J x_1) • Es J 3 (x_1 + 1) (n - 1) (x - ↑x_1))
  rw [← map_ofNat C, C_mul']
  --> ⊢ wk (24 • …) = …
  simp [qq, wk_lin, Es_wk, NeZero.pos, smul_sum, mul_smul]

def Mu (K : ℝ) (F : P ι) : Prop := ∀ g, ‖F * g‖ ≤ K * √(zn 2 g) ∧ √(zn 2 (F * g)) ≤ K * √(zn 5 g)
lemma Mu.add (h : Mu K f) (e : Mu K' g) : Mu (K + K') (f + g) := fun u => by
  --> ⊢ ‖(f + g) * u‖ ≤ (K + K') * √(zn 2 u) ∧ √(zn 2 ((f + g) * u)) ≤ (K + K') * √(zn 5 u)
  simp only [add_mul]; refine ⟨norm_add_le_of_le (h u).1 (e u).1, ?_⟩
  --> ⊢ √(zn 2 (f * u + g * u)) ≤ K * √(zn 5 u) + K' * √(zn 5 u)
  grw [← (h u).2, ← (e u).2, ← sq_sqrt zero_le_two]; simp only [zn_sq]; /-> ⊢ √(‖(meh fun x => √2) (f * u + g * u)‖ ^ 2) ≤ √(‖(meh fun x => √2) (f * u)‖ ^ 2) + √(‖(meh fun x => √2) (g * u)‖ ^ 2) -/ simp [norm_add_le]
lemma Sz.mu (h : Sz d K f) (l : d ≤ 4 := by simp) : Mu (25 * K) (wk f) := fun g => by
  --> ⊢ ‖wk f * g‖ ≤ 25 * K * √(zn 2 g) ∧ √(zn 2 (wk f * g)) ≤ 25 * K * √(zn 5 g)
  have := (norm_nonneg _).trans h.2
  --> this : 0 ≤ K
  have z2 := zn_nonneg g zero_le_two
  --> z2 : 0 ≤ zn 2 g
  have z5 := zn_nonneg g (z := 5) (by simp)
  --> z5 : 0 ≤ zn 5 g
  refine ⟨le_of_sq_le_sq ?_ (by positivity), sqrt_le_iff.2 ⟨by positivity, ?_⟩⟩
  --> ⊢ ‖wk f * g‖ ^ 2 ≤ (25 * K * √(zn 2 g)) ^ 2
  · grw [chaos_mul g one_lt_two h.1, h.2, l] <;> norm_num [mul_pow, z2]
  --> ⊢ zn 2 (wk f * g) ≤ (25 * K * √(zn 5 g)) ^ 2
  grw [zn_mul g (a := 1 / 4) (b := 1 / 4) (by simp) (by simp) one_pos (by norm_num) h.1]
  --> ⊢ ((1 / 4)⁻¹ + 1⁻¹) ^ d * ‖wk f‖ ^ 2 * zn (1 + (1 / 4)⁻¹) g ≤ (25 * K * √(zn 5 g)) ^ 2
  norm_num; /-> ⊢ 5 ^ d * ‖wk f‖ ^ 2 * zn 5 g ≤ (25 * K * √(zn 5 g)) ^ 2 -/ grw [h.2, l] <;> norm_num [mul_pow, z5]

lemma Vp_mis (h : 0 < a) (h1 : a ≤ 1) (l : 150 ≤ a * n) (l' : a * n ≤ 1e4) (e : |c - cR a n| ≤ 1e-28) :
    ∃ F G, Sz 2 2e-26 F ∧ Sz 0 2e-26 G ∧ (a / 4) • Vp a c n = (a / 4) • Vp a (cR a n) n + (wk F + wk G) := by
  have s := (Sz.sum univ fun x : ZMod n => (Sz.one.lin (cR_eq x h).2).lin (cR_eq x h).2).smul a
  --> s : Sz (0 + 1 + 1) (|a| * ∑ i, 2 * √(cR a n) * (2 * √(cR a n) * 1)) (a • ∑ i, lin (Gm a n i) * (lin (Gm a n i) * 1))
  have t : Sz 2 100 _ := ⟨s.1, le_of_sq_le_sq ((chaos_dual (fun k => (a * cv (a ^ 2 + lap k)) • X k) s.1 ?_).trans ?_) (by simp)⟩
  --> t : Sz 2 100 (a • ∑ i, lin (Gm a n i) * (lin (Gm a n i) * 1))
  · refine ⟨_, _, (t.smul (-3 / 2 * (c - cR a n))).mono rfl (by grw [abs_mul, e]; /-> ⊢ |-3 / 2| * 1e-28 * 100 ≤ 2e-26 -/ norm_num),
      (Sz.one.smul (3 / 4 * (a * n) * (c - cR a n) ^ 2)).mono rfl (by grw [abs_of_nonneg (by positivity), l', ← sq_abs, e]; /-> ⊢ 3 / 4 * 1e4 * 1e-28 ^ 2 * 1 ≤ 2e-26 -/ norm_num),
      MvPolynomial.funext fun v => ?_⟩
    --> v : ZMod n → ℝ
    --> ⊢ (eval v) ((a / 4) • Vp a c n) = (eval v) ((a / 4) • Vp a (cR a n) n + (wk ((-3 / 2 * (c - cR a n)) • a • ∑ i, lin (Gm a n i) * (lin (Gm a n i) * 1)) + wk ((3 / 4 * (a * ↑n) * (c - cR a n) ^ 2) • 1)))
    simp only [map_smul, map_sum, wk_lin]
    --> ⊢ (eval v) ((a / 4) • Vp a c n) = (eval v) ((a / 4) • Vp a (cR a n) n + ((-3 / 2 * (c - cR a n)) • a • ∑ x, (cre (Gm a n x)) ((cre (Gm a n x)) (wk 1)) + … • wk 1))
    simp [Vp, wk, cre_def, der_lin, ← nsq.eq_1, (cR_eq _ h).2, ← sq, sum_add_distrib, ← mul_sum]; /-> ⊢ a / 4 * (∑ x, (eval v) (lin (Gm a n x)) ^ 4 - 6 * c * ∑ x, (eval v) (lin (Gm a n x)) ^ 2) + a / 4 * (↑n * (3 * c ^ 2)) = a / 4 * (∑ x, (eval v) (lin (Gm a n x)) ^ 4 - 6 * cR a n * ∑ x, (eval v) (lin (Gm a n x)) ^ 2) + a / 4 * (↑n * (3 * cR a n ^ 2)) + (-3 / 2 * (c - cR a n) * (a * (∑ x, (eval v) (lin (Gm a n x)) ^ 2 - ↑n * cR a n)) + 3 / 4 * (a * ↑n) * (c - cR a n) ^ 2) -/ ring
  --> ⊢ ⟪wk (a • ∑ i, lin (Gm a n i) * (lin (Gm a n i) * 1)), wk (a • ∑ i, lin (Gm a n i) * (lin (Gm a n i) * 1))⟫ = ∑ k, ⟪(a * cv (a ^ 2 + lap k)) • X k, (pderiv k) (wk (a • ∑ i, lin (Gm a n i) * (lin (Gm a n i) * 1)))⟫
  · nth_rw 1 [map_smul]
    --> ⊢ ⟪a • wk (∑ i, …), …⟫ = …
    simp only [map_sum wk, wk_lin]; generalize wk (σ := ZMod n) (a • _) = F
    --> F : P (ZMod n)
    --> ⊢ ⟪a • ∑ x, (cre (Gm a n x)) ((cre (Gm a n x)) (wk 1)), F⟫ = ∑ k, ⟪(a * cv (a ^ 2 + lap k)) • X k, (pderiv k) F⟫
    have this (k j) := congrFun₂ (Gm_gram (n := n) h) k j
    --> this : ∀ (k j : ZMod n), ((Gm a n)ᵀ * Gm a n) k j = diagonal (fun k => cv (a ^ 2 + lap k)) k j
    simp only [mul_apply, transpose_apply, diagonal_apply] at this
    --> this : ∀ (k j : ZMod n), ∑ j_1, Gm a n j_1 k * Gm a n j_1 j = if k = j then cv (a ^ 2 + lap k) else 0
    simp only [real_inner_smul_left, sum_inner, inner_cre _ (cre _ _)]
    --> ⊢ a * ∑ x, ⟪(cre (Gm a n x)) (wk 1), (der (Gm a n x)) F⟫ = ∑ x, a * cv (a ^ 2 + lap x) * ⟪X x, (pderiv x) F⟫
    simp [cre_def, wk, lin, der_eq, sum_inner, inner_sum, real_inner_smul_left, real_inner_smul_right, mul_sum _ _ (Gm ..), ← mul_assoc (Gm ..)]
    --> ⊢ a * ∑ x, ∑ x_1, ∑ x_2, Gm a n x x_1 * Gm a n x x_2 * ⟪X x_2, (pderiv x_1) F⟫ = …
    rw [sum_comm, mul_sum]; refine sum_congr rfl fun k _ => ?_
    --> k : ZMod n;  x✝ : k ∈ univ
    --> ⊢ a * ∑ x, ∑ x_1, Gm a n x k * Gm a n x x_1 * ⟪X x_1, (pderiv k) F⟫ = a * cv (a ^ 2 + lap k) * ⟪X k, (pderiv k) F⟫
    rw [sum_comm]; simp [← sum_mul, this]; /-> ⊢ a * (cv (a ^ 2 + lap k) * ⟪X k, (pderiv k) F⟫) = a * cv (a ^ 2 + lap k) * ⟪X k, (pderiv k) F⟫ -/ ring
  --> ⊢ ↑(0 + 1 + 1) * ∑ k, ‖(a * cv (a ^ 2 + lap k)) • X k‖ ^ 2 ≤ 100 ^ 2
  trans ∑ k : ZMod n, a ^ 2 / (a ^ 2 + lap k) / 4 * 2
  swap; rw [← sum_mul, ← sum_div]; /-> ⊢ (∑ i, a ^ 2 / (a ^ 2 + lap i)) / 4 * 2 ≤ 100 ^ 2 -/ linarith [sum_inv_le h h1 l]
  --> ⊢ ↑(0 + 1 + 1) * ∑ k, ‖(a * cv (a ^ 2 + lap k)) • X k‖ ^ 2 ≤ ∑ k, a ^ 2 / (a ^ 2 + lap k) / 4 * 2
  rw [mul_sum]; gcongr 1 with k
  --> k : ZMod n;  a✝ : k ∈ univ
  --> ⊢ ↑(0 + 1 + 1) * ‖(a * cv (a ^ 2 + lap k)) • X k‖ ^ 2 ≤ a ^ 2 / (a ^ 2 + lap k) / 4 * 2
  have p := t_pos h k
  --> p : 0 < a ^ 2 + lap k
  simp [norm_smul, mul_pow, norm_Ex, Ex_X, cv_sq p]; field_simp; /-> ⊢ 4 ≤ a ^ 2 + lap k + 4 -/ linarith

variable (hL : (150 : ℝ) ≤ L)
include hL

lemma cR_lim : Tendsto (fun N => ee N * cR (aa N) (nn L N) ^ 2) atTop (𝓝 0) := by simpa only [(cR_eq 0 (aa_pos _)).1] using Jp_sq hL

theorem V_flux {T : Aut ι} {deg o δ} (h : T.Gr deg) (e : Err L T 3 o δ) (k : Kv T o) : ∀ᶠ N in atTop, ∃ U,
    (aa N / 4) • Vp (aa N) (cR (aa N) (nn L N)) (nn L N) = Fx (ee N) U ∧
    ∀ x, U x ∈ Chaos 3 ∧ ‖U x - Fa T (ee N) (nn L N - 1) x (outv T o)‖ ≤ √(54 * δ) + 2e-23 := by
  filter_upwards [e.last h hL k, (cR_lim hL).eventually_le_const (u := 1e-25) (by norm_num)] with N e c
  --> N : ℕ
  --> e : ∀ (x : ZMod (nn L N)), ‖∑ s ∈ range (nn L N), (6 * ee N * Jp (aa N) (nn L N) s) • Es (Jp (aa N) (nn L N)) 3 (s + 1) (nn L N - 1) x - (Fa T (ee N) (nn L N - 1) x) (outv T o)‖ ≤ √(54 * δ) + 1e-23
  --> c : ee N * cR (aa N) (nn L N) ^ 2 ≤ 1e-25
  have a0 := aa_pos N
  --> a0 : 0 < aa N
  choose U u1 u2 using fun x : ZMod (nn L N) => wk_four x a0
  --> U : ZMod (nn L N) → ℕ → P (ZMod (nn L N))
  --> u1 : ∀ (x : ZMod (nn L N)), ∀ j ∈ range (nn L N), Sz 3 (184 * cR (aa N) (nn L N)) (U x j)
  --> u2 : ∀ (x : ZMod (nn L N)), wk (lin (Gm (aa N) (nn L N) x) ^ 4) = ∑ j ∈ range (nn L N), (cre (Ha (x - ↑j))) (Jp (aa N) (nn L N) j ^ 2 • wk (U x j) + (24 * Jp (aa N) (nn L N) j) • Es (Jp (aa N) (nn L N)) 3 (j + 1) (nn L N - 1) (x - ↑j))
  refine ⟨fun x => ∑ j ∈ range (nn L N), ((ee N / 4 * Jp (aa N) (nn L N) j ^ 2) • wk (U (x + j) j) +
    (6 * ee N * Jp (aa N) (nn L N) j) • Es (Jp (aa N) (nn L N)) 3 (j + 1) (nn L N - 1) x), ?_, fun x =>
    ⟨sum_mem fun j i => add_mem (Submodule.smul_mem _ _ (u1 _ j i).1) (Submodule.smul_mem _ _ (Es_wk _ _ _ _ pred_lt).2), ?_⟩⟩
  --> ⊢ … = Fx (ee N) fun x => ∑ j ∈ range (nn L N), ((ee N / 4 * Jp (aa N) (nn L N) j ^ 2) • wk (U (x + ↑j) j) + (6 * ee N * Jp (aa N) (nn L N) j) • Es (Jp (aa N) (nn L N)) 3 (j + 1) (nn L N - 1) x)
  · simp only [Vp_wk a0, u2, Fx, smul_sum, map_sum, ← sum_comm (s := range _)]
    --> ⊢ ∑ x ∈ range (nn L N), ∑ x_1, (aa N / 4) • (cre (Ha (x_1 - ↑x))) (Jp (aa N) (nn L N) x ^ 2 • wk (U x_1 x) + (24 * Jp (aa N) (nn L N) x) • Es (Jp (aa N) (nn L N)) 3 (x + 1) (nn L N - 1) (x_1 - ↑x)) = ∑ x ∈ range (nn L N), ∑ y, (cre (Ha y)) (ee N • ((ee N / 4 * Jp (aa N) (nn L N) x ^ 2) • wk (U (y + ↑x) x) + (6 * ee N * Jp (aa N) (nn L N) x) • Es (Jp (aa N) (nn L N)) 3 (x + 1) (nn L N - 1) y))
    refine sum_congr rfl fun j _ => Fintype.sum_equiv (.subRight (j : ZMod (nn L N))) _ _ fun x => ?_
    --> j : ℕ;  x✝ : j ∈ range (nn L N);  x : ZMod (nn L N)
    --> ⊢ (aa N / 4) • (cre (Ha (x - ↑j))) (Jp (aa N) (nn L N) j ^ 2 • wk (U x j) + (24 * Jp (aa N) (nn L N) j) • Es (Jp (aa N) (nn L N)) 3 (j + 1) (nn L N - 1) (x - ↑j)) = (cre (Ha ((Equiv.subRight ↑j) x))) (ee N • ((ee N / 4 * Jp (aa N) (nn L N) j ^ 2) • wk (U ((Equiv.subRight ↑j) x + ↑j) j) + (6 * ee N * Jp (aa N) (nn L N) j) • Es (Jp (aa N) (nn L N)) 3 (j + 1) (nn L N - 1) ((Equiv.subRight ↑j) x)))
    simp; /-> ⊢ (aa N / 4) • Jp (aa N) (nn L N) j ^ 2 • (cre (Ha (x - ↑j))) (wk (U x j)) + (aa N / 4) • (24 * Jp (aa N) (nn L N) j) • (cre (Ha (x - ↑j))) (Es (Jp (aa N) (nn L N)) 3 (j + 1) (nn L N - 1) (x - ↑j)) = ee N • … • (cre (Ha (x - ↑j))) (wk (U x j)) + ee N • (6 * ee N * Jp (aa N) (nn L N) j) • (cre (Ha (x - ↑j))) (Es (Jp (aa N) (nn L N)) 3 (j + 1) (nn L N - 1) (x - ↑j)) -/ match_scalars <;> rw [← ee_sq] <;> ring
  --> x : ZMod (nn L N)
  --> ⊢ ‖(fun x => ∑ j ∈ range (nn L N), ((ee N / 4 * Jp (aa N) (nn L N) j ^ 2) • wk (U (x + ↑j) j) + (6 * ee N * Jp (aa N) (nn L N) j) • Es (Jp (aa N) (nn L N)) 3 (j + 1) (nn L N - 1) x)) x - …‖ ≤ √(54 * δ) + 2e-23
  have := ee_pos N
  --> this : 0 < ee N
  dsimp only
  --> ⊢ ‖… - …‖ ≤ √(54 * δ) + 2e-23
  grw [sum_add_distrib, add_sub_assoc, norm_add_le, e, norm_sum_le_of_le _ fun j i => (norm_smul_of_nonneg (by positivity) _).trans_le
    (mul_le_mul_of_nonneg_left (u1 _ j i).2 (by positivity)), ← sum_mul, ← mul_sum, (cR_eq 0 a0).1]
  --> ⊢ ee N / 4 * cR (aa N) (nn L N) * (184 * cR (aa N) (nn L N)) + (√(54 * δ) + 1e-23) ≤ √(54 * δ) + 2e-23
  linarith

theorem V_crude (l : (L : ℝ) ≤ 1e4) {η z : ℝ} (e : 0 < η) (z1 : 1.5 ≤ z) : ∀ᶠ N in atTop, ∀ c, |c - cR (aa N) (nn L N)| ≤ 1e-28 →
    let V c := (aa N / 4) • Vp (aa N) c (nn L N); (∀ x, -1 ≤ eval x (aa N • V c)) ∧
    ∀ g, aa N ^ 2 * ‖V c * (V c * g)‖ ^ 2 ≤ η * zn 5 g ∧ ‖(V c - V (cR (aa N) (nn L N))) * g‖ ≤ 1e-24 * √(zn z g) := by
  filter_upwards [((((cR_lim hL).const_mul 1e7).add (ee_lim.const_mul 1)).pow 4).eventually_le_const (u := η) (by simpa),
    (ee_lim.mul (cR_lim hL)).eventually_le_const (u := 1e-6) (by norm_num)] with N k1 k2 c hc
  --> N : ℕ;  k1 : (1e7 * (ee N * cR (aa N) (nn L N) ^ 2) + 1 * ee N) ^ 4 ≤ η
  --> k2 : ee N * (ee N * cR (aa N) (nn L N) ^ 2) ≤ 1e-6;  c : ℝ;  hc : |c - cR (aa N) (nn L N)| ≤ 1e-28
  have a0 := aa_pos N
  --> a0 : 0 < aa N
  have n := aa_nn L N
  --> n : aa N * ↑(nn L N) = ↑L
  obtain ⟨F, G, f, g, e⟩ := Vp_mis a0 (aa_le N) (n ▸ hL) (n ▸ l) hc
  --> F G : P (ZMod (nn L N));  f : Sz 2 2e-26 F;  g : Sz 0 2e-26 G
  --> e : (aa N / 4) • Vp (aa N) c (nn L N) = (aa N / 4) • Vp (aa N) (cR (aa N) (nn L N)) (nn L N) + (wk F + wk G)
  refine ⟨fun x => ?_, fun u => ?_⟩
  --> x : ZMod (nn L N) → ℝ  ⊢ -1 ≤ (eval x) (aa N • (fun c => (aa N / 4) • Vp (aa N) c (nn L N)) c)
  · have : c ^ 2 ≤ 2 * cR (aa N) (nn L N) ^ 2 + 2 * 1e-28 ^ 2 := by grw [← hc, sq_abs]; /-> ⊢ c ^ 2 ≤ 2 * cR (aa N) (nn L N) ^ 2 + 2 * (c - cR (aa N) (nn L N)) ^ 2 -/ linarith [sq_nonneg (c - 2 * cR (aa N) (nn L N))]
    rw [← mul_assoc, ← sq, ee_sq] at k2
    --> k2 : aa N * cR (aa N) (nn L N) ^ 2 ≤ 1e-6
    have : aa N * c ^ 2 ≤ 1e-5 := by grw [this]; /-> ⊢ aa N * (2 * cR (aa N) (nn L N) ^ 2 + 2 * 1e-28 ^ 2) ≤ 1e-5 -/ linarith [aa_le N]
    dsimp only; grw [smul_eval, smul_eval, eval_Vp, ← wick_ge]; simp
    --> ⊢ aa N * (aa N / 4 * (↑(nn L N) * (6 * c ^ 2))) ≤ 1
    linear_combination 3 / 2 * (aa N * nn L N * this + 1e-5 * (l + n))
  --> u : P (ZMod (nn L N))
  --> ⊢ aa N ^ 2 * ‖(fun c => (aa N / 4) • Vp (aa N) c (nn L N)) c * ((fun c => (aa N / 4) • Vp (aa N) c (nn L N)) c * u)‖ ^ 2 ≤ η * zn 5 u ∧ ‖((fun c => (aa N / 4) • Vp (aa N) c (nn L N)) c - (fun c => (aa N / 4) • Vp (aa N) c (nn L N)) (cR (aa N) (nn L N))) * u‖ ≤ 1e-24 * √(zn z u)
  dsimp only; rw [e]; constructor
  --> ⊢ aa N ^ 2 * ‖((aa N / 4) • Vp (aa N) (cR (aa N) (nn L N)) (nn L N) + (wk F + wk G)) * (((aa N / 4) • Vp (aa N) (cR (aa N) (nn L N)) (nn L N) + (wk F + wk G)) * u)‖ ^ 2 ≤ η * zn 5 u
  · have s (x : ZMod (nn L N)) := let c := (cR_eq x a0).2; (((Sz.one.lin c).lin c).lin c).lin c
    --> s : ∀ (x : ZMod (nn L N)), Sz (0 + 1 + 1 + 1 + 1) (2 * √(cR (aa N) (nn L N)) * (2 * √(cR (aa N) (nn L N)) * (2 * √(cR (aa N) (nn L N)) * (2 * √(cR (aa N) (nn L N)) * 1)))) (lin (Gm (aa N) (nn L N) x) * (lin (Gm (aa N) (nn L N) x) * (lin (Gm (aa N) (nn L N) x) * (lin (Gm (aa N) (nn L N) x) * 1))))
    have m := ((Sz.sum univ s).smul (aa N / 4)).mu.add (f.mu.add g.mu)
    --> m : Mu (25 * (|aa N / 4| * ∑ i, 2 * √(cR (aa N) (nn L N)) * (2 * √(cR (aa N) (nn L N)) * (2 * √(cR (aa N) (nn L N)) * (2 * √(cR (aa N) (nn L N)) * 1)))) + (25 * 2e-26 + 25 * 2e-26)) (wk ((aa N / 4) • ∑ i, lin (Gm (aa N) (nn L N) i) * (lin (Gm (aa N) (nn L N) i) * (lin (Gm (aa N) (nn L N) i) * (lin (Gm (aa N) (nn L N) i) * 1)))) + (wk F + wk G))
    simp only [mul_one, ← sq, ← pow_succ', map_smul, map_sum, Nat.reduceAdd, ← Vp_wk a0] at m
    --> m : Mu (25 * (|aa N / 4| * ∑ x, (2 * √(cR (aa N) (nn L N))) ^ 4) + (25 * 2e-26 + 25 * 2e-26)) ((aa N / 4) • Vp (aa N) (cR (aa N) (nn L N)) (nn L N) + (wk F + wk G))
    have z := zn_nonneg u (z := 5) (by simp)
    --> z1 : 1.5 ≤ z✝;  z : 0 ≤ zn 5 u
    have c0 := (cR_eq (0 : ZMod (nn L N)) a0).2 ▸ nsq0 _
    --> c0 : 0 ≤ cR (aa N) (nn L N)
    grw [(m _).1, (m _).2, ← k1, ← mul_assoc, mul_pow, sq_sqrt z, ← mul_assoc, ← mul_pow, ← sq]
    --> ⊢ (aa N * (25 * (|aa N / 4| * ∑ x, (2 * √(cR (aa N) (nn L N))) ^ 4) + (25 * 2e-26 + 25 * 2e-26)) ^ 2) ^ 2 * zn 5 u ≤ (1e7 * (ee N * cR (aa N) (nn L N) ^ 2) + 1 * ee N) ^ 4 * zn 5 u
    nth_rw 1 [← ee_sq]; have := ee_pos N
    --> this : 0 < ee N  ⊢ (ee N ^ 2 * …) ^ 2 * zn 5 u ≤ …
    rw [← mul_pow, ← pow_mul]; gcongr ?_ ^ _ * _
    --> ⊢ ee N * … ≤ … + 1 * ee N
    obtain ⟨t, p, e⟩ : ∃ t, 0 ≤ t ∧ t ^ 2 = cR (aa N) (nn L N) := ⟨_, sqrt_nonneg _, sq_sqrt c0⟩
    simp [← e, p, abs_div, abs_of_pos a0]
    --> ⊢ ee N * (25 * (aa N / 4 * (↑(nn L N) * (2 * t) ^ 4)) + (25 * 2e-26 + 25 * 2e-26)) ≤ 1e7 * (ee N * (t ^ 2) ^ 2) + ee N
    linear_combination 100 * ee N * t ^ 4 * (l + n) + 9e6 * t ^ 4 * this.le + (1 - 1e-24) * this.le
  --> ⊢ ‖((aa N / 4) • Vp (aa N) (cR (aa N) (nn L N)) (nn L N) + (wk F + wk G) - (aa N / 4) • Vp (aa N) (cR (aa N) (nn L N)) (nn L N)) * u‖ ≤ 1e-24 * √(zn z u)
  have z0 := zn_nonneg u (z := z) (by linarith)
  --> z0 : 0 ≤ zn z u
  have k {d F} (s : Sz d 2e-26 F) (l : d ≤ 2) : ‖wk F * u‖ ≤ 5e-25 * √(zn z u) := le_of_sq_le_sq (by
    --> f : Sz 2 2e-26 F✝
    --> e : (aa N / 4) • Vp (aa N) c (nn L N) = (aa N / 4) • Vp (aa N) (cR (aa N) (nn L N)) (nn L N) + (wk F✝ + wk G)
    --> d : ℕ;  s : Sz d 2e-26 F;  l : d ≤ 2  ⊢ ‖wk F * u‖ ^ 2 ≤ (5e-25 * √(zn z u)) ^ 2
    have : 0 < z - 1 := by linarith
    grw [chaos_mul u (sub_pos.1 this) s.1, s.2, (div_le_iff₀ this).2 (by linarith : z + 3 ≤ 9 * (z - 1)), l, mul_pow, sq_sqrt z0] <;> linarith) (by positivity)
  grw [add_sub_cancel_left, add_mul, norm_add_le, k f le_rfl, k g (by simp)]; /-> ⊢ 5e-25 * √(zn z u) + 5e-25 * √(zn z u) ≤ 1e-24 * √(zn z u) -/ linarith

end Phi
end
end

section -- P.Parts


noncomputable section
namespace Phi
set_option maxHeartbeats 300000
set_option autoImplicit false
open Finset Filter Topology Real
open Matrix MvPolynomial RealInnerProductSpace Matrix.Norms.L2Operator
/-! What the certificates say about the trial state on a fine lattice. -/
fins β ι κ ι'
variable (b : Base β) (L : ℕ) [NeZero L]

abbrev Base.psi (N : ℕ) := Phi.psi b.s (nn L N) (ee N)
def KK (w μ : κ → ℝ) (c s : ℝ) : ℝ := ∑ j, w j * lor (μ j) s + c
def Vm (T : Aut ι) (v : ι → ℝ) (N : ℕ) : P (ZMod (nn L N)) := Fx (ee N) (Fa T (ee N) (nn L N - 1) · v)
def Zb (z x y : ℝ) : Prop := ∀ᶠ N in atTop, zn z (b.psi L N) ≤ x ∧ ∑ k, (1 + ss (aa N) k) * zn z (pderiv k (b.psi L N)) ≤ L * y
def En (φ : ℝ → ℝ) (h δ : ℝ) : Prop := ∀ᶠ N in atTop, |Wn (aa N) (fun s => (1 + s) * φ s) (pderiv · (b.psi L N)) - L * h| ≤ L * δ
def Em (V : ∀ N, P (ZMod (nn L N))) (h δ : ℝ) : Prop := ∀ᶠ N in atTop, |⟪b.psi L N, V N * b.psi L N⟫ - L * h| ≤ L * δ
def Vb (V : ∀ N, P (ZMod (nn L N))) (K : ℝ → ℝ) (x y : ℝ) : Prop := ∀ᶠ N in atTop, ∃ U,
  (aa N / 4) • Vp (aa N) (cR (aa N) (nn L N)) (nn L N) = V N + Fx (ee N) U ∧ (∀ x, U x ∈ Chaos 3) ∧ Sp (aa N) K U ≤ L * x ∧ Sp (aa N) (lor 1) U ≤ L * y
def Fb (H : ∀ N, P (ZMod (nn L N))) (K : ℝ → ℝ) (x y : ℝ) : Prop := ∀ᶠ N in atTop, ∃ U W, H N = Fx (ee N) U + W ∧ Sp (aa N) K U ≤ L * x ∧ ‖W‖ ≤ L * y
def Hb (H V : ∀ N, P (ZMod (nn L N))) (ω : ℝ → ℝ) (e : ℝ) : Prop := ∀ᶠ N in atTop, ∃ φ : ZMod (nn L N) → ℝ, (∀ k, |φ k - ω (ss (aa N) k)| ≤ 1e-30) ∧
  ∀ f, ⟪f, H N⟫ = ⟪f, V N * b.psi L N⟫ + ∑ k, φ k * ⟪pderiv k f, pderiv k (b.psi L N)⟫ - L * e * ⟪f, b.psi L N⟫

variable {b L} {w σ σ' δ z x y e e' : ℝ} {μ u : κ → ℝ}

lemma Sp_KK {n : ℕ} [NeZero n] (a c) (U : ZMod n → P (ZMod n)) : Sp a (KK u μ c) U = ∑ j, u j * Sp a (lor (μ j)) U + c * (a * ∑ x, ‖U x‖ ^ 2) := by
  unfold KK; simp only [Sp, Wn_add, Wn_sum, Wn_mul, ← hat_norm U, mul_add, mul_sum, mul_left_comm a]; /-> ⊢ ∑ x, u x * (a * Wn a (lor (μ x)) (act Ha U)) + a * Wn a (fun s => c) (act Ha U) = ∑ j, u j * (a * Wn a (lor (μ j)) (act Ha U)) + ∑ i, c * (a * ‖act Ha U i‖ ^ 2) -/ simp only [Wn, mul_sum, mul_left_comm a]

lemma Sp_KK_le {N c} {U : ZMod (nn L N) → _} {f : κ → ℝ} (p : ∀ j, 0 ≤ u j) (q : 0 ≤ c) (h : ∀ j, Sp (aa N) (lor (μ j)) U ≤ L * f j)
    (e : ∀ x, ‖U x‖ ^ 2 ≤ y) : Sp (aa N) (KK u μ c) U ≤ L * (∑ j, u j * f j + c * y) := by
  grw [Sp_KK, sum_le_L e, mul_add, mul_left_comm, mul_sum]; gcongr ∑ j, ?_ + _ with j; /-> j : κ;  a✝ : j ∈ univ  ⊢ u j * Sp (aa N) (lor (μ j)) U ≤ ↑L * (u j * f j) -/ linear_combination mul_le_mul_of_nonneg_left (h j) (p j)

lemma Long.le' (l : Long b L w) {m n} (c : m ≤ 100000) (d : n ≤ 100000) : b.wr L m n ≤ w := le_trans (by unfold Base.wr; gcongr) l.1

theorem psi_norm (l : Long b L w) (c : Fintype.card β ≤ 100000) (e : w < 1e-30) : ∀ᶠ N in atTop, |‖b.psi L N‖ ^ 2 - 1| ≤ 1e-30 := by
  obtain ⟨⟨G, g⟩, f, t, h⟩ := b.nice.exists b.nice, let a := bA_jet b.s; inner_lim (L := L) a a a.eqv a.eqv
  --> G : Mat β β;  g : b.St b.s b.s 1 1 G;  f : ℕ → ℝ;  t : Tendsto f atTop (𝓝 (Rg b.s b.s (↑L) 1 1))
  --> h : ∀ (N : ℕ) (x : ZMod (nn L N)), ⟪rng (ee N) (bA b.s) (bA b.s) x, rng (ee N) (bA b.s) (bA b.s) x⟫ = f N
  have := b.nice.ring b.nice g (npos L).le 1 1
  --> this : |Rg b.s b.s (↑L) 1 1 - (b.ph (1 * 1) (1 * 1)) G| ≤ b.wr (↑L) (Fintype.card β) (Fintype.card β) * (‖1‖ * ‖1‖)
  have p := l.pos
  --> p : 0 < w
  grw [l.le c, norm_one_le, norm_one_le, mul_one, g.2] at this
  --> this : |Rg b.s b.s (↑L) 1 1 - 1| ≤ w * (1 * 1)
  simpa [← h _ 0, psi_eq] using (t.sub_const 1).abs.eventually_le_const (u := 1e-30) (by linarith)

theorem zb_cert {c : Base β} {G} (l : Long c L w) (n : Fintype.card β ≤ 100000) (φ : Mat β β → Mat β β) (h1 : φ 1 = 1)
    (h : ∀ M, Rg (zs b.s z) (zs b.s z) L M M = Rg (damp c.s (-δ)) (damp c.s (-δ)) L (φ M) (φ M)) (z0 : z ≠ 0) (g : c.St c.s c.s 1 1 G)
    (s1 : ‖φ (Dd b.s)‖ ≤ σ) (hx : exp (2 * L * δ) * (1 + w) < x) (hy : exp (2 * L * δ) * (c.ph (φ (Dd b.s)) (φ (Dd b.s)) G + w * (σ * σ)) < y) : Zb b L (z ^ 2) x y := by
  have k {M σ} (m : ‖φ M‖ ≤ σ) : Rg (zs b.s z) (zs b.s z) L M M ≤ exp (2 * L * δ) * (c.ph (φ M) (φ M) G + w * (σ * σ)) := by
    have := (norm_nonneg _).trans m; have := l.pos
    --> this✝ : 0 ≤ σ;  this : 0 < w
    have p := le_of_abs_le (c.nice.ring c.nice g (npos L).le (φ M) (φ M))
    --> p : Rg c.s c.s (↑L) (φ M) (φ M) - (c.ph (φ M * 1) (φ M * 1)) G ≤ c.wr (↑L) (Fintype.card β) (Fintype.card β) * (‖φ M‖ * ‖φ M‖)
    grw [l.le n, m, m, mul_one, sub_le_iff_le_add'] at p
    --> p : Rg c.s c.s (↑L) (φ M) (φ M) ≤ (c.ph (φ M) (φ M)) G + w * (σ * σ)
    grw [← p, h, Rg, show (L : ℝ) • (kron (damp c.s (-δ)) (damp c.s (-δ))).Q = algebraMap ℝ _ (2 * L * δ) + (L : ℝ) • (kron c.s c.s).Q by
      simp [kron, damp, add_kronecker, kronecker_add, smul_kronecker, kronecker_smul, Algebra.algebraMap_eq_smul_one, -map_mul]; /-> ⊢ ↑L • kroneckerMap (fun x1 x2 => x1 * x2) c.s.Q 1 + ↑L • δ • 1 + (↑L • kroneckerMap (fun x1 x2 => x1 * x2) 1 c.s.Q + ↑L • δ • 1) + ↑L • kroneckerMap (fun x1 x2 => x1 * x2) c.s.R c.s.R = (2 * ↑L * δ) • 1 + (↑L • kroneckerMap (fun x1 x2 => x1 * x2) c.s.Q 1 + ↑L • kroneckerMap (fun x1 x2 => x1 * x2) 1 c.s.Q + ↑L • kroneckerMap (fun x1 x2 => x1 * x2) c.s.R c.s.R) -/ module,
      Matrix.exp_add_of_commute _ _ (Algebra.commute_algebraMap_left ..), ← NormedSpace.algebraMap_exp_comm, ← Algebra.smul_def]
    --> ⊢ (NormedSpace.exp (2 * ↑L * δ) • NormedSpace.exp (↑L • (kron c.s c.s).Q) * kroneckerMap (fun x1 x2 => x1 * x2) (φ M) (φ M)).trace ≤ rexp (2 * ↑L * δ) * Rg c.s c.s (↑L) (φ M) (φ M)
    simp [Rg, exp_eq_exp_ℝ]
  obtain ⟨t1, t2⟩ := psi_zn b.s (L := L) z0
  --> t1 : Tendsto (fun N => zn (z ^ 2) (psi b.s (nn L N) (ee N))) atTop (𝓝 (Rg (zs b.s z) (zs b.s z) (↑L) 1 1))
  --> t2 : Tendsto (fun N => ∑ k, (1 + ss (aa N) k) * zn (z ^ 2) ((pderiv k) (psi b.s (nn L N) (ee N)))) atTop (𝓝 (↑L * Rg (zs b.s z) (zs b.s z) (↑L) (Dd b.s) (Dd b.s)))
  exact (t1.eventually_le_const ((k (σ := 1) (by rw [h1]; exact norm_one_le)).trans_lt (by simpa [h1,g.2]))).and (t2.eventually_le_const (mul_lt_mul_of_pos_left ((k s1).trans_lt hy) (npos L)))

lemma Zb.one (h : Zb b L z x y) (e : 1.5 ≤ z) : ∀ᶠ N in atTop, |Wn (aa N) (1 + ·) (pderiv · (b.psi L N))| ≤ L * y := h.mono fun N h => by
  --> ⊢ |Wn (aa N) (fun x => 1 + x) fun x => (pderiv x) (b.psi L N)| ≤ ↑L * y
  grw [← h.2, abs_of_nonneg (Wn0 _ _ _ fun _ _ => by positivity), Wn]; gcongr with k
  --> k : ZMod (nn L N);  a✝ : k ∈ univ  ⊢ 0 ≤ 1 + ss (aa N) k
  · positivity [ss0 (aa N) k]
  --> k : ZMod (nn L N);  a✝ : k ∈ univ  ⊢ ‖(pderiv k) (b.psi L N)‖ ^ 2 ≤ zn z ((pderiv k) (b.psi L N))
  rw [← zn_one]; /-> ⊢ zn 1 ((pderiv k) (b.psi L N)) ≤ zn z ((pderiv k) (b.psi L N)) -/ exact form_mono fun _ _ => by gcongr; /-> x✝¹ : ZMod (nn L N) →₀ ℕ;  x✝ : (co x✝¹) ((pderiv k) (b.psi L N)) ≠ 0  ⊢ 1 ≤ z -/ linarith

lemma bank_hom (s : Sys β) (j) : Hom (damp s (μ j)) (bank s μ) (emb β (e1 j)) := by
  simp [Hom, damp, bank, Matrix.sub_mul, Matrix.mul_sub, kron_emb, -mulVec_single]
  --> ⊢ emb β (diagonal μ *ᵥ e1 j) = μ j • emb β (e1 j)
  ext; /-> i✝ : κ × β;  j✝ : β  ⊢ emb β (diagonal μ *ᵥ e1 j) i✝ j✝ = (μ j • emb β (e1 j)) i✝ j✝ -/ simp [emb, diagonal_apply, Pi.single_apply]

theorem en_cert (l : Long b L w) (c : Fintype.card β ≤ 100000) (h : Zb b L z x y) (z1 : 1.5 ≤ z) {G X} (m : ∀ j, 1 ≤ μ j) (s0 : 0 < σ) (s1 : ‖Dd b.s‖ ≤ σ)
    (g1 : ‖Lv b.s b.s G‖ ≤ e) (g2 : |tr b.r G - 1| ≤ e) (x1 : ‖Lv b.s (bank b.s μ) X + G * Dd b.s * (emb β fun _ : κ => 1)ᵀ‖ ≤ e') (u t) :
    En b L (KK u μ t) (∑ j, u j * (b.ph (Dd b.s) (emb β (e1 j)) X / μ j))
      (∑ j, |u j| * ((4 * (e' + 6 * e * σ) * nuc b.r (Dd b.s) + 521 * (w * σ ^ 2)) / μ j) + |t| * y) := by
  have n := b.nice
  --> n : Nice b b.s 1 1
  obtain ⟨K, g⟩ := n.exists n
  --> K : Mat β β;  g : b.St b.s b.s 1 1 K
  have k (j) : En b L (lor (μ j)) (b.ph (Dd b.s) (emb β (e1 j)) X / μ j) ((4 * (e' + 6 * e * σ) * nuc b.r (Dd b.s) + 521 * (w * σ ^ 2)) / μ j) := by
    specialize m j
    --> m : 1 ≤ μ j
    obtain ⟨Y, y⟩ := n.solve n m (K * Dd b.s)
    --> h : Zb b L z x y✝;  Y : Mat β β;  y : μ j • Y - (Lv b.s b.s) Y = K * Dd b.s
    have a : μ j • (X * emb β (e1 j) - Y) - Lv b.s b.s (X * emb β (e1 j) - Y) =
        (G - K) * Dd b.s - (Lv b.s (bank b.s μ) X + G * Dd b.s * (emb β fun _ : κ => 1)ᵀ) * emb β (e1 j) := by
      have := n.hom.Lv (bank_hom (μ := μ) b.s j) X
      --> this : (sw 1 (emb β (e1 j))) ((Lv b.s (bank b.s μ)) X) = (Lv b.s (damp b.s (μ j))) ((sw 1 (emb β (e1 j))) X)
      simp at this; simp [Matrix.add_mul, this, sub_mul, ← y, Matrix.mul_assoc, emb_emb]; simp [Lv_eq, damp, mul_sub]; module
    --> a : μ j • (X * emb β (e1 j) - Y) - (Lv b.s b.s) (X * emb β (e1 j) - Y) = (G - K) * Dd b.s - ((Lv b.s (bank b.s μ)) X + G * Dd b.s * (emb β fun x => 1)ᵀ) * emb β (e1 j)
    have a := a ▸ n.res n m _
    --> a : μ j * ‖X * emb β (e1 j) - Y‖ ≤ 4 * ‖…‖
    grw [← m, one_mul, norm_sub_le (_ * Dd _), l2_opNorm_mul, l2_opNorm_mul, norm_le_nsq (emb _ _) zero_le_one (by simp [nsq_emb]),
      s1, x1, n.near n g, g1, show b.ph 1 1 G = tr b.r G by simp [Base.ph], g2] at a
    --> a : ‖X * emb β (e1 j) - Y‖ ≤ 4 * ((2 * e + 4 * e) * σ + e' * 1)
    have t := tr_nuc b.r0 (Dd b.s) (M' := 1) (c := 1) (by simp) (X * emb β (e1 j) - Y)
    --> t : |(tr b.r) ((sw (Dd b.s) 1) (X * emb β (e1 j) - Y))| ≤ ‖X * emb β (e1 j) - Y‖ * (nuc b.r (Dd b.s) * √1)
    have := nuc0 b.r0 (Dd b.s); have := l.pos; have := npos L
    --> this✝¹ : 0 ≤ nuc b.r (Dd b.s);  this✝ : 0 < w;  this : 0 < ↑L
    grw [a] at t
    --> t : … ≤ 4 * ((2 * e + 4 * e) * σ + e' * 1) * (nuc b.r (Dd b.s) * √1)
    filter_upwards [(dpsi_rep b.s).filter n l c g s0 s1 m y, (psi_der (L := L) b.s (φ := lor (μ j)) fun s p => by
      --> s : ℝ;  p : 0 ≤ s  ⊢ |lor (μ j) s| ≤ 1
      simp [abs_of_pos, lor_le m p]).abs.eventually_le_const (u := L * (w * σ ^ 2) / μ j) (by rw [abs_zero]; positivity)] with N p q
    --> N : ℕ
    --> p : |Sp (aa N) (lor (μ j)) (dpsi b.s L N) - ↑L * ((b.ph (Dd b.s * 1) 1) Y / μ j)| ≤ ↑L * (520 * (w * σ ^ 2) / √(μ j) / μ j)
    --> q : |(Wn (aa N) (fun s => (1 + s) * lor (μ j) s) fun x => (pderiv x) (psi b.s (nn L N) (ee N))) - Sp (aa N) (lor (μ j)) (dpsi b.s L N)| ≤ ↑L * (w * σ ^ 2) / μ j
    --> ⊢ |(Wn (aa N) (fun s => (1 + s) * lor (μ j) s) fun x => (pderiv x) (b.psi L N)) - ↑L * …| ≤ ↑L * …
    grw [← one_le_sqrt.2 m] at p
    --> p : … ≤ ↑L * (520 * (w * σ ^ 2) / 1 / μ j)
    simp [Base.ph, abs_le, mul_sub (Dd _)ᵀ, Matrix.mul_assoc] at p q t ⊢
    --> p : ↑L * ((tr b.r) ((Dd b.s)ᵀ * Y) / μ j) ≤ … + ↑L * (520 * (w * σ ^ 2) / μ j) ∧ Sp (aa N) (lor (μ j)) (dpsi b.s L N) ≤ ↑L * (520 * (w * σ ^ 2) / μ j) + ↑L * ((tr b.r) ((Dd b.s)ᵀ * Y) / μ j)
    --> q : … ≤ (Wn (aa N) (fun s => (1 + s) * lor (μ j) s) fun x => (pderiv x) (psi b.s (nn L N) (ee N))) + ↑L * (w * σ ^ 2) / μ j ∧ (Wn (aa N) (fun s => (1 + s) * lor (μ j) s) fun x => (pderiv x) (psi b.s (nn L N) (ee N))) ≤ ↑L * (w * σ ^ 2) / μ j + Sp (aa N) (lor (μ j)) (dpsi b.s L N)
    --> t : (tr b.r) ((Dd b.s)ᵀ * Y) ≤ (tr b.r) ((Dd b.s)ᵀ * (X * emb β (e1 j))) + 4 * ((2 * e + 4 * e) * σ + e') * nuc b.r (Dd b.s) ∧ (tr b.r) ((Dd b.s)ᵀ * (X * emb β (e1 j))) ≤ 4 * ((2 * e + 4 * e) * σ + e') * nuc b.r (Dd b.s) + (tr b.r) ((Dd b.s)ᵀ * Y)
    --> ⊢ ↑L * ((tr b.r) ((Dd b.s)ᵀ * (X * emb β (e1 j))) / μ j) ≤ … + … ∧ (Wn (aa N) (fun s => (1 + s) * lor (μ j) s) fun x => (pderiv x) (b.psi L N)) ≤ ↑L * ((4 * (e' + 6 * e * σ) * nuc b.r (Dd b.s) + 521 * (w * σ ^ 2)) / μ j) + ↑L * ((tr b.r) ((Dd b.s)ᵀ * (X * emb β (e1 j))) / μ j)
    exact ⟨by linear_combination p.1 + q.1 + L / μ j * t.2, by linear_combination p.2 + q.2 + L / μ j * t.1⟩
  filter_upwards [eventually_all.2 k, h.one z1] with N k h
  --> N : ℕ
  --> k : ∀ (i : κ), |(Wn (aa N) (fun s => (1 + s) * lor (μ i) s) fun x => (pderiv x) (b.psi L N)) - ↑L * ((b.ph (Dd b.s) (emb β (e1 i))) X / μ i)| ≤ ↑L * (… / μ i)
  --> h : |Wn (aa N) (fun x => 1 + x) fun x => (pderiv x) (b.psi L N)| ≤ ↑L * y
  --> ⊢ |(Wn (aa N) (fun s => (1 + s) * KK u μ t s) fun x => (pderiv x) (b.psi L N)) - ↑L * ∑ j, …| ≤ ↑L * …
  simp only [KK, mul_add (1 + _ : ℝ), mul_sum _ _ (1 + _ : ℝ), mul_left_comm _ (u _), mul_comm _ t]
  --> ⊢ |(Wn (aa N) (fun s => ∑ x, u x * ((1 + s) * lor (μ x) s) + t * (1 + s)) fun x => (pderiv x) (b.psi L N)) - …| ≤ …
  grw [Wn_add, Wn_sum, Wn_mul, add_sub_right_comm, abs_add_le, abs_mul, h, mul_sum, ← sum_sub_distrib, abs_sum_le_sum_abs, mul_add (L : ℝ), mul_sum]
  --> ⊢ ∑ i, |(Wn (aa N) (fun s => u i * ((1 + s) * lor (μ i) s)) fun x => (pderiv x) (b.psi L N)) - ↑L * (u i * ((b.ph (Dd b.s) (emb β (e1 i))) X / μ i))| + |t| * (↑L * y) ≤ ∑ i, ↑L * (|u i| * (… / μ i)) + ↑L * (|t| * y)
  simp only [Wn_mul, mul_left_comm (L : ℝ), ← mul_sub, abs_mul]; /-> ⊢ ∑ x, |u x| * |(Wn (aa N) (fun s => (1 + s) * lor (μ x) s) fun x => (pderiv x) (b.psi L N)) - ↑L * ((b.ph (Dd b.s) (emb β (e1 x))) X / μ x)| + |t| * (↑L * y) ≤ ∑ x, |u x| * (↑L * (… / μ x)) + |t| * (↑L * y) -/ grw [k]

theorem em_cert {T : Aut ι} (l : Long b L w) (c : Fintype.card β ≤ 100000) (d : Fintype.card (ι × β) ≤ 100000) (h : Weak T.o T.k T.B T.B) (b0 : T.b = 0)
    {X v} (s0 : 0 < σ) (s1 : ‖b.s.R‖ ≤ σ) (s2 : 0 < σ') (s3 : nsq v ≤ σ' ^ 2) (x1 : ‖Lv b.s (chan b.s T.k T.B T.B) X‖ ≤ e)
    (x2 : |b.ph 1 (emb β (e1 T.o)) X - 1| ≤ e) : Em b L (Vm L T v) (2 * b.ph b.s.R (emb β v) X) (12 * e * nuc b.r b.s.R * σ' + 3 * w * σ * σ') := by
  obtain ⟨⟨A, M, a, m, r⟩, G, g⟩ := rep_Fa (L := L) (h.ok b0) b.s v b0, b.nice.exists (h.nice b)
  --> A M : Matrix (ι × β) (ι × β) Tp;  a : MJet A 1 (T.sys b.s).R (T.sys b.s).Q
  --> m : Eqv M (emb β v * (emb β (e1 T.o))ᵀ)
  --> r : (fun N x => (Fa T (ee N) (nn L N - 1) x) v * psi b.s (nn L N) (ee N)) = fun N => rng (ee N) A M
  --> G : Mat β (ι × β);  g : b.St b.s (chan b.s T.k T.B T.B) 1 (emb β (e1 T.o)) G
  simp [Aut.sys, b0] at a
  --> a : MJet A 1 (chan b.s T.k T.B T.B).R (chan b.s T.k T.B T.B).Q
  obtain ⟨f, t, i⟩ := inner_lim (L := L) (bA_jet b.s) a (bD_eqv b.s) m
  --> f : ℕ → ℝ
  --> t : Tendsto f atTop (𝓝 (Rg b.s (chan b.s T.k T.B T.B) (↑L) b.s.R (emb β v * (emb β (e1 T.o))ᵀ)))
  --> i : ∀ (N : ℕ) (x : ZMod (nn L N)), ⟪rng (ee N) (bA b.s) (bD b.s 3 * up b.s.R) x, rng (ee N) A M x⟫ = f N
  have p := b.nice.ring (h.nice b) g (npos L).le b.s.R (emb β v * (emb β (e1 T.o))ᵀ)
  --> p : |Rg b.s (chan b.s T.k T.B T.B) (↑L) b.s.R (emb β v * (emb β (e1 T.o))ᵀ) - (b.ph (b.s.R * 1) (emb β v * (emb β (e1 T.o))ᵀ * emb β (e1 T.o))) G| ≤ b.wr (↑L) (Fintype.card β) (Fintype.card (ι × β)) * (‖b.s.R‖ * ‖emb β v * (emb β (e1 T.o))ᵀ‖)
  have q := tr_nuc b.r0 b.s.R (nsq_emb v) (X - G)
  --> q : |(tr b.r) ((sw b.s.R (emb β v)) (X - G))| ≤ ‖X - G‖ * (nuc b.r b.s.R * √(nsq v))
  have := nuc0 b.r0 b.s.R; have := l.pos
  --> this✝ : 0 ≤ nuc b.r b.s.R;  this : 0 < w
  grw [l.le' c d, s1, norm_mark s2 s3] at p
  --> p : … ≤ w * (σ * σ')
  grw [s3, sqrt_sq s2.le, b.nice.near (h.nice b) g, x1, x2, map_sub, map_sub] at q
  --> q : |(tr b.r) ((sw b.s.R (emb β v)) X) - (tr b.r) ((sw b.s.R (emb β v)) G)| ≤ (2 * e + 4 * e) * (nuc b.r b.s.R * σ')
  refine ((t.sub_const (b.ph b.s.R (emb β v) X)).abs.eventually_le_const (u := 6 * e * nuc b.r b.s.R * σ' + 1.5 * w * σ * σ') ?_).mono fun N e => ?_
  --> ⊢ |Rg b.s (chan b.s T.k T.B T.B) (↑L) b.s.R (emb β v * (emb β (e1 T.o))ᵀ) - (b.ph b.s.R (emb β v)) X| < 6 * e * nuc b.r b.s.R * σ' + 1.5 * w * σ * σ'
  · simp [Matrix.mul_assoc, emb_emb] at p
    --> p : |… - (b.ph b.s.R (emb β v)) G| ≤ w * (σ * σ')
    grw [abs_sub_le _ (b.ph b.s.R (emb β v) G), p, abs_sub_comm]; erw [Base.ph, LinearMap.comp_apply, LinearMap.comp_apply]
    --> ⊢ w * (σ * σ') + |(tr b.r) ((sw b.s.R (emb β v)) X) - (tr b.r) ((sw b.s.R (emb β v)) G)| < …
    linarith [(by positivity : 0 < w * σ * σ')]
  --> x1 : ‖(Lv b.s (chan b.s T.k T.B T.B)) X‖ ≤ e✝;  x2 : |(b.ph 1 (emb β (e1 T.o))) X - 1| ≤ e✝
  --> q : … ≤ (2 * e✝ + 4 * e✝) * (nuc b.r b.s.R * σ');  N : ℕ
  --> e : |f N - (b.ph b.s.R (emb β v)) X| ≤ 6 * e✝ * nuc b.r b.s.R * σ' + 1.5 * w * σ * σ'
  --> ⊢ |⟪b.psi L N, Vm L T v N * b.psi L N⟫ - ↑L * (2 * (b.ph b.s.R (emb β v)) X)| ≤ ↑L * (12 * e✝ * nuc b.r b.s.R * σ' + 3 * w * σ * σ')
  suffices ⟪b.psi L N, Vm L T v N * b.psi L N⟫ = ∑ _ : ZMod (nn L N), aa N * (2 * f N) by
    --> this : ⟪b.psi L N, Vm L T v N * b.psi L N⟫ = ∑ x, aa N * (2 * f N)
    grw [this, ← mul_sum, sum_const, card_univ, ZMod.card, nsmul_eq_mul, ← mul_assoc, aa_nn, ← mul_sub, ← mul_sub, abs_mul, abs_mul, e]; simp; /-> ⊢ ↑L * (2 * (6 * e✝ * nuc b.r b.s.R * σ' + 1.5 * w * σ * σ')) ≤ … -/ linarith
  --> ⊢ ⟪b.psi L N, Vm L T v N * b.psi L N⟫ = ∑ x, aa N * (2 * f N)
  rw [inner_Ex, mul_left_comm, ← inner_Ex, Vm, Fx, sum_inner]
  --> ⊢ ∑ i, ⟪(cre (Ha i)) (ee N • (Fa T (ee N) (nn L N - 1) i) v), b.psi L N * b.psi L N⟫ = ∑ x, aa N * (2 * f N)
  refine sum_congr rfl fun x _ => ?_
  --> x : ZMod (nn L N);  x✝ : x ∈ univ
  --> ⊢ ⟪(cre (Ha x)) (ee N • (Fa T (ee N) (nn L N - 1) x) v), b.psi L N * b.psi L N⟫ = aa N * (2 * f N)
  rw [inner_cre, ← i N x, ← congrFun₂ r N x, ← ee_sq]; simp [der_psi, inner_Ex, mul_add]; /-> ⊢ ee N * (ee N * Ex ((Fa T (ee N) (nn L N - 1) x) v * (b.psi L N * rng (ee N) (bA b.s) (bD b.s 3 * up b.s.R) x))) + ee N * (ee N * Ex ((Fa T (ee N) (nn L N - 1) x) v * (b.psi L N * rng (ee N) (bA b.s) (bD b.s 3 * up b.s.R) x))) = ee N ^ 2 * (2 * Ex (rng (ee N) (bA b.s) (bD b.s 3 * up b.s.R) x * ((Fa T (ee N) (nn L N - 1) x) v * psi b.s (nn L N) (ee N)))) -/ ring_nf

def Xi (T : Aut ι) (v : ι → ℝ) (w σ μ : ℝ) : ℝ := (∑ c, v c * (Pg T 0 *ᵥ v) c / (μ + T.k c) + 520 * (w * σ ^ 2) / √μ) / μ

lemma KK_le {c s} (m : ∀ j, 1 ≤ μ j ∧ 0 ≤ u j) (h : 0 ≤ s) : c ≤ KK u μ c s ∧ KK u μ c s ≤ KK u μ c 0 := by
  simp only [KK, le_add_iff_nonneg_left, add_le_add_iff_right, lor]
  --> ⊢ 0 ≤ ∑ j, u j * (s + μ j ^ 2)⁻¹ ∧ ∑ j, u j * (s + μ j ^ 2)⁻¹ ≤ ∑ j, u j * (0 + μ j ^ 2)⁻¹
  exact ⟨sum_nonneg fun j _ => by cases m j; positivity, sum_le_sum fun j _ => by cases m j; /-> j : κ;  x✝ : j ∈ univ;  left✝ : 1 ≤ μ j;  right✝ : 0 ≤ u j  ⊢ u j * (s + μ j ^ 2)⁻¹ ≤ u j * (0 + μ j ^ 2)⁻¹ -/ gcongr⟩

theorem vb_cert {T : Aut ι} {U : Aut ι'} {deg o E v d c} (hL : (150 : ℝ) ≤ L) (h : T.Gr deg) (e : Err L T 3 o δ) (k : Kv T o) (l : Long base1 L w)
    (n : Fintype.card ι ≤ 100000) (s : U.Sub T E) (d0 : d = outv T o - E *ᵥ v) (d1 : ∀ c, deg c ≠ 3 → d c = 0) (d2 : ∀ c, deg c ≠ 3 → o c = 0) (s0 : 0 < σ) (s1 : nsq d ≤ σ ^ 2)
    (m : ∀ j, 1 ≤ μ j ∧ 0 ≤ u j) (c0 : 0 ≤ c) (x0 : (√(54 * δ) + 2e-23) ^ 2 ≤ x) :
    Vb L (Vm L U v) (KK u μ c) (1.125 * (∑ j, u j * Xi T d w σ (μ j) + c * (7 * σ ^ 2)) + 9 * KK u μ c 0 * x) (1.125 * Xi T d w σ 1 + 9 * 1 * x) := by
  obtain ⟨a, b⟩ := Fa_spec h l n s0 s1
  --> a : ∀ᶠ (N : ℕ) in atTop, ∀ (x : ZMod (nn L N)), ‖(Fa T (ee N) (nn L N - 1) x) d‖ ^ 2 ≤ 7 * σ ^ 2
  --> b : ∀ (μ : ℝ), 1 ≤ μ → ∀ᶠ (N : ℕ) in atTop, (Sp (aa N) (lor μ) fun x => (Fa T (ee N) (nn L N - 1) x) d) ≤ ↑L * ((∑ c, d c * (Pg T 0 *ᵥ d) c / (μ + T.k c) + 520 * (w * σ ^ 2) / √μ) / μ)
  filter_upwards [V_flux hL h e k, a, b 1 le_rfl, eventually_all.2 fun j => b _ (m j).1] with N ⟨V, v1, v2⟩ a b b'
  --> N : ℕ;  V : ZMod (nn L N) → P (ZMod (nn L N))
  --> v1 : (aa N / 4) • Vp (aa N) (cR (aa N) (nn L N)) (nn L N) = Fx (ee N) V
  --> v2 : ∀ (x : ZMod (nn L N)), V x ∈ Chaos 3 ∧ ‖V x - (Fa T (ee N) (nn L N - 1) x) (outv T o)‖ ≤ √(54 * δ) + 2e-23
  --> a : ∀ (x : ZMod (nn L N)), ‖(Fa T (ee N) (nn L N - 1) x) d‖ ^ 2 ≤ 7 * σ ^ 2
  --> b : (Sp (aa N) (lor 1) …) ≤ ↑L * ((∑ c, d c * (Pg T 0 *ᵥ d) c / (1 + T.k c) + 520 * (w * σ ^ 2) / √1) / 1)
  --> b' : ∀ (i : κ), (Sp (aa N) (lor (μ i)) fun x => (Fa T (ee N) (nn L N - 1) x) d) ≤ ↑L * ((∑ c, d c * (Pg T 0 *ᵥ d) c / (μ i + T.k c) + 520 * (w * σ ^ 2) / √(μ i)) / μ i)
  --> ⊢ ∃ U_1, (aa N / 4) • Vp (aa N) (cR (aa N) (nn L N)) (nn L N) = Vm L U v N + Fx (ee N) U_1 ∧ (∀ (x : ZMod (nn L N)), U_1 x ∈ Chaos 3) ∧ Sp (aa N) (KK u μ c) U_1 ≤ ↑L * … ∧ Sp (aa N) (lor 1) U_1 ≤ ↑L * (1.125 * Xi T d w σ 1 + 9 * 1 * x)
  have k {φ t y} (p : ∀ s, 0 ≤ s → 0 ≤ φ s) (q : ∀ s, 0 ≤ s → φ s ≤ t) (e : Sp (n := nn L N) (aa N) φ (Fa T (ee N) (nn L N - 1) · d) ≤ L * y) :
      Sp (aa N) φ (fun x => Fa T (ee N) (nn L N - 1) x d + (V x - Fa T (ee N) (nn L N - 1) x (outv T o))) ≤ L * (1.125 * y + 9 * t * x) := by
    have := aa_pos N; have := (p 0 le_rfl).trans (q 0 le_rfl)
    --> this✝ : 0 < aa N;  this : 0 ≤ t
    rw [Sp] at e
    --> e : aa N * Wn (aa N) φ (act Ha fun x => (Fa T (ee N) (nn L N - 1) x) d) ≤ ↑L * y
    grw [Sp, _root_.funext (act_vadd Ha _ _), ← Pi.add_def, Wn_tri _ _ _ _ p (t := 8⁻¹) (by simp), Wn_le _ _ (act Ha fun _ => _ - _) q, hat_norm]
    --> ⊢ aa N * ((1 + 8⁻¹) * Wn (aa N) φ (act Ha fun x => (Fa T (ee N) (nn L N - 1) x) d) + (1 + 8⁻¹⁻¹) * (t * ∑ x, ‖V x - …‖ ^ 2)) ≤ ↑L * (1.125 * y + 9 * t * x)
    linear_combination 9 / 8 * e + 9 * t * sum_le_L fun y => (pow_le_pow_left₀ (norm_nonneg _) (v2 y).2 2).trans x0
  exact ⟨_, by simp [v1, d0, s.Fa _ _ _, Vm, Fx, smul_sub], fun x => by
    --> x0 : (√(54 * δ) + 2e-23) ^ 2 ≤ x✝
    --> k : ∀ {φ : ℝ → ℝ} {t y : ℝ}, (∀ (s : ℝ), 0 ≤ s → 0 ≤ φ s) → (∀ (s : ℝ), 0 ≤ s → φ s ≤ t) → … → … ≤ ↑L * (1.125 * y + 9 * t * x✝)
    --> x : ZMod (nn L N)
    --> ⊢ (Fa T (ee N) (nn L N - 1) x) d + (V x - (Fa T (ee N) (nn L N - 1) x) (outv T o)) ∈ Chaos 3
    simpa [d0] using add_mem (Fa_chaos h (ee N) x pred_lt d1) (sub_mem (v2 x).1 (Fa_chaos (v := outv T o) h (ee N) x pred_lt (by simp +contextual [outv, d2]))),
    k (fun _ p => c0.trans (KK_le m p).1) (fun _ p => (KK_le m p).2) (Sp_KK_le (fun j => (m j).2) c0 b' a),
    k (fun _ p => (lor_le le_rfl p).1.le) (fun _ p => (lor_le le_rfl p).2.2) b⟩

theorem Tot.fb {s : Sys ι} {S T E H c} {f : κ → ℝ} (h : Tot (L := L) s S T H) (n : Nice b s E 1) (l : Long b L w) (d : Fintype.card ι ≤ 100000)
    (m : ∀ j, 1 ≤ μ j ∧ 0 ≤ u j) (c0 : 0 ≤ c) (s0 : 0 < σ ∧ σ ≤ 1e40 ∧ 0 < σ') (s1 : ‖S‖ ≤ σ) (t1 : ‖T‖ ≤ σ') (t2 : ‖T * E‖ ≤ e)
    (p : ∀ j, Fil b δ s E (S * E) (μ j) (f j)) (q : Dom b δ s E (S * E) y) : Fb L H (KK u μ c) (∑ j, u j * (exp (δ * 2000) * f j + 1e-64 +
      520 * (w * σ ^ 2) / √(μ j) / μ j) + c * (exp (δ * 2000) * y + 1e-150 + 2 * (w * σ ^ 2))) √(e * 4 * e * 1.1 + 2 * (w * σ' ^ 2)) := by
  obtain ⟨K, g, y⟩ : ∃ K, b.St s s E E K ∧ Kᵀ = K := let ⟨K, a, c⟩ := n.exists n
    have : b.ph E E Kᵀ = 1 := .trans (congrArg (tr b.r) (by simp [Matrix.mul_assoc])) ((tr_tr _).trans c)
    ⟨(2⁻¹ : ℝ) • (K + Kᵀ), by norm_num [Base.St, Lv_tr, a, c, this, add_comm]⟩
  --> ⊢ Fb L H (KK u μ c) (… + c * (rexp (δ * 2000) * y✝ + 1e-150 + 2 * (w * σ ^ 2))) …
  obtain ⟨U, V, r, r', h⟩ := h.split
  --> U V : Fld L;  r : Rep s S U;  r' : Rep s T V
  --> h : ∀ (N : ℕ), H N = ∑ x, (cre (Ha x)) (ee N • U N x) + aa N • ∑ x, V N x
  choose X x using fun j => n.solve n (m j).1 (K * S)
  --> X : κ → Mat ι ι;  x : ∀ (j : κ), μ j • X j - (Lv s s) (X j) = K * S
  filter_upwards [r.var n l d g s0.1 s1, r'.var n l d g s0.2.2 t1, eventually_all.2 fun j => r.filter n l d g s0.1 s1 (m j).1 (x j)] with N v v' f
  --> p : ∀ (j : κ), Fil b δ s E (S * E) (μ j) (f✝ j);  N : ℕ
  --> v : ∀ (x : ZMod (nn L N)), ‖U N x‖ ^ 2 ≤ (b.ph (S * E) (S * E)) K + 2 * (w * σ ^ 2)
  --> v' : ∀ (x : ZMod (nn L N)), ‖V N x‖ ^ 2 ≤ (b.ph (T * E) (T * E)) K + 2 * (w * σ' ^ 2)
  --> f : ∀ (i : κ), |Sp (aa N) (lor (μ i)) (U N) - ↑L * ((b.ph (S * E) E) (X i) / μ i)| ≤ ↑L * (520 * (w * σ ^ 2) / √(μ i) / μ i)
  --> ⊢ ∃ U W, H N = Fx (ee N) U + W ∧ Sp (aa N) (KK u μ c) U ≤ ↑L * (∑ j, u j * (rexp (δ * 2000) * f✝ j + 1e-64 + 520 * (w * σ ^ 2) / √(μ j) / μ j) + …) ∧ ‖W‖ ≤ ↑L * …
  refine ⟨_, _, h N, Sp_KK_le (fun j => (m j).2) c0 (fun j => ?_) fun x => by grw [v, n.compare g (by grw [l2_opNorm_mul, norm_iso n.iso, s1, s0.2.1, mul_one]) q], ?_⟩
  --> j : κ
  --> ⊢ Sp (aa N) (lor (μ j)) (U N) ≤ ↑L * (rexp (δ * 2000) * f✝ j + 1e-64 + 520 * (w * σ ^ 2) / √(μ j) / μ j)
  · linear_combination le_of_abs_le (f j) + (L : ℝ) * n.flux (m j).1 g y (x j) (s1.trans s0.2.1) (p j)
  --> ⊢ ‖aa N • ∑ x, V N x‖ ≤ ↑L * √(e * 4 * e * 1.1 + 2 * (w * σ' ^ 2))
  have a := (aa_pos N).le
  --> a : 0 ≤ aa N
  grw [norm_smul_of_nonneg a, norm_sum_le]; refine sum_le_L fun x => le_sqrt_of_sq_le ?_
  --> x : ZMod (nn L N)  ⊢ ‖V N x‖ ^ 2 ≤ e * 4 * e * 1.1 + 2 * (w * σ' ^ 2)
  have := (norm_nonneg _).trans t2
  --> this : 0 ≤ e
  grw [v', Base.ph, LinearMap.comp_apply, le_of_abs_le (b.abs _), norm_sw, n.norm n g, t2, t2]

theorem hb_cert {T : Aut ι} (h : T.Ok) (b : Base β) {v} {p q : κ → ι → ℝ} (l : ∀ j, 1 ≤ μ j ∧ T.Leg (p j) (μ j) 0 (u j) ∧ T.Leg (q j) (μ j) (u j) (-2 * u j))
    (z : ∀ c, T.b c * v c = 0) (k : ∑ j, |u j| * (3 * exp (-L)) ≤ 1e-30) (w e : ℝ) :
    ∃ H, Tot (L := L) (T.sys b.s) ((emb β (v + ∑ j, p j) + w • (emb β (e1 T.o) * b.s.R)) * (emb β (e1 T.o))ᵀ)
      ((emb β (v + ∑ j, p j + ∑ j, q j) * b.s.R - e • emb β (e1 T.o)) * (emb β (e1 T.o))ᵀ) H ∧
      Hb b L H (Vm L T v) (KK (fun j => u j * (2 * μ j)) μ w) e := by
  obtain ⟨H, t, a⟩ := tot_H (L := L) h b.s v (fun j => (l j).2.1) (fun j => (l j).2.2) z w e
  --> H : (N : ℕ) → P (ZMod (nn L N))
  --> t : Tot (T.sys b.s) ((emb β (v + ∑ j, p j) + w • (emb β (e1 T.o) * b.s.R)) * (emb β (e1 T.o))ᵀ) ((emb β (v + ∑ j, p j + ∑ j, q j) * b.s.R - e • emb β (e1 T.o)) * (emb β (e1 T.o))ᵀ) H
  --> a : ∀ (N : ℕ) (f : P (ZMod (nn L N))), have ψ := psi b.s (nn L N) (ee N); ⟪f, H N⟫ = ⟪f, (Fx (ee N) fun x => (Fa T (ee N) (nn L N - 1) x) v) * ψ⟫ + w * ∑ x, ⟪(der (Ha x)) f, (der (Ha x)) ψ⟫ - ↑L * e * ⟪f, ψ⟫ + ∑ j, u j * ∑ x, ⟪(der (Ha x)) f, act (aa N • (Kt (nn L N) (1 - aa N * μ j) + (Kt (nn L N) (1 - aa N * μ j))ᵀ)) (fun y => (der (Ha y)) ψ) x⟫
  refine ⟨H, t, (eventually_all.2 fun j => Kt_lim (L := L) (l j).1 (exp_pos (-L))).mono fun N c => ?_⟩
  --> N : ℕ
  --> c : ∀ (i : κ), ∃ φ, aa N • (Kt (nn L N) (1 - aa N * μ i) + (Kt (nn L N) (1 - aa N * μ i))ᵀ) = circ φ ∧ ∀ (k : ZMod (nn L N)), |φ k - 2 * μ i * lor (μ i) (ss (aa N) k)| ≤ rexp (-↑L) + 2 * rexp (-↑L) / μ i
  --> ⊢ ∃ φ, (∀ (k : ZMod (nn L N)), |φ k - KK (fun j => u j * (2 * μ j)) μ w (ss (aa N) k)| ≤ 1e-30) ∧ ∀ (f : P (ZMod (nn L N))), ⟪f, H N⟫ = ⟪f, Vm L T v N * b.psi L N⟫ + ∑ k, φ k * ⟪(pderiv k) f, (pderiv k) (b.psi L N)⟫ - ↑L * e * ⟪f, b.psi L N⟫
  choose φ c d using c
  --> φ : κ → ZMod (nn L N) → ℝ
  --> c : ∀ (i : κ), aa N • (Kt (nn L N) (1 - aa N * μ i) + (Kt (nn L N) (1 - aa N * μ i))ᵀ) = circ (φ i)
  --> d : ∀ (i : κ) (k : ZMod (nn L N)), |φ i k - 2 * μ i * lor (μ i) (ss (aa N) k)| ≤ rexp (-↑L) + 2 * rexp (-↑L) / μ i
  refine ⟨fun k => ∑ j, u j * φ j k + w, fun i => ?_, fun f => ?_⟩
  --> i : ZMod (nn L N)
  --> ⊢ |(fun k => ∑ j, u j * φ j k + w) i - KK (fun j => u j * (2 * μ j)) μ w (ss (aa N) i)| ≤ 1e-30
  · grw [← k, KK, add_sub_add_right_eq_sub, ← sum_sub_distrib, abs_sum_le_sum_abs]; gcongr with j
    --> j : κ;  a✝ : j ∈ univ
    --> ⊢ |u j * φ j i - u j * (2 * μ j) * lor (μ j) (ss (aa N) i)| ≤ |u j| * (3 * rexp (-↑L))
    grw [mul_assoc, ← mul_sub, abs_mul, d, ← (l j).1]; /-> ⊢ |u j| * (rexp (-↑L) + 2 * rexp (-↑L) / 1) ≤ |u j| * (3 * rexp (-↑L)) -/ linarith
  --> f : P (ZMod (nn L N))
  --> ⊢ ⟪f, H N⟫ = ⟪f, Vm L T v N * b.psi L N⟫ + ∑ k, (fun k => ∑ j, u j * φ j k + w) k * … - ↑L * e * ⟪f, b.psi L N⟫
  simp only [Vm, a, c, inner_circ, der_eq, ← act.eq_1, hat_hat, hat_inner, add_mul, sum_add_distrib, sum_mul, mul_sum, mul_assoc, sum_comm (γ := κ) (α := ZMod _)]; ring

end Phi
end
end

section -- P.Frame



noncomputable section
namespace Phi
set_option maxHeartbeats 300000
set_option autoImplicit false
open Finset Filter Topology Real
open Matrix Matrix.Norms.L2Operator Kronecker
/-! Certificates in the basis that the numerics use. -/
fins β ι κ
structure Fr (s : Sys β) (W V r : Mat β β) (o : β → ℝ) (ρ ε : ℝ) where
  (b : Base β) (O C A Z : Mat β β) (μ : ℝ) (a : A = O * W) (z : Z = V * C) (o1 : ‖O‖ ≤ 1) (c1 : ‖C‖ ≤ 1) (az : A * Z = 1) (za : Z * A = 1)
  (sys : b.s = cj A Z (damp s μ)) (zo : vecMulVec b.o b.o = A * vecMulVec o o * Z) (rho : b.ρ = ρ) (gam : b.γ ≤ 2) (mu : |μ| ≤ ε)
  (near : ∀ X, |tr b.r (sw Z Z X) - trm r X| ≤ ε * ‖sw Z Z X‖)
variable {s : Sys β} {W V r : Mat β β} {o : β → ℝ} {ρ ε σ σ' τ e e' x y w h' δ δ' : ℝ} {L : ℕ} [NeZero L] {b : Base β}

theorem frame {γ ν ξ} (i : ‖W * V - (1.1 : ℝ) • 1‖ ≤ 0.1) (n : nsq o = 1) (w1 : W *ᵥ o = o) (w2 : Wᵀ *ᵥ o = o) (p : Pos r) (sy : rᵀ = r)
    (d : Pos ((2 : ℝ) • (vecMulVec o o - s.Qᵀ * (Wᵀ * W)) - (1.2 : ℝ) • ((W * s.R)ᵀ * (W * s.R)) - (γ + 0.013) • (Wᵀ * W)))
    (l : ‖W * (s.Q * r + r * s.Qᵀ + s.R * r * s.Rᵀ) * Wᵀ‖ ≤ ν) (x : √(nsq ((W * r - 1) *ᵥ o)) ≤ ξ)
    (k : 20 * (Fintype.card β * ν) ≤ ε ∧ ε ≤ 1e-9 ∧ trm r (Wᵀ * W) + 3 * ξ ≤ 1.09 ∧ 0.5 ≤ ρ ∧ γ ≤ 2 ∧ ρ + 2 * trm r (Wᵀ * W) + 6 * ξ ≤ γ + 0.999) :
    Nonempty (Fr s W V r o ρ ε) := by
  have c (X : Mat β β) : ‖X‖ ≤ ‖W * V * X‖ := by
    have := norm_sub_le (W * V * X) ((W * V - (1.1 : ℝ) • 1) * X)
    --> this : ‖W * V * X - (W * V - 1.1 • 1) * X‖ ≤ ‖W * V * X‖ + ‖(W * V - 1.1 • 1) * X‖
    grw [l2_opNorm_mul (_ - _), i] at this; norm_num [sub_mul, norm_smul] at this; /-> this : 11 / 10 * ‖X‖ ≤ ‖W * V * X‖ + 1 / 10 * ‖X‖ -/ linarith
  obtain ⟨C, a⟩ : ∃ C, W * V * C = 1 := LinearMap.surjective_of_injective (f := .mulLeft ℝ (W * V))
    ((injective_iff_map_eq_zero _).2 fun X (e : _ * X = 0) => by simpa [e] using c X) 1
  specialize c C; grw [a, norm_one_le] at c
  --> c : ‖C‖ ≤ 1
  rw [mul_assoc] at a; generalize z : V * C = Z at a
  --> Z : Matrix β β ℝ;  z : V * C = Z;  a : W * Z = 1
  have a' := mul_eq_one_comm.1 a; have n0 := (norm_nonneg _).trans l
  --> a' : Z * W = 1;  n0 : 0 ≤ ν
  replace p : PosF (trm r ∘ₗ sw W W) := fun _ q => p.posF sy _ (q.sw W)
  have q := p.near n (ξ := ξ) (fun X => by
    --> X : Mat β β  ⊢ |(trm r ∘ₗ sw W W) (vecMulVec o o * X) - o ⬝ᵥ X *ᵥ o| ≤ ξ * ‖X‖
    have := bil_abs X o ((W * r - 1) *ᵥ o)
    --> this : |o ⬝ᵥ X *ᵥ (W * r - 1) *ᵥ o| ≤ ‖X‖ * (√(nsq o) * √(nsq ((W * r - 1) *ᵥ o)))
    grw [n, x] at this; refine le_trans (le_of_eq ?_) (this.trans_eq (by simp [mul_comm]))
    --> this : |o ⬝ᵥ X *ᵥ (W * r - 1) *ᵥ o| ≤ ‖X‖ * (√1 * ξ)
    --> ⊢ |(trm r ∘ₗ sw W W) (vecMulVec o o * X) - o ⬝ᵥ X *ᵥ o| = |o ⬝ᵥ X *ᵥ (W * r - 1) *ᵥ o|
    simp [trm_eq, ← mul_assoc, mul_vecMulVec, vecMulVec_mul, w2, sub_mulVec, mul_sub, dotProduct_comm (r *ᵥ o), ← dotProduct_mulVec, mulVec_sub]) ((sqrt_nonneg _).trans x)
  --> q : ∀ (X : Mat β β), |(trm r ∘ₗ sw W W) X - o ⬝ᵥ X *ᵥ o| ≤ ((trm r ∘ₗ sw W W) 1 - 1 + 3 * ξ) * ‖X‖
  have h : Hom s (cj W Z s) W := by simp [Hom, cj, mul_assoc, a']
  have t : (trm r ∘ₗ sw W W) 1 = trm r (Wᵀ * W) := by simp
  obtain ⟨k1, k2, k3, k4, k5, k6⟩ := k
  --> k1 : 20 * (↑(Fintype.card β) * ν) ≤ ε;  k2 : ε ≤ 1e-9;  k3 : (trm r) (Wᵀ * W) + 3 * ξ ≤ 1.09
  --> k4 : 0.5 ≤ ρ;  k5 : γ ≤ 2;  k6 : ρ + 2 * (trm r) (Wᵀ * W) + 6 * ξ ≤ γ + 0.999
  obtain ⟨b, O, μ, j, b1, b2, b3, b4, b5, b6⟩ := perron (s := cj W Z s) (γ := γ) (ρ := ρ) (ν := Fintype.card β * ν) p n (fun u => by
      --> u : β → ℝ
      --> ⊢ 2 * u ⬝ᵥ (cj W Z s).Q *ᵥ u + 1.2 * nsq ((cj W Z s).R *ᵥ u) + (γ + 13e-3) * nsq u ≤ 2 * (u ⬝ᵥ o) ^ 2
      have := d (Z *ᵥ u)
      --> this : 0 ≤ Z *ᵥ u ⬝ᵥ (2 • (vecMulVec o o - s.Qᵀ * (Wᵀ * W)) - 1.2 • ((W * s.R)ᵀ * (W * s.R)) - (γ + 13e-3) • (Wᵀ * W)) *ᵥ Z *ᵥ u
      have e : Z *ᵥ u ⬝ᵥ o = u ⬝ᵥ o := by nth_rw 1 [← w2]; /-> ⊢ Z *ᵥ u ⬝ᵥ Wᵀ *ᵥ o = u ⬝ᵥ o -/ simp [dot_tr, a]
      have i : W *ᵥ Z *ᵥ u = u := by simp [a]
      simp [sub_mulVec, smul_mulVec, ← mulVec_mulVec, dot_tr, vecMulVec_mulVec, dotProduct_comm o, e, i, cj, nsq, dotProduct_comm _ u] at this ⊢; linarith) q
    (fun X => by
      --> X : Mat β β  ⊢ |(trm r ∘ₗ sw W W) ((Lv (cj W Z s) (cj W Z s)) X)| ≤ ↑(Fintype.card β) * ν * ‖X‖
      grw [← l, ← trm_le, ← trm_sw, LinearMap.comp_apply, h.Lv h]; generalize sw W W X = X
      --> ⊢ |(trm r) ((Lv s s) X)| ≤ |(trm (s.Q * r + r * s.Qᵀ + s.R * r * s.Rᵀ)) X|
      simp [trm_eq, Lv_eq, mul_add, add_mul, mul_assoc, trace_mul_comm s.Q, trace_mul_comm s.R, add_comm])
    ⟨by positivity, nonneg_of_mul_nonneg_left ((abs_nonneg _).trans (q 1)) (norm_pos_iff.2 fun e => by rw [← one_mulVec o, e] at n; /-> n : nsq (0 *ᵥ o) = 1;  e : 1 = 0  ⊢ False -/ simp [nsq] at n),
      by linarith, by linarith, by linarith, by linarith⟩
  --> b : Base β;  O : Mat β β;  μ : ℝ;  j : O * Oᵀ = 1;  b1 : b.s = cj Oᵀ O (damp (cj W Z s) μ)
  --> b2 : b.o = Oᵀ *ᵥ o;  b3 : b.ρ = ρ;  b4 : b.γ = γ;  b5 : |μ| ≤ 20 * (↑(Fintype.card β) * ν)
  --> b6 : ∀ (X : Mat β β), |(tr b.r) ((sw O O) X) - (trm r ∘ₗ sw W W) X| ≤ 20 * (↑(Fintype.card β) * ν) * ‖X‖
  have j' := mul_eq_one_comm.1 j
  --> j' : Oᵀ * O = 1
  refine ⟨b, Oᵀ, C * O, _, Z * O, μ, rfl, by rw [← z, mul_assoc], norm_iso j, by grw [l2_opNorm_mul, c, norm_iso j', mul_one], ?_, ?_, ?_, ?_, b3, b4 ▸ k5, b5.trans k1, fun X => ?_⟩
  --> ⊢ Oᵀ * W * (Z * O) = 1
  iterate 3 · simp [b1, cj, damp, mul_sub, sub_mul, mul_assoc, cancel a, cancel j, j', a']
  --> ⊢ vecMulVec b.o b.o = Oᵀ * W * vecMulVec o o * (Z * O)
  · have : vecMulVec o o = W * vecMulVec o (Wᵀ *ᵥ o) * Z := by simp [mul_vecMulVec, vecMulVec_mul, w1, mulVec_transpose, a]
    rw [b2, ← mul_vecMulVec, mulVec_transpose, ← vecMulVec_mul]; nth_rw 1 [this]; /-> ⊢ Oᵀ * (W * vecMulVec o (Wᵀ *ᵥ o) * Z * O) = Oᵀ * W * vecMulVec o o * (Z * O) -/ simp [w2, mul_assoc]
  --> X : Mat β β  ⊢ |(tr b.r) ((sw (Z * O) (Z * O)) X) - (trm r) X| ≤ ε * ‖(sw (Z * O) (Z * O)) X‖
  have := b6 (sw Oᵀ Oᵀ (sw (Z * O) (Z * O) X)); have e0 := (abs_nonneg _).trans (b5.trans k1)
  --> this : |(tr b.r) ((sw O O) ((sw Oᵀ Oᵀ) ((sw (Z * O) (Z * O)) X))) - (trm r ∘ₗ sw W W) ((sw Oᵀ Oᵀ) ((sw (Z * O) (Z * O)) X))| ≤ 20 * (↑(Fintype.card β) * ν) * ‖(sw Oᵀ Oᵀ) ((sw (Z * O) (Z * O)) X)‖
  --> e0 : 0 ≤ ε
  grw [k1, norm_sw, norm_tr, norm_iso j', norm_iso j'] at this
  --> this : … ≤ ε * (1 * ‖(sw (Z * O) (Z * O)) X‖ * 1)
  simpa [sw_sw, mul_assoc, cancel j, j', a', -sw_apply, show sw 1 1 X = X by simp] using this

lemma norm_kron (C : Mat β β) : ‖(1 : Mat ι ι) ⊗ₖ C‖ ≤ ‖C‖ := norm_le_nsq _ (norm_nonneg _) fun u => by
  --> ⊢ nsq (kroneckerMap (fun x1 x2 => x1 * x2) 1 C *ᵥ u) ≤ ‖C‖ ^ 2 * nsq u
  simpa [nsq_sum, kron_vec, Fintype.sum_prod_type, mul_sum] using sum_le_sum (s := univ) fun c _ => nsq_mul C fun i => u (c, i)
lemma norm_emb {v : ι → ℝ} (p : 0 < σ) (h : nsq v ≤ σ ^ 2) : ‖emb β v‖ ≤ σ := norm_le_nsq _ p.le fun u => by have := nsq0 u; /-> this : 0 ≤ nsq u  ⊢ nsq (emb β v *ᵥ u) ≤ σ ^ 2 * nsq u -/ grw [nsq_emb, h]
lemma Hom.chan {t : Sys β} {Z μ} (h : Hom t (damp s μ) Z) (k : ι → ℝ) (B B') : Hom (chan t k B B') (damp (chan s k B B') μ) (1 ⊗ₖ Z) := by
  simp [Hom, damp, sub_mul, sub_eq_iff_eq_add] at h
  --> h : s.Q * Z = Z * t.Q + μ • Z ∧ s.R * Z = Z * t.R
  simp [Hom, Phi.chan, damp, sub_mul, add_mul, mul_add, mul_sub, ← mul_kronecker_mul, h, kronecker_add, kronecker_smul]; /-> ⊢ kroneckerMap (fun x1 x2 => x1 * x2) 1 (Z * t.Q) + μ • kroneckerMap (fun x1 x2 => x1 * x2) 1 Z - kroneckerMap (fun x1 x2 => x1 * x2) (diagonal k) Z + kroneckerMap (fun x1 x2 => x1 * x2) B' (Z * t.R) - μ • kroneckerMap (fun x1 x2 => x1 * x2) 1 Z = kroneckerMap (fun x1 x2 => x1 * x2) 1 (Z * t.Q) - kroneckerMap (fun x1 x2 => x1 * x2) (diagonal k) Z + kroneckerMap (fun x1 x2 => x1 * x2) B' (Z * t.R) -/ abel
lemma ph_tr (E : Mat ι β) (F : Mat κ β) (X) : b.ph E F Xᵀ = b.ph F E X := (tr_tr _).symm.trans (congrArg (tr _) (by simp [Matrix.mul_assoc]))
lemma abs_mono {h} (a : |x - L * h| ≤ L * δ) (e : |h - h'| + δ ≤ δ') : |x - L * h'| ≤ L * δ' := by
  grw [abs_sub_le _ (L * h), a, ← e, ← mul_sub, abs_mul]; simp; /-> ⊢ ↑L * δ + ↑L * |h - h'| ≤ ↑L * (|h - h'| + δ) -/ linarith

namespace Fr
variable (f : Fr s W V r o ρ ε)
include f in
lemma e0 : 0 ≤ ε := (abs_nonneg _).trans f.mu
lemma hom : Hom f.b.s (damp s f.μ) f.Z := by simp [Hom, f.sys, cj, ← mul_assoc, f.za]
lemma R : f.b.s.R = f.A * s.R * f.Z := by rw [f.sys]; /-> ⊢ (cj f.A f.Z (damp s f.μ)).R = f.A * s.R * f.Z -/ rfl
lemma D : Dd f.b.s = f.A * Dd s * f.Z := by simp [f.sys, Dd, cj, damp, mul_sub, sub_mul, mul_add, add_mul, mul_assoc, cancel f.za, f.az]; /-> ⊢ f.A * (s.R * f.Z) + (f.A * (s.Q * (s.R * f.Z)) - f.μ • (f.A * (s.R * f.Z))) - (f.A * (s.R * (s.Q * f.Z)) - f.μ • (f.A * (s.R * f.Z))) = f.A * (s.R * f.Z) + f.A * (s.Q * (s.R * f.Z)) - f.A * (s.R * (s.Q * f.Z)) -/ abel
lemma le {O : Mat ι ι} (h : ‖O‖ ≤ 1) (W : Mat ι ι) (M : Mat ι β) : ‖O * W * M * f.Z‖ ≤ ‖W * M * V‖ := by
  have := norm_sw (W * M * V) Oᵀ f.C
  --> this : ‖(sw Oᵀ f.C) (W * M * V)‖ ≤ ‖Oᵀ‖ * ‖W * M * V‖ * ‖f.C‖
  grw [norm_tr, h, f.c1] at this; /-> this : ‖(sw Oᵀ f.C) (W * M * V)‖ ≤ 1 * ‖W * M * V‖ * 1 -/ simpa [f.z, Matrix.mul_assoc]
lemma op (M) : ‖f.A * M * f.Z‖ ≤ ‖W * M * V‖ := f.a ▸ f.le f.o1 ..
lemma bil (X) : ‖sw f.Z f.Z X‖ ≤ ‖sw V V X‖ := by simpa [f.z] using f.le ((norm_tr _).trans_le f.c1) Vᵀ X
lemma bilk (X) : ‖sw ((1 : Mat ι ι) ⊗ₖ f.Z) f.Z X‖ ≤ ‖sw ((1 : Mat ι ι) ⊗ₖ V) V X‖ := by
  grw [sw_apply _ V, ← f.le ((norm_tr _).trans_le ((norm_kron _).trans f.c1)), ← transpose_mul, ← mul_kronecker_mul, one_mul, ← f.z]; /-> ⊢ … ≤ ‖(kroneckerMap (fun x1 x2 => x1 * x2) 1 f.Z)ᵀ * X * f.Z‖ -/ rfl
def Nb (M : Mat β β) (σ τ : ℝ) := 0 < σ ∧ ‖M‖ ≤ σ ∧ nuc f.b.r M ≤ τ
lemma nb {M} (a : ‖W * M * V‖ ≤ σ) (c : ‖W * M * r * (W * M)ᵀ‖ ≤ x) (k : 0 < σ ∧ √(1.1 * (Fintype.card β * x + ε * (σ * σ))) ≤ τ) : f.Nb (f.A * M * f.Z) σ τ := by
  replace a := (f.op M).trans a
  --> a : ‖f.A * M * f.Z‖ ≤ σ
  have n := le_of_abs_le (f.near (sw (f.O * (W * M)) (f.O * (W * M)) 1)); have := f.e0; have := k.1; have := (norm_nonneg _).trans c
  --> n : (tr f.b.r) ((sw f.Z f.Z) ((sw (f.O * (W * M)) (f.O * (W * M))) 1)) - (trm r) ((sw (f.O * (W * M)) (f.O * (W * M))) 1) ≤ ε * ‖(sw f.Z f.Z) ((sw (f.O * (W * M)) (f.O * (W * M))) 1)‖
  --> this✝¹ : 0 ≤ ε;  this✝ : 0 < σ;  this : 0 ≤ x
  have u (i) (_ : i ∈ univ) := mul_nonneg (f.b.r0 i) (nsq0 ((f.A * M * f.Z) · i))
  --> u : ∀ i ∈ univ, 0 ≤ f.b.r i * nsq fun x => (f.A * M * f.Z) x i
  have := sum_nonneg u
  --> this : 0 ≤ ∑ i, f.b.r i * nsq fun x => (f.A * M * f.Z) x i
  refine ⟨k.1, a, (le_sqrt_of_sq_le ((sum_sq_le_sum_mul_sum_of_sq_le_mul _ (fun i _ => f.b.r0 i) u fun i _ => ?_).trans ?_)).trans k.2⟩
  --> i : β;  x✝ : i ∈ univ
  --> ⊢ (f.b.r i * √(∑ j, (f.A * M * f.Z) j i ^ 2)) ^ 2 ≤ f.b.r i * (f.b.r i * nsq fun x => (f.A * M * f.Z) x i)
  · rw [mul_pow, ← nsq_sum, sq_sqrt (nsq0 _)]; /-> ⊢ (f.b.r i ^ 2 * nsq fun j => (f.A * M * f.Z) j i) ≤ f.b.r i * (f.b.r i * nsq fun x => (f.A * M * f.Z) x i) -/ linarith
  --> ⊢ ((∑ i, f.b.r i) * ∑ i, f.b.r i * nsq fun x => (f.A * M * f.Z) x i) ≤ 1.1 * (↑(Fintype.card β) * x + ε * (σ * σ))
  grw [sw_sw, ← sw_sw f.O, trm_sw, le_of_abs_le (trm_le ..), c, norm_sw, norm_sw, ← mul_assoc f.O, ← f.a, a, a, f.o1, f.o1, norm_one_le] at n
  --> n : (tr f.b.r) ((sw (f.A * M * f.Z) (f.A * M * f.Z)) 1) - ↑(Fintype.card β) * x * (1 * 1 * 1) ≤ ε * (σ * 1 * σ)
  grw [f.b.r2]; gcongr; generalize f.A * M * f.Z = M at n
  --> c : ‖W * M✝ * r * (W * M✝)ᵀ‖ ≤ x;  a : ‖f.A * M✝ * f.Z‖ ≤ σ
  --> u : ∀ i ∈ univ, 0 ≤ f.b.r i * nsq fun x => (f.A * M✝ * f.Z) x i
  --> this : 0 ≤ ∑ i, f.b.r i * nsq fun x => (f.A * M✝ * f.Z) x i;  M : Matrix β β ℝ
  --> n : (tr f.b.r) ((sw M M) 1) - ↑(Fintype.card β) * x * (1 * 1 * 1) ≤ ε * (σ * 1 * σ)
  --> ⊢ (∑ i, f.b.r i * nsq fun x => M x i) ≤ ↑(Fintype.card β) * x + ε * (σ * σ)
  simpa [tr, mul_apply, nsq, dotProduct, add_comm] using n

section
variable {t t' : Sys ι} {Z : Mat ι ι} {X E : Mat ι β} (h : Hom t' (damp t f.μ) Z) (a : ‖sw Z f.Z (Lv t s X)‖ ≤ e)
lemma val {M} (i : Z * E = E * f.Z) (a : ‖E‖ ≤ σ') (c : ‖sw Z f.Z X‖ ≤ τ) (d : ‖f.A * M * f.Z‖ ≤ σ) :
    |f.b.ph E (f.A * M * f.Z) (sw Z f.Z X) - trm r (sw E M X)| ≤ ε * (σ' * τ * σ) := by
  have := f.e0; have := (norm_nonneg _).trans a; have := (norm_nonneg _).trans c
  --> this✝¹ : 0 ≤ ε;  this✝ : 0 ≤ σ';  this : 0 ≤ τ
  grw [← d, ← c, ← a, ← norm_sw]; /-> ⊢ … ≤ ε * ‖(sw E (f.A * M * f.Z)) ((sw Z f.Z) X)‖ -/ simpa [Base.ph, sw_sw, i, ← mul_assoc, f.za, -sw_apply] using f.near (sw E M X)
include h a
lemma res : ‖Lv t' f.b.s (sw Z f.Z X)‖ ≤ e + 2 * ε * ‖sw Z f.Z X‖ := by
  grw [← h.Lv f.hom, Lv_damp, map_sub, norm_sub_le, a, map_smul, norm_smul]; gcongr; /-> ⊢ ‖2 * f.μ‖ ≤ 2 * ε -/ simp [f.mu]
lemma st {g} (n : Nice f.b t' E g) (i : Z * E = E * f.Z) (c : |trm r (sw E 1 X) - 1| ≤ e) (k : ε ≤ e ∧ e ≤ 0.01) :
    ‖Lv t' f.b.s (sw Z f.Z X)‖ ≤ 11 * e ∧ |f.b.ph E 1 (sw Z f.Z X) - 1| ≤ 11 * e ∧ ‖sw Z f.Z X‖ ≤ 5 := by
  obtain ⟨G, g⟩ := n.exists f.b.nice
  --> n : Nice f.b t' E g✝;  G : Mat ι β;  g : f.b.St t' f.b.s E 1 G
  replace a := f.res h a
  --> a : ‖(Lv t' f.b.s) ((sw Z f.Z) X)‖ ≤ e + 2 * ε * ‖(sw Z f.Z) X‖
  have v := f.val (X := X) (M := 1) (σ := 1) i (norm_iso n.iso) le_rfl (by simp [f.az, norm_one_le])
  --> v : |(f.b.ph E (f.A * 1 * f.Z)) ((sw Z f.Z) X) - (trm r) ((sw E 1) X)| ≤ ε * (1 * ‖(sw Z f.Z) X‖ * 1)
  generalize sw Z f.Z X = Y at *
  --> Y : Mat ι β;  a : ‖(Lv t' f.b.s) Y‖ ≤ e + 2 * ε * ‖Y‖
  --> v : |(f.b.ph E (f.A * 1 * f.Z)) Y - (trm r) ((sw E 1) X)| ≤ ε * (1 * ‖Y‖ * 1)
  --> ⊢ ‖(Lv t' f.b.s) Y‖ ≤ 11 * e ∧ |(f.b.ph E 1) Y - 1| ≤ 11 * e ∧ ‖Y‖ ≤ 5
  have p := n.near f.b.nice g Y
  --> p : ‖Y - G‖ ≤ 2 * ‖(Lv t' f.b.s) Y‖ + 4 * |(f.b.ph E 1) Y - 1|
  rw [mul_one, f.az] at v
  --> v : |(f.b.ph E 1) Y - (trm r) ((sw E 1) X)| ≤ ε * (1 * ‖Y‖ * 1)
  replace v := (abs_sub_le ..).trans (add_le_add v c)
  --> v : |(f.b.ph E 1) Y - 1| ≤ ε * (1 * ‖Y‖ * 1) + e
  grw [← norm_sub_norm_le, n.norm f.b.nice g] at p
  --> p : ‖Y‖ - 4 ≤ 2 * ‖(Lv t' f.b.s) Y‖ + 4 * |(f.b.ph E 1) Y - 1|
  have := norm_nonneg Y; have := f.e0
  --> this✝ : 0 ≤ ‖Y‖;  this : 0 ≤ ε
  have : ‖Y‖ ≤ 5 := by nlinarith [k.1, k.2]
  exact ⟨by nlinarith [k.1], by nlinarith [k.1], this⟩
end

theorem em {T : Aut ι} (l : Long f.b L w) (c : Fintype.card β ≤ 100000) (d : Fintype.card (ι × β) ≤ 100000) (h : Weak T.o T.k T.B T.B) (b0 : T.b = 0) {X v}
    (n : f.Nb (f.A * s.R * f.Z) σ τ) (s2 : 0 < σ') (s3 : nsq v ≤ σ' ^ 2) (x1 : ‖sw ((1 : Mat ι ι) ⊗ₖ V) V (Lv (chan s T.k T.B T.B) s X)‖ ≤ e)
    (x2 : |trm r (sw (emb β (e1 T.o)) 1 X) - 1| ≤ e) (k : ε ≤ e ∧ e ≤ 0.01) :
    Em f.b L (Vm L T v) (2 * trm r (sw (emb β v) s.R X)) ((132 * e * τ + (3 * w + 10 * ε) * σ) * σ') := by
  obtain ⟨a1, a2, a3⟩ := f.st (f.hom.chan ..) ((f.bilk _).trans x1) (h.nice _) (by simp [kron_emb, -mulVec_single]) x2 k
  --> a1 : ‖(Lv (chan f.b.s T.k T.B T.B) f.b.s) ((sw (kroneckerMap (fun x1 x2 => x1 * x2) 1 f.Z) f.Z) X)‖ ≤ 11 * e
  --> a2 : |(f.b.ph (emb β (e1 T.o)) 1) ((sw (kroneckerMap (fun x1 x2 => x1 * x2) 1 f.Z) f.Z) X) - 1| ≤ 11 * e
  --> a3 : ‖(sw (kroneckerMap (fun x1 x2 => x1 * x2) 1 f.Z) f.Z) X‖ ≤ 5
  rw [← norm_tr, ← Lv_tr] at a1; rw [← ph_tr] at a2
  --> a1 : ‖(Lv f.b.s (chan f.b.s T.k T.B T.B)) ((sw (kroneckerMap (fun x1 x2 => x1 * x2) 1 f.Z) f.Z) X)ᵀ‖ ≤ 11 * e
  --> a2 : |(f.b.ph 1 (emb β (e1 T.o))) ((sw (kroneckerMap (fun x1 x2 => x1 * x2) 1 f.Z) f.Z) X)ᵀ - 1| ≤ 11 * e
  refine (em_cert l c d h b0 n.1 (f.R ▸ n.2.1) s2 s3 a1 a2).mono fun N a => abs_mono a ?_
  --> N : ℕ
  --> a : |inner ℝ (f.b.psi L N) (Vm L T v N * f.b.psi L N) - ↑L * (2 * (f.b.ph f.b.s.R (emb β v)) ((sw (kroneckerMap (fun x1 x2 => x1 * x2) 1 f.Z) f.Z) X)ᵀ)| ≤ ↑L * (12 * (11 * e) * nuc f.b.r f.b.s.R * σ' + 3 * w * σ * σ')
  --> ⊢ |2 * (f.b.ph f.b.s.R (emb β v)) ((sw (kroneckerMap (fun x1 x2 => x1 * x2) 1 f.Z) f.Z) X)ᵀ - 2 * (trm r) ((sw (emb β v) s.R) X)| + (12 * (11 * e) * nuc f.b.r f.b.s.R * σ' + 3 * w * σ * σ') ≤ … * σ'
  have := f.e0.trans k.1
  --> this : 0 ≤ e
  grw [ph_tr, f.R, ← mul_sub, abs_mul, f.val (by simp [kron_emb]) (norm_emb s2 s3) a3 n.2.1, n.2.2, abs_two]; /-> ⊢ 2 * (ε * (σ' * 5 * σ)) + (12 * (11 * e) * τ * σ' + 3 * w * σ * σ') ≤ (132 * e * τ + (3 * w + 10 * ε) * σ) * σ' -/ linarith

def St (G : Mat β β) (s V r ε e) := ‖sw V (V : Mat β β) (Lv s s G)‖ ≤ e ∧ |trm r G - 1| ≤ e ∧ ε ≤ e ∧ e ≤ 0.01
lemma st1 {G} (h : St G s V r ε e) : ‖Lv f.b.s f.b.s (sw f.Z f.Z G)‖ ≤ 11 * e ∧ |f.b.ph 1 1 (sw f.Z f.Z G) - 1| ≤ 11 * e ∧ ‖sw f.Z f.Z G‖ ≤ 5 :=
  f.st f.hom ((f.bil _).trans h.1) f.b.nice (by simp) (by simpa using h.2.1) h.2.2

theorem en {G X z y' τ'} {μ : κ → ℝ} (l : Long f.b L w) (c : Fintype.card β ≤ 100000) (h : Zb f.b L z x y) (z1 : 1.5 ≤ z) (g : St G s V r ε e) (m : ∀ j, 1 ≤ μ j)
    (n : f.Nb (f.A * Dd s * f.Z) σ τ) (x1 : ‖sw ((1 : Mat κ κ) ⊗ₖ V) V (Lv (bank s μ) s X + emb β (fun _ : κ => 1) * (G * Dd s)ᵀ)‖ ≤ e')
    (x2 : ‖sw ((1 : Mat κ κ) ⊗ₖ V) V X‖ ≤ τ') {v t} (k : 0 < σ' ∧ nsq v ≤ σ' ^ 2 ∧ ∑ j, |v j| ≤ σ' ∧
      σ' * (4 * (e' + 2 * ε * τ' + 66 * e * σ) * τ + 521 * (w * σ ^ 2) + ε * τ' * σ) + |t| * y ≤ y') :
    En f.b L (KK (v * μ) μ t) (trm r (sw (emb β v) (Dd s) X)) y' := by
  obtain ⟨⟨a1, a2, -⟩, k1, k2, k3, k4⟩ := f.st1 g, k
  --> a1 : ‖(Lv f.b.s f.b.s) ((sw f.Z f.Z) G)‖ ≤ 11 * e;  a2 : |(f.b.ph 1 1) ((sw f.Z f.Z) G) - 1| ≤ 11 * e
  --> k1 : 0 < σ';  k2 : nsq v ≤ σ' ^ 2;  k3 : ∑ j, |v j| ≤ σ'
  --> k4 : σ' * (4 * (e' + 2 * ε * τ' + 66 * e * σ) * τ + 521 * (w * σ ^ 2) + ε * τ' * σ) + |t| * y ≤ y'
  have i : Hom (bank f.b.s μ) (damp (bank s μ) f.μ) (1 ⊗ₖ f.Z) := by simpa [chan, bank] using f.hom.chan μ 0 0
  have := f.e0; have := (norm_nonneg _).trans x1; have := (norm_nonneg _).trans x2; have := f.e0.trans g.2.2.1; have := n.1; have := l.pos
  --> this✝⁴ : 0 ≤ ε;  this✝³ : 0 ≤ e';  this✝² : 0 ≤ τ';  this✝¹ : 0 ≤ e;  this✝ : 0 < σ;  this : 0 < w
  refine (en_cert (X := (sw (1 ⊗ₖ f.Z) f.Z X)ᵀ) (e' := e' + 2 * ε * τ') l c h z1 m n.1 (f.D ▸ n.2.1) a1 (by simpa [Base.ph] using a2) ?_ _ t).mono fun N a => abs_mono a ?_
  --> ⊢ ‖(Lv f.b.s (bank f.b.s μ)) ((sw (kroneckerMap (fun x1 x2 => x1 * x2) 1 f.Z) f.Z) X)ᵀ + (sw f.Z f.Z) G * Dd f.b.s * (emb β fun x => 1)ᵀ‖ ≤ e' + 2 * ε * τ'
  · refine le_trans ?_ (norm_sub_le_of_le ((f.bilk _).trans x1) (show ‖(2 * f.μ) • sw ((1 : Mat κ κ) ⊗ₖ f.Z) f.Z X‖ ≤ _ by
      grw [norm_smul, f.bilk, x2]; gcongr; simp [f.mu]))
    --> ⊢ … ≤ ‖(sw (kroneckerMap (fun x1 x2 => x1 * x2) 1 f.Z) f.Z) ((Lv (bank s μ) s) X + (emb β fun x => 1) * (G * Dd s)ᵀ) - (2 * f.μ) • (sw (kroneckerMap (fun x1 x2 => x1 * x2) 1 f.Z) f.Z) X‖
    rw [← norm_tr, Lv_tr, ← i.Lv f.hom, Lv_damp, f.D]; refine (congrArg _ ?_).le
    --> ⊢ ((… ((Lv (bank s μ) s) X - (2 * f.μ) • X))ᵀ + (sw f.Z f.Z) G * (f.A * Dd s * f.Z) * (emb β fun x => 1)ᵀ)ᵀ = …
    simp [Matrix.mul_add, Matrix.add_mul, Matrix.mul_sub, Matrix.sub_mul, ← kroneckerMap_transpose, ← Matrix.mul_assoc, kron_emb, mul_assoc _ f.Z f.A, f.za]; /-> ⊢ kroneckerMap (fun x1 x2 => x1 * x2) 1 f.Zᵀ * (Lv (bank s μ) s) X * f.Z - (2 * f.μ) • (kroneckerMap (fun x1 x2 => x1 * x2) 1 f.Zᵀ * X * f.Z) + (emb β fun x => 1) * f.Zᵀ * (Dd s)ᵀ * Gᵀ * f.Z = kroneckerMap (fun x1 x2 => x1 * x2) 1 f.Zᵀ * (Lv (bank s μ) s) X * f.Z + (emb β fun x => 1) * f.Zᵀ * (Dd s)ᵀ * Gᵀ * f.Z - (2 * f.μ) • (kroneckerMap (fun x1 x2 => x1 * x2) 1 f.Zᵀ * X * f.Z) -/ abel
  --> N : ℕ
  --> a : |(Wn (aa N) (fun s => (1 + s) * KK (v * μ) μ t s) fun x => (MvPolynomial.pderiv x) (f.b.psi L N)) - ↑L * ∑ j, (v * μ) j * ((f.b.ph (Dd f.b.s) (emb β (e1 j))) ((sw (kroneckerMap (fun x1 x2 => x1 * x2) 1 f.Z) f.Z) X)ᵀ / μ j)| ≤ ↑L * (∑ j, |(v * μ) j| * ((4 * (e' + 2 * ε * τ' + 6 * (11 * e) * σ) * nuc f.b.r (Dd f.b.s) + 521 * (w * σ ^ 2)) / μ j) + |t| * y)
  --> ⊢ |∑ j, (v * μ) j * ((f.b.ph (Dd f.b.s) (emb β (e1 j))) ((sw (kroneckerMap (fun x1 x2 => x1 * x2) 1 f.Z) f.Z) X)ᵀ / μ j) - (trm r) ((sw (emb β v) (Dd s)) X)| + (∑ j, |(v * μ) j| * ((4 * (e' + 2 * ε * τ' + 6 * (11 * e) * σ) * nuc f.b.r (Dd f.b.s) + 521 * (w * σ ^ 2)) / μ j) + |t| * y) ≤ y'
  have p (j) := one_pos.trans_le (m j); have := (nuc0 f.b.r0 _).trans n.2.2
  --> p : ∀ (j : κ), 0 < μ j;  this : 0 ≤ τ
  have u : emb β v = ∑ j, v j • emb β (e1 j) := by ext; /-> i✝ : κ × β;  j✝ : β  ⊢ emb β v i✝ j✝ = (∑ j, v j • emb β (e1 j)) i✝ j✝ -/ simp [emb, Matrix.sum_apply, Pi.single_apply]
  have := f.val (by simp [kron_emb]) (norm_emb k1 k2) ((f.bilk _).trans x2) n.2.1
  --> this : |(f.b.ph (emb β v) (f.A * Dd s * f.Z)) ((sw (kroneckerMap (fun x1 x2 => x1 * x2) 1 f.Z) f.Z) X) - (trm r) ((sw (emb β v) (Dd s)) X)| ≤ ε * (σ' * τ' * σ)
  simp only [Pi.mul_apply, abs_mul, abs_of_pos, p, mul_assoc _ (μ _), mul_div_cancel₀ _ (p _).ne', ← sum_mul, ph_tr, f.D]
  --> ⊢ |∑ x, v x * (f.b.ph (emb β (e1 x)) (f.A * Dd s * f.Z)) … - (trm r) ((sw (emb β v) (Dd s)) X)| + ((∑ i, |v i|) * (… * nuc f.b.r (f.A * Dd s * f.Z) + 521 * (w * σ ^ 2)) + |t| * y) ≤ y'
  grw [show ∀ (M : Mat β β) X, ∑ j, v j * f.b.ph (emb β (e1 j)) M X = f.b.ph (emb β v) M X by simp [u, Base.ph, transpose_sum, Matrix.sum_mul], this, n.2.2, k3]; /-> ⊢ ε * (σ' * τ' * σ) + (σ' * (4 * (e' + 2 * ε * τ' + 6 * (11 * e) * σ) * τ + 521 * (w * σ ^ 2)) + |t| * y) ≤ y' -/ linarith
end Fr

lemma Rg_cj {A Z : Mat β β} (h : Z * A = 1) (M) : Rg (cj A Z s) (cj A Z s) x M M = Rg s s x (Z * M * A) (Z * M * A) := by
  have := Matrix.exp_units_conj ⟨A ⊗ₖ A, Z ⊗ₖ Z, by simp [← mul_kronecker_mul, mul_eq_one_comm.1 h], by simp [← mul_kronecker_mul, h]⟩ (x • (kron s s).Q)
  rw [Rg, show (kron (cj A Z s) (cj A Z s)).Q = A ⊗ₖ A * (kron s s).Q * Z ⊗ₖ Z by simp [kron, cj, mul_add, add_mul, ← mul_kronecker_mul, mul_eq_one_comm.1 h]]
  --> ⊢ (NormedSpace.exp (x • (kroneckerMap (fun x1 x2 => x1 * x2) A A * (kron s s).Q * kroneckerMap (fun x1 x2 => x1 * x2) Z Z)) * kroneckerMap (fun x1 x2 => x1 * x2) M M).trace = Rg s s x (Z * M * A) (Z * M * A)
  simp [mul_assoc] at this
  --> this : NormedSpace.exp (x • (kroneckerMap (fun x1 x2 => x1 * x2) A A * ((kron s s).Q * kroneckerMap (fun x1 x2 => x1 * x2) Z Z))) = kroneckerMap (fun x1 x2 => x1 * x2) A A * (NormedSpace.exp (x • (kron s s).Q) * kroneckerMap (fun x1 x2 => x1 * x2) Z Z)
  simp only [this, Rg, mul_kronecker_mul, mul_assoc, trace_mul_comm (A ⊗ₖ A)]

theorem Fr.zb {z r' G ε'} (f : Fr s W V r o ρ ε) (f' : Fr (damp (zs s z) δ) W V r' o ρ ε') (l : Long f.b L w) (c : Fintype.card β ≤ 100000)
    (g : St G (damp (zs s z) δ) V r' ε' e) (a : ‖W * Dd s * V‖ ≤ σ)
    (k : 0 < z ∧ exp (2 * L * (δ + ε + ε')) * (1 + w) < x ∧ x * max 0 (trm r' (sw (Dd s) (Dd s) G) + (5 * ε' + 72.6 * e + w) * σ ^ 2) < y) : Zb f.b L (z ^ 2) x y := by
  obtain ⟨⟨a1, a2, a3⟩, K, g⟩ := f'.st1 g, f'.b.nice.exists f'.b.nice
  --> a1 : ‖(Lv f'.b.s f'.b.s) ((sw f'.Z f'.Z) G)‖ ≤ 11 * e
  --> a2 : |(f'.b.ph 1 1) ((sw f'.Z f'.Z) G) - 1| ≤ 11 * e;  a3 : ‖(sw f'.Z f'.Z) G‖ ≤ 5;  K : Mat β β
  --> g : f'.b.St f'.b.s f'.b.s 1 1 K
  replace a := (f'.op _).trans a
  --> a : ‖f'.A * Dd s * f'.Z‖ ≤ σ
  have d : f'.A * (f.Z * Dd f.b.s * f.A) * f'.Z = f'.A * Dd s * f'.Z := by simp [f.D, mul_assoc, cancel f.za, f.za]
  have w0 := l.pos; have := (norm_nonneg _).trans a
  --> w0 : 0 < w;  this : 0 ≤ σ
  have p : exp (2 * L * (δ + f'.μ - f.μ)) * (1 + w) < x := k.2.1.trans_le' (by gcongr; /-> ⊢ δ + f'.μ - f.μ ≤ δ + ε + ε' -/ linarith [le_of_abs_le f'.mu, neg_le_of_abs_le f.mu])
  refine zb_cert (w := w) (by simpa [Long, Base.wr, Fr.rho] using l) c (fun M => f'.A * (f.Z * M * f.A) * f'.Z) (by simp [Fr.az, Fr.za]) (fun M => ?_) k.1.ne' g (d ▸ a) p (k.2.2.trans_le' ?_)
  --> M : Mat β β
  --> ⊢ Rg (zs f.b.s z) (zs f.b.s z) (↑L) M M = Rg (damp f'.b.s (-(δ + f'.μ - f.μ))) (damp f'.b.s (-(δ + f'.μ - f.μ))) (↑L) (f'.A * (f.Z * M * f.A) * f'.Z) (f'.A * (f.Z * M * f.A) * f'.Z)
  · rw [← Rg_cj f'.az, ← Rg_cj f.za]
    --> ⊢ … = Rg (cj f.A f.Z (cj f'.Z f'.A (damp f'.b.s (-(δ + f'.μ - f.μ))))) (cj f.A f.Z (cj f'.Z f'.A (damp f'.b.s (-(δ + f'.μ - f.μ))))) (↑L) M M
    congr <;> simp [Fr.sys, cj, zs, damp, mul_sub, sub_mul, mul_add, add_mul, mul_assoc, cancel f'.za, f'.za, f'.az] <;> module
  --> ⊢ rexp (2 * ↑L * (δ + f'.μ - f.μ)) * ((f'.b.ph (f'.A * (f.Z * Dd f.b.s * f.A) * f'.Z) (f'.A * (f.Z * Dd f.b.s * f.A) * f'.Z)) K + w * (σ * σ)) ≤ x * max 0 ((trm r') ((sw (Dd s) (Dd s)) G) + (5 * ε' + 72.6 * e + w) * σ ^ 2)
  refine mul_le_mul_of_nonneg (by grw [← p, ← w0]; simp) (le_max_of_le_right ?_) (exp_nonneg _) (le_max_left ..)
  --> ⊢ … + w * (σ * σ) ≤ (trm r') ((sw (Dd s) (Dd s)) G) + (5 * ε' + 72.6 * e + w) * σ ^ 2
  have u := le_of_abs_le (f'.near (sw (Dd s) (Dd s) G)); have := f'.e0
  --> u : (tr f'.b.r) ((sw f'.Z f'.Z) ((sw (Dd s) (Dd s)) G)) - (trm r') ((sw (Dd s) (Dd s)) G) ≤ ε' * ‖(sw f'.Z f'.Z) ((sw (Dd s) (Dd s)) G)‖
  --> this : 0 ≤ ε'
  rw [d]; generalize i : f'.A * Dd s * f'.Z = M at a
  --> M : Matrix β β ℝ;  i : f'.A * Dd s * f'.Z = M;  a : ‖M‖ ≤ σ
  --> ⊢ (f'.b.ph M M) K + w * (σ * σ) ≤ (trm r') ((sw (Dd s) (Dd s)) G) + (5 * ε' + 72.6 * e + w) * σ ^ 2
  have v := neg_le_of_abs_le (f'.b.abs (sw M M (sw f'.Z f'.Z G - K)))
  --> v : -(‖(sw M M) ((sw f'.Z f'.Z) G - K)‖ * 1.1) ≤ (tr f'.b.r) ((sw M M) ((sw f'.Z f'.Z) G - K))
  grw [show sw f'.Z f'.Z (sw (Dd s) (Dd s) G) = sw M M (sw f'.Z f'.Z G) by simp only [sw_sw, ← i, ← mul_assoc, f'.za, one_mul], norm_sw, a3, a, a] at u
  --> u : (tr f'.b.r) ((sw M M) ((sw f'.Z f'.Z) G)) - (trm r') ((sw (Dd s) (Dd s)) G) ≤ ε' * (σ * 5 * σ)
  grw [norm_sw, a, a, f'.b.nice.near f'.b.nice g, a1, a2, map_sub, map_sub] at v
  --> v : -(σ * (2 * (11 * e) + 4 * (11 * e)) * σ * 1.1) ≤ (tr f'.b.r) ((sw M M) ((sw f'.Z f'.Z) G)) - (tr f'.b.r) ((sw M M) K)
  rw [Base.ph, LinearMap.comp_apply]; /-> ⊢ (tr f'.b.r) ((sw M M) K) + w * (σ * σ) ≤ (trm r') ((sw (Dd s) (Dd s)) G) + (5 * ε' + 72.6 * e + w) * σ ^ 2 -/ linarith

end Phi
end
end

section -- P.Flux


noncomputable section
namespace Phi
set_option maxHeartbeats 300000
set_option autoImplicit false
open Finset Filter Topology Real
open Matrix Matrix.Norms.L2Operator Kronecker
/-! The certificate for the flux. -/
fins β ι κ ι' κ'
attribute [local simp] transpose_fromRows transpose_fromCols fromCols_mul_fromRows fromCols_mul_fromBlocks fromBlocks_mul_fromRows fromBlocks_multiply
lemma norm_rows (A : Mat ι β) (B : Mat κ β) : ‖fromRows A B‖ ≤ ‖A‖ + ‖B‖ := norm_le_nsq _ (by positivity) fun v => by
  --> ⊢ nsq (fromRows A B *ᵥ v) ≤ (‖A‖ + ‖B‖) ^ 2 * nsq v
  grw [fromRows_mulVec, nsq_elim, nsq_mul, nsq_mul]; /-> ⊢ ‖A‖ ^ 2 * nsq v + ‖B‖ ^ 2 * nsq v ≤ (‖A‖ + ‖B‖) ^ 2 * nsq v -/ nlinarith [nsq0 v, (by positivity : 0 ≤ ‖A‖ * ‖B‖)]
lemma norm_cols (A : Mat β ι) (B : Mat β κ) : ‖fromCols A B‖ ≤ ‖A‖ + ‖B‖ := by grw [← norm_tr, transpose_fromCols, norm_rows]; /-> ⊢ ‖Aᵀ‖ + ‖Bᵀ‖ ≤ ‖A‖ + ‖B‖ -/ simp
lemma Hom.shift {s : Sys ι} {t : Sys κ} {E ν} : Hom s (damp t ν) E ↔ t.Q * E = E * s.Q + ν • E ∧ t.R * E = E * s.R := by
  simp [Hom, damp, Matrix.sub_mul, sub_eq_iff_eq_add]
lemma Hom.comp {s : Sys ι} {t : Sys κ} {J : Sys β} {E F ν} (h : Hom s (damp t ν) E) (e : Hom t J F) : Hom s (damp J ν) (F * E) := by
  rw [shift] at *; simp only [← Matrix.mul_assoc, e.1, e.2]; /-> h : t.Q * E = E * s.Q + ν • E ∧ t.R * E = E * s.R  ⊢ F * t.Q * E = F * E * s.Q + ν • (F * E) ∧ F * t.R * E = F * E * s.R -/ simp [Matrix.mul_assoc, h, Matrix.mul_add]
variable {b : Base β} {δ ν x y σ τ e w ρ ε : ℝ} {s : Sys β} {L : ℕ} [NeZero L] {μ u z : κ → ℝ}

section
variable (t : Sys ι) (s) (S : Mat ι β) (μ)
def big : Sys ((ι ⊕ κ × β) ⊕ β) := let J := ext t (bank s μ) (S * (emb β fun _ : κ => 1)ᵀ); ⟨fromBlocks J.Q 0 0 (-1), fromBlocks J.R (fromRows S 0) 0 0⟩
def Super (J : Sys ι) (δ : ℝ) (H : Mat ι ι) := Pos (δ • H - Lv J J H) ∧ ‖H‖ ≤ 1e130
end

lemma Super.dom {J : Sys ι'} {t : Sys ι} {H Φ} {E F : Mat ι β} (p : Super J (δ + 2 * ν) H) (f : Hom t (damp J ν) Φ) (n : ‖Φ‖ ≤ 1e35)
    (h : 1 ≤ b.ph (Φ * E) (Φ * E) H ∧ b.ph (Φ * F) (Φ * F) H ≤ x ∧ 0 ≤ x) : Dom b δ t E F x :=
  ⟨sw Φ Φ H, by rw [← f.Lv f, ← map_smul, ← map_sub, Lv_damp, sub_sub_eq_add_sub, ← add_smul]; /-> ⊢ Pos ((sw Φ Φ) ((δ + 2 * ν) • H - (Lv J J) H)) -/ exact p.1.sw _,
    by grw [norm_sw, n, n, p.2]; norm_num, by rwa [ph_sw, ph_sw]⟩

def Val (ι) [Fintype ι] (f : Mat ((ι ⊕ κ × β) ⊕ β) β → ℝ) (E : Mat ι β) (z : κ → ℝ) (y : ℝ) := 1 ≤ f (fromRows (fromRows E 0) 0) ∧
  (∀ j, f (fromRows (fromRows 0 (emb β (e1 j))) 0) ≤ z j ∧ 0 ≤ z j) ∧ f (fromRows 0 1) ≤ y ∧ 0 ≤ y

theorem Super.big {t t' : Sys ι} {S S' E E' : Mat ι β} {Z : Mat β β} {Φ : Mat ι ι} {H} (p : Super (big s μ t S) (δ + 2 * ν) H) (h : Hom b.s (damp s ν) Z) (f : Hom t' (damp t ν) Φ)
    (a : Φ * E' = E * Z) (c : Φ * S' = S * Z) (n : ‖Φ‖ ≤ 1e34) (m : ‖Z‖ ≤ 1e30) (d : 0 ≤ δ + 2 * ν + 2) (v : Val ι (fun E : Mat ((ι ⊕ κ × β) ⊕ β) β => b.ph (E * Z) (E * Z) H) E z y) :
    (∀ j, Fil b δ t' E' S' (μ j) (z j)) ∧ Dom b δ t' E' S' ((δ + 2 * ν + 2) * y) := by
  obtain ⟨v1, v2, v3, v4⟩ := v
  --> v1 : 1 ≤ (fun E => (b.ph (E * Z) (E * Z)) H) ((fromRows E 0).fromRows 0)
  --> v2 : ∀ (j : κ), (fun E => (b.ph (E * Z) (E * Z)) H) ((fromRows 0 (emb β (e1 j))).fromRows 0) ≤ z j ∧ 0 ≤ z j
  --> v3 : (fun E => (b.ph (E * Z) (E * Z)) H) (fromRows 0 1) ≤ y;  v4 : 0 ≤ y
  replace f := f.comp (J := Phi.big s μ t S) (F := fromRows (fromRows 1 0) 0) (by simp [Hom, Phi.big, ext])
  --> f : Hom t' (damp (Phi.big s μ t S) ν) ((fromRows 1 0).fromRows 0 * Φ)
  have n : ‖fromRows (fromRows Φ (0 : Mat (κ × β) ι)) (0 : Mat β ι)‖ ≤ 1e34 := by grw [norm_rows, norm_rows]; /-> ⊢ ‖Φ‖ + ‖0‖ + ‖0‖ ≤ 1e34 -/ simpa
  simp at f
  --> f : Hom t' (damp (Phi.big s μ t S) ν) ((fromRows Φ 0).fromRows 0)
  refine ⟨fun j => p.dom (Φ := fromCols (fromRows (fromRows Φ 0) 0) ((1e-43 : ℝ) • (fromRows (fromRows (0 : Mat ι β) (emb β (e1 j))) (0 : Mat β β) * Z))) ?_ ?_ ⟨?_, ?_, by positivity [(v2 j).2]⟩,
    p.dom f (by linarith) ⟨by simpa [a] using v1, ?_, by positivity⟩⟩
  --> j : κ
  --> ⊢ Hom (ext t' (damp b.s (μ j)) (1e-43 • S')) (damp (Phi.big s μ t S) ν) (((fromRows Φ 0).fromRows 0).fromCols (1e-43 • ((fromRows 0 (emb β (e1 j))).fromRows 0 * Z)))
  · have i := bank_hom (μ := μ) s j
    --> i : Hom (damp s (μ j)) (bank s μ) (emb β (e1 j))
    rw [Hom.shift] at *; rw [mul_fromCols, mul_fromCols, f.1, f.2]; generalize (1e-43 : ℝ) = α
    --> h : s.Q * Z = Z * b.s.Q + ν • Z ∧ s.R * Z = Z * b.s.R
    --> f : (Phi.big s μ t S).Q * (fromRows Φ 0).fromRows 0 = (fromRows Φ 0).fromRows 0 * t'.Q + ν • (fromRows Φ 0).fromRows 0 ∧ (Phi.big s μ t S).R * (fromRows Φ 0).fromRows 0 = (fromRows Φ 0).fromRows 0 * t'.R
    --> α : ℝ  ⊢ (long)
    simp [Phi.big, ext, c, ← Matrix.mul_assoc, i.1, i.2]
    simp [Matrix.mul_assoc, emb_emb, damp, sub_mul, h]
    --> ⊢ (((Φ * t'.Q).fromRows 0).fromRows 0 + ν • (fromRows Φ 0).fromRows 0).fromCols (α • ((S * Z).fromRows (emb β (e1 j) * (Z * b.s.Q + ν • Z - μ j • Z))).fromRows 0) = (((Φ * t'.Q).fromRows 0).fromRows 0).fromCols (α • ((S * Z).fromRows 0).fromRows 0 + α • (fromRows 0 (emb β (e1 j) * (Z * (b.s.Q - μ j • 1)))).fromRows 0) + ν • … (α • (fromRows 0 (emb β (e1 j) * Z)).fromRows 0)
    ext ((_ | _) | _) (_ | _) <;> simp [Matrix.mul_add, Matrix.mul_sub]; /-> val✝¹ : κ × β;  val✝ : β  ⊢ α * ((emb β (e1 j) * (Z * b.s.Q)) val✝¹ val✝ + ν * (emb β (e1 j) * Z) val✝¹ val✝ - μ j * (emb β (e1 j) * Z) val✝¹ val✝) = α * ((emb β (e1 j) * (Z * b.s.Q)) val✝¹ val✝ - μ j * (emb β (e1 j) * Z) val✝¹ val✝) + ν * (α * (emb β (e1 j) * Z) val✝¹ val✝) -/ ring
  --> j : κ
  --> ⊢ ‖((fromRows Φ 0).fromRows 0).fromCols (1e-43 • ((fromRows 0 (emb β (e1 j))).fromRows 0 * Z))‖ ≤ 1e35
  · grw [norm_cols, n, norm_smul, l2_opNorm_mul, m, norm_iso (by simp [emb_emb])]; /-> ⊢ 1e34 + ‖1e-43‖ * (1 * 1e30) ≤ 1e35 -/ norm_num
  --> j : κ
  --> ⊢ 1 ≤ (b.ph (((fromRows Φ 0).fromRows 0).fromCols (1e-43 • ((fromRows 0 (emb β (e1 j))).fromRows 0 * Z)) * fromRows E' 0) (((fromRows Φ 0).fromRows 0).fromCols (1e-43 • ((fromRows 0 (emb β (e1 j))).fromRows 0 * Z)) * fromRows E' 0)) H
  · simpa [a] using v1
  --> j : κ
  --> ⊢ (b.ph (((fromRows Φ 0).fromRows 0).fromCols (1e-43 • ((fromRows 0 (emb β (e1 j))).fromRows 0 * Z)) * fromRows 0 1) (((fromRows Φ 0).fromRows 0).fromCols (1e-43 • ((fromRows 0 (emb β (e1 j))).fromRows 0 * Z)) * fromRows 0 1)) H ≤ 1e-43 * (1e-43 * z j)
  · grw [← (v2 j).1]; /-> ⊢ … ≤ 1e-43 * (1e-43 * (fun E => (b.ph (E * Z) (E * Z)) H) ((fromRows 0 (emb β (e1 j))).fromRows 0)) -/ simp [Base.ph]
  --> ⊢ (b.ph ((fromRows Φ 0).fromRows 0 * S') ((fromRows Φ 0).fromRows 0 * S')) H ≤ (δ + 2 * ν + 2) * y
  have := ((p.1.sw (fromRows 0 1)).sw Z).tr b.r0
  --> this : 0 ≤ (tr b.r) ((sw Z Z) ((sw (fromRows 0 1) (fromRows 0 1)) ((δ + 2 * ν) • H - (Lv (Phi.big s μ t S) (Phi.big s μ t S)) H)))
  grw [← v3]; dsimp only; generalize i : fromRows (0 : Mat (ι ⊕ κ × β) β) (1 : Mat β β) * Z = F
  --> F : Matrix ((ι ⊕ κ × β) ⊕ β) β ℝ;  i : fromRows 0 1 * Z = F
  --> ⊢ (b.ph ((fromRows Φ 0).fromRows 0 * S') ((fromRows Φ 0).fromRows 0 * S')) H ≤ (δ + 2 * ν + 2) * (b.ph F F) H
  have k : (Phi.big s μ t S).Q * F = -F := by simp [Phi.big, ← i]
  rw [show fromRows (fromRows Φ 0) 0 * S' = (Phi.big s μ t S).R * F by simp [Phi.big, ← i, c]]
  --> ⊢ (b.ph ((Phi.big s μ t S).R * F) ((Phi.big s μ t S).R * F)) H ≤ (δ + 2 * ν + 2) * (b.ph F F) H
  have l := congrArg (·ᵀ * (H * F)) k
  --> l : ((Phi.big s μ t S).Q * F)ᵀ * (H * F) = (-F)ᵀ * (H * F)
  rw [sw_sw, i] at this
  --> this : 0 ≤ (tr b.r) ((sw F F) ((δ + 2 * ν) • H - (Lv (Phi.big s μ t S) (Phi.big s μ t S)) H))
  simp [Matrix.mul_assoc] at l
  --> l : Fᵀ * ((Phi.big s μ t S).Qᵀ * (H * F)) = -(Fᵀ * (H * F))
  simp [Base.ph, Lv_eq, Matrix.mul_assoc, Matrix.mul_add, Matrix.mul_sub, Matrix.add_mul, Matrix.sub_mul, k, l] at this ⊢; /-> this : -(tr b.r) (Fᵀ * (H * F)) + -(tr b.r) (Fᵀ * (H * F)) + (tr b.r) (Fᵀ * ((Phi.big s μ t S).Rᵀ * (H * ((Phi.big s μ t S).R * F)))) ≤ (δ + 2 * ν) * (tr b.r) (Fᵀ * (H * F))  ⊢ (tr b.r) (Fᵀ * ((Phi.big s μ t S).Rᵀ * (H * ((Phi.big s μ t S).R * F)))) ≤ (δ + 2 * ν + 2) * (tr b.r) (Fᵀ * (H * F)) -/ linarith

def extF (t : Sys ι) (s : Sys β) (P : Mat β β) (c : ℝ) := ext t ⟨s.Q * P - c • (1 - P), 0⟩

lemma Nice.extD {t : Sys ι} {E} {D : Mat ι ι} {C : Mat ι β} (n : Nice b t E 2) (m : Nice b ⟨t.Q + (0.002 : ℝ) • (D * Dᵀ - 1), t.R⟩ E 2) (d : Dis s 0 1 (b.γ + 0.012)) (e : ‖C‖ ≤ 0.005) :
    Nice b (Phi.ext t s (D * C)) (fromRows E 0) 1 := by
  refine ⟨by simp [Hom, Phi.ext, fromBlocks_mul_fromRows, n.hom.1, n.hom.2], by simp [transpose_fromRows, fromCols_mul_fromRows, n.iso], all_elim fun u v => ?_⟩
  --> u : ι → ℝ;  v : β → ℝ
  --> ⊢ 2 * (u ⊕ᵥ v) ⬝ᵥ (Phi.ext t s (D * C)).Q *ᵥ (u ⊕ᵥ v) + 1 * nsq ((Phi.ext t s (D * C)).R *ᵥ (u ⊕ᵥ v)) + (b.γ + 4e-3 * ↑1) * nsq (u ⊕ᵥ v) ≤ 2 * ((u ⊕ᵥ v) ⬝ᵥ fromRows E 0 *ᵥ b.o) ^ 2
  have a := nsq0 (Dᵀ *ᵥ u); have c := nsq0 v; have x := m.dis u; have y := nsq0 (Dᵀ *ᵥ u + (-250 : ℝ) • C *ᵥ v)
  --> a : 0 ≤ nsq (Dᵀ *ᵥ u);  c : 0 ≤ nsq v
  --> x : 2 * u ⬝ᵥ { Q := t.Q + 2e-3 • (D * Dᵀ - 1), R := t.R }.Q *ᵥ u + 1 * nsq ({ Q := t.Q + 2e-3 • (D * Dᵀ - 1), R := t.R }.R *ᵥ u) + (b.γ + 4e-3 * ↑2) * nsq u ≤ 2 * (u ⬝ᵥ E *ᵥ b.o) ^ 2
  --> y : 0 ≤ nsq (Dᵀ *ᵥ u + -250 • C *ᵥ v)
  grw [nsq_add, nsq_smul, nsq_mul C, e] at y; specialize d v
  --> d : 2 * v ⬝ᵥ s.Q *ᵥ v + 1 * nsq (s.R *ᵥ v) + (b.γ + 12e-3) * nsq v ≤ 2 * (v ⬝ᵥ 0) ^ 2
  --> y : 0 ≤ nsq (Dᵀ *ᵥ u) + 2 * Dᵀ *ᵥ u ⬝ᵥ -250 • C *ᵥ v + (-250) ^ 2 * (5e-3 ^ 2 * nsq v)
  have k (w) : u ⬝ᵥ D *ᵥ w = Dᵀ *ᵥ u ⬝ᵥ w := dot_tr Dᵀ ..
  simp [Phi.ext, fromBlocks_mulVec, nsq_elim, add_mulVec, sub_mulVec, smul_mulVec, ← mulVec_mulVec, k, ← nsq.eq_1] at d x y ⊢
  --> d : 2 * v ⬝ᵥ s.Q *ᵥ v + nsq (s.R *ᵥ v) + (b.γ + 12e-3) * nsq v ≤ 0
  --> x : 2 * (u ⬝ᵥ t.Q *ᵥ u + 2e-3 * (nsq (Dᵀ *ᵥ u) - nsq u)) + nsq (t.R *ᵥ u) + (b.γ + 4e-3 * 2) * nsq u ≤ 2 * (u ⬝ᵥ E *ᵥ b.o) ^ 2
  --> y : 0 ≤ nsq (Dᵀ *ᵥ u) + -(2 * (250 * Dᵀ *ᵥ u ⬝ᵥ C *ᵥ v)) + 250 ^ 2 * (5e-3 ^ 2 * nsq v)
  --> ⊢ 2 * (u ⬝ᵥ t.Q *ᵥ u + Dᵀ *ᵥ u ⬝ᵥ C *ᵥ v + v ⬝ᵥ s.Q *ᵥ v) + (nsq (t.R *ᵥ u) + nsq (s.R *ᵥ v)) + (b.γ + 4e-3) * (nsq u + nsq v) ≤ 2 * (u ⬝ᵥ E *ᵥ b.o) ^ 2
  linarith

lemma Nice.extF {t : Sys ι} {E P K} {D : Mat ι ι} (m : Nice b ⟨t.Q + (0.002 : ℝ) • (D * Dᵀ - 1), t.R⟩ E 2) (n : Nice b t E 2) (p : P = 1 - vecMulVec b.o b.o) (q : b.s.Q * P = P * b.s.Q) (g : b.γ ≤ 2) (c : 1.5 ≤ x)
    (k : ‖(K : Mat ι β)‖ ≤ 0.005) : Nice b (extF t b.s P x (D * K)) (fromRows E 0) 1 := by
  refine n.extD m (fun u => ?_) k
  --> u : β → ℝ
  --> ⊢ 2 * u ⬝ᵥ { Q := b.s.Q * P - x • (1 - P), R := 0 }.Q *ᵥ u + 1 * nsq ({ Q := b.s.Q * P - x • (1 - P), R := 0 }.R *ᵥ u) + (b.γ + 12e-3) * nsq u ≤ 2 * (u ⬝ᵥ 0) ^ 2
  have d := b.dis (P *ᵥ u); have o : b.o ⬝ᵥ b.o = 1 := b.o1
  --> d : 2 * P *ᵥ u ⬝ᵥ b.s.Q *ᵥ P *ᵥ u + 1.2 * nsq (b.s.R *ᵥ P *ᵥ u) + (b.γ + 12e-3) * nsq (P *ᵥ u) ≤ 2 * (P *ᵥ u ⬝ᵥ b.o) ^ 2
  have := congrArg (b.o ⬝ᵥ · *ᵥ u) q
  --> this : b.o ⬝ᵥ (b.s.Q * P) *ᵥ u = b.o ⬝ᵥ (P * b.s.Q) *ᵥ u
  simp [← mulVec_mulVec, p, sub_mulVec, smul_mulVec, vecMulVec_mulVec, nsq, o, dotProduct_comm b.o u] at d this ⊢
  --> d : 2 * (u ⬝ᵥ b.s.Q *ᵥ (u - (u ⬝ᵥ b.o) • b.o) - u ⬝ᵥ b.o * b.o ⬝ᵥ b.s.Q *ᵥ (u - (u ⬝ᵥ b.o) • b.o)) + 1.2 * b.s.R *ᵥ (u - (u ⬝ᵥ b.o) • b.o) ⬝ᵥ b.s.R *ᵥ (u - (u ⬝ᵥ b.o) • b.o) + (b.γ + 12e-3) * (u ⬝ᵥ u - u ⬝ᵥ b.o * u ⬝ᵥ b.o) ≤ 0
  --> this : b.o ⬝ᵥ b.s.Q *ᵥ (u - (u ⬝ᵥ b.o) • b.o) = 0
  --> ⊢ 2 * (u ⬝ᵥ b.s.Q *ᵥ (u - (u ⬝ᵥ b.o) • b.o) - x * (u ⬝ᵥ b.o * u ⬝ᵥ b.o)) + (b.γ + 12e-3) * u ⬝ᵥ u ≤ 0
  rw [this] at d; /-> d : 2 * (… - u ⬝ᵥ b.o * 0) + … + … ≤ 0 -/ nlinarith [nsq0 (b.s.R *ᵥ (u - (u ⬝ᵥ b.o) • b.o)) |>.trans_eq (nsq.eq_1 _), sq_nonneg (u ⬝ᵥ b.o)]

theorem Tot.extF {t : Sys ι} {E S T Y K S' : Mat ι β} {P H} (h : Tot (L := L) t (S * Eᵀ) (T * Eᵀ) H) (n : Nice b t E 2) (p : P = 1 - vecMulVec b.o b.o)
    (q : b.s.Q * P = P * b.s.Q) (hk : K = T + t.Q * Y - Y * b.s.Q) (hs : S' = S + t.R * Y - Y * b.s.R) (t0 : 0 < τ) (s1 : 1 ≤ σ)
    (n0 : ‖K * (1 - P)‖ ≤ τ) (n1 : ‖Eᵀ * K‖ ≤ τ) (n2 : ‖S'‖ ≤ τ) (n3 : ‖Y‖ ≤ 100 * τ) (n4 : ‖b.s.R‖ ≤ σ) (n5 : ‖Eᵀ * t.R - b.s.R * Eᵀ‖ ≤ 1) (n6 : ‖Eᵀ * t.Q - b.s.Q * Eᵀ‖ ≤ σ) (x) :
    ∃ S T, Tot (extF t b.s P x ((200 * τ)⁻¹ • K)) S T H ∧ ‖S‖ ≤ 600 * τ * σ ∧ ‖T‖ ≤ 600 * τ * σ ∧
      S * fromRows E (0 : Mat β β) = fromRows S' ((200 * τ) • (P * b.s.R)) ∧ T * fromRows E (0 : Mat β β) = fromRows (K * (1 - P)) 0 := by
  have o : b.o ⬝ᵥ b.o = 1 := b.o1
  have p1 : P * P = P := by simp [p, mul_sub, sub_mul, vecMulVec_mul_vecMulVec, o]
  have p2 : ‖P‖ ≤ 1 := norm_le_nsq _ zero_le_one fun v => by simp [p, nsq, sub_mulVec, vecMulVec_mulVec, o, dotProduct_comm v b.o, mul_self_nonneg]
  obtain ⟨X, x1, x2⟩ : ∃ X, X = fromRows Y (-((200 * τ) • P)) ∧ ‖X‖ ≤ 300 * τ := ⟨_, rfl, by grw [norm_rows, n3, norm_neg, norm_smul_of_nonneg (by positivity), p2]; /-> ⊢ 100 * τ + 200 * τ * 1 ≤ 300 * τ -/ linarith⟩
  refine ⟨fromRows S' ((200 * τ) • (P * b.s.R)) * fromCols Eᵀ (0 : Mat β β) - X * fromCols (Eᵀ * t.R - b.s.R * Eᵀ) (0 : Mat β β),
    fromRows (K * (1 - P)) (0 : Mat β β) * fromCols Eᵀ (0 : Mat β β) - X * fromCols (Eᵀ * t.Q - b.s.Q * Eᵀ) (Eᵀ * ((200 * τ)⁻¹ • K)), ?_, ?_, ?_, ?_⟩
  --> ⊢ Tot … (… * Eᵀ.fromCols 0 - X * (Eᵀ * t.R - b.s.R * Eᵀ).fromCols 0) ((K * (1 - P)).fromRows 0 * Eᵀ.fromCols 0 - X * (Eᵀ * t.Q - b.s.Q * Eᵀ).fromCols (Eᵀ * (200 * τ)⁻¹ • K)) H
  · convert (h.ext _ _).gauge (X * fromCols Eᵀ (0 : Mat β β)) using 1; /-> ⊢ Phi.extF t b.s P x ((200 * τ)⁻¹ • K) = Phi.ext t ?refine_1.convert_1 ?refine_1.convert_2 -/ rfl
    --> ⊢ … - … = fromBlocks (S * Eᵀ) 0 0 0 + ((Phi.ext t { Q := b.s.Q * P - x • (1 - P), R := 0 } ((200 * τ)⁻¹ • K)).R * (X * Eᵀ.fromCols 0) - X * Eᵀ.fromCols 0 * (Phi.ext t { Q := b.s.Q * P - x • (1 - P), R := 0 } ((200 * τ)⁻¹ • K)).R)
    all_goals ext (_ | _) (_ | _) <;> simp [x1, Phi.ext, hs, hk, Matrix.mul_add, Matrix.add_mul, Matrix.mul_sub, Matrix.sub_mul, ← Matrix.mul_assoc, mul_assoc _ P P, p1, ← q] <;> field
  --> ⊢ ‖fromRows S' ((200 * τ) • (P * b.s.R)) * Eᵀ.fromCols 0 - X * (Eᵀ * t.R - b.s.R * Eᵀ).fromCols 0‖ ≤ 600 * τ * σ
  iterate 2
    grw [norm_sub_le, l2_opNorm_mul, l2_opNorm_mul, norm_rows, norm_cols, norm_cols, x2, norm_tr, norm_iso n.iso]
    first | grw [n5, norm_smul_of_nonneg (by positivity), l2_opNorm_mul, p2, n4, n2] | grw [n6, Matrix.mul_smul, norm_smul_of_nonneg (by positivity), n1, n0]
    simp; field_simp; linarith
  --> ⊢ (… * Eᵀ.fromCols 0 - X * (Eᵀ * t.R - b.s.R * Eᵀ).fromCols 0) * fromRows E 0 = fromRows S' ((200 * τ) • (P * b.s.R)) ∧ ((K * (1 - P)).fromRows 0 * Eᵀ.fromCols 0 - X * (Eᵀ * t.Q - b.s.Q * Eᵀ).fromCols (Eᵀ * (200 * τ)⁻¹ • K)) * fromRows E 0 = (K * (1 - P)).fromRows 0
  simp [Matrix.sub_mul, Matrix.mul_assoc, n.hom.1, n.hom.2, n.iso]; /-> ⊢ X * (Eᵀ * (E * b.s.R) - b.s.R) = 0 ∧ X * (Eᵀ * (E * b.s.Q) - b.s.Q) = 0 -/ simp [← Matrix.mul_assoc Eᵀ, n.iso]

lemma chan_row (s : Sys β) {k : ι → ℝ} {o} (h : k o = 0) (B B') : (emb β (e1 o))ᵀ * (chan s k B B').R - s.R * (emb β (e1 o))ᵀ = (emb β (B o))ᵀ ∧
    (emb β (e1 o))ᵀ * (chan s k B B').Q - s.Q * (emb β (e1 o))ᵀ = s.R * (emb β (B' o))ᵀ := by
  constructor <;> ext <;> simp [chan, emb, mul_apply, Fintype.sum_prod_type, Pi.single_apply, one_apply, diagonal_apply, h, eq_comm, mul_comm]

theorem Fr.fb {W V r P Q R : Mat β β} {o k B B' H G c v v' a E} {i : ι} {Y K S : Mat (ι × β) β} (f : Fr (damp ⟨Q, R⟩ ν) W V r o ρ ε) (l : Long f.b L w) (d : Fintype.card (ι × β ⊕ β) ≤ 100000)
    (n : Weak i k B B') (h : Tot (L := L) (chan f.b.s k B B') ((emb β v + (a : ℝ) • (emb β (e1 i) * f.b.s.R)) * (emb β (e1 i))ᵀ)
      ((emb β v' * f.b.s.R - (E : ℝ) • emb β (e1 i)) * (emb β (e1 i))ᵀ) H) (p : P = 1 - vecMulVec o o) (q : Q * P = P * Q)
    (hk : K = emb β v' * R - E • emb β (e1 i) + (chan ⟨Q, R⟩ k B B').Q * Y - Y * Q) (hs : S = emb β v + a • (emb β (e1 i) * R) + (chan ⟨Q, R⟩ k B B').R * Y - Y * R)
    {Δ : ι → ℝ} (hd : Δ i = 1 ∧ (∀ c, Δ c ≠ 0) ∧ e ≤ τ ∧ Weak i (fun c => k c - 0.002 * (Δ c ^ 2 - 1)) B B') (n1 : ‖diagonal Δ⁻¹ ⊗ₖ W * K * V‖ ≤ τ) (n2 : ‖(1 : Mat ι ι) ⊗ₖ W * S * V‖ ≤ τ) (n3 : ‖(1 : Mat ι ι) ⊗ₖ W * (Y : Mat (ι × β) β) * V‖ ≤ 100 * τ)
    (n4 : ‖W * R * V‖ ≤ σ) (n5 : ‖(1 : Mat ι ι) ⊗ₖ W * (K * (1 - P)) * V‖ ≤ e) (n6 : ‖V‖ ≤ 1e30) (m : ∀ j, 1 ≤ μ j ∧ 0 ≤ u j)
    (g : Super (big ⟨Q, R⟩ μ (extF (chan ⟨Q, R⟩ k B B') ⟨Q, R⟩ P 2 K) (fromRows S (P * R))) (δ + 2 * ν) G)
    (val : Val (ι × β ⊕ β) (fun E : Mat (((ι × β ⊕ β) ⊕ κ × β) ⊕ β) β => f.b.ph (E * f.Z) (E * f.Z) G) (fromRows (emb β (e1 i)) 0) z y)
    (b1 : nsq (B i) ≤ 1 ^ 2) (b2 : nsq (B' i) ≤ 1 ^ 2) (num : 1 ≤ τ ∧ 1 ≤ σ ∧ 600 * τ * σ ≤ 1e40 ∧ 0 ≤ c ∧ -0.4 ≤ ν ∧ ε ≤ 0.01 ∧ 0 ≤ δ ∧ δ + 2 * ε ≤ x) :
    Fb L H (KK u μ c) (∑ j, u j * (exp (x * 2000) * z j + 1e-64 + 520 * (w * (600 * τ * σ) ^ 2) / √(μ j) / μ j) +
      c * (exp (x * 2000) * ((δ + 2 * ν + 2) * y) + 1e-150 + 2 * (w * (600 * τ * σ) ^ 2))) √(e * 4 * e * 1.1 + 2 * (w * (600 * τ * σ) ^ 2)) := by
  obtain ⟨t1, s1, k1, c0, k2, k3, k4, k5⟩ := num
  --> t1 : 1 ≤ τ;  s1 : 1 ≤ σ;  k1 : 600 * τ * σ ≤ 1e40;  c0 : 0 ≤ c;  k2 : -0.4 ≤ ν;  k3 : ε ≤ 1e-2
  --> k4 : 0 ≤ δ;  k5 : δ + 2 * ε ≤ x
  have mu := neg_le_of_abs_le f.mu
  --> mu : -ε ≤ f.μ
  have j {D : Mat ι ι} (M : Mat (ι × β) β) : ‖D ⊗ₖ f.A * M * f.Z‖ ≤ ‖D ⊗ₖ W * M * V‖ := by
    grw [← f.le ((norm_kron _).trans f.o1), ← mul_kronecker_mul, one_mul, f.a]
  replace n4 : ‖f.b.s.R‖ ≤ σ := f.R ▸ (f.op _).trans n4
  replace n6 : ‖f.Z‖ ≤ 1e30 := by grw [f.z, l2_opNorm_mul, f.c1, n6, mul_one]
  have p' : f.A * P * f.Z = 1 - vecMulVec f.b.o f.b.o := by simp [p, f.zo, mul_sub, sub_mul, f.az]
  have q' : f.b.s.Q * (f.A * P * f.Z) = f.A * P * f.Z * f.b.s.Q := by simp [f.sys, cj, damp, mul_sub, sub_mul, ← mul_assoc, mul_assoc _ f.Z f.A, f.za, mul_assoc _ Q P, q]
  replace n5 : ‖(1 : Mat ι ι) ⊗ₖ f.A * K * f.Z * (1 - f.A * P * f.Z)‖ ≤ e := by grw [← n5, ← j]; /-> ⊢ … ≤ ‖kroneckerMap (fun x1 x2 => x1 * x2) 1 f.A * (K * (1 - P)) * f.Z‖ -/ simp [Matrix.mul_sub, Matrix.sub_mul, Matrix.mul_assoc, cancel f.za]
  have dk : (1 : Mat ι ι) ⊗ₖ f.A * K * f.Z = diagonal Δ ⊗ₖ (1 : Mat β β) * (diagonal Δ⁻¹ ⊗ₖ f.A * K * f.Z) := by simp [← Matrix.mul_assoc, ← mul_kronecker_mul, hd.2.1]
  obtain ⟨S', T, h, a1, a2, a3, a4⟩ := h.extF (n.nice _) p' q' (by
    --> ⊢ kroneckerMap (fun x1 x2 => x1 * x2) 1 f.A * K * f.Z = emb β v' * f.b.s.R - E • emb β (e1 i) + (chan f.b.s k B B').Q * (kroneckerMap (fun x1 x2 => x1 * x2) 1 f.A * Y * f.Z) - kroneckerMap (fun x1 x2 => x1 * x2) 1 f.A * Y * f.Z * f.b.s.Q
    simp [hk, chan, f.sys, cj, damp, Matrix.mul_add, Matrix.add_mul, Matrix.mul_sub, Matrix.sub_mul, ← Matrix.mul_assoc, Matrix.mul_assoc _ f.Z f.A, f.za, ← mul_kronecker_mul, kron_emb, -mulVec_single]
    simp [sub_eq_add_neg, ← neg_smul, kronecker_add, kronecker_smul, Matrix.add_mul, -neg_smul, Matrix.mul_assoc, cancel f.za, f.az, show ∀ M : Mat β β, (1 : Mat ι ι) ⊗ₖ (-M) = -((1 : Mat ι ι) ⊗ₖ M) by intro; ext; simp]; module) (by
    --> ⊢ kroneckerMap (fun x1 x2 => x1 * x2) 1 f.A * S * f.Z = emb β v + a • (emb β (e1 i) * f.b.s.R) + (chan f.b.s k B B').R * (kroneckerMap (fun x1 x2 => x1 * x2) 1 f.A * Y * f.Z) - kroneckerMap (fun x1 x2 => x1 * x2) 1 f.A * Y * f.Z * f.b.s.R
    simp [hs, chan, Matrix.mul_assoc _ f.A f.Z, f.az, f.sys, cj, damp, Matrix.mul_add, Matrix.add_mul, Matrix.mul_sub, Matrix.sub_mul, ← Matrix.mul_assoc, Matrix.mul_assoc _ f.Z f.A, f.za, ← mul_kronecker_mul, kron_emb, -mulVec_single])
    (by linarith) s1 (n5.trans hd.2.2.1) (by
      --> ⊢ ‖(emb β (e1 i))ᵀ * (kroneckerMap (fun x1 x2 => x1 * x2) 1 f.A * K * f.Z)‖ ≤ τ
      grw [dk, ← Matrix.mul_assoc, l2_opNorm_mul, j, n1, ← norm_tr, norm_iso, one_mul]
      --> ⊢ ((emb β (e1 i))ᵀ * kroneckerMap (fun x1 x2 => x1 * x2) (diagonal Δ) 1)ᵀᵀ * ((emb β (e1 i))ᵀ * kroneckerMap (fun x1 x2 => x1 * x2) (diagonal Δ) 1)ᵀ = 1
      simp [← kroneckerMap_transpose, kron_emb, diagonal_mulVec_single, hd.1, emb_emb, -mulVec_single]) ((j _).trans n2) ((j _).trans n3) n4 (by grw [(chan_row _ n.k0 ..).1, norm_tr, norm_emb one_pos b1])
    (by grw [(chan_row _ n.k0 ..).2, l2_opNorm_mul, norm_tr, norm_emb one_pos b2, n4, mul_one]) (2 + (ν + f.μ))
  --> S' T : Mat (ι × β ⊕ β) (ι × β ⊕ β)
  --> h : Tot (extF (chan f.b.s k B B') f.b.s (f.A * P * f.Z) (2 + (ν + f.μ)) ((200 * τ)⁻¹ • (kroneckerMap (fun x1 x2 => x1 * x2) 1 f.A * K * f.Z))) S' T H
  --> a1 : ‖S'‖ ≤ 600 * τ * σ;  a2 : ‖T‖ ≤ 600 * τ * σ
  --> a3 : S' * fromRows (emb β (e1 i)) 0 = (kroneckerMap (fun x1 x2 => x1 * x2) 1 f.A * S * f.Z).fromRows ((200 * τ) • (f.A * P * f.Z * f.b.s.R))
  --> a4 : T * fromRows (emb β (e1 i)) 0 = (kroneckerMap (fun x1 x2 => x1 * x2) 1 f.A * K * f.Z * (1 - f.A * P * f.Z)).fromRows 0
  have al : ‖(200 * τ)⁻¹‖ = (200 * τ)⁻¹ := abs_of_pos (by positivity)
  have de : δ + 2 * ν = δ - 2 * f.μ + 2 * (ν + f.μ) := by ring
  have ho : Hom f.b.s (damp ⟨Q, R⟩ (ν + f.μ)) f.Z := by simpa [damp, add_smul, sub_sub] using f.hom
  rw [de] at g ⊢
  --> g : Super … (δ - 2 * f.μ + 2 * (ν + f.μ)) G
  --> ⊢ Fb L H (KK u μ c) (… + c * (rexp (x * 2000) * ((δ - 2 * f.μ + 2 * (ν + f.μ) + 2) * y) + 1e-150 + 2 * (w * (600 * τ * σ) ^ 2))) …
  obtain ⟨g1, g2⟩ := g.big (t' := extF (chan f.b.s k B B') f.b.s (f.A * P * f.Z) (2 + (ν + f.μ)) ((200 * τ)⁻¹ • ((1 : Mat ι ι) ⊗ₖ f.A * K * f.Z)))
    (Φ := fromBlocks (1 ⊗ₖ f.Z) 0 0 ((200 * τ)⁻¹ • f.Z)) (E' := fromRows (emb β (e1 i)) 0) (S' := S' * fromRows (emb β (e1 i)) (0 : Mat β β)) ho (by
      --> ⊢ Hom (extF (chan f.b.s k B B') f.b.s (f.A * P * f.Z) (2 + (ν + f.μ)) ((200 * τ)⁻¹ • (kroneckerMap (fun x1 x2 => x1 * x2) 1 f.A * K * f.Z))) (damp (extF (chan { Q := Q, R := R } k B B') { Q := Q, R := R } P 2 K) (ν + f.μ)) (fromBlocks (kroneckerMap (fun x1 x2 => x1 * x2) 1 f.Z) 0 0 ((200 * τ)⁻¹ • f.Z))
      simp [Hom.shift, extF, ext, Hom.shift.1 (ho.chan k B B'), fromBlocks_smul, fromBlocks_add, ← Matrix.mul_assoc, ← mul_kronecker_mul, f.za]
      --> ⊢ (τ⁻¹ * 200⁻¹) • ((Q * P - 2 • (1 - P)) * f.Z) = (τ⁻¹ * 200⁻¹) • (f.Z * (f.b.s.Q * f.A * P * f.Z - (2 + (ν + f.μ)) • (1 - f.A * P * f.Z))) + (ν + f.μ) • (τ⁻¹ * 200⁻¹) • f.Z
      simp [f.sys, cj, damp, mul_sub, sub_mul, mul_assoc, cancel f.za]; module) (by simp [kron_emb, -mulVec_single])
    (by simp [a3, ← Matrix.mul_assoc, ← mul_kronecker_mul, f.za, f.R, mul_assoc _ f.Z f.A]; congr 1; dsimp [damp]; match_scalars; /-> ⊢ 200 * τ * (τ⁻¹ * 200⁻¹ * 1) = 1 -/ field)
    (by grw [← fromRows_fromCols_eq_fromBlocks, norm_rows, norm_cols, norm_cols, norm_kron, norm_smul, al, ← t1, n6]; norm_num) n6 (by linarith) val
  --> g1 : ∀ (j : κ), Fil f.b (δ - 2 * f.μ) (extF (chan f.b.s k B B') f.b.s (f.A * P * f.Z) (2 + (ν + f.μ)) ((200 * τ)⁻¹ • (kroneckerMap (fun x1 x2 => x1 * x2) 1 f.A * K * f.Z))) (fromRows (emb β (e1 i)) 0) (S' * fromRows (emb β (e1 i)) 0) (μ j) (z j)
  --> g2 : Dom f.b (δ - 2 * f.μ) (extF (chan f.b.s k B B') f.b.s (f.A * P * f.Z) (2 + (ν + f.μ)) ((200 * τ)⁻¹ • (kroneckerMap (fun x1 x2 => x1 * x2) 1 f.A * K * f.Z))) (fromRows (emb β (e1 i)) 0) (S' * fromRows (emb β (e1 i)) 0) ((δ - 2 * f.μ + 2 * (ν + f.μ) + 2) * y)
  refine (h.fb (e := e) (by
    --> ⊢ Nice f.b (extF (chan f.b.s k B B') f.b.s (f.A * P * f.Z) (2 + (ν + f.μ)) ((200 * τ)⁻¹ • (kroneckerMap (fun x1 x2 => x1 * x2) 1 f.A * K * f.Z))) (fromRows (emb β (e1 i)) 0) 1
    rw [dk, ← Matrix.mul_smul]; refine Nice.extF ?_ (n.nice _) p' q' f.gam (by linarith) (by grw [norm_smul, j, n1, al]; field_simp; /-> ⊢ 1 ≤ 200 * 5e-3 -/ norm_num)
    --> ⊢ Nice f.b { Q := (chan f.b.s k B B').Q + 2e-3 • (kroneckerMap (fun x1 x2 => x1 * x2) (diagonal Δ) 1 * (kroneckerMap (fun x1 x2 => x1 * x2) (diagonal Δ) 1)ᵀ - 1), R := (chan f.b.s k B B').R } (emb β (e1 i)) 2
    convert hd.2.2.2.nice f.b using 1; dsimp only [chan]; congr 1
    --> ⊢ kroneckerMap (fun x1 x2 => x1 * x2) 1 f.b.s.Q - kroneckerMap (fun x1 x2 => x1 * x2) (diagonal k) 1 + kroneckerMap (fun x1 x2 => x1 * x2) B' f.b.s.R + … = kroneckerMap (fun x1 x2 => x1 * x2) 1 f.b.s.Q - kroneckerMap (fun x1 x2 => x1 * x2) (diagonal fun c => k c - 2e-3 * (Δ c ^ 2 - 1)) 1 + kroneckerMap (fun x1 x2 => x1 * x2) B' f.b.s.R
    ext ⟨c, _⟩ ⟨d, _⟩; by_cases e : c = d <;> simp [← kroneckerMap_transpose, ← mul_kronecker_mul, one_apply, e]; split_ifs <;> ring) l d m c0
    ⟨by positivity, k1, by positivity⟩ a1 a2 ?_ g1 g2).mono fun N ⟨U, V, a, b, d⟩ => ⟨U, V, a, b.trans ?_, d⟩
  --> ⊢ ‖T * fromRows (emb β (e1 i)) 0‖ ≤ e
  · grw [a4, norm_rows, n5]; /-> ⊢ e + ‖0‖ ≤ e -/ simp
  --> f : Fr (damp { Q := Q, R := R } ν) W V✝ r o ρ ε
  --> h✝ : Tot (chan f.b.s k B B') ((emb β v + a✝ • (emb β (e1 i) * f.b.s.R)) * (emb β (e1 i))ᵀ) ((emb β v' * f.b.s.R - E • emb β (e1 i)) * (emb β (e1 i))ᵀ) H
  --> hs : S = emb β v + a✝ • (emb β (e1 i) * R) + (chan { Q := Q, R := R } k B B').R * Y - Y * R
  --> n1 : ‖kroneckerMap (fun x1 x2 => x1 * x2) (diagonal Δ⁻¹) W * K * V✝‖ ≤ τ
  --> n2 : ‖kroneckerMap (fun x1 x2 => x1 * x2) 1 W * S * V✝‖ ≤ τ
  --> n3 : ‖kroneckerMap (fun x1 x2 => x1 * x2) 1 W * Y * V✝‖ ≤ 100 * τ
  --> j : ∀ {D : Mat ι ι} (M : Mat (ι × β) β), … ≤ ‖… * V✝‖;  N : ℕ
  --> x✝ : ∃ U W_1, H N = Fx (ee N) U + W_1 ∧ Sp (aa N) (KK u μ c) U ≤ ↑L * (∑ j, u j * (rexp ((δ - 2 * f.μ) * 2000) * z j + 1e-64 + 520 * (w * (600 * τ * σ) ^ 2) / √(μ j) / μ j) + c * (rexp ((δ - 2 * f.μ) * 2000) * ((δ - 2 * f.μ + 2 * (ν + f.μ) + 2) * y) + 1e-150 + 2 * (w * (600 * τ * σ) ^ 2))) ∧ ‖W_1‖ ≤ ↑L * √(e * 4 * e * 1.1 + 2 * (w * (600 * τ * σ) ^ 2))
  --> U : ZMod (nn L N) → Phi.P (ZMod (nn L N));  V : Phi.P (ZMod (nn L N));  a : H N = Fx (ee N) U + V
  --> b : Sp (aa N) (KK u μ c) U ≤ ↑L * (∑ j, u j * (rexp ((δ - 2 * f.μ) * 2000) * z j + 1e-64 + 520 * (w * (600 * τ * σ) ^ 2) / √(μ j) / μ j) + c * (rexp ((δ - 2 * f.μ) * 2000) * ((δ - 2 * f.μ + 2 * (ν + f.μ) + 2) * y) + 1e-150 + 2 * (w * (600 * τ * σ) ^ 2)))
  --> d : ‖V‖ ≤ ↑L * √(e * 4 * e * 1.1 + 2 * (w * (600 * τ * σ) ^ 2))
  --> ⊢ ↑L * (∑ j, u j * (rexp ((δ - 2 * f.μ) * 2000) * z j + 1e-64 + …) + c * (rexp ((δ - 2 * f.μ) * 2000) * … + 1e-150 + 2 * (w * (600 * τ * σ) ^ 2))) ≤ ↑L * (∑ j, u j * (rexp (x * 2000) * z j + 1e-64 + 520 * (w * (600 * τ * σ) ^ 2) / √(μ j) / μ j) + c * (rexp (x * 2000) * ((δ - 2 * f.μ + 2 * (ν + f.μ) + 2) * y) + 1e-150 + 2 * (w * (600 * τ * σ) ^ 2)))
  have : 0 ≤ (δ - 2 * f.μ + 2 * (ν + f.μ) + 2) * y := mul_nonneg (by linarith) val.2.2.2
  gcongr with j; /-> h✝ : Tot (chan f.b.s k B B') ((emb β v + a✝¹ • (emb β (e1 i) * f.b.s.R)) * (emb β (e1 i))ᵀ) … H;  hs : S = emb β v + a✝¹ • (emb β (e1 i) * R) + (chan { Q := Q, R := R } k B B').R * Y - Y * R;  j : κ;  a✝ : j ∈ univ  ⊢ 0 ≤ u j -/ exacts [(m j).2, (val.2.1 j).2, by linarith, by linarith]

end Phi
end
end

section -- P.Chain



noncomputable section
namespace Phi
set_option maxHeartbeats 300000
set_option autoImplicit false
open Finset Filter Topology Real
open Matrix Matrix.Norms.L2Operator Kronecker Chance
/-! Positivity by a power iteration with rounding. -/
fins β ι κ
variable (ι κ) in
structure Net where (J : Sys ι) (T : Mat ι κ) (F : Mat κ ι) (H S G : Mat κ κ) (δ : ℝ) (σ : ℕ → ℝ)
namespace Net
variable (n : Net ι κ) (ξ : Fin 4 × κ → ℝ)
def mat := sw n.F n.F (n.H + n.S * n.G * n.S)
def op := sw n.T n.T (n.δ • n.mat - Lv n.J n.J n.mat)
def inp (v : κ → ℝ) (s : ℕ) := n.F *ᵥ if s = 0 then n.T *ᵥ v else if s = 1 then n.J.Q *ᵥ n.T *ᵥ v else n.J.R *ᵥ n.T *ᵥ v
def out (y : ℕ → κ → ℝ) := n.Tᵀ *ᵥ (n.Fᵀ *ᵥ (n.δ • y 0 - y 1) - n.J.Qᵀ *ᵥ n.Fᵀ *ᵥ y 0 - n.J.Rᵀ *ᵥ n.Fᵀ *ᵥ y 2)
def Step (t c : ℝ) (v v' : κ → ℝ) (e : ℝ) := ∃ (w : ℕ → κ → ℝ), n.out (fun s => n.H *ᵥ n.inp (|c| • v) s + n.S *ᵥ n.G *ᵥ w s) - v = v' ∧
  e = √(nsq fun p : Fin 3 × κ => (w p.1 p.2 - (n.S *ᵥ n.inp (|c| • v) p.1) p.2) / exp (n.σ p.1) - t * ξ (p.1.succ, p.2))
inductive Ch : (κ → ℝ) → ℝ → Prop
  | first {v e} : n.Step ξ 1 (n.σ 3) (fun i => ξ (0, i)) v e → Ch v e
  | next {v e v' e' c} : Ch v e → n.Step ξ 0 c v v' e' → Ch v' (e + e')

theorem pos {c} (h : Function.Injective c) (sy : n.matᵀ = n.mat) (ca : Fintype.card κ = Fintype.card ι) {s : ℝ} {k} {f : Draw → ℝ}
    (e : Often fun d => (0 < s ∧ (0.8 * s) ^ k ≤ 1e-9) ∧ ∀ p < k, f (part d p) ≤ s)
    (hf : ∀ d, f d ≤ s → ∃ v e, n.Ch (gvec c d) v e ∧ e + √(nsq v) ≤ s) : Pos (n.δ • n.mat - Lv n.J n.J n.mat) := by
  have a : n.op.IsHermitian := by simp [op, sy, ← Lv_tr, Matrix.mul_assoc, IsHermitian]
  have p : n.op.PosDef := a.posDef_iff_eigenvalues_pos.2 fun i => by
    --> i : κ  ⊢ 0 < a.eigenvalues i
    obtain ⟨u, u1, u2⟩ : ∃ u, n.op *ᵥ u = a.eigenvalues i • u ∧ nsq u = 1 := ⟨_, a.mulVec_eigenvectorBasis i, by simp [nsq_eq]⟩
    generalize a.eigenvalues i = l at *; by_contra! l0
    --> l : ℝ;  u1 : n.op *ᵥ u = l • u;  l0 : l ≤ 0  ⊢ False
    obtain ⟨y, y1⟩ : ∃ y : Fin 3 × κ → ℝ, y = fun p => (u ᵥ* (n.Tᵀ * ![n.δ • 1 - n.J.Qᵀ, -1, -n.J.Rᵀ] p.1 * n.Fᵀ * n.S * n.G)) p.2 * exp (n.σ p.1) := ⟨_, rfl⟩
    have k {ξ t c v v' e} : n.Step ξ t c v v' e → |(|c| * l - 1) * u ⬝ᵥ v + t * y ⬝ᵥ fun p => ξ (p.1.succ, p.2)| ≤ |u ⬝ᵥ v'| + √(nsq y) * e ∧ 0 ≤ e := by
      rintro ⟨w, rfl, rfl⟩
      --> e : Often fun d => (0 < s ∧ (0.8 * s) ^ k ≤ 1e-9) ∧ ∀ p < k, f (part d p) ≤ s;  w : ℕ → κ → ℝ
      --> ⊢ … ≤ |u ⬝ᵥ ((n.out fun s => n.H *ᵥ n.inp (|c| • v) s + n.S *ᵥ n.G *ᵥ w s) - v)| + √(nsq y) * √(nsq fun p => (w (↑p.1) p.2 - (n.S *ᵥ n.inp (|c| • v) ↑p.1) p.2) / rexp (n.σ ↑p.1) - t * ξ (p.1.succ, p.2)) ∧ 0 ≤ √(nsq fun p => (w (↑p.1) p.2 - (n.S *ᵥ n.inp (|c| • v) ↑p.1) p.2) / rexp (n.σ ↑p.1) - t * ξ (p.1.succ, p.2))
      refine ⟨?_, sqrt_nonneg _⟩
      --> ⊢ |(|c| * l - 1) * u ⬝ᵥ v + t * y ⬝ᵥ fun p => ξ (p.1.succ, p.2)| ≤ |u ⬝ᵥ ((n.out fun s => n.H *ᵥ n.inp (|c| • v) s + n.S *ᵥ n.G *ᵥ w s) - v)| + √(nsq y) * √(nsq fun p => (w (↑p.1) p.2 - (n.S *ᵥ n.inp (|c| • v) ↑p.1) p.2) / rexp (n.σ ↑p.1) - t * ξ (p.1.succ, p.2))
      grw [← sqrt_mul (nsq0 _), ← dot_sq, sqrt_sq_eq_abs, ← abs_sub]; refine (congrArg _ ?_).le
      --> ⊢ ((|c| * l - 1) * u ⬝ᵥ v + t * y ⬝ᵥ fun p => ξ (p.1.succ, p.2)) = … - y ⬝ᵥ …
      have e (z : Fin 3 → κ → ℝ) (g) : (y ⬝ᵥ fun p => (w p.1 p.2 - z p.1 p.2) / exp (n.σ p.1) - t * g p) =
          ∑ s, u ⬝ᵥ (n.Tᵀ * ![n.δ • 1 - n.J.Qᵀ, -1, -n.J.Rᵀ] s * n.Fᵀ * n.S * n.G) *ᵥ (w s - z s) - t * y ⬝ᵥ g := by
        simp only [dotProduct_mulVec]; simp only [dotProduct, Fintype.sum_prod_type, y1, mul_sum, ← sum_sub_distrib, Pi.sub_apply]; congr! 2; field
      have := dot_tr n.op v u
      --> this : u ⬝ᵥ n.opᵀ *ᵥ v = n.op *ᵥ u ⬝ᵥ v
      rw [show n.opᵀ = n.op from a, u1] at this; rw [e fun s => n.S *ᵥ n.inp _ s]
      --> this : u ⬝ᵥ n.op *ᵥ v = l • u ⬝ᵥ v
      --> ⊢ … = … - (∑ s, u ⬝ᵥ (n.Tᵀ * ![n.δ • 1 - n.J.Qᵀ, -1, -n.J.Rᵀ] s * n.Fᵀ * n.S * n.G) *ᵥ (w ↑s - n.S *ᵥ n.inp (|c| • v) ↑s) - t * y ⬝ᵥ fun p => ξ (p.1.succ, p.2))
      simp [Fin.sum_univ_three, op, mat, inp, out, Lv_eq, ← mulVec_mulVec, add_mulVec, sub_mulVec, smul_mulVec, neg_mulVec, mulVec_add, mulVec_sub, mulVec_smul, mulVec_neg] at this ⊢
      linear_combination -|c| * this
    have c1 (c : ℝ) : 1 ≤ |(|c| * l - 1)| := le_abs.2 (.inr (by nlinarith [abs_nonneg c]))
    let z (p : Fin 4 × κ) := Fin.cases (motive := fun _ => ℝ) ((|n.σ 3| * l - 1) * u p.2) (fun s => y (s, p.2)) p.1
    have z1 : nsq u + nsq y ≤ nsq z := by
      simp only [nsq_sum, Fintype.sum_prod_type, Fin.sum_univ_succ (n := 3), z] at u2 ⊢; /-> u2 : ∑ i, u i ^ 2 = 1  ⊢ ∑ i, u i ^ 2 + ∑ x, ∑ y_1, y (x, y_1) ^ 2 ≤ ∑ x, Fin.cases ((|n.σ 3| * l - 1) * u x) (fun s => y (s, x)) 0 ^ 2 + ∑ i, ∑ x, Fin.cases ((|n.σ 3| * l - 1) * u x) (fun s => y (s, x)) i.succ ^ 2 -/ simp [mul_pow, ← mul_sum, u2, c1]
    obtain ⟨_, ⟨s0, s1⟩, -⟩ := e.ex
    --> w✝ : Draw;  s0 : 0 < s;  s1 : (0.8 * s) ^ k✝ ≤ 1e-9
    refine not_often h (v := z) (by linarith [nsq0 y]) s0 s1 (e.mono fun d e p q => ?_)
    --> d : Draw;  e : (0 < s ∧ (0.8 * s) ^ k✝ ≤ 1e-9) ∧ ∀ p < k✝, f (part d p) ≤ s;  p : ℕ;  q : p < k✝
    --> ⊢ |z ⬝ᵥ gvec c (part d p)| ≤ s * √(nsq z)
    obtain ⟨v, e, i, j⟩ := hf _ (e.2 p q)
    --> v : κ → ℝ;  e : ℝ;  i : n.Ch (gvec c (part d p)) v e;  j : e + √(nsq v) ≤ s
    generalize gvec c _ = ξ at *
    --> ξ : Fin 4 × κ → ℝ;  i : n.Ch ξ v e  ⊢ |z ⬝ᵥ ξ| ≤ s * √(nsq z)
    have z2 : nsq y ≤ nsq z := by linarith
    grw [← j, add_mul, ← sqrt_mul (nsq0 _), ← abs_le_sqrt (x := u ⬝ᵥ v) (y := _ * _) (by nlinarith only [dot_sq u v, z1, nsq0 y, nsq0 v])]; clear j
    --> ⊢ |z ⬝ᵥ ξ| ≤ e * √(nsq z) + |u ⬝ᵥ v|
    induction i with
    | first i =>
      --> i : n.Step ξ 1 (n.σ 3) (fun i => ξ (0, i)) v✝ e✝  ⊢ |z ⬝ᵥ ξ| ≤ e✝ * √(nsq z) + |u ⬝ᵥ v✝|
      obtain ⟨i, j⟩ := k i
      --> i : |((|n.σ 3| * l - 1) * u ⬝ᵥ fun i => ξ (0, i)) + 1 * y ⬝ᵥ fun p => ξ (p.1.succ, p.2)| ≤ |u ⬝ᵥ v✝| + √(nsq y) * e✝
      --> j : 0 ≤ e✝
      grw [← z2, add_comm, mul_comm, ← i]; simp only [dotProduct, Fintype.sum_prod_type, Fin.sum_univ_succ (n := 3), z]; /-> ⊢ |∑ x, Fin.cases ((|n.σ 3| * l - 1) * u x) (fun s => y (s, x)) 0 * ξ (0, x) + ∑ i, ∑ x, Fin.cases ((|n.σ 3| * l - 1) * u x) (fun s => y (s, x)) i.succ * ξ (i.succ, x)| ≤ |(|n.σ 3| * l - 1) * ∑ x, u x * ξ (0, x) + 1 * ∑ x, ∑ x_1, y (x, x_1) * ξ (x.succ, x_1)| -/ simp [mul_sum, mul_assoc]
    | next _ i e =>
      --> a✝ : n.Ch ξ v✝ e✝;  i : n.Step ξ 0 c✝ v✝ v'✝ e'✝;  e : |z ⬝ᵥ ξ| ≤ e✝ * √(nsq z) + |u ⬝ᵥ v✝|
      --> ⊢ |z ⬝ᵥ ξ| ≤ (e✝ + e'✝) * √(nsq z) + |u ⬝ᵥ v'✝|
      obtain ⟨i, j⟩ := k i
      --> i : |(|c✝| * l - 1) * u ⬝ᵥ v✝ + 0 * y ⬝ᵥ fun p => ξ (p.1.succ, p.2)| ≤ |u ⬝ᵥ v'✝| + √(nsq y) * e'✝
      --> j : 0 ≤ e'✝
      grw [zero_mul, add_zero, abs_mul, ← c1, z2] at i; /-> i : 1 * |u ⬝ᵥ v✝| ≤ |u ⬝ᵥ v'✝| + √(nsq z) * e'✝ -/ linarith
  have i := (LinearMap.injective_iff_surjective_of_finrank_eq_finrank (f := n.T.mulVecLin) (by simpa)).1 ((injective_iff_map_eq_zero _).2
    fun v (e : n.T *ᵥ v = 0) => by_contra fun z => by simpa [op, dot_sw, e, -sw_apply, -map_sub] using p.dotProduct_mulVec_pos z)
  --> i : Function.Surjective ⇑(mulVecLin n.T)
  exact i.forall.2 fun v => (p.posSemidef.dotProduct_mulVec_nonneg v).trans_eq (dot_sw ..)
end Net

lemma norm_crude {M : Mat ι κ} {c : ℝ} (a : Fintype.card ι ≤ 100000) (b : Fintype.card κ ≤ 100000) (p : 0 ≤ c) (h : ∀ i j, |M i j| ≤ c) : ‖M‖ ≤ 100000 * c := by
  grw [norm_le_frob, sqrt_le_left (by positivity)]; simp only [← sq_abs (M _ _)]; grw [h]; simp; grw [a, b]; simp; /-> ⊢ 100000 * (100000 * c ^ 2) ≤ (100000 * c) ^ 2 -/ linarith

def Is1 {a} (f : ℕ → ℝ) (v : Fin a → ℝ) := ∀ i : Fin a, f i = v i
def Is2 {a b} (f : ℕ → ℕ → ℝ) (u : Fin a × Fin b → ℝ) := ∀ (c : Fin a) (i : Fin b), f c i = u (c, i)
def fv2 (a b) (f : ℕ → ℕ → ℝ) (p : Fin a × Fin b) := f p.1 p.2
lemma sum_win {lo n b} (h : lo + n ≤ b) (f : ℕ → ℝ) : ∑ k ∈ range n, f (lo + k) = ∑ j ∈ range b, if lo ≤ j ∧ j < lo + n then f j else 0 := by
  rw [← sum_filter, show filter _ _ = Ico lo (lo + n) by grind, sum_Ico_eq_sum_range]; /-> ⊢ ∑ k ∈ range n, f (lo + k) = ∑ k ∈ range (lo + n - lo), f (lo + k) -/ simp
lemma sum_div_mod (f : ℕ → ℕ → ℝ) (n) : ∑ j ∈ range (12 * n), f (j / 12) (j % 12) = ∑ J ∈ range n, ∑ j ∈ range 12, f J j := by
  induction n with
  --> ⊢ ∑ j ∈ range (12 * 0), f (j / 12) (j % 12) = ∑ J ∈ range 0, ∑ j ∈ range 12, f J j
  | zero => rfl
  --> e : ∑ j ∈ range (12 * n), f (j / 12) (j % 12) = ∑ J ∈ range n, ∑ j ∈ range 12, f J j
  --> ⊢ ∑ j ∈ range (12 * (n + 1)), f (j / 12) (j % 12) = ∑ J ∈ range (n + 1), ∑ j ∈ range 12, f J j
  | succ n e => rw [mul_add_one, sum_range_add, e, sum_range_succ _ n]; /-> ⊢ ∑ J ∈ range n, ∑ j ∈ range 12, f J j + ∑ x ∈ range 12, f ((12 * n + x) / 12) ((12 * n + x) % 12) = ∑ x ∈ range n, ∑ j ∈ range 12, f x j + ∑ j ∈ range 12, f n j -/ congr! 3 <;> grind

lemma yes {p} [Decidable p] {x} : (if p then x else 1) = 0 ↔ p ∧ x = 0 := by grind
def half (w j : ℕ) : ℕ := (if j % 2 = 0 then w else w / 4294967296) % 4294967296
def wm (w : ℕ) : ℕ := w % 4294967296 * (w / 4294967296)
def Sm (w : ℕ) := w % 4294967296 < 2147483648 ∧ w / 4294967296 < 2147483648
def IsDot (G W : ℕ → ℕ) (dot : ℕ → ℕ → ℕ → ℕ) := ∀ p q n, dot p q n = ∑ h ∈ range n,
  if 16 < (p + h * 72) % 4294967296 ∧ 16 < (q + h * 6) % 4294967296 then ∑ j ∈ range 6, wm (G ((p + h * 72) % 4294967296 - j) + W ((q + h * 6) % 4294967296 - j)) else 0
lemma wm_add {a b} (h : Sm a) (e : Sm b) : wm (a + b) = (half a 0 + half b 0) * (half a 1 + half b 1) := by simp [Sm, wm, half] at *; /-> h : a % 4294967296 < 2147483648 ∧ a / 4294967296 < 2147483648;  e : b % 4294967296 < 2147483648 ∧ b / 4294967296 < 2147483648  ⊢ (a + b) % 4294967296 * ((a + b) / 4294967296) = (a % 4294967296 + b % 4294967296) * (a / 4294967296 % 4294967296 + b / 4294967296 % 4294967296) -/ congr 1 <;> omega

structure Planes where (X n : ℕ) (G : ℕ → ℕ) (np lo : ℕ → ℕ → ℕ → ℕ) (ln : ℕ → ℕ → ℕ → ℕ → ℕ) (sc : ℕ → ℕ → ℕ → ℕ → ℝ) (ad : ℕ → ℕ → ℕ → ℕ → ℕ → ℕ) (qa : ℕ → ℕ → ℕ)
namespace Planes
variable (g : Planes)
def pa (a c I J p i : ℕ) := (g.ad a c I p i + (J - g.lo a c I) * 72) % 4294967296
def dg (a c I J p i j : ℕ) := half (g.G (g.pa a c I J p i - j / 2)) j
abbrev act (a c I J p : ℕ) := g.lo a c I ≤ J ∧ J < g.lo a c I + g.ln a c I p
def ent (a c I i J j : ℕ) : ℝ := ∑ p ∈ range (g.np a c I), if g.act a c I J p then g.sc a c I p * (g.dg a c I J p i j - g.dg a c I J p 12 j) else 0
def mat (X D) : Mat (Fin X × Fin D) (Fin X × Fin D) := .of fun p q => g.ent p.1 q.1 (p.2 / 12) (p.2 % 12) (q.2 / 12) (q.2 % 12)
def blk (x y u a c : ℕ) (f : ℕ → ℕ) := if 16 < x then if 16 < u then if ∀ i < (12 : ℕ), f i = x + 6 * i then if ∀ j < (6 : ℕ), g.G (u - j) = 576460752437641216 then
  if c < a ∨ ∀ i < (12 : ℕ), ∀ j < (12 : ℕ), half (g.G (x + 6 * i - j / 2)) j = half (g.G (y + 6 * j - i / 2)) i ∧ half (g.G (x + 6 * i - j / 2)) j < 2147483648 then
  if ∀ k < (72 : ℕ), g.G (x + 66 - k) < 9223372036854775808 then 0 else 1 else 1 else 1 else 1 else 1 else 1
def Gen (P : ℕ → ℕ → ℕ → ℕ → ℕ → Prop) := ∀ a < g.X, ∀ c < g.X, ∀ I < g.n, g.np a c I ≤ 100 ∧ (∀ l < 20, 16 < (g.qa l c + I * 6) % 4294967296) ∧ ∀ p < g.np a c I,
  |g.sc a c I p| ≤ 10000000000000000000000000000000000000000 ∧ g.lo a c I + g.ln a c I p ≤ g.n ∧ ∀ J < g.n, ¬g.act a c I J p ∨ p < g.np c a J ∧ g.act c a J I p ∧ g.sc a c I p = g.sc c a J p ∧ P a c I J p
def Raw := g.Gen fun a c I J p => g.blk (g.pa a c I J p 0) (g.pa c a J I p 0) (g.pa a c I J p 12) a c (g.pa a c I J p) = 0
def Ok := g.Gen fun a c I J p => (∀ i < 13, 16 < g.pa a c I J p i ∧ ∀ j < 6, Sm (g.G (g.pa a c I J p i - j))) ∧
  (c < a ∨ ∀ i < 12, ∀ j < 12, g.dg a c I J p i j + g.dg c a J I p 12 i = g.dg c a J I p j i + g.dg a c I J p 12 j)
variable {g}
lemma Raw.ok (h : g.Raw) : g.Ok := fun a ha c hc I hI => (h a ha c hc I hI).imp_right <| .imp_right fun e p hp => (e p hp).imp_right <| .imp_right fun e J hJ =>
    (e J hJ).imp_right fun ⟨u, v, w, e⟩ => by
  --> ⊢ p < g.np c a J ∧ g.act c a J I p ∧ g.sc a c I p = g.sc c a J p ∧ (fun a c I J p => (∀ i < 13, 16 < g.pa a c I J p i ∧ ∀ j < 6, Sm (g.G (g.pa a c I J p i - j))) ∧ (c < a ∨ ∀ i < 12, ∀ j < 12, g.dg a c I J p i j + g.dg c a J I p 12 i = g.dg c a J I p j i + g.dg a c I J p 12 j)) a c I J p
  have := ((((h c hc a ha J hJ).2.2 p u).2.2 I hI).neg_resolve_left v).2.2.2
  --> this : (fun a c I J p => g.blk (g.pa a c I J p 0) (g.pa c a J I p 0) (g.pa a c I J p 12) a c (g.pa a c I J p) = 0) c a J I p
  simp only [blk, yes] at e this
  obtain ⟨⟨a1, a2, a3, a4, a5, a6, -⟩, -, -, b3, b4, b5, -⟩ := e, this
  --> e : ∀ J < g.n, ¬g.act a c I J p ∨ p < g.np c a J ∧ g.act c a J I p ∧ g.sc a c I p = g.sc c a J p ∧ …
  --> a1 : 16 < g.pa a c I J p 0;  a2 : 16 < g.pa a c I J p 12
  --> a3 : ∀ i < 12, g.pa a c I J p i = g.pa a c I J p 0 + 6 * i
  --> a4 : ∀ j < 6, g.G (g.pa a c I J p 12 - j) = 576460752437641216
  --> a5 : c < a ∨ ∀ i < 12, ∀ j < 12, half (g.G (g.pa a c I J p 0 + 6 * i - j / 2)) j = half (g.G (g.pa c a J I p 0 + 6 * j - i / 2)) i ∧ half (g.G (g.pa a c I J p 0 + 6 * i - j / 2)) j < 2147483648
  --> a6 : ∀ k < 72, g.G (g.pa a c I J p 0 + 66 - k) < 9223372036854775808
  --> b3 : ∀ i < 12, g.pa c a J I p i = g.pa c a J I p 0 + 6 * i
  --> b4 : ∀ j < 6, g.G (g.pa c a J I p 12 - j) = 576460752437641216
  --> b5 : a < c ∨ ∀ i < 12, ∀ j < 12, half (g.G (g.pa c a J I p 0 + 6 * i - j / 2)) j = half (g.G (g.pa a c I J p 0 + 6 * j - i / 2)) i ∧ half (g.G (g.pa c a J I p 0 + 6 * i - j / 2)) j < 2147483648
  refine ⟨u, v, w, fun i hi => ?_, a5.imp_right fun e i hi j hj => ?_⟩; swap
  --> e : ∀ i < 12, ∀ j < 12, half (g.G (g.pa a c I J p 0 + 6 * i - j / 2)) j = half (g.G (g.pa c a J I p 0 + 6 * j - i / 2)) i ∧ half (g.G (g.pa a c I J p 0 + 6 * i - j / 2)) j < 2147483648
  --> i : ℕ;  hi : i < 12;  j : ℕ;  hj : j < 12
  --> ⊢ g.dg a c I J p i j + g.dg c a J I p 12 i = g.dg c a J I p j i + g.dg a c I J p 12 j
  · simp (disch := omega) only [dg, a3 i hi, b3 j hj, a4, b4, e i hi j hj]; /-> ⊢ half (g.G (g.pa c a J I p 0 + 6 * j - i / 2)) i + half 576460752437641216 i = half (g.G (g.pa c a J I p 0 + 6 * j - i / 2)) i + half 576460752437641216 j -/ simp [half, apply_ite (· % 4294967296)]
  --> i : ℕ;  hi : i < 13  ⊢ 16 < g.pa a c I J p i ∧ ∀ j < 6, Sm (g.G (g.pa a c I J p i - j))
  obtain hi | rfl := Nat.lt_succ_iff_lt_or_eq.1 hi; swap; /-> hi : 12 < 13  ⊢ 16 < g.pa a c I J p 12 ∧ ∀ j < 6, Sm (g.G (g.pa a c I J p 12 - j)) -/ simp +contextual [a2, a4, Sm]
  --> hi : i < 12
  rw [a3 i hi]; refine ⟨by omega, fun j hj => ⟨?_, by have := a6 (66 - 6 * i + j) (by omega); /-> j : ℕ;  hj : j < 6;  this : g.G (g.pa a c I J p 0 + 66 - (66 - 6 * i + j)) < 9223372036854775808  ⊢ g.G (g.pa a c I J p 0 + 6 * i - j) / 4294967296 < 2147483648 -/ grind only⟩⟩
  --> j : ℕ;  hj : j < 6  ⊢ g.G (g.pa a c I J p 0 + 6 * i - j) % 4294967296 < 2147483648
  by_cases l : c < a
  --> l : c < a
  · have := b5.resolve_left l.asymm (2 * j) (by omega) i hi; /-> this : half (g.G (g.pa c a J I p 0 + 6 * (2 * j) - i / 2)) i = half (g.G (g.pa a c I J p 0 + 6 * i - 2 * j / 2)) (2 * j) ∧ half (g.G (g.pa c a J I p 0 + 6 * (2 * j) - i / 2)) i < 2147483648 -/ simpa [half] using this.1.ge.trans_lt this.2
  --> l : ¬c < a
  simpa [half] using (a5.resolve_left l i hi (2 * j) (by omega)).2
variable (h : g.Ok)
include h

lemma Ok.symm : (g.mat g.X (12 * g.n))ᵀ = g.mat _ _ := by
  ext ⟨a, i⟩ ⟨c, j⟩; dsimp [mat]
  --> a : Fin g.X;  i : Fin (12 * g.n);  c : Fin g.X;  j : Fin (12 * g.n)
  --> ⊢ g.ent (↑c) (↑a) (↑j / 12) (↑j % 12) (↑i / 12) (↑i % 12) = g.ent (↑a) (↑c) (↑i / 12) (↑i % 12) (↑j / 12) (↑j % 12)
  wlog l : ¬c.1 < a generalizing a c i j
  --> this : ∀ (a : Fin g.X) (i : Fin (12 * g.n)) (c : Fin g.X) (j : Fin (12 * g.n)), ¬↑c < ↑a → g.ent (↑c) (↑a) (↑j / 12) (↑j % 12) (↑i / 12) (↑i % 12) = g.ent (↑a) (↑c) (↑i / 12) (↑i % 12) (↑j / 12) (↑j % 12)
  --> l : ¬¬↑c < ↑a
  · exact (this _ _ _ _ (by omega)).symm
  --> l : ¬↑c < ↑a
  have k (a c : Fin g.X) (i j : Fin (12 * g.n)) (p e) := (((h a a.2 c c.2 (i / 12) (by omega)).2.2 p e).2.2 (j / 12) (by omega)).neg_resolve_left
  simp only [ent, ← sum_filter]
  refine sum_congr (Finset.ext fun p => ?_) fun p => ?_ <;> simp only [mem_filter, mem_range]
  --> p : ℕ
  --> ⊢ p < g.np (↑c) (↑a) (↑j / 12) ∧ g.act (↑c) (↑a) (↑j / 12) (↑i / 12) p ↔ p < g.np (↑a) (↑c) (↑i / 12) ∧ g.act (↑a) (↑c) (↑i / 12) (↑j / 12) p
  · constructor <;> exact fun e => (k _ _ _ _ p e.1 e.2).imp_right (·.1)
  --> p : ℕ
  --> ⊢ p < g.np (↑a) (↑c) (↑i / 12) ∧ g.act (↑a) (↑c) (↑i / 12) (↑j / 12) p → g.sc (↑c) (↑a) (↑j / 12) p * (↑(g.dg (↑c) (↑a) (↑j / 12) (↑i / 12) p (↑j % 12) (↑i % 12)) - ↑(g.dg (↑c) (↑a) (↑j / 12) (↑i / 12) p 12 (↑i % 12))) = g.sc (↑a) (↑c) (↑i / 12) p * (↑(g.dg (↑a) (↑c) (↑i / 12) (↑j / 12) p (↑i % 12) (↑j % 12)) - ↑(g.dg (↑a) (↑c) (↑i / 12) (↑j / 12) p 12 (↑j % 12)))
  intro e; obtain ⟨-, -, u, -, v⟩ := k _ _ _ _ p e.1 e.2
  --> e : p < g.np (↑a) (↑c) (↑i / 12) ∧ g.act (↑a) (↑c) (↑i / 12) (↑j / 12) p
  --> u : g.sc (↑a) (↑c) (↑i / 12) p = g.sc (↑c) (↑a) (↑j / 12) p
  --> v : ↑c < ↑a ∨ ∀ i_1 < 12, ∀ j_1 < 12, g.dg (↑a) (↑c) (↑i / 12) (↑j / 12) p i_1 j_1 + g.dg (↑c) (↑a) (↑j / 12) (↑i / 12) p 12 i_1 = g.dg (↑c) (↑a) (↑j / 12) (↑i / 12) p j_1 i_1 + g.dg (↑a) (↑c) (↑i / 12) (↑j / 12) p 12 j_1
  rw [u]; congr 1; /-> ⊢ ↑(g.dg (↑c) (↑a) (↑j / 12) (↑i / 12) p (↑j % 12) (↑i % 12)) - ↑(g.dg (↑c) (↑a) (↑j / 12) (↑i / 12) p 12 (↑i % 12)) = ↑(g.dg (↑a) (↑c) (↑i / 12) (↑j / 12) p (↑i % 12) (↑j % 12)) - ↑(g.dg (↑a) (↑c) (↑i / 12) (↑j / 12) p 12 (↑j % 12)) -/ exact sub_eq_sub_iff_add_eq_add.2 (mod_cast (v.resolve_left l _ (by omega) _ (by omega)).symm)

lemma Ok.norm (c : g.X * (12 * g.n) ≤ 100000) : ‖g.mat g.X (12 * g.n)‖ ≤ 100000 * 1e52 := norm_crude (c := 1e52) (by simpa) (by simpa) (by norm_num) fun ⟨a, i⟩ ⟨c, j⟩ => by
  --> ⊢ |g.mat g.X (12 * g.n) (a, i) (c, j)| ≤ 1e52
  obtain ⟨u, -, v⟩ := h a a.2 c c.2 (i / 12) (by omega)
  --> u : g.np (↑a) (↑c) (↑i / 12) ≤ 100
  have k (w j) : |(half w j : ℝ)| ≤ 4294967296 := mod_cast (Nat.mod_lt _ (by simp)).le
  rw [mat, of_apply, ent, ← norm_eq_abs]
  --> ⊢ ‖∑ p ∈ range (g.np (↑(a, i).1) (↑(c, j).1) (↑(a, i).2 / 12)), if g.act (↑(a, i).1) (↑(c, j).1) (↑(a, i).2 / 12) (↑(c, j).2 / 12) p then g.sc (↑(a, i).1) (↑(c, j).1) (↑(a, i).2 / 12) p * (↑(g.dg (↑(a, i).1) (↑(c, j).1) (↑(a, i).2 / 12) (↑(c, j).2 / 12) p (↑(a, i).2 % 12) (↑(c, j).2 % 12)) - ↑(g.dg (↑(a, i).1) (↑(c, j).1) (↑(a, i).2 / 12) (↑(c, j).2 / 12) p 12 (↑(c, j).2 % 12))) else 0‖ ≤ 1e52
  refine (norm_sum_le_of_le (n := fun _ => 1e50) (range (g.np a c (i / 12))) fun p e => ?_).trans (by rw [sum_const, card_range]; /-> ⊢ g.np (↑a) (↑c) (↑i / 12) • 1e50 ≤ 1e52 -/ exact (nsmul_le_nsmul_left (a := (1e50 : ℝ)) (by norm_num) u).trans (c := 1e52) (by norm_num))
  --> p : ℕ;  e : p ∈ range (g.np (↑a) (↑c) (↑i / 12))  ⊢ ‖…‖ ≤ 1e50
  split_ifs; dsimp [dg]; grw [abs_mul, (v p (mem_range.1 e)).1, abs_sub, k, k]; /-> h✝ : g.act (↑(a, i).1) (↑(c, j).1) (↑(a, i).2 / 12) (↑(c, j).2 / 12) p  ⊢ 10000000000000000000000000000000000000000 * (4294967296 + 4294967296) ≤ 1e50 -/ all_goals norm_num

theorem Ok.is {W dot Y m} (d : IsDot g.G W dot) (w : ∀ k, Sm (W k)) (cf : ℕ → ℝ)
    (e : Y = fun a I i l => ∑ c ∈ range g.X, ∑ p ∈ range (g.np a c I), g.sc a c I p * dot (g.ad a c I p i) (g.qa l c + g.lo a c I * 6) (g.ln a c I p)) :
    Is2 (fun a i => ∑ l ∈ range (min m 20), cf l * (Y a (i / 12) (i % 12) l - Y a (i / 12) (i % 12) 0 - (Y a (i / 12) 12 l - Y a (i / 12) 12 0)))
      (g.mat g.X (12 * g.n) *ᵥ fv2 _ _ fun c j => ∑ l ∈ range (min m 20), cf l * ((half (W ((g.qa l c + j / 12 * 6) % 4294967296 - j % 12 / 2)) (j % 12 + 1) : ℝ) -
        half (W ((g.qa 0 c + j / 12 * 6) % 4294967296 - j % 12 / 2)) (j % 12 + 1))) := by
  intro a i
  --> a : Fin g.X;  i : Fin (12 * g.n)  ⊢ … ↑a ↑i = … (a, i)
  simp only [mulVec, dotProduct, fv2, mul_sum]; rw [sum_comm]; refine sum_congr rfl fun l n => ?_
  --> l : ℕ;  n : l ∈ range (min m 20)
  --> ⊢ cf l * (Y (↑a) (↑i / 12) (↑i % 12) l - Y (↑a) (↑i / 12) (↑i % 12) 0 - (Y (↑a) (↑i / 12) 12 l - Y (↑a) (↑i / 12) 12 0)) = ∑ x, g.mat g.X (12 * g.n) (a, i) x * (cf l * (↑(half (W ((g.qa l ↑x.1 + ↑x.2 / 12 * 6) % 4294967296 - ↑x.2 % 12 / 2)) (↑x.2 % 12 + 1)) - ↑(half (W ((g.qa 0 ↑x.1 + ↑x.2 / 12 * 6) % 4294967296 - ↑x.2 % 12 / 2)) (↑x.2 % 12 + 1))))
  simp only [mul_left_comm _ (cf l), ← mul_sum, e, ← sum_sub_distrib, Fintype.sum_prod_type]; rw [sum_range]; congr! 2 with c
  --> c : Fin g.X;  a✝ : c ∈ univ  ⊢ (long)
  obtain ⟨-, u, v⟩ := h a a.2 c c.2 (i / 12) (by omega)
  --> u : ∀ l < 20, 16 < (g.qa l ↑c + ↑i / 12 * 6) % 4294967296  ⊢ (long)
  refine .trans ?_ ((sum_div_mod (fun J j => g.ent a c (i / 12) (i % 12) J j * ((half (W ((g.qa l c + J * 6) % 4294967296 - j / 2)) (j + 1) : ℝ) -
    half (W ((g.qa 0 c + J * 6) % 4294967296 - j / 2)) (j + 1))) _).symm.trans (sum_range _))
  simp only [ent, sum_mul, sum_comm (t := range (g.np ..))]; refine sum_congr rfl fun p e => ?_
  --> p : ℕ;  e : p ∈ range (g.np (↑a) (↑c) (↑i / 12))  ⊢ (long)
  obtain ⟨-, b, v⟩ := v p (mem_range.1 e)
  --> b : g.lo (↑a) (↑c) (↑i / 12) + g.ln (↑a) (↑c) (↑i / 12) p ≤ g.n
  --> v : ∀ J < g.n, ¬g.act (↑a) (↑c) (↑i / 12) J p ∨ p < g.np (↑c) (↑a) J ∧ g.act (↑c) (↑a) J (↑i / 12) p ∧ g.sc (↑a) (↑c) (↑i / 12) p = g.sc (↑c) (↑a) J p ∧ (fun a c I J p => (∀ i < 13, 16 < g.pa a c I J p i ∧ ∀ j < 6, Sm (g.G (g.pa a c I J p i - j))) ∧ (c < a ∨ ∀ i < 12, ∀ j < 12, g.dg a c I J p i j + g.dg c a J I p 12 i = g.dg c a J I p j i + g.dg a c I J p 12 j)) (↑a) (↑c) (↑i / 12) J p
  --> ⊢ (long)
  simp only [ite_mul, zero_mul, sum_ite_irrel, sum_const_zero, ← sum_win b, d _ _ _, Nat.cast_sum, ← sum_sub_distrib, mul_sum]; refine sum_congr rfl fun J e => ?_
  --> J : ℕ;  e : J ∈ range (g.ln (↑a) (↑c) (↑i / 12) p)  ⊢ (long)
  obtain ⟨-, -, -, v, -⟩ := (v (g.lo a c (i / 12) + J) (by grind)).neg_resolve_left (by grind)
  --> v : ∀ i_1 < 13, 16 < g.pa (↑a) (↑c) (↑i / 12) (g.lo (↑a) (↑c) (↑i / 12) + J) p i_1 ∧ ∀ j < 6, Sm (g.G (g.pa (↑a) (↑c) (↑i / 12) (g.lo (↑a) (↑c) (↑i / 12) + J) p i_1 - j))
  --> ⊢ (long)
  replace u := (h a a.2 c c.2 (g.lo a c (i / 12) + J) (by grind)).2.1
  --> u : ∀ l < 20, 16 < (g.qa l ↑c + (g.lo (↑a) (↑c) (↑i / 12) + J) * 6) % 4294967296  ⊢ (long)
  simp only [pa, dg, Nat.add_sub_cancel_left, add_mul, ← add_assoc] at u v ⊢
  --> u : ∀ l < 20, 16 < (g.qa l ↑c + g.lo (↑a) (↑c) (↑i / 12) * 6 + J * 6) % 4294967296
  --> v : ∀ i_1 < 13, 16 < (g.ad (↑a) (↑c) (↑i / 12) p i_1 + J * 72) % 4294967296 ∧ ∀ j < 6, Sm (g.G ((g.ad (↑a) (↑c) (↑i / 12) p i_1 + J * 72) % 4294967296 - j))
  --> ⊢ (long)
  have x := v (i % 12) (by omega); have y := v 12 (by omega)
  --> x : 16 < (g.ad (↑a) (↑c) (↑i / 12) p (↑i % 12) + J * 72) % 4294967296 ∧ ∀ j < 6, Sm (g.G ((g.ad (↑a) (↑c) (↑i / 12) p (↑i % 12) + J * 72) % 4294967296 - j))
  --> y : 16 < (g.ad (↑a) (↑c) (↑i / 12) p 12 + J * 72) % 4294967296 ∧ ∀ j < 6, Sm (g.G ((g.ad (↑a) (↑c) (↑i / 12) p 12 + J * 72) % 4294967296 - j))
  --> ⊢ (long)
  simp +decide only [x.1, y.1, u l (by grind), u 0, if_true, sum_range_succ, sum_range_zero, wm_add, x.2, y.2, w]
  simp only [half, Nat.reduceAdd, Nat.reduceMod, Nat.reduceDiv, one_ne_zero, if_true, if_false, Nat.cast_add, Nat.cast_mul]; ring

-- Left out here: 31 repetitive declarations (f_okQ, f_okR, f_okW, …, f_lo).
end Planes
open Numerics hiding gs half
variable (h : Facts)
include h
lemma f_more : (((Numerics.«pb» (0 : ℕ) (0 : ℕ)) ≤ (0.1 : ℝ)) ∧ ((Numerics.«pb» (1 : ℕ) (0 : ℕ)) ≤ (1000000000000000000000000000000 : ℝ))) := h.2.2.2.2.2.2.2.2.2.2.2.2.2.2.2.2.2.2.2.2.2.2.2.2.2.2.2.2.2.2.2.1
lemma f_pos : (((0 : ℝ) < (Numerics.«pb» (2 : ℕ) (0 : ℕ))) ∧ ((0 : ℝ) < (Numerics.«pb» (3 : ℕ) (0 : ℕ)))) := h.2.2.2.2.2.2.2.2.2.2.2.2.2.2.2.2.2.2.2.2.2.2.2.2.2.2.2.2.2.2.2.2.1
lemma f_dec : (((0.0027852555570515728 : ℝ) ≤ Numerics.«LO») ∧ (Numerics.«HI» ≤ (0.0027852555599728306 : ℝ))) := h.2.2.2.2.2.2.2.2.2.2.2.2.2.2.2.2.2.2.2.2.2.2.2.2.2.2.2.2.2.2.2.2.2.1

-- Left out here: 17 repetitive declarations (f_prinv, f_prV, f_prR, …, f_chain).
end Phi
namespace Phi
open Finset Filter Topology Real
lemma bn_eq (k) : bn k = (2 * k).choose k / 4 ^ k := by
  induction k with
  --> ⊢ bn 0 = ↑((2 * 0).choose 0) / 4 ^ 0
  | zero => simp [bn]
  | succ k e =>
    --> e : bn k = ↑((2 * k).choose k) / 4 ^ k  ⊢ bn (k + 1) = ↑((2 * (k + 1)).choose (k + 1)) / 4 ^ (k + 1)
    have := congrArg (Nat.cast (R := ℝ)) k.succ_mul_centralBinom_succ
    --> this : ↑((k + 1) * (k + 1).centralBinom) = ↑(2 * (2 * k + 1) * k.centralBinom)
    simp [Nat.centralBinom] at this
    --> this : (↑k + 1) * ↑((2 * (k + 1)).choose (k + 1)) = 2 * (2 * ↑k + 1) * ↑((2 * k).choose k)
    rw [bn, e, pow_succ]; field_simp; /-> ⊢ ↑((2 * k).choose k) * (2 * ↑k + 1) * 4 = 2 * (↑k + 1) * ↑((2 * (k + 1)).choose (k + 1)) -/ linarith

def fv (m : ℕ) (f : ℕ → ℝ) (j : Fin m) : ℝ := f j
variable {m : ℕ} {w μ : ℕ → ℝ} {u v s : ℝ}
lemma KK_fv (c) : KK (fv m w) (fv m μ) c s = ∑ j ∈ range m, w j / (s + μ j ^ 2) + c := by rw [sum_range]; /-> ⊢ KK (fv m w) (fv m μ) c s = ∑ i, w ↑i / (s + μ ↑i ^ 2) + c -/ rfl

variable (h : ∀ j < m, 1 ≤ μ j) (u0 : 0 < u) (a : u ≤ 1 + s)
include h u0 a

lemma KK_tail (w : ℕ → ℝ) : |∑ j ∈ range m, w j / (s + μ j ^ 2)| ≤ (∑ j ∈ range m, |w j|) / u := by
  grw [abs_sum_le_sum_abs, sum_div]; simp only [abs_div]; gcongr with j e
  --> j : ℕ;  e : j ∈ range m  ⊢ u ≤ |s + μ j ^ 2|
  exact le_abs.2 (.inl (by nlinarith [h j (mem_range.1 e)]))

theorem taylor (b : 1 + s ≤ v) (e : v ≤ 2 * u) {c : ℕ → ℝ} {χ : ℝ} (K : ℕ)
    (hc : ∀ k, c k = ∑ j ∈ range m, w j / (v - 1 + μ j ^ 2) * (v / (v - 1 + μ j ^ 2)) ^ k - χ / √v * ((2 * k).choose k / 4 ^ k)) :
    |∑ j ∈ range m, w j / (s + μ j ^ 2) - χ / √(1 + s) - c 0| ≤ ∑ k ∈ range K, |c (k + 1)| * (1 - u / v) ^ (k + 1) +
      (∑ j ∈ range m, |w j| / (v - 1 + μ j ^ 2) + |χ| / √v) * (1 - u / v) ^ (K + 1) * 2 := by
  have v0 : 0 < v := by linarith
  obtain ⟨x, rfl⟩ : ∃ x, s = v * (1 - x) - 1 := ⟨1 - (1 + s) / v, by field⟩
  --> ⊢ |∑ j ∈ range m, w j / (v * (1 - x) - 1 + μ j ^ 2) - χ / √(1 + (v * (1 - x) - 1)) - c 0| ≤ …
  have x0 : 0 ≤ x := by nlinarith
  have x1 : x ≤ 1 - u / v := by field_simp; /-> ⊢ x * v ≤ v - u -/ linarith
  have x2 : x ≤ 1 / 2 := by nlinarith
  have d (j) (e : j ∈ range m) : v ≤ v - 1 + μ j ^ 2 := by nlinarith only [h j (mem_range.1 e)]
  simp only [← bn_eq] at hc
  --> hc : ∀ (k : ℕ), c k = ∑ j ∈ range m, w j / (v - 1 + μ j ^ 2) * (v / (v - 1 + μ j ^ 2)) ^ k - χ / √v * bn k
  have t : HasSum (fun k => c k * x ^ k) _ := ((hasSum_sum fun j e => (hasSum_geometric_of_lt_one (r := v / (v - 1 + μ j ^ 2) * x)
    (by have := v0.trans_le (d j e); positivity) (by grw [← d j e, div_self v0.ne']; linarith)).mul_left (w j / (v - 1 + μ j ^ 2))).sub
    ((hasSum_bn (x := x) (by grind)).mul_left (χ / √v))).congr_fun (by simp [hc, sub_mul, sum_mul, mul_pow, mul_assoc])
  --> t : HasSum (fun k => c k * x ^ k) (∑ i ∈ range m, w i / (v - 1 + μ i ^ 2) * (1 - v / (v - 1 + μ i ^ 2) * x)⁻¹ - χ / √v * (√(1 - x))⁻¹)
  have k (k) : |c k| ≤ ∑ j ∈ range m, |w j| / (v - 1 + μ j ^ 2) + |χ| / √v := by
    grw [hc, abs_sub, abs_sum_le_sum_abs]; simp only [abs_mul, abs_div, abs_pow, abs_of_pos v0, abs_of_pos (sqrt_pos.2 v0), abs_of_pos (bn_pos k)]
    --> ⊢ ∑ x ∈ range m, |w x| / |v - 1 + μ x ^ 2| * (v / |v - 1 + μ x ^ 2|) ^ k + |χ| / √v * bn k ≤ …
    gcongr ∑ j ∈ _, ?_ + ?_ with j e
    --> j : ℕ;  e : j ∈ range m
    --> ⊢ |w j| / |v - 1 + μ j ^ 2| * (v / |v - 1 + μ j ^ 2|) ^ k ≤ |w j| / (v - 1 + μ j ^ 2)
    · have := v0.trans_le (d j e); grw [abs_of_pos this, (div_le_one this).2 (d j e)]; /-> this : 0 < v - 1 + μ j ^ 2  ⊢ |w j| / (v - 1 + μ j ^ 2) * 1 ^ k ≤ |w j| / (v - 1 + μ j ^ 2) -/ simp
    --> ⊢ |χ| / √v * bn k ≤ |χ| / √v
    · grw [bn_anti k.zero_le, bn, mul_one]
  have := (abs_nonneg _).trans (k 0); have := x0.trans x1
  --> this✝ : 0 ≤ ∑ j ∈ range m, |w j| / (v - 1 + μ j ^ 2) + |χ| / √v;  this : 0 ≤ 1 - u / v
  have := ((hasSum_nat_add_iff' (K + 1)).2 t).norm_le_of_bounded (hasSum_geometric_two.mul_left ((∑ j ∈ range m, |w j| / (v - 1 + μ j ^ 2) + |χ| / √v) * (1 - u / v) ^ (K + 1)))
    fun i => by rw [norm_mul, norm_pow, norm_of_nonneg x0, add_comm i, pow_add, ← mul_assoc]; gcongr; /-> i : ℕ  ⊢ ‖c (K + 1 + i)‖ ≤ ∑ j ∈ range m, |w j| / (v - 1 + μ j ^ 2) + |χ| / √v -/ apply k
  --> this : ‖∑ i ∈ range m, w i / (v - 1 + μ i ^ 2) * (1 - v / (v - 1 + μ i ^ 2) * x)⁻¹ - χ / √v * (√(1 - x))⁻¹ - ∑ i ∈ range (K + 1), c i * x ^ i‖ ≤ (∑ j ∈ range m, |w j| / (v - 1 + μ j ^ 2) + |χ| / √v) * (1 - u / v) ^ (K + 1) * 2
  grw [← this, ← x1, ← sum_congr rfl fun k _ => (abs_mul ..).trans (congrArg _ (abs_of_nonneg (pow_nonneg x0 (k + 1)))),
    ← abs_sum_le_sum_abs, norm_eq_abs, ← abs_add_le, sum_range_succ', add_sub_cancel, sqrt_mul v0.le]
  --> ⊢ |… - χ / (√v * √(1 - x)) - c 0| ≤ |∑ i ∈ range K, c (i + 1) * x ^ (i + 1) + (∑ i ∈ range m, w i / (v - 1 + μ i ^ 2) * (1 - v / (v - 1 + μ i ^ 2) * x)⁻¹ - χ / √v * (√(1 - x))⁻¹ - (∑ k ∈ range K, c (k + 1) * x ^ (k + 1) + c 0 * x ^ 0))|
  refine (congrArg _ ?_).le
  --> ⊢ ∑ j ∈ range m, w j / (v * (1 - x) - 1 + μ j ^ 2) - χ / (√v * √(1 - x)) - c 0 = ∑ i ∈ range K, c (i + 1) * x ^ (i + 1) + (∑ i ∈ range m, w i / (v - 1 + μ i ^ 2) * (1 - v / (v - 1 + μ i ^ 2) * x)⁻¹ - χ / √v * (√(1 - x))⁻¹ - (∑ k ∈ range K, c (k + 1) * x ^ (k + 1) + c 0 * x ^ 0))
  suffices ∀ j ∈ range m, w j / (v * (1 - x) - 1 + μ j ^ 2) = w j / (v - 1 + μ j ^ 2) * (1 - v / (v - 1 + μ j ^ 2) * x)⁻¹ by linear_combination sum_congr rfl this
  intro j e; have := v0.trans_le (d j e)
  --> j : ℕ;  e : j ∈ range m;  this : 0 < v - 1 + μ j ^ 2
  rw [← div_eq_mul_inv, div_div]; congr 1; /-> ⊢ v * (1 - x) - 1 + μ j ^ 2 = (v - 1 + μ j ^ 2) * (1 - v / (v - 1 + μ j ^ 2) * x) -/ field

omit h u0 a in
lemma grid_cases (f : ℕ → ℝ) (a : f 0 ≤ s) (N) : f N ≤ s ∨ ∃ i < N, f i ≤ s ∧ s ≤ f (i + 1) := by induction N <;> grind

end Phi
end
end

section -- P.Glue



noncomputable section
namespace Phi
set_option maxHeartbeats 300000
set_option autoImplicit false
open Finset Filter Topology Real
open Matrix Matrix.Norms.L2Operator Kronecker Chance Numerics
/-! The loops of the numerics, as products of matrices and vectors. -/
fins ι κ β
instance : NeZero X0 := ⟨Nat.succ_ne_zero _⟩
instance : NeZero XX := ⟨Nat.succ_ne_zero _⟩
instance : NeZero XM := ⟨Nat.succ_ne_zero _⟩
instance : NeZero MA := ⟨Nat.succ_ne_zero _⟩
instance : NeZero L0 := ⟨Nat.succ_ne_zero _⟩
instance : NeZero L1 := ⟨Nat.succ_ne_zero _⟩
instance : NeZero DD := ⟨by simp [DD, NB]⟩
macro "sizes" : tactic => `(tactic| (simp only [XX, XT]; grind))
abbrev Bt := Fin DD
abbrev Ct (n) := Fin n × Bt
abbrev Sq (n) := Mat (Fin n) (Fin n)
abbrev Jt := ((Ct X0 ⊕ Bt) ⊕ Ct MF) ⊕ Bt
variable {a b n m d : ℕ}
def z0 [NeZero n] : Fin n := ⟨0, NeZero.pos n⟩
@[simp] lemma z0_val [NeZero n] : (z0 : Fin n).1 = 0 := rfl
def cF : Fin XX := ⟨X0, by sizes⟩
def cA : Fin XX := ⟨X0 + 1 + MF, by sizes⟩
def mat (n) (f : ℕ → ℕ → ℝ) : Sq n := .of fun i j => f i j
def mx (n d) := mat n (Mx d)
def stk (n d : ℕ) : Mat (Ct n) Bt := .of fun p j => mx DD (d + p.1) p.2 j
def sel (a b o : ℕ) : Mat (Fin a) (Fin b) := .of fun i j => if i.1 = o + j then 1 else 0
def mP : Sq DD := 1 - vecMulVec (e1 z0) (e1 z0)
def s0 : Sys Bt := ⟨mx DD (iQ + 0), mx DD (iR + 0)⟩
def lS := fv X0 (Vc vv) + ∑ j : Fin MO, fv X0 (Vc (vp + j))
def lT := lS + ∑ j : Fin MO, fv X0 (Vc (vq + j))
lemma is_S : Is1 vS lS := fun _ => by simp [vS, lS, fv, sum_range]
lemma is_T : Is1 vT lT := fun _ => by simp [vT, lT, fv, sum_range, is_S _]
lemma is_one (n) : Is1 (fun _ => 1) fun _ : Fin n => 1 := fun _ => rfl
lemma is_gv (dr) : Is1 (fun i => Numerics.gs (part dr i)) (gvec (ι := Bt) Fin.val dr) := fun _ => rfl
def ix (p : Fin 4 × Ct XX) : ℕ := finProdFinEquiv (p.1, finProdFinEquiv p.2)
lemma ix_inj : ix.Injective := Fin.val_injective.comp ((Equiv.prodCongr (.refl _) finProdFinEquiv).trans finProdFinEquiv).injective
lemma is_rv (dr) : Is2 (rv dr 0) fun i => gvec ix dr (0, i) := fun _ _ => rfl
def km (C : Mat ι κ) (u : κ × β → ℝ) (p : ι × β) := (C *ᵥ fun c => u (c, p.2)) p.1
def kr (M : Mat β β) (u : κ × β → ℝ) (p : κ × β) := (M *ᵥ fun i => u (p.1, i)) p.2
lemma kron_split (C : Mat ι κ) (M : Mat β β) (u) : C ⊗ₖ M *ᵥ u = km C (kr M u) := _root_.funext (kron_vec C M u)
lemma km_one (u : κ × β → ℝ) : km 1 u = u ∧ kr 1 u = u := by unfold km kr; /-> ⊢ (fun p => (1 *ᵥ fun c => u (c, p.2)) p.1) = u ∧ (fun p => (1 *ᵥ fun i => u (p.1, i)) p.2) = u -/ simp
def Op (F : ℕ → (ℕ → ℝ) → ℝ) (M : Mat (Fin a) (Fin b)) := ∀ f v, Is1 f v → Is1 (fun i => F i f) (M *ᵥ v)
lemma op_mat (M) : Op (fun i f => ∑ k ∈ range DD, M i k * f k) (mat DD M) := fun f v h i => by simp only [sum_range, h _]; /-> ⊢ ∑ x, M ↑i ↑x * v x = (mat DD M *ᵥ v) i -/ rfl

section
variable (h : wok d m n = 0) (z) (e : z < m)
include h e
lemma op0 : Op (fun i f => ∑ k ∈ range (wn 0 (d + z) i), Ms (d + z) i ((wl 0 (d + z) i + k) % WD) * f (wl 0 (d + z) i + k)) (mx n (d + z)) := fun f v a i =>
  (sum_win ((yes.1 h).1 z e i i.2).1 fun j => Ms _ i (j % WD) * f j).trans (by simp [sum_range, a _, mulVec, dotProduct, mx, mat, Mx])
lemma op1 : Op (fun i f => ∑ k ∈ range (wn 1 (d + z) i), Ms (d + z) (wl 1 (d + z) i + k) (i % WD) * f (wl 1 (d + z) i + k)) (mx n (d + z))ᵀ := fun f v a i => by
  --> ⊢ (fun i => (fun i f => ∑ k ∈ range (wn 1 (d + z) i), Ms (d + z) (wl 1 (d + z) i + k) (i % WD) * f (wl 1 (d + z) i + k)) i f) ↑i = ((mx n (d + z))ᵀ *ᵥ v) i
  refine (sum_win ((yes.1 h).1 z e i i.2).2.1 fun j => Ms _ j _ * f j).trans ((sum_range _).trans (sum_congr rfl fun j _ => ?_))
  --> j : Fin n;  x✝ : j ∈ univ
  --> ⊢ (if wl 1 (d + z) ↑i ≤ ↑j ∧ ↑j < wl 1 (d + z) ↑i + wn 1 (d + z) ↑i then Ms (d + z) (↑j) (↑i % WD) * f ↑j else 0) = (fun j => (mx n (d + z))ᵀ i j) j * v j
  have := ((yes.1 h).1 z e j j.2).2.2 i i.2
  --> this : inw 0 (d + z) ↑j ↑i = inw 1 (d + z) ↑i ↑j
  dsimp [mx, mat, Mx, inw] at this ⊢; rw [a]; /-> this : (if wl 0 (d + z) ↑j ≤ ↑i ∧ ↑i < wl 0 (d + z) ↑j + wn 0 (d + z) ↑j then 0 else 1) = if wl 1 (d + z) ↑i ≤ ↑j ∧ ↑j < wl 1 (d + z) ↑i + wn 1 (d + z) ↑i then 0 else 1  ⊢ (if … then Ms (d + z) (↑j) (↑i % WD) * v j else 0) = (if wl 0 (d + z) ↑j ≤ ↑i ∧ ↑i < wl 0 (d + z) ↑j + wn 0 (d + z) ↑j then Ms (d + z) (↑j) (↑i % WD) else 0) * v j -/ split_ifs at this ⊢ <;> simp
end

section
variable {f g t : ℕ → ℝ} {u v : Fin a → ℝ} (h : Is1 f u)
include h
lemma Is1.of (e : t = f) : Is1 t u := e ▸ h
lemma Is1.add (e : Is1 g v) : Is1 (fun i => f i + g i) (u + v) := fun i => congrArg₂ _ (h i) (e i)
lemma Is1.sub (e : Is1 g v) : Is1 (fun i => f i - g i) (u - v) := fun i => congrArg₂ _ (h i) (e i)
lemma Is1.neg : Is1 (fun i => -f i) (-u) := fun i => congrArg Neg.neg (h i)
lemma Is1.smul (c : ℝ) : Is1 (fun i => c * f i) (c • u) := fun i => congrArg (c * ·) (h i)
lemma Is1.ap {F} {M : Sq a} (e : Op F M) : Is1 (fun i => F i f) (M *ᵥ u) := e _ _ h
lemma Is1.emb {v : Fin b → ℝ} (e : Is1 g v) : Is2 (fun c i => g c * f i) (emb _ v *ᵥ u) := fun c i => by simp [emb_vec, h i, e c]
lemma Is1.unit (o : Fin b) : Is2 (fun c i => if c = o then f i else 0) (Phi.emb _ (e1 o) *ᵥ u) := fun c i => by simp [emb_vec, h i, Pi.single_apply, Fin.val_inj]
lemma Is1.nrm {x} (e : u = v) : √(∑ i ∈ range a, f i ^ 2) ≤ x → √(nsq v) ≤ x := by simp only [sum_range, h _, nsq_sum, e, imp_self]
end
lemma Is1.pi {f u} (h : Is1 f u) : Is1 (fun i => if i = 0 then 0 else f i) (mP *ᵥ u) := fun i => by
  --> ⊢ (fun i => if i = 0 then 0 else f i) ↑i = (mP *ᵥ u) i
  by_cases e : i = 0 <;> simp [mP, sub_mulVec, vecMulVec_mulVec, h i, z0, e]
lemma Is1.stk {f u} (h : Is1 f u) (e : wok d m DD = 0) :
    Is2 (fun c i => ∑ k ∈ range (wn 0 (d + c) i), Ms (d + c) i ((wl 0 (d + c) i + k) % WD) * f (wl 0 (d + c) i + k)) (stk m d *ᵥ u) := fun c => op0 e c c.2 _ _ h

section
variable {f g t : ℕ → ℕ → ℝ} {u v : Fin a × Fin b → ℝ} (h : Is2 f u)
include h
lemma Is2.of (e : t = f) : Is2 t u := e ▸ h
lemma Is2.add (e : Is2 g v) : Is2 (fun c i => f c i + g c i) (u + v) := fun c i => congrArg₂ _ (h c i) (e c i)
lemma Is2.sub (e : Is2 g v) : Is2 (fun c i => f c i - g c i) (u - v) := fun c i => congrArg₂ _ (h c i) (e c i)
lemma Is2.neg : Is2 (fun c i => -f c i) (-u) := fun c i => congrArg Neg.neg (h c i)
lemma Is2.smul (x : ℝ) : Is2 (fun c i => x * f c i) (x • u) := fun c i => congrArg (x * ·) (h c i)
lemma Is2.ap {F} {M : Sq b} (e : Op F M) : Is2 (fun c i => F i (f c)) (kr M u) := fun c => e _ _ (h c)
lemma Is2.km {F} {M : Mat (Fin n) _} (e : Op F M) : Is2 (fun c i => F c (f · i)) (km M u) := fun c i => e _ _ (h · i) c
lemma Is2.dia (k) : Is2 (fun c i => k c * f c i) (Phi.km (diagonal (fv a k)) u) := fun c i => by simp [Phi.km, mulVec_diagonal, h c i, fv]
lemma Is2.dg2 (k) : Is2 (fun c i => k c i * f c i) (diagonal (fv2 a b k) *ᵥ u) := fun c i => by simp [mulVec_diagonal, h c i, fv2]
lemma Is2.selT (n o) (e : o + n ≤ a) : Is2 (fun c i => f (o + c) i) (Phi.km (sel a n o)ᵀ u) := fun c i => by
  --> ⊢ (fun c i => f (o + c) i) ↑c ↑i = Phi.km (sel a n o)ᵀ u (c, i)
  rw [Phi.km, mulVec, dotProduct, Fintype.sum_eq_single ⟨o + c, by omega⟩] <;> simp +contextual [sel, Fin.ext_iff, ← h _ i]
lemma Is2.sel (n o) : Is2 (fun c i => if o ≤ c ∧ c < o + a then f (c - o) i else 0) (Phi.km (sel n a o) u) := fun c i => by
  --> ⊢ (fun c i => if o ≤ c ∧ c < o + a then f (c - o) i else 0) ↑c ↑i = Phi.km (Phi.sel n a o) u (c, i)
  dsimp [Phi.km, mulVec, dotProduct, Phi.sel]; split_ifs
  --> h✝ : o ≤ ↑c ∧ ↑c < o + a  ⊢ f (↑c - o) ↑i = ∑ i_1, (if ↑c = o + ↑i_1 then 1 else 0) * u (i_1, i)
  · rw [Fintype.sum_eq_single ⟨c - o, by omega⟩ (by grind), ← h]; /-> ⊢ f (↑c - o) ↑i = (if ↑c = o + ↑⟨↑c - o, ⋯⟩ then 1 else 0) * f ↑⟨↑c - o, ⋯⟩ ↑i -/ grind
  --> h✝ : ¬(o ≤ ↑c ∧ ↑c < o + a)  ⊢ 0 = ∑ i_1, (if ↑c = o + ↑i_1 then 1 else 0) * u (i_1, i)
  rw [sum_eq_zero (by grind)]
lemma Is2.nsq : ∑ c ∈ range a, ∑ i ∈ range b, f c i ^ 2 = nsq u := by simp only [sum_range, h _ _, nsq_sum, Fintype.sum_prod_type]
lemma Is2.nrm {x} (e : u = v) : √(∑ c ∈ range a, ∑ i ∈ range b, f c i ^ 2) ≤ x → √(Phi.nsq v) ≤ x := by rw [h.nsq, e]; /-> ⊢ √(Phi.nsq v) ≤ x → √(Phi.nsq v) ≤ x -/ exact id
lemma Is2.last {x y} (e : y + √(∑ c ∈ range a, ∑ i ∈ range b, f c i ^ 2) ≤ x) : y + √(Phi.nsq u) ≤ x := h.nsq ▸ e
lemma Is2.emb {g v} (e : Is1 g v) : Is1 (fun i => ∑ c ∈ range a, g c * f c i) ((emb _ v)ᵀ *ᵥ u) := fun i => by
  --> ⊢ (fun i => ∑ c ∈ range a, g c * f c i) ↑i = ((Phi.emb (Fin b) v)ᵀ *ᵥ u) i
  simp [Phi.emb, mulVec, dotProduct, Fintype.sum_prod_type, sum_range, h _ i, e _]
lemma Is2.unit (o : Fin a) : Is1 (f o) ((Phi.emb _ (e1 o))ᵀ *ᵥ u) := fun i => by simp [Phi.emb, mulVec, dotProduct, Fintype.sum_prod_type, h _ i, Pi.single_apply]
end
lemma Is2.stk {f u} (h : Is2 f u) (e : wok d m DD = 0) :
    Is1 (fun i => ∑ c ∈ range m, ∑ k ∈ range (wn 1 (d + c) i), Ms (d + c) (wl 1 (d + c) i + k) (i % WD) * f c (wl 1 (d + c) i + k)) ((stk m d)ᵀ *ᵥ u) := fun i => by
  --> ⊢ (fun i => ∑ c ∈ range m, ∑ k ∈ range (wn 1 (d + c) i), Ms (d + c) (wl 1 (d + c) i + k) (i % WD) * f c (wl 1 (d + c) i + k)) ↑i = ((Phi.stk m d)ᵀ *ᵥ u) i
  rw [mulVec, dotProduct, Fintype.sum_prod_type]; /-> ⊢ … = ∑ x, ∑ y, (Phi.stk m d)ᵀ i (x, y) * u (x, y) -/ exact (sum_range _).trans (sum_congr rfl fun c _ => op1 e c c.2 _ _ (h c) i)

def cl (X : Mat β β) (p : β × β) := X p.2 p.1
lemma is_cols (f) : Is2 (fun c i => f i c) (cl (mat DD f)) := fun _ _ => rfl
lemma is_colsT (f) : Is2 f (cl (mat DD f)ᵀ) := fun _ _ => rfl
lemma Is2.eq {f u} {X : Sq n} (h : Is2 f u) (e : u = cl X) : mat n (fun i c => f c i) = X := Matrix.ext fun i c => (e ▸ h) c i
macro "cs" : tactic => `(tactic| (simp -failIfUnchanged only [Dd, transpose_add, transpose_sub, transpose_mul, add_mul, sub_mul, mul_assoc]; rfl))

open Lean Meta Elab Tactic in
def peelTy (p : Expr) : Expr → Array Expr → Array Expr → MetaM Expr
  | .letE n ty v b _, xs, ys => withLocalDeclD n ty fun x => withLocalDeclD (n.appendAfter "e") (mkApp3 (mkConst ``Eq [1]) ty x (v.instantiateRev xs)) fun h =>
    peelTy p b (xs.push x) (ys ++ #[x, h])
  | e, xs, ys => mkForallFVars ys (p.app (e.instantiateRev xs))
open Lean in
def peelPf (t : Expr) : Expr → List Expr → Expr
  | .letE n ty v b _, ts => .letE n ty v (peelPf t b (ty :: ts)) false
  | _, ts => .lam `m t (ts.zipIdx.foldr (fun (y, i) f => mkApp2 f (.bvar (i + 1)) (mkApp2 (mkConst ``Eq.refl [1]) y (.bvar (i + 1)))) (.bvar 0)) .default
open Lean Meta Elab Tactic in
/-- Turns the `let`s of `f` in a goal `f x ≤ y → _` into variables with equations. -/
elab "unlet" : tactic => liftMetaTactic fun g => do
  let t ← Core.betaReduce (← instantiateMVars (← g.getType))
  let h := t.bindingDomain!; let e := h.appFn!.appArg!; let r := mkConst ``Real
  let v := (← getConstInfo e.getAppFn.constName!).value!
  let n ← withLocalDeclD `p (.forallE `x r (.sort 0) .default) fun p => lambdaTelescope v fun xs b => do
    let m ← peelTy p b #[] #[]
    mkAuxLemma [] (← mkForallFVars (#[p] ++ xs) (.forallE `m m (p.app (mkAppN e.getAppFn xs)) .default)) (← mkLambdaFVars (#[p] ++ xs) (peelPf m b []))
  let f := mkAppN (.app (mkConst n) (.lam `x r (t.updateForallE! (mkApp2 h.appFn!.appFn! (.bvar 0) h.appArg!) t.bindingBody!) .default)) e.getAppArgs
  let y := (← inferType f).bindingDomain!
  let m ← mkFreshExprSyntheticOpaqueMVar (← Core.betaReduce y)
  g.assign (f.app m)
  return [(← m.mvarId!.introNP ((← inferType m).getForallArity - 1)).2]
macro "dots" : tactic => `(tactic| (
  intro p q n; refine sum_congr rfl fun h _ => ?_
  simp only [show h % 64 + 1 ≠ 777 by omega, ne_eq, not_false_eq_true, if_true]
  refine ite_congr (by simp) (fun e => ?_) fun _ => rfl
  simp only [max_eq_left e.1.le, max_eq_left e.2.le]
  repeat rw [if_pos (not_and_of_not_left _ (by omega))]
  simp only [sum_range_succ, sum_range_zero, wm]; ac_rfl))

end Phi
end
end

section -- P.Defs



noncomputable section
namespace Phi
set_option maxHeartbeats 300000
set_option autoImplicit false
open Finset Filter Topology Real
open Matrix Matrix.Norms.L2Operator Kronecker Chance
open Numerics hiding gs half
def mY : Mat (Ct X0) Bt := ((stk X0 iY) * (mx DD (iV1+0)))
def mK : Mat (Ct X0) Bt := (((((emb Bt lT) * (mx DD (iR+0))) - ((eE : ℝ) • (emb Bt (e1 (z0 : Fin X0))))) + (((chan (s0) (fv X0 (Vc vk)) (mx X0 (iB+0)) (mx X0 (iB+1))).Q) * (mY))) - ((mY) * (mx DD (iQ+0))))
def mS : Mat (Ct X0) Bt := ((((emb Bt lS) + ((om0 : ℝ) • ((emb Bt (e1 (z0 : Fin X0))) * (mx DD (iR+0))))) + (((chan (s0) (fv X0 (Vc vk)) (mx X0 (iB+0)) (mx X0 (iB+1))).R) * (mY))) - ((mY) * (mx DD (iR+0))))
def mF : Mat (Ct XX) Jt := (fromCols (fromCols (fromCols (sel XX X0 (0) ⊗ₖ (1 : Sq DD)) (emb Bt (e1 (cF : Fin XX)))) (sel XX MF (X0+1) ⊗ₖ (1 : Sq DD))) (emb Bt (e1 (cA : Fin XX))))
def mT : Mat Jt (Ct XX) := ((((mF)ᵀ) * ((((1) - (((emb Bt (e1 (z0 : Fin XX))) * (mx DD (iV0+0))) * ((stk XX iX)ᵀ))) * ((((sel XX X0 (0) ⊗ₖ (1 : Sq DD)) * ((sel XX X0 (0) ⊗ₖ (1 : Sq DD))ᵀ)) - ((emb Bt (e1 (z0 : Fin XX))) * ((emb Bt (e1 (z0 : Fin XX)))ᵀ))) + (((sel XX XT (X0) ⊗ₖ (1 : Sq DD)) * ((1 : Sq XT) ⊗ₖ (mx DD (iU1+0)))) * ((sel XX XT (X0) ⊗ₖ (1 : Sq DD))ᵀ)))) + (((emb Bt (e1 (z0 : Fin XX))) * (mx DD (iV0+0))) * ((emb Bt (e1 (z0 : Fin XX)))ᵀ)))) * (diagonal (fv2 XX DD pP)))

end Phi
end
end

section -- P.Net


noncomputable section
namespace Phi
set_option maxHeartbeats 300000
set_option autoImplicit false
open Finset Filter Topology Real
open Matrix Matrix.Norms.L2Operator Kronecker Chance Numerics
/-! The operator of the power iteration. -/
fins ι κ
def mJ : Sys Jt := big s0 (fv MF (Vc vm1)) (extF (chan s0 (fv X0 (Vc vk)) (mx X0 (iB + 0)) (mx X0 (iB + 1))) s0 mP 2 mK) (fromRows mS (mP * s0.R))
def gP : Planes := ⟨XX, NB, GG, gn, glo, gln, gsc, gad, qa⟩
def net : Net Jt (Ct XX) := ⟨mJ, mT, mF, stk XX iX * (stk XX iX)ᵀ, diagonal (fv2 XX DD sG), gP.mat XX DD, dl + 2 * nu 0, sg⟩
lemma elim_simp (a c : ι → ℝ) (b d : κ → ℝ) : Sum.elim a b + Sum.elim c d = Sum.elim (a + c) (b + d) ∧ Sum.elim a b - Sum.elim c d = Sum.elim (a - c) (b - d) := by
  constructor <;> ext (_ | _) <;> rfl
lemma le_X0 : 0 + X0 ≤ XX := by sizes
lemma le_XT : X0 + XT ≤ XX := by sizes
lemma le_MF : X0 + 1 + MF ≤ XX := by sizes
lemma kr_damp (A : Mat ι ι) (c : ℝ) (u : κ × ι → ℝ) : kr (A - c • 1) u = kr A u - c • u := by ext; /-> x✝ : κ × ι  ⊢ kr (A - c • 1) u x✝ = (kr A u - c • u) x✝ -/ simp [kr, sub_mulVec, smul_mulVec]
lemma mP_tr : mPᵀ = mP := by simp [mP]
macro "vecs" : tactic => `(tactic| simp only [Net.inp, Net.out, net, mJ, mT, mF, mK, mS, mY, big, extF, Phi.ext, chan, bank, damp, zs, s0, Dd, Lv_eq, sw_apply, elim_simp, kr_damp, mP_tr,
  ← mulVec_mulVec, add_mulVec, sub_mulVec, smul_mulVec, neg_mulVec, one_mulVec, zero_mulVec, mulVec_zero, kron_split, km_one, add_zero, zero_add, sub_zero, zero_sub,
  transpose_mul, transpose_add, transpose_sub, transpose_smul, transpose_neg, transpose_one, transpose_zero, transpose_transpose, diagonal_transpose, ← kroneckerMap_transpose,
  ← fromRows_fromCols_eq_fromBlocks, transpose_fromRows, transpose_fromCols, fromRows_mulVec, fromCols_mulVec_sumElim, if_true, if_false, Nat.reduceEqDiff, and_self])

lemma g_raw (h : Facts) : gP.Raw := f_g h
lemma net_symm (h : gP.Raw) : net.matᵀ = net.mat := by
  have : (gP.mat XX DD)ᵀ = gP.mat XX DD := h.ok.symm
  simp [Net.mat, net, this, Matrix.mul_assoc]
lemma sm_pack (a b) : Sm (pack a b) := by rw [Sm, pack]; /-> ⊢ (a % 268435456 + b % 268435456 * 4294967296) % 4294967296 < 2147483648 ∧ (a % 268435456 + b % 268435456 * 4294967296) / 4294967296 < 2147483648 -/ omega
def wh (W : ℕ → ℕ) (m) (cf : ℕ → ℝ) (c j : ℕ) := ∑ l ∈ range (min m 20), cf l * ((half (W ((qa l c + j / 12 * 6) % 4294967296 - j % 12 / 2)) (j % 12 + 1) : ℝ) -
  half (W ((qa 0 c + j / 12 * 6) % 4294967296 - j % 12 / 2)) (j % 12 + 1))
lemma is_g (h : gP.Raw) {W dot Y m} (d : IsDot GG W dot) (w : ∀ k, Sm (W k)) (cf : ℕ → ℝ)
    (e : Y = fun a I i l => ∑ c ∈ range XX, ∑ p ∈ range (gn a c I), gsc a c I p * dot (gad a c I p i) (qa l c + glo a c I * 6) (gln a c I p)) :
    Is2 (fun a i => ∑ l ∈ range (min m 20), cf l * (Y a (i / 12) (i % 12) l - Y a (i / 12) (i % 12) 0 - (Y a (i / 12) 12 l - Y a (i / 12) 12 0)))
      (gP.mat XX DD *ᵥ fv2 XX DD (wh W m cf)) := h.ok.is d w cf e
def Inj (dr) (t : ℝ) (r : ℕ → ℕ → ℕ → ℝ) := ∀ p : Fin 3 × Ct XX, t * gvec ix dr (p.1.succ, p.2) = r p.1 p.2.1 p.2.2
lemma inj0 (dr) : Inj dr 0 fun _ _ _ => 0 := fun _ => zero_mul _
lemma inj1 (dr) : Inj dr 1 fun s c i => 1 * rv dr (s + 1) c i := fun _ => rfl
lemma step3 {P : Prop} {v x0 x1 x2 u : Ct XX → ℝ} {f0 f1 f2 f w r} {y g : ℕ → ℕ → ℕ → ℝ} (dr t c) (_ : ∀ s, Is2 (y s) (gP.mat XX DD *ᵥ fv2 XX DD (g s)))
    (h0 : Is2 f0 x0) (h1 : Is2 f1 x1) (h2 : Is2 f2 x2) (e : w = fun (s : ℕ) c i => if s = 0 then f0 c i else if s = 1 then f1 c i else f2 c i) (h : Is2 f u) (i : Inj dr t r)
    (k : net.S *ᵥ net.inp (|c| • v) 0 = x0 ∧ net.S *ᵥ net.inp (|c| • v) 1 = x1 ∧ net.S *ᵥ net.inp (|c| • v) 2 = x2 ∧
      net.out (fun s => net.H *ᵥ net.inp (|c| • v) s + net.S *ᵥ net.G *ᵥ fv2 XX DD (g s)) - v = u)
    (p : ∀ u, Is2 f u → net.Step (gvec ix dr) t c v u √(∑ s ∈ range 3, ∑ c ∈ range XX, ∑ i ∈ range DD, ((g s c i - w s c i) / exp (sg s) - r s c i) ^ 2) → P) : P :=
  p u h ⟨_, k.2.2.2, by
    --> ⊢ √(∑ s ∈ range 3, ∑ c ∈ range XX, ∑ i ∈ range DD, ((g s c i - w s c i) / rexp (sg s) - r s c i) ^ 2) = √(nsq fun p => (fv2 XX DD (g ↑p.1) p.2 - (net.S *ᵥ net.inp (|c| • v) ↑p.1) p.2) / rexp (net.σ ↑p.1) - t * gvec ix dr (p.1.succ, p.2))
    simp only [nsq_sum, i _]; simp only [Fintype.sum_prod_type, sum_range]; congr! 7 with s; congr 2
    --> s : Fin 3;  a✝² : s ∈ univ;  x✝¹ : Fin XX;  a✝¹ : x✝¹ ∈ univ;  x✝ : Fin DD;  a✝ : x✝ ∈ univ
    --> ⊢ w ↑s ↑x✝¹ ↑x✝ = (net.S *ᵥ net.inp (|c| • v) ↑s) (x✝¹, x✝)
    fin_cases s <;> simp only [k.1, k.2.1, k.2.2.1, e] <;> simp [h0 _ _, h1 _ _, h2 _ _]⟩
lemma dot_split {W d1 d2} (a : IsDot GG1 W d1) (b : IsDot GG2 W d2) : IsDot GG W fun p q n => if p + n * 72 < GN then d1 p q n else
    if GN + 16 < p ∧ p + n * 72 < 4294967296 then d2 (p - GN) q n else ∑ h ∈ range n, if 16 < (p + h * 72) % 4294967296 ∧ 16 < (q + h * 6) % 4294967296 then
    ∑ j ∈ range 6, wm (GG ((p + h * 72) % 4294967296 - j) + W ((q + h * 6) % 4294967296 - j)) else 0 := fun p q n => by
  dsimp only; rw [a, b]; split_ifs; rotate_right; rfl
  --> h✝ : p + n * 72 < GN
  --> ⊢ (∑ h ∈ range n, if 16 < (p + h * 72) % 4294967296 ∧ 16 < (q + h * 6) % 4294967296 then ∑ j ∈ range 6, wm (GG1 ((p + h * 72) % 4294967296 - j) + W ((q + h * 6) % 4294967296 - j)) else 0) = ∑ h ∈ range n, if 16 < (p + h * 72) % 4294967296 ∧ 16 < (q + h * 6) % 4294967296 then ∑ j ∈ range 6, wm (GG ((p + h * 72) % 4294967296 - j) + W ((q + h * 6) % 4294967296 - j)) else 0
  all_goals refine sum_congr rfl fun h e => ?_; rw [mem_range] at e; (try rw [Nat.mod_eq_of_lt (a := p - _ + _) (by omega), Nat.mod_eq_of_lt (a := p + _) (by omega)]); refine ite_congr (propext (by omega)) (fun _ => sum_congr rfl fun j i => ?_) fun _ => rfl; rw [mem_range] at i
  --> h : ℕ;  e : h < n;  x✝ : 16 < (p + h * 72) % 4294967296 ∧ 16 < (q + h * 6) % 4294967296;  j : ℕ
  --> i : j < 6
  --> ⊢ wm (GG1 ((p + h * 72) % 4294967296 - j) + W ((q + h * 6) % 4294967296 - j)) = wm (GG ((p + h * 72) % 4294967296 - j) + W ((q + h * 6) % 4294967296 - j))
  · rw [GG, if_pos (by omega)]
  --> h✝¹ : ¬p + n * 72 < GN;  h✝ : GN + 16 < p ∧ p + n * 72 < 4294967296;  h : ℕ;  e : h < n
  --> x✝ : 16 < p + h * 72 ∧ 16 < (q + h * 6) % 4294967296;  j : ℕ;  i : j < 6
  --> ⊢ wm (GG2 (p - GN + h * 72 - j) + W ((q + h * 6) % 4294967296 - j)) = wm (GG (p + h * 72 - j) + W ((q + h * 6) % 4294967296 - j))
  rw [GG, if_neg (by omega)]; congr 3; /-> ⊢ p - GN + h * 72 - j = p + h * 72 - j - GN -/ omega

end Phi
end
end

section -- P.Gen



noncomputable section
namespace Phi
set_option maxHeartbeats 300000
set_option autoImplicit false
open Finset Filter Topology Real
open Matrix Matrix.Norms.L2Operator Kronecker Chance
open Numerics hiding gs half
set_option maxHeartbeats 4000000
variable (h : Facts)
include h
lemma e_TP : mat DD TP = ((mx DD (iW+0))ᵀ) * (mat DD (Mx (iW+0))) := by
  have TPt0h := Is2.of (a := DD) (b := DD) (t := TPt0) (is_cols (Mx (iW+0))) rfl
  --> TPt0h : Is2 TPt0 (cl (mat DD (Mx (iW + 0))))
  have TPt1h := Is2.of (a := DD) (b := DD) (t := TPt1) ((TPt0h).ap (op1 (f_okW h) 0 one_pos)) rfl
  --> TPt1h : Is2 TPt1 (kr (mx DD (iW + 0))ᵀ (cl (mat DD (Mx (iW + 0)))))
  exact Is2.eq (TPt1h) (by cs)
lemma e_TA : mat DD TA = ((mx DD (iR+0))ᵀ) * (mat DD TP) := by
  have TAt0h := Is2.of (a := DD) (b := DD) (t := TAt0) ((is_cols TP).ap (op1 (f_okR h) 0 one_pos)) rfl
  --> TAt0h : Is2 TAt0 (kr (mx DD (iR + 0))ᵀ (cl (mat DD TP)))
  exact Is2.eq (TAt0h) (by cs)
lemma e_TB : mat DD TB = ((mx DD (iR+0))ᵀ) * (mat DD TA)ᵀ := by
  have TBt0h := Is2.of (a := DD) (b := DD) (t := TBt0) ((is_colsT TA).ap (op1 (f_okR h) 0 one_pos)) rfl
  --> TBt0h : Is2 TBt0 (kr (mx DD (iR + 0))ᵀ (cl (mat DD TA)ᵀ))
  exact Is2.eq (TBt0h) (by cs)
lemma e_TQ : mat DD TQ = ((mx DD (iQ+0))ᵀ) * (mat DD TP) := by
  have TQt0h := Is2.of (a := DD) (b := DD) (t := TQt0) ((is_cols TP).ap (op1 (f_okQ h) 0 one_pos)) rfl
  --> TQt0h : Is2 TQt0 (kr (mx DD (iQ + 0))ᵀ (cl (mat DD TP)))
  exact Is2.eq (TQt0h) (by cs)
lemma e_TR : mat DD TR = (mx DD (iR+0)) * (mat DD (Mx (ir+0))) := by
  have TRt0h := Is2.of (a := DD) (b := DD) (t := TRt0) (is_cols (Mx (ir+0))) rfl
  --> TRt0h : Is2 TRt0 (cl (mat DD (Mx (ir + 0))))
  have TRt1h := Is2.of (a := DD) (b := DD) (t := TRt1) ((TRt0h).ap (op0 (f_okR h) 0 one_pos)) rfl
  --> TRt1h : Is2 TRt1 (kr (mx DD (iR + 0)) (cl (mat DD (Mx (ir + 0)))))
  exact Is2.eq (TRt1h) (by cs)
lemma e_TD : mat DD TD = (Dd s0) * (mat DD (Mx (ir+0))) := by
  have TRt0h := Is2.of (a := DD) (b := DD) (t := TRt0) (is_cols (Mx (ir+0))) rfl
  --> TRt0h : Is2 TRt0 (cl (mat DD (Mx (ir + 0))))
  have TRt1h := Is2.of (a := DD) (b := DD) (t := TRt1) ((TRt0h).ap (op0 (f_okR h) 0 one_pos)) rfl
  --> TRt1h : Is2 TRt1 (kr (mx DD (iR + 0)) (cl (mat DD (Mx (ir + 0)))))
  have TRt2h := Is2.of (a := DD) (b := DD) (t := TRt2) ((TRt1h).ap (op0 (f_okQ h) 0 one_pos)) rfl
  --> TRt2h : Is2 TRt2 (kr (mx DD (iQ + 0)) (kr (mx DD (iR + 0)) (cl (mat DD (Mx (ir + 0))))))
  have TRt3h := Is2.of (a := DD) (b := DD) (t := TRt3) ((is_cols (Mx (ir+0))).ap (op0 (f_okQ h) 0 one_pos)) rfl
  --> TRt3h : Is2 TRt3 (kr (mx DD (iQ + 0)) (cl (mat DD (Mx (ir + 0)))))
  have TRt4h := Is2.of (a := DD) (b := DD) (t := TRt4) ((TRt3h).ap (op0 (f_okR h) 0 one_pos)) rfl
  --> TRt4h : Is2 TRt4 (kr (mx DD (iR + 0)) (kr (mx DD (iQ + 0)) (cl (mat DD (Mx (ir + 0))))))
  have TRt5h := Is2.of (a := DD) (b := DD) (t := TRt5) (((TRt1h).add (TRt2h)).sub (TRt4h)) rfl
  --> TRt5h : Is2 TRt5 (kr (mx DD (iR + 0)) (cl (mat DD (Mx (ir + 0)))) + kr (mx DD (iQ + 0)) (kr (mx DD (iR + 0)) (cl (mat DD (Mx (ir + 0))))) - kr (mx DD (iR + 0)) (kr (mx DD (iQ + 0)) (cl (mat DD (Mx (ir + 0))))))
  exact Is2.eq (TRt5h) (by cs)
lemma e_TE : mat DD TE = (Dd s0) * (mat DD (Mx (ir+1))) := by
  have TEt0h := Is2.of (a := DD) (b := DD) (t := TEt0) (is_cols (Mx (ir+1))) rfl
  --> TEt0h : Is2 TEt0 (cl (mat DD (Mx (ir + 1))))
  have TEt1h := Is2.of (a := DD) (b := DD) (t := TEt1) ((TEt0h).ap (op0 (f_okR h) 0 one_pos)) rfl
  --> TEt1h : Is2 TEt1 (kr (mx DD (iR + 0)) (cl (mat DD (Mx (ir + 1)))))
  have TEt2h := Is2.of (a := DD) (b := DD) (t := TEt2) ((TEt1h).ap (op0 (f_okQ h) 0 one_pos)) rfl
  --> TEt2h : Is2 TEt2 (kr (mx DD (iQ + 0)) (kr (mx DD (iR + 0)) (cl (mat DD (Mx (ir + 1))))))
  have TEt3h := Is2.of (a := DD) (b := DD) (t := TEt3) ((is_cols (Mx (ir+1))).ap (op0 (f_okQ h) 0 one_pos)) rfl
  --> TEt3h : Is2 TEt3 (kr (mx DD (iQ + 0)) (cl (mat DD (Mx (ir + 1)))))
  have TEt4h := Is2.of (a := DD) (b := DD) (t := TEt4) ((TEt3h).ap (op0 (f_okR h) 0 one_pos)) rfl
  --> TEt4h : Is2 TEt4 (kr (mx DD (iR + 0)) (kr (mx DD (iQ + 0)) (cl (mat DD (Mx (ir + 1))))))
  have TEt5h := Is2.of (a := DD) (b := DD) (t := TEt5) (((TEt1h).add (TEt2h)).sub (TEt4h)) rfl
  --> TEt5h : Is2 TEt5 (kr (mx DD (iR + 0)) (cl (mat DD (Mx (ir + 1)))) + kr (mx DD (iQ + 0)) (kr (mx DD (iR + 0)) (cl (mat DD (Mx (ir + 1))))) - kr (mx DD (iR + 0)) (kr (mx DD (iQ + 0)) (cl (mat DD (Mx (ir + 1))))))
  exact Is2.eq (TEt5h) (by cs)
lemma e_TF : mat DD TF = ((Dd s0)ᵀ) * (mat DD (Mx (iG+1))) := by
  have TFt0h := Is2.of (a := DD) (b := DD) (t := TFt0) (is_cols (Mx (iG+1))) rfl
  --> TFt0h : Is2 TFt0 (cl (mat DD (Mx (iG + 1))))
  have TFt1h := Is2.of (a := DD) (b := DD) (t := TFt1) ((TFt0h).ap (op1 (f_okR h) 0 one_pos)) rfl
  --> TFt1h : Is2 TFt1 (kr (mx DD (iR + 0))ᵀ (cl (mat DD (Mx (iG + 1)))))
  have TFt2h := Is2.of (a := DD) (b := DD) (t := TFt2) ((is_cols (Mx (iG+1))).ap (op1 (f_okQ h) 0 one_pos)) rfl
  --> TFt2h : Is2 TFt2 (kr (mx DD (iQ + 0))ᵀ (cl (mat DD (Mx (iG + 1)))))
  have TFt3h := Is2.of (a := DD) (b := DD) (t := TFt3) ((TFt2h).ap (op1 (f_okR h) 0 one_pos)) rfl
  --> TFt3h : Is2 TFt3 (kr (mx DD (iR + 0))ᵀ (kr (mx DD (iQ + 0))ᵀ (cl (mat DD (Mx (iG + 1))))))
  have TFt4h := Is2.of (a := DD) (b := DD) (t := TFt4) ((TFt1h).ap (op1 (f_okQ h) 0 one_pos)) rfl
  --> TFt4h : Is2 TFt4 (kr (mx DD (iQ + 0))ᵀ (kr (mx DD (iR + 0))ᵀ (cl (mat DD (Mx (iG + 1))))))
  have TFt5h := Is2.of (a := DD) (b := DD) (t := TFt5) (((TFt1h).add (TFt3h)).sub (TFt4h)) rfl
  --> TFt5h : Is2 TFt5 (kr (mx DD (iR + 0))ᵀ (cl (mat DD (Mx (iG + 1)))) + kr (mx DD (iR + 0))ᵀ (kr (mx DD (iQ + 0))ᵀ (cl (mat DD (Mx (iG + 1))))) - kr (mx DD (iQ + 0))ᵀ (kr (mx DD (iR + 0))ᵀ (cl (mat DD (Mx (iG + 1))))))
  exact Is2.eq (TFt5h) (by cs)
lemma p_inv (z : ℕ) (hz : z < 1) : ‖(((mx DD (iW+0)) * (mx DD (iV+0))) - ((1.1 : ℝ) • (1)))‖ ≤ pb 0 z := probe Fin.val_injective (f := (prinv · z)) ((f_prinv h).mono fun _ e => e z hz) fun dr => by
  --> ⊢ prinv dr z ≤ ps 0 * pb 0 z → √(nsq ((mx DD (iW + 0) * mx DD (iV + 0) - 1.1 • 1) *ᵥ gvec Fin.val dr)) ≤ ps 0 * pb 0 z
  unlet
  --> t0 : ℕ → ℝ;  t0e : t0 = fun i => Numerics.gs (part dr i);  t1 : ℕ → ℝ
  --> t1e : t1 = fun i => ∑ k ∈ range (wn 0 (iV + 0) i), Ms (iV + 0) i ((wl 0 (iV + 0) i + k) % WD) * t0 (wl 0 (iV + 0) i + k)
  --> t2 : ℕ → ℝ
  --> t2e : t2 = fun i => ∑ k ∈ range (wn 0 (iW + 0) i), Ms (iW + 0) i ((wl 0 (iW + 0) i + k) % WD) * t1 (wl 0 (iW + 0) i + k)
  --> ⊢ √(∑ i ∈ range DD, (t2 i - 1.1 * t0 i) ^ 2) ≤ ps 0 * pb 0 z → …
  have t0h := Is1.of (a := DD) (t := t0) (is_gv dr) t0e
  --> t0h : Is1 t0 (gvec Fin.val dr)
  have t1h := Is1.of (a := DD) (t := t1) ((t0h).ap (op0 (f_okV h) 0 one_pos)) t1e
  --> t1h : Is1 t1 (mx DD (iV + 0) *ᵥ gvec Fin.val dr)
  have t2h := Is1.of (a := DD) (t := t2) ((t1h).ap (op0 (f_okW h) 0 one_pos)) t2e
  --> t2h : Is1 t2 (mx DD (iW + 0) *ᵥ mx DD (iV + 0) *ᵥ gvec Fin.val dr)
  exact ((t2h).sub ((t0h).smul (1.1 : ℝ))).nrm (by vecs)
lemma p_V (z : ℕ) (hz : z < 1) : ‖(mx DD (iV+0))‖ ≤ pb 1 z := probe Fin.val_injective (f := (prV · z)) ((f_prV h).mono fun _ e => e z hz) fun dr => by
  --> ⊢ prV dr z ≤ ps 1 * pb 1 z → √(nsq (mx DD (iV + 0) *ᵥ gvec Fin.val dr)) ≤ ps 1 * pb 1 z
  unlet
  --> t0 : ℕ → ℝ;  t0e : t0 = fun i => Numerics.gs (part dr i);  t1 : ℕ → ℝ
  --> t1e : t1 = fun i => ∑ k ∈ range (wn 0 (iV + 0) i), Ms (iV + 0) i ((wl 0 (iV + 0) i + k) % WD) * t0 (wl 0 (iV + 0) i + k)
  --> ⊢ √(∑ i ∈ range DD, t1 i ^ 2) ≤ ps 1 * pb 1 z → √(nsq (mx DD (iV + 0) *ᵥ gvec Fin.val dr)) ≤ ps 1 * pb 1 z
  have t0h := Is1.of (a := DD) (t := t0) (is_gv dr) t0e
  --> t0h : Is1 t0 (gvec Fin.val dr)
  have t1h := Is1.of (a := DD) (t := t1) ((t0h).ap (op0 (f_okV h) 0 one_pos)) t1e
  --> t1h : Is1 t1 (mx DD (iV + 0) *ᵥ gvec Fin.val dr)
  exact (t1h).nrm (by vecs)
lemma p_R (z : ℕ) (hz : z < 1) : ‖(((mx DD (iW+0)) * (mx DD (iR+0))) * (mx DD (iV+0)))‖ ≤ pb 2 z := probe Fin.val_injective (f := (prR · z)) ((f_prR h).mono fun _ e => e z hz) fun dr => by
  --> ⊢ prR dr z ≤ ps 2 * pb 2 z → √(nsq ((mx DD (iW + 0) * mx DD (iR + 0) * mx DD (iV + 0)) *ᵥ gvec Fin.val dr)) ≤ ps 2 * pb 2 z
  unlet
  --> t0 : ℕ → ℝ;  t0e : t0 = fun i => Numerics.gs (part dr i);  t1 : ℕ → ℝ
  --> t1e : t1 = fun i => ∑ k ∈ range (wn 0 (iV + 0) i), Ms (iV + 0) i ((wl 0 (iV + 0) i + k) % WD) * t0 (wl 0 (iV + 0) i + k)
  --> t2 : ℕ → ℝ
  --> t2e : t2 = fun i => ∑ k ∈ range (wn 0 (iR + 0) i), Ms (iR + 0) i ((wl 0 (iR + 0) i + k) % WD) * t1 (wl 0 (iR + 0) i + k)
  --> t3 : ℕ → ℝ
  --> t3e : t3 = fun i => ∑ k ∈ range (wn 0 (iW + 0) i), Ms (iW + 0) i ((wl 0 (iW + 0) i + k) % WD) * t2 (wl 0 (iW + 0) i + k)
  --> ⊢ √(∑ i ∈ range DD, t3 i ^ 2) ≤ ps 2 * pb 2 z → …
  have t0h := Is1.of (a := DD) (t := t0) (is_gv dr) t0e
  --> t0h : Is1 t0 (gvec Fin.val dr)
  have t1h := Is1.of (a := DD) (t := t1) ((t0h).ap (op0 (f_okV h) 0 one_pos)) t1e
  --> t1h : Is1 t1 (mx DD (iV + 0) *ᵥ gvec Fin.val dr)
  have t2h := Is1.of (a := DD) (t := t2) ((t1h).ap (op0 (f_okR h) 0 one_pos)) t2e
  --> t2h : Is1 t2 (mx DD (iR + 0) *ᵥ mx DD (iV + 0) *ᵥ gvec Fin.val dr)
  have t3h := Is1.of (a := DD) (t := t3) ((t2h).ap (op0 (f_okW h) 0 one_pos)) t3e
  --> t3h : Is1 t3 (mx DD (iW + 0) *ᵥ mx DD (iR + 0) *ᵥ mx DD (iV + 0) *ᵥ gvec Fin.val dr)
  exact (t3h).nrm (by vecs)
lemma p_D (z : ℕ) (hz : z < 1) : ‖(((mx DD (iW+0)) * (Dd s0)) * (mx DD (iV+0)))‖ ≤ pb 3 z := probe Fin.val_injective (f := (prD · z)) ((f_prD h).mono fun _ e => e z hz) fun dr => by
  --> ⊢ prD dr z ≤ ps 3 * pb 3 z → √(nsq ((mx DD (iW + 0) * Dd s0 * mx DD (iV + 0)) *ᵥ gvec Fin.val dr)) ≤ ps 3 * pb 3 z
  unlet
  --> t0 : ℕ → ℝ;  t0e : t0 = fun i => Numerics.gs (part dr i);  t1 : ℕ → ℝ
  --> t1e : t1 = fun i => ∑ k ∈ range (wn 0 (iV + 0) i), Ms (iV + 0) i ((wl 0 (iV + 0) i + k) % WD) * t0 (wl 0 (iV + 0) i + k)
  --> t2 : ℕ → ℝ
  --> t2e : t2 = fun i => ∑ k ∈ range (wn 0 (iR + 0) i), Ms (iR + 0) i ((wl 0 (iR + 0) i + k) % WD) * t1 (wl 0 (iR + 0) i + k)
  --> t3 : ℕ → ℝ
  --> t3e : t3 = fun i => ∑ k ∈ range (wn 0 (iQ + 0) i), Ms (iQ + 0) i ((wl 0 (iQ + 0) i + k) % WD) * t2 (wl 0 (iQ + 0) i + k)
  --> t4 : ℕ → ℝ
  --> t4e : t4 = fun i => ∑ k ∈ range (wn 0 (iQ + 0) i), Ms (iQ + 0) i ((wl 0 (iQ + 0) i + k) % WD) * t1 (wl 0 (iQ + 0) i + k)
  --> t5 : ℕ → ℝ
  --> t5e : t5 = fun i => ∑ k ∈ range (wn 0 (iR + 0) i), Ms (iR + 0) i ((wl 0 (iR + 0) i + k) % WD) * t4 (wl 0 (iR + 0) i + k)
  --> t6 : ℕ → ℝ;  t6e : t6 = fun i => t2 i + t3 i - t5 i;  t7 : ℕ → ℝ
  --> t7e : t7 = fun i => ∑ k ∈ range (wn 0 (iW + 0) i), Ms (iW + 0) i ((wl 0 (iW + 0) i + k) % WD) * t6 (wl 0 (iW + 0) i + k)
  --> ⊢ √(∑ i ∈ range DD, t7 i ^ 2) ≤ ps 3 * pb 3 z → …
  have t0h := Is1.of (a := DD) (t := t0) (is_gv dr) t0e
  --> t0h : Is1 t0 (gvec Fin.val dr)
  have t1h := Is1.of (a := DD) (t := t1) ((t0h).ap (op0 (f_okV h) 0 one_pos)) t1e
  --> t1h : Is1 t1 (mx DD (iV + 0) *ᵥ gvec Fin.val dr)
  have t2h := Is1.of (a := DD) (t := t2) ((t1h).ap (op0 (f_okR h) 0 one_pos)) t2e
  --> t2h : Is1 t2 (mx DD (iR + 0) *ᵥ mx DD (iV + 0) *ᵥ gvec Fin.val dr)
  have t3h := Is1.of (a := DD) (t := t3) ((t2h).ap (op0 (f_okQ h) 0 one_pos)) t3e
  --> t3h : Is1 t3 (mx DD (iQ + 0) *ᵥ mx DD (iR + 0) *ᵥ mx DD (iV + 0) *ᵥ gvec Fin.val dr)
  have t4h := Is1.of (a := DD) (t := t4) ((t1h).ap (op0 (f_okQ h) 0 one_pos)) t4e
  --> t4h : Is1 t4 (mx DD (iQ + 0) *ᵥ mx DD (iV + 0) *ᵥ gvec Fin.val dr)
  have t5h := Is1.of (a := DD) (t := t5) ((t4h).ap (op0 (f_okR h) 0 one_pos)) t5e
  --> t5h : Is1 t5 (mx DD (iR + 0) *ᵥ mx DD (iQ + 0) *ᵥ mx DD (iV + 0) *ᵥ gvec Fin.val dr)
  have t6h := Is1.of (a := DD) (t := t6) (((t2h).add (t3h)).sub (t5h)) t6e
  --> t6h : Is1 t6 (mx DD (iR + 0) *ᵥ mx DD (iV + 0) *ᵥ gvec Fin.val dr + mx DD (iQ + 0) *ᵥ mx DD (iR + 0) *ᵥ mx DD (iV + 0) *ᵥ gvec Fin.val dr - mx DD (iR + 0) *ᵥ mx DD (iQ + 0) *ᵥ mx DD (iV + 0) *ᵥ gvec Fin.val dr)
  have t7h := Is1.of (a := DD) (t := t7) ((t6h).ap (op0 (f_okW h) 0 one_pos)) t7e
  --> t7h : Is1 t7 (mx DD (iW + 0) *ᵥ (mx DD (iR + 0) *ᵥ mx DD (iV + 0) *ᵥ gvec Fin.val dr + mx DD (iQ + 0) *ᵥ mx DD (iR + 0) *ᵥ mx DD (iV + 0) *ᵥ gvec Fin.val dr - mx DD (iR + 0) *ᵥ mx DD (iQ + 0) *ᵥ mx DD (iV + 0) *ᵥ gvec Fin.val dr))
  exact (t7h).nrm (by vecs)
lemma p_R2 (z : ℕ) (hz : z < 1) : ‖((((mx DD (iW+0)) * (mx DD (iR+0))) * (mx DD (ir+0))) * (((mx DD (iW+0)) * (mx DD (iR+0)))ᵀ))‖ ≤ pb 4 z := probe Fin.val_injective (f := (prR2 · z)) ((f_prR2 h).mono fun _ e => e z hz) fun dr => by
  --> ⊢ prR2 dr z ≤ ps 4 * pb 4 z → √(nsq ((mx DD (iW + 0) * mx DD (iR + 0) * mx DD (ir + 0) * (mx DD (iW + 0) * mx DD (iR + 0))ᵀ) *ᵥ gvec Fin.val dr)) ≤ ps 4 * pb 4 z
  unlet
  --> t0 : ℕ → ℝ;  t0e : t0 = fun i => Numerics.gs (part dr i);  t1 : ℕ → ℝ
  --> t1e : t1 = fun i => ∑ k ∈ range (wn 1 (iW + 0) i), Ms (iW + 0) (wl 1 (iW + 0) i + k) (i % WD) * t0 (wl 1 (iW + 0) i + k)
  --> t2 : ℕ → ℝ
  --> t2e : t2 = fun i => ∑ k ∈ range (wn 1 (iR + 0) i), Ms (iR + 0) (wl 1 (iR + 0) i + k) (i % WD) * t1 (wl 1 (iR + 0) i + k)
  --> t3 : ℕ → ℝ
  --> t3e : t3 = fun i => ∑ k ∈ range (wn 0 (ir + 0) i), Ms (ir + 0) i ((wl 0 (ir + 0) i + k) % WD) * t2 (wl 0 (ir + 0) i + k)
  --> t4 : ℕ → ℝ
  --> t4e : t4 = fun i => ∑ k ∈ range (wn 0 (iR + 0) i), Ms (iR + 0) i ((wl 0 (iR + 0) i + k) % WD) * t3 (wl 0 (iR + 0) i + k)
  --> t5 : ℕ → ℝ
  --> t5e : t5 = fun i => ∑ k ∈ range (wn 0 (iW + 0) i), Ms (iW + 0) i ((wl 0 (iW + 0) i + k) % WD) * t4 (wl 0 (iW + 0) i + k)
  --> ⊢ √(∑ i ∈ range DD, t5 i ^ 2) ≤ ps 4 * pb 4 z → …
  have t0h := Is1.of (a := DD) (t := t0) (is_gv dr) t0e
  --> t0h : Is1 t0 (gvec Fin.val dr)
  have t1h := Is1.of (a := DD) (t := t1) ((t0h).ap (op1 (f_okW h) 0 one_pos)) t1e
  --> t1h : Is1 t1 ((mx DD (iW + 0))ᵀ *ᵥ gvec Fin.val dr)
  have t2h := Is1.of (a := DD) (t := t2) ((t1h).ap (op1 (f_okR h) 0 one_pos)) t2e
  --> t2h : Is1 t2 ((mx DD (iR + 0))ᵀ *ᵥ (mx DD (iW + 0))ᵀ *ᵥ gvec Fin.val dr)
  have t3h := Is1.of (a := DD) (t := t3) ((t2h).ap (op0 (f_okr h) 0 two_pos)) t3e
  --> t3h : Is1 t3 (mx DD (ir + 0) *ᵥ (mx DD (iR + 0))ᵀ *ᵥ (mx DD (iW + 0))ᵀ *ᵥ gvec Fin.val dr)
  have t4h := Is1.of (a := DD) (t := t4) ((t3h).ap (op0 (f_okR h) 0 one_pos)) t4e
  --> t4h : Is1 t4 (mx DD (iR + 0) *ᵥ mx DD (ir + 0) *ᵥ (mx DD (iR + 0))ᵀ *ᵥ (mx DD (iW + 0))ᵀ *ᵥ gvec Fin.val dr)
  have t5h := Is1.of (a := DD) (t := t5) ((t4h).ap (op0 (f_okW h) 0 one_pos)) t5e
  --> t5h : Is1 t5 (mx DD (iW + 0) *ᵥ mx DD (iR + 0) *ᵥ mx DD (ir + 0) *ᵥ (mx DD (iR + 0))ᵀ *ᵥ (mx DD (iW + 0))ᵀ *ᵥ gvec Fin.val dr)
  exact (t5h).nrm (by vecs)
lemma p_D2 (z : ℕ) (hz : z < 1) : ‖((((mx DD (iW+0)) * (Dd s0)) * (mx DD (ir+0))) * (((mx DD (iW+0)) * (Dd s0))ᵀ))‖ ≤ pb 5 z := probe Fin.val_injective (f := (prD2 · z)) ((f_prD2 h).mono fun _ e => e z hz) fun dr => by
  --> ⊢ prD2 dr z ≤ ps 5 * pb 5 z → √(nsq ((mx DD (iW + 0) * Dd s0 * mx DD (ir + 0) * (mx DD (iW + 0) * Dd s0)ᵀ) *ᵥ gvec Fin.val dr)) ≤ ps 5 * pb 5 z
  unlet
  --> t0 : ℕ → ℝ;  t0e : t0 = fun i => Numerics.gs (part dr i);  t1 : ℕ → ℝ
  --> t1e : t1 = fun i => ∑ k ∈ range (wn 1 (iW + 0) i), Ms (iW + 0) (wl 1 (iW + 0) i + k) (i % WD) * t0 (wl 1 (iW + 0) i + k)
  --> t2 : ℕ → ℝ
  --> t2e : t2 = fun i => ∑ k ∈ range (wn 1 (iR + 0) i), Ms (iR + 0) (wl 1 (iR + 0) i + k) (i % WD) * t1 (wl 1 (iR + 0) i + k)
  --> t3 : ℕ → ℝ
  --> t3e : t3 = fun i => ∑ k ∈ range (wn 1 (iQ + 0) i), Ms (iQ + 0) (wl 1 (iQ + 0) i + k) (i % WD) * t1 (wl 1 (iQ + 0) i + k)
  --> t4 : ℕ → ℝ
  --> t4e : t4 = fun i => ∑ k ∈ range (wn 1 (iR + 0) i), Ms (iR + 0) (wl 1 (iR + 0) i + k) (i % WD) * t3 (wl 1 (iR + 0) i + k)
  --> t5 : ℕ → ℝ
  --> t5e : t5 = fun i => ∑ k ∈ range (wn 1 (iQ + 0) i), Ms (iQ + 0) (wl 1 (iQ + 0) i + k) (i % WD) * t2 (wl 1 (iQ + 0) i + k)
  --> t6 : ℕ → ℝ;  t6e : t6 = fun i => t2 i + t4 i - t5 i;  t7 : ℕ → ℝ
  --> t7e : t7 = fun i => ∑ k ∈ range (wn 0 (ir + 0) i), Ms (ir + 0) i ((wl 0 (ir + 0) i + k) % WD) * t6 (wl 0 (ir + 0) i + k)
  --> t8 : ℕ → ℝ
  --> t8e : t8 = fun i => ∑ k ∈ range (wn 0 (iR + 0) i), Ms (iR + 0) i ((wl 0 (iR + 0) i + k) % WD) * t7 (wl 0 (iR + 0) i + k)
  --> t9 : ℕ → ℝ
  --> t9e : t9 = fun i => ∑ k ∈ range (wn 0 (iQ + 0) i), Ms (iQ + 0) i ((wl 0 (iQ + 0) i + k) % WD) * t8 (wl 0 (iQ + 0) i + k)
  --> t10 : ℕ → ℝ
  --> t10e : t10 = fun i => ∑ k ∈ range (wn 0 (iQ + 0) i), Ms (iQ + 0) i ((wl 0 (iQ + 0) i + k) % WD) * t7 (wl 0 (iQ + 0) i + k)
  --> t11 : ℕ → ℝ
  --> t11e : t11 = fun i => ∑ k ∈ range (wn 0 (iR + 0) i), Ms (iR + 0) i ((wl 0 (iR + 0) i + k) % WD) * t10 (wl 0 (iR + 0) i + k)
  --> t12 : ℕ → ℝ;  t12e : t12 = fun i => t8 i + t9 i - t11 i;  t13 : ℕ → ℝ
  --> t13e : t13 = fun i => ∑ k ∈ range (wn 0 (iW + 0) i), Ms (iW + 0) i ((wl 0 (iW + 0) i + k) % WD) * t12 (wl 0 (iW + 0) i + k)
  --> ⊢ √(∑ i ∈ range DD, t13 i ^ 2) ≤ ps 5 * pb 5 z → …
  have t0h := Is1.of (a := DD) (t := t0) (is_gv dr) t0e
  --> t0h : Is1 t0 (gvec Fin.val dr)
  have t1h := Is1.of (a := DD) (t := t1) ((t0h).ap (op1 (f_okW h) 0 one_pos)) t1e
  --> t1h : Is1 t1 ((mx DD (iW + 0))ᵀ *ᵥ gvec Fin.val dr)
  have t2h := Is1.of (a := DD) (t := t2) ((t1h).ap (op1 (f_okR h) 0 one_pos)) t2e
  --> t2h : Is1 t2 ((mx DD (iR + 0))ᵀ *ᵥ (mx DD (iW + 0))ᵀ *ᵥ gvec Fin.val dr)
  have t3h := Is1.of (a := DD) (t := t3) ((t1h).ap (op1 (f_okQ h) 0 one_pos)) t3e
  --> t3h : Is1 t3 ((mx DD (iQ + 0))ᵀ *ᵥ (mx DD (iW + 0))ᵀ *ᵥ gvec Fin.val dr)
  have t4h := Is1.of (a := DD) (t := t4) ((t3h).ap (op1 (f_okR h) 0 one_pos)) t4e
  --> t4h : Is1 t4 ((mx DD (iR + 0))ᵀ *ᵥ (mx DD (iQ + 0))ᵀ *ᵥ (mx DD (iW + 0))ᵀ *ᵥ gvec Fin.val dr)
  have t5h := Is1.of (a := DD) (t := t5) ((t2h).ap (op1 (f_okQ h) 0 one_pos)) t5e
  --> t5h : Is1 t5 ((mx DD (iQ + 0))ᵀ *ᵥ (mx DD (iR + 0))ᵀ *ᵥ (mx DD (iW + 0))ᵀ *ᵥ gvec Fin.val dr)
  have t6h := Is1.of (a := DD) (t := t6) (((t2h).add (t4h)).sub (t5h)) t6e
  --> t6h : Is1 t6 ((mx DD (iR + 0))ᵀ *ᵥ (mx DD (iW + 0))ᵀ *ᵥ gvec Fin.val dr + (mx DD (iR + 0))ᵀ *ᵥ (mx DD (iQ + 0))ᵀ *ᵥ (mx DD (iW + 0))ᵀ *ᵥ gvec Fin.val dr - (mx DD (iQ + 0))ᵀ *ᵥ (mx DD (iR + 0))ᵀ *ᵥ (mx DD (iW + 0))ᵀ *ᵥ gvec Fin.val dr)
  have t7h := Is1.of (a := DD) (t := t7) ((t6h).ap (op0 (f_okr h) 0 two_pos)) t7e
  --> t7h : Is1 t7 (mx DD (ir + 0) *ᵥ ((mx DD (iR + 0))ᵀ *ᵥ (mx DD (iW + 0))ᵀ *ᵥ gvec Fin.val dr + (mx DD (iR + 0))ᵀ *ᵥ (mx DD (iQ + 0))ᵀ *ᵥ (mx DD (iW + 0))ᵀ *ᵥ gvec Fin.val dr - (mx DD (iQ + 0))ᵀ *ᵥ (mx DD (iR + 0))ᵀ *ᵥ (mx DD (iW + 0))ᵀ *ᵥ gvec Fin.val dr))
  have t8h := Is1.of (a := DD) (t := t8) ((t7h).ap (op0 (f_okR h) 0 one_pos)) t8e
  --> t8h : Is1 t8 (mx DD (iR + 0) *ᵥ mx DD (ir + 0) *ᵥ ((mx DD (iR + 0))ᵀ *ᵥ (mx DD (iW + 0))ᵀ *ᵥ gvec Fin.val dr + (mx DD (iR + 0))ᵀ *ᵥ (mx DD (iQ + 0))ᵀ *ᵥ (mx DD (iW + 0))ᵀ *ᵥ gvec Fin.val dr - (mx DD (iQ + 0))ᵀ *ᵥ (mx DD (iR + 0))ᵀ *ᵥ (mx DD (iW + 0))ᵀ *ᵥ gvec Fin.val dr))
  have t9h := Is1.of (a := DD) (t := t9) ((t8h).ap (op0 (f_okQ h) 0 one_pos)) t9e
  --> t9h : Is1 t9 (mx DD (iQ + 0) *ᵥ mx DD (iR + 0) *ᵥ mx DD (ir + 0) *ᵥ ((mx DD (iR + 0))ᵀ *ᵥ (mx DD (iW + 0))ᵀ *ᵥ gvec Fin.val dr + (mx DD (iR + 0))ᵀ *ᵥ (mx DD (iQ + 0))ᵀ *ᵥ (mx DD (iW + 0))ᵀ *ᵥ gvec Fin.val dr - (mx DD (iQ + 0))ᵀ *ᵥ (mx DD (iR + 0))ᵀ *ᵥ (mx DD (iW + 0))ᵀ *ᵥ gvec Fin.val dr))
  have t10h := Is1.of (a := DD) (t := t10) ((t7h).ap (op0 (f_okQ h) 0 one_pos)) t10e
  --> t10h : Is1 t10 (mx DD (iQ + 0) *ᵥ mx DD (ir + 0) *ᵥ ((mx DD (iR + 0))ᵀ *ᵥ (mx DD (iW + 0))ᵀ *ᵥ gvec Fin.val dr + (mx DD (iR + 0))ᵀ *ᵥ (mx DD (iQ + 0))ᵀ *ᵥ (mx DD (iW + 0))ᵀ *ᵥ gvec Fin.val dr - (mx DD (iQ + 0))ᵀ *ᵥ (mx DD (iR + 0))ᵀ *ᵥ (mx DD (iW + 0))ᵀ *ᵥ gvec Fin.val dr))
  have t11h := Is1.of (a := DD) (t := t11) ((t10h).ap (op0 (f_okR h) 0 one_pos)) t11e
  --> t11h : Is1 t11 (mx DD (iR + 0) *ᵥ mx DD (iQ + 0) *ᵥ mx DD (ir + 0) *ᵥ ((mx DD (iR + 0))ᵀ *ᵥ (mx DD (iW + 0))ᵀ *ᵥ gvec Fin.val dr + (mx DD (iR + 0))ᵀ *ᵥ (mx DD (iQ + 0))ᵀ *ᵥ (mx DD (iW + 0))ᵀ *ᵥ gvec Fin.val dr - (mx DD (iQ + 0))ᵀ *ᵥ (mx DD (iR + 0))ᵀ *ᵥ (mx DD (iW + 0))ᵀ *ᵥ gvec Fin.val dr))
  have t12h := Is1.of (a := DD) (t := t12) (((t8h).add (t9h)).sub (t11h)) t12e
  have t13h := Is1.of (a := DD) (t := t13) ((t12h).ap (op0 (f_okW h) 0 one_pos)) t13e
  exact (t13h).nrm (by vecs)
lemma p_r (z : ℕ) (hz : z < 2) : ‖(((mx DD (iW+0)) * (((((damp (zs s0 (ww z)) (nu z : ℝ)).Q) * (mx DD (ir+z))) + ((mx DD (ir+z)) * (((damp (zs s0 (ww z)) (nu z : ℝ)).Q)ᵀ))) + ((((damp (zs s0 (ww z)) (nu z : ℝ)).R) * (mx DD (ir+z))) * (((damp (zs s0 (ww z)) (nu z : ℝ)).R)ᵀ)))) * ((mx DD (iW+0))ᵀ))‖ ≤ pb 6 z := probe Fin.val_injective (f := (prr · z)) ((f_prr h).mono fun _ e => e z hz) fun dr => by
  --> ⊢ prr dr z ≤ ps 6 * pb 6 z → √(nsq ((mx DD (iW + 0) * ((damp (zs s0 (ww z)) (nu z)).Q * mx DD (ir + z) + mx DD (ir + z) * (damp (zs s0 (ww z)) (nu z)).Qᵀ + (damp (zs s0 (ww z)) (nu z)).R * mx DD (ir + z) * (damp (zs s0 (ww z)) (nu z)).Rᵀ) * (mx DD (iW + 0))ᵀ) *ᵥ gvec Fin.val dr)) ≤ ps 6 * pb 6 z
  unlet
  --> t0 : ℕ → ℝ;  t0e : t0 = fun i => Numerics.gs (part dr i);  t1 : ℕ → ℝ
  --> t1e : t1 = fun i => ∑ k ∈ range (wn 1 (iW + 0) i), Ms (iW + 0) (wl 1 (iW + 0) i + k) (i % WD) * t0 (wl 1 (iW + 0) i + k)
  --> t2 : ℕ → ℝ
  --> t2e : t2 = fun i => ∑ k ∈ range (wn 0 (ir + z) i), Ms (ir + z) i ((wl 0 (ir + z) i + k) % WD) * t1 (wl 0 (ir + z) i + k)
  --> t3 : ℕ → ℝ
  --> t3e : t3 = fun i => ∑ k ∈ range (wn 0 (iQ + 0) i), Ms (iQ + 0) i ((wl 0 (iQ + 0) i + k) % WD) * t2 (wl 0 (iQ + 0) i + k)
  --> t4 : ℕ → ℝ
  --> t4e : t4 = fun i => ∑ k ∈ range (wn 1 (iQ + 0) i), Ms (iQ + 0) (wl 1 (iQ + 0) i + k) (i % WD) * t1 (wl 1 (iQ + 0) i + k)
  --> t5 : ℕ → ℝ;  t5e : t5 = fun i => t4 i - nu z * t1 i;  t6 : ℕ → ℝ
  --> t6e : t6 = fun i => ∑ k ∈ range (wn 0 (ir + z) i), Ms (ir + z) i ((wl 0 (ir + z) i + k) % WD) * t5 (wl 0 (ir + z) i + k)
  --> t7 : ℕ → ℝ
  --> t7e : t7 = fun i => ∑ k ∈ range (wn 1 (iR + 0) i), Ms (iR + 0) (wl 1 (iR + 0) i + k) (i % WD) * t1 (wl 1 (iR + 0) i + k)
  --> t8 : ℕ → ℝ;  t8e : t8 = fun i => ww z * t7 i;  t9 : ℕ → ℝ
  --> t9e : t9 = fun i => ∑ k ∈ range (wn 0 (ir + z) i), Ms (ir + z) i ((wl 0 (ir + z) i + k) % WD) * t8 (wl 0 (ir + z) i + k)
  --> t10 : ℕ → ℝ
  --> t10e : t10 = fun i => ∑ k ∈ range (wn 0 (iR + 0) i), Ms (iR + 0) i ((wl 0 (iR + 0) i + k) % WD) * t9 (wl 0 (iR + 0) i + k)
  --> t11 : ℕ → ℝ;  t11e : t11 = fun i => t3 i - nu z * t2 i + t6 i + ww z * t10 i;  t12 : ℕ → ℝ
  --> t12e : t12 = fun i => ∑ k ∈ range (wn 0 (iW + 0) i), Ms (iW + 0) i ((wl 0 (iW + 0) i + k) % WD) * t11 (wl 0 (iW + 0) i + k)
  --> ⊢ √(∑ i ∈ range DD, t12 i ^ 2) ≤ ps 6 * pb 6 z → …
  have t0h := Is1.of (a := DD) (t := t0) (is_gv dr) t0e
  --> t0h : Is1 t0 (gvec Fin.val dr)
  have t1h := Is1.of (a := DD) (t := t1) ((t0h).ap (op1 (f_okW h) 0 one_pos)) t1e
  --> t1h : Is1 t1 ((mx DD (iW + 0))ᵀ *ᵥ gvec Fin.val dr)
  have t2h := Is1.of (a := DD) (t := t2) ((t1h).ap (op0 (f_okr h) z hz)) t2e
  --> t2h : Is1 t2 (mx DD (ir + z) *ᵥ (mx DD (iW + 0))ᵀ *ᵥ gvec Fin.val dr)
  have t3h := Is1.of (a := DD) (t := t3) ((t2h).ap (op0 (f_okQ h) 0 one_pos)) t3e
  --> t3h : Is1 t3 (mx DD (iQ + 0) *ᵥ mx DD (ir + z) *ᵥ (mx DD (iW + 0))ᵀ *ᵥ gvec Fin.val dr)
  have t4h := Is1.of (a := DD) (t := t4) ((t1h).ap (op1 (f_okQ h) 0 one_pos)) t4e
  --> t4h : Is1 t4 ((mx DD (iQ + 0))ᵀ *ᵥ (mx DD (iW + 0))ᵀ *ᵥ gvec Fin.val dr)
  have t5h := Is1.of (a := DD) (t := t5) ((t4h).sub ((t1h).smul (nu z : ℝ))) t5e
  --> t5h : Is1 t5 ((mx DD (iQ + 0))ᵀ *ᵥ (mx DD (iW + 0))ᵀ *ᵥ gvec Fin.val dr - nu z • (mx DD (iW + 0))ᵀ *ᵥ gvec Fin.val dr)
  have t6h := Is1.of (a := DD) (t := t6) ((t5h).ap (op0 (f_okr h) z hz)) t6e
  --> t6h : Is1 t6 (mx DD (ir + z) *ᵥ ((mx DD (iQ + 0))ᵀ *ᵥ (mx DD (iW + 0))ᵀ *ᵥ gvec Fin.val dr - nu z • (mx DD (iW + 0))ᵀ *ᵥ gvec Fin.val dr))
  have t7h := Is1.of (a := DD) (t := t7) ((t1h).ap (op1 (f_okR h) 0 one_pos)) t7e
  --> t7h : Is1 t7 ((mx DD (iR + 0))ᵀ *ᵥ (mx DD (iW + 0))ᵀ *ᵥ gvec Fin.val dr)
  have t8h := Is1.of (a := DD) (t := t8) ((t7h).smul (ww z : ℝ)) t8e
  --> t8h : Is1 t8 (ww z • (mx DD (iR + 0))ᵀ *ᵥ (mx DD (iW + 0))ᵀ *ᵥ gvec Fin.val dr)
  have t9h := Is1.of (a := DD) (t := t9) ((t8h).ap (op0 (f_okr h) z hz)) t9e
  --> t9h : Is1 t9 (mx DD (ir + z) *ᵥ ww z • (mx DD (iR + 0))ᵀ *ᵥ (mx DD (iW + 0))ᵀ *ᵥ gvec Fin.val dr)
  have t10h := Is1.of (a := DD) (t := t10) ((t9h).ap (op0 (f_okR h) 0 one_pos)) t10e
  --> t10h : Is1 t10 (mx DD (iR + 0) *ᵥ mx DD (ir + z) *ᵥ ww z • (mx DD (iR + 0))ᵀ *ᵥ (mx DD (iW + 0))ᵀ *ᵥ gvec Fin.val dr)
  have t11h := Is1.of (a := DD) (t := t11) ((((t3h).sub ((t2h).smul (nu z : ℝ))).add (t6h)).add ((t10h).smul (ww z : ℝ))) t11e
  --> t11h : Is1 t11 (mx DD (iQ + 0) *ᵥ mx DD (ir + z) *ᵥ (mx DD (iW + 0))ᵀ *ᵥ gvec Fin.val dr - nu z • mx DD (ir + z) *ᵥ (mx DD (iW + 0))ᵀ *ᵥ gvec Fin.val dr + mx DD (ir + z) *ᵥ ((mx DD (iQ + 0))ᵀ *ᵥ (mx DD (iW + 0))ᵀ *ᵥ gvec Fin.val dr - nu z • (mx DD (iW + 0))ᵀ *ᵥ gvec Fin.val dr) + ww z • mx DD (iR + 0) *ᵥ mx DD (ir + z) *ᵥ ww z • (mx DD (iR + 0))ᵀ *ᵥ (mx DD (iW + 0))ᵀ *ᵥ gvec Fin.val dr)
  have t12h := Is1.of (a := DD) (t := t12) ((t11h).ap (op0 (f_okW h) 0 one_pos)) t12e
  --> t12h : Is1 t12 (mx DD (iW + 0) *ᵥ (mx DD (iQ + 0) *ᵥ mx DD (ir + z) *ᵥ (mx DD (iW + 0))ᵀ *ᵥ gvec Fin.val dr - nu z • mx DD (ir + z) *ᵥ (mx DD (iW + 0))ᵀ *ᵥ gvec Fin.val dr + mx DD (ir + z) *ᵥ ((mx DD (iQ + 0))ᵀ *ᵥ (mx DD (iW + 0))ᵀ *ᵥ gvec Fin.val dr - nu z • (mx DD (iW + 0))ᵀ *ᵥ gvec Fin.val dr) + ww z • mx DD (iR + 0) *ᵥ mx DD (ir + z) *ᵥ ww z • (mx DD (iR + 0))ᵀ *ᵥ (mx DD (iW + 0))ᵀ *ᵥ gvec Fin.val dr))
  exact (t12h).nrm (by vecs)
lemma p_G (z : ℕ) (hz : z < 2) : ‖(sw (mx DD (iV+0)) (mx DD (iV+0)) (Lv (damp (zs s0 (ww z)) (nu z : ℝ)) (damp (zs s0 (ww z)) (nu z : ℝ)) (mx DD (iG+z))))‖ ≤ pb 7 z := probe Fin.val_injective (f := (prG · z)) ((f_prG h).mono fun _ e => e z hz) fun dr => by
  --> ⊢ prG dr z ≤ ps 7 * pb 7 z → √(nsq ((sw (mx DD (iV + 0)) (mx DD (iV + 0))) ((Lv (damp (zs s0 (ww z)) (nu z)) (damp (zs s0 (ww z)) (nu z))) (mx DD (iG + z))) *ᵥ gvec Fin.val dr)) ≤ ps 7 * pb 7 z
  unlet
  --> t0 : ℕ → ℝ;  t0e : t0 = fun i => Numerics.gs (part dr i);  t1 : ℕ → ℝ
  --> t1e : t1 = fun i => ∑ k ∈ range (wn 0 (iV + 0) i), Ms (iV + 0) i ((wl 0 (iV + 0) i + k) % WD) * t0 (wl 0 (iV + 0) i + k)
  --> t2 : ℕ → ℝ
  --> t2e : t2 = fun i => ∑ k ∈ range (wn 0 (iG + z) i), Ms (iG + z) i ((wl 0 (iG + z) i + k) % WD) * t1 (wl 0 (iG + z) i + k)
  --> t3 : ℕ → ℝ
  --> t3e : t3 = fun i => ∑ k ∈ range (wn 1 (iQ + 0) i), Ms (iQ + 0) (wl 1 (iQ + 0) i + k) (i % WD) * t2 (wl 1 (iQ + 0) i + k)
  --> t4 : ℕ → ℝ
  --> t4e : t4 = fun i => ∑ k ∈ range (wn 0 (iQ + 0) i), Ms (iQ + 0) i ((wl 0 (iQ + 0) i + k) % WD) * t1 (wl 0 (iQ + 0) i + k)
  --> t5 : ℕ → ℝ;  t5e : t5 = fun i => t4 i - nu z * t1 i;  t6 : ℕ → ℝ
  --> t6e : t6 = fun i => ∑ k ∈ range (wn 0 (iG + z) i), Ms (iG + z) i ((wl 0 (iG + z) i + k) % WD) * t5 (wl 0 (iG + z) i + k)
  --> t7 : ℕ → ℝ
  --> t7e : t7 = fun i => ∑ k ∈ range (wn 0 (iR + 0) i), Ms (iR + 0) i ((wl 0 (iR + 0) i + k) % WD) * t1 (wl 0 (iR + 0) i + k)
  --> t8 : ℕ → ℝ;  t8e : t8 = fun i => ww z * t7 i;  t9 : ℕ → ℝ
  --> t9e : t9 = fun i => ∑ k ∈ range (wn 0 (iG + z) i), Ms (iG + z) i ((wl 0 (iG + z) i + k) % WD) * t8 (wl 0 (iG + z) i + k)
  --> t10 : ℕ → ℝ
  --> t10e : t10 = fun i => ∑ k ∈ range (wn 1 (iR + 0) i), Ms (iR + 0) (wl 1 (iR + 0) i + k) (i % WD) * t9 (wl 1 (iR + 0) i + k)
  --> t11 : ℕ → ℝ;  t11e : t11 = fun i => t3 i - nu z * t2 i + t6 i + ww z * t10 i;  t12 : ℕ → ℝ
  --> t12e : t12 = fun i => ∑ k ∈ range (wn 1 (iV + 0) i), Ms (iV + 0) (wl 1 (iV + 0) i + k) (i % WD) * t11 (wl 1 (iV + 0) i + k)
  --> ⊢ √(∑ i ∈ range DD, t12 i ^ 2) ≤ ps 7 * pb 7 z → …
  have t0h := Is1.of (a := DD) (t := t0) (is_gv dr) t0e
  --> t0h : Is1 t0 (gvec Fin.val dr)
  have t1h := Is1.of (a := DD) (t := t1) ((t0h).ap (op0 (f_okV h) 0 one_pos)) t1e
  --> t1h : Is1 t1 (mx DD (iV + 0) *ᵥ gvec Fin.val dr)
  have t2h := Is1.of (a := DD) (t := t2) ((t1h).ap (op0 (f_okG h) z hz)) t2e
  --> t2h : Is1 t2 (mx DD (iG + z) *ᵥ mx DD (iV + 0) *ᵥ gvec Fin.val dr)
  have t3h := Is1.of (a := DD) (t := t3) ((t2h).ap (op1 (f_okQ h) 0 one_pos)) t3e
  --> t3h : Is1 t3 ((mx DD (iQ + 0))ᵀ *ᵥ mx DD (iG + z) *ᵥ mx DD (iV + 0) *ᵥ gvec Fin.val dr)
  have t4h := Is1.of (a := DD) (t := t4) ((t1h).ap (op0 (f_okQ h) 0 one_pos)) t4e
  --> t4h : Is1 t4 (mx DD (iQ + 0) *ᵥ mx DD (iV + 0) *ᵥ gvec Fin.val dr)
  have t5h := Is1.of (a := DD) (t := t5) ((t4h).sub ((t1h).smul (nu z : ℝ))) t5e
  --> t5h : Is1 t5 (mx DD (iQ + 0) *ᵥ mx DD (iV + 0) *ᵥ gvec Fin.val dr - nu z • mx DD (iV + 0) *ᵥ gvec Fin.val dr)
  have t6h := Is1.of (a := DD) (t := t6) ((t5h).ap (op0 (f_okG h) z hz)) t6e
  --> t6h : Is1 t6 (mx DD (iG + z) *ᵥ (mx DD (iQ + 0) *ᵥ mx DD (iV + 0) *ᵥ gvec Fin.val dr - nu z • mx DD (iV + 0) *ᵥ gvec Fin.val dr))
  have t7h := Is1.of (a := DD) (t := t7) ((t1h).ap (op0 (f_okR h) 0 one_pos)) t7e
  --> t7h : Is1 t7 (mx DD (iR + 0) *ᵥ mx DD (iV + 0) *ᵥ gvec Fin.val dr)
  have t8h := Is1.of (a := DD) (t := t8) ((t7h).smul (ww z : ℝ)) t8e
  --> t8h : Is1 t8 (ww z • mx DD (iR + 0) *ᵥ mx DD (iV + 0) *ᵥ gvec Fin.val dr)
  have t9h := Is1.of (a := DD) (t := t9) ((t8h).ap (op0 (f_okG h) z hz)) t9e
  --> t9h : Is1 t9 (mx DD (iG + z) *ᵥ ww z • mx DD (iR + 0) *ᵥ mx DD (iV + 0) *ᵥ gvec Fin.val dr)
  have t10h := Is1.of (a := DD) (t := t10) ((t9h).ap (op1 (f_okR h) 0 one_pos)) t10e
  --> t10h : Is1 t10 ((mx DD (iR + 0))ᵀ *ᵥ mx DD (iG + z) *ᵥ ww z • mx DD (iR + 0) *ᵥ mx DD (iV + 0) *ᵥ gvec Fin.val dr)
  have t11h := Is1.of (a := DD) (t := t11) ((((t3h).sub ((t2h).smul (nu z : ℝ))).add (t6h)).add ((t10h).smul (ww z : ℝ))) t11e
  --> t11h : Is1 t11 ((mx DD (iQ + 0))ᵀ *ᵥ mx DD (iG + z) *ᵥ mx DD (iV + 0) *ᵥ gvec Fin.val dr - nu z • mx DD (iG + z) *ᵥ mx DD (iV + 0) *ᵥ gvec Fin.val dr + mx DD (iG + z) *ᵥ (mx DD (iQ + 0) *ᵥ mx DD (iV + 0) *ᵥ gvec Fin.val dr - nu z • mx DD (iV + 0) *ᵥ gvec Fin.val dr) + ww z • (mx DD (iR + 0))ᵀ *ᵥ mx DD (iG + z) *ᵥ ww z • mx DD (iR + 0) *ᵥ mx DD (iV + 0) *ᵥ gvec Fin.val dr)
  have t12h := Is1.of (a := DD) (t := t12) ((t11h).ap (op1 (f_okV h) 0 one_pos)) t12e
  --> t12h : Is1 t12 ((mx DD (iV + 0))ᵀ *ᵥ ((mx DD (iQ + 0))ᵀ *ᵥ mx DD (iG + z) *ᵥ mx DD (iV + 0) *ᵥ gvec Fin.val dr - nu z • mx DD (iG + z) *ᵥ mx DD (iV + 0) *ᵥ gvec Fin.val dr + mx DD (iG + z) *ᵥ (mx DD (iQ + 0) *ᵥ mx DD (iV + 0) *ᵥ gvec Fin.val dr - nu z • mx DD (iV + 0) *ᵥ gvec Fin.val dr) + ww z • (mx DD (iR + 0))ᵀ *ᵥ mx DD (iG + z) *ᵥ ww z • mx DD (iR + 0) *ᵥ mx DD (iV + 0) *ᵥ gvec Fin.val dr))
  exact (t12h).nrm (by vecs)
lemma p_Hc (z : ℕ) (hz : z < XT) : ‖(sw (mx DD (iV+0)) (mx DD (iV+0)) (mat DD (Hc z)))‖ ≤ pb 8 z := probe Fin.val_injective (f := (prHc · z)) ((f_prHc h).mono fun _ e => e z hz) fun dr => by
  --> ⊢ prHc dr z ≤ ps 8 * pb 8 z → √(nsq ((sw (mx DD (iV + 0)) (mx DD (iV + 0))) (mat DD (Hc z)) *ᵥ gvec Fin.val dr)) ≤ ps 8 * pb 8 z
  unlet
  --> t0 : ℕ → ℝ;  t0e : t0 = fun i => Numerics.gs (part dr i);  t1 : ℕ → ℝ
  --> t1e : t1 = fun i => ∑ k ∈ range (wn 0 (iV + 0) i), Ms (iV + 0) i ((wl 0 (iV + 0) i + k) % WD) * t0 (wl 0 (iV + 0) i + k)
  --> t2 : ℕ → ℝ;  t2e : t2 = fun i => ∑ k ∈ range DD, Hc z i k * t1 k;  t3 : ℕ → ℝ
  --> t3e : t3 = fun i => ∑ k ∈ range (wn 1 (iV + 0) i), Ms (iV + 0) (wl 1 (iV + 0) i + k) (i % WD) * t2 (wl 1 (iV + 0) i + k)
  --> ⊢ √(∑ i ∈ range DD, t3 i ^ 2) ≤ ps 8 * pb 8 z → …
  have t0h := Is1.of (a := DD) (t := t0) (is_gv dr) t0e
  --> t0h : Is1 t0 (gvec Fin.val dr)
  have t1h := Is1.of (a := DD) (t := t1) ((t0h).ap (op0 (f_okV h) 0 one_pos)) t1e
  --> t1h : Is1 t1 (mx DD (iV + 0) *ᵥ gvec Fin.val dr)
  have t2h := Is1.of (a := DD) (t := t2) ((t1h).ap (op_mat (Hc z))) t2e
  --> t2h : Is1 t2 (mat DD (Hc z) *ᵥ mx DD (iV + 0) *ᵥ gvec Fin.val dr)
  have t3h := Is1.of (a := DD) (t := t3) ((t2h).ap (op1 (f_okV h) 0 one_pos)) t3e
  --> t3h : Is1 t3 ((mx DD (iV + 0))ᵀ *ᵥ mat DD (Hc z) *ᵥ mx DD (iV + 0) *ᵥ gvec Fin.val dr)
  exact (t3h).nrm (by vecs)
lemma p_M (z : ℕ) (hz : z < 1) : ‖(sw ((1 : Sq XM) ⊗ₖ (mx DD (iV+0))) (mx DD (iV+0)) (Lv (chan (damp (s0) (nu 0 : ℝ)) (fv XM (Vc vkm)) (mx XM (iC+0)) (mx XM (iC+0))) (damp (s0) (nu 0 : ℝ)) (stk XM iM)))‖ ≤ pb 9 z := probe Fin.val_injective (f := (prM · z)) ((f_prM h).mono fun _ e => e z hz) fun dr => by
  --> ⊢ prM dr z ≤ ps 9 * pb 9 z → √(nsq ((sw (kroneckerMap (fun x1 x2 => x1 * x2) 1 (mx DD (iV + 0))) (mx DD (iV + 0))) ((Lv (chan (damp s0 (nu 0)) (fv XM (Vc vkm)) (mx XM (iC + 0)) (mx XM (iC + 0))) (damp s0 (nu 0))) (stk XM iM)) *ᵥ gvec Fin.val dr)) ≤ ps 9 * pb 9 z
  unlet
  --> t0 : ℕ → ℝ;  t0e : t0 = fun i => Numerics.gs (part dr i);  t1 : ℕ → ℝ
  --> t1e : t1 = fun i => ∑ k ∈ range (wn 0 (iV + 0) i), Ms (iV + 0) i ((wl 0 (iV + 0) i + k) % WD) * t0 (wl 0 (iV + 0) i + k)
  --> t2 : ℕ → ℕ → ℝ
  --> t2e : t2 = fun c i => ∑ k ∈ range (wn 0 (iM + c) i), Ms (iM + c) i ((wl 0 (iM + c) i + k) % WD) * t1 (wl 0 (iM + c) i + k)
  --> t3 : ℕ → ℕ → ℝ
  --> t3e : t3 = fun c i => ∑ k ∈ range (wn 1 (iQ + 0) i), Ms (iQ + 0) (wl 1 (iQ + 0) i + k) (i % WD) * t2 c (wl 1 (iQ + 0) i + k)
  --> t4 : ℕ → ℕ → ℝ
  --> t4e : t4 = fun c i => ∑ k ∈ range (wn 1 (iR + 0) i), Ms (iR + 0) (wl 1 (iR + 0) i + k) (i % WD) * t2 c (wl 1 (iR + 0) i + k)
  --> t5 : ℕ → ℕ → ℝ
  --> t5e : t5 = fun c i => ∑ k ∈ range (wn 1 (iC + 0) c), Ms (iC + 0) (wl 1 (iC + 0) c + k) (c % WD) * t4 (wl 1 (iC + 0) c + k) i
  --> t6 : ℕ → ℝ
  --> t6e : t6 = fun i => ∑ k ∈ range (wn 0 (iQ + 0) i), Ms (iQ + 0) i ((wl 0 (iQ + 0) i + k) % WD) * t1 (wl 0 (iQ + 0) i + k)
  --> t7 : ℕ → ℝ;  t7e : t7 = fun i => t6 i - nu 0 * t1 i;  t8 : ℕ → ℕ → ℝ
  --> t8e : t8 = fun c i => ∑ k ∈ range (wn 0 (iM + c) i), Ms (iM + c) i ((wl 0 (iM + c) i + k) % WD) * t7 (wl 0 (iM + c) i + k)
  --> t9 : ℕ → ℝ
  --> t9e : t9 = fun i => ∑ k ∈ range (wn 0 (iR + 0) i), Ms (iR + 0) i ((wl 0 (iR + 0) i + k) % WD) * t1 (wl 0 (iR + 0) i + k)
  --> t10 : ℕ → ℕ → ℝ
  --> t10e : t10 = fun c i => ∑ k ∈ range (wn 0 (iM + c) i), Ms (iM + c) i ((wl 0 (iM + c) i + k) % WD) * t9 (wl 0 (iM + c) i + k)
  --> t11 : ℕ → ℕ → ℝ
  --> t11e : t11 = fun c i => ∑ k ∈ range (wn 1 (iR + 0) i), Ms (iR + 0) (wl 1 (iR + 0) i + k) (i % WD) * t10 c (wl 1 (iR + 0) i + k)
  --> t12 : ℕ → ℕ → ℝ
  --> t12e : t12 = fun c i => ∑ k ∈ range (wn 1 (iC + 0) c), Ms (iC + 0) (wl 1 (iC + 0) c + k) (c % WD) * t10 (wl 1 (iC + 0) c + k) i
  --> t13 : ℕ → ℕ → ℝ
  --> t13e : t13 = fun c i => t3 c i - nu 0 * t2 c i - Vc vkm c * t2 c i + t5 c i + t8 c i + (t11 c i + t12 c i)
  --> t14 : ℕ → ℕ → ℝ
  --> t14e : t14 = fun c i => ∑ k ∈ range (wn 1 (iV + 0) i), Ms (iV + 0) (wl 1 (iV + 0) i + k) (i % WD) * t13 c (wl 1 (iV + 0) i + k)
  --> ⊢ √(∑ c ∈ range XM, ∑ i ∈ range DD, t14 c i ^ 2) ≤ ps 9 * pb 9 z → …
  have t0h := Is1.of (a := DD) (t := t0) (is_gv dr) t0e
  --> t0h : Is1 t0 (gvec Fin.val dr)
  have t1h := Is1.of (a := DD) (t := t1) ((t0h).ap (op0 (f_okV h) 0 one_pos)) t1e
  --> t1h : Is1 t1 (mx DD (iV + 0) *ᵥ gvec Fin.val dr)
  have t2h := Is2.of (a := XM) (b := DD) (t := t2) ((t1h).stk (f_okM h)) t2e
  --> t2h : Is2 t2 (stk XM iM *ᵥ mx DD (iV + 0) *ᵥ gvec Fin.val dr)
  have t3h := Is2.of (a := XM) (b := DD) (t := t3) ((t2h).ap (op1 (f_okQ h) 0 one_pos)) t3e
  --> t3h : Is2 t3 (kr (mx DD (iQ + 0))ᵀ (stk XM iM *ᵥ mx DD (iV + 0) *ᵥ gvec Fin.val dr))
  have t4h := Is2.of (a := XM) (b := DD) (t := t4) ((t2h).ap (op1 (f_okR h) 0 one_pos)) t4e
  --> t4h : Is2 t4 (kr (mx DD (iR + 0))ᵀ (stk XM iM *ᵥ mx DD (iV + 0) *ᵥ gvec Fin.val dr))
  have t5h := Is2.of (a := XM) (b := DD) (t := t5) ((t4h).km (op1 (f_okC h) 0 one_pos)) t5e
  --> t5h : Is2 t5 (km (mx XM (iC + 0))ᵀ (kr (mx DD (iR + 0))ᵀ (stk XM iM *ᵥ mx DD (iV + 0) *ᵥ gvec Fin.val dr)))
  have t6h := Is1.of (a := DD) (t := t6) ((t1h).ap (op0 (f_okQ h) 0 one_pos)) t6e
  --> t6h : Is1 t6 (mx DD (iQ + 0) *ᵥ mx DD (iV + 0) *ᵥ gvec Fin.val dr)
  have t7h := Is1.of (a := DD) (t := t7) ((t6h).sub ((t1h).smul (nu 0 : ℝ))) t7e
  --> t7h : Is1 t7 (mx DD (iQ + 0) *ᵥ mx DD (iV + 0) *ᵥ gvec Fin.val dr - nu 0 • mx DD (iV + 0) *ᵥ gvec Fin.val dr)
  have t8h := Is2.of (a := XM) (b := DD) (t := t8) ((t7h).stk (f_okM h)) t8e
  --> t8h : Is2 t8 (stk XM iM *ᵥ (mx DD (iQ + 0) *ᵥ mx DD (iV + 0) *ᵥ gvec Fin.val dr - nu 0 • mx DD (iV + 0) *ᵥ gvec Fin.val dr))
  have t9h := Is1.of (a := DD) (t := t9) ((t1h).ap (op0 (f_okR h) 0 one_pos)) t9e
  --> t9h : Is1 t9 (mx DD (iR + 0) *ᵥ mx DD (iV + 0) *ᵥ gvec Fin.val dr)
  have t10h := Is2.of (a := XM) (b := DD) (t := t10) ((t9h).stk (f_okM h)) t10e
  --> t10h : Is2 t10 (stk XM iM *ᵥ mx DD (iR + 0) *ᵥ mx DD (iV + 0) *ᵥ gvec Fin.val dr)
  have t11h := Is2.of (a := XM) (b := DD) (t := t11) ((t10h).ap (op1 (f_okR h) 0 one_pos)) t11e
  --> t11h : Is2 t11 (kr (mx DD (iR + 0))ᵀ (stk XM iM *ᵥ mx DD (iR + 0) *ᵥ mx DD (iV + 0) *ᵥ gvec Fin.val dr))
  have t12h := Is2.of (a := XM) (b := DD) (t := t12) ((t10h).km (op1 (f_okC h) 0 one_pos)) t12e
  --> t12h : Is2 t12 (km (mx XM (iC + 0))ᵀ (stk XM iM *ᵥ mx DD (iR + 0) *ᵥ mx DD (iV + 0) *ᵥ gvec Fin.val dr))
  have t13h := Is2.of (a := XM) (b := DD) (t := t13) ((((((t3h).sub ((t2h).smul (nu 0 : ℝ))).sub ((t2h).dia (Vc vkm))).add (t5h)).add (t8h)).add ((t11h).add (t12h))) t13e
  have t14h := Is2.of (a := XM) (b := DD) (t := t14) ((t13h).ap (op1 (f_okV h) 0 one_pos)) t14e
  exact (t14h).nrm (by vecs)
lemma p_H (z : ℕ) (hz : z < 1) : ‖(sw ((1 : Sq MH) ⊗ₖ (mx DD (iV+0))) (mx DD (iV+0)) ((Lv (bank (damp (s0) (nu 0 : ℝ)) (fv MH (Vc vm3))) (damp (s0) (nu 0 : ℝ)) (stk MH iH)) + ((emb Bt (fun _ : Fin MH => (1 : ℝ))) * (((mx DD (iG+0)) * (Dd s0))ᵀ))))‖ ≤ pb 10 z := probe Fin.val_injective (f := (prH · z)) ((f_prH h).mono fun _ e => e z hz) fun dr => by
  --> ⊢ prH dr z ≤ ps 10 * pb 10 z → √(nsq ((sw (kroneckerMap (fun x1 x2 => x1 * x2) 1 (mx DD (iV + 0))) (mx DD (iV + 0))) ((Lv (bank (damp s0 (nu 0)) (fv MH (Vc vm3))) (damp s0 (nu 0))) (stk MH iH) + (emb Bt fun x => 1) * (mx DD (iG + 0) * Dd s0)ᵀ) *ᵥ gvec Fin.val dr)) ≤ ps 10 * pb 10 z
  unlet
  --> t0 : ℕ → ℝ;  t0e : t0 = fun i => Numerics.gs (part dr i);  t1 : ℕ → ℝ
  --> t1e : t1 = fun i => ∑ k ∈ range (wn 0 (iV + 0) i), Ms (iV + 0) i ((wl 0 (iV + 0) i + k) % WD) * t0 (wl 0 (iV + 0) i + k)
  --> t2 : ℕ → ℕ → ℝ
  --> t2e : t2 = fun c i => ∑ k ∈ range (wn 0 (iH + c) i), Ms (iH + c) i ((wl 0 (iH + c) i + k) % WD) * t1 (wl 0 (iH + c) i + k)
  --> t3 : ℕ → ℕ → ℝ
  --> t3e : t3 = fun c i => ∑ k ∈ range (wn 1 (iQ + 0) i), Ms (iQ + 0) (wl 1 (iQ + 0) i + k) (i % WD) * t2 c (wl 1 (iQ + 0) i + k)
  --> t4 : ℕ → ℝ
  --> t4e : t4 = fun i => ∑ k ∈ range (wn 0 (iQ + 0) i), Ms (iQ + 0) i ((wl 0 (iQ + 0) i + k) % WD) * t1 (wl 0 (iQ + 0) i + k)
  --> t5 : ℕ → ℝ;  t5e : t5 = fun i => t4 i - nu 0 * t1 i;  t6 : ℕ → ℕ → ℝ
  --> t6e : t6 = fun c i => ∑ k ∈ range (wn 0 (iH + c) i), Ms (iH + c) i ((wl 0 (iH + c) i + k) % WD) * t5 (wl 0 (iH + c) i + k)
  --> t7 : ℕ → ℝ
  --> t7e : t7 = fun i => ∑ k ∈ range (wn 0 (iR + 0) i), Ms (iR + 0) i ((wl 0 (iR + 0) i + k) % WD) * t1 (wl 0 (iR + 0) i + k)
  --> t8 : ℕ → ℕ → ℝ
  --> t8e : t8 = fun c i => ∑ k ∈ range (wn 0 (iH + c) i), Ms (iH + c) i ((wl 0 (iH + c) i + k) % WD) * t7 (wl 0 (iH + c) i + k)
  --> t9 : ℕ → ℕ → ℝ
  --> t9e : t9 = fun c i => ∑ k ∈ range (wn 1 (iR + 0) i), Ms (iR + 0) (wl 1 (iR + 0) i + k) (i % WD) * t8 c (wl 1 (iR + 0) i + k)
  --> t10 : ℕ → ℝ
  --> t10e : t10 = fun i => ∑ k ∈ range (wn 1 (iG + 0) i), Ms (iG + 0) (wl 1 (iG + 0) i + k) (i % WD) * t1 (wl 1 (iG + 0) i + k)
  --> t11 : ℕ → ℝ
  --> t11e : t11 = fun i => ∑ k ∈ range (wn 1 (iR + 0) i), Ms (iR + 0) (wl 1 (iR + 0) i + k) (i % WD) * t10 (wl 1 (iR + 0) i + k)
  --> t12 : ℕ → ℝ
  --> t12e : t12 = fun i => ∑ k ∈ range (wn 1 (iQ + 0) i), Ms (iQ + 0) (wl 1 (iQ + 0) i + k) (i % WD) * t10 (wl 1 (iQ + 0) i + k)
  --> t13 : ℕ → ℝ
  --> t13e : t13 = fun i => ∑ k ∈ range (wn 1 (iR + 0) i), Ms (iR + 0) (wl 1 (iR + 0) i + k) (i % WD) * t12 (wl 1 (iR + 0) i + k)
  --> t14 : ℕ → ℝ
  --> t14e : t14 = fun i => ∑ k ∈ range (wn 1 (iQ + 0) i), Ms (iQ + 0) (wl 1 (iQ + 0) i + k) (i % WD) * t11 (wl 1 (iQ + 0) i + k)
  --> t15 : ℕ → ℝ;  t15e : t15 = fun i => t11 i + t13 i - t14 i;  t16 : ℕ → ℕ → ℝ
  --> t16e : t16 = fun c i => t3 c i - nu 0 * t2 c i - Vc vm3 c * t2 c i + t6 c i + t9 c i + 1 * t15 i
  --> t17 : ℕ → ℕ → ℝ
  --> t17e : t17 = fun c i => ∑ k ∈ range (wn 1 (iV + 0) i), Ms (iV + 0) (wl 1 (iV + 0) i + k) (i % WD) * t16 c (wl 1 (iV + 0) i + k)
  --> ⊢ √(∑ c ∈ range MH, ∑ i ∈ range DD, t17 c i ^ 2) ≤ ps 10 * pb 10 z → …
  have t0h := Is1.of (a := DD) (t := t0) (is_gv dr) t0e
  --> t0h : Is1 t0 (gvec Fin.val dr)
  have t1h := Is1.of (a := DD) (t := t1) ((t0h).ap (op0 (f_okV h) 0 one_pos)) t1e
  --> t1h : Is1 t1 (mx DD (iV + 0) *ᵥ gvec Fin.val dr)
  have t2h := Is2.of (a := MH) (b := DD) (t := t2) ((t1h).stk (f_okH h)) t2e
  --> t2h : Is2 t2 (stk MH iH *ᵥ mx DD (iV + 0) *ᵥ gvec Fin.val dr)
  have t3h := Is2.of (a := MH) (b := DD) (t := t3) ((t2h).ap (op1 (f_okQ h) 0 one_pos)) t3e
  --> t3h : Is2 t3 (kr (mx DD (iQ + 0))ᵀ (stk MH iH *ᵥ mx DD (iV + 0) *ᵥ gvec Fin.val dr))
  have t4h := Is1.of (a := DD) (t := t4) ((t1h).ap (op0 (f_okQ h) 0 one_pos)) t4e
  --> t4h : Is1 t4 (mx DD (iQ + 0) *ᵥ mx DD (iV + 0) *ᵥ gvec Fin.val dr)
  have t5h := Is1.of (a := DD) (t := t5) ((t4h).sub ((t1h).smul (nu 0 : ℝ))) t5e
  --> t5h : Is1 t5 (mx DD (iQ + 0) *ᵥ mx DD (iV + 0) *ᵥ gvec Fin.val dr - nu 0 • mx DD (iV + 0) *ᵥ gvec Fin.val dr)
  have t6h := Is2.of (a := MH) (b := DD) (t := t6) ((t5h).stk (f_okH h)) t6e
  --> t6h : Is2 t6 (stk MH iH *ᵥ (mx DD (iQ + 0) *ᵥ mx DD (iV + 0) *ᵥ gvec Fin.val dr - nu 0 • mx DD (iV + 0) *ᵥ gvec Fin.val dr))
  have t7h := Is1.of (a := DD) (t := t7) ((t1h).ap (op0 (f_okR h) 0 one_pos)) t7e
  --> t7h : Is1 t7 (mx DD (iR + 0) *ᵥ mx DD (iV + 0) *ᵥ gvec Fin.val dr)
  have t8h := Is2.of (a := MH) (b := DD) (t := t8) ((t7h).stk (f_okH h)) t8e
  --> t8h : Is2 t8 (stk MH iH *ᵥ mx DD (iR + 0) *ᵥ mx DD (iV + 0) *ᵥ gvec Fin.val dr)
  have t9h := Is2.of (a := MH) (b := DD) (t := t9) ((t8h).ap (op1 (f_okR h) 0 one_pos)) t9e
  --> t9h : Is2 t9 (kr (mx DD (iR + 0))ᵀ (stk MH iH *ᵥ mx DD (iR + 0) *ᵥ mx DD (iV + 0) *ᵥ gvec Fin.val dr))
  have t10h := Is1.of (a := DD) (t := t10) ((t1h).ap (op1 (f_okG h) 0 two_pos)) t10e
  --> t10h : Is1 t10 ((mx DD (iG + 0))ᵀ *ᵥ mx DD (iV + 0) *ᵥ gvec Fin.val dr)
  have t11h := Is1.of (a := DD) (t := t11) ((t10h).ap (op1 (f_okR h) 0 one_pos)) t11e
  --> t11h : Is1 t11 ((mx DD (iR + 0))ᵀ *ᵥ (mx DD (iG + 0))ᵀ *ᵥ mx DD (iV + 0) *ᵥ gvec Fin.val dr)
  have t12h := Is1.of (a := DD) (t := t12) ((t10h).ap (op1 (f_okQ h) 0 one_pos)) t12e
  --> t12h : Is1 t12 ((mx DD (iQ + 0))ᵀ *ᵥ (mx DD (iG + 0))ᵀ *ᵥ mx DD (iV + 0) *ᵥ gvec Fin.val dr)
  have t13h := Is1.of (a := DD) (t := t13) ((t12h).ap (op1 (f_okR h) 0 one_pos)) t13e
  --> t13h : Is1 t13 ((mx DD (iR + 0))ᵀ *ᵥ (mx DD (iQ + 0))ᵀ *ᵥ (mx DD (iG + 0))ᵀ *ᵥ mx DD (iV + 0) *ᵥ gvec Fin.val dr)
  have t14h := Is1.of (a := DD) (t := t14) ((t11h).ap (op1 (f_okQ h) 0 one_pos)) t14e
  --> t14h : Is1 t14 ((mx DD (iQ + 0))ᵀ *ᵥ (mx DD (iR + 0))ᵀ *ᵥ (mx DD (iG + 0))ᵀ *ᵥ mx DD (iV + 0) *ᵥ gvec Fin.val dr)
  have t15h := Is1.of (a := DD) (t := t15) (((t11h).add (t13h)).sub (t14h)) t15e
  --> t15h : Is1 t15 ((mx DD (iR + 0))ᵀ *ᵥ (mx DD (iG + 0))ᵀ *ᵥ mx DD (iV + 0) *ᵥ gvec Fin.val dr + (mx DD (iR + 0))ᵀ *ᵥ (mx DD (iQ + 0))ᵀ *ᵥ (mx DD (iG + 0))ᵀ *ᵥ mx DD (iV + 0) *ᵥ gvec Fin.val dr - (mx DD (iQ + 0))ᵀ *ᵥ (mx DD (iR + 0))ᵀ *ᵥ (mx DD (iG + 0))ᵀ *ᵥ mx DD (iV + 0) *ᵥ gvec Fin.val dr)
  have t16h := Is2.of (a := MH) (b := DD) (t := t16) ((((((t3h).sub ((t2h).smul (nu 0 : ℝ))).sub ((t2h).dia (Vc vm3))).add (t6h)).add (t9h)).add ((t15h).emb (is_one MH))) t16e
  have t17h := Is2.of (a := MH) (b := DD) (t := t17) ((t16h).ap (op1 (f_okV h) 0 one_pos)) t17e
  exact (t17h).nrm (by vecs)
lemma p_HX (z : ℕ) (hz : z < 1) : ‖(sw ((1 : Sq MH) ⊗ₖ (mx DD (iV+0))) (mx DD (iV+0)) (stk MH iH))‖ ≤ pb 11 z := probe Fin.val_injective (f := (prHX · z)) ((f_prHX h).mono fun _ e => e z hz) fun dr => by
  --> ⊢ prHX dr z ≤ ps 11 * pb 11 z → √(nsq ((sw (kroneckerMap (fun x1 x2 => x1 * x2) 1 (mx DD (iV + 0))) (mx DD (iV + 0))) (stk MH iH) *ᵥ gvec Fin.val dr)) ≤ ps 11 * pb 11 z
  unlet
  --> t0 : ℕ → ℝ;  t0e : t0 = fun i => Numerics.gs (part dr i);  t1 : ℕ → ℝ
  --> t1e : t1 = fun i => ∑ k ∈ range (wn 0 (iV + 0) i), Ms (iV + 0) i ((wl 0 (iV + 0) i + k) % WD) * t0 (wl 0 (iV + 0) i + k)
  --> t2 : ℕ → ℕ → ℝ
  --> t2e : t2 = fun c i => ∑ k ∈ range (wn 0 (iH + c) i), Ms (iH + c) i ((wl 0 (iH + c) i + k) % WD) * t1 (wl 0 (iH + c) i + k)
  --> t3 : ℕ → ℕ → ℝ
  --> t3e : t3 = fun c i => ∑ k ∈ range (wn 1 (iV + 0) i), Ms (iV + 0) (wl 1 (iV + 0) i + k) (i % WD) * t2 c (wl 1 (iV + 0) i + k)
  --> ⊢ √(∑ c ∈ range MH, ∑ i ∈ range DD, t3 c i ^ 2) ≤ ps 11 * pb 11 z → …
  have t0h := Is1.of (a := DD) (t := t0) (is_gv dr) t0e
  --> t0h : Is1 t0 (gvec Fin.val dr)
  have t1h := Is1.of (a := DD) (t := t1) ((t0h).ap (op0 (f_okV h) 0 one_pos)) t1e
  --> t1h : Is1 t1 (mx DD (iV + 0) *ᵥ gvec Fin.val dr)
  have t2h := Is2.of (a := MH) (b := DD) (t := t2) ((t1h).stk (f_okH h)) t2e
  --> t2h : Is2 t2 (stk MH iH *ᵥ mx DD (iV + 0) *ᵥ gvec Fin.val dr)
  have t3h := Is2.of (a := MH) (b := DD) (t := t3) ((t2h).ap (op1 (f_okV h) 0 one_pos)) t3e
  --> t3h : Is2 t3 (kr (mx DD (iV + 0))ᵀ (stk MH iH *ᵥ mx DD (iV + 0) *ᵥ gvec Fin.val dr))
  exact (t3h).nrm (by vecs)
lemma p_K (z : ℕ) (hz : z < 1) : ‖((((diagonal (fv X0 (Vc (vs+2)))) ⊗ₖ (mx DD (iW+0))) * (mK)) * (mx DD (iV+0)))‖ ≤ pb 12 z := probe Fin.val_injective (f := (prK · z)) ((f_prK h).mono fun _ e => e z hz) fun dr => by
  --> ⊢ prK dr z ≤ ps 12 * pb 12 z → √(nsq ((kroneckerMap (fun x1 x2 => x1 * x2) (diagonal (fv X0 (Vc (vs + 2)))) (mx DD (iW + 0)) * mK * mx DD (iV + 0)) *ᵥ gvec Fin.val dr)) ≤ ps 12 * pb 12 z
  unlet
  --> t0 : ℕ → ℝ;  t0e : t0 = fun i => Numerics.gs (part dr i);  t1 : ℕ → ℝ
  --> t1e : t1 = fun i => ∑ k ∈ range (wn 0 (iV + 0) i), Ms (iV + 0) i ((wl 0 (iV + 0) i + k) % WD) * t0 (wl 0 (iV + 0) i + k)
  --> t2 : ℕ → ℝ
  --> t2e : t2 = fun i => ∑ k ∈ range (wn 0 (iR + 0) i), Ms (iR + 0) i ((wl 0 (iR + 0) i + k) % WD) * t1 (wl 0 (iR + 0) i + k)
  --> t3 : ℕ → ℝ
  --> t3e : t3 = fun i => ∑ k ∈ range (wn 0 (iV1 + 0) i), Ms (iV1 + 0) i ((wl 0 (iV1 + 0) i + k) % WD) * t1 (wl 0 (iV1 + 0) i + k)
  --> t4 : ℕ → ℕ → ℝ
  --> t4e : t4 = fun c i => ∑ k ∈ range (wn 0 (iY + c) i), Ms (iY + c) i ((wl 0 (iY + c) i + k) % WD) * t3 (wl 0 (iY + c) i + k)
  --> t5 : ℕ → ℕ → ℝ
  --> t5e : t5 = fun c i => ∑ k ∈ range (wn 0 (iQ + 0) i), Ms (iQ + 0) i ((wl 0 (iQ + 0) i + k) % WD) * t4 c (wl 0 (iQ + 0) i + k)
  --> t6 : ℕ → ℕ → ℝ
  --> t6e : t6 = fun c i => ∑ k ∈ range (wn 0 (iR + 0) i), Ms (iR + 0) i ((wl 0 (iR + 0) i + k) % WD) * t4 c (wl 0 (iR + 0) i + k)
  --> t7 : ℕ → ℕ → ℝ
  --> t7e : t7 = fun c i => ∑ k ∈ range (wn 0 (iB + 1) c), Ms (iB + 1) c ((wl 0 (iB + 1) c + k) % WD) * t6 (wl 0 (iB + 1) c + k) i
  --> t8 : ℕ → ℝ
  --> t8e : t8 = fun i => ∑ k ∈ range (wn 0 (iQ + 0) i), Ms (iQ + 0) i ((wl 0 (iQ + 0) i + k) % WD) * t1 (wl 0 (iQ + 0) i + k)
  --> t9 : ℕ → ℝ
  --> t9e : t9 = fun i => ∑ k ∈ range (wn 0 (iV1 + 0) i), Ms (iV1 + 0) i ((wl 0 (iV1 + 0) i + k) % WD) * t8 (wl 0 (iV1 + 0) i + k)
  --> t10 : ℕ → ℕ → ℝ
  --> t10e : t10 = fun c i => ∑ k ∈ range (wn 0 (iY + c) i), Ms (iY + c) i ((wl 0 (iY + c) i + k) % WD) * t9 (wl 0 (iY + c) i + k)
  --> t11 : ℕ → ℕ → ℝ
  --> t11e : t11 = fun c i => (vT c * t2 i - eE * if c = 0 then t1 i else 0) + (t5 c i - Vc vk c * t4 c i + t7 c i) - t10 c i
  --> t12 : ℕ → ℕ → ℝ
  --> t12e : t12 = fun c i => ∑ k ∈ range (wn 0 (iW + 0) i), Ms (iW + 0) i ((wl 0 (iW + 0) i + k) % WD) * t11 c (wl 0 (iW + 0) i + k)
  --> ⊢ √(∑ c ∈ range X0, ∑ i ∈ range DD, (Vc (vs + 2) c * t12 c i) ^ 2) ≤ ps 12 * pb 12 z → …
  have t0h := Is1.of (a := DD) (t := t0) (is_gv dr) t0e
  --> t0h : Is1 t0 (gvec Fin.val dr)
  have t1h := Is1.of (a := DD) (t := t1) ((t0h).ap (op0 (f_okV h) 0 one_pos)) t1e
  --> t1h : Is1 t1 (mx DD (iV + 0) *ᵥ gvec Fin.val dr)
  have t2h := Is1.of (a := DD) (t := t2) ((t1h).ap (op0 (f_okR h) 0 one_pos)) t2e
  --> t2h : Is1 t2 (mx DD (iR + 0) *ᵥ mx DD (iV + 0) *ᵥ gvec Fin.val dr)
  have t3h := Is1.of (a := DD) (t := t3) ((t1h).ap (op0 (f_okV1 h) 0 one_pos)) t3e
  --> t3h : Is1 t3 (mx DD (iV1 + 0) *ᵥ mx DD (iV + 0) *ᵥ gvec Fin.val dr)
  have t4h := Is2.of (a := X0) (b := DD) (t := t4) ((t3h).stk (f_okY h)) t4e
  --> t4h : Is2 t4 (stk X0 iY *ᵥ mx DD (iV1 + 0) *ᵥ mx DD (iV + 0) *ᵥ gvec Fin.val dr)
  have t5h := Is2.of (a := X0) (b := DD) (t := t5) ((t4h).ap (op0 (f_okQ h) 0 one_pos)) t5e
  --> t5h : Is2 t5 (kr (mx DD (iQ + 0)) (stk X0 iY *ᵥ mx DD (iV1 + 0) *ᵥ mx DD (iV + 0) *ᵥ gvec Fin.val dr))
  have t6h := Is2.of (a := X0) (b := DD) (t := t6) ((t4h).ap (op0 (f_okR h) 0 one_pos)) t6e
  --> t6h : Is2 t6 (kr (mx DD (iR + 0)) (stk X0 iY *ᵥ mx DD (iV1 + 0) *ᵥ mx DD (iV + 0) *ᵥ gvec Fin.val dr))
  have t7h := Is2.of (a := X0) (b := DD) (t := t7) ((t6h).km (op0 (f_okB h) 1 one_lt_two)) t7e
  --> t7h : Is2 t7 (km (mx X0 (iB + 1)) (kr (mx DD (iR + 0)) (stk X0 iY *ᵥ mx DD (iV1 + 0) *ᵥ mx DD (iV + 0) *ᵥ gvec Fin.val dr)))
  have t8h := Is1.of (a := DD) (t := t8) ((t1h).ap (op0 (f_okQ h) 0 one_pos)) t8e
  --> t8h : Is1 t8 (mx DD (iQ + 0) *ᵥ mx DD (iV + 0) *ᵥ gvec Fin.val dr)
  have t9h := Is1.of (a := DD) (t := t9) ((t8h).ap (op0 (f_okV1 h) 0 one_pos)) t9e
  --> t9h : Is1 t9 (mx DD (iV1 + 0) *ᵥ mx DD (iQ + 0) *ᵥ mx DD (iV + 0) *ᵥ gvec Fin.val dr)
  have t10h := Is2.of (a := X0) (b := DD) (t := t10) ((t9h).stk (f_okY h)) t10e
  --> t10h : Is2 t10 (stk X0 iY *ᵥ mx DD (iV1 + 0) *ᵥ mx DD (iQ + 0) *ᵥ mx DD (iV + 0) *ᵥ gvec Fin.val dr)
  have t11h := Is2.of (a := X0) (b := DD) (t := t11) (((((t2h).emb is_T).sub (((t1h).unit (z0 : Fin X0)).smul (eE : ℝ))).add (((t5h).sub ((t4h).dia (Vc vk))).add (t7h))).sub (t10h)) t11e
  have t12h := Is2.of (a := X0) (b := DD) (t := t12) ((t11h).ap (op0 (f_okW h) 0 one_pos)) t12e
  exact ((t12h).dia (Vc (vs+2))).nrm (by vecs)
lemma p_S (z : ℕ) (hz : z < 1) : ‖((((1 : Sq X0) ⊗ₖ (mx DD (iW+0))) * (mS)) * (mx DD (iV+0)))‖ ≤ pb 13 z := probe Fin.val_injective (f := (prS · z)) ((f_prS h).mono fun _ e => e z hz) fun dr => by
  --> ⊢ prS dr z ≤ ps 13 * pb 13 z → √(nsq ((kroneckerMap (fun x1 x2 => x1 * x2) 1 (mx DD (iW + 0)) * mS * mx DD (iV + 0)) *ᵥ gvec Fin.val dr)) ≤ ps 13 * pb 13 z
  unlet
  --> t0 : ℕ → ℝ;  t0e : t0 = fun i => Numerics.gs (part dr i);  t1 : ℕ → ℝ
  --> t1e : t1 = fun i => ∑ k ∈ range (wn 0 (iV + 0) i), Ms (iV + 0) i ((wl 0 (iV + 0) i + k) % WD) * t0 (wl 0 (iV + 0) i + k)
  --> t2 : ℕ → ℝ
  --> t2e : t2 = fun i => ∑ k ∈ range (wn 0 (iR + 0) i), Ms (iR + 0) i ((wl 0 (iR + 0) i + k) % WD) * t1 (wl 0 (iR + 0) i + k)
  --> t3 : ℕ → ℝ
  --> t3e : t3 = fun i => ∑ k ∈ range (wn 0 (iV1 + 0) i), Ms (iV1 + 0) i ((wl 0 (iV1 + 0) i + k) % WD) * t1 (wl 0 (iV1 + 0) i + k)
  --> t4 : ℕ → ℕ → ℝ
  --> t4e : t4 = fun c i => ∑ k ∈ range (wn 0 (iY + c) i), Ms (iY + c) i ((wl 0 (iY + c) i + k) % WD) * t3 (wl 0 (iY + c) i + k)
  --> t5 : ℕ → ℕ → ℝ
  --> t5e : t5 = fun c i => ∑ k ∈ range (wn 0 (iR + 0) i), Ms (iR + 0) i ((wl 0 (iR + 0) i + k) % WD) * t4 c (wl 0 (iR + 0) i + k)
  --> t6 : ℕ → ℕ → ℝ
  --> t6e : t6 = fun c i => ∑ k ∈ range (wn 0 (iB + 0) c), Ms (iB + 0) c ((wl 0 (iB + 0) c + k) % WD) * t4 (wl 0 (iB + 0) c + k) i
  --> t7 : ℕ → ℝ
  --> t7e : t7 = fun i => ∑ k ∈ range (wn 0 (iV1 + 0) i), Ms (iV1 + 0) i ((wl 0 (iV1 + 0) i + k) % WD) * t2 (wl 0 (iV1 + 0) i + k)
  --> t8 : ℕ → ℕ → ℝ
  --> t8e : t8 = fun c i => ∑ k ∈ range (wn 0 (iY + c) i), Ms (iY + c) i ((wl 0 (iY + c) i + k) % WD) * t7 (wl 0 (iY + c) i + k)
  --> t9 : ℕ → ℕ → ℝ
  --> t9e : t9 = fun c i => (vS c * t1 i + om0 * if c = 0 then t2 i else 0) + (t5 c i + t6 c i) - t8 c i
  --> t10 : ℕ → ℕ → ℝ
  --> t10e : t10 = fun c i => ∑ k ∈ range (wn 0 (iW + 0) i), Ms (iW + 0) i ((wl 0 (iW + 0) i + k) % WD) * t9 c (wl 0 (iW + 0) i + k)
  --> ⊢ √(∑ c ∈ range X0, ∑ i ∈ range DD, t10 c i ^ 2) ≤ ps 13 * pb 13 z → …
  have t0h := Is1.of (a := DD) (t := t0) (is_gv dr) t0e
  --> t0h : Is1 t0 (gvec Fin.val dr)
  have t1h := Is1.of (a := DD) (t := t1) ((t0h).ap (op0 (f_okV h) 0 one_pos)) t1e
  --> t1h : Is1 t1 (mx DD (iV + 0) *ᵥ gvec Fin.val dr)
  have t2h := Is1.of (a := DD) (t := t2) ((t1h).ap (op0 (f_okR h) 0 one_pos)) t2e
  --> t2h : Is1 t2 (mx DD (iR + 0) *ᵥ mx DD (iV + 0) *ᵥ gvec Fin.val dr)
  have t3h := Is1.of (a := DD) (t := t3) ((t1h).ap (op0 (f_okV1 h) 0 one_pos)) t3e
  --> t3h : Is1 t3 (mx DD (iV1 + 0) *ᵥ mx DD (iV + 0) *ᵥ gvec Fin.val dr)
  have t4h := Is2.of (a := X0) (b := DD) (t := t4) ((t3h).stk (f_okY h)) t4e
  --> t4h : Is2 t4 (stk X0 iY *ᵥ mx DD (iV1 + 0) *ᵥ mx DD (iV + 0) *ᵥ gvec Fin.val dr)
  have t5h := Is2.of (a := X0) (b := DD) (t := t5) ((t4h).ap (op0 (f_okR h) 0 one_pos)) t5e
  --> t5h : Is2 t5 (kr (mx DD (iR + 0)) (stk X0 iY *ᵥ mx DD (iV1 + 0) *ᵥ mx DD (iV + 0) *ᵥ gvec Fin.val dr))
  have t6h := Is2.of (a := X0) (b := DD) (t := t6) ((t4h).km (op0 (f_okB h) 0 two_pos)) t6e
  --> t6h : Is2 t6 (km (mx X0 (iB + 0)) (stk X0 iY *ᵥ mx DD (iV1 + 0) *ᵥ mx DD (iV + 0) *ᵥ gvec Fin.val dr))
  have t7h := Is1.of (a := DD) (t := t7) ((t2h).ap (op0 (f_okV1 h) 0 one_pos)) t7e
  --> t7h : Is1 t7 (mx DD (iV1 + 0) *ᵥ mx DD (iR + 0) *ᵥ mx DD (iV + 0) *ᵥ gvec Fin.val dr)
  have t8h := Is2.of (a := X0) (b := DD) (t := t8) ((t7h).stk (f_okY h)) t8e
  --> t8h : Is2 t8 (stk X0 iY *ᵥ mx DD (iV1 + 0) *ᵥ mx DD (iR + 0) *ᵥ mx DD (iV + 0) *ᵥ gvec Fin.val dr)
  have t9h := Is2.of (a := X0) (b := DD) (t := t9) (((((t1h).emb is_S).add (((t2h).unit (z0 : Fin X0)).smul (om0 : ℝ))).add ((t5h).add (t6h))).sub (t8h)) t9e
  --> t9h : Is2 t9 (emb (Fin DD) lS *ᵥ mx DD (iV + 0) *ᵥ gvec Fin.val dr + om0 • emb (Fin DD) (e1 z0) *ᵥ mx DD (iR + 0) *ᵥ mx DD (iV + 0) *ᵥ gvec Fin.val dr + (kr (mx DD (iR + 0)) (stk X0 iY *ᵥ mx DD (iV1 + 0) *ᵥ mx DD (iV + 0) *ᵥ gvec Fin.val dr) + km (mx X0 (iB + 0)) (stk X0 iY *ᵥ mx DD (iV1 + 0) *ᵥ mx DD (iV + 0) *ᵥ gvec Fin.val dr)) - stk X0 iY *ᵥ mx DD (iV1 + 0) *ᵥ mx DD (iR + 0) *ᵥ mx DD (iV + 0) *ᵥ gvec Fin.val dr)
  have t10h := Is2.of (a := X0) (b := DD) (t := t10) ((t9h).ap (op0 (f_okW h) 0 one_pos)) t10e
  exact (t10h).nrm (by vecs)
lemma p_Y (z : ℕ) (hz : z < 1) : ‖((((1 : Sq X0) ⊗ₖ (mx DD (iW+0))) * (mY)) * (mx DD (iV+0)))‖ ≤ pb 14 z := …  -- left out, as it's much like another proof
lemma p_K0 (z : ℕ) (hz : z < 1) : ‖((((1 : Sq X0) ⊗ₖ (mx DD (iW+0))) * ((mK) * ((1) - (mP)))) * (mx DD (iV+0)))‖ ≤ pb 15 z := …  -- left out, as it's much like another proof
lemma p_chain : Pos (net.δ • net.mat - Lv net.J net.J net.mat) := net.pos ix_inj (net_symm (g_raw h)) (by simp; sizes) (f := chain) (f_chain h) fun dr => by
  --> ⊢ chain dr ≤ ps 16 → ∃ v e, net.Ch (gvec ix dr) v e ∧ e + √(nsq v) ≤ ps 16
  unlet
  --> t0 : ℕ → ℕ → ℝ;  t0e : t0 = fun c i => rv dr 0 c i;  t1 : ℕ → ℕ → ℝ
  --> t1e : t1 = fun c i => |sg 3| * t0 c i;  t2 : ℕ → ℕ → ℝ;  t2e : t2 = fun c i => pP c i * t1 c i
  --> t3 : ℕ → ℕ → ℝ;  t3e : t3 = fun c i => t2 (X0 + c) i;  t4 : ℕ → ℕ → ℝ
  --> t4e : t4 = fun c i => ∑ k ∈ range (wn 0 (iU1 + 0) i), Ms (iU1 + 0) i ((wl 0 (iU1 + 0) i + k) % WD) * t3 c (wl 0 (iU1 + 0) i + k)
  --> t5 : ℕ → ℕ → ℝ
  --> t5e : t5 = fun c i => ((if 0 ≤ c ∧ c < 0 + X0 then t2 (0 + (c - 0)) i else 0) - if c = 0 then t2 0 i else 0) + if X0 ≤ c ∧ c < X0 + XT then t4 (c - X0) i else 0
  --> t6 : ℕ → ℕ → ℝ;  t6e : t6 = fun c i => t5 c i;  t7 : ℕ → ℝ
  --> t7e : t7 = fun i => ∑ e ∈ range XX, ∑ k ∈ range (wn 1 (iX + e) i), Ms (iX + e) (wl 1 (iX + e) i + k) (i % WD) * t6 e (wl 1 (iX + e) i + k)
  --> t8 : ℕ → ℝ
  --> t8e : t8 = fun i => ∑ k ∈ range (wn 0 (iV0 + 0) i), Ms (iV0 + 0) i ((wl 0 (iV0 + 0) i + k) % WD) * t7 (wl 0 (iV0 + 0) i + k)
  --> t9 : ℕ → ℝ;  t9e : t9 = fun i => t2 0 i;  t10 : ℕ → ℝ
  --> t10e : t10 = fun i => ∑ k ∈ range (wn 0 (iV0 + 0) i), Ms (iV0 + 0) i ((wl 0 (iV0 + 0) i + k) % WD) * t9 (wl 0 (iV0 + 0) i + k)
  --> t11 : ℕ → ℕ → ℝ
  --> t11e : t11 = fun c i => (t5 c i - if c = 0 then t8 i else 0) + if c = 0 then t10 i else 0
  --> t12 : ℕ → ℕ → ℝ
  --> t12e : t12 = fun c i => ∑ k ∈ range (wn 0 (iQ + 0) i), Ms (iQ + 0) i ((wl 0 (iQ + 0) i + k) % WD) * t11 (0 + c) (wl 0 (iQ + 0) i + k)
  --> t13 : ℕ → ℕ → ℝ;  t13e : t13 = fun c i => t11 (0 + c) i;  t14 : ℕ → ℕ → ℝ
  --> t14e : t14 = fun c i => ∑ k ∈ range (wn 0 (iR + 0) i), Ms (iR + 0) i ((wl 0 (iR + 0) i + k) % WD) * t13 c (wl 0 (iR + 0) i + k)
  --> t15 : ℕ → ℕ → ℝ
  --> t15e : t15 = fun c i => ∑ k ∈ range (wn 0 (iB + 1) c), Ms (iB + 1) c ((wl 0 (iB + 1) c + k) % WD) * t14 (wl 0 (iB + 1) c + k) i
  --> t16 : ℕ → ℝ;  t16e : t16 = fun i => t11 X0 i;  t17 : ℕ → ℝ
  --> t17e : t17 = fun i => ∑ k ∈ range (wn 0 (iR + 0) i), Ms (iR + 0) i ((wl 0 (iR + 0) i + k) % WD) * t16 (wl 0 (iR + 0) i + k)
  --> t18 : ℕ → ℝ
  --> t18e : t18 = fun i => ∑ k ∈ range (wn 0 (iV1 + 0) i), Ms (iV1 + 0) i ((wl 0 (iV1 + 0) i + k) % WD) * t16 (wl 0 (iV1 + 0) i + k)
  --> t19 : ℕ → ℕ → ℝ
  --> t19e : t19 = fun c i => ∑ k ∈ range (wn 0 (iY + c) i), Ms (iY + c) i ((wl 0 (iY + c) i + k) % WD) * t18 (wl 0 (iY + c) i + k)
  --> t20 : ℕ → ℕ → ℝ
  --> t20e : t20 = fun c i => ∑ k ∈ range (wn 0 (iQ + 0) i), Ms (iQ + 0) i ((wl 0 (iQ + 0) i + k) % WD) * t19 c (wl 0 (iQ + 0) i + k)
  --> t21 : ℕ → ℕ → ℝ
  --> t21e : t21 = fun c i => ∑ k ∈ range (wn 0 (iR + 0) i), Ms (iR + 0) i ((wl 0 (iR + 0) i + k) % WD) * t19 c (wl 0 (iR + 0) i + k)
  --> t22 : ℕ → ℕ → ℝ
  --> t22e : t22 = fun c i => ∑ k ∈ range (wn 0 (iB + 1) c), Ms (iB + 1) c ((wl 0 (iB + 1) c + k) % WD) * t21 (wl 0 (iB + 1) c + k) i
  --> t23 : ℕ → ℝ
  --> t23e : t23 = fun i => ∑ k ∈ range (wn 0 (iQ + 0) i), Ms (iQ + 0) i ((wl 0 (iQ + 0) i + k) % WD) * t11 X0 (wl 0 (iQ + 0) i + k)
  --> t24 : ℕ → ℝ
  --> t24e : t24 = fun i => ∑ k ∈ range (wn 0 (iV1 + 0) i), Ms (iV1 + 0) i ((wl 0 (iV1 + 0) i + k) % WD) * t23 (wl 0 (iV1 + 0) i + k)
  --> t25 : ℕ → ℕ → ℝ
  --> t25e : t25 = fun c i => ∑ k ∈ range (wn 0 (iY + c) i), Ms (iY + c) i ((wl 0 (iY + c) i + k) % WD) * t24 (wl 0 (iY + c) i + k)
  --> t26 : ℕ → ℝ;  t26e : t26 = fun i => if i = 0 then 0 else t11 X0 i;  t27 : ℕ → ℝ
  --> t27e : t27 = fun i => ∑ k ∈ range (wn 0 (iQ + 0) i), Ms (iQ + 0) i ((wl 0 (iQ + 0) i + k) % WD) * t26 (wl 0 (iQ + 0) i + k)
  --> t28 : ℕ → ℝ;  t28e : t28 = fun i => ∑ e ∈ range MF, 1 * t11 (X0 + 1 + e) i;  t29 : ℕ → ℝ
  --> t29e : t29 = fun i => ∑ k ∈ range (wn 0 (iR + 0) i), Ms (iR + 0) i ((wl 0 (iR + 0) i + k) % WD) * t28 (wl 0 (iR + 0) i + k)
  --> t30 : ℕ → ℝ
  --> t30e : t30 = fun i => ∑ k ∈ range (wn 0 (iV1 + 0) i), Ms (iV1 + 0) i ((wl 0 (iV1 + 0) i + k) % WD) * t28 (wl 0 (iV1 + 0) i + k)
  --> t31 : ℕ → ℕ → ℝ
  --> t31e : t31 = fun c i => ∑ k ∈ range (wn 0 (iY + c) i), Ms (iY + c) i ((wl 0 (iY + c) i + k) % WD) * t30 (wl 0 (iY + c) i + k)
  --> t32 : ℕ → ℕ → ℝ
  --> t32e : t32 = fun c i => ∑ k ∈ range (wn 0 (iR + 0) i), Ms (iR + 0) i ((wl 0 (iR + 0) i + k) % WD) * t31 c (wl 0 (iR + 0) i + k)
  --> t33 : ℕ → ℕ → ℝ
  --> t33e : t33 = fun c i => ∑ k ∈ range (wn 0 (iB + 0) c), Ms (iB + 0) c ((wl 0 (iB + 0) c + k) % WD) * t31 (wl 0 (iB + 0) c + k) i
  --> t34 : ℕ → ℝ
  --> t34e : t34 = fun i => ∑ k ∈ range (wn 0 (iV1 + 0) i), Ms (iV1 + 0) i ((wl 0 (iV1 + 0) i + k) % WD) * t29 (wl 0 (iV1 + 0) i + k)
  --> t35 : ℕ → ℕ → ℝ
  --> t35e : t35 = fun c i => ∑ k ∈ range (wn 0 (iY + c) i), Ms (iY + c) i ((wl 0 (iY + c) i + k) % WD) * t34 (wl 0 (iY + c) i + k)
  --> t36 : ℕ → ℕ → ℝ
  --> t36e : t36 = fun c i => ∑ k ∈ range (wn 0 (iQ + 0) i), Ms (iQ + 0) i ((wl 0 (iQ + 0) i + k) % WD) * t11 (X0 + 1 + c) (wl 0 (iQ + 0) i + k)
  --> t37 : ℕ → ℕ → ℝ
  --> t37e : t37 = fun c i => ∑ k ∈ range (wn 0 (iB + 0) c), Ms (iB + 0) c ((wl 0 (iB + 0) c + k) % WD) * t13 (wl 0 (iB + 0) c + k) i
  --> t38 : ℕ → ℕ → ℝ;  t38e : t38 = fun c i => t11 (X0 + 1 + c) i;  t39 : ℕ → ℕ → ℝ
  --> t39e : t39 = fun c i => ∑ k ∈ range (wn 0 (iR + 0) i), Ms (iR + 0) i ((wl 0 (iR + 0) i + k) % WD) * t38 c (wl 0 (iR + 0) i + k)
  --> t40 : ℕ → ℝ;  t40e : t40 = fun i => t11 (X0 + 1 + MF) i;  t41 : ℕ → ℝ
  --> t41e : t41 = fun i => ∑ k ∈ range (wn 0 (iR + 0) i), Ms (iR + 0) i ((wl 0 (iR + 0) i + k) % WD) * t40 (wl 0 (iR + 0) i + k)
  --> t42 : ℕ → ℝ
  --> t42e : t42 = fun i => ∑ k ∈ range (wn 0 (iV1 + 0) i), Ms (iV1 + 0) i ((wl 0 (iV1 + 0) i + k) % WD) * t40 (wl 0 (iV1 + 0) i + k)
  --> t43 : ℕ → ℕ → ℝ
  --> t43e : t43 = fun c i => ∑ k ∈ range (wn 0 (iY + c) i), Ms (iY + c) i ((wl 0 (iY + c) i + k) % WD) * t42 (wl 0 (iY + c) i + k)
  --> t44 : ℕ → ℕ → ℝ
  --> t44e : t44 = fun c i => ∑ k ∈ range (wn 0 (iR + 0) i), Ms (iR + 0) i ((wl 0 (iR + 0) i + k) % WD) * t43 c (wl 0 (iR + 0) i + k)
  --> t45 : ℕ → ℕ → ℝ
  --> t45e : t45 = fun c i => ∑ k ∈ range (wn 0 (iB + 0) c), Ms (iB + 0) c ((wl 0 (iB + 0) c + k) % WD) * t43 (wl 0 (iB + 0) c + k) i
  --> t46 : ℕ → ℝ
  --> t46e : t46 = fun i => ∑ k ∈ range (wn 0 (iV1 + 0) i), Ms (iV1 + 0) i ((wl 0 (iV1 + 0) i + k) % WD) * t41 (wl 0 (iV1 + 0) i + k)
  --> t47 : ℕ → ℕ → ℝ
  --> t47e : t47 = fun c i => ∑ k ∈ range (wn 0 (iY + c) i), Ms (iY + c) i ((wl 0 (iY + c) i + k) % WD) * t46 (wl 0 (iY + c) i + k)
  --> t48 : ℕ → ℕ → ℝ
  --> t48e : t48 = fun c i => (((if 0 ≤ c ∧ c < 0 + X0 then t11 (0 + (c - 0)) i else 0) + if c = X0 then t11 X0 i else 0) + if X0 + 1 ≤ c ∧ c < X0 + 1 + MF then t11 (X0 + 1 + (c - (X0 + 1))) i else 0) + if c = X0 + 1 + MF then t11 (X0 + 1 + MF) i else 0
  --> t49 : ℕ → ℕ → ℝ
  --> t49e : t49 = fun c i => t12 c i - Vc vk c * t11 (0 + c) i + t15 c i + ((vT c * t17 i - eE * if c = 0 then t11 X0 i else 0) + (t20 c i - Vc vk c * t19 c i + t22 c i) - t25 c i) + ((vS c * t28 i + om0 * if c = 0 then t29 i else 0) + (t32 c i + t33 c i) - t35 c i)
  --> t50 : ℕ → ℕ → ℝ;  t50e : t50 = fun c i => t36 c i - Vc vm1 c * t11 (X0 + 1 + c) i;  t51 : ℕ → ℕ → ℝ
  --> t51e : t51 = fun c i => (((if 0 ≤ c ∧ c < 0 + X0 then t49 (c - 0) i else 0) + if c = X0 then t27 i - 2 * (t11 X0 i - if i = 0 then 0 else t11 X0 i) + if i = 0 then 0 else t29 i else 0) + if X0 + 1 ≤ c ∧ c < X0 + 1 + MF then t50 (c - (X0 + 1)) i else 0) + if c = X0 + 1 + MF then -t11 (X0 + 1 + MF) i else 0
  --> t52 : ℕ → ℕ → ℝ
  --> t52e : t52 = fun c i => t14 c i + t37 c i + ((vS c * t40 i + om0 * if c = 0 then t41 i else 0) + (t44 c i + t45 c i) - t47 c i)
  --> t53 : ℕ → ℕ → ℝ
  --> t53e : t53 = fun c i => ((if 0 ≤ c ∧ c < 0 + X0 then t52 (c - 0) i else 0) + if c = X0 then if i = 0 then 0 else t41 i else 0) + if X0 + 1 ≤ c ∧ c < X0 + 1 + MF then t39 (c - (X0 + 1)) i else 0
  --> w0 : ℕ → ℕ → ℕ → ℝ
  --> w0e : w0 = fun s c i => if s = 0 then sG c i * t48 c i else if s = 1 then sG c i * t51 c i else sG c i * t53 c i
  --> Z0 : ℕ → ℕ → ℕ → ℝ;  Z0e : Z0 = fun s c i => w0 s c i + rexp (sg s) * rv dr (s + 1) c i
  --> C0 : ℕ → ℕ → ℕ → ℕ;  C0e : C0 = fun l c i => limb (Z0 (lv 0 l) c i) 0 l;  W0 : ℕ → ℕ
  --> W0e : W0 = fun k => pack (C0 (ql k) (qc k) (qi k + 1)) (C0 (ql k) (qc k) (qi k))
  --> dot0_1 dot0_2 dot0 : ℕ → ℕ → ℕ → ℕ
  --> dot0e : dot0 = fun p q n => if p + n * 72 < GN then dot0_1 p q n else if GN + 16 < p ∧ p + n * 72 < 4294967296 then dot0_2 (p - GN) q n else ∑ h ∈ range n, if 16 < (p + h * 72) % 4294967296 ∧ 16 < (q + h * 6) % 4294967296 then ∑ j ∈ range 6, wmul (GG ((p + h * 72) % 4294967296 - j) + W0 ((q + h * 6) % 4294967296 - j)) else 0
  --> Y0 : ℕ → ℕ → ℕ → ℕ → ℝ
  --> Y0e : Y0 = fun a I i l => ∑ c ∈ range XX, ∑ p ∈ range (gn a c I), gsc a c I p * ↑(dot0 (gad a c I p i) (qa l c + glo a c I * 6) (gln a c I p))
  --> y0 : ℕ → ℕ → ℕ → ℝ
  --> y0e : y0 = fun s c i => ∑ l ∈ range (min (nl 0) 20), cf 0 s l * (Y0 c (i / 12) (i % 12) l - Y0 c (i / 12) (i % 12) 0 - (Y0 c (i / 12) 12 l - Y0 c (i / 12) 12 0))
  --> t55 : ℕ → ℝ
  --> t55e : t55 = fun i => ∑ e ∈ range XX, ∑ k ∈ range (wn 1 (iX + e) i), Ms (iX + e) (wl 1 (iX + e) i + k) (i % WD) * t48 e (wl 1 (iX + e) i + k)
  --> t56 : ℕ → ℕ → ℝ
  --> t56e : t56 = fun c i => ∑ k ∈ range (wn 0 (iX + c) i), Ms (iX + c) i ((wl 0 (iX + c) i + k) % WD) * t55 (wl 0 (iX + c) i + k)
  --> t57 : ℕ → ℕ → ℝ;  t57e : t57 = fun c i => t56 c i + sG c i * y0 0 c i;  t58 : ℕ → ℝ
  --> t58e : t58 = fun i => ∑ e ∈ range XX, ∑ k ∈ range (wn 1 (iX + e) i), Ms (iX + e) (wl 1 (iX + e) i + k) (i % WD) * t51 e (wl 1 (iX + e) i + k)
  --> t59 : ℕ → ℕ → ℝ
  --> t59e : t59 = fun c i => ∑ k ∈ range (wn 0 (iX + c) i), Ms (iX + c) i ((wl 0 (iX + c) i + k) % WD) * t58 (wl 0 (iX + c) i + k)
  --> t60 : ℕ → ℕ → ℝ;  t60e : t60 = fun c i => t59 c i + sG c i * y0 1 c i;  t61 : ℕ → ℝ
  --> t61e : t61 = fun i => ∑ e ∈ range XX, ∑ k ∈ range (wn 1 (iX + e) i), Ms (iX + e) (wl 1 (iX + e) i + k) (i % WD) * t53 e (wl 1 (iX + e) i + k)
  --> t62 : ℕ → ℕ → ℝ
  --> t62e : t62 = fun c i => ∑ k ∈ range (wn 0 (iX + c) i), Ms (iX + c) i ((wl 0 (iX + c) i + k) % WD) * t61 (wl 0 (iX + c) i + k)
  --> t63 : ℕ → ℕ → ℝ;  t63e : t63 = fun c i => t62 c i + sG c i * y0 2 c i;  t64 : ℕ → ℕ → ℝ
  --> t64e : t64 = fun c i => (dl + 2 * nu 0) * t57 c i - t60 c i;  t65 : ℕ → ℕ → ℝ
  --> t65e : t65 = fun c i => ∑ k ∈ range (wn 1 (iQ + 0) i), Ms (iQ + 0) (wl 1 (iQ + 0) i + k) (i % WD) * t57 (0 + c) (wl 1 (iQ + 0) i + k)
  --> t66 : ℕ → ℕ → ℝ
  --> t66e : t66 = fun c i => ∑ k ∈ range (wn 1 (iR + 0) i), Ms (iR + 0) (wl 1 (iR + 0) i + k) (i % WD) * t57 (0 + c) (wl 1 (iR + 0) i + k)
  --> t67 : ℕ → ℕ → ℝ
  --> t67e : t67 = fun c i => ∑ k ∈ range (wn 1 (iB + 1) c), Ms (iB + 1) (wl 1 (iB + 1) c + k) (c % WD) * t66 (wl 1 (iB + 1) c + k) i
  --> t68 : ℕ → ℝ;  t68e : t68 = fun i => ∑ e ∈ range X0, vT e * t57 (0 + e) i;  t69 : ℕ → ℝ
  --> t69e : t69 = fun i => ∑ k ∈ range (wn 1 (iR + 0) i), Ms (iR + 0) (wl 1 (iR + 0) i + k) (i % WD) * t68 (wl 1 (iR + 0) i + k)
  --> t70 : ℕ → ℕ → ℝ;  t70e : t70 = fun c i => t65 c i - Vc vk c * t57 (0 + c) i + t67 c i;  t71 : ℕ → ℝ
  --> t71e : t71 = fun i => ∑ e ∈ range X0, ∑ k ∈ range (wn 1 (iY + e) i), Ms (iY + e) (wl 1 (iY + e) i + k) (i % WD) * t70 e (wl 1 (iY + e) i + k)
  --> t72 : ℕ → ℝ
  --> t72e : t72 = fun i => ∑ k ∈ range (wn 1 (iV1 + 0) i), Ms (iV1 + 0) (wl 1 (iV1 + 0) i + k) (i % WD) * t71 (wl 1 (iV1 + 0) i + k)
  --> t73 : ℕ → ℝ
  --> t73e : t73 = fun i => ∑ e ∈ range X0, ∑ k ∈ range (wn 1 (iY + e) i), Ms (iY + e) (wl 1 (iY + e) i + k) (i % WD) * t57 (0 + e) (wl 1 (iY + e) i + k)
  --> t74 : ℕ → ℝ
  --> t74e : t74 = fun i => ∑ k ∈ range (wn 1 (iV1 + 0) i), Ms (iV1 + 0) (wl 1 (iV1 + 0) i + k) (i % WD) * t73 (wl 1 (iV1 + 0) i + k)
  --> t75 : ℕ → ℝ
  --> t75e : t75 = fun i => ∑ k ∈ range (wn 1 (iQ + 0) i), Ms (iQ + 0) (wl 1 (iQ + 0) i + k) (i % WD) * t74 (wl 1 (iQ + 0) i + k)
  --> t76 : ℕ → ℝ
  --> t76e : t76 = fun i => ∑ k ∈ range (wn 1 (iQ + 0) i), Ms (iQ + 0) (wl 1 (iQ + 0) i + k) (i % WD) * t57 X0 (wl 1 (iQ + 0) i + k)
  --> t77 : ℕ → ℝ;  t77e : t77 = fun i => ∑ e ∈ range X0, vS e * t57 (0 + e) i;  t78 : ℕ → ℝ
  --> t78e : t78 = fun i => ∑ k ∈ range (wn 1 (iR + 0) i), Ms (iR + 0) (wl 1 (iR + 0) i + k) (i % WD) * t57 (0 + 0) (wl 1 (iR + 0) i + k)
  --> t79 : ℕ → ℕ → ℝ
  --> t79e : t79 = fun c i => ∑ k ∈ range (wn 1 (iB + 0) c), Ms (iB + 0) (wl 1 (iB + 0) c + k) (c % WD) * t57 (0 + (wl 1 (iB + 0) c + k)) i
  --> t80 : ℕ → ℕ → ℝ;  t80e : t80 = fun c i => t66 c i + t79 c i;  t81 : ℕ → ℝ
  --> t81e : t81 = fun i => ∑ e ∈ range X0, ∑ k ∈ range (wn 1 (iY + e) i), Ms (iY + e) (wl 1 (iY + e) i + k) (i % WD) * t80 e (wl 1 (iY + e) i + k)
  --> t82 : ℕ → ℝ
  --> t82e : t82 = fun i => ∑ k ∈ range (wn 1 (iV1 + 0) i), Ms (iV1 + 0) (wl 1 (iV1 + 0) i + k) (i % WD) * t81 (wl 1 (iV1 + 0) i + k)
  --> t83 : ℕ → ℝ
  --> t83e : t83 = fun i => ∑ k ∈ range (wn 1 (iR + 0) i), Ms (iR + 0) (wl 1 (iR + 0) i + k) (i % WD) * t74 (wl 1 (iR + 0) i + k)
  --> t84 : ℕ → ℝ;  t84e : t84 = fun i => if i = 0 then 0 else t57 X0 i;  t85 : ℕ → ℝ
  --> t85e : t85 = fun i => ∑ k ∈ range (wn 1 (iR + 0) i), Ms (iR + 0) (wl 1 (iR + 0) i + k) (i % WD) * t84 (wl 1 (iR + 0) i + k)
  --> t86 : ℕ → ℝ;  t86e : t86 = fun i => t77 i + om0 * t78 i + t82 i - t83 i + t85 i;  t87 : ℕ → ℕ → ℝ
  --> t87e : t87 = fun c i => ∑ k ∈ range (wn 1 (iQ + 0) i), Ms (iQ + 0) (wl 1 (iQ + 0) i + k) (i % WD) * t57 (X0 + 1 + c) (wl 1 (iQ + 0) i + k)
  --> t88 : ℕ → ℕ → ℝ
  --> t88e : t88 = fun c i => ∑ k ∈ range (wn 1 (iR + 0) i), Ms (iR + 0) (wl 1 (iR + 0) i + k) (i % WD) * t63 (0 + c) (wl 1 (iR + 0) i + k)
  --> t89 : ℕ → ℕ → ℝ
  --> t89e : t89 = fun c i => ∑ k ∈ range (wn 1 (iB + 0) c), Ms (iB + 0) (wl 1 (iB + 0) c + k) (c % WD) * t63 (0 + (wl 1 (iB + 0) c + k)) i
  --> t90 : ℕ → ℕ → ℝ
  --> t90e : t90 = fun c i => ∑ k ∈ range (wn 1 (iR + 0) i), Ms (iR + 0) (wl 1 (iR + 0) i + k) (i % WD) * t63 (X0 + 1 + c) (wl 1 (iR + 0) i + k)
  --> t91 : ℕ → ℝ;  t91e : t91 = fun i => ∑ e ∈ range X0, vS e * t63 (0 + e) i;  t92 : ℕ → ℝ
  --> t92e : t92 = fun i => ∑ k ∈ range (wn 1 (iR + 0) i), Ms (iR + 0) (wl 1 (iR + 0) i + k) (i % WD) * t63 (0 + 0) (wl 1 (iR + 0) i + k)
  --> t93 : ℕ → ℕ → ℝ;  t93e : t93 = fun c i => t88 c i + t89 c i;  t94 : ℕ → ℝ
  --> t94e : t94 = fun i => ∑ e ∈ range X0, ∑ k ∈ range (wn 1 (iY + e) i), Ms (iY + e) (wl 1 (iY + e) i + k) (i % WD) * t93 e (wl 1 (iY + e) i + k)
  --> t95 : ℕ → ℝ
  --> t95e : t95 = fun i => ∑ k ∈ range (wn 1 (iV1 + 0) i), Ms (iV1 + 0) (wl 1 (iV1 + 0) i + k) (i % WD) * t94 (wl 1 (iV1 + 0) i + k)
  --> t96 : ℕ → ℝ
  --> t96e : t96 = fun i => ∑ e ∈ range X0, ∑ k ∈ range (wn 1 (iY + e) i), Ms (iY + e) (wl 1 (iY + e) i + k) (i % WD) * t63 (0 + e) (wl 1 (iY + e) i + k)
  --> t97 : ℕ → ℝ
  --> t97e : t97 = fun i => ∑ k ∈ range (wn 1 (iV1 + 0) i), Ms (iV1 + 0) (wl 1 (iV1 + 0) i + k) (i % WD) * t96 (wl 1 (iV1 + 0) i + k)
  --> t98 : ℕ → ℝ
  --> t98e : t98 = fun i => ∑ k ∈ range (wn 1 (iR + 0) i), Ms (iR + 0) (wl 1 (iR + 0) i + k) (i % WD) * t97 (wl 1 (iR + 0) i + k)
  --> t99 : ℕ → ℝ;  t99e : t99 = fun i => if i = 0 then 0 else t63 X0 i;  t100 : ℕ → ℝ
  --> t100e : t100 = fun i => ∑ k ∈ range (wn 1 (iR + 0) i), Ms (iR + 0) (wl 1 (iR + 0) i + k) (i % WD) * t99 (wl 1 (iR + 0) i + k)
  --> t101 : ℕ → ℕ → ℝ
  --> t101e : t101 = fun c i => t64 (0 + c) i - (t65 c i - Vc vk c * t57 (0 + c) i + t67 c i) - (t88 c i + t89 c i)
  --> t102 : ℕ → ℕ → ℝ
  --> t102e : t102 = fun c i => t64 (X0 + 1 + c) i - (1 * t86 i + (t87 c i - Vc vm1 c * t57 (X0 + 1 + c) i)) - t90 c i
  --> t103 : ℕ → ℕ → ℝ;  t104 : ℕ → ℝ;  t104e : t104 = fun i => t103 0 i;  t105 : ℕ → ℝ
  --> t105e : t105 = fun i => ∑ k ∈ range (wn 1 (iV0 + 0) i), Ms (iV0 + 0) (wl 1 (iV0 + 0) i + k) (i % WD) * t104 (wl 1 (iV0 + 0) i + k)
  --> t106 : ℕ → ℕ → ℝ
  --> t106e : t106 = fun c i => ∑ k ∈ range (wn 0 (iX + c) i), Ms (iX + c) i ((wl 0 (iX + c) i + k) % WD) * t105 (wl 0 (iX + c) i + k)
  --> t107 : ℕ → ℕ → ℝ;  t107e : t107 = fun c i => t103 c i - t106 c i;  t108 : ℕ → ℕ → ℝ
  --> t108e : t108 = fun c i => t107 (X0 + c) i;  t109 : ℕ → ℕ → ℝ
  --> t109e : t109 = fun c i => ∑ k ∈ range (wn 1 (iU1 + 0) i), Ms (iU1 + 0) (wl 1 (iU1 + 0) i + k) (i % WD) * t108 c (wl 1 (iU1 + 0) i + k)
  --> t110 : ℕ → ℕ → ℝ
  --> t110e : t110 = fun c i => pP c i * ((((if 0 ≤ c ∧ c < 0 + X0 then t107 (0 + (c - 0)) i else 0) - if c = 0 then t107 0 i else 0) + if X0 ≤ c ∧ c < X0 + XT then t109 (c - X0) i else 0) + if c = 0 then t105 i else 0) - t0 c i
  --> t112 : ℕ → ℕ → ℝ;  t112e : t112 = fun c i => |sg 4| * t110 c i;  t113 : ℕ → ℕ → ℝ
  --> t113e : t113 = fun c i => pP c i * t112 c i;  t114 : ℕ → ℕ → ℝ
  --> t114e : t114 = fun c i => t113 (X0 + c) i;  t115 : ℕ → ℕ → ℝ
  --> t115e : t115 = fun c i => ∑ k ∈ range (wn 0 (iU1 + 0) i), Ms (iU1 + 0) i ((wl 0 (iU1 + 0) i + k) % WD) * t114 c (wl 0 (iU1 + 0) i + k)
  --> t116 : ℕ → ℕ → ℝ
  --> t116e : t116 = fun c i => ((if 0 ≤ c ∧ c < 0 + X0 then t113 (0 + (c - 0)) i else 0) - if c = 0 then t113 0 i else 0) + if X0 ≤ c ∧ c < X0 + XT then t115 (c - X0) i else 0
  --> t117 : ℕ → ℕ → ℝ;  t117e : t117 = fun c i => t116 c i;  t118 : ℕ → ℝ
  --> t118e : t118 = fun i => ∑ e ∈ range XX, ∑ k ∈ range (wn 1 (iX + e) i), Ms (iX + e) (wl 1 (iX + e) i + k) (i % WD) * t117 e (wl 1 (iX + e) i + k)
  --> t119 : ℕ → ℝ
  --> t119e : t119 = fun i => ∑ k ∈ range (wn 0 (iV0 + 0) i), Ms (iV0 + 0) i ((wl 0 (iV0 + 0) i + k) % WD) * t118 (wl 0 (iV0 + 0) i + k)
  --> t120 : ℕ → ℝ;  t120e : t120 = fun i => t113 0 i;  t121 : ℕ → ℝ
  --> t121e : t121 = fun i => ∑ k ∈ range (wn 0 (iV0 + 0) i), Ms (iV0 + 0) i ((wl 0 (iV0 + 0) i + k) % WD) * t120 (wl 0 (iV0 + 0) i + k)
  --> t122 : ℕ → ℕ → ℝ
  --> t122e : t122 = fun c i => (t116 c i - if c = 0 then t119 i else 0) + if c = 0 then t121 i else 0
  --> t123 : ℕ → ℕ → ℝ
  --> t123e : t123 = fun c i => ∑ k ∈ range (wn 0 (iQ + 0) i), Ms (iQ + 0) i ((wl 0 (iQ + 0) i + k) % WD) * t122 (0 + c) (wl 0 (iQ + 0) i + k)
  --> t124 : ℕ → ℕ → ℝ;  t124e : t124 = fun c i => t122 (0 + c) i;  t125 : ℕ → ℕ → ℝ
  --> t125e : t125 = fun c i => ∑ k ∈ range (wn 0 (iR + 0) i), Ms (iR + 0) i ((wl 0 (iR + 0) i + k) % WD) * t124 c (wl 0 (iR + 0) i + k)
  --> t126 : ℕ → ℕ → ℝ
  --> t126e : t126 = fun c i => ∑ k ∈ range (wn 0 (iB + 1) c), Ms (iB + 1) c ((wl 0 (iB + 1) c + k) % WD) * t125 (wl 0 (iB + 1) c + k) i
  --> t127 : ℕ → ℝ;  t127e : t127 = fun i => t122 X0 i;  t128 : ℕ → ℝ
  --> t128e : t128 = fun i => ∑ k ∈ range (wn 0 (iR + 0) i), Ms (iR + 0) i ((wl 0 (iR + 0) i + k) % WD) * t127 (wl 0 (iR + 0) i + k)
  --> t129 : ℕ → ℝ
  --> t129e : t129 = fun i => ∑ k ∈ range (wn 0 (iV1 + 0) i), Ms (iV1 + 0) i ((wl 0 (iV1 + 0) i + k) % WD) * t127 (wl 0 (iV1 + 0) i + k)
  --> t130 : ℕ → ℕ → ℝ
  --> t130e : t130 = fun c i => ∑ k ∈ range (wn 0 (iY + c) i), Ms (iY + c) i ((wl 0 (iY + c) i + k) % WD) * t129 (wl 0 (iY + c) i + k)
  --> t131 : ℕ → ℕ → ℝ
  --> t131e : t131 = fun c i => ∑ k ∈ range (wn 0 (iQ + 0) i), Ms (iQ + 0) i ((wl 0 (iQ + 0) i + k) % WD) * t130 c (wl 0 (iQ + 0) i + k)
  --> t132 : ℕ → ℕ → ℝ
  --> t132e : t132 = fun c i => ∑ k ∈ range (wn 0 (iR + 0) i), Ms (iR + 0) i ((wl 0 (iR + 0) i + k) % WD) * t130 c (wl 0 (iR + 0) i + k)
  --> t133 : ℕ → ℕ → ℝ
  --> t133e : t133 = fun c i => ∑ k ∈ range (wn 0 (iB + 1) c), Ms (iB + 1) c ((wl 0 (iB + 1) c + k) % WD) * t132 (wl 0 (iB + 1) c + k) i
  --> t134 : ℕ → ℝ
  --> t134e : t134 = fun i => ∑ k ∈ range (wn 0 (iQ + 0) i), Ms (iQ + 0) i ((wl 0 (iQ + 0) i + k) % WD) * t122 X0 (wl 0 (iQ + 0) i + k)
  --> t135 : ℕ → ℝ
  --> t135e : t135 = fun i => ∑ k ∈ range (wn 0 (iV1 + 0) i), Ms (iV1 + 0) i ((wl 0 (iV1 + 0) i + k) % WD) * t134 (wl 0 (iV1 + 0) i + k)
  --> t136 : ℕ → ℕ → ℝ
  --> t136e : t136 = fun c i => ∑ k ∈ range (wn 0 (iY + c) i), Ms (iY + c) i ((wl 0 (iY + c) i + k) % WD) * t135 (wl 0 (iY + c) i + k)
  --> t137 : ℕ → ℝ;  t137e : t137 = fun i => if i = 0 then 0 else t122 X0 i;  t138 : ℕ → ℝ
  --> t138e : t138 = fun i => ∑ k ∈ range (wn 0 (iQ + 0) i), Ms (iQ + 0) i ((wl 0 (iQ + 0) i + k) % WD) * t137 (wl 0 (iQ + 0) i + k)
  --> t139 : ℕ → ℝ;  t139e : t139 = fun i => ∑ e ∈ range MF, 1 * t122 (X0 + 1 + e) i;  t140 : ℕ → ℝ
  --> t140e : t140 = fun i => ∑ k ∈ range (wn 0 (iR + 0) i), Ms (iR + 0) i ((wl 0 (iR + 0) i + k) % WD) * t139 (wl 0 (iR + 0) i + k)
  --> t141 : ℕ → ℝ
  --> t141e : t141 = fun i => ∑ k ∈ range (wn 0 (iV1 + 0) i), Ms (iV1 + 0) i ((wl 0 (iV1 + 0) i + k) % WD) * t139 (wl 0 (iV1 + 0) i + k)
  --> t142 : ℕ → ℕ → ℝ
  --> t142e : t142 = fun c i => ∑ k ∈ range (wn 0 (iY + c) i), Ms (iY + c) i ((wl 0 (iY + c) i + k) % WD) * t141 (wl 0 (iY + c) i + k)
  --> t143 : ℕ → ℕ → ℝ
  --> t143e : t143 = fun c i => ∑ k ∈ range (wn 0 (iR + 0) i), Ms (iR + 0) i ((wl 0 (iR + 0) i + k) % WD) * t142 c (wl 0 (iR + 0) i + k)
  --> t144 : ℕ → ℕ → ℝ
  --> t144e : t144 = fun c i => ∑ k ∈ range (wn 0 (iB + 0) c), Ms (iB + 0) c ((wl 0 (iB + 0) c + k) % WD) * t142 (wl 0 (iB + 0) c + k) i
  --> t145 : ℕ → ℝ
  --> t145e : t145 = fun i => ∑ k ∈ range (wn 0 (iV1 + 0) i), Ms (iV1 + 0) i ((wl 0 (iV1 + 0) i + k) % WD) * t140 (wl 0 (iV1 + 0) i + k)
  --> t146 : ℕ → ℕ → ℝ
  --> t146e : t146 = fun c i => ∑ k ∈ range (wn 0 (iY + c) i), Ms (iY + c) i ((wl 0 (iY + c) i + k) % WD) * t145 (wl 0 (iY + c) i + k)
  --> t147 : ℕ → ℕ → ℝ
  --> t147e : t147 = fun c i => ∑ k ∈ range (wn 0 (iQ + 0) i), Ms (iQ + 0) i ((wl 0 (iQ + 0) i + k) % WD) * t122 (X0 + 1 + c) (wl 0 (iQ + 0) i + k)
  --> t148 : ℕ → ℕ → ℝ
  --> t148e : t148 = fun c i => ∑ k ∈ range (wn 0 (iB + 0) c), Ms (iB + 0) c ((wl 0 (iB + 0) c + k) % WD) * t124 (wl 0 (iB + 0) c + k) i
  --> t149 : ℕ → ℕ → ℝ;  t149e : t149 = fun c i => t122 (X0 + 1 + c) i;  t150 : ℕ → ℕ → ℝ
  --> t150e : t150 = fun c i => ∑ k ∈ range (wn 0 (iR + 0) i), Ms (iR + 0) i ((wl 0 (iR + 0) i + k) % WD) * t149 c (wl 0 (iR + 0) i + k)
  --> t151 : ℕ → ℝ;  t151e : t151 = fun i => t122 (X0 + 1 + MF) i;  t152 : ℕ → ℝ
  --> t152e : t152 = fun i => ∑ k ∈ range (wn 0 (iR + 0) i), Ms (iR + 0) i ((wl 0 (iR + 0) i + k) % WD) * t151 (wl 0 (iR + 0) i + k)
  --> t153 : ℕ → ℝ
  --> t153e : t153 = fun i => ∑ k ∈ range (wn 0 (iV1 + 0) i), Ms (iV1 + 0) i ((wl 0 (iV1 + 0) i + k) % WD) * t151 (wl 0 (iV1 + 0) i + k)
  --> t154 : ℕ → ℕ → ℝ
  --> t154e : t154 = fun c i => ∑ k ∈ range (wn 0 (iY + c) i), Ms (iY + c) i ((wl 0 (iY + c) i + k) % WD) * t153 (wl 0 (iY + c) i + k)
  --> t155 : ℕ → ℕ → ℝ
  --> t155e : t155 = fun c i => ∑ k ∈ range (wn 0 (iR + 0) i), Ms (iR + 0) i ((wl 0 (iR + 0) i + k) % WD) * t154 c (wl 0 (iR + 0) i + k)
  --> t156 : ℕ → ℕ → ℝ
  --> t156e : t156 = fun c i => ∑ k ∈ range (wn 0 (iB + 0) c), Ms (iB + 0) c ((wl 0 (iB + 0) c + k) % WD) * t154 (wl 0 (iB + 0) c + k) i
  --> t157 : ℕ → ℝ
  --> t157e : t157 = fun i => ∑ k ∈ range (wn 0 (iV1 + 0) i), Ms (iV1 + 0) i ((wl 0 (iV1 + 0) i + k) % WD) * t152 (wl 0 (iV1 + 0) i + k)
  --> t158 : ℕ → ℕ → ℝ
  --> t158e : t158 = fun c i => ∑ k ∈ range (wn 0 (iY + c) i), Ms (iY + c) i ((wl 0 (iY + c) i + k) % WD) * t157 (wl 0 (iY + c) i + k)
  --> t159 : ℕ → ℕ → ℝ
  --> t159e : t159 = fun c i => (((if 0 ≤ c ∧ c < 0 + X0 then t122 (0 + (c - 0)) i else 0) + if c = X0 then t122 X0 i else 0) + if X0 + 1 ≤ c ∧ c < X0 + 1 + MF then t122 (X0 + 1 + (c - (X0 + 1))) i else 0) + if c = X0 + 1 + MF then t122 (X0 + 1 + MF) i else 0
  --> t160 : ℕ → ℕ → ℝ
  --> t160e : t160 = fun c i => t123 c i - Vc vk c * t122 (0 + c) i + t126 c i + ((vT c * t128 i - eE * if c = 0 then t122 X0 i else 0) + (t131 c i - Vc vk c * t130 c i + t133 c i) - t136 c i) + ((vS c * t139 i + om0 * if c = 0 then t140 i else 0) + (t143 c i + t144 c i) - t146 c i)
  --> t161 : ℕ → ℕ → ℝ;  t161e : t161 = fun c i => t147 c i - Vc vm1 c * t122 (X0 + 1 + c) i
  --> t162 : ℕ → ℕ → ℝ
  --> t162e : t162 = fun c i => (((if 0 ≤ c ∧ c < 0 + X0 then t160 (c - 0) i else 0) + if c = X0 then t138 i - 2 * (t122 X0 i - if i = 0 then 0 else t122 X0 i) + if i = 0 then 0 else t140 i else 0) + if X0 + 1 ≤ c ∧ c < X0 + 1 + MF then t161 (c - (X0 + 1)) i else 0) + if c = X0 + 1 + MF then -t122 (X0 + 1 + MF) i else 0
  --> t163 : ℕ → ℕ → ℝ
  --> t163e : t163 = fun c i => t125 c i + t148 c i + ((vS c * t151 i + om0 * if c = 0 then t152 i else 0) + (t155 c i + t156 c i) - t158 c i)
  --> t164 : ℕ → ℕ → ℝ
  --> t164e : t164 = fun c i => ((if 0 ≤ c ∧ c < 0 + X0 then t163 (c - 0) i else 0) + if c = X0 then if i = 0 then 0 else t152 i else 0) + if X0 + 1 ≤ c ∧ c < X0 + 1 + MF then t150 (c - (X0 + 1)) i else 0
  --> w1 : ℕ → ℕ → ℕ → ℝ
  --> w1e : w1 = fun s c i => if s = 0 then sG c i * t159 c i else if s = 1 then sG c i * t162 c i else sG c i * t164 c i
  --> Z1 : ℕ → ℕ → ℕ → ℝ;  Z1e : Z1 = fun s c i => w1 s c i;  C1 : ℕ → ℕ → ℕ → ℕ
  --> C1e : C1 = fun l c i => limb (Z1 (lv 1 l) c i) 1 l;  W1 : ℕ → ℕ
  --> W1e : W1 = fun k => pack (C1 (ql k) (qc k) (qi k + 1)) (C1 (ql k) (qc k) (qi k))
  --> dot1_1 dot1_2 dot1 : ℕ → ℕ → ℕ → ℕ
  --> dot1e : dot1 = fun p q n => if p + n * 72 < GN then dot1_1 p q n else if GN + 16 < p ∧ p + n * 72 < 4294967296 then dot1_2 (p - GN) q n else ∑ h ∈ range n, if 16 < (p + h * 72) % 4294967296 ∧ 16 < (q + h * 6) % 4294967296 then ∑ j ∈ range 6, wmul (GG ((p + h * 72) % 4294967296 - j) + W1 ((q + h * 6) % 4294967296 - j)) else 0
  --> Y1 : ℕ → ℕ → ℕ → ℕ → ℝ
  --> Y1e : Y1 = fun a I i l => ∑ c ∈ range XX, ∑ p ∈ range (gn a c I), gsc a c I p * ↑(dot1 (gad a c I p i) (qa l c + glo a c I * 6) (gln a c I p))
  --> y1 : ℕ → ℕ → ℕ → ℝ
  --> y1e : y1 = fun s c i => ∑ l ∈ range (min (nl 1) 20), cf 1 s l * (Y1 c (i / 12) (i % 12) l - Y1 c (i / 12) (i % 12) 0 - (Y1 c (i / 12) 12 l - Y1 c (i / 12) 12 0))
  --> t166 : ℕ → ℝ
  --> t166e : t166 = fun i => ∑ e ∈ range XX, ∑ k ∈ range (wn 1 (iX + e) i), Ms (iX + e) (wl 1 (iX + e) i + k) (i % WD) * t159 e (wl 1 (iX + e) i + k)
  --> t167 : ℕ → ℕ → ℝ
  --> t167e : t167 = fun c i => ∑ k ∈ range (wn 0 (iX + c) i), Ms (iX + c) i ((wl 0 (iX + c) i + k) % WD) * t166 (wl 0 (iX + c) i + k)
  --> t168 : ℕ → ℕ → ℝ;  t168e : t168 = fun c i => t167 c i + sG c i * y1 0 c i;  t169 : ℕ → ℝ
  --> t169e : t169 = fun i => ∑ e ∈ range XX, ∑ k ∈ range (wn 1 (iX + e) i), Ms (iX + e) (wl 1 (iX + e) i + k) (i % WD) * t162 e (wl 1 (iX + e) i + k)
  --> t170 : ℕ → ℕ → ℝ
  --> t170e : t170 = fun c i => ∑ k ∈ range (wn 0 (iX + c) i), Ms (iX + c) i ((wl 0 (iX + c) i + k) % WD) * t169 (wl 0 (iX + c) i + k)
  --> t171 : ℕ → ℕ → ℝ;  t171e : t171 = fun c i => t170 c i + sG c i * y1 1 c i;  t172 : ℕ → ℝ
  --> t172e : t172 = fun i => ∑ e ∈ range XX, ∑ k ∈ range (wn 1 (iX + e) i), Ms (iX + e) (wl 1 (iX + e) i + k) (i % WD) * t164 e (wl 1 (iX + e) i + k)
  --> t173 : ℕ → ℕ → ℝ
  --> t173e : t173 = fun c i => ∑ k ∈ range (wn 0 (iX + c) i), Ms (iX + c) i ((wl 0 (iX + c) i + k) % WD) * t172 (wl 0 (iX + c) i + k)
  --> t174 : ℕ → ℕ → ℝ;  t174e : t174 = fun c i => t173 c i + sG c i * y1 2 c i;  t175 : ℕ → ℕ → ℝ
  --> t175e : t175 = fun c i => (dl + 2 * nu 0) * t168 c i - t171 c i;  t176 : ℕ → ℕ → ℝ
  --> t176e : t176 = fun c i => ∑ k ∈ range (wn 1 (iQ + 0) i), Ms (iQ + 0) (wl 1 (iQ + 0) i + k) (i % WD) * t168 (0 + c) (wl 1 (iQ + 0) i + k)
  --> t177 : ℕ → ℕ → ℝ
  --> t177e : t177 = fun c i => ∑ k ∈ range (wn 1 (iR + 0) i), Ms (iR + 0) (wl 1 (iR + 0) i + k) (i % WD) * t168 (0 + c) (wl 1 (iR + 0) i + k)
  --> t178 : ℕ → ℕ → ℝ
  --> t178e : t178 = fun c i => ∑ k ∈ range (wn 1 (iB + 1) c), Ms (iB + 1) (wl 1 (iB + 1) c + k) (c % WD) * t177 (wl 1 (iB + 1) c + k) i
  --> t179 : ℕ → ℝ;  t179e : t179 = fun i => ∑ e ∈ range X0, vT e * t168 (0 + e) i;  t180 : ℕ → ℝ
  --> t180e : t180 = fun i => ∑ k ∈ range (wn 1 (iR + 0) i), Ms (iR + 0) (wl 1 (iR + 0) i + k) (i % WD) * t179 (wl 1 (iR + 0) i + k)
  --> t181 : ℕ → ℕ → ℝ;  t181e : t181 = fun c i => t176 c i - Vc vk c * t168 (0 + c) i + t178 c i
  --> t182 : ℕ → ℝ
  --> t182e : t182 = fun i => ∑ e ∈ range X0, ∑ k ∈ range (wn 1 (iY + e) i), Ms (iY + e) (wl 1 (iY + e) i + k) (i % WD) * t181 e (wl 1 (iY + e) i + k)
  --> t183 : ℕ → ℝ
  --> t183e : t183 = fun i => ∑ k ∈ range (wn 1 (iV1 + 0) i), Ms (iV1 + 0) (wl 1 (iV1 + 0) i + k) (i % WD) * t182 (wl 1 (iV1 + 0) i + k)
  --> t184 : ℕ → ℝ
  --> t184e : t184 = fun i => ∑ e ∈ range X0, ∑ k ∈ range (wn 1 (iY + e) i), Ms (iY + e) (wl 1 (iY + e) i + k) (i % WD) * t168 (0 + e) (wl 1 (iY + e) i + k)
  --> t185 : ℕ → ℝ
  --> t185e : t185 = fun i => ∑ k ∈ range (wn 1 (iV1 + 0) i), Ms (iV1 + 0) (wl 1 (iV1 + 0) i + k) (i % WD) * t184 (wl 1 (iV1 + 0) i + k)
  --> t186 : ℕ → ℝ
  --> t186e : t186 = fun i => ∑ k ∈ range (wn 1 (iQ + 0) i), Ms (iQ + 0) (wl 1 (iQ + 0) i + k) (i % WD) * t185 (wl 1 (iQ + 0) i + k)
  --> t187 : ℕ → ℝ
  --> t187e : t187 = fun i => ∑ k ∈ range (wn 1 (iQ + 0) i), Ms (iQ + 0) (wl 1 (iQ + 0) i + k) (i % WD) * t168 X0 (wl 1 (iQ + 0) i + k)
  --> t188 : ℕ → ℝ;  t188e : t188 = fun i => ∑ e ∈ range X0, vS e * t168 (0 + e) i;  t189 : ℕ → ℝ
  --> t189e : t189 = fun i => ∑ k ∈ range (wn 1 (iR + 0) i), Ms (iR + 0) (wl 1 (iR + 0) i + k) (i % WD) * t168 (0 + 0) (wl 1 (iR + 0) i + k)
  --> t190 : ℕ → ℕ → ℝ
  --> t190e : t190 = fun c i => ∑ k ∈ range (wn 1 (iB + 0) c), Ms (iB + 0) (wl 1 (iB + 0) c + k) (c % WD) * t168 (0 + (wl 1 (iB + 0) c + k)) i
  --> t191 : ℕ → ℕ → ℝ;  t191e : t191 = fun c i => t177 c i + t190 c i;  t192 : ℕ → ℝ
  --> t192e : t192 = fun i => ∑ e ∈ range X0, ∑ k ∈ range (wn 1 (iY + e) i), Ms (iY + e) (wl 1 (iY + e) i + k) (i % WD) * t191 e (wl 1 (iY + e) i + k)
  --> t193 : ℕ → ℝ
  --> t193e : t193 = fun i => ∑ k ∈ range (wn 1 (iV1 + 0) i), Ms (iV1 + 0) (wl 1 (iV1 + 0) i + k) (i % WD) * t192 (wl 1 (iV1 + 0) i + k)
  --> t194 : ℕ → ℝ
  --> t194e : t194 = fun i => ∑ k ∈ range (wn 1 (iR + 0) i), Ms (iR + 0) (wl 1 (iR + 0) i + k) (i % WD) * t185 (wl 1 (iR + 0) i + k)
  --> t195 : ℕ → ℝ;  t195e : t195 = fun i => if i = 0 then 0 else t168 X0 i;  t196 : ℕ → ℝ
  --> t196e : t196 = fun i => ∑ k ∈ range (wn 1 (iR + 0) i), Ms (iR + 0) (wl 1 (iR + 0) i + k) (i % WD) * t195 (wl 1 (iR + 0) i + k)
  --> t197 : ℕ → ℝ;  t197e : t197 = fun i => t188 i + om0 * t189 i + t193 i - t194 i + t196 i
  --> t198 : ℕ → ℕ → ℝ
  --> t198e : t198 = fun c i => ∑ k ∈ range (wn 1 (iQ + 0) i), Ms (iQ + 0) (wl 1 (iQ + 0) i + k) (i % WD) * t168 (X0 + 1 + c) (wl 1 (iQ + 0) i + k)
  --> t199 : ℕ → ℕ → ℝ
  --> t199e : t199 = fun c i => ∑ k ∈ range (wn 1 (iR + 0) i), Ms (iR + 0) (wl 1 (iR + 0) i + k) (i % WD) * t174 (0 + c) (wl 1 (iR + 0) i + k)
  --> t200 : ℕ → ℕ → ℝ
  --> t200e : t200 = fun c i => ∑ k ∈ range (wn 1 (iB + 0) c), Ms (iB + 0) (wl 1 (iB + 0) c + k) (c % WD) * t174 (0 + (wl 1 (iB + 0) c + k)) i
  --> t201 : ℕ → ℕ → ℝ
  --> t201e : t201 = fun c i => ∑ k ∈ range (wn 1 (iR + 0) i), Ms (iR + 0) (wl 1 (iR + 0) i + k) (i % WD) * t174 (X0 + 1 + c) (wl 1 (iR + 0) i + k)
  --> t202 : ℕ → ℝ;  t202e : t202 = fun i => ∑ e ∈ range X0, vS e * t174 (0 + e) i;  t203 : ℕ → ℝ
  --> t203e : t203 = fun i => ∑ k ∈ range (wn 1 (iR + 0) i), Ms (iR + 0) (wl 1 (iR + 0) i + k) (i % WD) * t174 (0 + 0) (wl 1 (iR + 0) i + k)
  --> t204 : ℕ → ℕ → ℝ;  t204e : t204 = fun c i => t199 c i + t200 c i;  t205 : ℕ → ℝ
  --> t205e : t205 = fun i => ∑ e ∈ range X0, ∑ k ∈ range (wn 1 (iY + e) i), Ms (iY + e) (wl 1 (iY + e) i + k) (i % WD) * t204 e (wl 1 (iY + e) i + k)
  --> t206 : ℕ → ℝ
  --> t206e : t206 = fun i => ∑ k ∈ range (wn 1 (iV1 + 0) i), Ms (iV1 + 0) (wl 1 (iV1 + 0) i + k) (i % WD) * t205 (wl 1 (iV1 + 0) i + k)
  --> t207 : ℕ → ℝ
  --> t207e : t207 = fun i => ∑ e ∈ range X0, ∑ k ∈ range (wn 1 (iY + e) i), Ms (iY + e) (wl 1 (iY + e) i + k) (i % WD) * t174 (0 + e) (wl 1 (iY + e) i + k)
  --> t208 : ℕ → ℝ
  --> t208e : t208 = fun i => ∑ k ∈ range (wn 1 (iV1 + 0) i), Ms (iV1 + 0) (wl 1 (iV1 + 0) i + k) (i % WD) * t207 (wl 1 (iV1 + 0) i + k)
  --> t209 : ℕ → ℝ
  --> t209e : t209 = fun i => ∑ k ∈ range (wn 1 (iR + 0) i), Ms (iR + 0) (wl 1 (iR + 0) i + k) (i % WD) * t208 (wl 1 (iR + 0) i + k)
  --> t210 : ℕ → ℝ;  t210e : t210 = fun i => if i = 0 then 0 else t174 X0 i;  t211 : ℕ → ℝ
  --> t211e : t211 = fun i => ∑ k ∈ range (wn 1 (iR + 0) i), Ms (iR + 0) (wl 1 (iR + 0) i + k) (i % WD) * t210 (wl 1 (iR + 0) i + k)
  --> t212 : ℕ → ℕ → ℝ
  --> t212e : t212 = fun c i => t175 (0 + c) i - (t176 c i - Vc vk c * t168 (0 + c) i + t178 c i) - (t199 c i + t200 c i)
  --> t213 : ℕ → ℕ → ℝ
  --> t213e : t213 = fun c i => t175 (X0 + 1 + c) i - (1 * t197 i + (t198 c i - Vc vm1 c * t168 (X0 + 1 + c) i)) - t201 c i
  --> t214 : ℕ → ℕ → ℝ;  t215 : ℕ → ℝ;  t215e : t215 = fun i => t214 0 i;  t216 : ℕ → ℝ
  --> t216e : t216 = fun i => ∑ k ∈ range (wn 1 (iV0 + 0) i), Ms (iV0 + 0) (wl 1 (iV0 + 0) i + k) (i % WD) * t215 (wl 1 (iV0 + 0) i + k)
  --> t217 : ℕ → ℕ → ℝ
  --> t217e : t217 = fun c i => ∑ k ∈ range (wn 0 (iX + c) i), Ms (iX + c) i ((wl 0 (iX + c) i + k) % WD) * t216 (wl 0 (iX + c) i + k)
  --> t218 : ℕ → ℕ → ℝ;  t218e : t218 = fun c i => t214 c i - t217 c i;  t219 : ℕ → ℕ → ℝ
  --> t219e : t219 = fun c i => t218 (X0 + c) i;  t220 : ℕ → ℕ → ℝ
  --> t220e : t220 = fun c i => ∑ k ∈ range (wn 1 (iU1 + 0) i), Ms (iU1 + 0) (wl 1 (iU1 + 0) i + k) (i % WD) * t219 c (wl 1 (iU1 + 0) i + k)
  --> t221 : ℕ → ℕ → ℝ
  --> t221e : t221 = fun c i => pP c i * ((((if 0 ≤ c ∧ c < 0 + X0 then t218 (0 + (c - 0)) i else 0) - if c = 0 then t218 0 i else 0) + if X0 ≤ c ∧ c < X0 + XT then t220 (c - X0) i else 0) + if c = 0 then t216 i else 0) - t110 c i
  --> ⊢ (long)
  have t0h := Is2.of (a := XX) (b := DD) (t := t0) (is_rv dr) t0e
  --> t0h : Is2 t0 fun i => gvec ix dr (0, i)  ⊢ (long)
  have t1h := Is2.of (a := XX) (b := DD) (t := t1) ((t0h).smul (|sg 3| : ℝ)) t1e
  --> t1h : Is2 t1 (|sg 3| • fun i => gvec ix dr (0, i))  ⊢ (long)
  have t2h := Is2.of (a := XX) (b := DD) (t := t2) ((t1h).dg2 pP) t2e
  --> t2h : Is2 t2 (diagonal (fv2 XX DD pP) *ᵥ |sg 3| • fun i => gvec ix dr (0, i))  ⊢ (long)
  have t3h := Is2.of (a := XT) (b := DD) (t := t3) ((t2h).selT XT (X0) le_XT) t3e
  --> t3h : Is2 t3 (km (sel XX XT X0)ᵀ (diagonal (fv2 XX DD pP) *ᵥ |sg 3| • fun i => gvec ix dr (0, i)))
  --> ⊢ (long)
  have t4h := Is2.of (a := XT) (b := DD) (t := t4) ((t3h).ap (op0 (f_okU1 h) 0 one_pos)) t4e
  --> t4h : Is2 t4 (kr (mx DD (iU1 + 0)) (km (sel XX XT X0)ᵀ (diagonal (fv2 XX DD pP) *ᵥ |sg 3| • fun i => gvec ix dr (0, i))))
  --> ⊢ (long)
  have t5h := Is2.of (a := XX) (b := DD) (t := t5) (((((t2h).selT X0 (0) le_X0).sel XX (0)).sub (((t2h).unit z0).unit (z0 : Fin XX))).add ((t4h).sel XX (X0))) t5e
  --> t5h : Is2 t5 ((km (sel XX X0 0) (km (sel XX X0 0)ᵀ (diagonal (fv2 XX DD pP) *ᵥ |sg 3| • fun i => gvec ix dr (0, i))) - emb (Fin DD) (e1 z0) *ᵥ (emb (Fin DD) (e1 z0))ᵀ *ᵥ diagonal (fv2 XX DD pP) *ᵥ |sg 3| • fun i => gvec ix dr (0, i)) + km (sel XX XT X0) (kr (mx DD (iU1 + 0)) (km (sel XX XT X0)ᵀ (diagonal (fv2 XX DD pP) *ᵥ |sg 3| • fun i => gvec ix dr (0, i)))))
  --> ⊢ (long)
  have t6h := Is2.of (a := XX) (b := DD) (t := t6) (t5h) t6e
  --> t6h : Is2 t6 ((km (sel XX X0 0) (km (sel XX X0 0)ᵀ (diagonal (fv2 XX DD pP) *ᵥ |sg 3| • fun i => gvec ix dr (0, i))) - emb (Fin DD) (e1 z0) *ᵥ (emb (Fin DD) (e1 z0))ᵀ *ᵥ diagonal (fv2 XX DD pP) *ᵥ |sg 3| • fun i => gvec ix dr (0, i)) + km (sel XX XT X0) (kr (mx DD (iU1 + 0)) (km (sel XX XT X0)ᵀ (diagonal (fv2 XX DD pP) *ᵥ |sg 3| • fun i => gvec ix dr (0, i)))))
  --> ⊢ (long)
  have t7h := Is1.of (a := DD) (t := t7) ((t6h).stk (f_okX h)) t7e
  --> t7h : Is1 t7 ((stk XX iX)ᵀ *ᵥ ((km (sel XX X0 0) (km (sel XX X0 0)ᵀ (diagonal (fv2 XX DD pP) *ᵥ |sg 3| • fun i => gvec ix dr (0, i))) - emb (Fin DD) (e1 z0) *ᵥ (emb (Fin DD) (e1 z0))ᵀ *ᵥ diagonal (fv2 XX DD pP) *ᵥ |sg 3| • fun i => gvec ix dr (0, i)) + km (sel XX XT X0) (kr (mx DD (iU1 + 0)) (km (sel XX XT X0)ᵀ (diagonal (fv2 XX DD pP) *ᵥ |sg 3| • fun i => gvec ix dr (0, i))))))
  --> ⊢ (long)
  have t8h := Is1.of (a := DD) (t := t8) ((t7h).ap (op0 (f_okV0 h) 0 one_pos)) t8e
  --> t8h : Is1 t8 (mx DD (iV0 + 0) *ᵥ (stk XX iX)ᵀ *ᵥ ((km (sel XX X0 0) (km (sel XX X0 0)ᵀ (diagonal (fv2 XX DD pP) *ᵥ |sg 3| • fun i => gvec ix dr (0, i))) - emb (Fin DD) (e1 z0) *ᵥ (emb (Fin DD) (e1 z0))ᵀ *ᵥ diagonal (fv2 XX DD pP) *ᵥ |sg 3| • fun i => gvec ix dr (0, i)) + km (sel XX XT X0) (kr (mx DD (iU1 + 0)) (km (sel XX XT X0)ᵀ (diagonal (fv2 XX DD pP) *ᵥ |sg 3| • fun i => gvec ix dr (0, i))))))
  --> ⊢ (long)
  have t9h := Is1.of (a := DD) (t := t9) ((t2h).unit z0) t9e
  --> t9h : Is1 t9 ((emb (Fin DD) (e1 z0))ᵀ *ᵥ diagonal (fv2 XX DD pP) *ᵥ |sg 3| • fun i => gvec ix dr (0, i))
  --> ⊢ (long)
  have t10h := Is1.of (a := DD) (t := t10) ((t9h).ap (op0 (f_okV0 h) 0 one_pos)) t10e
  --> t10h : Is1 t10 (mx DD (iV0 + 0) *ᵥ (emb (Fin DD) (e1 z0))ᵀ *ᵥ diagonal (fv2 XX DD pP) *ᵥ |sg 3| • fun i => gvec ix dr (0, i))
  --> ⊢ (long)
  have t11h := Is2.of (a := XX) (b := DD) (t := t11) (((t5h).sub ((t8h).unit (z0 : Fin XX))).add ((t10h).unit (z0 : Fin XX))) t11e
  have t12h := Is2.of (a := X0) (b := DD) (t := t12) (((t11h).selT X0 (0) le_X0).ap (op0 (f_okQ h) 0 one_pos)) t12e
  have t13h := Is2.of (a := X0) (b := DD) (t := t13) ((t11h).selT X0 (0) le_X0) t13e
  have t14h := Is2.of (a := X0) (b := DD) (t := t14) ((t13h).ap (op0 (f_okR h) 0 one_pos)) t14e
  have t15h := Is2.of (a := X0) (b := DD) (t := t15) ((t14h).km (op0 (f_okB h) 1 one_lt_two)) t15e
  have t16h := Is1.of (a := DD) (t := t16) ((t11h).unit cF) t16e
  have t17h := Is1.of (a := DD) (t := t17) ((t16h).ap (op0 (f_okR h) 0 one_pos)) t17e
  have t18h := Is1.of (a := DD) (t := t18) ((t16h).ap (op0 (f_okV1 h) 0 one_pos)) t18e
  have t19h := Is2.of (a := X0) (b := DD) (t := t19) ((t18h).stk (f_okY h)) t19e
  have t20h := Is2.of (a := X0) (b := DD) (t := t20) ((t19h).ap (op0 (f_okQ h) 0 one_pos)) t20e
  have t21h := Is2.of (a := X0) (b := DD) (t := t21) ((t19h).ap (op0 (f_okR h) 0 one_pos)) t21e
  have t22h := Is2.of (a := X0) (b := DD) (t := t22) ((t21h).km (op0 (f_okB h) 1 one_lt_two)) t22e
  have t23h := Is1.of (a := DD) (t := t23) (((t11h).unit cF).ap (op0 (f_okQ h) 0 one_pos)) t23e
  have t24h := Is1.of (a := DD) (t := t24) ((t23h).ap (op0 (f_okV1 h) 0 one_pos)) t24e
  have t25h := Is2.of (a := X0) (b := DD) (t := t25) ((t24h).stk (f_okY h)) t25e
  have t26h := Is1.of (a := DD) (t := t26) (((t11h).unit cF).pi) t26e
  have t27h := Is1.of (a := DD) (t := t27) ((t26h).ap (op0 (f_okQ h) 0 one_pos)) t27e
  have t28h := Is1.of (a := DD) (t := t28) (((t11h).selT MF (X0+1) le_MF).emb (is_one MF)) t28e
  have t29h := Is1.of (a := DD) (t := t29) ((t28h).ap (op0 (f_okR h) 0 one_pos)) t29e
  have t30h := Is1.of (a := DD) (t := t30) ((t28h).ap (op0 (f_okV1 h) 0 one_pos)) t30e
  have t31h := Is2.of (a := X0) (b := DD) (t := t31) ((t30h).stk (f_okY h)) t31e
  have t32h := Is2.of (a := X0) (b := DD) (t := t32) ((t31h).ap (op0 (f_okR h) 0 one_pos)) t32e
  have t33h := Is2.of (a := X0) (b := DD) (t := t33) ((t31h).km (op0 (f_okB h) 0 two_pos)) t33e
  have t34h := Is1.of (a := DD) (t := t34) ((t29h).ap (op0 (f_okV1 h) 0 one_pos)) t34e
  have t35h := Is2.of (a := X0) (b := DD) (t := t35) ((t34h).stk (f_okY h)) t35e
  have t36h := Is2.of (a := MF) (b := DD) (t := t36) (((t11h).selT MF (X0+1) le_MF).ap (op0 (f_okQ h) 0 one_pos)) t36e
  have t37h := Is2.of (a := X0) (b := DD) (t := t37) ((t13h).km (op0 (f_okB h) 0 two_pos)) t37e
  have t38h := Is2.of (a := MF) (b := DD) (t := t38) ((t11h).selT MF (X0+1) le_MF) t38e
  have t39h := Is2.of (a := MF) (b := DD) (t := t39) ((t38h).ap (op0 (f_okR h) 0 one_pos)) t39e
  have t40h := Is1.of (a := DD) (t := t40) ((t11h).unit cA) t40e
  have t41h := Is1.of (a := DD) (t := t41) ((t40h).ap (op0 (f_okR h) 0 one_pos)) t41e
  have t42h := Is1.of (a := DD) (t := t42) ((t40h).ap (op0 (f_okV1 h) 0 one_pos)) t42e
  have t43h := Is2.of (a := X0) (b := DD) (t := t43) ((t42h).stk (f_okY h)) t43e
  have t44h := Is2.of (a := X0) (b := DD) (t := t44) ((t43h).ap (op0 (f_okR h) 0 one_pos)) t44e
  have t45h := Is2.of (a := X0) (b := DD) (t := t45) ((t43h).km (op0 (f_okB h) 0 two_pos)) t45e
  have t46h := Is1.of (a := DD) (t := t46) ((t41h).ap (op0 (f_okV1 h) 0 one_pos)) t46e
  have t47h := Is2.of (a := X0) (b := DD) (t := t47) ((t46h).stk (f_okY h)) t47e
  have t48h := Is2.of (a := XX) (b := DD) (t := t48) ((((((t11h).selT X0 (0) le_X0).sel XX (0)).add (((t11h).unit cF).unit (cF : Fin XX))).add (((t11h).selT MF (X0+1) le_MF).sel XX (X0+1))).add (((t11h).unit cA).unit (cA : Fin XX))) t48e
  have t49h := Is2.of (a := X0) (b := DD) (t := t49) (((((t12h).sub (((t11h).selT X0 (0) le_X0).dia (Vc vk))).add (t15h)).add (((((t17h).emb is_T).sub ((((t11h).unit cF).unit (z0 : Fin X0)).smul (eE : ℝ))).add (((t20h).sub ((t19h).dia (Vc vk))).add (t22h))).sub (t25h))).add (((((t28h).emb is_S).add (((t29h).unit (z0 : Fin X0)).smul (om0 : ℝ))).add ((t32h).add (t33h))).sub (t35h))) t49e
  have t50h := Is2.of (a := MF) (b := DD) (t := t50) ((t36h).sub (((t11h).selT MF (X0+1) le_MF).dia (Vc vm1))) t50e
  have t51h := Is2.of (a := XX) (b := DD) (t := t51) (((((t49h).sel XX (0)).add ((((t27h).sub ((((t11h).unit cF).sub (((t11h).unit cF).pi)).smul (2 : ℝ))).add ((t29h).pi)).unit (cF : Fin XX))).add ((t50h).sel XX (X0+1))).add ((((t11h).unit cA).neg).unit (cA : Fin XX))) t51e
  have t52h := Is2.of (a := X0) (b := DD) (t := t52) (((t14h).add (t37h)).add (((((t40h).emb is_S).add (((t41h).unit (z0 : Fin X0)).smul (om0 : ℝ))).add ((t44h).add (t45h))).sub (t47h))) t52e
  have t53h := Is2.of (a := XX) (b := DD) (t := t53) ((((t52h).sel XX (0)).add (((t41h).pi).unit (cF : Fin XX))).add ((t39h).sel XX (X0+1))) t53e
  have d0 := fun s => is_g (g_raw h) (W := W0) (dot := dot0) (m := nl 0) (by rw [dot0e]; exact dot_split (by rw [dot0_1e]; dots) (by rw [dot0_2e]; dots)) (by rw [W0e]; exact fun _ => sm_pack ..) (cf 0 s) Y0e
  --> d0 : ∀ (s : ℕ), Is2 (fun a i => ∑ l ∈ range (min (nl 0) 20), cf 0 s l * (Y0 a (i / 12) (i % 12) l - Y0 a (i / 12) (i % 12) 0 - (Y0 a (i / 12) 12 l - Y0 a (i / 12) 12 0))) (gP.mat XX DD *ᵥ fv2 XX DD (wh W0 (nl 0) (cf 0 s)))
  --> ⊢ (long)
  have t55h := Is1.of (a := DD) (t := t55) ((t48h).stk (f_okX h)) t55e
  have t56h := Is2.of (a := XX) (b := DD) (t := t56) ((t55h).stk (f_okX h)) t56e
  have t57h := Is2.of (a := XX) (b := DD) (t := t57) ((t56h).add (((d0 0).of (congrFun y0e 0)).dg2 sG)) t57e
  have t58h := Is1.of (a := DD) (t := t58) ((t51h).stk (f_okX h)) t58e
  have t59h := Is2.of (a := XX) (b := DD) (t := t59) ((t58h).stk (f_okX h)) t59e
  have t60h := Is2.of (a := XX) (b := DD) (t := t60) ((t59h).add (((d0 1).of (congrFun y0e 1)).dg2 sG)) t60e
  have t61h := Is1.of (a := DD) (t := t61) ((t53h).stk (f_okX h)) t61e
  have t62h := Is2.of (a := XX) (b := DD) (t := t62) ((t61h).stk (f_okX h)) t62e
  have t63h := Is2.of (a := XX) (b := DD) (t := t63) ((t62h).add (((d0 2).of (congrFun y0e 2)).dg2 sG)) t63e
  have t64h := Is2.of (a := XX) (b := DD) (t := t64) (((t57h).smul (dl+2*nu 0 : ℝ)).sub (t60h)) t64e
  have t65h := Is2.of (a := X0) (b := DD) (t := t65) (((t57h).selT X0 (0) le_X0).ap (op1 (f_okQ h) 0 one_pos)) t65e
  have t66h := Is2.of (a := X0) (b := DD) (t := t66) (((t57h).selT X0 (0) le_X0).ap (op1 (f_okR h) 0 one_pos)) t66e
  have t67h := Is2.of (a := X0) (b := DD) (t := t67) ((t66h).km (op1 (f_okB h) 1 one_lt_two)) t67e
  have t68h := Is1.of (a := DD) (t := t68) (((t57h).selT X0 (0) le_X0).emb is_T) t68e
  have t69h := Is1.of (a := DD) (t := t69) ((t68h).ap (op1 (f_okR h) 0 one_pos)) t69e
  have t70h := Is2.of (a := X0) (b := DD) (t := t70) (((t65h).sub (((t57h).selT X0 (0) le_X0).dia (Vc vk))).add (t67h)) t70e
  have t71h := Is1.of (a := DD) (t := t71) ((t70h).stk (f_okY h)) t71e
  have t72h := Is1.of (a := DD) (t := t72) ((t71h).ap (op1 (f_okV1 h) 0 one_pos)) t72e
  have t73h := Is1.of (a := DD) (t := t73) (((t57h).selT X0 (0) le_X0).stk (f_okY h)) t73e
  have t74h := Is1.of (a := DD) (t := t74) ((t73h).ap (op1 (f_okV1 h) 0 one_pos)) t74e
  have t75h := Is1.of (a := DD) (t := t75) ((t74h).ap (op1 (f_okQ h) 0 one_pos)) t75e
  have t76h := Is1.of (a := DD) (t := t76) (((t57h).unit cF).ap (op1 (f_okQ h) 0 one_pos)) t76e
  have t77h := Is1.of (a := DD) (t := t77) (((t57h).selT X0 (0) le_X0).emb is_S) t77e
  have t78h := Is1.of (a := DD) (t := t78) ((((t57h).selT X0 (0) le_X0).unit z0).ap (op1 (f_okR h) 0 one_pos)) t78e
  have t79h := Is2.of (a := X0) (b := DD) (t := t79) (((t57h).selT X0 (0) le_X0).km (op1 (f_okB h) 0 two_pos)) t79e
  have t80h := Is2.of (a := X0) (b := DD) (t := t80) ((t66h).add (t79h)) t80e
  have t81h := Is1.of (a := DD) (t := t81) ((t80h).stk (f_okY h)) t81e
  have t82h := Is1.of (a := DD) (t := t82) ((t81h).ap (op1 (f_okV1 h) 0 one_pos)) t82e
  have t83h := Is1.of (a := DD) (t := t83) ((t74h).ap (op1 (f_okR h) 0 one_pos)) t83e
  have t84h := Is1.of (a := DD) (t := t84) (((t57h).unit cF).pi) t84e
  have t85h := Is1.of (a := DD) (t := t85) ((t84h).ap (op1 (f_okR h) 0 one_pos)) t85e
  have t86h := Is1.of (a := DD) (t := t86) (((((t77h).add ((t78h).smul (om0 : ℝ))).add (t82h)).sub (t83h)).add (t85h)) t86e
  have t87h := Is2.of (a := MF) (b := DD) (t := t87) (((t57h).selT MF (X0+1) le_MF).ap (op1 (f_okQ h) 0 one_pos)) t87e
  have t88h := Is2.of (a := X0) (b := DD) (t := t88) (((t63h).selT X0 (0) le_X0).ap (op1 (f_okR h) 0 one_pos)) t88e
  have t89h := Is2.of (a := X0) (b := DD) (t := t89) (((t63h).selT X0 (0) le_X0).km (op1 (f_okB h) 0 two_pos)) t89e
  have t90h := Is2.of (a := MF) (b := DD) (t := t90) (((t63h).selT MF (X0+1) le_MF).ap (op1 (f_okR h) 0 one_pos)) t90e
  have t91h := Is1.of (a := DD) (t := t91) (((t63h).selT X0 (0) le_X0).emb is_S) t91e
  have t92h := Is1.of (a := DD) (t := t92) ((((t63h).selT X0 (0) le_X0).unit z0).ap (op1 (f_okR h) 0 one_pos)) t92e
  have t93h := Is2.of (a := X0) (b := DD) (t := t93) ((t88h).add (t89h)) t93e
  have t94h := Is1.of (a := DD) (t := t94) ((t93h).stk (f_okY h)) t94e
  have t95h := Is1.of (a := DD) (t := t95) ((t94h).ap (op1 (f_okV1 h) 0 one_pos)) t95e
  have t96h := Is1.of (a := DD) (t := t96) (((t63h).selT X0 (0) le_X0).stk (f_okY h)) t96e
  have t97h := Is1.of (a := DD) (t := t97) ((t96h).ap (op1 (f_okV1 h) 0 one_pos)) t97e
  have t98h := Is1.of (a := DD) (t := t98) ((t97h).ap (op1 (f_okR h) 0 one_pos)) t98e
  have t99h := Is1.of (a := DD) (t := t99) (((t63h).unit cF).pi) t99e
  have t100h := Is1.of (a := DD) (t := t100) ((t99h).ap (op1 (f_okR h) 0 one_pos)) t100e
  have t101h := Is2.of (a := X0) (b := DD) (t := t101) ((((t64h).selT X0 (0) le_X0).sub (((t65h).sub (((t57h).selT X0 (0) le_X0).dia (Vc vk))).add (t67h))).sub ((t88h).add (t89h))) t101e
  have t102h := Is2.of (a := MF) (b := DD) (t := t102) ((((t64h).selT MF (X0+1) le_MF).sub (((t86h).emb (is_one MF)).add ((t87h).sub (((t57h).selT MF (X0+1) le_MF).dia (Vc vm1))))).sub (t90h)) t102e
  have t103h := Is2.of (a := XX) (b := DD) (t := t103) (((((t101h).sel XX (0)).add ((((t64h).unit cF).sub (((((t69h).sub ((((t57h).selT X0 (0) le_X0).unit z0).smul (eE : ℝ))).add (t72h)).sub (t75h)).add (((t76h).pi).sub ((((t57h).unit cF).sub (((t57h).unit cF).pi)).smul (2 : ℝ))))).unit (cF : Fin XX))).add ((t102h).sel XX (X0+1))).add (((((t64h).unit cA).sub (((t57h).unit cA).neg)).sub (((((t91h).add ((t92h).smul (om0 : ℝ))).add (t95h)).sub (t98h)).add (t100h))).unit (cA : Fin XX))) t103e
  have t104h := Is1.of (a := DD) (t := t104) ((t103h).unit z0) t104e
  have t105h := Is1.of (a := DD) (t := t105) ((t104h).ap (op1 (f_okV0 h) 0 one_pos)) t105e
  have t106h := Is2.of (a := XX) (b := DD) (t := t106) ((t105h).stk (f_okX h)) t106e
  have t107h := Is2.of (a := XX) (b := DD) (t := t107) ((t103h).sub (t106h)) t107e
  have t108h := Is2.of (a := XT) (b := DD) (t := t108) ((t107h).selT XT (X0) le_XT) t108e
  have t109h := Is2.of (a := XT) (b := DD) (t := t109) ((t108h).ap (op1 (f_okU1 h) 0 one_pos)) t109e
  have t110h := Is2.of (a := XX) (b := DD) (t := t110) ((((((((t107h).selT X0 (0) le_X0).sel XX (0)).sub (((t107h).unit z0).unit (z0 : Fin XX))).add ((t109h).sel XX (X0))).add ((t105h).unit (z0 : Fin XX))).dg2 pP).sub (t0h)) t110e
  refine step3 (v := fun i => gvec ix dr (0, i)) dr 1 (sg 3) d0 ((t48h).dg2 sG) ((t51h).dg2 sG) ((t53h).dg2 sG) w0e (t110h) (inj1 dr) (by vecs) fun v0 u0 st0 => ?_
  --> v0 : Fin XX × Fin DD → ℝ;  u0 : Is2 t110 v0
  --> st0 : net.Step (gvec ix dr) 1 (sg 3) (fun i => gvec ix dr (0, i)) v0 √(∑ s ∈ range 3, ∑ c ∈ range XX, ∑ i ∈ range DD, ((wh W0 (nl 0) (cf 0 s) c i - w0 s c i) / rexp (sg s) - 1 * rv dr (s + 1) c i) ^ 2)
  --> ⊢ (long)
  have t112h := Is2.of (a := XX) (b := DD) (t := t112) ((u0).smul (|sg 4| : ℝ)) t112e
  --> t112h : Is2 t112 (|sg 4| • v0)  ⊢ (long)
  have t113h := Is2.of (a := XX) (b := DD) (t := t113) ((t112h).dg2 pP) t113e
  --> t113h : Is2 t113 (diagonal (fv2 XX DD pP) *ᵥ |sg 4| • v0)  ⊢ (long)
  have t114h := Is2.of (a := XT) (b := DD) (t := t114) ((t113h).selT XT (X0) le_XT) t114e
  --> t114h : Is2 t114 (km (sel XX XT X0)ᵀ (diagonal (fv2 XX DD pP) *ᵥ |sg 4| • v0))  ⊢ (long)
  have t115h := Is2.of (a := XT) (b := DD) (t := t115) ((t114h).ap (op0 (f_okU1 h) 0 one_pos)) t115e
  --> t115h : Is2 t115 (kr (mx DD (iU1 + 0)) (km (sel XX XT X0)ᵀ (diagonal (fv2 XX DD pP) *ᵥ |sg 4| • v0)))
  --> ⊢ (long)
  have t116h := Is2.of (a := XX) (b := DD) (t := t116) (((((t113h).selT X0 (0) le_X0).sel XX (0)).sub (((t113h).unit z0).unit (z0 : Fin XX))).add ((t115h).sel XX (X0))) t116e
  --> t116h : Is2 t116 (km (sel XX X0 0) (km (sel XX X0 0)ᵀ (diagonal (fv2 XX DD pP) *ᵥ |sg 4| • v0)) - emb (Fin DD) (e1 z0) *ᵥ (emb (Fin DD) (e1 z0))ᵀ *ᵥ diagonal (fv2 XX DD pP) *ᵥ |sg 4| • v0 + km (sel XX XT X0) (kr (mx DD (iU1 + 0)) (km (sel XX XT X0)ᵀ (diagonal (fv2 XX DD pP) *ᵥ |sg 4| • v0))))
  --> ⊢ (long)
  have t117h := Is2.of (a := XX) (b := DD) (t := t117) (t116h) t117e
  --> t117h : Is2 t117 (km (sel XX X0 0) (km (sel XX X0 0)ᵀ (diagonal (fv2 XX DD pP) *ᵥ |sg 4| • v0)) - emb (Fin DD) (e1 z0) *ᵥ (emb (Fin DD) (e1 z0))ᵀ *ᵥ diagonal (fv2 XX DD pP) *ᵥ |sg 4| • v0 + km (sel XX XT X0) (kr (mx DD (iU1 + 0)) (km (sel XX XT X0)ᵀ (diagonal (fv2 XX DD pP) *ᵥ |sg 4| • v0))))
  --> ⊢ (long)
  have t118h := Is1.of (a := DD) (t := t118) ((t117h).stk (f_okX h)) t118e
  --> t118h : Is1 t118 ((stk XX iX)ᵀ *ᵥ (km (sel XX X0 0) (km (sel XX X0 0)ᵀ (diagonal (fv2 XX DD pP) *ᵥ |sg 4| • v0)) - emb (Fin DD) (e1 z0) *ᵥ (emb (Fin DD) (e1 z0))ᵀ *ᵥ diagonal (fv2 XX DD pP) *ᵥ |sg 4| • v0 + km (sel XX XT X0) (kr (mx DD (iU1 + 0)) (km (sel XX XT X0)ᵀ (diagonal (fv2 XX DD pP) *ᵥ |sg 4| • v0)))))
  --> ⊢ (long)
  have t119h := Is1.of (a := DD) (t := t119) ((t118h).ap (op0 (f_okV0 h) 0 one_pos)) t119e
  --> t119h : Is1 t119 (mx DD (iV0 + 0) *ᵥ (stk XX iX)ᵀ *ᵥ (km (sel XX X0 0) (km (sel XX X0 0)ᵀ (diagonal (fv2 XX DD pP) *ᵥ |sg 4| • v0)) - emb (Fin DD) (e1 z0) *ᵥ (emb (Fin DD) (e1 z0))ᵀ *ᵥ diagonal (fv2 XX DD pP) *ᵥ |sg 4| • v0 + km (sel XX XT X0) (kr (mx DD (iU1 + 0)) (km (sel XX XT X0)ᵀ (diagonal (fv2 XX DD pP) *ᵥ |sg 4| • v0)))))
  --> ⊢ (long)
  have t120h := Is1.of (a := DD) (t := t120) ((t113h).unit z0) t120e
  --> t120h : Is1 t120 ((emb (Fin DD) (e1 z0))ᵀ *ᵥ diagonal (fv2 XX DD pP) *ᵥ |sg 4| • v0)  ⊢ (long)
  have t121h := Is1.of (a := DD) (t := t121) ((t120h).ap (op0 (f_okV0 h) 0 one_pos)) t121e
  --> t121h : Is1 t121 (mx DD (iV0 + 0) *ᵥ (emb (Fin DD) (e1 z0))ᵀ *ᵥ diagonal (fv2 XX DD pP) *ᵥ |sg 4| • v0)
  --> ⊢ (long)
  have t122h := Is2.of (a := XX) (b := DD) (t := t122) (((t116h).sub ((t119h).unit (z0 : Fin XX))).add ((t121h).unit (z0 : Fin XX))) t122e
  have t123h := Is2.of (a := X0) (b := DD) (t := t123) (((t122h).selT X0 (0) le_X0).ap (op0 (f_okQ h) 0 one_pos)) t123e
  have t124h := Is2.of (a := X0) (b := DD) (t := t124) ((t122h).selT X0 (0) le_X0) t124e
  have t125h := Is2.of (a := X0) (b := DD) (t := t125) ((t124h).ap (op0 (f_okR h) 0 one_pos)) t125e
  have t126h := Is2.of (a := X0) (b := DD) (t := t126) ((t125h).km (op0 (f_okB h) 1 one_lt_two)) t126e
  have t127h := Is1.of (a := DD) (t := t127) ((t122h).unit cF) t127e
  have t128h := Is1.of (a := DD) (t := t128) ((t127h).ap (op0 (f_okR h) 0 one_pos)) t128e
  have t129h := Is1.of (a := DD) (t := t129) ((t127h).ap (op0 (f_okV1 h) 0 one_pos)) t129e
  have t130h := Is2.of (a := X0) (b := DD) (t := t130) ((t129h).stk (f_okY h)) t130e
  have t131h := Is2.of (a := X0) (b := DD) (t := t131) ((t130h).ap (op0 (f_okQ h) 0 one_pos)) t131e
  have t132h := Is2.of (a := X0) (b := DD) (t := t132) ((t130h).ap (op0 (f_okR h) 0 one_pos)) t132e
  have t133h := Is2.of (a := X0) (b := DD) (t := t133) ((t132h).km (op0 (f_okB h) 1 one_lt_two)) t133e
  have t134h := Is1.of (a := DD) (t := t134) (((t122h).unit cF).ap (op0 (f_okQ h) 0 one_pos)) t134e
  have t135h := Is1.of (a := DD) (t := t135) ((t134h).ap (op0 (f_okV1 h) 0 one_pos)) t135e
  have t136h := Is2.of (a := X0) (b := DD) (t := t136) ((t135h).stk (f_okY h)) t136e
  have t137h := Is1.of (a := DD) (t := t137) (((t122h).unit cF).pi) t137e
  have t138h := Is1.of (a := DD) (t := t138) ((t137h).ap (op0 (f_okQ h) 0 one_pos)) t138e
  have t139h := Is1.of (a := DD) (t := t139) (((t122h).selT MF (X0+1) le_MF).emb (is_one MF)) t139e
  have t140h := Is1.of (a := DD) (t := t140) ((t139h).ap (op0 (f_okR h) 0 one_pos)) t140e
  have t141h := Is1.of (a := DD) (t := t141) ((t139h).ap (op0 (f_okV1 h) 0 one_pos)) t141e
  have t142h := Is2.of (a := X0) (b := DD) (t := t142) ((t141h).stk (f_okY h)) t142e
  have t143h := Is2.of (a := X0) (b := DD) (t := t143) ((t142h).ap (op0 (f_okR h) 0 one_pos)) t143e
  have t144h := Is2.of (a := X0) (b := DD) (t := t144) ((t142h).km (op0 (f_okB h) 0 two_pos)) t144e
  have t145h := Is1.of (a := DD) (t := t145) ((t140h).ap (op0 (f_okV1 h) 0 one_pos)) t145e
  have t146h := Is2.of (a := X0) (b := DD) (t := t146) ((t145h).stk (f_okY h)) t146e
  have t147h := Is2.of (a := MF) (b := DD) (t := t147) (((t122h).selT MF (X0+1) le_MF).ap (op0 (f_okQ h) 0 one_pos)) t147e
  have t148h := Is2.of (a := X0) (b := DD) (t := t148) ((t124h).km (op0 (f_okB h) 0 two_pos)) t148e
  have t149h := Is2.of (a := MF) (b := DD) (t := t149) ((t122h).selT MF (X0+1) le_MF) t149e
  have t150h := Is2.of (a := MF) (b := DD) (t := t150) ((t149h).ap (op0 (f_okR h) 0 one_pos)) t150e
  have t151h := Is1.of (a := DD) (t := t151) ((t122h).unit cA) t151e
  have t152h := Is1.of (a := DD) (t := t152) ((t151h).ap (op0 (f_okR h) 0 one_pos)) t152e
  have t153h := Is1.of (a := DD) (t := t153) ((t151h).ap (op0 (f_okV1 h) 0 one_pos)) t153e
  have t154h := Is2.of (a := X0) (b := DD) (t := t154) ((t153h).stk (f_okY h)) t154e
  have t155h := Is2.of (a := X0) (b := DD) (t := t155) ((t154h).ap (op0 (f_okR h) 0 one_pos)) t155e
  have t156h := Is2.of (a := X0) (b := DD) (t := t156) ((t154h).km (op0 (f_okB h) 0 two_pos)) t156e
  have t157h := Is1.of (a := DD) (t := t157) ((t152h).ap (op0 (f_okV1 h) 0 one_pos)) t157e
  have t158h := Is2.of (a := X0) (b := DD) (t := t158) ((t157h).stk (f_okY h)) t158e
  have t159h := Is2.of (a := XX) (b := DD) (t := t159) ((((((t122h).selT X0 (0) le_X0).sel XX (0)).add (((t122h).unit cF).unit (cF : Fin XX))).add (((t122h).selT MF (X0+1) le_MF).sel XX (X0+1))).add (((t122h).unit cA).unit (cA : Fin XX))) t159e
  have t160h := Is2.of (a := X0) (b := DD) (t := t160) (((((t123h).sub (((t122h).selT X0 (0) le_X0).dia (Vc vk))).add (t126h)).add (((((t128h).emb is_T).sub ((((t122h).unit cF).unit (z0 : Fin X0)).smul (eE : ℝ))).add (((t131h).sub ((t130h).dia (Vc vk))).add (t133h))).sub (t136h))).add (((((t139h).emb is_S).add (((t140h).unit (z0 : Fin X0)).smul (om0 : ℝ))).add ((t143h).add (t144h))).sub (t146h))) t160e
  have t161h := Is2.of (a := MF) (b := DD) (t := t161) ((t147h).sub (((t122h).selT MF (X0+1) le_MF).dia (Vc vm1))) t161e
  have t162h := Is2.of (a := XX) (b := DD) (t := t162) (((((t160h).sel XX (0)).add ((((t138h).sub ((((t122h).unit cF).sub (((t122h).unit cF).pi)).smul (2 : ℝ))).add ((t140h).pi)).unit (cF : Fin XX))).add ((t161h).sel XX (X0+1))).add ((((t122h).unit cA).neg).unit (cA : Fin XX))) t162e
  have t163h := Is2.of (a := X0) (b := DD) (t := t163) (((t125h).add (t148h)).add (((((t151h).emb is_S).add (((t152h).unit (z0 : Fin X0)).smul (om0 : ℝ))).add ((t155h).add (t156h))).sub (t158h))) t163e
  have t164h := Is2.of (a := XX) (b := DD) (t := t164) ((((t163h).sel XX (0)).add (((t152h).pi).unit (cF : Fin XX))).add ((t150h).sel XX (X0+1))) t164e
  have d1 := fun s => is_g (g_raw h) (W := W1) (dot := dot1) (m := nl 1) (by rw [dot1e]; exact dot_split (by rw [dot1_1e]; dots) (by rw [dot1_2e]; dots)) (by rw [W1e]; exact fun _ => sm_pack ..) (cf 1 s) Y1e
  --> d1 : ∀ (s : ℕ), Is2 (fun a i => ∑ l ∈ range (min (nl 1) 20), cf 1 s l * (Y1 a (i / 12) (i % 12) l - Y1 a (i / 12) (i % 12) 0 - (Y1 a (i / 12) 12 l - Y1 a (i / 12) 12 0))) (gP.mat XX DD *ᵥ fv2 XX DD (wh W1 (nl 1) (cf 1 s)))
  --> ⊢ (long)
  have t166h := Is1.of (a := DD) (t := t166) ((t159h).stk (f_okX h)) t166e
  have t167h := Is2.of (a := XX) (b := DD) (t := t167) ((t166h).stk (f_okX h)) t167e
  have t168h := Is2.of (a := XX) (b := DD) (t := t168) ((t167h).add (((d1 0).of (congrFun y1e 0)).dg2 sG)) t168e
  have t169h := Is1.of (a := DD) (t := t169) ((t162h).stk (f_okX h)) t169e
  have t170h := Is2.of (a := XX) (b := DD) (t := t170) ((t169h).stk (f_okX h)) t170e
  have t171h := Is2.of (a := XX) (b := DD) (t := t171) ((t170h).add (((d1 1).of (congrFun y1e 1)).dg2 sG)) t171e
  have t172h := Is1.of (a := DD) (t := t172) ((t164h).stk (f_okX h)) t172e
  have t173h := Is2.of (a := XX) (b := DD) (t := t173) ((t172h).stk (f_okX h)) t173e
  have t174h := Is2.of (a := XX) (b := DD) (t := t174) ((t173h).add (((d1 2).of (congrFun y1e 2)).dg2 sG)) t174e
  have t175h := Is2.of (a := XX) (b := DD) (t := t175) (((t168h).smul (dl+2*nu 0 : ℝ)).sub (t171h)) t175e
  have t176h := Is2.of (a := X0) (b := DD) (t := t176) (((t168h).selT X0 (0) le_X0).ap (op1 (f_okQ h) 0 one_pos)) t176e
  have t177h := Is2.of (a := X0) (b := DD) (t := t177) (((t168h).selT X0 (0) le_X0).ap (op1 (f_okR h) 0 one_pos)) t177e
  have t178h := Is2.of (a := X0) (b := DD) (t := t178) ((t177h).km (op1 (f_okB h) 1 one_lt_two)) t178e
  have t179h := Is1.of (a := DD) (t := t179) (((t168h).selT X0 (0) le_X0).emb is_T) t179e
  have t180h := Is1.of (a := DD) (t := t180) ((t179h).ap (op1 (f_okR h) 0 one_pos)) t180e
  have t181h := Is2.of (a := X0) (b := DD) (t := t181) (((t176h).sub (((t168h).selT X0 (0) le_X0).dia (Vc vk))).add (t178h)) t181e
  have t182h := Is1.of (a := DD) (t := t182) ((t181h).stk (f_okY h)) t182e
  have t183h := Is1.of (a := DD) (t := t183) ((t182h).ap (op1 (f_okV1 h) 0 one_pos)) t183e
  have t184h := Is1.of (a := DD) (t := t184) (((t168h).selT X0 (0) le_X0).stk (f_okY h)) t184e
  have t185h := Is1.of (a := DD) (t := t185) ((t184h).ap (op1 (f_okV1 h) 0 one_pos)) t185e
  have t186h := Is1.of (a := DD) (t := t186) ((t185h).ap (op1 (f_okQ h) 0 one_pos)) t186e
  have t187h := Is1.of (a := DD) (t := t187) (((t168h).unit cF).ap (op1 (f_okQ h) 0 one_pos)) t187e
  have t188h := Is1.of (a := DD) (t := t188) (((t168h).selT X0 (0) le_X0).emb is_S) t188e
  have t189h := Is1.of (a := DD) (t := t189) ((((t168h).selT X0 (0) le_X0).unit z0).ap (op1 (f_okR h) 0 one_pos)) t189e
  have t190h := Is2.of (a := X0) (b := DD) (t := t190) (((t168h).selT X0 (0) le_X0).km (op1 (f_okB h) 0 two_pos)) t190e
  have t191h := Is2.of (a := X0) (b := DD) (t := t191) ((t177h).add (t190h)) t191e
  have t192h := Is1.of (a := DD) (t := t192) ((t191h).stk (f_okY h)) t192e
  have t193h := Is1.of (a := DD) (t := t193) ((t192h).ap (op1 (f_okV1 h) 0 one_pos)) t193e
  have t194h := Is1.of (a := DD) (t := t194) ((t185h).ap (op1 (f_okR h) 0 one_pos)) t194e
  have t195h := Is1.of (a := DD) (t := t195) (((t168h).unit cF).pi) t195e
  have t196h := Is1.of (a := DD) (t := t196) ((t195h).ap (op1 (f_okR h) 0 one_pos)) t196e
  have t197h := Is1.of (a := DD) (t := t197) (((((t188h).add ((t189h).smul (om0 : ℝ))).add (t193h)).sub (t194h)).add (t196h)) t197e
  have t198h := Is2.of (a := MF) (b := DD) (t := t198) (((t168h).selT MF (X0+1) le_MF).ap (op1 (f_okQ h) 0 one_pos)) t198e
  have t199h := Is2.of (a := X0) (b := DD) (t := t199) (((t174h).selT X0 (0) le_X0).ap (op1 (f_okR h) 0 one_pos)) t199e
  have t200h := Is2.of (a := X0) (b := DD) (t := t200) (((t174h).selT X0 (0) le_X0).km (op1 (f_okB h) 0 two_pos)) t200e
  have t201h := Is2.of (a := MF) (b := DD) (t := t201) (((t174h).selT MF (X0+1) le_MF).ap (op1 (f_okR h) 0 one_pos)) t201e
  have t202h := Is1.of (a := DD) (t := t202) (((t174h).selT X0 (0) le_X0).emb is_S) t202e
  have t203h := Is1.of (a := DD) (t := t203) ((((t174h).selT X0 (0) le_X0).unit z0).ap (op1 (f_okR h) 0 one_pos)) t203e
  have t204h := Is2.of (a := X0) (b := DD) (t := t204) ((t199h).add (t200h)) t204e
  have t205h := Is1.of (a := DD) (t := t205) ((t204h).stk (f_okY h)) t205e
  have t206h := Is1.of (a := DD) (t := t206) ((t205h).ap (op1 (f_okV1 h) 0 one_pos)) t206e
  have t207h := Is1.of (a := DD) (t := t207) (((t174h).selT X0 (0) le_X0).stk (f_okY h)) t207e
  have t208h := Is1.of (a := DD) (t := t208) ((t207h).ap (op1 (f_okV1 h) 0 one_pos)) t208e
  have t209h := Is1.of (a := DD) (t := t209) ((t208h).ap (op1 (f_okR h) 0 one_pos)) t209e
  have t210h := Is1.of (a := DD) (t := t210) (((t174h).unit cF).pi) t210e
  have t211h := Is1.of (a := DD) (t := t211) ((t210h).ap (op1 (f_okR h) 0 one_pos)) t211e
  have t212h := Is2.of (a := X0) (b := DD) (t := t212) ((((t175h).selT X0 (0) le_X0).sub (((t176h).sub (((t168h).selT X0 (0) le_X0).dia (Vc vk))).add (t178h))).sub ((t199h).add (t200h))) t212e
  have t213h := Is2.of (a := MF) (b := DD) (t := t213) ((((t175h).selT MF (X0+1) le_MF).sub (((t197h).emb (is_one MF)).add ((t198h).sub (((t168h).selT MF (X0+1) le_MF).dia (Vc vm1))))).sub (t201h)) t213e
  have t214h := Is2.of (a := XX) (b := DD) (t := t214) (((((t212h).sel XX (0)).add ((((t175h).unit cF).sub (((((t180h).sub ((((t168h).selT X0 (0) le_X0).unit z0).smul (eE : ℝ))).add (t183h)).sub (t186h)).add (((t187h).pi).sub ((((t168h).unit cF).sub (((t168h).unit cF).pi)).smul (2 : ℝ))))).unit (cF : Fin XX))).add ((t213h).sel XX (X0+1))).add (((((t175h).unit cA).sub (((t168h).unit cA).neg)).sub (((((t202h).add ((t203h).smul (om0 : ℝ))).add (t206h)).sub (t209h)).add (t211h))).unit (cA : Fin XX))) t214e
  have t215h := Is1.of (a := DD) (t := t215) ((t214h).unit z0) t215e
  have t216h := Is1.of (a := DD) (t := t216) ((t215h).ap (op1 (f_okV0 h) 0 one_pos)) t216e
  have t217h := Is2.of (a := XX) (b := DD) (t := t217) ((t216h).stk (f_okX h)) t217e
  have t218h := Is2.of (a := XX) (b := DD) (t := t218) ((t214h).sub (t217h)) t218e
  have t219h := Is2.of (a := XT) (b := DD) (t := t219) ((t218h).selT XT (X0) le_XT) t219e
  have t220h := Is2.of (a := XT) (b := DD) (t := t220) ((t219h).ap (op1 (f_okU1 h) 0 one_pos)) t220e
  have t221h := Is2.of (a := XX) (b := DD) (t := t221) ((((((((t218h).selT X0 (0) le_X0).sel XX (0)).sub (((t218h).unit z0).unit (z0 : Fin XX))).add ((t220h).sel XX (X0))).add ((t216h).unit (z0 : Fin XX))).dg2 pP).sub (u0)) t221e
  refine step3 (v := v0) dr 0 (sg 4) d1 ((t159h).dg2 sG) ((t162h).dg2 sG) ((t164h).dg2 sG) w1e (t221h) (inj0 dr) (by vecs) fun v1 u1 st1 => ?_
  --> v1 : Fin XX × Fin DD → ℝ;  u1 : Is2 t221 v1
  --> st1 : net.Step (gvec ix dr) 0 (sg 4) v0 v1 √(∑ s ∈ range 3, ∑ c ∈ range XX, ∑ i ∈ range DD, ((wh W1 (nl 1) (cf 1 s) c i - w1 s c i) / rexp (sg s) - 0) ^ 2)
  --> ⊢ (long)
  exact fun e => ⟨_, _, ((Net.Ch.first st0).next st1), (u1).last e⟩

end Phi
end
end

section -- P.Pair


noncomputable section
namespace Phi
set_option maxHeartbeats 300000
set_option autoImplicit false
open Finset Filter Topology Real
open Matrix MvPolynomial RealInnerProductSpace
/-! The interaction applied to a state of two particles. -/
fins σ ι
section
variable (u v : σ → ℝ) (f g : P σ) {p : P σ} {d m : ℕ} (M : Mat σ σ)
def prj (d : ℕ) (f : P σ) : P σ := wk (homogeneousComponent d (Gam 1 1 f))
lemma prj_mem : prj d f ∈ Chaos d := ⟨_, homogeneousComponent_mem .., rfl⟩
lemma co_prj (α) : co α (prj d f) = if dg α = d then co α f else 0 := by rw [prj, co_wk, coeff_homogeneousComponent, Finsupp.degree_eq_sum]; /-> ⊢ (if ∑ i, α i = d then coeff α ((Gam 1 1) f) else 0) = if dg α = d then (co α) f else 0 -/ rfl
lemma prj_eq : p ∈ Chaos m → prj d p = if d = m then p else 0 := by
  rintro ⟨G, h, rfl⟩; /-> G : P σ;  h : G ∈ ↑(homogeneousSubmodule σ ℝ m)  ⊢ prj d (wk G) = if d = m then wk G else 0 -/ simp [prj, show Gam 1 1 (wk G) = G by simp [wk, Gam_Gam], homogeneousComponent_of_mem h, apply_ite wk]
lemma form_prj (w) : form w (prj d f) g = form (fun α => if dg α = d then w α else 0) f g := tsum_congr fun _ => by simp [co_prj]
lemma form_prj' (w) : form w f (prj d g) = form (fun α => if dg α = d then w α else 0) f g := tsum_congr fun _ => by simp [co_prj]
lemma inner_prj (h : p ∈ Chaos d) : ⟪f, p⟫ = ⟪prj d f, p⟫ := by rw [← form_one, ← form_one, form_prj, ← form_prj', prj_eq h, if_pos rfl]
lemma zn_prj (z) : zn z (prj d f) = z ^ d * form (fun α => if dg α = d then 1 else 0) f f := by simp +contextual [zn, form_prj, form_prj', ← form_wmul]
lemma zn_prj_le {z} (h : 0 ≤ z) : zn z (prj d f) ≤ z ^ d * ‖f‖ ^ 2 := by rw [zn_prj, ← zn_one]; gcongr; /-> ⊢ form (fun α => if dg α = d then 1 else 0) f f ≤ zn 1 f -/ exact form_mono fun _ _ => by split <;> simp
lemma der_e1 (k) : der (e1 k) f = pderiv k f := by simp [der_eq, Pi.single_apply]
lemma cre_sum : cre v f = ∑ k, v k • cre (e1 k) f := by simp [cre_eq, Pi.single_apply]
lemma euler_cre : p ∈ Chaos d → (d : ℝ) • p = ∑ k, cre (e1 k) (pderiv k p) := by
  rintro ⟨G, h, rfl⟩
  --> G : P σ;  h : G ∈ ↑(homogeneousSubmodule σ ℝ d)  ⊢ ↑d • wk G = ∑ k, (cre (e1 k)) ((pderiv k) (wk G))
  rw [← map_smul, Nat.cast_smul_eq_nsmul, ← IsHomogeneous.sum_X_mul_pderiv h]; /-> ⊢ wk (∑ i, X i * (pderiv i) G) = ∑ k, (cre (e1 k)) ((pderiv k) (wk G)) -/ simp [wk_X, cre_eq, Pi.single_apply, pd_wk]
lemma sum_cre {U : σ → P σ} (h : ∀ k, U k ∈ Chaos d) : ∑ k, cre (e1 k) (U k) ∈ Chaos (d + 1) := sum_mem fun k _ => chaos_cre _ (h k)
lemma chaos_der (h : p ∈ Chaos (d + 1)) : der v p ∈ Chaos d := der_eq v p ▸ sum_mem fun k _ => Submodule.smul_mem _ _ (chaos_pd k h)

def Up2 := ∑ k, cre (e1 k) (cre (M k) f)
def Dn2 := ∑ k, der (M k) (der (e1 k) f)
lemma inner_Up2 : ⟪Up2 f M, g⟫ = ⟪f, Dn2 g M⟫ := by simp only [Up2, Dn2, sum_inner, inner_sum, inner_cre]
lemma exists_Up2 (h : p ∈ Chaos 2) : ∃ M : Mat σ σ, (∀ j k, M j k = M k j) ∧ Up2 1 M = p := by
  have z {p : P σ} : p ∈ Chaos 0 → Ex p • 1 = p := by
    rintro ⟨G, h, rfl⟩; rw [totalDegree_eq_zero_iff_eq_C.1 ((totalDegree_zero_iff_isHomogeneous _).2 h)]; /-> G : P σ;  h : G ∈ ↑(homogeneousSubmodule σ ℝ 0)  ⊢ Ex (wk (C (coeff 0 G))) • 1 = wk (C (coeff 0 G)) -/ simp [wk, smul_eq_C_mul]
  refine ⟨fun k j => 2⁻¹ * Ex (pderiv j (pderiv k p)), fun j k => by simp only [pd_comm j], ?_⟩
  --> ⊢ (Up2 1 fun k j => 2⁻¹ * Ex ((pderiv j) ((pderiv k) p))) = p
  simp only [Up2, cre_sum (fun _ => _ * _), mul_smul, ← smul_sum, ← map_smul _ (Ex _), z (chaos_pd _ (chaos_pd _ h)), ← euler_cre (chaos_pd _ h)]
  --> ⊢ ∑ x, (cre (e1 x)) (2⁻¹ • ↑1 • (pderiv x) p) = p
  simp [← smul_sum, ← euler_cre h]

variable {M} (sy : ∀ j k, M j k = M k j)
include sy in
lemma mul_Up2 : f * Up2 1 M = Up2 f M + (2 : ℝ) • ∑ k, cre (e1 k) (der (M k) f) + Dn2 f M := by
  have : ∑ k, cre (e1 k) (der (M k) f) = ∑ k, cre (M k) (der (e1 k) f) := by
    simp only [cre_sum (M _), der_e1, der_eq (M _), map_sum, map_smul]; rw [sum_comm]; /-> ⊢ ∑ y, ∑ x, M x y • (cre (e1 x)) ((pderiv y) f) = ∑ x, ∑ k, M x k • (cre (e1 k)) ((pderiv x) f) -/ simp only [sy]
  rw [two_smul]; nth_rw 1 [this]; simp only [Up2, Dn2, mul_sum, ← sum_add_distrib]
  --> ⊢ ∑ i, f * (cre (e1 i)) ((cre (M i)) 1) = ∑ x, ((cre (e1 x)) ((cre (M x)) f) + ((cre (M x)) ((der (e1 x)) f) + (cre (e1 x)) ((der (M x)) f)) + (der (M x)) ((der (e1 x)) f))
  exact sum_congr rfl fun k _ => by simp [cre_def, der_comm (M k)]; /-> k : σ;  x✝ : k ∈ univ  ⊢ f * (lin (e1 k) * lin (M k) - (der (e1 k)) (lin (M k))) = lin (e1 k) * (lin (M k) * f - (der (M k)) f) - (lin (M k) * (der (e1 k)) f + f * (der (e1 k)) (lin (M k)) - (der (e1 k)) ((der (M k)) f)) + (lin (M k) * (der (e1 k)) f - (der (e1 k)) ((der (M k)) f) + (lin (e1 k) * (der (M k)) f - (der (e1 k)) ((der (M k)) f))) + (der (e1 k)) ((der (M k)) f) -/ ring
include sy in
lemma norm_Up2 : ‖Up2 f M‖ ^ 2 = 2 * (∑ k, nsq (M k)) * ‖f‖ ^ 2 + 4 * ∑ k, ‖der (M k) f‖ ^ 2 + ‖Dn2 f M‖ ^ 2 := by
  have a (v f) : der v (Up2 f M) = Up2 (der v f) M + (2 : ℝ) • ∑ k, v k • cre (M k) f := by
    have : ∑ k, (v ⬝ᵥ M k) • cre (e1 k) f = ∑ k, v k • cre (M k) f := by simp only [cre_sum (M _), dotProduct, sum_smul, smul_sum, mul_smul]; rw [sum_comm]; /-> ⊢ ∑ y, ∑ x, v y • M x y • (cre (e1 x)) f = ∑ x, ∑ x_1, v x • M x x_1 • (cre (e1 x_1)) f -/ simp only [sy]
    simp [Up2, der_cre, sum_add_distrib, this, two_smul, add_assoc]
  have b : ∑ k, ∑ j, M k j * ⟪pderiv k f, der (M j) f⟫ = ∑ j, ⟪der (M j) f, der (M j) f⟫ := by
    rw [sum_comm]; congr! 1 with j; nth_rw 2 [der_eq]; /-> j : σ;  a✝ : j ∈ univ  ⊢ ∑ x, M x j * ⟪(pderiv x) f, (der (M j)) f⟫ = ⟪∑ k, M j k • (pderiv k) f, (der (M j)) f⟫ -/ simp only [sum_inner, real_inner_smul_left, sy j]
  rw [← real_inner_self_eq_norm_sq, inner_Up2, real_inner_comm, Dn2]
  --> ⊢ ⟪∑ k, (der (M k)) ((der (e1 k)) (Up2 f M)), f⟫ = …
  simp [a, Pi.single_apply, der_cre, sum_inner, inner_add_left, real_inner_smul_left, inner_Up2, inner_cre, sum_add_distrib, ← mul_sum, ← sum_mul]
  --> ⊢ ∑ x, ⟪(der (M x)) ((der (e1 x)) f), Dn2 f M⟫ + 2 * ∑ i, ∑ x, M i x * ⟪(der (e1 i)) f, (der (M x)) f⟫ + (2 * ∑ i, ‖(der (M i)) f‖ ^ 2 + 2 * ((∑ i, M i ⬝ᵥ M i) * ‖f‖ ^ 2)) = …
  rw [← sum_inner, ← Dn2]; simp [der_e1, b, nsq]; /-> ⊢ ‖Dn2 f M‖ ^ 2 + 2 * ∑ x, ‖(der (M x)) f‖ ^ 2 + (2 * ∑ x, ‖(der (M x)) f‖ ^ 2 + 2 * ((∑ i, M i ⬝ᵥ M i) * ‖f‖ ^ 2)) = (2 * ∑ i, M i ⬝ᵥ M i) * ‖f‖ ^ 2 + 4 * ∑ k, ‖(der (M k)) f‖ ^ 2 + ‖Dn2 f M‖ ^ 2 -/ ring

def Wp (m : ℕ) := wk (lin v ^ m)
lemma Wp_zero : Wp v 0 = 1 := by simp [Wp, wk]
lemma Wp_succ : Wp v (m + 1) = cre v (Wp v m) := by rw [Wp, pow_succ', wk_lin, Wp]
lemma Wp_mem : Wp v m ∈ Chaos m := by induction m; rw [Wp_zero]; exact chaos_C 1; rw [Wp_succ]; /-> a✝ : Wp v n✝ ∈ Chaos n✝  ⊢ (cre v) (Wp v n✝) ∈ Chaos (n✝ + 1) -/ exact chaos_cre _ ‹_›
lemma der_Wp : der u (Wp v (m + 1)) = ((m + 1) * u ⬝ᵥ v) • Wp v m := by
  trans wk (der u (lin v ^ (m + 1))); /-> ⊢ (der u) (Wp v (m + 1)) = wk ((der u) (lin v ^ (m + 1))) -/ simp only [Wp, der_eq, map_sum, map_smul, pd_wk]
  --> ⊢ wk ((der u) (lin v ^ (m + 1))) = ((↑m + 1) * u ⬝ᵥ v) • Wp v m
  rw [Wp, ← map_smul]; congr 1; simp [der_lin, smul_eq_C_mul]; /-> ⊢ (↑m + 1) * (lin v ^ m * C (u ⬝ᵥ v)) = (↑m + 1) * C (u ⬝ᵥ v) * lin v ^ m -/ ring
lemma inner_Wp : ⟪Wp u m, Wp v m⟫ = m.factorial * (u ⬝ᵥ v) ^ m := by
  induction m; simp [Wp_zero]; rw [Wp_succ, inner_cre, der_Wp]; simp [real_inner_smul_right, Nat.factorial_succ, *]; /-> a✝ : ⟪Wp u n✝, Wp v n✝⟫ = ↑n✝.factorial * (u ⬝ᵥ v) ^ n✝  ⊢ (↑n✝ + 1) * u ⬝ᵥ v * (↑n✝.factorial * (u ⬝ᵥ v) ^ n✝) = (↑n✝ + 1) * ↑n✝.factorial * (u ⬝ᵥ v) ^ (n✝ + 1) -/ ring
lemma schur_Wp {v : ι → σ → ℝ} {i} (h : ∀ x, ∑ y, |v x ⬝ᵥ v y| ^ m ≤ i) (c : ι → ℝ) : ‖∑ x, c x • Wp (v x) m‖ ^ 2 ≤ m.factorial * ∑ x, c x ^ 2 * i := by
  grw [← sum_le_sum fun x _ => mul_le_mul_of_nonneg_left (h x) (sq_nonneg (c x)), ← real_inner_self_eq_norm_sq]; simp only [sum_inner, inner_sum, real_inner_smul_left, real_inner_smul_right, inner_Wp, mul_sum]
  --> ⊢ ∑ x, ∑ x_1, c x * (c x_1 * (↑m.factorial * (v x_1 ⬝ᵥ v x) ^ m)) ≤ ∑ x, ∑ i, ↑m.factorial * (c x ^ 2 * |v x ⬝ᵥ v i| ^ m)
  have a (f g : ι → ι → ℝ) (h : ∀ x y, f x y ≤ (g x y + g y x) / 2) : ∑ x, ∑ y, f x y ≤ ∑ x, ∑ y, g x y := by
    grw [h]; simp only [← sum_div, sum_add_distrib]; rw [sum_comm]; /-> ⊢ (∑ y, ∑ x, g x y + ∑ x, ∑ x_1, g x_1 x) / 2 ≤ ∑ y, ∑ x, g x y -/ simp
  refine a _ _ fun x y => ?_
  --> x y : ι
  --> ⊢ c x * (c y * (↑m.factorial * (v y ⬝ᵥ v x) ^ m)) ≤ (↑m.factorial * (c x ^ 2 * |v x ⬝ᵥ v y| ^ m) + ↑m.factorial * (c y ^ 2 * |v y ⬝ᵥ v x| ^ m)) / 2
  grw [le_abs_self (c x * _), dotProduct_comm (v y)]; simp only [abs_mul, abs_pow, Nat.abs_cast, ← sq_abs (c _)]
  --> ⊢ |c x| * (|c y| * (↑m.factorial * |v x ⬝ᵥ v y| ^ m)) ≤ (↑m.factorial * (|c x| ^ 2 * |v x ⬝ᵥ v y| ^ m) + ↑m.factorial * (|c y| ^ 2 * |v x ⬝ᵥ v y| ^ m)) / 2
  linear_combination m.factorial * |v x ⬝ᵥ v y| ^ m / 2 * two_mul_le_add_sq |c x| |c y|

def Pair (V : P σ) (b c t : ℝ) : Prop := ∀ f, ∀ e ∈ Set.Icc 0 1, e * ⟪prj 2 f, V * prj 2 f⟫ - 2 * ⟪f, V * prj 2 f⟫ ≤ 2 * ‖prj 2 f‖ * (b * ‖prj 4 f‖ + c * ‖prj 6 f‖) + t * ‖f‖ ^ 2

lemma pair_of {v : ι → σ → ℝ} {a i b c : ℝ} {V} (a0 : 0 < a) (i0 : 0 ≤ i) (h1 : ∀ w, ∑ x, (w ⬝ᵥ v x) ^ 2 ≤ nsq w / (2 * a)) (h2 : ∀ x, ∑ y, |v x ⬝ᵥ v y| ^ 2 ≤ 0.126 / a)
    (h3 : ∀ x, ∑ y, |v x ⬝ᵥ v y| ^ 3 ≤ i / a) (e : V = ∑ x, (a / 4) • Wp (v x) 4) (b0 : 24 * i ≤ b) (c0 : ‖V‖ ^ 2 + 6 * i + 0.15 ≤ c) : Pair V √b √c 0 := fun f t t0 => by
  --> ⊢ t * ⟪prj 2 f, V * prj 2 f⟫ - 2 * ⟪f, V * prj 2 f⟫ ≤ 2 * ‖prj 2 f‖ * (√b * ‖prj 4 f‖ + √c * ‖prj 6 f‖) + 0 * ‖f‖ ^ 2
  obtain ⟨M, sy, m⟩ := exists_Up2 (prj_mem f)
  --> M : Mat σ σ;  sy : ∀ (j k : σ), M j k = M k j;  m : Up2 1 M = prj 2 f
  have v4 : V ∈ Chaos 4 := e ▸ sum_mem fun _ _ => Submodule.smul_mem _ _ (Wp_mem _)
  have n : ‖prj 2 f‖ ^ 2 = 2 * ∑ k, nsq (M k) := by simp [← m, norm_Up2 _ sy, Dn2]
  have k1 : ∑ k, ‖der (M k) V‖ ^ 2 ≤ 3 / 2 * i * ‖prj 2 f‖ ^ 2 := by
    simp only [n, mul_sum, e, map_sum, Derivation.map_smul, der_Wp, smul_smul]; gcongr 1
    --> x : σ;  a✝ : x ∈ univ
    --> ⊢ ‖∑ x_1, (a / 4 * ((↑3 + 1) * M x ⬝ᵥ v x_1)) • Wp (v x_1) 3‖ ^ 2 ≤ 3 / 2 * i * (2 * nsq (M x))
    grw [schur_Wp h3]; simp only [mul_pow, ← sum_mul, ← mul_sum]; grw [h1]; norm_num [Nat.factorial]; apply le_of_eq; /-> ⊢ 6 * ((a / 4) ^ 2 * (16 * (nsq (M x) / (2 * a))) * (i / a)) = 3 / 2 * i * (2 * nsq (M x)) -/ field
  obtain ⟨w, d⟩ : ∃ w : ι → ℝ, ∀ x m, Dn2 (Wp (v x) (m + 2)) M = ((m + 2) * (m + 1) * w x) • Wp (v x) m := ⟨fun x => ∑ k, e1 k ⬝ᵥ v x * M k ⬝ᵥ v x, fun x m => by
    --> x : ι;  m : ℕ
    --> ⊢ Dn2 (Wp (v x) (m + 2)) M = ((↑m + 2) * (↑m + 1) * (fun x => ∑ k, e1 k ⬝ᵥ v x * M k ⬝ᵥ v x) x) • Wp (v x) m
    simp only [Dn2, Derivation.map_smul, der_Wp, mul_sum, sum_smul]; congr! 1; push_cast; /-> x✝ : σ;  a✝ : x✝ ∈ univ  ⊢ ((↑m + 1 + 1) * e1 x✝ ⬝ᵥ v x) • ((↑m + 1) * M x✝ ⬝ᵥ v x) • Wp (v x) m = ((↑m + 2) * (↑m + 1) * (e1 x✝ ⬝ᵥ v x * M x✝ ⬝ᵥ v x)) • Wp (v x) m -/ module⟩
  have q : Dn2 V M = ∑ x, (3 * a * w x) • Wp (v x) 2 := by
    simp only [Dn2, e, map_sum, Derivation.map_smul]; rw [sum_comm]; congr! 1; rw [← smul_sum, ← Dn2, d]; push_cast; /-> x✝ : ι;  a✝ : x✝ ∈ univ  ⊢ (a / 4) • ((2 + 2) * (2 + 1) * w x✝) • Wp (v x✝) 2 = (3 * a * w x✝) • Wp (v x✝) 2 -/ module
  have r : ⟪prj 2 f, Dn2 V M⟫ = ∑ x, 6 * a * w x ^ 2 := by simp [q, ← m, inner_sum, real_inner_smul_right, inner_Up2 _ (Wp ..), d, Wp_zero]; congr! 1; /-> x✝ : ι;  a✝ : x✝ ∈ univ  ⊢ 3 * a * w x✝ * (2 * w x✝) = 6 * a * w x✝ ^ 2 -/ ring
  have k2 : ‖Dn2 V M‖ ≤ 0.378 * ‖prj 2 f‖ := le_of_sq_le_mul (by positivity) (by
    --> ⊢ ‖Dn2 V M‖ ^ 2 ≤ 0.378 * ‖prj 2 f‖ * ‖Dn2 V M‖
    grw [mul_assoc, ← real_inner_le_norm, r, q, schur_Wp h2, mul_sum, mul_sum]; gcongr 1; norm_num; apply le_of_eq; /-> i0 : 0 ≤ i✝;  h3 : ∀ (x : ι), ∑ y, |v x ⬝ᵥ v y| ^ 3 ≤ i✝ / a;  b0 : 24 * i✝ ≤ b;  c0 : ‖V‖ ^ 2 + 6 * i✝ + 0.15 ≤ c;  k1 : ∑ k, ‖(der (M k)) V‖ ^ 2 ≤ 3 / 2 * i✝ * ‖prj 2 f‖ ^ 2;  i : ι;  a✝ : i ∈ univ  ⊢ 2 * ((3 * a * w i) ^ 2 * (63 / 500 / a)) = 189 / 500 * (6 * a * w i ^ 2) -/ field)
  have u := sum_cre fun k => chaos_der (M k) v4
  --> u : ∑ k, (cre (e1 k)) ((der (M k)) V) ∈ Chaos (3 + 1)
  have s {x y : P σ} {c} (h : ‖x‖ ^ 2 ≤ c * ‖y‖ ^ 2) (g) : -(‖g‖ * (√c * ‖y‖)) ≤ ⟪g, x⟫ :=
    neg_le_of_abs_le (by grw [abs_real_inner_le_norm, le_sqrt_of_sq_le h]; /-> c0 : ‖V‖ ^ 2 + 6 * i + 0.15 ≤ c✝;  x y : P σ;  h : ‖x‖ ^ 2 ≤ c * ‖y‖ ^ 2;  g : P σ  ⊢ ‖g‖ * √(c * ‖y‖ ^ 2) ≤ ‖g‖ * (√c * ‖y‖) -/ simp [sq_nonneg])
  have k4 := @s ((2 : ℝ) • ∑ k, cre (e1 k) (der (M k) V)) (prj 2 f) b (by
    --> ⊢ ‖2 • ∑ k, (cre (e1 k)) ((der (M k)) V)‖ ^ 2 ≤ b * ‖prj 2 f‖ ^ 2
    grw [norm_smul, mul_pow, chaos_dual (fun k => der (M k) V) u (by simp only [sum_inner, inner_cre, der_e1]), k1, ← b0]; norm_num; linarith) (prj 4 f)
  --> k4 : -(‖prj 4 f‖ * (√b * ‖prj 2 f‖)) ≤ ⟪prj 4 f, 2 • ∑ k, (cre (e1 k)) ((der (M k)) V)⟫
  have k6 := @s (Up2 V M) (prj 2 f) c (by grw [norm_Up2 _ sy, ← n, k1, k2, ← c0]; linarith [sq_nonneg ‖prj 2 f‖]) (prj 6 f)
  --> k6 : -(‖prj 6 f‖ * (√c * ‖prj 2 f‖)) ≤ ⟪prj 6 f, Up2 V M⟫
  have x (g) := congrArg (⟪g, ·⟫) (mul_Up2 V sy)
  --> x : ∀ (g : P σ), ⟪g, V * Up2 1 M⟫ = ⟪g, Up2 V M + 2 • ∑ k, (cre (e1 k)) ((der (M k)) V) + Dn2 V M⟫
  replace x (g) := (x g).trans (by
    --> g : P σ  ⊢ ⟪g, Up2 V M + 2 • ∑ k, (cre (e1 k)) ((der (M k)) V) + Dn2 V M⟫ = ?m.1500 g
    rw [inner_add_right, inner_add_right, inner_prj g (p := Up2 V M) (d := 6) (sum_cre fun _ => chaos_cre _ v4), inner_prj g (d := 4) (Submodule.smul_mem _ _ u),
      inner_prj g (p := Dn2 V M) (sum_mem fun _ _ => chaos_der _ (chaos_der _ v4))])
  --> x : ∀ (g : P σ), ⟪g, V * Up2 1 M⟫ = ⟪prj 6 g, Up2 V M⟫ + ⟪prj 4 g, …⟫ + ⟪prj 2 g, Dn2 V M⟫
  simp only [m] at x; simp [x, prj_eq (prj_mem f), r]
  --> x : ∀ (g : P σ), ⟪g, V * prj 2 f⟫ = …
  --> ⊢ t * ∑ x, 6 * a * w x ^ 2 ≤ … + 2 * (⟪prj 6 f, Up2 V M⟫ + ⟪prj 4 f, 2 • ∑ k, (cre (e1 k)) ((der (M k)) V)⟫ + ∑ x, 6 * a * w x ^ 2)
  nlinarith only [k4, k6, t0.2, (by positivity : 0 ≤ ∑ x, 6 * a * w x ^ 2)]

lemma Pair.near {V W : P σ} {b c} (h : Pair W b c 0) (k : ∀ g, ‖(V - W) * g‖ ≤ 1e-24 * √(zn 2 g)) : Pair V b c 1e-9 := fun f e i => by
  --> ⊢ e * ⟪prj 2 f, V * prj 2 f⟫ - 2 * ⟪f, V * prj 2 f⟫ ≤ 2 * ‖prj 2 f‖ * (b * ‖prj 4 f‖ + c * ‖prj 6 f‖) + 1e-9 * ‖f‖ ^ 2
  have a : ‖prj 2 f‖ ≤ ‖f‖ := le_of_sq_le_sq (by simpa [zn_one] using zn_prj_le f zero_le_one) (by simp)
  have := real_inner_le_norm (e • prj 2 f - (2 : ℝ) • f) ((V - W) * prj 2 f)
  --> this : ⟪e • prj 2 f - 2 • f, (V - W) * prj 2 f⟫ ≤ ‖e • prj 2 f - 2 • f‖ * ‖(V - W) * prj 2 f‖
  grw [k, zn_prj_le f zero_le_two, norm_sub_le, norm_smul_of_nonneg i.1, i.2.trans_eq' rfl |> mul_le_of_le_one_left (norm_nonneg _), a] at this
  --> this : ⟪e • prj 2 f - 2 • f, (V - W) * prj 2 f⟫ ≤ (‖f‖ + ‖2 • f‖) * (1e-24 * √(2 ^ 2 * ‖f‖ ^ 2))
  simp [sub_mul, inner_sub_left, inner_sub_right, real_inner_smul_left, norm_smul] at this
  --> this : e * ⟪prj 2 f, V * prj 2 f⟫ ≤ (‖f‖ + 2 * ‖f‖) * (1e-24 * (2 * ‖f‖)) + (e * ⟪prj 2 f, W * prj 2 f⟫ - 2 * ⟪f, W * prj 2 f⟫) + 2 * ⟪f, V * prj 2 f⟫
  linarith [h f e i, sq_nonneg ‖f‖]
end

lemma pair_Vp {n : ℕ} [NeZero n] {a y : ℝ} (h : 0 < a) (h1 : a ≤ 1) (l : 150 ≤ a * n) (k : ‖(a / 4) • Vp a (cR a n) n‖ ^ 2 ≤ a * n * y ^ 2) :
    Pair ((a / 4) • Vp a (cR a n) n) √(0.76 + 16 * y ^ 2) √(0.34 + (a * n + 4) * y ^ 2) 0 := by
  have c (k : ZMod n) : cv (a ^ 2 + lap k) ^ 2 ≤ (a ^ 2 + lap k)⁻¹ / 4 := by have := t_pos h k; rw [cv_sq this]; field_simp; /-> this : 0 < a ^ 2 + lap k  ⊢ 4 ≤ a ^ 2 + lap k + 4 -/ linarith
  have c' (k : ZMod n) : cv (a ^ 2 + lap k) ≤ (2 * a)⁻¹ := le_of_sq_le_sq (by grw [c, ← lap_nonneg]; apply le_of_eq; field) (by positivity)
  have e : Gm a n * (Gm a n)ᵀ = circ fun k => cv (a ^ 2 + lap k) := by
    simp [← Jf_gram h, Gm, mul_assoc, ← mul_assoc Ha, per, transpose_circulant]; exact circulant_mul_comm ..
  obtain ⟨g, g0⟩ : ∃ g : ZMod n → ℝ, ∀ x y, Gm a n x ⬝ᵥ Gm a n y = g (x - y) := by rw [circ_eq (fun k : ZMod n => _) fun _ => by simp] at e; /-> e : Gm a n * (Gm a n)ᵀ = circulant fun d => (∑ k, cv (a ^ 2 + lap k) * cs k d) / ↑(Fintype.card (ZMod n)) -/ exact ⟨fun d => (∑ k, cv (a ^ 2 + lap k) * cs k d) / Fintype.card (ZMod n), fun x y => (congrFun₂ e x y).trans (circulant_apply ..)⟩
  have s (x) (f : ℝ → ℝ) : ∑ y, f (Gm a n x ⬝ᵥ Gm a n y) = ∑ y, f (g y) := Fintype.sum_equiv (.subLeft x) _ _ (by simp [g0])
  have n0 := npos n
  --> n0 : 0 < ↑n
  have i2 (x) : ∑ y, |Gm a n x ⬝ᵥ Gm a n y| ^ 2 ≤ 0.126 / a := by
    trans (Gm a n * (Gm a n)ᵀ * (Gm a n * (Gm a n)ᵀ)) x x; /-> ⊢ ∑ y, |Gm a n x ⬝ᵥ Gm a n y| ^ 2 ≤ (Gm a n * (Gm a n)ᵀ * (Gm a n * (Gm a n)ᵀ)) x x -/ simp [mul_apply, sq, dotProduct, mul_comm]
    --> ⊢ (Gm a n * (Gm a n)ᵀ * (Gm a n * (Gm a n)ᵀ)) x x ≤ 0.126 / a
    have p := pow_pos h 2; have := (abs_le.1 (rt_pow h l le_rfl (by nlinarith)).2).2
    --> p : 0 < a ^ 2;  this : (1 - rt (a ^ 2) ^ n)⁻¹ - 1 ≤ 2e-30 * (a ^ 2 / a ^ 2)
    rw [div_self p.ne'] at this; have q := cv_pos p; specialize c' 0; simp [lap, cs_comm (0 : ZMod n)] at c'
    --> this : (1 - rt (a ^ 2) ^ n)⁻¹ - 1 ≤ 2e-30 * 1;  q : 0 < cv (a ^ 2);  c' : cv (a ^ 2) ≤ a⁻¹ * 2⁻¹
    grw [e, circ_mul, circ_eq _ fun _ => by simp]; simp [← sq]
    --> ⊢ (∑ x, cv (a ^ 2 + lap x) ^ 2) / ↑n ≤ 0.126 / a
    grw [c, ← sum_div, sum_inv_lap p, show 2 / (1 - rt (a ^ 2) ^ n) - 1 ≤ 1.008 by rw [div_eq_mul_inv]; linarith, c']; norm_num; apply le_of_eq; /-> ⊢ ↑n * (a⁻¹ * (1 / 2) * (126 / 125)) / 4 / ↑n = 63 / 500 / a -/ field
  have i4 : ∑ y, g y ^ 4 ≤ 2 / 3 * y ^ 2 / a := by
    rw [norm_smul, mul_pow, norm_eq_abs, sq_abs, ← real_inner_self_eq_norm_sq, Vp_wk h, sum_inner] at k
    --> k : (a / 4) ^ 2 * ∑ i, ⟪wk (lin (Gm a n i) ^ 4), ∑ x, wk (lin (Gm a n x) ^ 4)⟫ ≤ a * ↑n * y ^ 2
    simp [inner_sum, ← Wp.eq_1, inner_Wp, ← mul_sum, s _ (· ^ 4), Nat.factorial] at k
    --> k : (a / 4) ^ 2 * (↑n * (24 * ∑ y, g y ^ 4)) ≤ a * ↑n * y ^ 2
    field_simp at k ⊢; /-> k : a * 24 * ∑ x, g x ^ 4 ≤ 4 ^ 2 * y ^ 2  ⊢ (a * ∑ x, g x ^ 4) * 3 ≤ y ^ 2 * 2 -/ linarith
  refine pair_of (i := 0.0315 + 2 / 3 * y ^ 2) h (by positivity) (fun w => ?_) i2 (fun x => ?_) (by rw [Vp_wk h, smul_sum]; rfl) (by linarith) (by linarith)
  --> w : ZMod n → ℝ  ⊢ ∑ x, (w ⬝ᵥ Gm a n x) ^ 2 ≤ nsq w / (2 * a)
  · have := Gm_norm h w; simp [act] at this
    --> this : ∑ x, (∑ x_1, Gm a n x x_1 * w x_1) ^ 2 = ∑ x, cv (a ^ 2 + lap x) * w x ^ 2
    simp only [dotProduct, mul_comm (w _)]; /-> ⊢ ∑ x, (∑ x_1, Gm a n x x_1 * w x_1) ^ 2 ≤ nsq w / (2 * a) -/ grw [this, c', ← mul_sum, nsq_sum, inv_mul_eq_div]
  --> x : ZMod n  ⊢ ∑ y, |Gm a n x ⬝ᵥ Gm a n y| ^ 3 ≤ (315e-4 + 2 / 3 * y ^ 2) / a
  have t (x : ℝ) : |x| ^ 3 ≤ |x| ^ 2 / 4 + x ^ 4 := by rw [← Even.pow_abs ⟨2, rfl⟩ x]; /-> ⊢ |x| ^ 3 ≤ |x| ^ 2 / 4 + |x| ^ (2 + 2) -/ linarith [sq_nonneg (|x| ^ 2 - |x| / 2)]
  grw [t, sum_add_distrib, ← sum_div, i2, s _ (· ^ 4), i4]; norm_num; apply le_of_eq; /-> ⊢ 63 / 500 / a / 4 + 2 / 3 * y ^ 2 / a = (63 / 2000 + 2 / 3 * y ^ 2) / a -/ field

variable {L : ℕ} [NeZero L] {T : Aut ι} {deg : ι → ℕ} (h : T.Gr deg)
include h
lemma Fa_tail {n : ℕ} [NeZero n] {N} (s : ∀ c, aa N * T.k c ≤ 1 / 2) (M m) (l : M + m < n) (x : ZMod n) (v) :
    ‖Fa T (ee N) (M + m) x v - Fa T (ee N) m x v‖ ^ 2 ≤ exp (-aa N) ^ m * (nsq v - v T.o ^ 2) := by
  have a0 := aa_pos N
  --> a0 : 0 < aa N
  have q (v) : nsq v - v T.o ^ 2 = ∑ c, if c = T.o then 0 else v c ^ 2 := by simp [sum_ite, filter_ne', nsq_sum]
  have e : exp (-aa N) ≤ 1 := by simp [a0.le]
  have k (v) : nsq (lam T (ee N) * v) - (lam T (ee N) * v) T.o ^ 2 + 2 * nsq (ee N • T.B *ᵥ v) ≤ exp (-aa N) * (nsq v - v T.o ^ 2) := by
    have p (c) : 0 < slack c := by unfold slack; positivity
    have a : nsq (T.B *ᵥ v) ≤ (∑ c, ∑ d, T.B c d ^ 2 / slack (T.k d)) * ∑ d, slack (T.k d) * if d = T.o then 0 else v d ^ 2 := by
      rw [nsq_sum, sum_mul]; gcongr
      --> i : ι;  a✝ : i ∈ univ
      --> ⊢ (T.B *ᵥ v) i ^ 2 ≤ (∑ d, T.B i d ^ 2 / slack (T.k d)) * ∑ d, slack (T.k d) * if d = T.o then 0 else v d ^ 2
      refine sum_sq_le_sum_mul_sum_of_sq_le_mul _ ?_ ?_ ?_ <;> intro d _ <;> have := p (T.k d) <;> try positivity
      --> d : ι;  a✝ : d ∈ univ;  this : 0 < slack (T.k d)
      --> ⊢ ((fun j => T.B i j) d * v d) ^ 2 ≤ T.B i d ^ 2 / slack (T.k d) * (slack (T.k d) * if d = T.o then 0 else v d ^ 2)
      split; simp [‹d = _›, h.w.col]; apply le_of_eq; /-> h✝ : ¬d = T.o  ⊢ ((fun j => T.B i j) d * v d) ^ 2 = T.B i d ^ 2 / slack (T.k d) * (slack (T.k d) * v d ^ 2) -/ field
    have b := le_of_add_le_of_nonneg_left h.w.small (by unfold slack; /-> ⊢ 0 ≤ 10 * ∑ c, ∑ d, T.B d c ^ 2 / (4e-3 + 2 * max (T.k d - 1) 0) -/ positivity)
    --> b : 11 * ∑ c, ∑ d, T.B c d ^ 2 / slack (T.k d) ≤ 1
    replace a := a.trans (mul_le_mul_of_nonneg_right ((le_div_iff₀' (by simp)).2 b) (by unfold slack; /-> ⊢ 0 ≤ ∑ d, (4e-3 + 2 * max (T.k d - 1) 0) * if d = T.o then 0 else v d ^ 2 -/ positivity))
    --> a : nsq (T.B *ᵥ v) ≤ 1 / 11 * ∑ d, slack (T.k d) * if d = T.o then 0 else v d ^ 2
    grw [q, q, ← add_one_le_exp, show nsq (ee N • T.B *ᵥ v) = aa N * nsq (T.B *ᵥ v) by simp [nsq_sum, mul_pow, ee_sq, mul_sum], a]
    --> ⊢ (∑ c, if c = T.o then 0 else (lam T (ee N) * v) c ^ 2) + 2 * (aa N * (1 / 11 * ∑ d, slack (T.k d) * if d = T.o then 0 else v d ^ 2)) ≤ (-aa N + 1) * ∑ c, if c = T.o then 0 else v c ^ 2
    simp only [mul_sum, ← sum_add_distrib]; gcongr 1 with c; split; /-> c : ι;  a✝ : c ∈ univ;  h✝ : c = T.o  ⊢ 0 + 2 * (aa N * (1 / 11 * (slack (T.k c) * 0))) ≤ (-aa N + 1) * 0 -/ simp
    --> c : ι;  a✝ : c ∈ univ;  h✝ : ¬c = T.o
    --> ⊢ (lam T (ee N) * v) c ^ 2 + 2 * (aa N * (1 / 11 * (slack (T.k c) * v c ^ 2))) ≤ (-aa N + 1) * v c ^ 2
    have b := h.w.k1 c ‹_›; simp [lam, ee_sq, slack, b]
    --> b : 1 ≤ T.k c
    --> ⊢ ((1 - aa N * T.k c) * v c) ^ 2 + 2 * (aa N * (11⁻¹ * ((4e-3 + 2 * (T.k c - 1)) * v c ^ 2))) ≤ (-aa N + 1) * v c ^ 2
    linear_combination aa N * v c ^ 2 * (by nlinarith [s c] : aa N * T.k c ^ 2 - 2 * T.k c + 2 / 11 * (0.004 + 2 * (T.k c - 1)) ≤ -1)
  have q0 (v) : 0 ≤ nsq v - v T.o ^ 2 := by rw [q]; /-> ⊢ 0 ≤ ∑ c, if c = T.o then 0 else v c ^ 2 -/ positivity
  induction m generalizing x v with
  | zero =>
    --> l : M + 0 < n
    --> ⊢ ‖(Fa T (ee N) (M + 0) x) v - (Fa T (ee N) 0 x) v‖ ^ 2 ≤ rexp (-aa N) ^ 0 * (nsq v - v T.o ^ 2)
    simp only [add_zero, Fa_zero, pow_zero, one_mul] at l ⊢
    --> l : M < n  ⊢ ‖(Fa T (ee N) M x) v - v T.o • 1‖ ^ 2 ≤ nsq v - v T.o ^ 2
    induction M generalizing x v with
    --> l : 0 < n  ⊢ ‖(Fa T (ee N) 0 x) v - v T.o • 1‖ ^ 2 ≤ nsq v - v T.o ^ 2
    | zero => simpa using q0 v
    | succ M i =>
      --> i : ∀ (x : ZMod n) (v : ι → ℝ), M < n → ‖(Fa T (ee N) M x) v - v T.o • 1‖ ^ 2 ≤ nsq v - v T.o ^ 2
      --> l : M + 1 < n  ⊢ ‖(Fa T (ee N) (M + 1) x) v - v T.o • 1‖ ^ 2 ≤ nsq v - v T.o ^ 2
      replace l : M < n := by omega
      have this (x : ZMod n) (v) : ‖Fa T (ee N) M x v‖ ^ 2 ≤ 2 * nsq v := by grw [norm_le_norm_sub_add _ (v T.o • 1), add_sq_le, i _ _ l]; /-> ⊢ 2 * (nsq v - v T.o ^ 2 + ‖v T.o • 1‖ ^ 2) ≤ 2 * nsq v -/ simp [norm_smul]
      grw [Fa_succ, add_sub_right_comm, norm_qq (by simp [der_Fa, l]) (by simp [der_Fa, l]), this, ← mul_le_of_le_one_left (q0 v) e, ← k, ← i (x - 1) _ l]; /-> ⊢ ‖(Fa T (ee N) M (x - 1)) (lam T (ee N) * v) - v T.o • 1‖ ^ 2 + 2 * nsq (ee N • T.B *ᵥ v) ≤ ‖(Fa T (ee N) M (x - 1)) (lam T (ee N) * v) - (lam T (ee N) * v) T.o • 1‖ ^ 2 + 2 * nsq (ee N • T.B *ᵥ v) -/ simp [lam, h.w.k0]
  | succ m i =>
    --> i : M + m < n → ∀ (x : ZMod n) (v : ι → ℝ), ‖(Fa T (ee N) (M + m) x) v - (Fa T (ee N) m x) v‖ ^ 2 ≤ rexp (-aa N) ^ m * (nsq v - v T.o ^ 2)
    --> l : M + (m + 1) < n
    --> ⊢ ‖(Fa T (ee N) (M + (m + 1)) x) v - (Fa T (ee N) (m + 1) x) v‖ ^ 2 ≤ rexp (-aa N) ^ (m + 1) * (nsq v - v T.o ^ 2)
    obtain ⟨l, l'⟩ : M + m < n ∧ m < n := by omega
    grw [← add_assoc, Fa_succ, Fa_succ, add_sub_add_comm, ← mul_sub, norm_qq (by simp [der_Fa, l, l']) (by simp [der_Fa, l, l']), i l, i l, pow_succ _ m, mul_assoc, ← k v, ← mul_add]
    --> ⊢ rexp (-aa N) ^ m * (nsq (lam T (ee N) * v) - (lam T (ee N) * v) T.o ^ 2 + (nsq (ee N • T.B *ᵥ v) - (ee N • T.B *ᵥ v) T.o ^ 2)) ≤ rexp (-aa N) ^ m * (nsq (lam T (ee N) * v) - (lam T (ee N) * v) T.o ^ 2 + 2 * nsq (ee N • T.B *ᵥ v))
    gcongr _ * (_ + ?_); /-> ⊢ nsq (ee N • T.B *ᵥ v) - (ee N • T.B *ᵥ v) T.o ^ 2 ≤ 2 * nsq (ee N • T.B *ᵥ v) -/ linarith [nsq0 (ee N • T.B *ᵥ v), sq_nonneg ((ee N • T.B *ᵥ v) T.o)]

variable (L) in
def Vn (y : ℝ) : Prop := ∀ᶠ N in atTop, ‖(aa N / 4) • Vp (aa N) (cR (aa N) (nn L N)) (nn L N)‖ ^ 2 ≤ L * y ^ 2

theorem V_norm {o δ y m} (hL : (150 : ℝ) ≤ L) (e : Err L T 3 o δ) (k : Kv T o) (d : ∀ c, deg c ≠ 3 → outv T o c = 0) (l : 2 * m < L) (p : outv T o ⬝ᵥ Pg T 0 *ᵥ outv T o < y) :
    Vn L (√y + 2 * (√(54 * δ) + 2e-23 + √(exp (-(m : ℕ)) * nsq (outv T o)))) := by
  filter_upwards [V_flux hL h e k, ev_norm (L := L) h, eventually_all.2 fun c => aa_small (T.k c) one_half_pos,
    (((by fun_prop : Continuous fun X : Mat ι ι => outv T o ⬝ᵥ X *ᵥ outv T o).tendsto _).comp (Pg_lim h)).eventually_le_const p] with N ⟨U, e, u⟩ n s p
  --> N : ℕ;  U : ZMod (nn L N) → P (ZMod (nn L N))
  --> e : (aa N / 4) • Vp (aa N) (cR (aa N) (nn L N)) (nn L N) = Fx (ee N) U
  --> u : ∀ (x : ZMod (nn L N)), U x ∈ Chaos 3 ∧ ‖U x - (Fa T (ee N) (nn L N - 1) x) (outv T o)‖ ≤ √(54 * δ) + 2e-23
  --> n : ∀ m < nn L N, ∀ (x : ZMod (nn L N)) (v : ι → ℝ), ‖(Fa T (ee N) m x) v‖ ^ 2 ≤ v ⬝ᵥ Pg T (aa N) *ᵥ v
  --> s : ∀ (i : ι), aa N * T.k i ≤ 1 / 2
  --> p : ((fun X => outv T o ⬝ᵥ X *ᵥ outv T o) ∘ fun N => Pg T (aa N)) N ≤ y
  --> ⊢ ‖(aa N / 4) • Vp (aa N) (cR (aa N) (nn L N)) (nn L N)‖ ^ 2 ≤ ↑L * … ^ 2
  replace l : 2 * nn m N < nn L N := by simpa [nn, ← mul_assoc]
  generalize outv T o = v, √(54 * δ) + 2e-23 = t at *
  --> v : ι → ℝ;  t : ℝ;  d : ∀ (c : ι), deg c ≠ 3 → v c = 0;  p✝ : v ⬝ᵥ Pg T 0 *ᵥ v < y
  --> u : ∀ (x : ZMod (nn L N)), U x ∈ Chaos 3 ∧ ‖U x - (Fa T (ee N) (nn L N - 1) x) v‖ ≤ t
  --> p : ((fun X => v ⬝ᵥ X *ᵥ v) ∘ fun N => Pg T (aa N)) N ≤ y
  --> ⊢ ‖(aa N / 4) • Vp (aa N) (cR (aa N) (nn L N)) (nn L N)‖ ^ 2 ≤ ↑L * (√y + 2 * (t + √(rexp (-↑m) * nsq v))) ^ 2
  have := (norm_nonneg _).trans (u 0).2
  --> this : 0 ≤ t
  let W (x : ZMod (nn L N)) := Fa T (ee N) (nn m N) x v
  grw [e, show Fx (ee N) U = Fx (ee N) W + Fx (ee N) (U - W) by simp [Fx, smul_sub], norm_add_le, ← sq_sqrt (npos L).le, ← mul_pow, mul_add]
  --> ⊢ (‖Fx (ee N) W‖ + ‖Fx (ee N) (U - W)‖) ^ 2 ≤ (√↑L * √y + √↑L * (2 * (t + √(rexp (-↑m) * nsq v)))) ^ 2
  gcongr <;> refine le_of_sq_le_sq ?_ (by positivity) <;> rw [mul_pow, sq_sqrt (npos L).le]
  --> ⊢ ‖Fx (ee N) W‖ ^ 2 ≤ ↑L * √y ^ 2
  · have z (x y) : ⟪W x, cre (Ha y) (der (Ha x) (W y))⟫ = 0 := by
      have a (x y : ZMod (nn L N)) (h : nn m N + (x - y).val < nn L N) : der (Ha x) (W y) = 0 := by simpa using der_Fa' T (ee N) x v h
      rw [real_inner_comm, inner_cre]; have := ZMod.neg_val (x - y); rw [neg_sub] at this
      --> this : (y - x).val = if x - y = 0 then 0 else nn L N - (x - y).val
      --> ⊢ ⟪(der (Ha x)) (W y), (der (Ha y)) (W x)⟫ = 0
      obtain b | b : nn m N + (x - y).val < nn L N ∨ nn m N + (y - x).val < nn L N := by split at this <;> omega
      all_goals simp [a _ _ b]
    grw [sq_sqrt', ← le_max_left, ← sum_le_L fun x => (n (nn m N) (by omega) x v).trans p, ← real_inner_self_eq_norm_sq, Fx, sum_inner]
    --> ⊢ ∑ i, ⟪(cre (Ha i)) (ee N • W i), ∑ x, (cre (Ha x)) (ee N • W x)⟫ ≤ aa N * ∑ x, ‖(Fa T (ee N) (nn m N) x) v‖ ^ 2
    simp [inner_sum, inner_cre, der_cre, real_inner_smul_left, real_inner_smul_right, inner_add_right, z]; /-> ⊢ ∑ x, ∑ x_1, ee N * (ee N * (Ha x ⬝ᵥ Ha x_1 * ⟪W x, W x_1⟫)) ≤ aa N * ∑ x, ‖(Fa T (ee N) (nn m N) x) v‖ ^ 2 -/ simp [Ha_dot, ← mul_assoc, ← sq, ee_sq, mul_sum, W]
  --> ⊢ ‖Fx (ee N) (U - W)‖ ^ 2 ≤ ↑L * (2 * (t + √(rexp (-↑m) * nsq v))) ^ 2
  grw [chaos_dual (ee N • act Ha (U - W) ·) (F := Fx _ (U - W)) (sum_mem fun x _ => chaos_cre _ (Submodule.smul_mem _ _ (sub_mem (u x).1 (Fa_chaos h _ x (by omega) d))))
    ((inner_Fx ..).trans (sum_congr rfl fun _ _ => real_inner_comm ..))]
  --> ⊢ ↑(3 + 1) * ∑ k, ‖ee N • act Ha (U - W) k‖ ^ 2 ≤ ↑L * (2 * (t + √(rexp (-↑m) * nsq v))) ^ 2
  simp only [norm_smul, mul_pow, ← mul_sum, hat_norm, norm_eq_abs, sq_abs, ee_sq]
  --> ⊢ ↑(3 + 1) * (aa N * ∑ x, ‖(U - W) x‖ ^ 2) ≤ ↑L * (2 ^ 2 * (t + √(rexp (-↑m) * nsq v)) ^ 2)
  rw [mul_left_comm (L : ℝ)]; refine mul_le_mul (by norm_num) (sum_le_L fun x => ?_) (by positivity [aa_pos N]) (by simp)
  --> x : ZMod (nn L N)  ⊢ ‖(U - W) x‖ ^ 2 ≤ (t + √(rexp (-↑m) * nsq v)) ^ 2
  gcongr; refine (norm_sub_le_norm_sub_add_norm_sub ..).trans (add_le_add (u x).2 (le_sqrt_of_sq_le ?_))
  --> ⊢ ‖(Fa T (ee N) (nn L N - 1) x) v - W x‖ ^ 2 ≤ rexp (-↑m) * nsq v
  grw [← Nat.sub_add_cancel (by omega : nn m N ≤ nn L N - 1), Fa_tail h s _ _ (by omega), ← exp_nat_mul, ← aa_nn m N, ← sq_nonneg (v _)]; /-> ⊢ rexp (↑(nn m N) * -aa N) * (nsq v - 0) ≤ rexp (-(aa N * ↑(nn m N))) * nsq v -/ simp [mul_comm]

end Phi
end
end

section -- P.Temple


noncomputable section
namespace Phi
set_option maxHeartbeats 300000
set_option autoImplicit false
open Finset Filter Topology Real
open MeasureTheory MvPolynomial RealInnerProductSpace
/-! Temple's inequality and the variational principle, for one step of discrete time. -/
variable {σ : Type} [Fintype σ] [DecidableEq σ] {θ ω μ : σ → ℝ} {V ψ f : P σ} {a E C η R : ℝ}

lemma form_en (f g : P σ) : form (en ω) f g = ∑ k, ω k * ⟪pderiv k f, pderiv k g⟫ := by
  simp only [← form_one, form_pd, ← form_wmul, ← form_wsum, mul_one]; /-> ⊢ form (en ω) f g = form (fun α => ∑ i, ω i * ↑(α i)) f g -/ rfl

def Adm (f : P σ) : Prop := meh (-1) f = f ∧ Ex f = 0

lemma Adm.dg (h : Adm f) {α} (e : co α f ≠ 0) : (2 : ℝ) ≤ dg α := by
  have a := co_meh (fun _ => -1) f α
  --> a : (co α) ((meh fun x => -1) f) = mpow (fun x => -1) α * (co α) f
  erw [h.1, mpow_const] at a
  --> a : (co α) f = (-1) ^ Phi.dg α * (co α) f
  norm_cast; by_contra!
  --> this : Phi.dg α < 2  ⊢ False
  interval_cases d : Phi.dg α
  --> d : Phi.dg α = 0;  a : (co α) f = (-1) ^ 0 * (co α) f;  this : 0 < 2
  · obtain rfl : α = 0 := Finsupp.ext (by simpa [Phi.dg] using d)
    exact e ((co_zero f).trans h.2)
  --> d : Phi.dg α = 1;  a : (co α) f = (-1) ^ 1 * (co α) f;  this : 1 < 2
  · exact e (by linarith)

lemma en_ge {c : ℝ} (h : ∀ k, c ≤ ω k) (α) : c * dg α ≤ en ω α := by grw [en, ← h, dg, Nat.cast_sum, mul_sum]

lemma Adm.norm (h : Adm f) {c : ℝ} (c0 : 0 ≤ c) (e : ∀ k, c ≤ ω k) : c * 2 * ‖f‖ ^ 2 ≤ form (en ω) f f := by
  rw [← real_inner_self_eq_norm_sq, ← form_const]
  --> ⊢ form (fun x => c * 2) f f ≤ form (en ω) f f
  exact form_mono fun α d => by grw [h.dg d, en_ge e]

def exw (ω : σ → ℝ) (α : σ →₀ ℕ) : ℝ := (en (ω ^ 2) α + 1) * exp 10 ^ (dg α + 1)
def resid (ω : σ → ℝ) (V : P σ) (E : ℝ) (ψ f : P σ) : ℝ := form (en ω) f ψ + ⟪f, V * ψ⟫ + E * ⟪f, ψ⟫

lemma form_exw : form (exw ω) ψ ψ = exp 10 * (exp 10 * ∑ k, ω k ^ 2 * zn (exp 10) (pderiv k ψ) + zn (exp 10) ψ) := by
  simp only [zn, form_dg_pd, ← form_wmul, ← form_wsum, ← form_wadd]
  --> ⊢ form (exw ω) ψ ψ = form (fun α => rexp 10 * (rexp 10 * ∑ i, ω i ^ 2 * (↑(α i) * rexp 10 ^ (dg α - 1)) + rexp 10 ^ dg α)) ψ ψ
  congr! 2 with α
  --> α : σ →₀ ℕ
  --> ⊢ exw ω α = rexp 10 * (rexp 10 * ∑ i, ω i ^ 2 * (↑(α i) * rexp 10 ^ (dg α - 1)) + rexp 10 ^ dg α)
  rw [exw, en, add_mul, mul_add, sum_mul, mul_sum, mul_sum, pow_succ' (exp 10), one_mul]
  --> ⊢ ∑ i, (ω ^ 2) i * ↑(α i) * (rexp 10 * rexp 10 ^ dg α) + rexp 10 * rexp 10 ^ dg α = ∑ i, rexp 10 * (rexp 10 * (ω i ^ 2 * (↑(α i) * rexp 10 ^ (dg α - 1)))) + rexp 10 * rexp 10 ^ dg α
  congr! 2 with k
  --> k : σ;  a✝ : k ∈ univ
  --> ⊢ (ω ^ 2) k * ↑(α k) * (rexp 10 * rexp 10 ^ dg α) = rexp 10 * (rexp 10 * (ω k ^ 2 * (↑(α k) * rexp 10 ^ (dg α - 1))))
  have : α k ≤ dg α := single_le_sum (by simp) (mem_univ k)
  revert this; cases dg α <;> simp +contextual; intro; /-> n✝ : ℕ;  this✝ : α k ≤ n✝ + 1  ⊢ ω k ^ 2 * ↑(α k) * (rexp 10 * rexp 10 ^ (n✝ + 1)) = rexp 10 * (rexp 10 * (ω k ^ 2 * (↑(α k) * rexp 10 ^ n✝))) -/ ring

lemma Low.int (h : Low V) (f : P σ) : Integrable (fun x => exp (-eval x V) * eval x f ^ 2) gam :=
  (Gr.int (by tame)).bdd_mul (c := exp (-h.choose)) (continuous_eval V).neg.rexp.aestronglyMeasurable (by simp [h.choose_spec])

lemma temple_point (a0 : 0 < a) (e0 : 0 < η) {v : ℝ} (p f : ℝ) (h : -1 ≤ a * v) :
    exp (-(a * v)) * (p + f) ^ 2 - exp (-(a * v)) * f ^ 2 ≤
    (p + f + f) * (p - a * (v * p)) + a * η * (f * f + p * p) + 2 * a ^ 3 / η * (v * (v * p) * (v * (v * p))) := by
  have e : |exp (-(a * v)) - 1 - -(a * v)| ≤ (-(a * v)) ^ 2 := by
    obtain e | e := le_total (a * v) 1
    --> e : a * v ≤ 1
    · exact abs_exp_sub_one_sub_id_le (by rw [abs_neg, abs_le]; /-> ⊢ -1 ≤ a * v ∧ a * v ≤ 1 -/ exact ⟨h, e⟩)
    --> e : 1 ≤ a * v
    · exact abs_le.2 ⟨by nlinarith [exp_pos (-(a * v))], by nlinarith [exp_le_one_iff.2 (by linarith : -(a * v) ≤ 0)]⟩
  have := two_mul_le_add_of_sq_le_mul (r := (exp (-(a * v)) - 1 - -(a * v)) * (p * (p / 2 + f)))
    (a := a * η / 2 * (p / 2 + f) ^ 2) (b := 2 * a ^ 3 / η * (v * v * p) ^ 2) (by positivity) (by positivity)
    (by grw [mul_pow, ← sq_abs, e]; apply le_of_eq; /-> ⊢ ((-(a * v)) ^ 2) ^ 2 * (p * (p / 2 + f)) ^ 2 = a * η / 2 * (p / 2 + f) ^ 2 * (2 * a ^ 3 / η * (v * v * p) ^ 2) -/ field)
  --> this : 2 * ((rexp (-(a * v)) - 1 - -(a * v)) * (p * (p / 2 + f))) ≤ a * η / 2 * (p / 2 + f) ^ 2 + 2 * a ^ 3 / η * (v * v * p) ^ 2
  linear_combination this + a * η * (sq_nonneg (p / 2 - f) / 2 + 3 / 4 * sq_nonneg p)

lemma temple_int (a0 : 0 < a) (e0 : 0 < η) (hV : ∀ x, -1 ≤ eval x (a • V)) (ψ f : P σ) : ∫ x, exp (-eval x (a • V)) * eval x (ψ + f) ^ 2 ∂gam - ∫ x, exp (-eval x (a • V)) * eval x f ^ 2 ∂gam ≤
    ⟪ψ + f + f, ψ - a • (V * ψ)⟫ + a * η * (‖f‖ ^ 2 + ‖ψ‖ ^ 2) + 2 * a ^ 3 / η * ‖V * (V * ψ)‖ ^ 2 := by
  have i := Low.int ⟨_, hV⟩
  --> i : ∀ (f : P σ), Integrable (fun x => rexp (-(eval x) (a • V)) * (eval x) f ^ 2) gam
  rw [← integral_sub (i _) (i _), ← smul_eq_mul (a * η), ← smul_eq_mul (_ / η)]
  --> ⊢ ∫ (a_1 : σ → ℝ), rexp (-(eval a_1) (a • V)) * (eval a_1) (ψ + f) ^ 2 - rexp (-(eval a_1) (a • V)) * (eval a_1) f ^ 2 ∂gam ≤ ⟪ψ + f + f, ψ - a • (V * ψ)⟫ + (a * η) • (‖f‖ ^ 2 + ‖ψ‖ ^ 2) + (2 * a ^ 3 / η) • ‖V * (V * ψ)‖ ^ 2
  simp only [inner_Ex, norm_Ex, ← Ex.map_add, ← Ex.map_smul]
  --> ⊢ … ≤ Ex ((ψ + f + f) * (ψ - a • (V * ψ)) + (a * η) • (f * f + ψ * ψ) + (2 * a ^ 3 / η) • (V * (V * ψ) * (V * (V * ψ))))
  refine integral_mono ((i _).sub (i _)) (Gr.int (.poly _)) fun x => ?_
  --> x : σ → ℝ
  --> ⊢ rexp (-(eval x) (a • V)) * (eval x) (ψ + f) ^ 2 - rexp (-(eval x) (a • V)) * (eval x) f ^ 2 ≤ (eval x) …
  have := hV x
  --> this : -1 ≤ (eval x) (a • V)
  simp only [map_add, map_mul, map_sub, smul_eval] at this ⊢
  --> this : -1 ≤ a * (eval x) V
  --> ⊢ rexp (-(a * (eval x) V)) * ((eval x) ψ + (eval x) f) ^ 2 - rexp (-(a * (eval x) V)) * (eval x) f ^ 2 ≤ ((eval x) ψ + (eval x) f + (eval x) f) * ((eval x) ψ - a * ((eval x) V * (eval x) ψ)) + a * η * ((eval x) f * (eval x) f + (eval x) ψ * (eval x) ψ) + 2 * a ^ 3 / η * ((eval x) V * ((eval x) V * (eval x) ψ) * ((eval x) V * ((eval x) V * (eval x) ψ)))
  exact temple_point a0 e0 _ _ this

def Coer (θ : σ → ℝ) (V : P σ) (a E C : ℝ) : Prop := ∀ f, Adm f → ∫ x, exp (-eval x (a • V)) * eval x f ^ 2 ∂gam ≤ form (fun α => exp (a * (E + C * dg α / 2) + 1 / 2 * en θ α)) f f

lemma gap (a0 : 0 < a) (E0 : 0 ≤ E) (w1 : ∀ k, 1 ≤ ω k) (e0 : 0 < η) (C0 : 0 ≤ C)
    (hm : ∀ k, 0 ≤ μ k ∧ a * (2 * (μ k + η * ω k) + C) ≤ θ k) (co : Coer θ V a E C) (hf : Adm f) :
    ∫ x, exp (-eval x (a • V)) * eval x f ^ 2 ∂gam + a * (form (en μ) f f + η * form (en ω) f f) ≤
    exp (a * E) * form (fun α => exp (en θ α)) f f := by
  grw [co f hf]; simp only [← form_wmul, ← form_wadd, ← exp_add, en_smul]
  --> ⊢ form (fun α => rexp (a * (E + C * ↑(dg α) / 2) + 1 / 2 * en θ α) + a * (en μ α + η * en ω α)) f f ≤ form (fun α => rexp (a * E + en θ α)) f f
  refine form_mono fun α d => ?_
  --> α : σ →₀ ℕ;  d : (Phi.co α) f ≠ 0
  --> ⊢ rexp (a * (E + C * ↑(dg α) / 2) + 1 / 2 * en θ α) + a * (en μ α + η * en ω α) ≤ rexp (a * E + en θ α)
  have b : a * (2 * (en μ α + η * en ω α) + C * dg α) ≤ en θ α := by
    simp only [en, dg, Nat.cast_sum, mul_sum, ← sum_add_distrib]
    --> ⊢ ∑ i, a * (2 * (μ i * ↑(α i) + η * (ω i * ↑(α i))) + C * ↑(α i)) ≤ ∑ k, θ k * ↑(α k)
    exact sum_le_sum fun k _ => by linear_combination (α k : ℝ) * (hm k).2
  have p : 0 ≤ a * (en μ α + η * en ω α) := by grw [← en_ge w1, ← en_ge fun k => (hm k).1]; /-> ⊢ 0 ≤ a * (0 * ↑(dg α) + η * (1 * ↑(dg α))) -/ positivity
  have c : 0 ≤ a * (C * dg α) := by positivity
  grw [← show a * (E + C * dg α / 2) + 1 / 2 * en θ α + a * (en μ α + η * en ω α) ≤ a * E + en θ α by linarith, exp_add (_ + _),
    ← add_one_le_exp (a * _)]
  --> ⊢ … ≤ rexp (a * (E + C * ↑(dg α) / 2) + 1 / 2 * en θ α) * (a * (en μ α + η * en ω α) + 1)
  nlinarith only [p, one_le_exp (x := a * (E + C * dg α / 2) + 1 / 2 * en θ α) (by nlinarith)]

variable (a0 : 0 < a) (E0 : 0 ≤ E) (E1 : E ≤ 10) (w1 : ∀ k, 1 ≤ ω k)
  (hw : ∀ k, a * ω k ≤ 3 ∧ 0 ≤ θ k ∧ θ k ≤ a * ω k ∧ a * ω k - (a * ω k) ^ 2 ≤ θ k)
include a0 E0 E1 w1 hw

lemma exp_err (a1 : a * 10 ≤ 1) (α) : |exp (a * E) * exp (en θ α) - (1 + a * E + a * en ω α)| ≤ 100 * a ^ 2 * exw ω α ∧
    (exp (a * E) * exp (en θ α) - (1 + a * E + a * en ω α)) ^ 2 ≤ a * (en ω α + 10) * (100 * a ^ 2 * exw ω α) := by
  have w0 (k) : 0 ≤ ω k := zero_le_one.trans (w1 k)
  have x0 : 0 ≤ en θ α := by simpa using en_ge (fun k => (hw k).2.1) α
  have x1 : en θ α ≤ a * en ω α := by grw [← en_smul, en, (hw _).2.2.1]; /-> ⊢ ∑ k, a * ω k * ↑(α k) ≤ en (a • ω) α -/ rfl
  have y0 : 0 ≤ en ω α := by nlinarith
  have x2 : a * en ω α - a ^ 2 * en ω α ^ 2 ≤ en θ α := by
    grw [en, en, ← sum_sq_le_sq_sum_of_nonneg fun k _ => by positivity [w0 k], mul_sum, mul_sum, ← sum_sub_distrib]
    --> ⊢ ∑ x, (a * (ω x * ↑(α x)) - a ^ 2 * (ω x * ↑(α x)) ^ 2) ≤ ∑ k, θ k * ↑(α k)
    gcongr with k
    --> k : σ;  a✝ : k ∈ univ  ⊢ a * (ω k * ↑(α k)) - a ^ 2 * (ω k * ↑(α k)) ^ 2 ≤ θ k * ↑(α k)
    have : (α k : ℝ) ≤ α k ^ 2 := mod_cast Nat.le_self_pow two_ne_zero _
    linear_combination (α k : ℝ) * (hw k).2.2.2 + (a * ω k) ^ 2 * this
  have y1 : a * en ω α ≤ 3 * dg α := by
    rw [← en_smul, en, dg, Nat.cast_sum, mul_sum]; gcongr with k; /-> k : σ;  a✝ : k ∈ univ  ⊢ (a • ω) k ≤ 3 -/ exact (hw k).1
  have y2 : (en ω α + 1) ^ 2 ≤ (en (ω ^ 2) α + 1) * (dg α + 1) := by
    simpa [en, dg, add_comm] using sum_sq_le_sum_mul_sum_of_sq_le_mul (R := ℝ) univ (r := (Option.elim · 1 fun k => ω k * α k))
      (f := (·.elim 1 fun k => ω k ^ 2 * α k)) (g := (·.elim 1 fun k => α k)) (by rintro (_ | _) _ <;> dsimp <;> positivity)
      (by rintro (_ | _) <;> simp) (by rintro (_ | _) _ <;> dsimp <;> linarith)
  have z0 : 0 ≤ en (ω ^ 2) α := by dsimp [en]; /-> ⊢ 0 ≤ ∑ k, ω k ^ 2 * ↑(α k) -/ positivity
  have y3 : (a * (en ω α + 10)) ^ 2 * exp (a * (en ω α + 10)) ^ 3 ≤ 100 * a ^ 2 * exw ω α := by
    trans 100 * a ^ 2 * ((en ω α + 1) ^ 2 * exp (3 * (dg α + 1)) ^ 3)
    --> ⊢ … ≤ 100 * a ^ 2 * ((en ω α + 1) ^ 2 * rexp (3 * (↑(dg α) + 1)) ^ 3)
    · rw [← mul_assoc]; gcongr ?_ * exp ?_ ^ 3
      --> ⊢ (a * (en ω α + 10)) ^ 2 ≤ 100 * a ^ 2 * (en ω α + 1) ^ 2
      · rw [← sub_nonneg]; ring_nf; /-> ⊢ 0 ≤ a ^ 2 * en ω α * 180 + a ^ 2 * en ω α ^ 2 * 99 -/ positivity
      --> ⊢ a * (en ω α + 10) ≤ 3 * (↑(dg α) + 1)
      · linarith
    --> ⊢ 100 * a ^ 2 * ((en ω α + 1) ^ 2 * rexp (3 * (↑(dg α) + 1)) ^ 3) ≤ 100 * a ^ 2 * exw ω α
    grw [y2, mul_assoc _ (_ + 1), exw]; gcongr
    --> ⊢ (↑(dg α) + 1) * rexp (3 * (↑(dg α) + 1)) ^ 3 ≤ rexp 10 ^ (dg α + 1)
    nth_grw 1 [add_one_le_exp]; simp [← exp_nat_mul, ← exp_add]; /-> ⊢ ↑(dg α) + 3 * (3 * (↑(dg α) + 1)) ≤ (↑(dg α) + 1) * 10 -/ linarith
  have e : |exp (a * E) * exp (en θ α) - (1 + a * E + a * en ω α)| ≤ (a * (en ω α + 10)) ^ 2 * exp (a * (en ω α + 10)) := by
    rw [← exp_add, abs_le]; constructor
    --> ⊢ -((a * (en ω α + 10)) ^ 2 * rexp (a * (en ω α + 10))) ≤ rexp (a * E + en θ α) - (1 + a * E + a * en ω α)
    · grw [← one_le_exp (x := a * _) (by positivity), ← add_one_le_exp, ← show (0 : ℝ) ≤ 10 by simp]; /-> ⊢ -((a * (en ω α + 0)) ^ 2 * 1) ≤ a * E + en θ α + 1 - (1 + a * E + a * en ω α) -/ linarith
    --> ⊢ rexp (a * E + en θ α) - (1 + a * E + a * en ω α) ≤ (a * (en ω α + 10)) ^ 2 * rexp (a * (en ω α + 10))
    have v : a * E + en θ α ≤ a * (en ω α + 10) := by nlinarith only [x1, E1, a0]
    trans (a * E + en θ α) ^ 2 * exp (a * E + en θ α)
    swap; /-> ⊢ (a * E + en θ α) ^ 2 * rexp (a * E + en θ α) ≤ (a * (en ω α + 10)) ^ 2 * rexp (a * (en ω α + 10)) -/ gcongr
    --> ⊢ rexp (a * E + en θ α) - (1 + a * E + a * en ω α) ≤ (a * E + en θ α) ^ 2 * rexp (a * E + en θ α)
    grw [← x1, add_assoc]
    --> ⊢ rexp (a * E + en θ α) - (1 + (a * E + en θ α)) ≤ (a * E + en θ α) ^ 2 * rexp (a * E + en θ α)
    have u : 0 ≤ a * E + en θ α := by positivity
    generalize a * E + en θ α = x at u
    --> x : ℝ;  u : 0 ≤ x  ⊢ rexp x - (1 + x) ≤ x ^ 2 * rexp x
    have : (-x + 1) * exp x ≤ 1 := by grw [add_one_le_exp, ← exp_add]; /-> ⊢ rexp (-x + x) ≤ 1 -/ simp
    linear_combination (1 + x) * this
  have u : 0 ≤ a * (en ω α + 10) := by positivity
  generalize a * (en ω α + 10) = y at *
  --> y : ℝ;  y3 : y ^ 2 * rexp y ^ 3 ≤ 100 * a ^ 2 * exw ω α
  --> e : |rexp (a * E) * rexp (en θ α) - (1 + a * E + a * en ω α)| ≤ y ^ 2 * rexp y;  u : 0 ≤ y
  --> ⊢ … ∧ … ≤ y * (100 * a ^ 2 * exw ω α)
  grw [← y3, ← sq_abs (_ - _), e]
  --> ⊢ y ^ 2 * rexp y ≤ y ^ 2 * rexp y ^ 3 ∧ (y ^ 2 * rexp y) ^ 2 ≤ y * (y ^ 2 * rexp y ^ 3)
  exact ⟨by gcongr; /-> ⊢ rexp y ≤ rexp y ^ 3 -/ exact le_self_pow₀ (one_le_exp u) (by simp),
    by linear_combination y ^ 3 * exp y ^ 2 * (lt_add_one y).le.trans (add_one_le_exp y)⟩

theorem variational (a1 : a * 10 ≤ 1) {l} (h : resid ω V E ψ ψ + 100 * a * form (exw ω) ψ ψ < 0) (hV : Low (a • V))
    (b : Bound θ (a • V) (exp l) ψ) : a * E ≤ l := by
  by_contra! e
  --> e : l < a * E  ⊢ False
  have p := form_nonneg (f := ψ) fun α => (exp_pos (en θ α)).le
  --> p : 0 ≤ form (fun α => rexp (en θ α)) ψ ψ
  have c := form_mono (f := ψ) fun α _ => le_of_abs_le (exp_err a0 E0 E1 w1 hw a1 α).1
  --> c : form (fun α => rexp (a * E) * rexp (en θ α) - (1 + a * E + a * en ω α)) ψ ψ ≤ form (fun α => 100 * a ^ 2 * exw ω α) ψ ψ
  simp only [form_wsub, form_wadd, form_wmul, form_const] at c
  --> c : rexp (a * E) * form (fun α => rexp (en θ α)) ψ ψ - (1 * ⟪ψ, ψ⟫ + a * (E * ⟪ψ, ψ⟫) + a * form (en ω) ψ ψ) ≤ 100 * a ^ 2 * form (exw ω) ψ ψ
  have : ⟪ψ, ψ - a • (V * ψ)⟫ ≤ ∫ x, exp (-eval x (a • V)) * eval x ψ ^ 2 ∂gam := by
    rw [inner_int]
    --> ⊢ ∫ (x : σ → ℝ), (eval x) ψ * (eval x) (ψ - a • (V * ψ)) ∂gam ≤ …
    refine integral_mono (Gr.int (by tame)) (hV.int _) fun x => ?_
    --> x : σ → ℝ  ⊢ (eval x) ψ * (eval x) (ψ - a • (V * ψ)) ≤ rexp (-(eval x) (a • V)) * (eval x) ψ ^ 2
    dsimp only; grw [← add_one_le_exp]; simp; /-> ⊢ (eval x) ψ * ((eval x) ψ - a * ((eval x) V * (eval x) ψ)) ≤ (-(a * (eval x) V) + 1) * (eval x) ψ ^ 2 -/ linarith
  grw [Bound, ← this, e.le, inner_sub_right, real_inner_smul_right] at b
  --> b : ⟪ψ, ψ⟫ - a * ⟪ψ, V * ψ⟫ ≤ rexp (a * E) * form (fun α => rexp (en θ α)) ψ ψ
  have := mul_neg_of_pos_of_neg a0 h
  --> this : a * (resid ω V E ψ ψ + 100 * a * form (exw ω) ψ ψ) < 0
  rw [resid] at this; /-> this : a * (form (en ω) ψ ψ + ⟪ψ, V * ψ⟫ + E * ⟪ψ, ψ⟫ + 100 * a * form (exw ω) ψ ψ) < 0 -/ linarith

theorem temple (a1 : a * 10 ≤ 1) (e0 : 0 < η) (C0 : 0 ≤ C) (hV : ∀ x, -1 ≤ eval x (a • V)) (ev : meh (-1) ψ = ψ)
    (hm : ∀ k, 0 ≤ μ k ∧ a * (2 * (μ k + η * ω k) + C) ≤ θ k) (co : Coer θ V a E C)
    (r : ∀ f, Adm f → 2 * |resid ω V E ψ f| ≤ form (en μ) f f + R)
    (h : R + η * ‖ψ‖ ^ 2 + (100 + 1200 / η) * (a * form (exw ω) ψ ψ) + 2 / η * (a ^ 2 * ‖V * (V * ψ)‖ ^ 2) < resid ω V E ψ ψ)
    (g) (hg : meh (-1) g = g) : Bound θ (a • V) (exp (a * E)) g := by
  suffices key : ∀ f, Adm f → ∫ x, exp (-eval x (a • V)) * eval x (ψ + f) ^ 2 ∂gam <
      exp (a * E) * form (fun α => exp (en θ α)) (ψ + f) (ψ + f) by
    --> key : ∀ (f : P σ), Adm f → ∫ (x : σ → ℝ), rexp (-(eval x) (a • V)) * (eval x) (ψ + f) ^ 2 ∂gam < rexp (a * E) * form (fun α => rexp (en θ α)) (ψ + f) (ψ + f)
    have z : Ex ψ ≠ 0 := fun e => by simpa [form] using key (-ψ) (by simp [Adm, ev, e])
    have b (g) (hg : meh (-1) g = g) (e : Ex g ≠ 0) : Bound θ (a • V) (exp (a * E)) g := by
      have := (key ((Ex ψ / Ex g) • g - ψ) (by simp [Adm, ev, hg, e])).le
      --> this : ∫ (x : σ → ℝ), rexp (-(eval x) (a • V)) * (eval x) (ψ + ((Ex ψ / Ex g) • g - ψ)) ^ 2 ∂gam ≤ rexp (a * E) * form (fun α => rexp (en θ α)) (ψ + ((Ex ψ / Ex g) • g - ψ)) (ψ + ((Ex ψ / Ex g) • g - ψ))
      rw [add_sub_cancel, form_smul, form_comm, form_smul] at this
      --> this : ∫ (x : σ → ℝ), rexp (-(eval x) (a • V)) * (eval x) ((Ex ψ / Ex g) • g) ^ 2 ∂gam ≤ rexp (a * E) * (Ex ψ / Ex g * (Ex ψ / Ex g * form (fun α => rexp (en θ α)) g g))
      simp only [smul_eval _ g, mul_pow, mul_left_comm (exp _), integral_const_mul] at this
      --> this : (Ex ψ / Ex g) ^ 2 * ∫ (a_1 : σ → ℝ), rexp (-(eval a_1) (a • V)) * (eval a_1) g ^ 2 ∂gam ≤ Ex ψ / Ex g * (Ex ψ / Ex g * (rexp (a * E) * form (fun α => rexp (en θ α)) g g))
      exact le_of_mul_le_mul_left (by linarith only [this]) (by positivity : 0 < (Ex ψ / Ex g) ^ 2)
    by_cases e : Ex g = 0
    swap; /-> e : ¬Ex g = 0 -/ exact b g hg e
    --> e : Ex g = 0
    refine le_of_add_le_of_nonneg_left (gap a0 E0 w1 e0 C0 hm co ⟨hg, e⟩) ?_
    --> ⊢ 0 ≤ a * (form (en μ) g g + η * form (en ω) g g)
    simp only [form_en, real_inner_self_eq_norm_sq]
    --> ⊢ 0 ≤ a * (∑ x, μ x * ‖(pderiv x) g‖ ^ 2 + η * ∑ x, ω x * ‖(pderiv x) g‖ ^ 2)
    grw [← w1, ← (hm _).1]; /-> ⊢ 0 ≤ a * (∑ x, 0 * ‖(pderiv x) g‖ ^ 2 + η * ∑ x, 1 * ‖(pderiv x) g‖ ^ 2) -/ positivity
  intro f hf
  --> f : P σ;  hf : Adm f
  have c1 := form_mono (f := ψ) fun α _ => (abs_sub_le_iff.1 (exp_err a0 E0 E1 w1 hw a1 α).1).2
  --> c1 : form (fun α => 1 + a * E + a * en ω α - rexp (a * E) * rexp (en θ α)) ψ ψ ≤ form (fun α => 100 * a ^ 2 * exw ω α) ψ ψ
  have c2 := form_amgm (f := f) (g := ψ) (w := fun α => (1 + a * E + a * en ω α) - exp (a * E) * exp (en θ α))
    (u := fun α => a * η / 12 * (en ω α + 10)) (v := fun α => 1200 / η * a ^ 2 * exw ω α)
    (fun α => by grw [← en_ge w1]; positivity) (fun α => by dsimp [exw, en]; /-> α : σ →₀ ℕ  ⊢ 0 ≤ 1200 / η * a ^ 2 * ((∑ k, ω k ^ 2 * ↑(α k) + 1) * rexp 10 ^ (dg α + 1)) -/ positivity)
    fun α => by grw [sub_sq_comm, (exp_err a0 E0 E1 w1 hw a1 α).2]; apply le_of_eq; /-> α : σ →₀ ℕ  ⊢ a * (en ω α + 10) * (100 * a ^ 2 * exw ω α) = a * η / 12 * (en ω α + 10) * (1200 / η * a ^ 2 * exw ω α) -/ field
  --> c2 : 2 * form (fun α => 1 + a * E + a * en ω α - rexp (a * E) * rexp (en θ α)) f ψ ≤ form (fun α => a * η / 12 * (en ω α + 10)) f f + form (fun α => 1200 / η * a ^ 2 * exw ω α) ψ ψ
  simp only [form_wsub, form_wadd, form_wmul, form_const, real_inner_self_eq_norm_sq] at c1 c2
  --> c1 : 1 * ‖ψ‖ ^ 2 + a * (E * ‖ψ‖ ^ 2) + a * form (en ω) ψ ψ - rexp (a * E) * form (fun α => rexp (en θ α)) ψ ψ ≤ 100 * a ^ 2 * form (exw ω) ψ ψ
  --> c2 : 2 * (1 * ⟪f, ψ⟫ + a * (E * ⟪f, ψ⟫) + a * form (en ω) f ψ - rexp (a * E) * form (fun α => rexp (en θ α)) f ψ) ≤ a * η / 12 * (form (en ω) f f + 10 * ‖f‖ ^ 2) + 1200 / η * a ^ 2 * form (exw ω) ψ ψ
  have c3 := temple_int a0 e0 hV ψ f
  --> c3 : ∫ (x : σ → ℝ), rexp (-(eval x) (a • V)) * (eval x) (ψ + f) ^ 2 ∂gam - ∫ (x : σ → ℝ), rexp (-(eval x) (a • V)) * (eval x) f ^ 2 ∂gam ≤ ⟪ψ + f + f, ψ - a • (V * ψ)⟫ + a * η * (‖f‖ ^ 2 + ‖ψ‖ ^ 2) + 2 * a ^ 3 / η * ‖V * (V * ψ)‖ ^ 2
  simp only [inner_sub_right, inner_add_left, real_inner_smul_right, real_inner_self_eq_norm_sq] at c3
  --> c3 : … ≤ ‖ψ‖ ^ 2 + ⟪f, ψ⟫ + ⟪f, ψ⟫ - (a * ⟪ψ, V * ψ⟫ + a * ⟪f, V * ψ⟫ + a * ⟪f, V * ψ⟫) + a * η * (‖f‖ ^ 2 + ‖ψ‖ ^ 2) + 2 * a ^ 3 / η * ‖V * (V * ψ)‖ ^ 2
  have c4 := r f hf
  --> c4 : 2 * |resid ω V E ψ f| ≤ form (en μ) f f + R
  grw [← neg_le_abs] at c4
  --> c4 : 2 * -resid ω V E ψ f ≤ form (en μ) f f + R
  simp only [resid, real_inner_self_eq_norm_sq] at c4 h
  --> c4 : 2 * -(form (en ω) f ψ + ⟪f, V * ψ⟫ + E * ⟪f, ψ⟫) ≤ form (en μ) f f + R
  --> h : … < form (en ω) ψ ψ + ⟪ψ, V * ψ⟫ + E * ‖ψ‖ ^ 2
  rw [form_add, form_comm ψ, form_comm f, form_add, form_add, form_comm ψ f]
  --> ⊢ … < rexp (a * E) * (form (fun α => rexp (en θ α)) ψ ψ + form (fun α => rexp (en θ α)) f ψ + (form (fun α => rexp (en θ α)) f ψ + form (fun α => rexp (en θ α)) f f))
  linear_combination c1 + c2 + c3 + a * (c4 + h + 11 / 12 * η * hf.norm zero_le_one w1) + gap a0 E0 w1 e0 C0 hm co hf

end Phi
end
end

section -- P.Coer



noncomputable section
namespace Phi
set_option maxHeartbeats 300000
set_option autoImplicit false
open Finset Filter Topology Real
open MvPolynomial RealInnerProductSpace
/-! The crude bound is not attained on two particles. -/
fins σ
def Cok (C E k e b c s t : ℝ) : Prop := 0 ≤ C ∧ 0 ≤ k ∧ 0 ≤ e ∧ e ≤ 1 ∧ 0 < s ∧ 0 < t ∧ C - E + s + 1e-4 ≤ 2 * k ∧ C - E + t + 1e-4 ≤ 3 * k ∧ 0 ≤ C - E - k ∧ 1e-5 * (C - E - k) ≤ 2 * e - e ^ 2 ∧
      e ^ 2 * (b / s + c / t) + 1e-4 + (C - E - k) ≤ (2 * e - e ^ 2 - 1e-5 * (C - E - k)) * (C + 0.9999)

theorem Pair.coer {θ : σ → ℝ} {V : P σ} {a E C k e b c s t} (p : Pair V √b √c 1e-9) (a0 : 0 < a) (a1 : a * 1 ≤ 1e-5) (th : ∀ k, 0.9999 * a ≤ θ k) (hV : ∀ x, -1 ≤ eval x (a • V))
    (v : ∀ g, a ^ 2 * ‖V * (V * g)‖ ^ 2 ≤ 1e-12 * zn 5 g) (co : ∀ f, Bound ((1 / 2 : ℝ) • θ) (a • V) (exp (a * C)) f) (b0 : 0 ≤ b) (c0 : 0 ≤ c)
    (h : Cok C E k e b c s t) : Coer θ V a E k := fun f hf => by
  --> ⊢ ∫ (x : σ → ℝ), rexp (-(eval x) (a • V)) * (eval x) f ^ 2 ∂gam ≤ form (fun α => rexp (a * (E + k * ↑(dg α) / 2) + 1 / 2 * en θ α)) f f
  obtain ⟨C0, k0, e0, e1, s0, t0, h1, h2, h5, h3, h4⟩ := h
  --> C0 : 0 ≤ C;  k0 : 0 ≤ k;  e0 : 0 ≤ e;  e1 : e ≤ 1;  s0 : 0 < s;  t0 : 0 < t
  --> h1 : C - E + s + 1e-4 ≤ 2 * k;  h2 : C - E + t + 1e-4 ≤ 3 * k;  h5 : 0 ≤ C - E - k
  --> h3 : 1e-5 * (C - E - k) ≤ 2 * e - e ^ 2
  --> h4 : e ^ 2 * (b / s + c / t) + 1e-4 + (C - E - k) ≤ (2 * e - e ^ 2 - 1e-5 * (C - E - k)) * (C + 0.9999)
  have i := temple_int a0 (η := 1e-5) (by norm_num) hV (e • prj 2 f) (f + -e • prj 2 f)
  --> i : ∫ (x : σ → ℝ), rexp (-(eval x) (a • V)) * (eval x) (e • prj 2 f + (f + -e • prj 2 f)) ^ 2 ∂gam - ∫ (x : σ → ℝ), rexp (-(eval x) (a • V)) * (eval x) (f + -e • prj 2 f) ^ 2 ∂gam ≤ ⟪e • prj 2 f + (f + -e • prj 2 f) + (f + -e • prj 2 f), e • prj 2 f - a • (V * e • prj 2 f)⟫ + a * 1e-5 * (‖f + -e • prj 2 f‖ ^ 2 + ‖e • prj 2 f‖ ^ 2) + 2 * a ^ 3 / 1e-5 * ‖V * (V * e • prj 2 f)‖ ^ 2
  have u := (v _).trans (mul_le_mul_of_nonneg_left (zn_prj_le (d := 2) f (by simp)) (by norm_num))
  --> u : a ^ 2 * ‖V * (V * prj 2 f)‖ ^ 2 ≤ 1e-12 * (5 ^ 2 * ‖f‖ ^ 2)
  have w {b s : ℝ} (b0 : 0 ≤ b) (s0 : 0 < s) (d) : 2 * ‖prj d f‖ * (e * ‖prj 2 f‖ * √b) ≤ s * ‖prj d f‖ ^ 2 + s⁻¹ * ((e * ‖prj 2 f‖) ^ 2 * b) := by
    grw [two_mul_le_add_mul_sq s0, mul_pow _ √b, sq_sqrt b0]
  have n (d) : ‖prj d f‖ ^ 2 = form (fun α => if dg α = d then 1 else 0) f f := by simpa [zn_one] using zn_prj f 1
  have q : ‖prj 2 f‖ ^ 2 * (e * e) ≤ ‖prj 2 f‖ ^ 2 * (e * 1) := by gcongr
  have x := inner_prj f (prj_mem (d := 2) f)
  --> x : ⟪f, prj 2 f⟫ = ⟪prj 2 f, prj 2 f⟫
  grw [show e • prj 2 f + (f + -e • prj 2 f) = f by module, show _ ≤ _ from co (f + _), norm_add_sq_real] at i
  --> i : ∫ (x : σ → ℝ), rexp (-(eval x) (a • V)) * (eval x) f ^ 2 ∂gam - rexp (a * C) * form (fun α => rexp (en ((1 / 2) • θ) α)) (f + -e • prj 2 f) (f + -e • prj 2 f) ≤ ⟪f + (f + -e • prj 2 f), e • prj 2 f - a • (V * e • prj 2 f)⟫ + a * 1e-5 * (‖f‖ ^ 2 + 2 * ⟪f, -e • prj 2 f⟫ + ‖-e • prj 2 f‖ ^ 2 + ‖e • prj 2 f‖ ^ 2) + …
  simp only [mul_smul_comm, norm_smul, mul_pow, norm_eq_abs, sq_abs, inner_sub_right, inner_add_left, real_inner_smul_left, real_inner_smul_right, x, real_inner_self_eq_norm_sq] at i
  --> i : … ≤ e * ‖prj 2 f‖ ^ 2 + (e * ‖prj 2 f‖ ^ 2 + e * (-e * ‖prj 2 f‖ ^ 2)) - (a * (e * ⟪f, V * prj 2 f⟫) + (a * (e * ⟪f, V * prj 2 f⟫) + a * (e * (-e * ⟪prj 2 f, V * prj 2 f⟫)))) + a * 1e-5 * (‖f‖ ^ 2 + 2 * (-e * ‖prj 2 f‖ ^ 2) + (-e) ^ 2 * ‖prj 2 f‖ ^ 2 + e ^ 2 * ‖prj 2 f‖ ^ 2) + 2 * a ^ 3 / 1e-5 * (e ^ 2 * ‖V * (V * prj 2 f)‖ ^ 2)
  trans exp (a * C) * form (fun α => exp (en ((1 / 2 : ℝ) • θ) α)) (f + -e • prj 2 f) (f + -e • prj 2 f) +
    (2 * e - e ^ 2 + a * (e ^ 2 * (b / s + c / t))) * ‖prj 2 f‖ ^ 2 + a * (s * ‖prj 4 f‖ ^ 2 + t * ‖prj 6 f‖ ^ 2 + 1e-4 * ‖f‖ ^ 2)
  --> ⊢ … ≤ rexp (a * C) * form (fun α => rexp (en ((1 / 2) • θ) α)) (f + -e • prj 2 f) (f + -e • prj 2 f) + (2 * e - e ^ 2 + a * (e ^ 2 * (b / s + c / t))) * ‖prj 2 f‖ ^ 2 + a * (s * ‖prj 4 f‖ ^ 2 + t * ‖prj 6 f‖ ^ 2 + 1e-4 * ‖f‖ ^ 2)
  · linear_combination i + a * (2e5 * u + 2e5 * a ^ 2 * ‖V * (V * prj 2 f)‖ ^ 2 * (1 + e) * e1 + 2e-5 * q + e * p f e ⟨e0, e1⟩ + w b0 s0 4 + w c0 t0 6 + ‖f‖ ^ 2 * (by linarith : e * 1e-9 ≤ 1e-4 - 1e-5 - 5e-6))
  --> ⊢ rexp (a * C) * form (fun α => rexp (en ((1 / 2) • θ) α)) (f + -e • prj 2 f) (f + -e • prj 2 f) + (2 * e - e ^ 2 + a * (e ^ 2 * (b / s + c / t))) * ‖prj 2 f‖ ^ 2 + a * (s * ‖prj 4 f‖ ^ 2 + t * ‖prj 6 f‖ ^ 2 + 1e-4 * ‖f‖ ^ 2) ≤ …
  rw [form_add]
  --> ⊢ rexp (a * C) * (form … f (f + -e • prj 2 f) + form (fun α => rexp (en ((1 / 2) • θ) α)) (-e • prj 2 f) (f + -e • prj 2 f)) + … + … ≤ …
  have fc (w) (x y z : P σ) : form w x (y + z) = form w (y + z) x := form_comm ..
  have fd (w) (x y : P σ) : form w x (-e • y) = -e * form w x y := by rw [form_comm, form_smul, form_comm]
  simp only [fc, fd, form_add, form_smul, n]; rw [← zn_one]
  --> ⊢ rexp (a * C) * (form … f f + -e * form … (prj 2 f) f + -e * (form (fun α => rexp (en ((1 / 2) • θ) α)) f (prj 2 f) + -e * form (fun α => rexp (en ((1 / 2) • θ) α)) (prj 2 f) (prj 2 f))) + … * form (fun α => if dg α = 2 then 1 else 0) f f + a * (s * form (fun α => if dg α = 4 then 1 else 0) f f + t * form (fun α => if dg α = 6 then 1 else 0) f f + 1e-4 * zn 1 f) ≤ …
  simp only [form_prj, form_prj', zn]; simp only [← form_wmul, ← form_wadd, en_smul]
  --> ⊢ form (fun α => (rexp (a * C) * ((rexp (1 / 2 * en θ α) + -e * if dg α = 2 then rexp (1 / 2 * en θ α) else 0) + -e * ((if dg α = 2 then rexp (1 / 2 * en θ α) else 0) + -e * if dg α = 2 then if dg α = 2 then rexp (1 / 2 * en θ α) else 0 else 0)) + … * if dg α = 2 then 1 else 0) + a * (((s * if dg α = 4 then 1 else 0) + t * if dg α = 6 then 1 else 0) + 1e-4 * 1 ^ dg α)) f f ≤ …
  refine form_mono fun α d => ?_
  --> α : σ →₀ ℕ;  d : (Phi.co α) f ≠ 0  ⊢ (long)
  have o := co_meh (fun _ => -1) f α
  --> o : (Phi.co α) ((meh fun x => -1) f) = mpow (fun x => -1) α * (Phi.co α) f  ⊢ (long)
  erw [hf.1, mpow_const, right_eq_mul₀ d, neg_one_pow_eq_one_iff_even (by norm_num), Nat.even_iff] at o
  --> o : dg α % 2 = 0  ⊢ (long)
  replace d : 2 ≤ dg α := mod_cast hf.dg d
  replace th := en_ge th α
  --> th : 0.9999 * a * ↑(dg α) ≤ en θ α  ⊢ (long)
  clear i u w n q x v co
  have y : 0 ≤ en θ α := th.trans' (by positivity)
  rw [show a * (E + k * dg α / 2) + 1 / 2 * en θ α = a * C + 1 / 2 * en θ α + a * (E + k * dg α / 2 - C) by ring, exp_add]
  --> ⊢ … ≤ rexp (a * C + 1 / 2 * en θ α) * rexp (a * (E + k * ↑(dg α) / 2 - C))
  grw [← add_one_le_exp (a * (_ - C))]
  --> ⊢ … ≤ rexp (a * C + 1 / 2 * en θ α) * (a * (E + k * ↑(dg α) / 2 - C) + 1)
  have z := add_one_le_exp (a * C + 1 / 2 * en θ α)
  --> z : a * C + 1 / 2 * en θ α + 1 ≤ rexp (a * C + 1 / 2 * en θ α)
  rw [exp_add] at z ⊢
  --> z : a * C + 1 / 2 * en θ α + 1 ≤ rexp (a * C) * rexp (1 / 2 * en θ α)
  --> ⊢ … ≤ rexp (a * C) * rexp (1 / 2 * en θ α) * (a * (E + k * ↑(dg α) / 2 - C) + 1)
  by_cases j : dg α = 2
  --> j : dg α = 2
  · have : 0 ≤ 2 * e - e ^ 2 - a * (C - E - k) := by nlinarith only [h3, h5, a1]
    norm_num [j] at th ⊢; /-> th : 9999 / 10000 * a * 2 ≤ en θ α  ⊢ rexp (a * C) * (rexp (1 / 2 * en θ α) + -(e * rexp (1 / 2 * en θ α)) + -(e * (rexp (1 / 2 * en θ α) + -(e * rexp (1 / 2 * en θ α))))) + … + a * (1 / 10000) ≤ … * (a * (E + k - C) + 1) -/ linear_combination a * h4 + a * (C + 0.9999) * mul_le_mul_of_nonneg_left a1 h5 + mul_le_mul_of_nonneg_left z this + mul_le_mul_of_nonneg_left th this / 2
  --> j : ¬dg α = 2
  have m : s * (if dg α = 4 then 1 else 0) + t * (if dg α = 6 then 1 else 0) + 1e-4 ≤ E + k * dg α / 2 - C := by
    obtain j | j | j : dg α = 4 ∨ dg α = 6 ∨ 8 ≤ dg α := by omega
    iterate 2 simp [j]; linarith
    grw [if_neg (by omega), if_neg (by omega), ← j]; push_cast; /-> ⊢ s * 0 + t * 0 + 1e-4 ≤ E + k * 8 / 2 - C -/ linarith
  simp only [j, if_false, one_pow]; grw [← m]
  --> ⊢ rexp (a * C) * (rexp (1 / 2 * en θ α) + -e * 0 + -e * (0 + -e * 0)) + … * 0 + a * (… + 1e-4 * 1) ≤ … * (a * (((s * if dg α = 4 then 1 else 0) + t * if dg α = 6 then 1 else 0) + 1e-4) + 1)
  linear_combination a * (s * (if dg α = 4 then 1 else 0) + t * (if dg α = 6 then 1 else 0) + 1e-4) * (z + a * C0 + y / 2)

end Phi
end
end

section -- P.Flow


noncomputable section
namespace Phi
set_option maxHeartbeats 300000
set_option autoImplicit false
open Finset Filter Topology Real
open MeasureTheory
/-! A subsolution of the local potential equation bounds the partition function. -/
lemma le_of_deriv_off {f : ℝ → ℝ} (s : Finset ℝ) {x y : ℝ} (h : x ≤ y) (c : ∀ t, x ≤ t → t ≤ y → ContinuousAt f t)
    (d : ∀ t, x < t → t < y → t ∉ s → ∃ d, HasDerivAt f d t ∧ 0 ≤ d) : f x ≤ f y := by
  induction s using Finset.induction generalizing x y with
  | empty =>
    --> d : ∀ (t : ℝ), x < t → t < y → t ∉ ∅ → ∃ d, HasDerivAt f d t ∧ 0 ≤ d
    obtain rfl | h := h.eq_or_lt
    --> h : x ≤ x;  c : ∀ (t : ℝ), x ≤ t → t ≤ x → ContinuousAt f t
    --> d : ∀ (t : ℝ), x < t → t < x → t ∉ ∅ → ∃ d, HasDerivAt f d t ∧ 0 ≤ d  ⊢ f x ≤ f x
    · rfl
    --> h : x < y
    choose! g a b using d
    --> g : ℝ → ℝ;  a : ∀ (t : ℝ), x < t → t < y → t ∉ ∅ → HasDerivAt f (g t) t
    --> b : ∀ (t : ℝ), x < t → t < y → t ∉ ∅ → 0 ≤ g t
    obtain ⟨t, m, e⟩ := exists_hasDerivAt_eq_slope f g h (fun t m => (c t m.1 m.2).continuousWithinAt)
      fun t m => a t m.1 m.2 (by simp)
    --> t : ℝ;  m : t ∈ Set.Ioo x y;  e : g t = (f y - f x) / (y - x)
    simpa [e, le_div_iff₀ (sub_pos.2 h)] using b t m.1 m.2
  | insert z s _ e =>
    --> z : ℝ;  a✝ : z ∉ s
    --> e : ∀ {x y : ℝ}, x ≤ y → (∀ (t : ℝ), x ≤ t → t ≤ y → ContinuousAt f t) → (∀ (t : ℝ), x < t → t < y → t ∉ s → ∃ d, HasDerivAt f d t ∧ 0 ≤ d) → f x ≤ f y
    --> d : ∀ (t : ℝ), x < t → t < y → t ∉ insert z s → ∃ d, HasDerivAt f d t ∧ 0 ≤ d
    by_cases m : x < z ∧ z < y
    --> m : x < z ∧ z < y
    · refine (e m.1.le ?_ ?_).trans (e m.2.le ?_ ?_) <;> intros <;> (first | apply c | apply d) <;> grind
    --> m : ¬(x < z ∧ z < y)
    · exact e h c fun t a b _ => d t a b (by grind)

def iv (k z : ℝ) : ℝ := (1 + |k| * z ^ 2)⁻¹
def uu (p : Fin 4 → ℝ) (z : ℝ) : ℝ := p 0 - p 1 * z ^ 2 + p 2 * z ^ 4 * iv (p 3) z
def u1 (p : Fin 4 → ℝ) (z : ℝ) : ℝ := p 2 * (4 * z ^ 3 * iv (p 3) z - 2 * p 3 * z ^ 5 * iv (p 3) z ^ 2) - 2 * p 1 * z
def u2 (p : Fin 4 → ℝ) (z : ℝ) : ℝ :=
  p 2 * (12 * z ^ 2 * iv (p 3) z - 18 * p 3 * z ^ 4 * iv (p 3) z ^ 2 + 8 * p 3 ^ 2 * z ^ 6 * iv (p 3) z ^ 3) - 2 * p 1
def uc (p q : Fin 4 → ℝ) (z : ℝ) : ℝ := q 0 - q 1 * z ^ 2 + q 2 * z ^ 4 * iv (p 3) z - p 2 * q 3 * z ^ 6 * iv (p 3) z ^ 2
def SubSol (ρ : ℝ) (p q : Fin 4 → ℝ) : Prop := 0 < p 3 ∧ ∀ z, ρ * u1 p z ^ 2 ≤ 2 * uc p q z + u2 p z

lemma iv_deriv {k z : ℝ → ℝ} {k' z' t : ℝ} (a : HasDerivAt k k' t) (b : HasDerivAt z z' t) (h : 0 < k t) :
    HasDerivAt (fun t => iv (k t) (z t)) (-(k' * z t ^ 2 + 2 * k t * z t * z') * iv (k t) (z t) ^ 2) t := by
  refine (((((hasDerivAt_abs_pos h).comp t a).fun_mul (b.fun_pow 2)).const_add 1).fun_inv
    (by dsimp; positivity)).congr_deriv ?_
  --> ⊢ -(1 * k' * z t ^ 2 + ((fun x => |x|) ∘ k) t * (↑2 * z t ^ (2 - 1) * z')) / (1 + ((fun x => |x|) ∘ k) t * z t ^ 2) ^ 2 = … * iv (k t) (z t) ^ 2
  simp [iv, abs_of_pos h]; /-> ⊢ (-(k t * (2 * z t * z')) + -(k' * z t ^ 2)) / (1 + k t * z t ^ 2) ^ 2 = (-(2 * k t * z t * z') + -(k' * z t ^ 2)) * ((1 + k t * z t ^ 2) ^ 2)⁻¹ -/ ring

lemma uu_deriv {p : ℝ → Fin 4 → ℝ} {q : Fin 4 → ℝ} {z : ℝ → ℝ} {v z' t : ℝ} (a : ∀ i, HasDerivAt (p · i) (q i * v) t)
    (b : HasDerivAt z z' t) (h : 0 < p t 3) :
    HasDerivAt (fun t => uu (p t) (z t)) (v * uc (p t) q (z t) + z' * u1 (p t) (z t)) t :=
  (((a 0).fun_sub ((a 1).fun_mul (b.fun_pow 2))).fun_add (((a 2).fun_mul (b.fun_pow 4)).fun_mul
    (iv_deriv (a 3) b h))).congr_deriv (by simp [uc, u1]; ring)

lemma u1_deriv {p : Fin 4 → ℝ} {z : ℝ → ℝ} {z' t : ℝ} (b : HasDerivAt z z' t) (h : 0 < p 3) :
    HasDerivAt (fun t => uu p (z t)) (z' * u1 p (z t)) t ∧ HasDerivAt (fun t => u1 p (z t)) (z' * u2 p (z t)) t :=
  have a := iv_deriv (hasDerivAt_const t (p 3)) b h
  ⟨by simpa using uu_deriv (p := fun _ => p) (q := 0) (v := 0) (by simp [hasDerivAt_const]) b h,
  ((((((b.fun_pow 3).const_mul 4).fun_mul a).fun_sub (((b.fun_pow 5).const_mul _).fun_mul (a.fun_pow 2))).const_mul
    _).fun_sub (b.const_mul _)).congr_deriv (by simp [u2]; /-> ⊢ p 2 * (4 * (3 * z t ^ 2 * z') * iv (p 3) (z t) + -(4 * z t ^ 3 * (2 * p 3 * z t * z' * iv (p 3) (z t) ^ 2)) - (2 * p 3 * (5 * z t ^ 4 * z') * iv (p 3) (z t) ^ 2 + -(2 * p 3 * z t ^ 5 * (2 * iv (p 3) (z t) * (2 * p 3 * z t * z' * iv (p 3) (z t) ^ 2))))) - 2 * p 1 * z' = z' * (p 2 * (12 * z t ^ 2 * iv (p 3) (z t) - 18 * p 3 * z t ^ 4 * iv (p 3) (z t) ^ 2 + 8 * p 3 ^ 2 * z t ^ 6 * iv (p 3) (z t) ^ 3) - 2 * p 1) -/ ring)⟩

@[fun_prop] lemma iv_cont : Continuous fun p : ℝ × ℝ => iv p.1 p.2 :=
  Continuous.inv₀ (f := fun p : ℝ × ℝ => 1 + |p.1| * p.2 ^ 2) (by fun_prop) fun _ => by positivity

section
variable {σ α : Type} [Fintype σ] {l : Filter α} {f : α → (σ → ℝ) → ℝ}
lemma Gr.iv (h : Gr l f) (k : α → ℝ) : Gr l fun t x => iv (k t) (f t x) :=
  .bdd 1 (h.choose_spec.mono fun t ⟨h, _⟩ => ⟨by fun_prop, fun x => by
    --> ⊢ |Phi.iv (k t) (f t x)| ≤ 1
    rw [Phi.iv, abs_of_pos (by positivity)]; /-> ⊢ (1 + |k t| * f t x ^ 2)⁻¹ ≤ 1 -/ exact inv_le_one_of_one_le₀ (by simp; /-> ⊢ 0 ≤ |k t| * f t x ^ 2 -/ positivity)⟩)
lemma Gr.sig (h : Gr l f) : Gr l fun t x => sigmoid (f t x) :=
  .bdd 1 (h.choose_spec.mono fun t ⟨h, _⟩ => ⟨by fun_prop, by simp [abs_of_pos (sigmoid_pos _), sigmoid_le_one]⟩)
end

macro "tame2" : tactic => `(tactic| (tame; repeat' ((with_reducible first | apply Gr.iv | apply Gr.sig); tame)))

variable {Λ : Type} [AddCommGroup Λ] [Fintype Λ] [DecidableEq Λ] [Four Λ] (C : Λ → ℝ) (w m δ : ℝ)

def vol (τ : ℝ) : ℝ := (∑ k, if τ < C k then 1 else 0) / Fintype.card Λ
def cc (τ : ℝ) : ℝ := (∑ k, √(C k - τ) ^ 2) / Fintype.card Λ + δ
def ph (τ : ℝ) (ξ : Λ → ℝ) (x : Λ) : ℝ := ∑ k, Ha x k * (√(C k - τ) * ξ k)
def sg (τ : ℝ) (p : Fin 4 → ℝ) (ξ : Λ → ℝ) : ℝ := sigmoid (m - w * ∑ x, uu p (ph C τ ξ x))
def uh (τ : ℝ) (p : Fin 4 → ℝ) (ξ : Λ → ℝ) (k : Λ) : ℝ := ∑ x, Ha k x * u1 p (ph C τ ξ x)

variable {C} {τ : ℝ}

lemma sq_deriv {c : ℝ} (h : c ≠ τ) : HasDerivAt (fun t => √(c - t)) (deriv (fun t => √(c - t)) τ) τ ∧
    ContinuousAt (deriv fun t => √(c - t)) τ ∧ deriv (fun t => √(c - t)) τ * √(c - τ) = -(if τ < c then 1 else 0) / 2 := by
  have a := ((hasDerivAt_id' τ).const_sub c).sqrt (sub_ne_zero.2 h)
  --> a : HasDerivAt (fun y => √(c - y)) (-1 / (2 * √(c - τ))) τ
  have b : ContDiffAt ℝ 1 (fun t => √(c - t)) τ := .sqrt (by fun_prop) (sub_ne_zero.2 h)
  refine ⟨a.differentiableAt.hasDerivAt, (b.derivWithin (m := 0) (by simp)).continuousAt, ?_⟩
  --> ⊢ deriv (fun t => √(c - t)) τ * √(c - τ) = (-if τ < c then 1 else 0) / 2
  rw [a.deriv]; split_ifs with e
  --> e : τ < c  ⊢ -1 / (2 * √(c - τ)) * √(c - τ) = -1 / 2
  · field [(sqrt_pos.2 (sub_pos.2 e)).ne']
  --> e : ¬τ < c  ⊢ -1 / (2 * √(c - τ)) * √(c - τ) = -0 / 2
  · simp [sqrt_eq_zero', not_lt.1 e]

@[fun_prop] lemma cc_cont : Continuous (cc C δ) := by unfold cc; /-> ⊢ Continuous fun τ => (∑ k, √(C k - τ) ^ 2) / ↑(Fintype.card Λ) + δ -/ fun_prop
lemma cc_anti : Antitone (cc C δ) := fun _ _ _ => by unfold cc; /-> ⊢ (∑ k, √(C k - x✝¹) ^ 2) / ↑(Fintype.card Λ) + δ ≤ (∑ k, √(C k - x✝²) ^ 2) / ↑(Fintype.card Λ) + δ -/ gcongr
lemma vol_anti : Antitone (vol C) := fun _ _ _ => by unfold vol; gcongr; /-> k : Λ;  a✝ : k ∈ univ  ⊢ (if x✝¹ < C k then 1 else 0) ≤ if x✝² < C k then 1 else 0 -/ grind
lemma vol_nonneg : 0 ≤ vol C τ := by unfold vol; /-> ⊢ 0 ≤ (∑ k, if τ < C k then 1 else 0) / ↑(Fintype.card Λ) -/ positivity
lemma cc_top (h : ∀ k, C k ≤ τ) : cc C δ τ = δ := by simp [cc, sqrt_eq_zero_of_nonpos, h]
lemma cc_deriv (h : ∀ k, C k ≠ τ) : HasDerivAt (cc C δ) (-vol C τ) τ := by
  refine (((HasDerivAt.fun_sum fun k _ => (sq_deriv (h k)).1.fun_pow 2).div_const _).add_const _).congr_deriv ?_
  --> ⊢ (∑ i, ↑2 * √(C i - τ) ^ (2 - 1) * deriv (fun t => √(C i - t)) τ) / ↑(Fintype.card Λ) = -vol C τ
  rw [vol, ← neg_div, ← sum_neg_distrib]
  --> ⊢ … = (∑ x, -if τ < C x then 1 else 0) / ↑(Fintype.card Λ)
  congr! 2 with k; /-> k : Λ;  a✝ : k ∈ univ  ⊢ ↑2 * √(C k - τ) ^ (2 - 1) * deriv (fun t => √(C k - t)) τ = -if τ < C k then 1 else 0 -/ linear_combination 2 * (sq_deriv (h k)).2.2
lemma cc_le {t} (h : τ ≤ t) : cc C δ τ ≤ cc C δ t + (t - τ) * vol C τ := by
  simp only [cc, vol, sq_sqrt']
  --> ⊢ (∑ x, max (C x - τ) 0) / ↑(Fintype.card Λ) + δ ≤ (∑ x, max (C x - t) 0) / ↑(Fintype.card Λ) + δ + (t - τ) * ((∑ k, if τ < C k then 1 else 0) / ↑(Fintype.card Λ))
  rw [add_right_comm, ← mul_div_assoc, ← add_div, mul_sum, ← sum_add_distrib]
  --> ⊢ … ≤ (∑ x, (max (C x - t) 0 + (t - τ) * if τ < C x then 1 else 0)) / ↑(Fintype.card Λ) + δ
  gcongr; /-> x : Λ;  a✝ : x ∈ univ  ⊢ max (C x - τ) 0 ≤ max (C x - t) 0 + (t - τ) * if τ < C x then 1 else 0 -/ split_ifs <;> grind

lemma flow_stein {p : Fin 4 → ℝ} (h : 0 < p 3) (k : Λ) :
    ∫ ξ, ξ k * (sg C w m τ p ξ * (1 - sg C w m τ p ξ) * uh C τ p ξ k) - √(C k - τ) * (sg C w m τ p ξ * (1 - sg C w m τ p ξ)) *
      (∑ x, Ha k x ^ 2 * u2 p (ph C τ ξ x) - w * (1 - 2 * sg C w m τ p ξ) * uh C τ p ξ k ^ 2) ∂gam = 0 := by
  rw [integral_sub (Gr.int _) (Gr.int _), sub_eq_zero]
  --> ⊢ ∫ (a : Λ → ℝ), a k * (sg C w m τ p a * (1 - sg C w m τ p a) * uh C τ p a k) ∂gam = ∫ (a : Λ → ℝ), √(C k - τ) * (sg C w m τ p a * (1 - sg C w m τ p a)) * (∑ x, Ha k x ^ 2 * u2 p (ph C τ a x) - w * (1 - 2 * sg C w m τ p a) * uh C τ p a k ^ 2) ∂gam
  refine .trans (by simp [Pi.single_apply]) (stein (f := fun ξ => sg C w m τ p ξ * (1 - sg C w m τ p ξ) * uh C τ p ξ k)
    (Pi.single k 1) ?_ ?_ fun ξ => ?d)
  case d =>
    --> ξ : Λ → ℝ
    --> ⊢ HasLineDerivAt ℝ (fun ξ => sg C w m τ p ξ * (1 - sg C w m τ p ξ) * uh C τ p ξ k) (√(C k - τ) * (sg C w m τ p ξ * (1 - sg C w m τ p ξ)) * (∑ x, Ha k x ^ 2 * u2 p (ph C τ ξ x) - w * (1 - 2 * sg C w m τ p ξ) * uh C τ p ξ k ^ 2)) ξ (Pi.single k 1)
    have a (x) : HasDerivAt (fun t : ℝ => ph C τ (ξ + t • Pi.single k 1) x) (√(C k - τ) * Ha k x) 0 :=
      (HasDerivAt.fun_sum fun j _ => (((hasDerivAt_mul_const _).const_add (ξ j)).const_mul _).const_mul _).congr_deriv
        (by simp [Pi.single_apply, Ha_comm x, mul_comm])
    have b := (hasDerivAt_sigmoid _).comp 0 (((HasDerivAt.fun_sum (u := univ) fun x _ => (u1_deriv (a x) h).1).const_mul w).const_sub m)
    --> b : HasDerivAt (sigmoid ∘ fun x => m - w * ∑ i, uu p (ph C τ (ξ + x • Pi.single k 1) i)) ((m - w * ∑ i, uu p (ph C τ (ξ + 0 • Pi.single k 1) i)).sigmoid * (1 - (m - w * ∑ i, uu p (ph C τ (ξ + 0 • Pi.single k 1) i)).sigmoid) * -(w * ∑ i, √(C k - τ) * Ha k i * u1 p (ph C τ (ξ + 0 • Pi.single k 1) i))) 0
    refine ((b.fun_mul (b.const_sub 1)).fun_mul (HasDerivAt.fun_sum fun x _ => (u1_deriv (a x) h).2.const_mul _)).congr_deriv ?_
    simp [sg, uh, sq, mul_assoc, mul_left_comm (Ha _ _), ← mul_sum]; ring
  --> ⊢ Tame fun ξ => sg C w m τ p ξ * (1 - sg C w m τ p ξ) * uh C τ p ξ k
  all_goals simp only [Tame, sg, uh, uu, u1, u2, ph]; tame2

lemma flow_deriv (ev : C.Even) (w0 : 0 ≤ w) {p q : ℝ → Fin 4 → ℝ} {ρ : ℝ} (h : ∀ k, C k ≠ τ) (s : SubSol ρ (p τ) (q τ))
    (hρ : w ≤ vol C τ * ρ) (d : ∀ᶠ t in 𝓝 τ, ∀ i, HasDerivAt (p · i) (q t i * -vol C τ) t) (cq : ∀ i, ContinuousAt (q · i) τ) :
    ∃ d, HasDerivAt (fun t => ∫ ξ, sg C w m t (p t) ξ ∂gam) d τ ∧ 0 ≤ d := by
  have cp (i) := (d.self_of_nhds i).continuousAt
  --> cp : ∀ (i : Fin 4), ContinuousAt (fun x => p x i) τ
  have cs (k) := (sq_deriv (h k)).2.1
  --> cs : ∀ (k : Λ), ContinuousAt (deriv fun t => √(C k - t)) τ
  have cr (k) := (sq_deriv (h k)).1.continuousAt
  --> cr : ∀ (k : Λ), ContinuousAt (fun t => √(C k - t)) τ
  refine ⟨_, Gr.derivAt (f' := fun t ξ => sg C w m t (p t) ξ * (1 - sg C w m t (p t) ξ) * w * (vol C τ *
    ∑ x, uc (p t) (q t) (ph C t ξ x) - ∑ k, deriv (fun t => √(C k - t)) t * ξ k * uh C t (p t) ξ k)) ?_ ?_ ?_, ?_⟩
  --> ⊢ Gr (𝓝 τ) fun t => sg C w m t (p t)
  iterate 2 next => (try unfold sg); simp only [ uh, uu, u1, uc, ph]; tame2 <;> with_reducible first | exact cp _ | exact cq _ | exact cs _ | exact cr _
  --> ⊢ ∀ᶠ (s : ℝ) in 𝓝 τ, ∀ (x : Λ → ℝ), HasDerivAt (fun x_1 => sg C w m x_1 (p x_1) x) (sg C w m s (p s) x * (1 - sg C w m s (p s) x) * w * (vol C τ * ∑ x_1, uc (p s) (q s) (ph C s x x_1) - ∑ k, deriv (fun t => √(C k - t)) s * x k * uh C s (p s) x k)) s
  · filter_upwards [d, (cp 3).eventually_const_lt s.1, eventually_all.2 fun k => eventually_ne_nhds (h k).symm] with t a b c ξ
    --> t : ℝ;  a : ∀ (i : Fin 4), HasDerivAt (fun x => p x i) (q t i * -vol C τ) t;  b : 0 < p t 3
    --> c : ∀ (i : Λ), t ≠ C i;  ξ : Λ → ℝ
    --> ⊢ HasDerivAt (fun x => sg C w m x (p x) ξ) (sg C w m t (p t) ξ * (1 - sg C w m t (p t) ξ) * w * (vol C τ * ∑ x, uc (p t) (q t) (ph C t ξ x) - ∑ k, deriv (fun t => √(C k - t)) t * ξ k * uh C t (p t) ξ k)) t
    refine ((hasDerivAt_sigmoid _).comp t (((HasDerivAt.fun_sum fun x _ => uu_deriv (z := (ph C · ξ x)) a (HasDerivAt.fun_sum fun k _ =>
      ((sq_deriv (c k).symm).1.mul_const _).const_mul _) b).const_mul w).const_sub m)).congr_deriv ?_
    --> ⊢ (m - w * ∑ i, uu (p t) (ph C t ξ i)).sigmoid * (1 - (m - w * ∑ i, uu (p t) (ph C t ξ i)).sigmoid) * -(w * ∑ i, (-vol C τ * uc (p t) (q t) (ph C t ξ i) + (∑ i_1, Ha i i_1 * (deriv (fun t => √(C i_1 - t)) t * ξ i_1)) * u1 (p t) (ph C t ξ i))) = … * …
    rw [mul_assoc _ w, ← mul_neg, sum_add_distrib, ← mul_sum, neg_add', neg_mul, neg_neg]
    --> ⊢ … * (w * (vol C τ * ∑ i, uc (p t) (q t) (ph C t ξ i) - ∑ x, (∑ i, Ha x i * (deriv (fun t => √(C i - t)) t * ξ i)) * u1 (p t) (ph C t ξ x))) = … * (w * …)
    congr 3
    --> ⊢ ∑ x, (∑ i, Ha x i * (deriv (fun t => √(C i - t)) t * ξ i)) * u1 (p t) (ph C t ξ x) = ∑ k, deriv (fun t => √(C k - t)) t * ξ k * uh C t (p t) ξ k
    simp only [uh, mul_sum, sum_mul]; rw [sum_comm]; congr! 2; rw [Ha_comm]; /-> x✝¹ : Λ;  a✝¹ : x✝¹ ∈ univ;  x✝ : Λ;  a✝ : x✝ ∈ univ  ⊢ Ha x✝¹ x✝ * (deriv (fun t => √(C x✝¹ - t)) t * ξ x✝¹) * u1 (p t) (ph C t ξ x✝) = deriv (fun t => √(C x✝¹ - t)) t * ξ x✝¹ * (Ha x✝¹ x✝ * u1 (p t) (ph C t ξ x✝)) -/ ring
  --> ⊢ 0 ≤ ∫ (x : Λ → ℝ), sg C w m τ (p τ) x * (1 - sg C w m τ (p τ) x) * w * (vol C τ * ∑ x_1, uc (p τ) (q τ) (ph C τ x x_1) - ∑ k, deriv (fun t => √(C k - t)) τ * x k * uh C τ (p τ) x k) ∂gam
  have e := sum_eq_zero (s := univ) fun k _ => mul_eq_zero_of_right (-w * deriv (fun t => √(C k - t)) τ)
    (flow_stein (C := C) (τ := τ) w m s.1 k)
  --> e : ∑ x, -w * deriv (fun t => √(C x - t)) τ * ∫ (ξ : Λ → ℝ), ξ x * (sg C w m τ (p τ) ξ * (1 - sg C w m τ (p τ) ξ) * uh C τ (p τ) ξ x) - √(C x - τ) * (sg C w m τ (p τ) ξ * (1 - sg C w m τ (p τ) ξ)) * (∑ x_1, Ha x x_1 ^ 2 * u2 (p τ) (ph C τ ξ x_1) - w * (1 - 2 * sg C w m τ (p τ) ξ) * uh C τ (p τ) ξ x ^ 2) ∂gam = 0
  simp only [← integral_const_mul] at e
  --> e : ∑ x, ∫ (a : Λ → ℝ), -w * deriv (fun t => √(C x - t)) τ * (a x * (sg C w m τ (p τ) a * (1 - sg C w m τ (p τ) a) * uh C τ (p τ) a x) - √(C x - τ) * (sg C w m τ (p τ) a * (1 - sg C w m τ (p τ) a)) * (∑ x_1, Ha x x_1 ^ 2 * u2 (p τ) (ph C τ a x_1) - w * (1 - 2 * sg C w m τ (p τ) a) * uh C τ (p τ) a x ^ 2)) ∂gam = 0
  rw [← e, ← integral_finset_sum _ fun _ _ => Gr.int _]
  --> ⊢ ∫ (a : Λ → ℝ), ∑ i, -w * deriv (fun t => √(C i - t)) τ * (a i * (sg C w m τ (p τ) a * (1 - sg C w m τ (p τ) a) * uh C τ (p τ) a i) - √(C i - τ) * (sg C w m τ (p τ) a * (1 - sg C w m τ (p τ) a)) * (∑ x, Ha i x ^ 2 * u2 (p τ) (ph C τ a x) - w * (1 - 2 * sg C w m τ (p τ) a) * uh C τ (p τ) a i ^ 2)) ∂gam ≤ …
  refine integral_mono (Gr.int ?_) (Gr.int ?_) fun ξ => ?d
  case d =>
    --> ξ : Λ → ℝ  ⊢ (long)
    have s0 : 0 < sg C w m τ (p τ) ξ := sigmoid_pos _
    have s1 : 0 < 1 - sg C w m τ (p τ) ξ := sub_pos.2 (sigmoid_lt_one _)
    dsimp only
    generalize sg C w m τ (p τ) ξ = S at s0 s1 ⊢
    --> S : ℝ;  s0 : 0 < S;  s1 : 0 < 1 - S
    --> ⊢ ∑ i, -w * deriv (fun t => √(C i - t)) τ * (ξ i * (S * (1 - S) * uh C τ (p τ) ξ i) - √(C i - τ) * (S * (1 - S)) * (∑ x, Ha i x ^ 2 * u2 (p τ) (ph C τ ξ x) - w * (1 - 2 * S) * uh C τ (p τ) ξ i ^ 2)) ≤ S * (1 - S) * w * (vol C τ * ∑ x, uc (p τ) (q τ) (ph C τ ξ x) - ∑ k, deriv (fun t => √(C k - t)) τ * ξ k * uh C τ (p τ) ξ k)
    have a : w * ∑ k, uh C τ (p τ) ξ k ^ 2 ≤ 2 * vol C τ * ∑ x, uc (p τ) (q τ) (ph C τ ξ x) +
        ∑ k, (if τ < C k then 1 else 0) * ∑ x, Ha k x ^ 2 * u2 (p τ) (ph C τ ξ x) := by
      refine (congrArg _ (hat_sq _)).trans_le ?_
      --> ⊢ w * ∑ x, u1 (p τ) (ph C τ ξ x) ^ 2 ≤ …
      simp only [mul_sum]; rw [sum_comm, ← sum_add_distrib]
      --> ⊢ ∑ i, w * u1 (p τ) (ph C τ ξ i) ^ 2 ≤ ∑ x, (2 * vol C τ * uc (p τ) (q τ) (ph C τ ξ x) + ∑ x_1, (if τ < C x_1 then 1 else 0) * (Ha x_1 x ^ 2 * u2 (p τ) (ph C τ ξ x)))
      refine sum_le_sum fun x _ => ?_
      --> x : Λ;  x✝ : x ∈ univ  ⊢ w * u1 (p τ) (ph C τ ξ x) ^ 2 ≤ … + …
      simp only [← mul_assoc, ← sum_mul, Ha_comm _ x]
      --> ⊢ w * u1 (p τ) (ph C τ ξ x) ^ 2 ≤ … + (∑ i, (if τ < C i then 1 else 0) * Ha x i ^ 2) * u2 (p τ) (ph C τ ξ x)
      have := vol_nonneg (C := C) (τ := τ)
      --> this : 0 ≤ vol C τ
      grw [circ_diag _ _ fun k => by simp [ev k], ← vol, hρ, mul_assoc, s.2]; /-> ⊢ vol C τ * (2 * uc (p τ) (q τ) (ph C τ ξ x) + u2 (p τ) (ph C τ ξ x)) ≤ … + vol C τ * u2 (p τ) (ph C τ ξ x) -/ linarith
    have b := mul_le_mul_of_nonneg_left a (by positivity : 0 ≤ S * (1 - S) * w / 2)
    --> b : S * (1 - S) * w / 2 * (w * ∑ k, uh C τ (p τ) ξ k ^ 2) ≤ S * (1 - S) * w / 2 * (2 * vol C τ * ∑ x, uc (p τ) (q τ) (ph C τ ξ x) + ∑ k, (if τ < C k then 1 else 0) * ∑ x, Ha k x ^ 2 * u2 (p τ) (ph C τ ξ x))
    rw [mul_sub _ (_ * _), le_sub_iff_add_le]
    --> ⊢ … + S * (1 - S) * w * … ≤ S * (1 - S) * w * (vol C τ * ∑ x, uc (p τ) (q τ) (ph C τ ξ x))
    rw [mul_add, ← sub_le_iff_le_add] at b
    --> b : … - S * (1 - S) * w / 2 * … ≤ S * (1 - S) * w / 2 * (2 * vol C τ * ∑ x, uc (p τ) (q τ) (ph C τ ξ x))
    refine le_trans ?_ (b.trans_eq (by ring))
    --> ⊢ … ≤ S * (1 - S) * w / 2 * (w * ∑ k, uh C τ (p τ) ξ k ^ 2) - S * (1 - S) * w / 2 * ∑ k, (if τ < C k then 1 else 0) * ∑ x, Ha k x ^ 2 * u2 (p τ) (ph C τ ξ x)
    rw [mul_sum, mul_sum, mul_sum, mul_sum, ← sum_add_distrib, ← sum_sub_distrib]
    refine sum_le_sum fun k _ => ?_
    --> k : Λ;  x✝ : k ∈ univ
    --> ⊢ -w * deriv (fun t => √(C k - t)) τ * (ξ k * (S * (1 - S) * uh C τ (p τ) ξ k) - √(C k - τ) * (S * (1 - S)) * (… - w * (1 - 2 * S) * uh C τ (p τ) ξ k ^ 2)) + S * (1 - S) * w * (deriv (fun t => √(C k - t)) τ * ξ k * uh C τ (p τ) ξ k) ≤ S * (1 - S) * w / 2 * (w * uh C τ (p τ) ξ k ^ 2) - S * (1 - S) * w / 2 * ((if τ < C k then 1 else 0) * ∑ x, Ha k x ^ 2 * u2 (p τ) (ph C τ ξ x))
    have c : (if τ < C k then 1 else 0) * (1 - 2 * S) ≤ 1 := by split_ifs <;> linarith
    linear_combination S * (1 - S) * (w * uh C τ (p τ) ξ k) ^ 2 / 2 * c + w * S * (1 - S) *
      (∑ x, Ha k x ^ 2 * u2 (p τ) (ph C τ ξ x) - w * (1 - 2 * S) * uh C τ (p τ) ξ k ^ 2) * (sq_deriv (h k)).2.2
  --> ⊢ Tame fun a => …
  all_goals intros; simp only [Tame, sg, uh, uu, u1, u2, uc, ph]; tame2

variable (C) in
def Good (B c : ℝ) (p : Fin 4 → ℝ) : Prop := ∀ τ ≥ 0, cc C δ τ = c → ∫ ξ, sg C w m τ p ξ ∂gam ≤ B

variable {w m δ}

lemma Good.step {p q : ℝ → Fin 4 → ℝ} {ρ : ℝ → ℝ} {B x y : ℝ} (g : Good C w m δ B x (p x)) (ev : C.Even) (w0 : 0 ≤ w)
    (h0 : |δ| < x) (h : x ≤ y) (d : ∀ c > 0, ∀ i, HasDerivAt (p · i) (q c i) c ∧ ContinuousAt (q · i) c)
    (s : ∀ c, x ≤ c → c ≤ y → SubSol (ρ c) (p c) (q c)) (v : ∀ τ > 0, x ≤ cc C δ τ → w ≤ vol C τ * ρ (cc C δ τ)) :
    Good C w m δ B y (p y) := by
  rintro τ t0 rfl
  --> τ : ℝ;  t0 : τ ≥ 0;  h : x ≤ cc C δ τ;  s : ∀ (c : ℝ), x ≤ c → c ≤ cc C δ τ → SubSol (ρ c) (p c) (q c)
  --> ⊢ ∫ (ξ : Λ → ℝ), sg C w m τ (p (cc C δ τ)) ξ ∂gam ≤ B
  obtain ⟨T, hT⟩ := Finite.exists_le C
  --> T : ℝ;  hT : ∀ (i : Λ), C i ≤ T
  obtain ⟨t, ⟨t1, -⟩, rfl⟩ := intermediate_value_Icc' (le_max_left τ T) (cc_cont δ).continuousOn
    ⟨(cc_top δ (by simp [hT])).trans_le (le_of_abs_le h0.le), h⟩
  --> t : ℝ;  t1 : τ ≤ t;  g : Good C w m δ B (cc C δ t) (p (cc C δ t));  h0 : |δ| < cc C δ t
  --> v : ∀ τ > 0, cc C δ t ≤ cc C δ τ → w ≤ vol C τ * ρ (cc C δ τ);  h : cc C δ t ≤ cc C δ τ
  --> s : ∀ (c : ℝ), cc C δ t ≤ c → c ≤ cc C δ τ → SubSol (ρ c) (p c) (q c)
  have P {s} (e : s ≤ t) : 0 < cc C δ s := ((abs_nonneg δ).trans_lt h0).trans_le (cc_anti δ e)
  refine (le_of_deriv_off (f := fun t => ∫ ξ, sg C w m t (p (cc C δ t)) ξ ∂gam) (image C univ) t1 (fun u a b => ?_)
    fun u a b c => ?_).trans (g t (t0.trans t1) rfl)
  --> u : ℝ;  a : τ ≤ u;  b : u ≤ t
  --> ⊢ ContinuousAt (fun t => ∫ (ξ : Λ → ℝ), sg C w m t (p (cc C δ t)) ξ ∂gam) u
  · have cp (i) : ContinuousAt (fun t => p (cc C δ t) i) u := (d _ (P b) i).1.continuousAt.comp (cc_cont δ).continuousAt
    exact Gr.contAt (by unfold sg uu ph; tame2 <;> first | with_reducible exact cp _ | fun_prop) fun ξ => by
      --> ξ : Λ → ℝ  ⊢ ContinuousAt (fun x => sg C w m x (p (cc C δ x)) ξ) u
      have a : ContinuousAt (fun t => p (cc C δ t)) u := continuousAt_pi.2 cp
      exact (show Continuous fun z : ℝ × _ => sg C w m z.1 z.2 ξ by unfold sg uu ph; fun_prop).continuousAt.comp
        (f := fun t => (t, p (cc C δ t))) (continuousAt_id.prodMk a)
  --> u : ℝ;  a : τ < u;  b : u < t;  c : u ∉ image C univ
  --> ⊢ ∃ d, HasDerivAt (fun t => ∫ (ξ : Λ → ℝ), sg C w m t (p (cc C δ t)) ξ ∂gam) d u ∧ 0 ≤ d
  simp at c
  --> c : ∀ (x : Λ), ¬C x = u
  refine flow_deriv w m (q := fun t => q (cc C δ t)) ev w0 c (s _ (cc_anti δ b.le) (cc_anti δ a.le))
    (v u (t0.trans_lt a) (cc_anti δ b.le)) ?_ fun i => (d _ (P b.le) i).2.comp (cc_cont δ).continuousAt
  --> ⊢ ∀ᶠ (t : ℝ) in 𝓝 u, ∀ (i : Fin 4), HasDerivAt (fun x => p (cc C δ x) i) (q (cc C δ t) i * -vol C u) t
  have e (k) : ∀ᶠ t in 𝓝 u, C k ≠ t ∧ (t < C k ↔ u < C k) := by
    obtain e | e := lt_or_gt_of_ne (c k)
    --> e : C k < u
    exacts [(eventually_gt_nhds e).mono (by grind), (eventually_lt_nhds e).mono (by grind)]
  filter_upwards [eventually_all.2 e, eventually_le_nhds b] with r e b i
  --> r : ℝ;  e : ∀ (i : Λ), C i ≠ r ∧ (r < C i ↔ u < C i);  b : r ≤ t;  i : Fin 4
  --> ⊢ HasDerivAt (fun x => p (cc C δ x) i) (q (cc C δ r) i * -vol C u) r
  exact (d _ (P b) i).1.comp r ((cc_deriv δ fun k => (e k).1).congr_deriv (by simp only [vol, (e _).2]))

lemma good_base {p : Fin 4 → ℝ} {c : ℝ} (w0 : 0 < w) (h : ∀ k, w * C k ≤ 1) (p1 : 0 ≤ p 1) (p2 : 0 ≤ p 2) (p3 : 0 < 1 - 2 * p 1) :
    Good C w m δ (exp (m + w * Fintype.card Λ * (p 1 * (c - δ) / (1 - 2 * p 1) - p 0))) c p := by
  rintro τ t0 rfl
  --> τ : ℝ;  t0 : τ ≥ 0
  --> ⊢ ∫ (ξ : Λ → ℝ), sg C w m τ p ξ ∂gam ≤ rexp (m + w * ↑(Fintype.card Λ) * (p 1 * (cc C δ τ - δ) / (1 - 2 * p 1) - p 0))
  have b (k) : 1 - 2 * p 1 ≤ 1 - 2 * (w * p 1 * √(C k - τ) ^ 2) := by
    have : w * √(C k - τ) ^ 2 ≤ 1 := by
      rw [sq_sqrt', mul_max_of_nonneg _ _ w0.le]; /-> ⊢ max (w * (C k - τ)) (w * 0) ≤ 1 -/ exact max_le (by nlinarith [h k]) (by simp)
    nlinarith
  have e : ∫ ξ, ∏ k, exp (w * p 1 * √(C k - τ) ^ 2 * ξ k ^ 2) ∂gam = ∏ k, √(1 - 2 * (w * p 1 * √(C k - τ) ^ 2))⁻¹ := by
    rw [integral_gam_prod fun k z => exp (w * p 1 * √(C k - τ) ^ 2 * z ^ 2)]
    --> ⊢ ∏ k, ∫ (z : ℝ), rho1 z * rexp (w * p 1 * √(C k - τ) ^ 2 * z ^ 2) = …
    congr! 1 with k
    --> k : Λ;  a✝ : k ∈ univ
    --> ⊢ ∫ (z : ℝ), rho1 z * rexp (w * p 1 * √(C k - τ) ^ 2 * z ^ 2) = √(1 - 2 * (w * p 1 * √(C k - τ) ^ 2))⁻¹
    rw [integral_rho1 (inv_pos.2 (p3.trans_le (b k))) 0 0 fun z => by field]; /-> ⊢ … * rexp (0 + 0 ^ 2 * (1 - 2 * (w * p 1 * √(C k - τ) ^ 2))⁻¹ / 2) = √(1 - 2 * (w * p 1 * √(C k - τ) ^ 2))⁻¹ -/ simp
  refine (integral_mono_of_nonneg (.of_forall fun _ => sigmoid_nonneg _) ((Integrable.of_integral_ne_zero (e.trans_ne
    (prod_pos fun k _ => sqrt_pos.2 (inv_pos.2 (p3.trans_le (b k)))).ne')).const_mul (exp (m - w * Fintype.card Λ * p 0)))
    (.of_forall fun ξ => ?_)).trans ?_
  --> ξ : Λ → ℝ
  --> ⊢ (fun x => (m - w * ∑ x_1, uu p (ph C τ x x_1)).sigmoid) ξ ≤ (fun x => rexp (m - w * ↑(Fintype.card Λ) * p 0) * ∏ k, rexp (w * p 1 * √(C k - τ) ^ 2 * x k ^ 2)) ξ
  · have s (x) : sigmoid x ≤ exp x := inv_le_of_inv_le₀ (exp_pos x) (by simp [exp_neg])
    have u (z) : p 0 - p 1 * z ^ 2 ≤ uu p z := by simp [uu, iv]; /-> ⊢ 0 ≤ p 2 * z ^ 4 * (1 + |p 3| * z ^ 2)⁻¹ -/ positivity
    have n : ∑ x, ph C τ ξ x ^ 2 = _ := hat_sq _
    --> n : ∑ x, ph C τ ξ x ^ 2 = ∑ x, (√(C x - τ) * ξ x) ^ 2
    dsimp only
    --> ⊢ (m - w * ∑ x, uu p (ph C τ ξ x)).sigmoid ≤ … * ∏ k, rexp (w * p 1 * √(C k - τ) ^ 2 * ξ k ^ 2)
    grw [s, ← u, ← exp_sum, ← exp_add, sum_sub_distrib, ← mul_sum, n]
    --> ⊢ rexp (m - w * (∑ x, p 0 - p 1 * ∑ x, (√(C x - τ) * ξ x) ^ 2)) ≤ rexp (m - w * ↑(Fintype.card Λ) * p 0 + ∑ x, w * p 1 * √(C x - τ) ^ 2 * ξ x ^ 2)
    simp [mul_assoc, ← mul_sum, mul_pow]; /-> ⊢ m ≤ m - w * (↑(Fintype.card Λ) * p 0) + w * (p 1 * ∑ i, √(C i - τ) ^ 2 * ξ i ^ 2) + w * (↑(Fintype.card Λ) * p 0 - p 1 * ∑ x, √(C x - τ) ^ 2 * ξ x ^ 2) -/ linarith
  --> ⊢ ∫ (a : Λ → ℝ), rexp (m - w * ↑(Fintype.card Λ) * p 0) * ∏ k, rexp (w * p 1 * √(C k - τ) ^ 2 * a k ^ 2) ∂gam ≤ …
  have u (k) : √(1 - 2 * (w * p 1 * √(C k - τ) ^ 2))⁻¹ ≤ exp (2 * (w * p 1 * √(C k - τ) ^ 2) / (1 - 2 * p 1) / 2) := by
    have := p3.trans_le (b k)
    --> this : 0 < 1 - 2 * (w * p 1 * √(C k - τ) ^ 2)
    rw [exp_half]; apply sqrt_le_sqrt
    --> ⊢ (1 - 2 * (w * p 1 * √(C k - τ) ^ 2))⁻¹ ≤ rexp (2 * (w * p 1 * √(C k - τ) ^ 2) / (1 - 2 * p 1))
    grw [← add_one_le_exp, b k, div_add_one this.ne']; /-> ⊢ … ≤ (2 * (w * p 1 * √(C k - τ) ^ 2) + (1 - 2 * (w * p 1 * √(C k - τ) ^ 2))) / (1 - 2 * (w * p 1 * √(C k - τ) ^ 2)) -/ simp
  grw [integral_const_mul, e, u, ← exp_sum, ← exp_add]
  --> ⊢ rexp (m - w * ↑(Fintype.card Λ) * p 0 + ∑ x, 2 * (w * p 1 * √(C x - τ) ^ 2) / (1 - 2 * p 1) / 2) ≤ …
  simp [← sum_div, ← mul_sum, cc]; apply le_of_eq; /-> ⊢ m - w * ↑(Fintype.card Λ) * p 0 + 2 * (w * p 1 * ∑ i, √(C i - τ) ^ 2) / (1 - 2 * p 1) / 2 = m + w * ↑(Fintype.card Λ) * (p 1 * ((∑ i, √(C i - τ) ^ 2) / ↑(Fintype.card Λ)) / (1 - 2 * p 1) - p 0) -/ field

lemma subSol_of {ρ A X W a b u k a' b' u' k' : ℝ} (r0 : 0 ≤ ρ) (k0 : 0 < k) (h0 : b ≤ a') (h1 : b' + 2 * ρ * b ^ 2 ≤ 6 * u)
    (h2 : A ≤ u' - 15 * u * k + 8 * ρ * b * u) (h3 : u * (k' - 13 * k ^ 2 + 8 * ρ * u + 4 * ρ * b * k) ≤ X)
    (h4 : W ≤ u * k * (6 * ρ * u - 4 * k ^ 2)) (A0 : 0 ≤ A) (W0 : 0 ≤ W) (d : X ^ 2 ≤ 4 * A * W) :
    SubSol ρ ![a, b, u, k] ![a', b', u', k'] := by
  refine ⟨k0, fun z => ?_⟩
  --> z : ℝ  ⊢ ρ * u1 ![a, b, u, k] z ^ 2 ≤ 2 * uc ![a, b, u, k] ![a', b', u', k'] z + u2 ![a, b, u, k] z
  have i0 : 0 < iv k z := by unfold iv; /-> ⊢ 0 < (1 + |k| * z ^ 2)⁻¹ -/ positivity
  have e : iv k z * (1 + k * z ^ 2) = 1 := by rw [iv, abs_of_pos k0]; /-> ⊢ (1 + k * z ^ 2)⁻¹ * (1 + k * z ^ 2) = 1 -/ field
  simp [u1, u2, uc]
  --> ⊢ ρ * (u * (4 * z ^ 3 * iv k z - 2 * k * z ^ 5 * iv k z ^ 2) - 2 * b * z) ^ 2 ≤ 2 * (a' - b' * z ^ 2 + u' * z ^ 4 * iv k z - u * k' * z ^ 6 * iv k z ^ 2) + (u * (12 * z ^ 2 * iv k z - 18 * k * z ^ 4 * iv k z ^ 2 + 8 * k ^ 2 * z ^ 6 * iv k z ^ 3) - 2 * b)
  generalize iv k z = i at *
  --> i : ℝ;  i0 : 0 < i;  e : i * (1 + k * z ^ 2) = 1
  --> ⊢ ρ * (u * (4 * z ^ 3 * i - 2 * k * z ^ 5 * i ^ 2) - 2 * b * z) ^ 2 ≤ 2 * (a' - b' * z ^ 2 + u' * z ^ 4 * i - u * k' * z ^ 6 * i ^ 2) + (u * (12 * z ^ 2 * i - 18 * k * z ^ 4 * i ^ 2 + 8 * k ^ 2 * z ^ 6 * i ^ 3) - 2 * b)
  have l : k * z ^ 2 * i ≤ 1 := by linarith
  have := two_mul_le_add_of_sq_le_mul (r := X * z ^ 2 * i / 2) (b := W * (z ^ 2 * i) ^ 2) A0 (by positivity)
    (by linear_combination (z ^ 2 * i) ^ 2 / 4 * d)
  --> this : 2 * (X * z ^ 2 * i / 2) ≤ A + W * (z ^ 2 * i) ^ 2
  linear_combination 2 * h0 + 2 * z ^ 2 * (h1 + z ^ 2 * i * (this + h2 + z ^ 2 * i * (h3 + z ^ 2 * i *
    (h4 + 2 * ρ * u ^ 2 * k * l)))) - u * z ^ 2 * (12 - 18 * k * z ^ 2 * i + 8 * (k * z ^ 2 * i) ^ 2) * e

end Phi
end
end

section -- P.Count


noncomputable section
namespace Phi
set_option maxHeartbeats 300000
set_option autoImplicit false
open Finset Filter Topology Real
/-! Counting the modes of a torus. -/
variable {m n : ℕ} [NeZero m] [NeZero n] {a s η E L : ℝ}

lemma lap_min (k : ZMod n) : lap k = 2 - 2 * cos (2 * π * k.valMinAbs / n) := by simp [← lap_int]
lemma lap_int_le (j : ℤ) : lap (j : ZMod n) ≤ (2 * π * j / n) ^ 2 := by
  grw [lap_int, ← one_sub_sq_div_two_le_cos]; /-> ⊢ 2 - 2 * (1 - (2 * π * ↑j / ↑n) ^ 2 / 2) ≤ (2 * π * ↑j / ↑n) ^ 2 -/ linarith

lemma le_lap (k : ZMod n) : (2 * π * k.valMinAbs / n) ^ 2 ≤ 1.6 ^ 2 * lap k := by
  have p := npos n
  --> p : 0 < ↑n
  have : |(k.valMinAbs : ℝ)| * 2 ≤ n := by have := k.valMinAbs_mem_Ioc; norm_cast; /-> this : k.valMinAbs * 2 ∈ Set.Ioc (-↑n) ↑n  ⊢ |k.valMinAbs| * 2 ≤ ↑n -/ grind
  grw [lap_min, cos_le_one_sub_mul_cos_sq (by
    --> ⊢ |2 * π * ↑k.valMinAbs / ↑n| ≤ π
    rw [abs_div, abs_mul, abs_of_pos p, abs_of_pos two_pi_pos, div_le_iff₀ p]; /-> ⊢ 2 * π * |↑k.valMinAbs| ≤ π * ↑n -/ nlinarith [pi_pos])]
  --> ⊢ (2 * π * ↑k.valMinAbs / ↑n) ^ 2 ≤ 1.6 ^ 2 * (2 - 2 * (1 - 2 / π ^ 2 * (2 * π * ↑k.valMinAbs / ↑n) ^ 2))
  generalize 2 * π * k.valMinAbs / n = x
  --> x : ℝ  ⊢ x ^ 2 ≤ 1.6 ^ 2 * (2 - 2 * (1 - 2 / π ^ 2 * x ^ 2))
  grw [pi_lt_d2.le]; norm_num; /-> ⊢ x ^ 2 ≤ 64 / 25 * (2 - 2 * (1 - 800 / 3969 * x ^ 2)) -/ linarith [sq_nonneg x]

def Disp (s η : ℝ) : Prop := ∀ (n : ℕ) [NeZero n] (k : ZMod n), lap k < s → (2 * π * k.valMinAbs / n) ^ 2 ≤ η * lap k

lemma disp_fine (h : s ≤ 1e-5) : Disp s 1.00001 := fun n _ k e => by
  --> ⊢ (2 * π * ↑k.valMinAbs / ↑n) ^ 2 ≤ 1.00001 * lap k
  have a := le_lap k
  --> a : (2 * π * ↑k.valMinAbs / ↑n) ^ 2 ≤ 1.6 ^ 2 * lap k
  rw [lap_min] at *
  --> e : 2 - 2 * cos (2 * π * ↑k.valMinAbs / ↑n) < s
  --> a : (2 * π * ↑k.valMinAbs / ↑n) ^ 2 ≤ 1.6 ^ 2 * (2 - 2 * cos (2 * π * ↑k.valMinAbs / ↑n))
  --> ⊢ (2 * π * ↑k.valMinAbs / ↑n) ^ 2 ≤ 1.00001 * (2 - 2 * cos (2 * π * ↑k.valMinAbs / ↑n))
  generalize 2 * π * k.valMinAbs / n = x at *
  --> x : ℝ;  e : 2 - 2 * cos x < s;  a : x ^ 2 ≤ 1.6 ^ 2 * (2 - 2 * cos x)
  --> ⊢ x ^ 2 ≤ 1.00001 * (2 - 2 * cos x)
  have := (abs_le.1 (cos_bound ((sq_le_one_iff_abs_le_one x).1 (by linarith)))).2
  --> this : cos x - (1 - x ^ 2 / 2) ≤ |x| ^ 4 * (5 / 96)
  rw [Even.pow_abs (by decide)] at this
  --> this : cos x - (1 - x ^ 2 / 2) ≤ x ^ 4 * (5 / 96)
  nlinarith [sq_nonneg x]

lemma sum_le_Icc {f : ZMod n → ℝ} {g : ℤ → ℝ} (J : ℕ) (g0 : ∀ j, 0 ≤ g j)
    (h : ∀ k, f k ≠ 0 → |(k.valMinAbs : ℝ)| < J + 1 ∧ f k ≤ g k.valMinAbs) : ∑ k, f k ≤ ∑ j ∈ Icc (-J : ℤ) J, g j := by
  rw [← sum_filter_ne_zero]
  --> ⊢ ∑ x with f x ≠ 0, f x ≤ ∑ j ∈ Icc (-↑J) ↑J, g j
  refine (sum_le_sum fun k e => (h k (mem_filter.1 e).2).2).trans ?_
  --> ⊢ ∑ i with f i ≠ 0, g i.valMinAbs ≤ ∑ j ∈ Icc (-↑J) ↑J, g j
  rw [← sum_image ZMod.injective_valMinAbs.injOn]
  --> ⊢ ∑ x ∈ image ZMod.valMinAbs {k | f k ≠ 0}, g x ≤ ∑ j ∈ Icc (-↑J) ↑J, g j
  refine sum_le_sum_of_subset_of_nonneg (image_subset_iff.2 fun k e => ?_) fun j _ _ => g0 j
  --> k : ZMod n;  e : k ∈ {k | f k ≠ 0}  ⊢ k.valMinAbs ∈ Icc (-↑J) ↑J
  have := (h k (mem_filter.1 e).2).1
  --> this : |↑k.valMinAbs| < ↑J + 1
  norm_cast at this; /-> this : |k.valMinAbs| < ↑(J + 1) -/ grind

lemma Icc_le_sum {f : ZMod n → ℝ} {g : ℤ → ℝ} (J : ℕ) (f0 : ∀ j, 0 ≤ f j) (e : (2 * J : ℝ) < n)
    (h : ∀ j : ℤ, |(j : ℝ)| ≤ J → g j ≤ f j) : ∑ j ∈ Icc (-J : ℤ) J, g j ≤ ∑ k, f k := by
  norm_cast at e h
  --> e : 2 * J < n;  h : ∀ (j : ℤ), |j| ≤ ↑J → g j ≤ f ↑j
  refine (sum_le_sum fun j e => h j (by grind)).trans ?_
  --> ⊢ ∑ i ∈ Icc (-↑J) ↑J, f ↑i ≤ ∑ k, f k
  rw [← sum_image fun i a j b c => ?_]
  --> ⊢ ∑ x ∈ image Int.cast (Icc (-↑J) ↑J), f x ≤ ∑ k, f k
  · exact sum_le_univ_sum_of_nonneg f0
  --> i : ℤ;  a : i ∈ ↑(Icc (-↑J) ↑J);  j : ℤ;  b : j ∈ ↑(Icc (-↑J) ↑J);  c : ↑i = ↑j  ⊢ i = j
  have := Int.eq_zero_of_abs_lt_dvd ((ZMod.intCast_eq_intCast_iff_dvd_sub ..).1 c) (by grind)
  --> this : j - i = 0
  omega

lemma sum_Icc_symm (f : ℤ → ℝ) (J : ℕ) : ∑ j ∈ Icc (-J : ℤ) J, f j = f 0 + ∑ j ∈ range J, (f (j + 1) + f (-(j + 1))) := by
  induction J with
  --> ⊢ ∑ j ∈ Icc (-↑0) ↑0, f j = f 0 + ∑ j ∈ range 0, (f (↑j + 1) + f (-(↑j + 1)))
  | zero => simp
  | succ J e =>
    --> e : ∑ j ∈ Icc (-↑J) ↑J, f j = f 0 + ∑ j ∈ range J, (f (↑j + 1) + f (-(↑j + 1)))
    --> ⊢ ∑ j ∈ Icc (-↑(J + 1)) ↑(J + 1), f j = f 0 + ∑ j ∈ range (J + 1), (f (↑j + 1) + f (-(↑j + 1)))
    rw [Nat.cast_succ, show Icc (-(J + 1) : ℤ) (J + 1) = insert (J + 1 : ℤ) (insert (-(J + 1) : ℤ) (Icc (-J : ℤ) J)) by grind,
      sum_insert (by grind), sum_insert (by grind), e, sum_range_succ]; /-> ⊢ f (↑J + 1) + (f (-(↑J + 1)) + (f 0 + ∑ j ∈ range J, (f (↑j + 1) + f (-(↑j + 1))))) = f 0 + (∑ x ∈ range J, (f (↑x + 1) + f (-(↑x + 1))) + (f (↑J + 1) + f (-(↑J + 1)))) -/ ring

variable (n) in
def cnt1 (s : ℝ) : ℝ := ∑ k : ZMod n, if lap k < s then 1 else 0
variable (m n) in
def cnt (s : ℝ) : ℝ := ∑ k : ZMod n, cnt1 m (s - lap k)

lemma cnt1_nonneg : 0 ≤ cnt1 n s := by unfold cnt1; /-> ⊢ 0 ≤ ∑ k, if lap k < s then 1 else 0 -/ positivity
lemma mom_le (h : 0 ≤ s) (j : ℝ) : (2 * π * j / n) ^ 2 ≤ s ↔ |j| ≤ n * √s / π / 2 := by
  have p := npos n
  --> p : 0 < ↑n
  rw [← sq_abs, ← le_sqrt (abs_nonneg _) h, abs_div, abs_mul, abs_of_pos p, abs_of_pos two_pi_pos]
  --> ⊢ 2 * π * |j| / ↑n ≤ √s ↔ |j| ≤ ↑n * √s / π / 2
  field_simp

lemma cnt1_le (h : 0 ≤ η) (d : Disp s η) : cnt1 n s ≤ n * √(η * s) / π + 1 := by
  refine (sum_le_Icc (g := 1) ⌊n * √(η * s) / π / 2⌋₊ (by simp) fun k e => ?_).trans ?_
  --> k : ZMod n;  e : (if lap k < s then 1 else 0) ≠ 0
  --> ⊢ |↑k.valMinAbs| < ↑⌊↑n * √(η * s) / π / 2⌋₊ + 1 ∧ (if lap k < s then 1 else 0) ≤ 1 k.valMinAbs
  · simp at e
    --> e : lap k < s
    have := (d n k e).trans (mul_le_mul_of_nonneg_left e.le h)
    --> this : (2 * π * ↑k.valMinAbs / ↑n) ^ 2 ≤ η * s
    exact ⟨((mom_le ((sq_nonneg _).trans this) _).1 this).trans_lt (Nat.lt_floor_add_one _), by simp [e]⟩
  --> ⊢ ∑ j ∈ Icc (-↑⌊↑n * √(η * s) / π / 2⌋₊) ↑⌊↑n * √(η * s) / π / 2⌋₊, 1 j ≤ ↑n * √(η * s) / π + 1
  rw [sum_Icc_symm]; simp
  --> ⊢ 1 + (↑⌊↑n * √(η * s) / π / 2⌋₊ + ↑⌊↑n * √(η * s) / π / 2⌋₊) ≤ ↑n * √(η * s) / π + 1
  linarith [Nat.floor_le (a := n * √(η * s) / π / 2) (by positivity)]

lemma le_cnt1 (h : s ≤ 3 ^ 2) : n * √s / π - 1 ≤ cnt1 n s := by
  have p := npos n
  --> p : 0 < ↑n
  obtain e | e := le_or_gt s 0
  --> e : s ≤ 0
  · grw [← cnt1_nonneg]; /-> ⊢ ↑n * √s / π - 1 ≤ 0 -/ simp [sqrt_eq_zero_of_nonpos e]
  --> e : 0 < s
  obtain ⟨J, a⟩ := Nat.exists_eq_add_one.2 (by positivity : 0 < ⌈n * √s / π / 2⌉₊)
  --> J : ℕ;  a : ⌈↑n * √s / π / 2⌉₊ = J + 1
  simp [Nat.ceil_eq_iff] at a
  --> a : ↑J < ↑n * √s / π / 2 ∧ ↑n * √s / π / 2 ≤ ↑J + 1
  refine le_trans (by rw [sum_Icc_symm]; simp; linarith) (Icc_le_sum (g := 1) J (fun _ => by positivity) ?_ fun j b => ?_)
  --> ⊢ 2 * ↑J < ↑n
  · have : n * √s / π ≤ n := by grw [h, ← pi_gt_three]; /-> ⊢ ↑n * √(3 ^ 2) / 3 ≤ ↑n -/ simp
    linarith
  --> j : ℤ;  b : |↑j| ≤ ↑J  ⊢ 1 j ≤ if lap ↑j < s then 1 else 0
  refine (if_pos ((lap_int_le j).trans_lt ?_)).ge
  --> ⊢ (2 * π * ↑j / ↑n) ^ 2 < s
  rw [← sq_abs, ← lt_sqrt (abs_nonneg _), abs_div, abs_mul, abs_of_pos p, abs_of_pos two_pi_pos]
  --> ⊢ 2 * π * |↑j| / ↑n < √s
  have := b.trans_lt a.1
  --> this : |↑j| < ↑n * √s / π / 2
  field_simp at this ⊢; /-> this : |↑j| * π * 2 < ↑n * √s  ⊢ |↑j| * π * 2 < ↑n * √s -/ linarith

lemma cnt_le_crude : cnt m n s ≤ (m * √(1.6 ^ 2 * s) / π + 1) * (n * √(1.6 ^ 2 * s) / π + 1) := by
  have d : Disp s (1.6 ^ 2) := fun _ _ k _ => le_lap k
  refine le_trans ?_ (mul_le_mul (cnt1_le (sq_nonneg _) d) (cnt1_le (sq_nonneg _) d) cnt1_nonneg (by positivity))
  --> ⊢ cnt m n s ≤ cnt1 m s * cnt1 n s
  rw [mul_comm, cnt]; unfold cnt1; rw [sum_mul_sum]
  --> ⊢ (∑ k, ∑ k_1, if lap k_1 < s - lap k then 1 else 0) ≤ ∑ i, ∑ j, (if lap i < s then 1 else 0) * if lap j < s then 1 else 0
  gcongr with i _ j
  --> i : ZMod n;  a✝¹ : i ∈ univ;  j : ZMod m;  a✝ : j ∈ univ
  --> ⊢ (if lap j < s - lap i then 1 else 0) ≤ (if lap i < s then 1 else 0) * if lap j < s then 1 else 0
  split_ifs <;> linarith [lap_nonneg i, lap_nonneg j]

lemma le_cnt_crude : cnt1 m (s / 2) * cnt1 n (s / 2) ≤ cnt m n s := by
  rw [mul_comm, cnt]; unfold cnt1; rw [sum_mul_sum]
  --> ⊢ (∑ i, ∑ j, (if lap i < s / 2 then 1 else 0) * if lap j < s / 2 then 1 else 0) ≤ ∑ k, ∑ k_1, if lap k_1 < s - lap k then 1 else 0
  gcongr; /-> i : ZMod n;  a✝¹ : i ∈ univ;  j : ZMod m;  a✝ : j ∈ univ  ⊢ ((if lap i < s / 2 then 1 else 0) * if lap j < s / 2 then 1 else 0) ≤ if lap j < s - lap i then 1 else 0 -/ split_ifs <;> linarith

def ar (L : ℝ) (J : ℕ) (E : ℝ) : ℝ := (√E + 2 * ∑ j ∈ range J, √(E - (2 * π / L * (j + 1)) ^ 2)) / (π * L)

variable (h : 0 < a) (hL : a * n = L)
include h hL

lemma ar_eq (J : ℕ) (c : ℝ) : ∑ j ∈ Icc (-J : ℤ) J, (m * √(a ^ 2 * E - (2 * π * j / n) ^ 2) / π + c) =
    a * m * L * ar L J E + c * (2 * J + 1) := by
  have p := npos n
  --> p : 0 < ↑n
  subst hL
  --> ⊢ … = a * ↑m * (a * ↑n) * ar (a * ↑n) J E + c * (2 * ↑J + 1)
  have e (j : ℝ) : √(a ^ 2 * E - (2 * π * j / n) ^ 2) = √(a ^ 2) * √(E - (2 * π / (a * n) * j) ^ 2) := by
    rw [← sqrt_mul (sq_nonneg a)]; congr 1; /-> ⊢ a ^ 2 * E - (2 * π * j / ↑n) ^ 2 = a ^ 2 * (E - (2 * π / (a * ↑n) * j) ^ 2) -/ field
  simp only [sum_Icc_symm, e, Int.cast_neg, mul_neg, neg_sq]
  --> ⊢ ↑m * (√(a ^ 2) * √(E - (2 * π / (a * ↑n) * ↑0) ^ 2)) / π + c + ∑ x ∈ range J, (↑m * (√(a ^ 2) * √(E - (2 * π / (a * ↑n) * ↑(↑x + 1)) ^ 2)) / π + c + (↑m * (√(a ^ 2) * √(E - (2 * π / (a * ↑n) * ↑(↑x + 1)) ^ 2)) / π + c)) = …
  simp [sum_add_distrib, ← sum_div, ← mul_sum, ar, h.le]; /-> ⊢ ↑m * (a * √E) / π + c + (↑m * (a * ∑ i ∈ range J, √(E - (2 * π / (a * ↑n) * (↑i + 1)) ^ 2)) / π + ↑J * c + (↑m * (a * ∑ i ∈ range J, √(E - (2 * π / (a * ↑n) * (↑i + 1)) ^ 2)) / π + ↑J * c)) = a * ↑m * (a * ↑n) * ((√E + 2 * ∑ j ∈ range J, √(E - (2 * π / (a * ↑n) * (↑j + 1)) ^ 2)) / (π * (a * ↑n))) + c * (2 * ↑J + 1) -/ field

lemma cnt_le {J : ℕ} (e : a ^ 2 * E ≤ 1e-5) (hJ : 1.00001 * E < (2 * π / L * (J + 1)) ^ 2) :
    cnt m n (a ^ 2 * E) ≤ a * m * L * ar L J (1.00001 * E) + 1 * (2 * J + 1) := by
  have p := npos n
  --> p : 0 < ↑n
  rw [← ar_eq h hL]
  --> ⊢ cnt m n (a ^ 2 * E) ≤ ∑ j ∈ Icc (-↑J) ↑J, (↑m * √(a ^ 2 * (1.00001 * E) - (2 * π * ↑j / ↑n) ^ 2) / π + 1)
  refine sum_le_Icc J (fun _ => by positivity) fun k b => ?_
  --> k : ZMod n;  b : cnt1 m (a ^ 2 * E - lap k) ≠ 0
  --> ⊢ |↑k.valMinAbs| < ↑J + 1 ∧ cnt1 m (a ^ 2 * E - lap k) ≤ ↑m * √(a ^ 2 * (1.00001 * E) - (2 * π * ↑k.valMinAbs / ↑n) ^ 2) / π + 1
  obtain ⟨j, -, b⟩ := exists_ne_zero_of_sum_ne_zero b
  --> j : ZMod m;  b : (if lap j < a ^ 2 * E - lap k then 1 else 0) ≠ 0
  simp at b
  --> b : lap j + lap k < a ^ 2 * E
  have d := disp_fine e n k (by linarith [lap_nonneg j])
  --> d : (2 * π * ↑k.valMinAbs / ↑n) ^ 2 ≤ 1.00001 * lap k
  refine ⟨abs_lt_of_sq_lt_sq (lt_of_mul_lt_mul_left ?_ (sq_nonneg (2 * π / n))) (by positivity),
    (cnt1_le (by norm_num) (disp_fine (by linarith [lap_nonneg k]))).trans (by gcongr; /-> ⊢ 1.00001 * (a ^ 2 * E - lap k) ≤ a ^ 2 * (1.00001 * E) - (2 * π * ↑k.valMinAbs / ↑n) ^ 2 -/ linarith)⟩
  --> ⊢ (2 * π / ↑n) ^ 2 * ↑k.valMinAbs ^ 2 < (2 * π / ↑n) ^ 2 * (↑J + 1) ^ 2
  have : a ^ 2 * (2 * π / L * (J + 1)) ^ 2 = (2 * π / n) ^ 2 * (J + 1) ^ 2 := by rw [← hL]; /-> ⊢ a ^ 2 * (2 * π / (a * ↑n) * (↑J + 1)) ^ 2 = (2 * π / ↑n) ^ 2 * (↑J + 1) ^ 2 -/ field
  linear_combination d + this + a ^ 2 * hJ + 1.00001 * (b + lap_nonneg j)

lemma le_cnt {J : ℕ} (e : a ^ 2 * E ≤ 1e-5) (hJ : (2 * J : ℝ) < n) :
    a * m * L * ar L J E + -1 * (2 * J + 1) ≤ cnt m n (a ^ 2 * E) := by
  rw [← ar_eq h hL]
  --> ⊢ ∑ j ∈ Icc (-↑J) ↑J, (↑m * √(a ^ 2 * E - (2 * π * ↑j / ↑n) ^ 2) / π + -1) ≤ cnt m n (a ^ 2 * E)
  refine Icc_le_sum J (fun _ => cnt1_nonneg) hJ fun j _ => ?_
  --> j : ℤ;  x✝ : |↑j| ≤ ↑J
  --> ⊢ ↑m * √(a ^ 2 * E - (2 * π * ↑j / ↑n) ^ 2) / π + -1 ≤ cnt1 m (a ^ 2 * E - lap ↑j)
  grw [← le_cnt1 (by linarith [lap_nonneg (j : ZMod n)]), lap_int_le]; /-> ⊢ ↑m * √(a ^ 2 * E - (2 * π * ↑j / ↑n) ^ 2) / π + -1 ≤ ↑m * √(a ^ 2 * E - (2 * π * ↑j / ↑n) ^ 2) / π - 1 -/ rfl

lemma le_cR (h1 : a ≤ 1) : (∑ j ∈ range n, 1 / (j + 1 : ℝ)) / (3 * (L + 2 * π)) ≤ cR a n := by
  have p := npos n
  --> p : 0 < ↑n
  rw [cR, sum_div, sum_div, ← hL]
  --> ⊢ ∑ i ∈ range n, 1 / (↑i + 1) / (3 * (a * ↑n + 2 * π)) ≤ ∑ i, cv (a ^ 2 + lap i) / ↑n
  refine le_trans ?_ (sum_le_univ_sum_of_nonneg (s := (range n).image Nat.cast) fun k => by positivity [cv_pos (t_pos h k)])
  --> ⊢ ∑ i ∈ range n, 1 / (↑i + 1) / (3 * (a * ↑n + 2 * π)) ≤ ∑ x ∈ image Nat.cast (range n), cv (a ^ 2 + lap x) / ↑n
  rw [sum_image (by simpa using CharP.natCast_injOn_Iio (ZMod n) n)]
  --> ⊢ ∑ i ∈ range n, 1 / (↑i + 1) / (3 * (a * ↑n + 2 * π)) ≤ ∑ x ∈ range n, cv (a ^ 2 + lap ↑x) / ↑n
  refine sum_le_sum fun j _ => ?_
  --> j : ℕ;  x✝ : j ∈ range n  ⊢ 1 / (↑j + 1) / (3 * (a * ↑n + 2 * π)) ≤ cv (a ^ 2 + lap ↑j) / ↑n
  have t := t_pos h (j : ZMod n)
  --> t : 0 < a ^ 2 + lap ↑j
  have b : a ^ 2 + lap (j : ZMod n) ≤ ((a + 2 * π / n) * (j + 1)) ^ 2 := by
    grw [← Int.cast_natCast, lap_int_le, ← sub_nonneg]; push_cast; ring_nf; /-> ⊢ 0 ≤ a * π * (↑n)⁻¹ * 4 + a * π * (↑n)⁻¹ * ↑j * 8 + a * π * (↑n)⁻¹ * ↑j ^ 2 * 4 + a ^ 2 * ↑j * 2 + a ^ 2 * ↑j ^ 2 + π ^ 2 * (↑n)⁻¹ ^ 2 * 4 + π ^ 2 * (↑n)⁻¹ ^ 2 * ↑j * 8 -/ positivity
  refine le_of_sq_le_sq ?_ (by positivity [cv_pos t])
  --> ⊢ (1 / (↑j + 1) / (3 * (a * ↑n + 2 * π))) ^ 2 ≤ (cv (a ^ 2 + lap ↑j) / ↑n) ^ 2
  grw [div_pow (cv _), cv_sq t, show a ^ 2 + lap (j : ZMod n) + 4 ≤ 9 by nlinarith [lap_le (j : ZMod n)], b]
  --> ⊢ (1 / (↑j + 1) / (3 * (a * ↑n + 2 * π))) ^ 2 ≤ (((a + 2 * π / ↑n) * (↑j + 1)) ^ 2 * 9)⁻¹ / ↑n ^ 2
  apply le_of_eq; /-> ⊢ (1 / (↑j + 1) / (3 * (a * ↑n + 2 * π))) ^ 2 = (((a + 2 * π / ↑n) * (↑j + 1)) ^ 2 * 9)⁻¹ / ↑n ^ 2 -/ field

end Phi
end
end

section -- P.Pressure


noncomputable section
namespace Phi
set_option maxHeartbeats 300000
set_option autoImplicit false
open Finset Filter Topology Real
open Problem
/-! From bounds on two rings to bounds on the pressure. -/
def RingUp (a : ℝ) (n : ℕ) [NeZero n] (U c : ℝ) : Prop :=
  ∀ f, meh (-1) f = f → Bound (tha a) ((1 / 4 * a ^ 2) • Vp a c n) (exp (a ^ 2 * n * U)) f

def RingLo (a : ℝ) (n : ℕ) [NeZero n] (b c : ℝ) : Prop :=
  ∀ l, (∀ f, Bound (tha a) ((1 / 4 * a ^ 2) • Vp a c n) (exp l) f) → a ^ 2 * n * b ≤ l

lemma tendsto_succ : Tendsto (fun M : ℕ => (M + 1 : ℝ)) atTop atTop :=
  tendsto_atTop_add_const_right _ _ tendsto_natCast_atTop_atTop

lemma limsup_mem {f : ℕ → ℝ} {x y : ℝ} (h : ∀ᶠ N in atTop, (2 ∣ N + 1 → x ≤ f N) ∧ f N ≤ y) :
    limsup f atTop ∈ Set.Icc x y := by
  obtain ⟨a, b⟩ := eventually_and.1 h
  --> a : ∀ᶠ (x_1 : ℕ) in atTop, 2 ∣ x_1 + 1 → x ≤ f x_1;  b : ∀ᶠ (x : ℕ) in atTop, f x ≤ y
  have := (frequently_atTop.2 fun N => ⟨2 * N + 1, by omega⟩ : ∃ᶠ N in atTop, 2 ∣ N + 1).mp a
  --> this : ∃ᶠ (x_1 : ℕ) in atTop, x ≤ f x_1
  exact ⟨le_limsup_of_frequently_le this ⟨_, b⟩, limsup_le_of_le (.of_frequently_ge this) b⟩

variable {a c U b A lo hi : ℝ} {n n' : ℕ} [NeZero n] [NeZero n'] (h : 0 < a)
include h

theorem coercive (e : ∃ C, ∀ᶠ M : ℕ in atTop, Zr a (1 / 2) c (M + 1) n ≤ exp (C + a ^ 2 * ((M + 1) * n) * A)) (f) :
    Bound ((1 / 2 : ℝ) • tha a) ((1 / 4 * a ^ 2) • Vp a c n) (exp (a ^ 2 * n * A / 2)) f := by
  obtain ⟨l, a1, a2, -⟩ := exists_lam c h n one_half_pos.le
  --> l : ℝ
  --> a1 : ∀ (m : ℕ) [inst : NeZero m], 2 ∣ m → ↑m * l ≤ log (Zr a (1 / 2) c m n) + lf a m n ∧ ∀ (M : ℕ) [inst_1 : NeZero M], m < M → log (Zr a (1 / 2) c M n) ≤ (↑M - ↑m) * l + log (Zr a (1 / 2) c m n) + lf a m n
  --> a2 : ∀ (f : P (ZMod n)), Bound (tha a) ((1 / 2 * a ^ 2) • Vp a c n) (rexp l) f
  refine (bound_sqrt (tha_pos h) (Vp_low a c n (by positivity)) (exp_pos (l / 2)).le (fun g => ?_) f).trans
    (mul_le_mul_of_nonneg_right ?_ (form_nonneg fun _ => (exp_pos _).le))
  --> g : P (ZMod n)  ⊢ Bound (tha a) (2 • (1 / 4 * a ^ 2) • Vp a c n) (rexp (l / 2) ^ 2) g
  · rw [smul_smul, ← exp_nat_mul]; /-> ⊢ Bound (tha a) ((2 * (1 / 4 * a ^ 2)) • Vp a c n) (rexp (↑2 * (l / 2))) g -/ convert a2 g using 2 <;> ring
  --> ⊢ rexp (l / 2) ≤ rexp (a ^ 2 * ↑n * A / 2)
  gcongr
  --> ⊢ l ≤ a ^ 2 * ↑n * A
  by_contra! b
  --> b : a ^ 2 * ↑n * A < l  ⊢ False
  obtain ⟨C, e⟩ := e
  --> C : ℝ;  e : ∀ᶠ (M : ℕ) in atTop, Zr a (1 / 2) c (M + 1) n ≤ rexp (C + a ^ 2 * ((↑M + 1) * ↑n) * A)
  obtain ⟨M, e⟩ := eventually_atTop.1 (e.and ((tendsto_succ.atTop_mul_const (sub_pos.2 b)).eventually_gt_atTop (C + lf a 1 n)))
  --> M : ℕ
  --> e : ∀ (b : ℕ), M ≤ b → Zr a (1 / 2) c (b + 1) n ≤ rexp (C + a ^ 2 * ((↑b + 1) * ↑n) * A) ∧ C + lf a 1 n < (↑b + 1) * (l - a ^ 2 * ↑n * A)
  obtain ⟨e1, e2⟩ := e (2 * M + 1) (by omega)
  --> e1 : Zr a (1 / 2) c (2 * M + 1 + 1) n ≤ rexp (C + a ^ 2 * ((↑(2 * M + 1) + 1) * ↑n) * A)
  --> e2 : C + lf a 1 n < (↑(2 * M + 1) + 1) * (l - a ^ 2 * ↑n * A)
  rw [← log_le_iff_le_exp (Zr_bound c h one_half_pos.le).1] at e1
  --> e1 : log (Zr a (1 / 2) c (2 * M + 1 + 1) n) ≤ C + a ^ 2 * ((↑(2 * M + 1) + 1) * ↑n) * A
  have e3 := (a1 (2 * M + 1 + 1) (by omega)).1
  --> e3 : ↑(2 * M + 1 + 1) * l ≤ log (Zr a (1 / 2) c (2 * M + 1 + 1) n) + lf a (2 * M + 1 + 1) n
  have : lf a (2 * M + 1 + 1) n ≤ lf a 1 n := sum_le_sum fun k _ => by
    --> k : ZMod n;  x✝ : k ∈ univ
    --> ⊢ log (1 - rt (a ^ 2 + lap k) ^ (2 * M + 1 + 1))⁻¹ ≤ log (1 - rt (a ^ 2 + lap k) ^ 1)⁻¹
    have p := rt_lt (t_pos h k)
    --> p : rt (a ^ 2 + lap k) < 1
    rw [log_inv, log_inv]
    --> ⊢ -log (1 - rt (a ^ 2 + lap k) ^ (2 * M + 1 + 1)) ≤ -log (1 - rt (a ^ 2 + lap k) ^ 1)
    exact neg_le_neg (log_le_log (by simpa) (sub_le_sub_left (pow_le_pow_of_le_one (rt_pos _).le p.le (by omega)) _))
  push_cast at *; /-> e1 : log (Zr a (1 / 2) c (2 * M + 1 + 1) n) ≤ C + a ^ 2 * ((2 * ↑M + 1 + 1) * ↑n) * A;  e2 : C + lf a 1 n < (2 * ↑M + 1 + 1) * (l - a ^ 2 * ↑n * A);  e3 : (2 * ↑M + 1 + 1) * l ≤ log (Zr a (1 / 2) c (2 * M + 1 + 1) n) + lf a (2 * M + 1 + 1) n -/ linarith

theorem pressure_mem (h1 : a ≤ 1) (hn : 150 ≤ a * n) (lt : n < n') (d : 2 ∣ n)
    (up : ∀ c, |c - cR a n| ≤ 1e-28 → RingUp a n U c) (dn : ∀ c, |c - cR a n'| ≤ 1e-28 → RingLo a n' b c)
    (hhi : U + 1e-28 ≤ hi) (hlo : (lo + 1e-28) * (n' - n) ≤ n' * b - n * hi) : pressure a ∈ Set.Icc lo hi := by
  have lt' : (n : ℝ) < n' := mod_cast lt
  have hn' : 150 ≤ a * n' := by nlinarith
  have p := npos n
  --> p : 0 < ↑n
  have g : (0 : ℝ) ≤ 1 / 4 := by simp
  have T {x} (h : 0 < x) := (tendsto_succ.const_mul_atTop h).eventually_ge_atTop
  --> T : ∀ {x : ℝ}, 0 < x → ∀ (c : ℝ), ∀ᶠ (x_1 : ℕ) in atTop, c ≤ x * (↑x_1 + 1)
  obtain ⟨C, hC⟩ : ∃ C, ∀ c, |c - cR a n| ≤ 1e-28 → log (Zr a (1 / 4) c n n) ≤ C :=
    ⟨1 / 4 * a ^ 2 * (n * n * (6 * (|cR a n| + 1) ^ 2)), fun c e => by
      --> c : ℝ;  e : |c - cR a n| ≤ 1e-28
      --> ⊢ log (Zr a (1 / 4) c n n) ≤ 1 / 4 * a ^ 2 * (↑n * ↑n * (6 * (|cR a n| + 1) ^ 2))
      grw [log_le_iff_le_exp (Zr_bound c h g).1, (Zr_bound c h g).2, ← sq_abs c]
      --> ⊢ rexp (1 / 4 * a ^ 2 * (↑n * ↑n * (6 * |c| ^ 2))) ≤ rexp (1 / 4 * a ^ 2 * (↑n * ↑n * (6 * (|cR a n| + 1) ^ 2)))
      gcongr; /-> ⊢ |c| ≤ |cR a n| + 1 -/ linarith [abs_sub_abs_le_abs_sub c (cR a n)]⟩
  refine limsup_mem ?_
  --> ⊢ ∀ᶠ (N : ℕ) in atTop, (2 ∣ N + 1 → lo ≤ log (partition a (N + 1)) / (a * (↑N + 1)) ^ 2) ∧ log (partition a (N + 1)) / (a * (↑N + 1)) ^ 2 ≤ hi
  filter_upwards [T h 150, eventually_ge_atTop n, T (x := 1e-29 * a ^ 2 * n) (by positivity) (C + lf a n n - n * (a ^ 2 * n * U)),
    T (x := 1e-29 * a ^ 2 * (n' - n)) (by positivity [sub_pos.2 lt']) (4e-30 * (a * n'))] with m hm e1 e2 e3
  --> m : ℕ;  hm : 150 ≤ a * (↑m + 1);  e1 : n ≤ m
  --> e2 : C + lf a n n - ↑n * (a ^ 2 * ↑n * U) ≤ 1e-29 * a ^ 2 * ↑n * (↑m + 1)
  --> e3 : 4e-30 * (a * ↑n') ≤ 1e-29 * a ^ 2 * (↑n' - ↑n) * (↑m + 1)
  --> ⊢ (2 ∣ m + 1 → lo ≤ log (partition a (m + 1)) / (a * (↑m + 1)) ^ 2) ∧ log (partition a (m + 1)) / (a * (↑m + 1)) ^ 2 ≤ hi
  replace e1 := Nat.lt_add_one_of_le e1
  --> e1 : n < m + 1
  rw [← Nat.cast_add_one] at hm e2 e3 ⊢
  --> hm : 150 ≤ a * ↑(m + 1);  e2 : C + lf a n n - ↑n * (a ^ 2 * ↑n * U) ≤ 1e-29 * a ^ 2 * ↑n * ↑(m + 1)
  --> e3 : 4e-30 * (a * ↑n') ≤ 1e-29 * a ^ 2 * (↑n' - ↑n) * ↑(m + 1)
  --> ⊢ (2 ∣ m + 1 → lo ≤ log (partition a (m + 1)) / (a * ↑(m + 1)) ^ 2) ∧ log (partition a (m + 1)) / (a * ↑(m + 1)) ^ 2 ≤ hi
  have : NeZero (m + 1) := inferInstance
  rw [partition_eq h]
  --> ⊢ (2 ∣ m + 1 → lo ≤ log (Zr a (1 / 4) (cM a (m + 1) (m + 1)) (m + 1) (m + 1)) / (a * ↑(m + 1)) ^ 2) ∧ log (Zr a (1 / 4) (cM a (m + 1) (m + 1)) (m + 1) (m + 1)) / (a * ↑(m + 1)) ^ 2 ≤ hi
  generalize_proofs
  --> pf✝ : Nat.AtLeastTwo 4
  generalize m + 1 = M at *
  --> M : ℕ;  hm : 150 ≤ a * ↑M;  e2 : C + lf a n n - ↑n * (a ^ 2 * ↑n * U) ≤ 1e-29 * a ^ 2 * ↑n * ↑M
  --> e3 : 4e-30 * (a * ↑n') ≤ 1e-29 * a ^ 2 * (↑n' - ↑n) * ↑M;  e1 : n < M;  this : NeZero M
  --> ⊢ (2 ∣ M → lo ≤ log (Zr a (1 / 4) (cM a M M) M M) / (a * ↑M) ^ 2) ∧ log (Zr a (1 / 4) (cM a M M) M M) / (a * ↑M) ^ 2 ≤ hi
  have c1 := cMM_cR h h1 hm hn
  --> c1 : |cM a M M - cR a n| ≤ 1e-28
  have c2 := cMM_cR h h1 hm hn'
  --> c2 : |cM a M M - cR a n'| ≤ 1e-28
  generalize cM a M M = c at *
  --> c : ℝ;  c1 : |c - cR a n| ≤ 1e-28;  c2 : |c - cR a n'| ≤ 1e-28
  --> ⊢ (2 ∣ M → lo ≤ log (Zr a (1 / 4) c M M) / (a * ↑M) ^ 2) ∧ log (Zr a (1 / 4) c M M) / (a * ↑M) ^ 2 ≤ hi
  obtain ⟨l, a1, -⟩ := exists_lam c h M g
  --> l : ℝ
  --> a1 : ∀ (m : ℕ) [inst : NeZero m], 2 ∣ m → ↑m * l ≤ log (Zr a (1 / 4) c m M) + lf a m M ∧ ∀ (M_1 : ℕ) [inst_1 : NeZero M_1], m < M_1 → log (Zr a (1 / 4) c M_1 M) ≤ (↑M_1 - ↑m) * l + log (Zr a (1 / 4) c m M) + lf a m M
  obtain ⟨l1, a2, -, u⟩ := exists_lam c h n g
  --> l1 : ℝ
  --> a2 : ∀ (m : ℕ) [inst : NeZero m], 2 ∣ m → ↑m * l1 ≤ log (Zr a (1 / 4) c m n) + lf a m n ∧ ∀ (M : ℕ) [inst_1 : NeZero M], m < M → log (Zr a (1 / 4) c M n) ≤ (↑M - ↑m) * l1 + log (Zr a (1 / 4) c m n) + lf a m n
  --> u : ∀ (d : ℝ), (∀ (f : P (ZMod n)), (meh (-1)) f = f → Bound (tha a) ((1 / 4 * a ^ 2) • Vp a c n) (rexp d) f) → l1 ≤ d
  obtain ⟨l2, a3, v, -⟩ := exists_lam c h n' g
  --> l2 : ℝ
  --> a3 : ∀ (m : ℕ) [inst : NeZero m], 2 ∣ m → ↑m * l2 ≤ log (Zr a (1 / 4) c m n') + lf a m n' ∧ ∀ (M : ℕ) [inst_1 : NeZero M], m < M → log (Zr a (1 / 4) c M n') ≤ (↑M - ↑m) * l2 + log (Zr a (1 / 4) c m n') + lf a m n'
  --> v : ∀ (f : P (ZMod n')), Bound (tha a) ((1 / 4 * a ^ 2) • Vp a c n') (rexp l2) f
  replace u := u _ (up c c1)
  --> u : l1 ≤ a ^ 2 * ↑n * U
  replace v := dn c c2 _ v
  --> v : a ^ 2 * ↑n' * b ≤ l2
  obtain ⟨b1, b2⟩ := a1 n d
  --> b1 : ↑n * l ≤ log (Zr a (1 / 4) c n M) + lf a n M
  --> b2 : ∀ (M_1 : ℕ) [inst : NeZero M_1], n < M_1 → log (Zr a (1 / 4) c M_1 M) ≤ (↑M_1 - ↑n) * l + log (Zr a (1 / 4) c n M) + lf a n M
  have q := npos M
  --> q : 0 < ↑M
  have r : (0 : ℝ) < M - n := by simpa
  have x : log (Zr a (1 / 4) c n M) + lf a n M ≤ n * (M * a ^ 2 * hi) := by
    grw [Zr_symm, (a2 n d).2 M e1, u, hC c c1, lf_le h h1 hn hm, ← hhi]
    --> ⊢ (↑M - ↑n) * (a ^ 2 * ↑n * U) + C + lf a n n + 4e-30 * (a * ↑M) ≤ ↑n * (↑M * a ^ 2 * (U + 1e-28))
    nlinarith
  rw [le_div_iff₀ (by positivity), div_le_iff₀ (by positivity)]
  --> ⊢ (2 ∣ M → lo * (a * ↑M) ^ 2 ≤ log (Zr a (1 / 4) c M M)) ∧ log (Zr a (1 / 4) c M M) ≤ hi * (a * ↑M) ^ 2
  refine ⟨fun d => ?_, ?_⟩
  --> d : 2 ∣ M  ⊢ lo * (a * ↑M) ^ 2 ≤ log (Zr a (1 / 4) c M M)
  · have b3 := b2 n' lt
    --> b3 : log (Zr a (1 / 4) c n' M) ≤ (↑n' - ↑n) * l + log (Zr a (1 / 4) c n M) + lf a n M
    rw [Zr_symm] at b3
    --> b3 : log (Zr a (1 / 4) c M n') ≤ (↑n' - ↑n) * l + log (Zr a (1 / 4) c n M) + lf a n M
    have : M * a ^ 2 * (lo + 1e-29) ≤ l := le_of_mul_le_mul_left (by
      --> ⊢ (↑n' - ↑n) * (↑M * a ^ 2 * (lo + 1e-29)) ≤ (↑n' - ↑n) * l
      linarith [(a3 M d).1, mul_le_mul_of_nonneg_left v q.le, lf_le h h1 hm hn',
        mul_le_mul_of_nonneg_left hlo (by positivity : 0 ≤ M * a ^ 2)]) (sub_pos.2 lt')
    nlinarith only [(a1 M d).1, lf_le h h1 hm hm, mul_le_mul_of_nonneg_left this q.le, hm]
  --> ⊢ log (Zr a (1 / 4) c M M) ≤ hi * (a * ↑M) ^ 2
  · grw [b2 M e1, le_of_mul_le_mul_left (b1.trans x) p]; /-> ⊢ (↑M - ↑n) * (↑M * a ^ 2 * hi) + log (Zr a (1 / 4) c n M) + lf a n M ≤ hi * (a * ↑M) ^ 2 -/ linarith

omit h in
theorem value_mem (h1 : hi ≤ 1) (h : ∀ᶠ N : ℕ in atTop, pressure (1 / (N + 1)) ∈ Set.Icc lo hi) : Lower lo ∧ Upper hi :=
  limsup_mem (h.mono fun _ h => ⟨fun _ => le_min (h.1.trans (h.2.trans h1)) h.1, min_le_of_right_le h.2⟩)

end Phi
end
end

section -- P.LPA





noncomputable section
namespace Phi
set_option maxHeartbeats 300000
set_option autoImplicit false
open Finset Filter Topology Real
open MeasureTheory Problem
/-! The crude bound at twice the coupling. -/
def pv (c a b u k : ℝ) : Fin 4 → ℝ := ![3 / 2 * c ^ 2 - a, 3 * c + b, u, k]

def Piece (ρ c c' a a' b b' u u' k k' : ℝ) : Prop :=
  let A := (u' - u) / (c' - c) - 15 * max u u' * k + 8 * ρ * (3 * c + b') * min u u'
  let W := 6 * ρ * min u u' - 4 * k ^ 2
  0 < ρ ∧ 1e-9 < c ∧ c < c' ∧ 0 < b' ∧ b' ≤ b ∧ 0 < k' ∧ k' ≤ k ∧ 0 < min u u' ∧ b + (a' - a) / (c' - c) ≤ 0 ∧
  3 + (b' - b) / (c' - c) + 2 * ρ * (3 * c' + b) ^ 2 ≤ 6 * min u u' ∧ 0 ≤ A ∧ 0 ≤ W ∧
  (max u u' * max 0 ((k' - k) / (c' - c) - 13 * k' ^ 2 + 8 * ρ * max u u' + 4 * ρ * (3 * c' + b) * k)) ^ 2 ≤
    4 * A * (min u u' * k' * W)

def tailp (e c : ℝ) : Fin 4 → ℝ := pv c (6 * e * c⁻¹ ^ 2) (11 * e * c⁻¹ ^ 3) (1 / 2 - 2 * e * c⁻¹ ^ 4) (e * c⁻¹ ^ 5)

section
variable {Λ : Type} [AddCommGroup Λ] [Fintype Λ] [DecidableEq Λ] [Four Λ] {C : Λ → ℝ} {w m δ B : ℝ}
  (ev : C.Even) (w0 : 0 ≤ w) (hd : |δ| ≤ 1e-9)
include ev w0 hd

lemma Good.piece {ρ c c' a a' b b' u u' k k' : ℝ} (g : Good C w m δ B c (pv c a b u k)) (h : Piece ρ c c' a a' b b' u u' k k')
    (v : ∀ τ > 0, c ≤ cc C δ τ → w ≤ vol C τ * ρ) : Good C w m δ B c' (pv c' a' b' u' k') := by
  obtain ⟨r0, c0, c1, b0, b1, k0, k1, u0, h0, h1, A0, W0, d⟩ := h
  --> r0 : 0 < ρ;  c0 : 1e-9 < c;  c1 : c < c';  b0 : 0 < b';  b1 : b' ≤ b;  k0 : 0 < k';  k1 : k' ≤ k
  --> u0 : 0 < min u u';  h0 : b + (a' - a) / (c' - c) ≤ 0
  --> h1 : 3 + (b' - b) / (c' - c) + 2 * ρ * (3 * c' + b) ^ 2 ≤ 6 * min u u'
  --> A0 : 0 ≤ (u' - u) / (c' - c) - 15 * max u u' * k + 8 * ρ * (3 * c + b') * min u u'
  --> W0 : 0 ≤ 6 * ρ * min u u' - 4 * k ^ 2
  --> d : (max u u' * max 0 ((k' - k) / (c' - c) - 13 * k' ^ 2 + 8 * ρ * max u u' + 4 * ρ * (3 * c' + b) * k)) ^ 2 ≤ 4 * ((u' - u) / (c' - c) - 15 * max u u' * k + 8 * ρ * (3 * c + b') * min u u') * (min u u' * k' * (6 * ρ * min u u' - 4 * k ^ 2))
  have c2 := sub_pos.2 c1
  --> c2 : 0 < c' - c
  obtain ⟨I, e0, e1, D, M⟩ : ∃ I : ℝ → ℝ → ℝ → ℝ, (∀ x y, I x y c = x) ∧ (∀ x y, I x y c' = y) ∧
      (∀ x y t, HasDerivAt (I x y) ((y - x) / (c' - c)) t) ∧ ∀ x y t, c ≤ t → t ≤ c' → min x y ≤ I x y t ∧ I x y t ≤ max x y := by
    refine ⟨fun x y t => x + (t - c) * ((y - x) / (c' - c)), by simp, fun _ _ => by field,
      fun _ _ _ => ((hasDerivAt_mul_const _).comp_sub_const _ c).const_add _, fun x y t a b => ?_⟩
    --> g : Good C w m δ B c (pv c a✝ b✝ u k);  b1 : b' ≤ b✝;  h0 : b✝ + (a' - a✝) / (c' - c) ≤ 0
    --> h1 : 3 + (b' - b✝) / (c' - c) + 2 * ρ * (3 * c' + b✝) ^ 2 ≤ 6 * min u u'
    --> d : (max u u' * max 0 (… + 4 * ρ * (3 * c' + b✝) * k)) ^ 2 ≤ …;  x y t : ℝ;  a : c ≤ t;  b : t ≤ c'
    --> ⊢ min x y ≤ (fun x y t => x + (t - c) * ((y - x) / (c' - c))) x y t ∧ (fun x y t => x + (t - c) * ((y - x) / (c' - c))) x y t ≤ max x y
    have := div_mul_cancel₀ (y - x) c2.ne'
    --> this : (y - x) / (c' - c) * (c' - c) = y - x
    constructor <;> cases le_total 0 ((y - x) / (c' - c)) <;> rename_i h <;>
      nlinarith only [this, a, b, h, min_le_left x y, min_le_right x y, le_max_left x y, le_max_right x y]
  rw [← e1 a a', ← e1 b b', ← e1 u u', ← e1 k k']
  --> ⊢ Good C w m δ B c' (pv c' (I a a' c') (I b b' c') (I u u' c') (I k k' c'))
  refine Good.step (p := fun t => pv t (I a a' t) (I b b' t) (I u u' t) (I k k' t)) (ρ := fun _ => ρ)
    (q := fun t => ![3 * t - (a' - a) / (c' - c), 3 + (b' - b) / (c' - c), (u' - u) / (c' - c), (k' - k) / (c' - c)])
    (by simpa only [e0]) ev w0 (by linarith) c1.le (fun t _ i => ⟨?_, by fin_cases i <;> simp <;> fun_prop⟩) (fun t x y => ?_) v
  --> t : ℝ;  x✝ : t > 0;  i : Fin 4
  --> ⊢ HasDerivAt (fun x => pv x (I a a' x) (I b b' x) (I u u' x) (I k k' x) i) (![3 * t - (a' - a) / (c' - c), 3 + (b' - b) / (c' - c), (u' - u) / (c' - c), (k' - k) / (c' - c)] i) t
  · fin_cases i
    --> ⊢ HasDerivAt (fun x => pv x (I a a' x) (I b b' x) (I u u' x) (I k k' x) ((fun i => i) ⟨0, ⋯⟩)) (… ((fun i => i) ⟨0, ⋯⟩)) t
    exacts [(((hasDerivAt_pow 2 t).const_mul _).fun_sub (D ..)).congr_deriv (by simp; ring), (hasDerivAt_const_mul 3).fun_add (D ..), D .., D ..]
  --> t : ℝ;  x : c ≤ t;  y : t ≤ c'
  --> ⊢ SubSol ρ (pv t (I a a' t) (I b b' t) (I u u' t) (I k k' t)) ![3 * t - (a' - a) / (c' - c), 3 + (b' - b) / (c' - c), (u' - u) / (c' - c), (k' - k) / (c' - c)]
  obtain ⟨⟨p1, p2⟩, ⟨p3, p4⟩, p5, p6⟩ := M b b' t x y, M u u' t x y, M k k' t x y
  --> p1 : min b b' ≤ I b b' t;  p2 : I b b' t ≤ max b b';  p3 : min u u' ≤ I u u' t
  --> p4 : I u u' t ≤ max u u';  p5 : min k k' ≤ I k k' t;  p6 : I k k' t ≤ max k k'
  simp only [min_eq_right, max_eq_left, b1, k1] at p1 p2 p5 p6
  --> p1 : b' ≤ I b b' t;  p2 : I b b' t ≤ b;  p5 : k' ≤ I k k' t;  p6 : I k k' t ≤ k
  have : 0 < c := by linarith
  have := this.trans_le x
  --> this : 0 < t
  have := this.trans_le y
  --> this : 0 < c'
  have := b0.trans_le p1
  --> this : 0 < I b b' t
  have := b0.trans_le b1
  --> this : 0 < b
  have := u0.trans_le p3
  --> this : 0 < I u u' t
  have := this.trans_le p4
  --> this : 0 < max u u'
  have := k0.trans_le p5
  --> this : 0 < I k k' t
  refine subSol_of r0.le this (by linarith) (by grw [← p3, p2, y, h1]) (by gcongr) ?_ (by gcongr) A0 (by positivity) d
  --> ⊢ I u u' t * ((k' - k) / (c' - c) - 13 * I k k' t ^ 2 + 8 * ρ * I u u' t + 4 * ρ * (3 * t + I b b' t) * I k k' t) ≤ max u u' * max 0 ((k' - k) / (c' - c) - 13 * k' ^ 2 + 8 * ρ * max u u' + 4 * ρ * (3 * c' + b) * k)
  exact mul_le_mul_of_nonneg p4 (le_max_of_le_right (by gcongr)) (by positivity) (by positivity)

lemma Good.tail {e c c' : ℝ} (g : Good C w m δ B c (tailp e c)) (e0 : 0 < e) (e1 : e ≤ 0.01) (c1 : 1 ≤ c) (h : c ≤ c')
    (v : ∀ τ > 0, c ≤ cc C δ τ → w ≤ vol C τ * (e * (cc C δ τ)⁻¹ ^ 6)) : Good C w m δ B c' (tailp e c') := by
  refine g.step (ρ := (e * ·⁻¹ ^ 6)) (q := fun t => ![3 * t + 12 * e * t⁻¹ ^ 3, 3 - 33 * e * t⁻¹ ^ 4, 8 * e * t⁻¹ ^ 5, -5 * e * t⁻¹ ^ 6])
    ev w0 (by linarith) h (fun t p i => ⟨?_, by fin_cases i <;> simp <;> fun_prop (disch := positivity)⟩) (fun t x y => ?_) v
  --> t : ℝ;  p : t > 0;  i : Fin 4
  --> ⊢ HasDerivAt (fun x => tailp e x i) (![3 * t + 12 * e * t⁻¹ ^ 3, 3 - 33 * e * t⁻¹ ^ 4, 8 * e * t⁻¹ ^ 5, -5 * e * t⁻¹ ^ 6] i) t
  · have D (j) (e : ℝ) := ((hasDerivAt_inv p.ne').fun_pow j).const_mul e
    --> D : ∀ (j : ℕ) (e : ℝ), HasDerivAt (fun y => e * y⁻¹ ^ j) (e * (↑j * t⁻¹ ^ (j - 1) * -(t ^ 2)⁻¹)) t
    fin_cases i
    --> ⊢ HasDerivAt (fun x => tailp e x ((fun i => i) ⟨0, ⋯⟩)) (… ((fun i => i) ⟨0, ⋯⟩)) t
    exacts [(((hasDerivAt_pow 2 t).const_mul _).fun_sub (D ..)).congr_deriv (by simp; /-> ⊢ 3 / 2 * (2 * t) + 6 * e * (2 * t⁻¹ * (t ^ 2)⁻¹) = 3 * t + 12 * e * (t ^ 3)⁻¹ -/ ring),
      ((hasDerivAt_const_mul 3).fun_add (D ..)).congr_deriv (by simp; ring), ((D ..).const_sub _).congr_deriv (by simp; /-> ⊢ 2 * e * (4 * (t ^ 3)⁻¹ * (t ^ 2)⁻¹) = 8 * e * (t ^ 5)⁻¹ -/ ring),
      (D ..).congr_deriv (by simp; /-> ⊢ e * (5 * (t ^ 4)⁻¹ * (t ^ 2)⁻¹) = 5 * e * (t ^ 6)⁻¹ -/ ring)]
  --> t : ℝ;  x : c ≤ t;  y : t ≤ c'
  --> ⊢ SubSol (e * t⁻¹ ^ 6) (tailp e t) ![3 * t + 12 * e * t⁻¹ ^ 3, 3 - 33 * e * t⁻¹ ^ 4, 8 * e * t⁻¹ ^ 5, -5 * e * t⁻¹ ^ 6]
  have p : 0 < t := by linarith
  have q := inv_le_one_of_one_le₀ (c1.trans x)
  --> q : t⁻¹ ≤ 1
  have b : 3 * t + 11 * e * t⁻¹ ^ 3 ≤ 3.2 * t := by grw [q, e1]; /-> ⊢ 3 * t + 11 * 1e-2 * 1 ^ 3 ≤ 3.2 * t -/ linarith
  have u : 0.4 ≤ 1 / 2 - 2 * e * t⁻¹ ^ 4 := by grw [q, e1]; /-> ⊢ 0.4 ≤ 1 / 2 - 2 * 1e-2 * 1 ^ 4 -/ norm_num
  have u' : 1 / 2 - 2 * e * t⁻¹ ^ 4 ≤ 1 / 2 := sub_le_self _ (by positivity)
  have z (j : ℕ) : 0 ≤ e * t⁻¹ ^ j := by positivity
  refine subSol_of (A := 0) (X := 0) (W := 0) (z _) (by positivity) (by linarith [z 3]) ?_ ?_
    (mul_nonpos_of_nonneg_of_nonpos (by linarith) ?_) (mul_nonneg (mul_nonneg (by linarith) (z _)) (by nlinarith [z 6])) le_rfl le_rfl (by simp)
  --> ⊢ 3 - 33 * e * t⁻¹ ^ 4 + 2 * (e * t⁻¹ ^ 6) * (3 * t + 11 * e * t⁻¹ ^ 3) ^ 2 ≤ 6 * (1 / 2 - 2 * e * t⁻¹ ^ 4)
  · grw [b]; field_simp; /-> ⊢ 2 * (3 * t ^ 4 - 33 * e + e * 2 * 3.2 ^ 2) ≤ 6 * (t ^ 4 - e * 2 ^ 2) -/ linarith
  --> ⊢ 0 ≤ 8 * e * t⁻¹ ^ 5 - 15 * (1 / 2 - 2 * e * t⁻¹ ^ 4) * (e * t⁻¹ ^ 5) + 8 * (e * t⁻¹ ^ 6) * (3 * t + 11 * e * t⁻¹ ^ 3) * (1 / 2 - 2 * e * t⁻¹ ^ 4)
  · nth_grw 1 [u']; grw [← u, ← show 0 ≤ 3 * t + 11 * e * t⁻¹ ^ 3 by positivity]; /-> ⊢ 0 ≤ 8 * e * t⁻¹ ^ 5 - 15 * (1 / 2) * (e * t⁻¹ ^ 5) + 8 * (e * t⁻¹ ^ 6) * 0 * 0.4 -/ linarith [z 5]
  --> ⊢ -5 * e * t⁻¹ ^ 6 - 13 * (e * t⁻¹ ^ 5) ^ 2 + 8 * (e * t⁻¹ ^ 6) * (1 / 2 - 2 * e * t⁻¹ ^ 4) + 4 * (e * t⁻¹ ^ 6) * (3 * t + 11 * e * t⁻¹ ^ 3) * (e * t⁻¹ ^ 5) ≤ 0
  · grw [b, u', ← sq_nonneg, show e * t⁻¹ ^ 5 ≤ 0.01 * 1 ^ 4 * t⁻¹ by rw [pow_succ, ← mul_assoc]; /-> ⊢ e * t⁻¹ ^ 4 * t⁻¹ ≤ 1e-2 * 1 ^ 4 * t⁻¹ -/ gcongr]
    --> ⊢ -5 * e * t⁻¹ ^ 6 - 13 * 0 + 8 * (e * t⁻¹ ^ 6) * (1 / 2) + 4 * (e * t⁻¹ ^ 6) * (3.2 * t) * (1e-2 * 1 ^ 4 * t⁻¹) ≤ 0
    field_simp; /-> ⊢ (-(5 * e) - t ^ 6 * 13 * 0) * 2 + e * 8 + e * 2 * 4 * 3.2 * 1e-2 ≤ t ^ 6 * 0 * 2 -/ linarith

omit ev w0 hd in
lemma tail_le {e c : ℝ} (e0 : 0 < e) (c0 : 0 < c) (z) : uu (tailp e c) z ≤ 1 / 2 * wick c z := by
  have a (k) : 0 ≤ iv k z := by unfold iv; /-> ⊢ 0 ≤ (1 + |k| * z ^ 2)⁻¹ -/ positivity
  have b (k) : iv k z ≤ 1 := inv_le_one_of_one_le₀ (by simp; /-> k : ℝ  ⊢ 0 ≤ |k| * z ^ 2 -/ positivity)
  simp [uu, tailp, pv, wick]
  --> ⊢ 3 / 2 * c ^ 2 - 6 * e * (c ^ 2)⁻¹ - (3 * c + 11 * e * (c ^ 3)⁻¹) * z ^ 2 + (2⁻¹ - 2 * e * (c ^ 4)⁻¹) * z ^ 4 * iv (e * (c ^ 5)⁻¹) z ≤ 2⁻¹ * (z ^ 4 - 6 * c * z ^ 2 + 3 * c ^ 2)
  linear_combination z ^ 4 / 2 * b (e * (c ^ 5)⁻¹) + 2 * e * z ^ 4 / c ^ 4 * a (e * (c ^ 5)⁻¹) + (6 / c ^ 2 + 11 * z ^ 2 / c ^ 3) * e0.le
end

structure Grid (L A : ℝ) where
  (N : ℕ) (e : ℝ) (J : ℕ → ℕ) (E ρ c a b u k : ℕ → ℝ)
  pt : ∀ i < N + 1, 0 < E i ∧ E i ≤ E N ∧ J i ≤ J N ∧ 1.00001 * E i < (2 * π / L * (J i + 1)) ^ 2
  st : ∀ i < N, E i ≤ E (i + 1) ∧ 1 ≤ (ar L (J i) (E i) - 1e-9) * ρ i ∧
    c i + (1 / (1 + E i) - 1 / (1 + E (i + 1))) * (ar L (J (i + 1)) (1.00001 * E (i + 1)) + 1e-9) ≤ c (i + 1) ∧
    Piece (ρ i) (c i) (c (i + 1)) (a i) (a (i + 1)) (b i) (b (i + 1)) (u i) (u (i + 1)) (k i) (k (i + 1))
  ir : 1e-9 + (1 - 1 / (1 + E 0)) * (ar L (J 0) (1.00001 * E 0) + 1e-9) < c 0 ∧ 0 ≤ 3 * c 0 + b 0 ∧ 0 ≤ u 0 ∧
    0 < 1 - 2 * (3 * c 0 + b 0) ∧ (3 * c 0 + b 0) * (c 0 + 1e-9) / (1 - 2 * (3 * c 0 + b 0)) - (3 / 2 * c 0 ^ 2 - a 0) ≤ A
  uv : 0 < e ∧ e ≤ 0.01 ∧ 1 ≤ c N ∧ 25 ≤ E N ∧ 64 * exp (3 * c N - 5) ≤ e * (1 + E N) / 26
  eq : pv (c N) (a N) (b N) (u N) (k N) = tailp e (c N)

variable {m n : ℕ} [NeZero m] [NeZero n] {a L A E c δ : ℝ} (h : 0 < a) (h1 : a ≤ 1) (hm : 150 ≤ a * m) (hn : 150 ≤ a * n)

def tE (a E : ℝ) : ℝ := (a ^ 2 * (1 + E))⁻¹
local notation "CC" => Cv (m := m) (n := n) a
include h

lemma vol_cnt (e : 0 < E) : vol CC (tE a E) = a ^ 2 * (cnt m n (a ^ 2 * E) / (a * m * (a * n))) := by
  trans cnt m n (a ^ 2 * E) / (m * n)
  swap; /-> ⊢ cnt m n (a ^ 2 * E) / (↑m * ↑n) = a ^ 2 * (cnt m n (a ^ 2 * E) / (a * ↑m * (a * ↑n))) -/ field
  --> ⊢ vol (Cv a) (tE a E) = cnt m n (a ^ 2 * E) / (↑m * ↑n)
  simp only [vol, cnt, cnt1, Fintype.sum_prod_type_right, Fintype.card_prod, ZMod.card, Nat.cast_mul]
  --> ⊢ (∑ y, ∑ x, if tE a E < Cv a (x, y) then 1 else 0) / (↑m * ↑n) = (∑ k, ∑ k_1, if lap k_1 < a ^ 2 * E - lap k then 1 else 0) / (↑m * ↑n)
  congr! 4 with i _ j
  --> i : ZMod n;  a✝¹ : i ∈ univ;  j : ZMod m;  a✝ : j ∈ univ
  --> ⊢ tE a E < Cv a (j, i) ↔ lap j < a ^ 2 * E - lap i
  rw [tE, Cv, inv_lt_inv₀ (by positivity) (inv_pos.1 (Cv_pos h (j, i)))]
  --> ⊢ a ^ 2 + lap (j, i).2 + lap (j, i).1 < a ^ 2 * (1 + E) ↔ lap j < a ^ 2 * E - lap i
  constructor <;> intro <;> linarith

lemma Cv_le (k) : CC k ≤ tE a 0 := by
  rw [tE, Cv]; gcongr; /-> ⊢ a ^ 2 * (1 + 0) ≤ a ^ 2 + lap k.2 + lap k.1 -/ linarith [lap_nonneg k.1, lap_nonneg k.2]

include hm hn

lemma vol_crude (e : 25 ≤ E) (e' : a ^ 2 * E ≤ 18) : a ^ 2 * ((1 + E) / 26) ≤ vol CC (tE a E) ∧ vol CC (tE a E) ≤ a ^ 2 * ((1 + E) / 3) := by
  obtain ⟨s, p, rfl⟩ : ∃ s, 5 ≤ s ∧ s ^ 2 = E := ⟨√E, le_sqrt_of_sq_le (by linarith), sq_sqrt (by linarith)⟩
  --> ⊢ a ^ 2 * ((1 + s ^ 2) / 26) ≤ vol (Cv a) (tE a (s ^ 2)) ∧ vol (Cv a) (tE a (s ^ 2)) ≤ a ^ 2 * ((1 + s ^ 2) / 3)
  have s0 : 0 < s := by linarith
  have x : 750 ≤ a * m * s := by nlinarith
  have y : 750 ≤ a * n * s := by nlinarith
  have z : 0 < a * m * (a * n) := by nlinarith
  simp only [vol_cnt h (pow_pos s0 2), mul_le_mul_iff_right₀ (pow_pos h 2), le_div_iff₀ z, div_le_iff₀ z]
  --> ⊢ (1 + s ^ 2) / 26 * (a * ↑m * (a * ↑n)) ≤ cnt m n (a ^ 2 * s ^ 2) ∧ cnt m n (a ^ 2 * s ^ 2) ≤ (1 + s ^ 2) / 3 * (a * ↑m * (a * ↑n))
  constructor
  --> ⊢ (1 + s ^ 2) / 26 * (a * ↑m * (a * ↑n)) ≤ cnt m n (a ^ 2 * s ^ 2)
  · have b (n : ℕ) [NeZero n] (x : 750 ≤ a * n * s) : 0.21 * (a * n * s) ≤ cnt1 n (a ^ 2 * s ^ 2 / 2) := by
      grw [← le_cnt1 (by linarith), ← le_sqrt_of_sq_le (x := 0.7 * a * s) (by linarith [sq_nonneg (a * s)]), pi_lt_d2.le]
      --> ⊢ 0.21 * (a * ↑n * s) ≤ ↑n * (0.7 * a * s) / 3.15 - 1
      norm_num; /-> ⊢ 21 / 100 * (a * ↑n * s) ≤ ↑n * (7 / 10 * a * s) / (63 / 20) - 1 -/ linarith
    grw [← le_cnt_crude, ← mul_le_mul (b m x) (b n y) (by positivity) cnt1_nonneg]; /-> ⊢ (1 + s ^ 2) / 26 * (a * ↑m * (a * ↑n)) ≤ 0.21 * (a * ↑m * s) * (0.21 * (a * ↑n * s)) -/ nlinarith only [z, e]
  --> ⊢ cnt m n (a ^ 2 * s ^ 2) ≤ (1 + s ^ 2) / 3 * (a * ↑m * (a * ↑n))
  · have b (n : ℕ) (x : 750 ≤ a * n * s) : n * √(1.6 ^ 2 * (a ^ 2 * s ^ 2)) / π + 1 ≤ 0.54 * (a * n * s) := by
      grw [← mul_pow, ← mul_pow, sqrt_sq (by positivity), ← pi_gt_three.le]; /-> ⊢ ↑n * (1.6 * (a * s)) / 3 + 1 ≤ 0.54 * (a * ↑n * s) -/ linarith
    grw [cnt_le_crude, b m x, b n y]; /-> ⊢ 0.54 * (a * ↑m * s) * (0.54 * (a * ↑n * s)) ≤ (1 + s ^ 2) / 3 * (a * ↑m * (a * ↑n)) -/ nlinarith only [z, e]

lemma vol_tail {e τ : ℝ} (e0 : 0 < e) (e1 : 25 ≤ E) (e2 : a ^ 2 * E ≤ 1e-5) (e3 : 64 * exp (3 * c - 5) ≤ e * (1 + E) / 26)
    (c1 : cc CC δ (tE a E) < c) (c0 : 0 < c) (t0 : 0 < τ) (c2 : c ≤ cc CC δ τ) : a ^ 2 ≤ vol CC τ * (e * (cc CC δ τ)⁻¹ ^ 6) := by
  have V {t : ℝ} (x : 1 / 18 ≤ t) (y : t ≤ tE a E) : t⁻¹ / 26 ≤ vol CC t ∧ vol CC t ≤ t⁻¹ / 3 := by
    have p : 0 < t := by linarith
    replace y := inv_anti₀ p y
    --> y : (tE a E)⁻¹ ≤ t⁻¹
    replace x := inv_anti₀ (by simp) x
    --> x : t⁻¹ ≤ (1 / 18)⁻¹
    obtain ⟨F, rfl⟩ : ∃ F, tE a F = t := ⟨(a ^ 2 * t)⁻¹ - 1, by simp [tE]; /-> ⊢ a ^ 2 * t * (a ^ 2)⁻¹ = t -/ field⟩
    --> ⊢ (tE a F)⁻¹ / 26 ≤ vol (Cv a) (tE a F) ∧ vol (Cv a) (tE a F) ≤ (tE a F)⁻¹ / 3
    simp [tE, h] at x y
    --> x : a ^ 2 * (1 + F) ≤ 18;  y : E ≤ F
    simpa only [tE, inv_inv, mul_div_assoc] using vol_crude h hm hn (e1.trans y) (by linarith [sq_nonneg a])
  obtain ⟨t, t1, t2, t3, t4⟩ : ∃ t, τ ≤ t ∧ 1 / 18 ≤ t ∧ t - τ ≤ 1 / 18 ∧ t ≤ tE a E :=
    ⟨_, le_max_left .., le_max_right .., sub_le_iff_le_add.2 (by simp [t0.le]), max_le ((cc_anti δ).reflect_lt (c1.trans_le c2)).le
      (by rw [tE, one_div]; gcongr; /-> ⊢ a ^ 2 * (1 + E) ≤ 18 -/ nlinarith [sq_nonneg a])⟩
  have p := t0.trans_le t1
  --> p : 0 < t
  have q := p.trans_le t4
  --> q : 0 < tE a E
  have a1 := le_of_deriv_off (f := fun t => cc CC δ t + log t / 3) (image CC univ) t4
    (fun _ _ _ => by fun_prop (disch := linarith)) fun u x y z =>
    ⟨_, (cc_deriv δ (by grind)).fun_add ((hasDerivAt_log (by linarith)).div_const 3), by linarith [(V (by linarith) y.le).2]⟩
  --> a1 : cc (Cv a) δ t + log t / 3 ≤ cc (Cv a) δ (tE a E) + log (tE a E) / 3
  have a2 := cc_le (C := CC) δ t1
  --> a2 : cc (Cv a) δ τ ≤ cc (Cv a) δ t + (t - τ) * vol (Cv a) τ
  have v0 : 0 ≤ vol CC τ := vol_nonneg
  grw [t3, show vol CC τ ≤ 1 from div_le_one_of_le₀ (by rw [sum_boole]; exact mod_cast card_le_univ _) (by positivity)] at a2
  --> a2 : cc (Cv a) δ τ ≤ cc (Cv a) δ t + 1 / 18 * 1
  have c3 := c0.trans_le c2
  --> c3 : 0 < cc (Cv a) δ τ
  generalize cc CC δ τ = x at *
  --> x : ℝ;  c2 : c ≤ x;  a2 : x ≤ cc (Cv a) δ t + 1 / 18 * 1;  c3 : 0 < x
  --> ⊢ a ^ 2 ≤ vol (Cv a) τ * (e * x⁻¹ ^ 6)
  have : x ^ 6 ≤ 64 * exp (3 * c - 5 + (log (tE a E) - log t)) := by
    grw [show x ≤ 2 * exp (x / 2 - 1) by linarith [add_one_le_exp (x / 2 - 1)], mul_pow, ← exp_nat_mul]
    --> ⊢ 2 ^ 6 * rexp (↑6 * (x / 2 - 1)) ≤ 64 * rexp (3 * c - 5 + (log (tE a E) - log t))
    norm_num; /-> ⊢ 6 * (x / 2 - 1) ≤ 3 * c - 5 + (log (tE a E) - log t) -/ linarith
  grw [exp_add, ← mul_assoc, e3, exp_sub, exp_log p, exp_log q] at this
  --> this : x ^ 6 ≤ e * (1 + E) / 26 * (tE a E / t)
  grw [← vol_anti t1, ← (V t2 t4).1, inv_pow, this, tE]
  --> ⊢ a ^ 2 ≤ t⁻¹ / 26 * (e * (e * (1 + E) / 26 * ((a ^ 2 * (1 + E))⁻¹ / t))⁻¹)
  apply le_of_eq; /-> ⊢ a ^ 2 = t⁻¹ / 26 * (e * (e * (1 + E) / 26 * ((a ^ 2 * (1 + E))⁻¹ / t))⁻¹) -/ field

include h1

lemma Grid.bound (G : Grid L A) (hL : a * n = L) (e1 : a ^ 2 * G.E G.N ≤ 1e-5) (e2 : (2 * G.J G.N : ℝ) < n)
    (e3 : 2 * G.J G.N + 1 ≤ 1e-9 * (a * m)) (hc : |c - cR a n| ≤ 1e-28) (cN : G.c G.N ≤ c) :
    Zr a (1 / 2) c m n ≤ exp (1 + a ^ 2 * (m * n) * A) := by
  obtain ⟨N, e, J, E, ρ, x, y, b, u, k, pt, st, ⟨i1, i2, i3, i4, i5⟩, ⟨u1, u2, u3, u4, u5⟩, eq⟩ := G
  --> N : ℕ;  e : ℝ;  J : ℕ → ℕ;  E ρ x y b u k : ℕ → ℝ
  --> pt : ∀ i < N + 1, 0 < E i ∧ E i ≤ E N ∧ J i ≤ J N ∧ 1.00001 * E i < (2 * π / L * (↑(J i) + 1)) ^ 2
  --> st : ∀ i < N, E i ≤ E (i + 1) ∧ 1 ≤ (ar L (J i) (E i) - 1e-9) * ρ i ∧ x i + (1 / (1 + E i) - 1 / (1 + E (i + 1))) * (ar L (J (i + 1)) (1.00001 * E (i + 1)) + 1e-9) ≤ x (i + 1) ∧ Piece (ρ i) (x i) (x (i + 1)) (y i) (y (i + 1)) (b i) (b (i + 1)) (u i) (u (i + 1)) (k i) (k (i + 1))
  --> eq : pv (x N) (y N) (b N) (u N) (k N) = tailp e (x N)
  --> i1 : 1e-9 + (1 - 1 / (1 + E 0)) * (ar L (J 0) (1.00001 * E 0) + 1e-9) < x 0;  i2 : 0 ≤ 3 * x 0 + b 0
  --> i3 : 0 ≤ u 0;  i4 : 0 < 1 - 2 * (3 * x 0 + b 0)
  --> i5 : (3 * x 0 + b 0) * (x 0 + 1e-9) / (1 - 2 * (3 * x 0 + b 0)) - (3 / 2 * x 0 ^ 2 - y 0) ≤ A
  --> u1 : 0 < e;  u2 : e ≤ 1e-2;  u3 : 1 ≤ x N;  u4 : 25 ≤ E N
  --> u5 : 64 * rexp (3 * x N - 5) ≤ e * (1 + E N) / 26
  --> e1 : a ^ 2 * { N := N, e := e, J := J, E := E, ρ := ρ, c := x, a := y, b := b, u := u, k := k, pt := pt, st := st, ir := ⋯, uv := ⋯, eq := eq }.E { N := N, e := e, J := J, E := E, ρ := ρ, c := x, a := y, b := b, u := u, k := k, pt := pt, st := st, ir := ⋯, uv := ⋯, eq := eq }.N ≤ 1e-5
  --> e2 : 2 * ↑({ N := N, e := e, J := J, E := E, ρ := ρ, c := x, a := y, b := b, u := u, k := k, pt := pt, st := st, ir := ⋯, uv := ⋯, eq := eq }.J { N := N, e := e, J := J, E := E, ρ := ρ, c := x, a := y, b := b, u := u, k := k, pt := pt, st := st, ir := ⋯, uv := ⋯, eq := eq }.N) < ↑n
  --> e3 : 2 * ↑({ N := N, e := e, J := J, E := E, ρ := ρ, c := x, a := y, b := b, u := u, k := k, pt := pt, st := st, ir := ⋯, uv := ⋯, eq := eq }.J { N := N, e := e, J := J, E := E, ρ := ρ, c := x, a := y, b := b, u := u, k := k, pt := pt, st := st, ir := ⋯, uv := ⋯, eq := eq }.N) + 1 ≤ 1e-9 * (a * ↑m)
  --> cN : { N := N, e := e, J := J, E := E, ρ := ρ, c := x, a := y, b := b, u := u, k := k, pt := pt, st := st, ir := ⋯, uv := ⋯, eq := eq }.c { N := N, e := e, J := J, E := E, ρ := ρ, c := x, a := y, b := b, u := u, k := k, pt := pt, st := st, ir := ⋯, uv := ⋯, eq := eq }.N ≤ c
  dsimp only at e1 e2 e3 cN
  --> e1 : a ^ 2 * E N ≤ 1e-5;  e2 : 2 * ↑(J N) < ↑n;  e3 : 2 * ↑(J N) + 1 ≤ 1e-9 * (a * ↑m);  cN : x N ≤ c
  obtain ⟨δ, hd, c0⟩ : ∃ δ, |δ| ≤ 1e-9 ∧ cc CC δ 0 = c :=
    ⟨c - cM a m n, by grw [abs_sub_le _ (cR a n), hc, abs_sub_comm, cM_cR h h1 hm hn]; /-> ⊢ 1e-28 + 8e-30 ≤ 1e-9 -/ norm_num,
      by simp [cc, cM, (Cv_pos h _).le]⟩
  have V (i) (hi : i < N + 1) : a ^ 2 * (ar L (J i) (E i) - 1e-9) ≤ vol CC (tE a (E i)) ∧
      vol CC (tE a (E i)) ≤ a ^ 2 * (ar L (J i) (1.00001 * E i) + 1e-9) := by
    obtain ⟨p1, p2, p3, p4⟩ := pt i hi
    --> p1 : 0 < E i;  p2 : E i ≤ E N;  p3 : J i ≤ J N;  p4 : 1.00001 * E i < (2 * π / L * (↑(J i) + 1)) ^ 2
    have z : 0 < a * m * L := by nlinarith only [hm, hn, hL]
    grw [← p2] at e1; grw [← p3] at e2 e3
    --> e3 : 2 * ↑(J i) + 1 ≤ 1e-9 * (a * ↑m);  e2 : 2 * ↑(J i) < ↑n;  e1 : a ^ 2 * E i ≤ 1e-5
    simp only [vol_cnt h p1, hL, mul_le_mul_iff_right₀ (pow_pos h 2), le_div_iff₀ z, div_le_iff₀ z]
    --> ⊢ (ar L (J i) (E i) - 1e-9) * (a * ↑m * L) ≤ cnt m n (a ^ 2 * E i) ∧ cnt m n (a ^ 2 * E i) ≤ (ar L (J i) (1.00001 * E i) + 1e-9) * (a * ↑m * L)
    constructor <;> nlinarith only [le_cnt (m := m) h hL e1 e2, cnt_le (m := m) h hL e1 p4, e3, hm, hn, hL]
  have S {F i} (f0 : 0 ≤ F) (f1 : F ≤ E i) (hi : i < N + 1) :
      cc CC δ (tE a (E i)) ≤ cc CC δ (tE a F) + (1 / (1 + F) - 1 / (1 + E i)) * (ar L (J i) (1.00001 * E i) + 1e-9) := by
    have t : tE a (E i) ≤ tE a F := by unfold tE; /-> ⊢ (a ^ 2 * (1 + E i))⁻¹ ≤ (a ^ 2 * (1 + F))⁻¹ -/ gcongr
    have := sub_nonneg.2 t
    --> this : 0 ≤ tE a F - tE a (E i)
    grw [cc_le δ t, (V i hi).2, add_le_add_iff_left]; unfold tE; apply le_of_eq; /-> ⊢ ((a ^ 2 * (1 + F))⁻¹ - (a ^ 2 * (1 + E i))⁻¹) * (a ^ 2 * (ar L (J i) (1.00001 * E i) + 1e-9)) = … -/ field
  have X (i) (hi : i < N + 1) : cc CC δ (tE a (E i)) < x i := by
    induction i with
    --> hi : 0 < N + 1  ⊢ cc (Cv a) δ (tE a (E 0)) < x 0
    | zero => grw [S le_rfl (pt _ hi).1.le hi, cc_top δ (Cv_le h), le_of_abs_le hd]; /-> ⊢ 1e-9 + (1 / (1 + 0) - 1 / (1 + E 0)) * (ar L (J 0) (1.00001 * E 0) + 1e-9) < x 0 -/ simpa using i1
    | succ i e =>
      --> eq : pv (x N) (y N) (b N) (u N) (k N) = tailp e✝ (x N);  u1 : 0 < e✝;  u2 : e✝ ≤ 1e-2
      --> u5 : 64 * rexp (3 * x N - 5) ≤ e✝ * (1 + E N) / 26;  e : i < N + 1 → cc (Cv a) δ (tE a (E i)) < x i
      --> hi : i + 1 < N + 1  ⊢ cc (Cv a) δ (tE a (E (i + 1))) < x (i + 1)
      obtain ⟨s1, -, s2, -⟩ := st i (by omega)
      --> s1 : E i ≤ E (i + 1)
      --> s2 : x i + (1 / (1 + E i) - 1 / (1 + E (i + 1))) * (ar L (J (i + 1)) (1.00001 * E (i + 1)) + 1e-9) ≤ x (i + 1)
      linarith only [S (pt i (by omega)).1.le s1 hi, s2, e (by omega)]
  set M := a ^ 2 * ∑ _ : ZMod m × ZMod n, 1 / 2 * (-6 * c ^ 2) with hM
  have g (i) (hi : i < N + 1) : Good CC (a ^ 2) M δ (exp (M + a ^ 2 * (m * n) * A)) (x i) (pv (x i) (y i) (b i) (u i) (k i)) := by
    induction i with
    | zero =>
      --> hi : 0 < N + 1
      --> ⊢ Good (Cv a) (a ^ 2) M δ (rexp (M + a ^ 2 * (↑m * ↑n) * A)) (x 0) (pv (x 0) (y 0) (b 0) (u 0) (k 0))
      refine fun τ t0 e => (good_base (p := pv _ _ _ _ _) (pow_pos h 2) (fun k => ?_) (by exact i2) (by exact i3) (by exact i4) τ t0 e).trans ?_
      --> st : ∀ i < N, E i ≤ E (i + 1) ∧ 1 ≤ (ar L (J i) (E i) - 1e-9) * ρ i ∧ … ∧ Piece (ρ i) (x i) (x (i + 1)) (y i) (y (i + 1)) (b i) (b (i + 1)) (u i) (u (i + 1)) (k✝ i) (k✝ (i + 1))
      --> eq : pv (x N) (y N) (b N) (u N) (k✝ N) = tailp e✝ (x N);  u1 : 0 < e✝;  u2 : e✝ ≤ 1e-2
      --> u5 : 64 * rexp (3 * x N - 5) ≤ e✝ * (1 + E N) / 26;  τ : ℝ;  t0 : τ ≥ 0;  e : cc (Cv a) δ τ = x 0
      --> k : ZMod m × ZMod n  ⊢ a ^ 2 * Cv a k ≤ 1
      · grw [Cv_le h]; /-> ⊢ a ^ 2 * tE a 0 ≤ 1 -/ simp [tE, h.ne']
      --> eq : pv (x N) (y N) (b N) (u N) (k N) = tailp e✝ (x N);  u1 : 0 < e✝;  u2 : e✝ ≤ 1e-2
      --> u5 : 64 * rexp (3 * x N - 5) ≤ e✝ * (1 + E N) / 26;  τ : ℝ;  t0 : τ ≥ 0;  e : cc (Cv a) δ τ = x 0
      --> ⊢ rexp (M + a ^ 2 * ↑(Fintype.card (ZMod m × ZMod n)) * (pv (x 0) (y 0) (b 0) (u 0) (k 0) 1 * (x 0 - δ) / (1 - 2 * pv (x 0) (y 0) (b 0) (u 0) (k 0) 1) - pv (x 0) (y 0) (b 0) (u 0) (k 0) 0)) ≤ rexp (M + a ^ 2 * (↑m * ↑n) * A)
      simp [pv, -exp_le_exp]
      --> ⊢ rexp (M + a ^ 2 * (↑m * ↑n) * ((3 * x 0 + b 0) * (x 0 - δ) / (1 - 2 * (3 * x 0 + b 0)) - (3 / 2 * x 0 ^ 2 - y 0))) ≤ rexp (M + a ^ 2 * (↑m * ↑n) * A)
      grw [← i5]; gcongr; /-> ⊢ x 0 - δ ≤ x 0 + 1e-9 -/ linarith [abs_le.1 hd]
    | succ i e =>
      --> eq : pv (x N) (y N) (b N) (u N) (k N) = tailp e✝ (x N);  u1 : 0 < e✝;  u2 : e✝ ≤ 1e-2
      --> u5 : 64 * rexp (3 * x N - 5) ≤ e✝ * (1 + E N) / 26
      --> e : i < N + 1 → Good (Cv a) (a ^ 2) M δ (rexp (M + a ^ 2 * (↑m * ↑n) * A)) (x i) (pv (x i) (y i) (b i) (u i) (k i))
      --> hi : i + 1 < N + 1
      --> ⊢ Good (Cv a) (a ^ 2) M δ (rexp (M + a ^ 2 * (↑m * ↑n) * A)) (x (i + 1)) (pv (x (i + 1)) (y (i + 1)) (b (i + 1)) (u (i + 1)) (k (i + 1)))
      obtain ⟨-, s1, -, s2⟩ := st i (by omega)
      --> s1 : 1 ≤ (ar L (J i) (E i) - 1e-9) * ρ i
      --> s2 : Piece (ρ i) (x i) (x (i + 1)) (y i) (y (i + 1)) (b i) (b (i + 1)) (u i) (u (i + 1)) (k i) (k (i + 1))
      refine (e (by omega)).piece Cv_even (sq_nonneg a) hd s2 fun τ _ t => ?_
      --> τ : ℝ;  x✝ : τ > 0;  t : x i ≤ cc (Cv a) δ τ  ⊢ a ^ 2 ≤ vol (Cv a) τ * ρ i
      have := s2.1
      --> this : 0 < ρ i
      grw [← vol_anti ((cc_anti δ).reflect_lt ((X i (by omega)).trans_le t)).le, ← (V i (by omega)).1, mul_assoc, ← s1, mul_one]
  have := (eq ▸ g N (by omega)).tail Cv_even (sq_nonneg a) hd u1 u2 u3 cN
    (fun τ => vol_tail h hm hn u1 u4 e1 u5 (X N (by omega)) (by linarith)) 0 le_rfl c0
  --> this : ∫ (ξ : ZMod m × ZMod n → ℝ), sg (Cv a) (a ^ 2) M 0 (tailp e c) ξ ∂gam ≤ rexp (M + a ^ 2 * (↑m * ↑n) * A)
  rw [show ∀ x, 1 + x = 1 - M + (M + x) from fun _ => by ring, exp_add]
  --> ⊢ Zr a (1 / 2) c m n ≤ rexp (1 - M) * rexp (M + a ^ 2 * (↑m * ↑n) * A)
  grw [← this, ← integral_const_mul, Zr, mean_gauss h (by fun_prop)]
  --> ⊢ ∫ (ξ : ZMod m × ZMod n → ℝ), rexp (-(1 / 2 * a ^ 2 * ∑ x, wick c (fld (Cv a) ξ x))) ∂gam ≤ ∫ (a_1 : ZMod m × ZMod n → ℝ), rexp (1 - M) * sg (Cv a) (a ^ 2) M 0 (tailp e c) a_1 ∂gam
  refine integral_mono_of_nonneg (.of_forall fun _ => (exp_pos _).le) (Gr.int (by unfold sg uu ph; tame2)) (.of_forall fun ξ => ?_)
  --> ξ : ZMod m × ZMod n → ℝ  ⊢ (fun ξ => …) ξ ≤ (fun a_1 => …) ξ
  change exp (-(1 / 2 * a ^ 2 * ∑ x, wick c (fld CC ξ x))) ≤ _ * sigmoid (M - a ^ 2 * ∑ x, uu _ (fld (CC · - 0) ξ x))
  --> ⊢ … ≤ rexp (1 - M) * (M - a ^ 2 * ∑ x, uu (tailp e c) (fld (fun x => Cv a x - 0) ξ x)).sigmoid
  grw [tail_le u1 (by linarith), sigmoid_def]
  --> ⊢ … ≤ rexp (1 - M) * (1 + rexp (-(M - a ^ 2 * ∑ x, 1 / 2 * wick c (fld (fun x => Cv a x - 0) ξ x))))⁻¹
  have l : M ≤ a ^ 2 * ∑ x, 1 / 2 * wick c (fld CC ξ x) := by grw [← wick_ge]
  simp only [sub_zero, ← mul_sum] at l ⊢
  --> l : M ≤ a ^ 2 * (1 / 2 * ∑ i, wick c (fld (Cv a) ξ i))
  --> ⊢ … ≤ rexp (1 - M) * (1 + rexp (-(M - a ^ 2 * (1 / 2 * ∑ i, wick c (fld (fun x => Cv a x) ξ i)))))⁻¹
  grw [le_mul_inv_iff₀ (by positivity), mul_add, ← exp_add, sub_eq_add_neg 1, exp_add 1, ← add_one_le_exp 1, add_mul, mul_one, one_mul]
  --> ⊢ … + rexp (-(1 / 2 * a ^ 2 * ∑ x, wick c (fld (Cv a) ξ x)) + -…) ≤ rexp (-M) + rexp (-M)
  gcongr exp ?_ + exp ?_ <;> linarith

omit h h1 hm hn in
theorem Grid.coercive {L : ℕ} [NeZero L] (G : Grid L A) (hL : (150 : ℝ) ≤ L) :
    ∀ᶠ N in atTop, ∀ c, |c - cR (aa N) (nn L N)| ≤ 1e-28 → ∀ f,
      Bound ((1 / 2 : ℝ) • tha (aa N)) ((1 / 4 * aa N ^ 2) • Vp (aa N) c (nn L N)) (exp (aa N * (L * A / 2))) f := by
  filter_upwards [aa_small (G.E G.N) (d := 1e-5) (by norm_num), (nn_lim L).eventually_gt_atTop (2 * G.J G.N),
    (nn_lim L).eventually ((tendsto_sum_range_one_div_nat_succ_atTop.atTop_div_const (r := 3 * (L + 2 * π))
    (by positivity)).eventually_ge_atTop (G.c G.N + 1))] with N a1 a2 a3 c hc f
  --> N : ℕ;  a1 : aa N * G.E G.N ≤ 1e-5;  a2 : 2 * G.J G.N < nn L N
  --> a3 : G.c G.N + 1 ≤ (∑ i ∈ range (nn L N), 1 / (↑i + 1)) / (3 * (↑L + 2 * π));  c : ℝ
  --> hc : |c - cR (aa N) (nn L N)| ≤ 1e-28;  f : P (ZMod (nn L N))
  have h := aa_pos N
  --> h : 0 < aa N
  have e := aa_nn L N
  --> e : aa N * ↑(nn L N) = ↑L
  grw [le_cR h e (aa_le N)] at a3
  --> a3 : G.c G.N + 1 ≤ cR (aa N) (nn L N)
  rw [show aa N * (L * A / 2) = aa N ^ 2 * nn L N * A / 2 by rw [← e]; /-> ⊢ aa N * (aa N * ↑(nn L N) * A / 2) = aa N ^ 2 * ↑(nn L N) * A / 2 -/ ring]
  --> ⊢ Bound ((1 / 2) • tha (aa N)) … (rexp (aa N ^ 2 * ↑(nn L N) * A / 2)) f
  refine Phi.coercive h ⟨1, ?_⟩ f
  --> ⊢ ∀ᶠ (M : ℕ) in atTop, Zr (aa N) (1 / 2) c (M + 1) (nn L N) ≤ rexp (1 + aa N ^ 2 * ((↑M + 1) * ↑(nn L N)) * A)
  have T := (tendsto_succ.const_mul_atTop h).eventually_ge_atTop
  --> T : ∀ (c : ℝ), ∀ᶠ (x : ℕ) in atTop, c ≤ aa N * (↑x + 1)
  filter_upwards [T 150, T (1e9 * (2 * G.J G.N + 1))] with M m1 m2
  --> M : ℕ;  m1 : 150 ≤ aa N * (↑M + 1);  m2 : 1e9 * (2 * ↑(G.J G.N) + 1) ≤ aa N * (↑M + 1)
  rw [← Nat.cast_add_one M] at *
  --> m1 : 150 ≤ aa N * ↑(M + 1);  m2 : 1e9 * (2 * ↑(G.J G.N) + 1) ≤ aa N * ↑(M + 1)
  --> ⊢ Zr (aa N) (1 / 2) c (M + 1) (nn L N) ≤ rexp (1 + aa N ^ 2 * (↑(M + 1) * ↑(nn L N)) * A)
  exact G.bound h (aa_le N) m1 (e ▸ hL) e (by nlinarith only [a1, h, aa_le N]) (mod_cast a2) (by linarith) hc (by linarith [abs_le.1 hc])

end Phi
end
end

section -- P.Main




noncomputable section
namespace Phi
set_option maxHeartbeats 300000
set_option autoImplicit false
open Finset Filter Topology Real
open MvPolynomial RealInnerProductSpace
/-! Bounds on the two rings. -/
fins β κ
section
variable {n : ℕ} [NeZero n] {a ε z t x y : ℝ} {K : ℝ → ℝ} {U : ZMod n → P (ZMod n)} (f g : P (ZMod n))

def om (a : ℝ) (k : ZMod n) : ℝ := √(1 + ss a k)
lemma om1 (k : ZMod n) : 1 ≤ om a k := by simp [om, ss0]
lemma om_th (h : 0 < a) (h1 : a ≤ 1) (k : ZMod n) : a * om a k / 2 ≤ tha a k ∧
    a * om a k ≤ 3 ∧ 0 ≤ tha a k ∧ tha a k ≤ a * om a k ∧ a * om a k - (a * om a k) ^ 2 ≤ tha a k := by
  have e : a ^ 2 + lap k ≤ 5 := by nlinarith [lap_le k]
  have p := t_pos h k
  --> p : 0 < a ^ 2 + lap k
  rw [show a * om a k = √(a ^ 2 + lap k) by rw [om, ss, one_add_div (by positivity), sqrt_div p.le, sqrt_sq h.le]; field, sq_sqrt p.le]
  --> ⊢ √(a ^ 2 + lap k) / 2 ≤ tha a k ∧ √(a ^ 2 + lap k) ≤ 3 ∧ 0 ≤ tha a k ∧ tha a k ≤ √(a ^ 2 + lap k) ∧ √(a ^ 2 + lap k) - (a ^ 2 + lap k) ≤ tha a k
  exact ⟨(th_ge p e).1, sqrt_le_iff.2 ⟨by simp, by linarith⟩, (th_pos p).le, th_le _, (th_ge p e).2⟩

lemma inner_Fx_mul : ⟪f, Fx ε U * g⟫ = ∑ k, ⟪pderiv k f, ε • act Ha U k * g⟫ + ⟪f, ∑ k, ε • act Ha U k * pderiv k g⟫ := by
  rw [inner_Ex, mul_comm _ g, ← mul_assoc, ← inner_Ex, inner_Fx, inner_sum, ← sum_add_distrib]
  --> ⊢ ∑ k, ⟪(pderiv k) (f * g), ε • act Ha U k⟫ = ∑ x, (⟪(pderiv x) f, ε • act Ha U x * g⟫ + ⟪f, ε • act Ha U x * (pderiv x) g⟫)
  simp only [inner_Ex, ← map_add, pderiv_mul]; /-> ⊢ ∑ x, Ex (((pderiv x) f * g + f * (pderiv x) g) * ε • act Ha U x) = ∑ x, Ex ((pderiv x) f * (ε • act Ha U x * g) + f * (ε • act Ha U x * (pderiv x) g)) -/ exact sum_congr rfl fun _ _ => congrArg _ (by ring)

lemma Wn_amgm (p : 0 < t) (h : ∀ s, 0 ≤ s → 0 < K s) (u v : ZMod n → P (ZMod n)) :
    2 * |∑ k, ⟪u k, v k⟫| ≤ t * Wn a (fun s => (K s)⁻¹) u + t⁻¹ * Wn a K v := by
  grw [abs_sum_le_sum_abs, abs_real_inner_le_norm]; simp only [Wn, mul_sum, ← sum_add_distrib]; gcongr with k
  --> k : ZMod n;  a✝ : k ∈ univ
  --> ⊢ 2 * (‖u k‖ * ‖v k‖) ≤ t * ((K (ss a k))⁻¹ * ‖u k‖ ^ 2) + t⁻¹ * (K (ss a k) * ‖v k‖ ^ 2)
  have := two_mul_le_add_mul_sq (a := ‖u k‖) (b := ‖v k‖) (div_pos p (h _ (ss0 a k)))
  --> this : 2 * ‖u k‖ * ‖v k‖ ≤ t / K (ss a k) * ‖u k‖ ^ 2 + (t / K (ss a k))⁻¹ * ‖v k‖ ^ 2
  rw [inv_div] at this; /-> this : 2 * ‖u k‖ * ‖v k‖ ≤ t / K (ss a k) * ‖u k‖ ^ 2 + K (ss a k) / t * ‖v k‖ ^ 2 -/ linear_combination this

def hc (z : ℝ) : ℝ := ((z + 3) / (z - 1)) ^ 3
variable (z1 : 1 < z) (h : ∀ x, U x ∈ Chaos 3) (e : ε ^ 2 = a)
include z1
lemma hc_pos : 0 < hc z := by unfold hc; /-> ⊢ 0 < ((z + 3) / (z - 1)) ^ 3 -/ positivity [sub_pos.2 z1]
include h e
lemma hat_mul (k) : ‖ε • act Ha U k * g‖ ^ 2 ≤ a * (hc z * ‖act Ha U k‖ ^ 2 * zn z g) := by
  grw [smul_mul_assoc, norm_smul, mul_pow, chaos_mul g z1 (F := act Ha U k) (sum_mem fun x _ => Submodule.smul_mem _ _ (h x))]; /-> ⊢ ‖ε‖ ^ 2 * (((z + 3) / (z - 1)) ^ 3 * ‖act Ha U k‖ ^ 2 * zn z g) ≤ a * (hc z * ‖act Ha U k‖ ^ 2 * zn z g) -/ simp [e, hc]

lemma flux_le (k0 : ∀ s, 0 ≤ s → 0 ≤ K s) (p : Sp a K U ≤ x) (q : zn z g ≤ y) : Wn a K (ε • act Ha U · * g) ≤ hc z * x * y := by
  have := hc_pos z1; have := (zn_nonneg g (by linarith)).trans q; have := e ▸ sq_nonneg ε
  --> this✝¹ : 0 < hc z;  this✝ : 0 ≤ y;  this : 0 ≤ a
  grw [← p]; simp only [Sp, Wn, mul_sum, sum_mul]; gcongr 1 with k
  --> k : ZMod n;  a✝ : k ∈ univ
  --> ⊢ K (ss a k) * ‖ε • act Ha U k * g‖ ^ 2 ≤ hc z * (a * (K (ss a k) * ‖act Ha U k‖ ^ 2)) * y
  have := k0 _ (ss0 a k)
  --> this : 0 ≤ K (ss a k)
  grw [hat_mul g z1 h e, q]; /-> ⊢ K (ss a k) * (a * (hc z * ‖act Ha U k‖ ^ 2 * y)) ≤ hc z * (a * (K (ss a k) * ‖act Ha U k‖ ^ 2)) * y -/ linarith

lemma plain_le (t0 : 0 < t) (p : Sp a (lor 1) U ≤ t * x) (q : ∑ k, (1 + ss a k) * zn z (pderiv k g) ≤ t * y) :
    ‖∑ k, ε • act Ha U k * pderiv k g‖ ≤ t * √(hc z * x * y) := by
  have := hc_pos z1; have := e ▸ sq_nonneg ε
  --> this✝ : 0 < hc z;  this : 0 ≤ a
  have u (k) (_ : k ∈ univ) : 0 ≤ hc z * (a * (lor 1 (ss a k) * ‖act Ha U k‖ ^ 2)) := by unfold lor; /-> ⊢ 0 ≤ hc z * (a * ((ss a k + 1 ^ 2)⁻¹ * ‖act Ha U k‖ ^ 2)) -/ positivity [ss0 a k]
  have v (k) (_ : k ∈ univ) : 0 ≤ (1 + ss a k) * zn z (pderiv k g) := by positivity [ss0 a k, zn_nonneg (pderiv k g) (z := z) (by linarith)]
  have w := sum_nonneg u; have := (sum_nonneg v).trans q
  --> w : 0 ≤ ∑ i, hc z * (a * (lor 1 (ss a i) * ‖act Ha U i‖ ^ 2));  this : 0 ≤ t * y
  grw [norm_sum_le, ← sqrt_sq t0.le, ← sqrt_mul (sq_nonneg _)]
  --> ⊢ ∑ i, ‖ε • act Ha U i * (pderiv i) g‖ ≤ √(t ^ 2 * (hc z * x * y))
  refine le_sqrt_of_sq_le ((sum_sq_le_sum_mul_sum_of_sq_le_mul _ u v fun k _ => ?_).trans ?_)
  --> k : ZMod n;  x✝ : k ∈ univ
  --> ⊢ ‖ε • act Ha U k * (pderiv k) g‖ ^ 2 ≤ hc z * (a * (lor 1 (ss a k) * ‖act Ha U k‖ ^ 2)) * ((1 + ss a k) * zn z ((pderiv k) g))
  · have := ss0 a k; /-> this : 0 ≤ ss a k -/ exact (hat_mul _ z1 h e k).trans_eq (by rw [lor]; /-> ⊢ a * (hc z * ‖act Ha U k‖ ^ 2 * zn z ((pderiv k) g)) = hc z * (a * ((ss a k + 1 ^ 2)⁻¹ * ‖act Ha U k‖ ^ 2)) * … -/ field)
  --> ⊢ (∑ i, hc z * (a * (lor 1 (ss a i) * ‖act Ha U i‖ ^ 2))) * ∑ i, (1 + ss a i) * zn z ((pderiv i) g) ≤ t ^ 2 * (hc z * x * y)
  grw [q, ← mul_sum, ← mul_sum, ← Wn, ← Sp, p]; /-> ⊢ hc z * (t * x) * (t * y) ≤ t ^ 2 * (hc z * x * y) -/ linarith
end

variable {b : Base β} {L : ℕ} [NeZero L] {V H : ∀ N, P (ZMod (nn L N))} {K φ ω : ℝ → ℝ} {z x y e e' v δ h η U : ℝ}
variable (b L) in
def EV (v δ : ℝ) : Prop := ∀ᶠ N in atTop, |‖b.psi L N‖ ^ 2 - 1| ≤ 1e-30 ∧ ∀ c, |c - cR (aa N) (nn L N)| ≤ 1e-28 →
  |⟪b.psi L N, (aa N / 4) • Vp (aa N) c (nn L N) * b.psi L N⟫ - L * v| ≤ L * δ

lemma exw_lim : Tendsto (fun N => aa N * form (exw (om (aa N))) (b.psi L N) (b.psi L N)) atTop (𝓝 0) := by
  obtain ⟨s, t⟩ := psi_zn b.s (L := L) (w := √(exp 10)) (by positivity)
  --> s : Tendsto (fun N => zn (√(rexp 10) ^ 2) (psi b.s (nn L N) (ee N))) atTop (𝓝 (Rg (zs b.s √(rexp 10)) (zs b.s √(rexp 10)) (↑L) 1 1))
  --> t : Tendsto (fun N => ∑ k, (1 + ss (aa N) k) * zn (√(rexp 10) ^ 2) ((pderiv k) (psi b.s (nn L N) (ee N)))) atTop (𝓝 (↑L * Rg (zs b.s √(rexp 10)) (zs b.s √(rexp 10)) (↑L) (Dd b.s) (Dd b.s)))
  simpa [form_exw, om, add_nonneg, ss0, exp_nonneg] using aa_lim.mul (((t.const_mul (exp 10)).add s).const_mul (exp 10))

lemma scale_eq (N) (U : ℝ) (f : P κ) : (1 / 4 * aa N ^ 2) • f = aa N • (aa N / 4) • f ∧ aa N ^ 2 * nn L N * U = aa N * (L * U) :=
  ⟨by module, by rw [← aa_nn L N]; /-> ⊢ aa N ^ 2 * ↑(nn L N) * U = aa N * (aa N * ↑(nn L N) * U) -/ ring⟩

theorem ring_lo (ev : EV b L v δ) (en : En b L φ h η) (p : ∀ s, 0 ≤ s → √(1 + s) ≤ (1 + s) * φ s) (u0 : 0 ≤ U) (u1 : L * U ≤ 10)
    (k : h + η + v + δ + U + 1e-25 ≤ 0) : ∀ᶠ N in atTop, ∀ c, |c - cR (aa N) (nn L N)| ≤ 1e-28 → RingLo (aa N) (nn L N) U c := by
  filter_upwards [ev, en, aa_small 10 one_pos, (exw_lim (b := b) (L := L)).eventually_le_const (u := 1e-30) (by norm_num)] with N ⟨n, ev⟩ en a x c hc l B
  --> N : ℕ;  n : |‖b.psi L N‖ ^ 2 - 1| ≤ 1e-30
  --> ev : ∀ (c : ℝ), |c - cR (aa N) (nn L N)| ≤ 1e-28 → |⟪b.psi L N, (aa N / 4) • Vp (aa N) c (nn L N) * b.psi L N⟫ - ↑L * v| ≤ ↑L * δ
  --> en : |(Wn (aa N) (fun s => (1 + s) * φ s) fun x => (pderiv x) (b.psi L N)) - ↑L * h| ≤ ↑L * η
  --> a : aa N * 10 ≤ 1;  x : aa N * form (exw (om (aa N))) (b.psi L N) (b.psi L N) ≤ 1e-30;  c : ℝ
  --> hc : |c - cR (aa N) (nn L N)| ≤ 1e-28;  l : ℝ
  --> B : ∀ (f : P (ZMod (nn L N))), Bound (tha (aa N)) ((1 / 4 * aa N ^ 2) • Vp (aa N) c (nn L N)) (rexp l) f
  --> ⊢ aa N ^ 2 * ↑(nn L N) * U ≤ l
  simp only [scale_eq (L := L) N U (Vp (aa N) c (nn L N))] at B ⊢
  --> B : ∀ (f : P (ZMod (nn L N))), Bound (tha (aa N)) (aa N • (aa N / 4) • Vp (aa N) c (nn L N)) (rexp l) f
  --> ⊢ aa N * (↑L * U) ≤ l
  have a0 := aa_pos N
  --> a0 : 0 < aa N
  refine variational a0 (by positivity) u1 om1 (fun k => (om_th a0 (aa_le N) k).2) a ?_ (by rw [smul_smul]; exact Vp_low (aa N) c (nn L N) (g := aa N * (aa N / 4)) (by positivity)) (B (b.psi L N))
  --> ⊢ resid (om (aa N)) ((aa N / 4) • Vp (aa N) c (nn L N)) (↑L * U) (b.psi L N) (b.psi L N) + 100 * aa N * form (exw (om (aa N))) (b.psi L N) (b.psi L N) < 0
  have := Wn_mono (aa N) _ _ (pderiv · (b.psi L N)) p
  --> this : (Wn (aa N) (fun s => √(1 + s)) fun x => (pderiv x) (b.psi L N)) ≤ Wn (aa N) (fun s => (1 + s) * φ s) fun x => (pderiv x) (b.psi L N)
  have l : (1 : ℝ) ≤ L := mod_cast NeZero.one_le
  rw [Wn] at this; simp only [resid, form_en, real_inner_self_eq_norm_sq, om.eq_1]
  --> this : ∑ k, √(1 + ss (aa N) k) * ‖(pderiv k) (b.psi L N)‖ ^ 2 ≤ …
  --> ⊢ ∑ x, √(1 + ss (aa N) x) * ‖(pderiv x) (b.psi L N)‖ ^ 2 + ⟪b.psi L N, (aa N / 4) • Vp (aa N) c (nn L N) * b.psi L N⟫ + ↑L * U * ‖b.psi L N‖ ^ 2 + … < 0
  linear_combination this + le_of_abs_le en + le_of_abs_le (ev c hc) + L * U * le_of_abs_le n + (L : ℝ) * k + 100 * x + 1e-30 * u1 + 1e-25 * l

variable (l1 : (150 : ℝ) ≤ L) (l2 : (L : ℝ) ≤ 1e4) (z1 : 1.5 ≤ z) (zb : Zb b L z x y) (vb : Vb L V K e' e)
include l1 l2 in
lemma Grid.coer {A E k s t} (G : Grid L A) (vn : Vn L y) (h : Cok (L * A / 2) E k e (0.76 + 16 * y ^ 2) (0.34 + (L + 4) * y ^ 2) s t) :
    ∀ᶠ N in atTop, ∀ c, |c - cR (aa N) (nn L N)| ≤ 1e-28 → Coer (tha (aa N)) ((aa N / 4) • Vp (aa N) c (nn L N)) (aa N) E k := by
  filter_upwards [vn, V_crude l1 l2 (η := 1e-12) (z := 2) (by norm_num) (by norm_num), G.coercive l1, aa_small 1 (d := 1e-5) (by norm_num)] with N vn cr co a c hc
  --> N : ℕ;  vn : ‖(aa N / 4) • Vp (aa N) (cR (aa N) (nn L N)) (nn L N)‖ ^ 2 ≤ ↑L * y ^ 2
  --> cr : ∀ (c : ℝ), |c - cR (aa N) (nn L N)| ≤ 1e-28 → have V := fun c => (aa N / 4) • Vp (aa N) c (nn L N); (∀ (x : ZMod (nn L N) → ℝ), -1 ≤ (eval x) (aa N • V c)) ∧ ∀ (g : P (ZMod (nn L N))), aa N ^ 2 * ‖V c * (V c * g)‖ ^ 2 ≤ 1e-12 * zn 5 g ∧ ‖(V c - V (cR (aa N) (nn L N))) * g‖ ≤ 1e-24 * √(zn 2 g)
  --> co : ∀ (c : ℝ), |c - cR (aa N) (nn L N)| ≤ 1e-28 → ∀ (f : P (ZMod (nn L N))), Bound ((1 / 2) • tha (aa N)) ((1 / 4 * aa N ^ 2) • Vp (aa N) c (nn L N)) (rexp (aa N * (↑L * A / 2))) f
  --> a : aa N * 1 ≤ 1e-5;  c : ℝ;  hc : |c - cR (aa N) (nn L N)| ≤ 1e-28
  obtain ⟨c1, c2⟩ := cr c hc
  --> c1 : ∀ (x : ZMod (nn L N) → ℝ), -1 ≤ (eval x) (aa N • (fun c => (aa N / 4) • Vp (aa N) c (nn L N)) c)
  --> c2 : ∀ (g : P (ZMod (nn L N))), aa N ^ 2 * ‖(fun c => (aa N / 4) • Vp (aa N) c (nn L N)) c * ((fun c => (aa N / 4) • Vp (aa N) c (nn L N)) c * g)‖ ^ 2 ≤ 1e-12 * zn 5 g ∧ ‖((fun c => (aa N / 4) • Vp (aa N) c (nn L N)) c - (fun c => (aa N / 4) • Vp (aa N) c (nn L N)) (cR (aa N) (nn L N))) * g‖ ≤ 1e-24 * √(zn 2 g)
  have a0 := aa_pos N
  --> a0 : 0 < aa N
  have p := pair_Vp (n := nn L N) (y := y) a0 (aa_le N)
  --> p : 150 ≤ aa N * ↑(nn L N) → ‖(aa N / 4) • Vp (aa N) (cR (aa N) (nn L N)) (nn L N)‖ ^ 2 ≤ aa N * ↑(nn L N) * y ^ 2 → Pair ((aa N / 4) • Vp (aa N) (cR (aa N) (nn L N)) (nn L N)) (√(0.76 + 16 * y ^ 2)) (√(0.34 + (aa N * ↑(nn L N) + 4) * y ^ 2)) 0
  rw [aa_nn] at p
  --> p : 150 ≤ ↑L → … ≤ ↑L * y ^ 2 → Pair … (√(0.76 + 16 * y ^ 2)) (√(0.34 + (↑L + 4) * y ^ 2)) 0
  refine ((p l1 vn).near fun g => (c2 g).2).coer a0 a (fun i => ?_) c1 (fun g => (c2 g).1) (by rw [← (scale_eq (L := L) N 0 _).1]; exact co c hc) (by positivity) (by positivity) h
  --> i : ZMod (nn L N)  ⊢ 0.9999 * aa N ≤ tha (aa N) i
  obtain ⟨o, -, -, -, p⟩ := om_th a0 (aa_le N) i
  --> o : aa N * om (aa N) i / 2 ≤ tha (aa N) i
  --> p : aa N * om (aa N) i - (aa N * om (aa N) i) ^ 2 ≤ tha (aa N) i
  have q := le_mul_of_one_le_right a0.le (om1 (a := aa N) i)
  --> q : aa N ≤ aa N * om (aa N) i
  obtain e | e := le_total (aa N * om (aa N) i) 1e-4
  --> h : Cok (↑L * A / 2) E k e✝ (0.76 + 16 * y ^ 2) (0.34 + (↑L + 4) * y ^ 2) s t
  --> e : aa N * om (aa N) i ≤ 1e-4
  · nlinarith only [e, p, q, a0]
  --> h : Cok (↑L * A / 2) E k e✝ (0.76 + 16 * y ^ 2) (0.34 + (↑L + 4) * y ^ 2) s t
  --> e : 1e-4 ≤ aa N * om (aa N) i
  linarith only [e, o, a]

include l1 l2 z1 zb vb

theorem Em.ev (em : Em b L V v δ) (n : ∀ᶠ N in atTop, |‖b.psi L N‖ ^ 2 - 1| ≤ 1e-30) : EV b L v (δ + 2.02 * √(hc z * e * y) + 1e-24 * √x) := by
  filter_upwards [em, n, zb, vb, V_crude l1 l2 one_pos z1] with N em n ⟨p, q⟩ ⟨U, u1, u2, _, u3⟩ k
  --> N : ℕ;  em : |⟪b.psi L N, V N * b.psi L N⟫ - ↑L * v| ≤ ↑L * δ;  n : |‖b.psi L N‖ ^ 2 - 1| ≤ 1e-30
  --> p : zn z (b.psi L N) ≤ x;  q : ∑ k, (1 + ss (aa N) k) * zn z ((pderiv k) (b.psi L N)) ≤ ↑L * y
  --> U : ZMod (nn L N) → P (ZMod (nn L N))
  --> u1 : (aa N / 4) • Vp (aa N) (cR (aa N) (nn L N)) (nn L N) = V N + Fx (ee N) U
  --> u2 : ∀ (x : ZMod (nn L N)), U x ∈ Chaos 3;  left✝ : Sp (aa N) K U ≤ ↑L * e'
  --> u3 : Sp (aa N) (lor 1) U ≤ ↑L * e
  --> k : ∀ (c : ℝ), |c - cR (aa N) (nn L N)| ≤ 1e-28 → have V := fun c => (aa N / 4) • Vp (aa N) c (nn L N); (∀ (x : ZMod (nn L N) → ℝ), -1 ≤ (eval x) (aa N • V c)) ∧ ∀ (g : P (ZMod (nn L N))), aa N ^ 2 * ‖V c * (V c * g)‖ ^ 2 ≤ 1 * zn 5 g ∧ ‖(V c - V (cR (aa N) (nn L N))) * g‖ ≤ 1e-24 * √(zn z g)
  --> ⊢ |‖b.psi L N‖ ^ 2 - 1| ≤ 1e-30 ∧ ∀ (c : ℝ), |c - cR (aa N) (nn L N)| ≤ 1e-28 → |⟪b.psi L N, (aa N / 4) • Vp (aa N) c (nn L N) * b.psi L N⟫ - ↑L * v| ≤ ↑L * …
  refine ⟨n, fun c hc => ?_⟩
  --> c : ℝ;  hc : |c - cR (aa N) (nn L N)| ≤ 1e-28
  --> ⊢ … ≤ ↑L * (δ + 2.02 * √(Phi.hc z * e * y) + 1e-24 * √x)
  generalize b.psi L N = f at *
  --> f : P (ZMod (nn L N));  em : |⟪f, V N * f⟫ - ↑L * v| ≤ ↑L * δ;  n : |‖f‖ ^ 2 - 1| ≤ 1e-30
  --> p : zn z f ≤ x;  q : ∑ k, (1 + ss (aa N) k) * zn z ((pderiv k) f) ≤ ↑L * y
  --> ⊢ |⟪f, (aa N / 4) • Vp (aa N) c (nn L N) * f⟫ - ↑L * v| ≤ ↑L * (δ + 2.02 * √(Phi.hc z * e * y) + 1e-24 * √x)
  replace k := ((k c hc).2 f).2
  --> k : ‖((fun c => (aa N / 4) • Vp (aa N) c (nn L N)) c - (fun c => (aa N / 4) • Vp (aa N) c (nn L N)) (cR (aa N) (nn L N))) * f‖ ≤ 1e-24 * √(zn z f)
  dsimp only at k; grw [p, u1] at k
  --> k : ‖((aa N / 4) • Vp (aa N) c (nn L N) - (V N + Fx (ee N) U)) * f‖ ≤ 1e-24 * √x
  generalize (aa N / 4) • Vp (aa N) c (nn L N) = W at *
  --> W : P (ZMod (nn L N));  k : ‖(W - (V N + Fx (ee N) U)) * f‖ ≤ 1e-24 * √x
  --> ⊢ |⟪f, W * f⟫ - ↑L * v| ≤ ↑L * (δ + 2.02 * √(Phi.hc z * e * y) + 1e-24 * √x)
  have t : ‖f‖ ≤ 1.01 := by nlinarith only [le_of_abs_le n]
  have : ⟪f, W * f⟫ - L * v = ⟪f, V N * f⟫ - L * v + 2 * ⟪f, ∑ k, ee N • act Ha U k * pderiv k f⟫ + ⟪f, (W - (V N + Fx (ee N) U)) * f⟫ := by
    simp only [sub_mul, add_mul, inner_sub_right, inner_add_right, inner_Fx_mul, inner_sum]; simp only [inner_Ex, mul_rotate' (pderiv _ f), mul_left_comm f (_ • _)]; /-> ⊢ Ex (f * (W * f)) - ↑L * v = Ex (f * (V N * f)) - ↑L * v + 2 * ∑ x, Ex (ee N • act Ha U x * (f * (pderiv x) f)) + (Ex (f * (W * f)) - (Ex (f * (V N * f)) + (∑ x, Ex (ee N • act Ha U x * (f * (pderiv x) f)) + ∑ x, Ex (ee N • act Ha U x * (f * (pderiv x) f))))) -/ ring
  grw [this, abs_add_three, em, abs_mul, abs_real_inner_le_norm, abs_real_inner_le_norm, t, k, plain_le f (by linarith) u2 (ee_sq N) (npos L) u3 q, abs_two]
  --> ⊢ ↑L * δ + 2 * (1.01 * (↑L * √(Phi.hc z * e * y))) + 1.01 * (1e-24 * √x) ≤ …
  linear_combination 1e-24 * √x * l1 + 148.99e-24 * sqrt_nonneg x

theorem ring_up {A k Φ t E θ θ' θ'' S κ C w w1 w2 w3} (G : Grid L A) (vn : Vn L w) (ck : Cok (L * A / 2) (L * U) C w1 (0.76 + 16 * w ^ 2) (0.34 + (L + 4) * w ^ 2) w2 w3) (s1 : Hom b.s (zs b.s (-1)) S) (s2 : S * S = 1) (ev : EV b L v δ) (en : En b L φ h η) (fb : Fb L H K Φ t) (hb : Hb b L H V ω E)
    (p : ∀ s, 0 ≤ s → (k ≤ K s ∧ K s ≤ K 0) ∧ 2 / K s + C ≤ 0.999 * √(1 + s) ∧ (1 + s) * φ s + κ * (K s * (|√(1 + s) - ω s| + 1e-30) ^ 2) ≤ √(1 + s))
    (m : 0 < k ∧ 0 ≤ U ∧ L * U ≤ 10 ∧ U ≤ A / 2 ∧ 0 < θ ∧ 0 < θ' ∧ 0 < θ'' ∧ 0 < κ ∧ θ + θ' + θ'' + κ⁻¹ ≤ 1 ∧
      Φ / θ + hc z * e' * x / θ' + L * K 0 / 2 / θ'' * (t + √(hc z * e * y) + 1e-24 * √x + 2 * |U + E|) ^ 2 + 1e-25 ≤ h - η + v - δ + U) :
    ∀ᶠ N in atTop, ∀ c, |c - cR (aa N) (nn L N)| ≤ 1e-28 → RingUp (aa N) (nn L N) U c := by
  obtain ⟨k0, u0, u1, u2, t1, t2, t3, t5, t4, m⟩ := m
  --> k0 : 0 < k;  u0 : 0 ≤ U;  u1 : ↑L * U ≤ 10;  u2 : U ≤ A / 2;  t1 : 0 < θ;  t2 : 0 < θ';  t3 : 0 < θ''
  --> t5 : 0 < κ;  t4 : θ + θ' + θ'' + κ⁻¹ ≤ 1
  --> m : Φ / θ + hc z * e' * x / θ' + ↑L * K 0 / 2 / θ'' * (t + √(hc z * e * y) + 1e-24 * √x + 2 * |U + E|) ^ 2 + 1e-25 ≤ h - η + v - δ + U
  have e0 : (0 : ℝ) < 1e-70 := by norm_num
  have K0 (s h) := k0.trans_le (p s h).1.1
  --> K0 : ∀ (s : ℝ), 0 ≤ s → 0 < K s
  have z5 := (psi_zn b.s (L := L) (w := √5) (by simp)).1
  --> z5 : Tendsto (fun N => zn (√5 ^ 2) (psi b.s (nn L N) (ee N))) atTop (𝓝 (Rg (zs b.s √5) (zs b.s √5) (↑L) 1 1))
  rw [sq_sqrt (by simp)] at z5
  --> z5 : Tendsto (fun N => zn 5 (psi b.s (nn L N) (ee N))) atTop (𝓝 (Rg (zs b.s √5) (zs b.s √5) (↑L) 1 1))
  obtain ⟨r, r0, r1⟩ := exists_pos_mul_lt e0 (Rg (zs b.s √5) (zs b.s √5) L 1 1)
  --> r : ℝ;  r0 : 0 < r;  r1 : Rg (zs b.s √5) (zs b.s √5) (↑L) 1 1 * r < 1e-70
  filter_upwards [(z5.mul_const r).eventually_le_const r1, ev, en, fb, hb, zb, vb, V_crude l1 l2 r0 z1, G.coer l1 l2 vn ck, (exw_lim (b := b) (L := L)).eventually_le_const e0, aa_small 10 one_pos,
    aa_small (2 / k + C) (d := 1e-5) (by norm_num)] with N (z5 : zn 5 (b.psi L N) * r ≤ _) ⟨n, ev⟩ en ⟨F, W, f1, f2, f3⟩ ⟨w, h1, h2⟩ ⟨x1, x2⟩ ⟨D, d1, d2, d3, d4⟩ cr co ex a1 a2 c hc
  --> vn : Vn L w✝
  --> ck : Cok (↑L * A / 2) (↑L * U) C w1 (0.76 + 16 * w✝ ^ 2) (0.34 + (↑L + 4) * w✝ ^ 2) w2 w3;  N : ℕ
  --> z5 : zn 5 (b.psi L N) * r ≤ 1e-70;  n : |‖b.psi L N‖ ^ 2 - 1| ≤ 1e-30
  --> ev : ∀ (c : ℝ), |c - cR (aa N) (nn L N)| ≤ 1e-28 → |⟪b.psi L N, (aa N / 4) • Vp (aa N) c (nn L N) * b.psi L N⟫ - ↑L * v| ≤ ↑L * δ
  --> en : |(Wn (aa N) (fun s => (1 + s) * φ s) fun x => (pderiv x) (b.psi L N)) - ↑L * h| ≤ ↑L * η
  --> F : ZMod (nn L N) → P (ZMod (nn L N));  W : P (ZMod (nn L N));  f1 : H N = Fx (ee N) F + W
  --> f2 : Sp (aa N) K F ≤ ↑L * Φ;  f3 : ‖W‖ ≤ ↑L * t;  w : ZMod (nn L N) → ℝ
  --> h1 : ∀ (k : ZMod (nn L N)), |w k - ω (ss (aa N) k)| ≤ 1e-30
  --> h2 : ∀ (f : P (ZMod (nn L N))), ⟪f, H N⟫ = ⟪f, V N * b.psi L N⟫ + ∑ k, w k * ⟪(pderiv k) f, (pderiv k) (b.psi L N)⟫ - ↑L * E * ⟪f, b.psi L N⟫
  --> x1 : zn z (b.psi L N) ≤ x;  x2 : ∑ k, (1 + ss (aa N) k) * zn z ((pderiv k) (b.psi L N)) ≤ ↑L * y
  --> D : ZMod (nn L N) → P (ZMod (nn L N))
  --> d1 : (aa N / 4) • Vp (aa N) (cR (aa N) (nn L N)) (nn L N) = V N + Fx (ee N) D
  --> d2 : ∀ (x : ZMod (nn L N)), D x ∈ Chaos 3;  d3 : Sp (aa N) K D ≤ ↑L * e'
  --> d4 : Sp (aa N) (lor 1) D ≤ ↑L * e
  --> cr : ∀ (c : ℝ), |c - cR (aa N) (nn L N)| ≤ 1e-28 → have V := fun c => (aa N / 4) • Vp (aa N) c (nn L N); (∀ (x : ZMod (nn L N) → ℝ), -1 ≤ (eval x) (aa N • V c)) ∧ ∀ (g : P (ZMod (nn L N))), aa N ^ 2 * ‖V c * (V c * g)‖ ^ 2 ≤ r * zn 5 g ∧ ‖(V c - V (cR (aa N) (nn L N))) * g‖ ≤ 1e-24 * √(zn z g)
  --> co : ∀ (c : ℝ), |c - cR (aa N) (nn L N)| ≤ 1e-28 → Coer (tha (aa N)) ((aa N / 4) • Vp (aa N) c (nn L N)) (aa N) (↑L * U) C
  --> ex : aa N * form (exw (om (aa N))) (b.psi L N) (b.psi L N) ≤ 1e-70;  a1 : aa N * 10 ≤ 1
  --> a2 : aa N * (2 / k + C) ≤ 1e-5;  c : ℝ;  hc : |c - cR (aa N) (nn L N)| ≤ 1e-28
  specialize co c hc; specialize ev c hc
  --> ev : |⟪b.psi L N, (aa N / 4) • Vp (aa N) c (nn L N) * b.psi L N⟫ - ↑L * v| ≤ ↑L * δ
  --> co : Coer (tha (aa N)) ((aa N / 4) • Vp (aa N) c (nn L N)) (aa N) (↑L * U) C
  obtain ⟨c1, c2⟩ := cr c hc
  --> c1 : ∀ (x : ZMod (nn L N) → ℝ), -1 ≤ (eval x) (aa N • (fun c => (aa N / 4) • Vp (aa N) c (nn L N)) c)
  --> c2 : ∀ (g : P (ZMod (nn L N))), aa N ^ 2 * ‖(fun c => (aa N / 4) • Vp (aa N) c (nn L N)) c * ((fun c => (aa N / 4) • Vp (aa N) c (nn L N)) c * g)‖ ^ 2 ≤ r * zn 5 g ∧ ‖((fun c => (aa N / 4) • Vp (aa N) c (nn L N)) c - (fun c => (aa N / 4) • Vp (aa N) c (nn L N)) (cR (aa N) (nn L N))) * g‖ ≤ 1e-24 * √(zn z g)
  obtain ⟨c2, c3⟩ := c2 (b.psi L N)
  --> c2 : aa N ^ 2 * ‖… * (… * b.psi L N)‖ ^ 2 ≤ r * zn 5 (b.psi L N)
  --> c3 : ‖((fun c => (aa N / 4) • Vp (aa N) c (nn L N)) c - (fun c => (aa N / 4) • Vp (aa N) c (nn L N)) (cR (aa N) (nn L N))) * b.psi L N‖ ≤ 1e-24 * √(zn z (b.psi L N))
  simp only [RingUp, scale_eq (L := L) N U (Vp (aa N) c (nn L N)), d1] at co c1 c2 c3 ⊢
  --> c1 : ∀ (x : ZMod (nn L N) → ℝ), -1 ≤ (eval x) (aa N • (aa N / 4) • Vp (aa N) c (nn L N))
  --> c2 : aa N ^ 2 * ‖(aa N / 4) • Vp (aa N) c (nn L N) * ((aa N / 4) • Vp (aa N) c (nn L N) * b.psi L N)‖ ^ 2 ≤ r * zn 5 (b.psi L N)
  --> c3 : ‖((aa N / 4) • Vp (aa N) c (nn L N) - (V N + Fx (ee N) D)) * b.psi L N‖ ≤ 1e-24 * √(zn z (b.psi L N))
  --> ⊢ ∀ (f : P (ZMod (nn L N))), (meh (-1)) f = f → Bound (tha (aa N)) (aa N • (aa N / 4) • Vp (aa N) c (nn L N)) (rexp (aa N * (↑L * U))) f
  have a0 := aa_pos N
  --> a0 : 0 < aa N
  have o := om_th (n := nn L N) a0 (aa_le N)
  --> o : ∀ (k : ZMod (nn L N)), aa N * om (aa N) k / 2 ≤ tha (aa N) k ∧ aa N * om (aa N) k ≤ 3 ∧ 0 ≤ tha (aa N) k ∧ tha (aa N) k ≤ aa N * om (aa N) k ∧ aa N * om (aa N) k - (aa N * om (aa N) k) ^ 2 ≤ tha (aa N) k
  have pe : meh (-1) (b.psi L N) = b.psi L N := psi_even _ _ s1 s2
  clear cr; generalize b.psi L N = g, (aa N / 4) • Vp (aa N) c (nn L N) = X at *
  --> g X : P (ZMod (nn L N));  z5 : zn 5 g * r ≤ 1e-70;  n : |‖g‖ ^ 2 - 1| ≤ 1e-30
  --> en : |(Wn (aa N) (fun s => (1 + s) * φ s) fun x => (pderiv x) g) - ↑L * h| ≤ ↑L * η
  --> h2 : ∀ (f : P (ZMod (nn L N))), ⟪f, H N⟫ = ⟪f, V N * g⟫ + ∑ k, w k * ⟪(pderiv k) f, (pderiv k) g⟫ - ↑L * E * ⟪f, g⟫
  --> x1 : zn z g ≤ x;  x2 : ∑ k, (1 + ss (aa N) k) * zn z ((pderiv k) g) ≤ ↑L * y
  --> ex : aa N * form (exw (om (aa N))) g g ≤ 1e-70;  ev : |⟪g, X * g⟫ - ↑L * v| ≤ ↑L * δ
  --> co : Coer (tha (aa N)) X (aa N) (↑L * U) C;  c1 : ∀ (x : ZMod (nn L N) → ℝ), -1 ≤ (eval x) (aa N • X)
  --> c2 : aa N ^ 2 * ‖X * (X * g)‖ ^ 2 ≤ r * zn 5 g
  --> c3 : ‖(X - (V N + Fx (ee N) D)) * g‖ ≤ 1e-24 * √(zn z g);  pe : (meh (-1)) g = g
  --> ⊢ ∀ (f : P (ZMod (nn L N))), (meh (-1)) f = f → Bound (tha (aa N)) (aa N • X) (rexp (aa N * (↑L * U))) f
  have l0 := npos L
  --> l0 : 0 < ↑L
  replace z1 : 1 < z := by linarith only [z1]
  refine temple (μ := fun k => (K (ss (aa N) k))⁻¹) (η := 1e-30) (R := κ * Wn (aa N) K (fun k => (om (aa N) k - w k) • pderiv k g) + L * (h - η + v - δ + U - 1e-25))
    a0 (by positivity) u1 om1 (fun k => (o k).2) a1 (by norm_num) ck.2.1 c1 pe (fun i => ⟨(inv_pos.2 (K0 _ (ss0 ..))).le, ?_⟩) co (fun f hf => ?_) ?_
  --> i : ZMod (nn L N)  ⊢ aa N * (2 * ((K (ss (aa N) i))⁻¹ + 1e-30 * om (aa N) i) + C) ≤ tha (aa N) i
  · obtain ⟨⟨p1, -⟩, p2, -⟩ := p _ (ss0 (aa N) i)
    --> p1 : k ≤ K (ss (aa N) i);  p2 : 2 / K (ss (aa N) i) + C ≤ 0.999 * √(1 + ss (aa N) i)
    have q := mul_pos a0 (one_pos.trans_le (om1 (a := aa N) i))
    --> q : 0 < aa N * om (aa N) i
    rw [← om] at p2
    --> p2 : 2 / K (ss (aa N) i) + C ≤ 0.999 * om (aa N) i
    obtain e | e := le_total (aa N * om (aa N) i) 1e-4
    --> vb : Vb L V K e' e✝
    --> m : Φ / θ + Phi.hc z * e' * x / θ' + ↑L * K 0 / 2 / θ'' * (t + √(Phi.hc z * e✝ * y) + 1e-24 * √x + 2 * |U + E|) ^ 2 + 1e-25 ≤ h - η + v - δ + U
    --> d4 : Sp (aa N) (lor 1) D ≤ ↑L * e✝;  e : aa N * om (aa N) i ≤ 1e-4
    · linear_combination aa N * p2 + (o i).2.2.2.2 + aa N * om (aa N) i * e + (9e-4 - 2e-30) * q.le
    --> vb : Vb L V K e' e✝
    --> m : Φ / θ + Phi.hc z * e' * x / θ' + ↑L * K 0 / 2 / θ'' * (t + √(Phi.hc z * e✝ * y) + 1e-24 * √x + 2 * |U + E|) ^ 2 + 1e-25 ≤ h - η + v - δ + U
    --> d4 : Sp (aa N) (lor 1) D ≤ ↑L * e✝;  e : 1e-4 ≤ aa N * om (aa N) i
    · grw [← p1]; /-> ⊢ aa N * (2 * (k⁻¹ + 1e-30 * om (aa N) i) + C) ≤ tha (aa N) i -/ linear_combination a2 + (o i).1 + (0.5 - 2e-30) * e
  --> f : P (ZMod (nn L N));  hf : Adm f
  --> ⊢ 2 * |resid (om (aa N)) X (↑L * U) g f| ≤ form (Phi.en fun k => (K (ss (aa N) k))⁻¹) f f + ((κ * Wn (aa N) K fun k => (om (aa N) k - w k) • (pderiv k) g) + ↑L * (h - η + v - δ + U - 1e-25))
  · have : resid (om (aa N)) X (L * U) g f = ∑ k, ⟪pderiv k f, ee N • act Ha F k⟫ + ∑ k, ⟪pderiv k f, (om (aa N) k - w k) • pderiv k g⟫ +
        ∑ k, ⟪pderiv k f, ee N • act Ha D k * g⟫ + ⟪f, W + ∑ k, ee N • act Ha D k * pderiv k g + (X - (V N + Fx (ee N) D)) * g + (L * (U + E)) • g⟫ := by
      specialize h2 f
      --> h2 : ⟪f, H N⟫ = ⟪f, V N * g⟫ + ∑ k, w k * ⟪(pderiv k) f, (pderiv k) g⟫ - ↑L * E * ⟪f, g⟫
      simp only [resid, form_en, f1, sub_mul, add_mul, inner_sub_right, inner_add_right, inner_Fx_mul, inner_Fx, real_inner_smul_right, sum_sub_distrib] at h2 ⊢
      --> h2 : ∑ x, ee N * ⟪(pderiv x) f, act Ha F x⟫ + ⟪f, W⟫ = …
      --> ⊢ ∑ k, om (aa N) k * ⟪(pderiv k) f, (pderiv k) g⟫ + ⟪f, X * g⟫ + ↑L * U * ⟪f, g⟫ = ∑ x, ee N * ⟪(pderiv x) f, act Ha F x⟫ + (∑ x, om (aa N) x * ⟪(pderiv x) f, (pderiv x) g⟫ - ∑ x, w x * ⟪(pderiv x) f, (pderiv x) g⟫) + … + (⟪f, W⟫ + ⟪f, …⟫ + (⟪f, X * g⟫ - (⟪f, V N * g⟫ + (∑ k, ⟪(pderiv k) f, ee N • act Ha D k * g⟫ + ⟪f, ∑ k, ee N • act Ha D k * (pderiv k) g⟫))) + ↑L * (U + E) * ⟪f, g⟫)
      linarith only [h2]
    have t : ‖W + ∑ k, ee N • act Ha D k * pderiv k g + (X - (V N + Fx (ee N) D)) * g + (L * (U + E)) • g‖ ≤ L * (t + √(Phi.hc z * e * y) + 1e-24 * √x + 2 * |U + E|) := by
      grw [norm_add₄_le, f3, plain_le g z1 d2 (ee_sq N) l0 d4 x2, c3, x1, norm_smul, show ‖g‖ ≤ 2 by nlinarith only [le_of_abs_le n]]
      --> ⊢ ↑L * t + ↑L * √(Phi.hc z * e * y) + 1e-24 * √x + ‖↑L * (U + E)‖ * 2 ≤ …
      simp; /-> ⊢ … + ↑L * |U + E| * 2 ≤ … -/ linear_combination 1e-24 * √x * l1 + 149e-24 * sqrt_nonneg x
    have k1 := K0 0 le_rfl
    --> k1 : 0 < K 0
    have a := hf.norm (ω := fun k => (K (ss (aa N) k))⁻¹) (inv_pos.2 k1).le fun i => inv_anti₀ (K0 _ (ss0 ..)) (p _ (ss0 ..)).1.2
    --> a : (K 0)⁻¹ * 2 * ‖f‖ ^ 2 ≤ form (Phi.en fun k => (K (ss (aa N) k))⁻¹) f f
    grw [this, abs_add_three, abs_add_le, abs_real_inner_le_norm, t, ← m, mul_add, mul_add, mul_add, Wn_amgm (a := aa N) t1 K0, Wn_amgm (a := aa N) (inv_pos.2 t5) K0, inv_inv,
      Wn_amgm (a := aa N) t2 K0, flux_le g z1 d2 (ee_sq N) (fun s h => (K0 s h).le) d3 x1, Wn_smul, ee_sq, ← Sp, f2]
    generalize _ + 2 * |U + E| = t
    --> fb : Fb L H K Φ t✝¹
    --> m : Φ / θ + Phi.hc z * e' * x / θ' + ↑L * K 0 / 2 / θ'' * (t✝¹ + √(Phi.hc z * e * y) + 1e-24 * √x + 2 * |U + E|) ^ 2 + 1e-25 ≤ h - η + v - δ + U
    --> f3 : ‖W‖ ≤ ↑L * t✝¹
    --> t✝ : ‖W + ∑ k, ee N • act Ha D k * (pderiv k) g + (X - (V N + Fx (ee N) D)) * g + (↑L * (U + E)) • g‖ ≤ ↑L * (t✝¹ + √(Phi.hc z * e * y) + 1e-24 * √x + 2 * |U + E|)
    --> t : ℝ  ⊢ (long)
    have q := Wn0 (aa N) _ (pderiv · f) fun s h => (inv_pos.2 (K0 s h)).le
    --> q : 0 ≤ Wn (aa N) (fun s => (K s)⁻¹) fun x => (pderiv x) f  ⊢ (long)
    rw [show form _ f f = Wn (aa N) (fun s => (K s)⁻¹) (pderiv · f) by simp [form_en, Wn]] at a ⊢
    --> a : (K 0)⁻¹ * 2 * ‖f‖ ^ 2 ≤ Wn (aa N) (fun s => (K s)⁻¹) fun x => (pderiv x) f  ⊢ (long)
    have := two_mul_le_add_mul_sq (a := ‖f‖) (b := L * t) (by positivity : 0 < 2 * θ'' / K 0)
    --> this : 2 * ‖f‖ * (↑L * t) ≤ 2 * θ'' / K 0 * ‖f‖ ^ 2 + (2 * θ'' / K 0)⁻¹ * (↑L * t) ^ 2  ⊢ (long)
    rw [inv_div] at this
    --> this : 2 * ‖f‖ * (↑L * t) ≤ 2 * θ'' / K 0 * ‖f‖ ^ 2 + K 0 / (2 * θ'') * (↑L * t) ^ 2  ⊢ (long)
    linear_combination this + θ'' * a + mul_le_mul_of_nonneg_left t4 q
  --> ⊢ (κ * Wn (aa N) K fun k => (om (aa N) k - w k) • (pderiv k) g) + ↑L * (h - η + v - δ + U - 1e-25) + 1e-30 * ‖g‖ ^ 2 + (100 + 1200 / 1e-30) * (aa N * form (exw (om (aa N))) g g) + 2 / 1e-30 * (aa N ^ 2 * ‖X * (X * g)‖ ^ 2) < resid (om (aa N)) X (↑L * U) g g
  have q : Wn (aa N) (fun s => (1 + s) * φ s) (pderiv · g) + κ * Wn (aa N) K (fun k => (om (aa N) k - w k) • pderiv k g) ≤ form (Phi.en (om (aa N))) g g := by
    simp only [form_en, Wn, mul_sum, ← sum_add_distrib, real_inner_self_eq_norm_sq, norm_smul]; gcongr with i
    --> i : ZMod (nn L N);  a✝ : i ∈ univ
    --> ⊢ (1 + ss (aa N) i) * φ (ss (aa N) i) * ‖(pderiv i) g‖ ^ 2 + κ * (K (ss (aa N) i) * (‖om (aa N) i - w i‖ * ‖(pderiv i) g‖) ^ 2) ≤ om (aa N) i * ‖(pderiv i) g‖ ^ 2
    have := K0 _ (ss0 (aa N) i)
    --> this : 0 < K (ss (aa N) i)
    grw [norm_eq_abs, abs_sub_le _ (ω (ss (aa N) i)), abs_sub_comm _ (w i), h1, om]
    --> ⊢ … + κ * (K (ss (aa N) i) * ((|√(1 + ss (aa N) i) - ω (ss (aa N) i)| + 1e-30) * ‖(pderiv i) g‖) ^ 2) ≤ √(1 + ss (aa N) i) * ‖(pderiv i) g‖ ^ 2
    linear_combination ‖pderiv i g‖ ^ 2 * (p _ (ss0 (aa N) i)).2.2
  grw [resid, ← q, ex, c2, mul_comm r, z5, real_inner_self_eq_norm_sq]
  --> ⊢ … + (100 + 1200 / 1e-30) * 1e-70 + 2 / 1e-30 * 1e-70 < ((Wn (aa N) (fun s => (1 + s) * φ s) fun x => (pderiv x) g) + κ * Wn (aa N) K fun k => (om (aa N) k - w k) • (pderiv k) g) + ⟪g, X * g⟫ + ↑L * U * ‖g‖ ^ 2
  linear_combination (abs_le.1 en).1 + (abs_le.1 ev).1 + L * U * (abs_le.1 n).1 + 1e-30 * (le_of_abs_le n + u1) + 1e-25 * l1

end Phi
end
end

section -- P.Model



noncomputable section
namespace Phi
set_option maxHeartbeats 300000
set_option autoImplicit false
open Finset Filter Topology Real
open Matrix Numerics
/-! The three automata. -/
abbrev Kt4 := Fin 4 × Fin MA
def aR : Aut (Fin X0) := ⟨z0, fv X0 (Vc vk), mx X0 (iB + 0), fv X0 (Vc vb)⟩
def aM : Aut (Fin XM) := ⟨z0, fv XM (Vc vkm), mx XM (iC + 0), 0⟩
@[simps] def aJ : Aut Kt4 := ⟨(0, z0), fun p => kj p.1 p.2, .of fun p q => if q.1.1 = p.1 + 1 then BB p.1 q.2 p.2 else 0, 0⟩
def lay (j) (f : ℕ → ℝ) (p : Kt4) := if p.1 = j then f p.2 else 0
variable {n : ℕ} [NeZero n]
lemma kd_eq (c : Fin n) : kd c 0 = e1 z0 c := by simp [kd, Pi.single_apply, z0]
lemma weak_of {k a b} (h : weak n k a b = 0) : Weak z0 (fv n (Vc k)) (mx n a) (mx n b) := by
  simp only [weak, yes, sum_range] at h; obtain ⟨x, y, z, -⟩ := h
  --> x : Vc k 0 = 0;  y : ∀ c < n, (c = 0 ∨ 1 ≤ Vc k c) ∧ Mx a c 0 = 0 ∧ Mx b c 0 = 0
  --> z : 11 * ∑ i, ∑ i_1, Mx a ↑i ↑i_1 ^ 2 / slk (Vc k ↑i_1) + 10 * ∑ i, ∑ i_1, Mx b ↑i_1 ↑i ^ 2 / slk (Vc k ↑i_1) ≤ 1
  refine ⟨x, fun c e => (y c c.2).1.resolve_left (Fin.val_ne_of_ne e), ?_, ?_, z⟩ <;> ext c <;> simp [mx, mat, (y c c.2).2]
lemma leg_of {v m b e} (h : leg v m b e = 0) : aR.Leg (fv X0 (Vc v)) m b e := by
  simp only [leg, yes, sum_range] at h
  --> h : (∀ c < X0, Vc vk c * Vc v c = m * Vc v c ∧ ∑ i, Mx (iB + 0) c ↑i * Vc v ↑i = b * kd c 0) ∧ Vc v 0 = 0 ∧ ∑ i, Vc vb ↑i * Vc v ↑i = e ∧ True
  exact ⟨fun c => (h.1 c c.2).1, h.2.1, _root_.funext fun c => (h.1 c c.2).2.trans (congrArg _ (kd_eq c)), h.2.2.1⟩
def eM (t n : ℕ) : Mat Kt4 (Fin n) := .of fun p c => EE t p.1 p.2 c
lemma sub_of {t k d v} (h : Numerics.sub t n k d v = 0) (b) : Aut.Sub ⟨z0, fv n (Vc k), mx n d, b⟩ aJ (eM t n) ∧
    eM t n *ᵥ fv n (Vc v) = lay 3 fun a => ∑ c ∈ range n, EE t 3 a c * Vc v c := by
  choose a1 a2 a3 a4 a5 a6 using fun c : Fin n => (yes.1 h).1 c c.2
  --> a1 : ∀ (c : Fin n), Nc (1 + t) ↑c < 4;  a2 : ∀ (c : Fin n), Nc (3 + t) ↑c < MA
  --> a3 : ∀ (c : Fin n), EE t 0 0 ↑c = kd (↑c) 0
  --> a4 : ∀ (c : Fin n), Vc (ve + t) ↑c = 0 ∨ kj (Nc (1 + t) ↑c) (Nc (3 + t) ↑c) = Vc k ↑c
  --> a5 : ∀ (c : Fin n), Nc (1 + t) ↑c = 3 ∨ Vc v ↑c = 0
  --> a6 : ∀ (c : Fin n), ∀ j < 4, ∀ a < MA, (if Nc (1 + t) ↑c = j + 1 then BB j (Nc (3 + t) ↑c) a else 0) * Vc (ve + t) ↑c = ∑ e ∈ range n, if j = Nc (1 + t) e ∧ a = Nc (3 + t) e then Vc (ve + t) e * Mx d e ↑c else 0
  refine ⟨⟨_root_.funext fun c => (a3 c).trans (kd_eq c), fun p c => ?_, Matrix.ext fun p c => ?_⟩, _root_.funext fun p => ?_⟩
  --> p : Kt4;  c : Fin n
  --> ⊢ aJ.k p * eM t n p c = eM t n p c * { o := z0, k := fv n (Vc k), B := mx n d, b := b }.k c
  · specialize a4 c; clear * - a4; dsimp [eM, EE, fv]; /-> a4 : Vc (ve + t) ↑c = 0 ∨ kj (Nc (1 + t) ↑c) (Nc (3 + t) ↑c) = Vc k ↑c  ⊢ (aJ.k p * if ↑p.1 = Nc (1 + t) ↑c ∧ ↑p.2 = Nc (3 + t) ↑c then Vc (ve + t) ↑c else 0) = (if ↑p.1 = Nc (1 + t) ↑c ∧ ↑p.2 = Nc (3 + t) ↑c then Vc (ve + t) ↑c else 0) * Vc k ↑c -/ split_ifs with e <;> rcases a4 with a | a <;> simp [*, mul_comm]
  --> p : Kt4;  c : Fin n
  --> ⊢ (aJ.B * eM t n) p c = (eM t n * { o := z0, k := fv n (Vc k), B := mx n d, b := b }.B) p c
  · rw [mul_apply, Fintype.sum_eq_single (⟨_, a1 c⟩, ⟨_, a2 c⟩) (by simp +contextual [eM, EE, Fin.ext_iff])]
    --> ⊢ aJ.B p (⟨Nc (1 + t) ↑c, ⋯⟩, ⟨Nc (3 + t) ↑c, ⋯⟩) * eM t n (⟨Nc (1 + t) ↑c, ⋯⟩, ⟨Nc (3 + t) ↑c, ⋯⟩) c = …
    simpa [eM, EE, mul_apply, sum_range, mx, mat] using a6 c _ p.1.2 _ p.2.2
  --> p : Kt4  ⊢ (eM t n *ᵥ fv n (Vc v)) p = lay 3 (fun a => ∑ c ∈ range n, EE t 3 a c * Vc v c) p
  rw [lay]; split_ifs with e; /-> e : p.1 = 3  ⊢ (eM t n *ᵥ fv n (Vc v)) p = ∑ c ∈ range n, EE t 3 (↑p.2) c * Vc v c -/ simp [mulVec, dotProduct, eM, e, sum_range, fv]
  --> e : ¬p.1 = 3  ⊢ (eM t n *ᵥ fv n (Vc v)) p = 0
  rw [mulVec, dotProduct]; refine sum_eq_zero fun c _ => ?_; specialize a5 c; change EE t p.1 p.2 c * Vc v c = 0; clear * - a5 e; rw [EE]; /-> c : Fin n;  a5 : Nc (1 + t) ↑c = 3 ∨ Vc v ↑c = 0  ⊢ (if ↑p.1 = Nc (1 + t) ↑c ∧ ↑p.2 = Nc (3 + t) ↑c then Vc (ve + t) ↑c else 0) * Vc v ↑c = 0 -/ grind

variable (h : Facts)
include h
lemma aR_B : aR.B + vecMulVec (e1 aR.o) aR.b = mx X0 (iB + 1) := Matrix.ext fun c d => by have := (((f_aut h).2.2.1 c c.2).2 d d.2).1; /-> this : Mx (iB + 0) ↑c ↑d + kd (↑c) 0 * Vc vb ↑d = Mx (iB + 1) ↑c ↑d  ⊢ (aR.B + vecMulVec (e1 aR.o) aR.b) c d = mx X0 (iB + 1) c d -/ rwa [kd_eq] at this
lemma aR_ok : aR.Ok := ⟨aR_B h ▸ weak_of (f_aut h).1, fun c d => (((f_aut h).2.2.1 c c.2).2 d d.2).2⟩
lemma aJ_gr : aJ.Gr (·.1) := by
  obtain ⟨a, b, -, c, -⟩ := f_acc h
  --> a : kj 0 0 = 0;  b : ∀ j < 4, ∀ a < MA, j = 0 ∧ a = 0 ∨ 1 ≤ kj j a
  --> c : ∑ j ∈ range 3, ∑ a ∈ range MA, ∑ b ∈ range MA, (11 * (BB j b a ^ 2 / slk (kj (j + 1) b)) + 10 * (BB j a b ^ 2 / slk (kj j b))) ≤ 1
  refine ⟨⟨a, fun p e => (b _ p.1.2 _ p.2.2).resolve_left fun i => e (Prod.ext (Fin.ext i.1) (Fin.ext i.2)), by ext; simp, by ext; simp, c.trans_eq' ?_⟩,
    rfl, rfl, fun _ _ => (if_neg ·), fun p => p.1.2.ne⟩
  --> ⊢ ∑ j ∈ range 3, ∑ a ∈ range MA, ∑ b ∈ range MA, (11 * (BB j b a ^ 2 / slk (kj (j + 1) b)) + 10 * (BB j a b ^ 2 / slk (kj j b))) = 11 * ∑ c, ∑ d, aJ.B c d ^ 2 / slack (aJ.k d) + 10 * ∑ c, ∑ d, aJ.B d c ^ 2 / slack (aJ.k d)
  simp only [Fintype.sum_prod_type, aJ_B, aJ_k, sum_range, sum_add_distrib, ← mul_sum, sum_comm (s := (univ : Finset (Fin MA))) (t := (univ : Finset (Fin 4))), show slk = slack from rfl]
  --> ⊢ 11 * ∑ i, ∑ i_1, ∑ i_2, BB ↑i ↑i_2 ↑i_1 ^ 2 / slack (kj (↑i + 1) ↑i_2) + 10 * ∑ i, ∑ i_1, ∑ i_2, BB ↑i ↑i_1 ↑i_2 ^ 2 / slack (kj ↑i ↑i_2) = 11 * ∑ x, ∑ y, ∑ x_1, ∑ x_2, of (fun p q => if ↑q.1 = ↑p.1 + 1 then BB ↑p.1 ↑q.2 ↑p.2 else 0) (x, x_1) (y, x_2) ^ 2 / slack (kj ↑y ↑x_2) + 10 * ∑ x, ∑ y, ∑ x_1, ∑ x_2, of (fun p q => if ↑q.1 = ↑p.1 + 1 then BB ↑p.1 ↑q.2 ↑p.2 else 0) (y, x_2) (x, x_1) ^ 2 / slack (kj ↑y ↑x_2)
  simp [Fin.sum_univ_four, Fin.sum_univ_three]

lemma aJ_sum {j i : Fin 4} (e : i.1 = j + 1) (b : Fin MA) {f : Kt4 → ℝ} (g : ℕ → ℝ) (k : ∀ a, f (j, a) = g a) :
    ∑ p, f p * aJ.B p (i, b) = ∑ a ∈ range (bn0 j b), g a * BB j b a := by
  obtain ⟨x, y⟩ := (f_acc h).2.2.1 j (by omega) b b.2
  --> x : bn0 ↑j ↑b ≤ MA;  y : ∀ e < MA, e < bn0 ↑j ↑b ∨ BB (↑j) (↑b) e = 0
  rw [sum_subset (range_mono x) (by grind)]; /-> ⊢ ∑ p, f p * aJ.B p (i, b) = ∑ x ∈ range MA, g x * BB (↑j) (↑b) x -/ simp [Fintype.sum_prod_type, e, Fin.val_inj, k, sum_range]
lemma aJ_PB {j i : Fin 4} (e : i.1 = j + 1) (k : ∀ a b, Pg aJ 0 (j, a) (j, b) = PP j a b) (a b) : (Pg aJ 0 * aJ.B) (j, a) (i, b) = PB j a b :=
  (aJ_sum h e b _ (k a)).trans (by fin_cases j; rfl; rfl; rfl; /-> e : ↑i = ↑((fun i => i) ⟨3, ⋯⟩) + 1;  k : ∀ (a b : Fin MA), Pg aJ 0 ((fun i => i) ⟨3, ⋯⟩, a) ((fun i => i) ⟨3, ⋯⟩, b) = PP ↑((fun i => i) ⟨3, ⋯⟩) ↑a ↑b  ⊢ ∑ a_1 ∈ range (bn0 ↑((fun i => i) ⟨3, ⋯⟩) ↑b), PP (↑((fun i => i) ⟨3, ⋯⟩)) (↑a) a_1 * BB (↑((fun i => i) ⟨3, ⋯⟩)) (↑b) a_1 = PB ↑((fun i => i) ⟨3, ⋯⟩) ↑a ↑b -/ grind)
lemma aJ_PP (j a b) : Pg aJ 0 (j, a) (j, b) = PP j a b := by
  have g := aJ_gr h
  --> g : aJ.Gr fun x => ↑x.1
  induction j using Fin.induction generalizing a b with
  --> ⊢ Pg aJ 0 (0, a) (0, b) = PP ↑0 ↑a ↑b
  | zero => simp [Pg, sum_range_succ, Pl_supp g]; simp [Pl, vecMulVec, PP, PL, PP0, kd, Pi.single_apply, z0]; /-> ⊢ (if b = 0 then if a = 0 then 1 else 0 else 0) = if a = 0 ∨ b = 0 then if a = 0 ∧ b = 0 then 1 else 0 else 0 -/ grind
  | succ j k =>
    --> j : Fin 3;  k : ∀ (a b : Fin MA), Pg aJ 0 (j.castSucc, a) (j.castSucc, b) = PP ↑j.castSucc ↑a ↑b
    --> ⊢ Pg aJ 0 (j.succ, a) (j.succ, b) = PP ↑j.succ ↑a ↑b
    wlog l : b.1 ≤ a generalizing a b
    --> this : ∀ (a b : Fin MA), ↑b ≤ ↑a → Pg aJ 0 (j.succ, a) (j.succ, b) = PP ↑j.succ ↑a ↑b;  l : ¬↑b ≤ ↑a
    · rw [← Pg_symm, PP, max_comm, min_comm]; /-> ⊢ (Pg aJ 0)ᵀ (j.succ, a) (j.succ, b) = PL (↑j.succ) (max ↑b ↑a) (min ↑b ↑a) -/ exact this _ _ (by omega)
    --> l : ↑b ≤ ↑a
    have e := Pg_eq g (a := 0) (by simp) (j.succ, b) (j.succ, a)
    --> e : (sw aJ.B aJ.B) (Pg aJ 0) (j.succ, b) (j.succ, a) = (aJ.k (j.succ, b) + aJ.k (j.succ, a) - 0 * aJ.k (j.succ, b) * aJ.k (j.succ, a)) * Pg aJ 0 (j.succ, b) (j.succ, a)
    rw [sw_apply, mul_assoc, mul_apply] at e; simp only [transpose_apply, mul_comm (aJ.B ..), zero_mul, sub_zero] at e
    --> e : ∑ j_1, (Pg aJ 0 * aJ.B) j_1 (j.succ, a) * aJ.B j_1 (j.succ, b) = (aJ.k (j.succ, b) + aJ.k (j.succ, a)) * Pg aJ 0 (j.succ, b) (j.succ, a)
    rw [aJ_sum h (j := j.castSucc) rfl b (PB j · a) (aJ_PB h rfl k · a), mul_comm] at e
    --> e : ∑ a_1 ∈ range (bn0 ↑j.castSucc ↑b), PB (↑j) a_1 ↑a * BB (↑j.castSucc) (↑b) a_1 = Pg aJ 0 (j.succ, b) (j.succ, a) * …
    rw [← Pg_symm, transpose_apply, eq_div_of_mul_eq (by linarith [g.w.k (j.succ, b), g.w.k1 (j.succ, a) (by simp)]) e.symm, PP, max_eq_left l, min_eq_right l]
    --> ⊢ (∑ a_1 ∈ range (bn0 ↑j.castSucc ↑b), PB (↑j) a_1 ↑a * BB (↑j.castSucc) (↑b) a_1) / (aJ.k (j.succ, b) + aJ.k (j.succ, a)) = PL ↑j.succ ↑a ↑b
    simp only [mul_comm (PB ..)]; /-> ⊢ (∑ x ∈ range (bn0 ↑j.castSucc ↑b), BB (↑j.castSucc) (↑b) x * PB (↑j) x ↑a) / … = PL ↑j.succ ↑a ↑b -/ fin_cases j <;> exact (if_pos l).symm

lemma aJ_P (j a f) : (Pg aJ 0 *ᵥ lay j f) (j, a) = ∑ b ∈ range MA, PP j a b * f b := by simp [mulVec, dotProduct, lay, Fintype.sum_prod_type, aJ_PP h, sum_range]
lemma aJ_kv (j) : Kv aJ (lay j (oo j)) := by simpa [Kv, lay, Fintype.sum_prod_type, apply_ite abs, show (1e12 : ℝ) = 1000000000000 by norm_num, aJ_PP h, sum_range] using (f_acc h).2.2.2.2 j j.2
lemma aJ_err {L δ} [NeZero L] (l : (150 : ℝ) ≤ (L : ℕ)) (j i : Fin 4) (e : i.1 = j + 1) (k : Err L aJ j (lay j (oo j)) δ) :
    Err L aJ i (lay i (oo i)) (3 * (δ + dv j + 1e-47)) := by
  convert k.succ (aJ_gr h) l (aJ_kv h j) (o' := lay i (oo i)) (if_neg (by simp; omega)) using 4
  --> ⊢ dv ↑j = Dv aJ (lay j (oo ↑j)) (lay i (oo ↑i))
  simp [Dv, fm, lay, Fintype.sum_prod_type, Pg_eq (aJ_gr h) (a := 0), aJ_PP h, aJ_PB h e, -aJ_B, -sw_apply, dv, sum_range, e, dv3]
  simp only [mul_sum, ← sum_sub_distrib, ← sum_add_distrib]; congr! 2; /-> x✝¹ : Fin MA;  a✝¹ : x✝¹ ∈ univ;  x✝ : Fin MA;  a✝ : x✝ ∈ univ  ⊢ (long) -/ ring

lemma aJ_err3 {L} [NeZero L] (l : (150 : ℝ) ≤ (L : ℕ)) : Err L aJ 3 (lay 3 (oo 3)) (3 * (3 * (3 * (0 + dv 0 + 1e-47) + dv 1 + 1e-47) + dv 2 + 1e-47)) :=
  aJ_err h l 2 3 rfl (aJ_err h l 1 2 rfl (aJ_err h l 0 1 rfl (δ := 0) (by
    --> ⊢ Err L aJ (↑0) (lay 0 (oo ↑0)) 0
    convert Err.zero (L := L) (aJ_gr h) using 1; rfl; ext ⟨⟩; /-> fst✝ : Fin 4;  snd✝ : Fin MA  ⊢ lay 0 (oo ↑0) (fst✝, snd✝) = e1 aJ.o (fst✝, snd✝) -/ simp [lay, oo, kd_eq, Pi.single_apply, ite_and])))
lemma vn_of {L} [NeZero L] (l : (150 : ℝ) ≤ (L : ℕ)) : Vn L vny := by
  have := V_norm (m := 74) (y := par 28) (aJ_gr h) l (aJ_err3 h l) (aJ_kv h 3) (by grind [lay, outv]) (by rify; /-> ⊢ 2 * 74 < ↑L -/ linarith)
  --> this : outv aJ (lay 3 (oo 3)) ⬝ᵥ Pg aJ 0 *ᵥ outv aJ (lay 3 (oo 3)) < par 28 → Vn L (√(par 28) + 2 * (√(54 * (3 * (3 * (3 * (0 + dv 0 + 1e-47) + dv 1 + 1e-47) + dv 2 + 1e-47))) + 2e-23 + √(rexp (-↑74) * nsq (outv aJ (lay 3 (oo 3))))))
  rw [show outv aJ (lay 3 (oo 3)) = lay 3 vno by ext p; by_cases i : p.1 = 3 <;> simp [lay, outv, i, vno]] at this
  --> this : lay 3 vno ⬝ᵥ Pg aJ 0 *ᵥ lay 3 vno < par 28 → Vn L (√(par 28) + 2 * (… + √(rexp (-↑74) * nsq (lay 3 vno))))
  simpa [nsq_sum, lay, Fintype.sum_prod_type, vny, vnx, sum_range] using this (by simpa [dotProduct, lay.eq_1, Fintype.sum_prod_type, aJ_P h, sum_range] using f_vn h)

def KV := KK (fv MV (Vc vu0)) (fv MV (Vc vm0)) c0
lemma vb_of {L t k d v} [NeZero L] (l : (150 : ℝ) ≤ (L : ℕ)) (w : Long base1 L wr) (s : Numerics.sub t n k d v = 0)
    (e : dd t = fun a => 6 / √(2 * (1 + kj 3 a)) * oo 3 a - ∑ c ∈ range n, EE t 3 a c * Vc v c) (b) :
    Vb L (Vm L ⟨z0, fv n (Vc k), mx n d, b⟩ (fv n (Vc v))) KV (vb0 t) (vb1 t) := by
  obtain ⟨s1, s2⟩ := sub_of s b
  --> s1 : { o := z0, k := fv n (Vc k), B := mx n d, b := b }.Sub aJ (eM t n)
  --> s2 : eM t n *ᵥ fv n (Vc v) = lay 3 fun a => ∑ c ∈ range n, EE t 3 a c * Vc v c
  have x (m) : Xi aJ (lay 3 (dd t)) wr (sd t) m = XI t m := by simp [Xi, lay.eq_1, Fintype.sum_prod_type, ite_div, aJ_P h, XI, Pd, sum_range]
  have := vb_cert (d := lay 3 (dd t)) (σ := sd t) (x := x0) (v := fv n (Vc v)) (u := fv MV (Vc vu0)) (μ := fv MV (Vc vm0)) l (aJ_gr h)
    (aJ_err3 h l) (aJ_kv h 3) w (by simpa using (f_base h).2.2.1) s1
    (by rw [s2, e]; ext p; by_cases i : p.1 = 3 <;> simp [lay, outv, i]) (by grind [lay]) (by grind [lay]) (by unfold sd; /-> ⊢ 0 < √(∑ a ∈ range MA, dd t a ^ 2 + 1) -/ positivity)
    (by rw [sd, sq_sqrt (by positivity)]; /-> ⊢ nsq (lay 3 (dd t)) ≤ ∑ a ∈ range MA, dd t a ^ 2 + 1 -/ simp [nsq_sum, lay, Fintype.sum_prod_type, sum_range])
    (fun j => ((f_rat h).2.2.1 0 (by simp) j j.2).imp_right (·.resolve_left (by simp))) ((f_tail h).2.1 0 two_pos).1.le (by norm_num [x0, vnx])
  --> this : Vb L (Vm L { o := z0, k := fv n (Vc k), B := mx n d, b := b } (fv n (Vc v))) (KK (fv MV (Vc vu0)) (fv MV (Vc vm0)) (rc 0)) (1.125 * (∑ j, fv MV (Vc vu0) j * Xi aJ (lay 3 (dd t)) wr (sd t) (fv MV (Vc vm0) j) + rc 0 * (7 * sd t ^ 2)) + 9 * KK (fv MV (Vc vu0)) (fv MV (Vc vm0)) (rc 0) 0 * x0) (1.125 * Xi aJ (lay 3 (dd t)) wr (sd t) 1 + 9 * 1 * x0)
  simp only [x, KK_fv] at this; /-> this : Vb L … … (1.125 * (∑ x, fv MV (Vc vu0) x * XI t (fv MV (Vc vm0) x) + rc 0 * (7 * sd t ^ 2)) + 9 * (∑ j ∈ range MV, Vc vu0 j / (0 + Vc vm0 j ^ 2) + rc 0) * x0) (1.125 * XI t 1 + 9 * 1 * x0) -/ rwa [vb0, sum_range]

def grid : Grid L0 gA := ⟨NG, ge, gJ, gE, gR, gC, ga, gb, gu, gk, by simpa only [show (1e-9 : ℝ) = 0.000000001 from rfl] using (f_grid h).1,
  fun i e => by simpa only [Numerics.piece, yes, and_true, Piece, area, ar, fq2] using (f_grid h).2.1 i e, (f_grid h).2.2.1, (f_grid h).2.2.2, by simp [tailp, ga, gb, gu, gk, gi]⟩

def rf (t) (s : ℝ) := ∑ j ∈ range (rn t), ru t j / (s + rm t j ^ 2)
lemma rat_all {s} (p : 0 ≤ s) : (∀ t < 2, 2 / (rf t s + rc t) + CC ≤ 0.999 * √(1 + s)) ∧ √(1 + s) ≤ (1 + s) * (rf 4 s + rc 4) ∧
    ∀ k, 0 ≤ k → k ≤ rf 0 s + rc 0 → (1 + s) * (rf 3 s + rc 3) + kap * (k * (|√(1 + s) - ((1 + s) * rf 2 s + rc 2)| + 1e-30) ^ 2) ≤ √(1 + s) := by
  obtain ⟨k0, a, m, c⟩ := f_rat h
  --> k0 : 0 < kap;  a : Vc vr 0 ≤ 1;  m : ∀ t < 5, ∀ j < rn t, 1 ≤ rm t j ∧ (2 ≤ t ∨ 0 ≤ ru t j)
  --> c : ∀ i < NR, 0 < Vc vr i ∧ Vc vr (i + 1) ≤ 2 * Vc vr i ∧ (∀ t < 2, 0 < md i t + rc t - rd i t ∧ 2 / (md i t + rc t - rd i t) + CC ≤ 0.999 * √(Vc vr i)) ∧ Vc vr i * (md i 3 + rc 3 + rd i 3) + kap * ((md i 0 + rc 0 + rd i 0) * (Vc vr (i + 1) * (|md i 2| + rd i 2) + |rc 2| + 1e-30) ^ 2) ≤ 0 ∧ rd i 4 ≤ md i 4 + rc 4
  replace m (t) (e : t < 5 := by omega) (j i) := (m t e j i).1
  --> m : ∀ (t : ℕ), autoParam (t < 5) rat_all._auto_1_1 → ∀ j < rn t, 1 ≤ rm t j
  have q : √(1 + s) = (1 + s) * (1 / √(1 + s)) := by rw [mul_one_div, div_sqrt]
  obtain a | ⟨i, l, a, b⟩ := grid_cases (s := 1 + s) (Vc vr) (by linarith) NR
  --> a : Vc vr NR ≤ 1 + s
  · obtain ⟨u, t1, t2, t3, t4⟩ := f_tail h
    --> u : 0 < Vc vr NR;  t1 : ∀ t < 2, 0 < rc t ∧ 2 / rc t + CC ≤ 0.999 * √(Vc vr NR)
    --> t2 : rs 2 + |rc 2| + 1 ≤ √(Vc vr NR)
    --> t3 : rc 3 + rs 3 / Vc vr NR + 4 * kap * (rc 0 + rs 0 / Vc vr NR) ≤ 0
    --> t4 : 1 / √(Vc vr NR) + rs 4 / Vc vr NR ≤ rc 4
    have k (t e) : |rf t s| ≤ rs t / Vc vr NR := KK_tail (m t e) u a _
    refine ⟨fun t e => ?_, ?_, fun x x0 x1 => ?_⟩
    --> t : ℕ;  e : t < 2  ⊢ 2 / (rf t s + rc t) + CC ≤ 0.999 * √(1 + s)
    · obtain ⟨x, y⟩ := t1 t e
      --> x : 0 < rc t;  y : 2 / rc t + CC ≤ 0.999 * √(Vc vr NR)
      have : 0 ≤ rf t s := sum_nonneg fun j i => by positivity [((f_rat h).2.2.1 t (by omega) j (mem_range.1 i)).2.resolve_left e.not_ge]
      grw [← a, ← y, ← this, zero_add]
    --> ⊢ √(1 + s) ≤ (1 + s) * (rf 4 s + rc 4)
    · rw [q]; gcongr; grw [← a]; /-> ⊢ 1 / √(Vc vr NR) ≤ rf 4 s + rc 4 -/ linarith [neg_le_of_abs_le (k 4 (by simp))]
    --> x : ℝ;  x0 : 0 ≤ x;  x1 : x ≤ rf 0 s + rc 0
    --> ⊢ (1 + s) * (rf 3 s + rc 3) + kap * (x * (|√(1 + s) - ((1 + s) * rf 2 s + rc 2)| + 1e-30) ^ 2) ≤ √(1 + s)
    have y : |rf 2 s| ≤ rs 2 / (1 + s) := KK_tail (m 2) (by positivity) le_rfl _
    grw [a] at t2; grw [← k 3 (by simp), ← k 0 (by simp), ← le_abs_self (rf 3 s), ← le_abs_self, add_comm (rc 0), ← x1] at t3
    --> t2 : rs 2 + |rc 2| + 1 ≤ √(1 + s);  t3 : rc 3 + rf 3 s + 4 * kap * x ≤ 0
    grw [show _ + (1e-30 : ℝ) ≤ 2 * √(1 + s) by
      grw [abs_sub, abs_add_le, abs_mul, y, abs_of_nonneg (sqrt_nonneg _), abs_of_pos (by positivity), mul_div_cancel₀ _ (by positivity)]; linarith, mul_pow, sq_sqrt (by positivity)]
    --> ⊢ (1 + s) * (rf 3 s + rc 3) + kap * (x * (2 ^ 2 * (1 + s))) ≤ √(1 + s)
    linear_combination (1 + s) * t3 + sqrt_nonneg (1 + s)
  --> i : ℕ;  l : i < NR;  a : Vc vr i ≤ 1 + s;  b : 1 + s ≤ Vc vr (i + 1)
  obtain ⟨u, v, t1, t2, t3⟩ := c i l
  --> u : 0 < Vc vr i;  v : Vc vr (i + 1) ≤ 2 * Vc vr i
  --> t1 : ∀ t < 2, 0 < md i t + rc t - rd i t ∧ 2 / (md i t + rc t - rd i t) + CC ≤ 0.999 * √(Vc vr i)
  --> t2 : Vc vr i * (md i 3 + rc 3 + rd i 3) + kap * ((md i 0 + rc 0 + rd i 0) * (Vc vr (i + 1) * (|md i 2| + rd i 2) + |rc 2| + 1e-30) ^ 2) ≤ 0
  --> t3 : rd i 4 ≤ md i 4 + rc 4
  have k (t e) : |rf t s - chj t / √(1 + s) - md i t| ≤ rd i t := taylor (m t e) u a b v _ fun _ => rfl
  have k0 := abs_le.1 (k 0 (by simp)); have k2 := k 2 (by simp); have k3 := abs_le.1 (k 3 (by simp)); have k4 := abs_le.1 (k 4 (by simp))
  --> k0 : -rd i 0 ≤ rf 0 s - chj 0 / √(1 + s) - md i 0 ∧ rf 0 s - chj 0 / √(1 + s) - md i 0 ≤ rd i 0
  --> k2 : |rf 2 s - chj 2 / √(1 + s) - md i 2| ≤ rd i 2
  --> k3 : -rd i 3 ≤ rf 3 s - chj 3 / √(1 + s) - md i 3 ∧ rf 3 s - chj 3 / √(1 + s) - md i 3 ≤ rd i 3
  --> k4 : -rd i 4 ≤ rf 4 s - chj 4 / √(1 + s) - md i 4 ∧ rf 4 s - chj 4 / √(1 + s) - md i 4 ≤ rd i 4
  simp +decide only [chj, if_true, if_false, zero_div] at k0 k2 k3 k4
  --> k0 : -rd i 0 ≤ rf 0 s - 0 - md i 0 ∧ rf 0 s - 0 - md i 0 ≤ rd i 0
  --> k2 : |rf 2 s - 1 / √(1 + s) - md i 2| ≤ rd i 2
  --> k3 : -rd i 3 ≤ rf 3 s - 1 / √(1 + s) - md i 3 ∧ rf 3 s - 1 / √(1 + s) - md i 3 ≤ rd i 3
  --> k4 : -rd i 4 ≤ rf 4 s - 1 / √(1 + s) - md i 4 ∧ rf 4 s - 1 / √(1 + s) - md i 4 ≤ rd i 4
  refine ⟨fun t e => ?_, by rw [q]; gcongr; linarith, fun x x0 x1 => ?_⟩
  --> t : ℕ;  e : t < 2  ⊢ 2 / (rf t s + rc t) + CC ≤ 0.999 * √(1 + s)
  · obtain ⟨x, y⟩ := t1 t e; have := neg_le_of_abs_le (k t (by omega))
    --> x : 0 < md i t + rc t - rd i t;  y : 2 / (md i t + rc t - rd i t) + CC ≤ 0.999 * √(Vc vr i)
    --> this : -rd i t ≤ rf t s - chj t / √(1 + s) - md i t
    rw [chj, if_pos e, zero_div] at this; grw [← a, ← y]; gcongr 2; /-> this : -rd i t ≤ rf t s - 0 - md i t  ⊢ md i t + rc t - rd i t ≤ rf t s + rc t -/ linarith
  --> x : ℝ;  x0 : 0 ≤ x;  x1 : x ≤ rf 0 s + rc 0
  --> ⊢ (1 + s) * (rf 3 s + rc 3) + kap * (x * (|√(1 + s) - ((1 + s) * rf 2 s + rc 2)| + 1e-30) ^ 2) ≤ √(1 + s)
  replace x1 : x ≤ md i 0 + rc 0 + rd i 0 := by linarith
  have y : |√(1 + s) - ((1 + s) * rf 2 s + rc 2)| ≤ Vc vr (i + 1) * (|md i 2| + rd i 2) + |rc 2| := by
    have := (abs_nonneg _).trans k2
    --> this : 0 ≤ rd i 2
    grw [← (abs_of_pos (by positivity)).trans_le b, ← k2, ← abs_add_le, ← abs_mul, ← abs_add_le, abs_sub_comm]; /-> ⊢ |(1 + s) * rf 2 s + rc 2 - √(1 + s)| ≤ |(1 + s) * (md i 2 + (rf 2 s - 1 / √(1 + s) - md i 2)) + rc 2| -/ exact (congrArg _ (by linarith)).le
  grw [← x1, ← y] at t2
  --> t2 : Vc vr i * (md i 3 + rc 3 + rd i 3) + kap * (x * (|√(1 + s) - ((1 + s) * rf 2 s + rc 2)| + 1e-30) ^ 2) ≤ 0
  have := nonpos_of_mul_nonpos_right (le_of_add_le_of_nonneg_left t2 (by positivity)) u
  --> this : md i 3 + rc 3 + rd i 3 ≤ 0
  linear_combination t2 + mul_le_mul_of_nonpos_right a this + (1 + s) * k3.2 - q

end Phi
end
end

section -- P.Top



noncomputable section
namespace Phi
set_option maxHeartbeats 300000
set_option autoImplicit false
open Finset Filter Topology Real
open Matrix Matrix.Norms.L2Operator Kronecker Numerics
/-! The bounds. -/
lemma pos_of {n m} (h : psd n m) : Pos (mat n m) := fun v => by
  --> ⊢ 0 ≤ v ⬝ᵥ mat n m *ᵥ v
  simpa [sum_range, mat, mulVec, dotProduct, mul_sum, mul_assoc] using h fun i => if e : i < n then v ⟨i, e⟩ else 0
lemma trm_mat (f g) : trm (mat DD f) (mat DD g) = ∑ i ∈ range DD, ∑ j ∈ range DD, f i j * g j i := by simp only [sum_range]; /-> ⊢ (trm (mat DD f)) (mat DD g) = ∑ i, ∑ i_1, f ↑i ↑i_1 * g ↑i_1 ↑i -/ rfl
lemma trm_stk {n} (r M : Sq DD) (v d) : trm r (sw (emb Bt v) M (stk n d)) = ∑ c, v c * trm (M * r) (mx DD (d + c)) := by
  rw [sw_apply, show (emb Bt v)ᵀ * stk n d = ∑ c, v c • mx DD (d + c) by ext; /-> i✝ j✝ : Bt  ⊢ ((emb Bt v)ᵀ * stk n d) i✝ j✝ = (∑ c, v c • mx DD (d + ↑c)) i✝ j✝ -/ simp [emb, stk, mul_apply, Fintype.sum_prod_type, Matrix.sum_apply]]
  --> ⊢ (trm r) ((∑ c, v c • mx DD (d + ↑c)) * M) = ∑ c, v c * (trm (M * r)) (mx DD (d + ↑c))
  simp [trm_eq, sum_mul, mul_assoc, trace_mul_comm M]
abbrev FrZ (s z) := Fr (damp s (nu z)) (mx DD (iW + 0)) (mx DD (iV + 0)) (mx DD (ir + z)) (e1 z0) rho0 (ep z)
def KF := KK (fv MF (Vc vu1)) (fv MF (Vc vm1)) c1
variable (h : Facts)
include h

lemma frames (z) (e : z < 2) : Nonempty (FrZ (zs s0 (ww z)) z) ∧ Fr.St (mx DD (iG + z)) (damp (zs s0 (ww z)) (nu z)) (mx DD (iV + 0)) (mx DD (ir + z)) (ep z) (pb 7 z) := by
  obtain ⟨a, b, c, d, k⟩ := f_frame h z e
  --> a : psd DD fun i j => Mx (ir + z) i j;  b : ∀ i < DD, ∀ j < DD, Mx (ir + z) j i = Mx (ir + z) i j
  --> c : psd DD fun i j => 2 * (kd i 0 * kd j 0 - TQ i j) - 1.2 * ww z ^ 2 * TB i j - (gam0 + 13e-3 - 2 * nu z) * TP i j
  --> d : 20 * (↑DD * pb 6 z) ≤ ep z ∧ ep z ≤ 1e-9 ∧ trP z + 3 * xi z ≤ 1.09 ∧ 0.5 ≤ rho0 ∧ gam0 ≤ 2 ∧ rho0 + 2 * trP z + 6 * xi z ≤ gam0 + 0.999
  --> k : |trM (ir + z) (iG + z) - 1| ≤ pb 7 z ∧ ep z ≤ pb 7 z ∧ pb 7 z ≤ 1e-2
  have w (i : Bt) := (f_base h).2.2.2 i i.2
  --> w : ∀ (i : Bt), Mx (iW + 0) (↑i) 0 = kd (↑i) 0 ∧ Mx (iW + 0) 0 ↑i = kd (↑i) 0 ∧ (↑i = 0 ∨ Mx (iQ + 0) (↑i) 0 = 0 ∧ Mx (iQ + 0) 0 ↑i = 0) ∧ ∀ j < DD, Mx (iQ + 0) (↑i) j * sgn j = sgn ↑i * Mx (iQ + 0) (↑i) j ∧ -(Mx (iR + 0) (↑i) j * sgn j) = sgn ↑i * Mx (iR + 0) (↑i) j
  have p : (mx DD (iW + 0))ᵀ * mx DD (iW + 0) = _ := (e_TP h).symm
  --> p : (mx DD (iW + 0))ᵀ * mx DD (iW + 0) = mat DD TP
  refine ⟨frame (γ := gam0) (ξ := xi z) ((p_inv h 0 one_pos).trans (f_more h).1) (nsq_single _) ?_ ?_ (pos_of a) (Matrix.ext fun i j => b i i.2 j j.2) ?_ (p_r h z e) ?_
    (by rwa [p, mx, trm_mat, Fintype.card_fin]), p_G h z e, by rwa [mx, mx, trm_mat]⟩
  --> ⊢ mx DD (iW + 0) *ᵥ e1 z0 = e1 z0
  iterate 2 · ext i; rw [mulVec_single_one, ← kd_eq]; first | exact (w i).1 | exact (w i).2.1
  --> ⊢ Pos (2 • (vecMulVec (e1 z0) (e1 z0) - (damp (zs s0 (ww z)) (nu z)).Qᵀ * ((mx DD (iW + 0))ᵀ * mx DD (iW + 0))) - 1.2 • ((mx DD (iW + 0) * (damp (zs s0 (ww z)) (nu z)).R)ᵀ * (mx DD (iW + 0) * (damp (zs s0 (ww z)) (nu z)).R)) - (gam0 + 13e-3) • ((mx DD (iW + 0))ᵀ * mx DD (iW + 0)))
  · convert pos_of c
    --> ⊢ … - … = mat DD fun i j => 2 * (kd i 0 * kd j 0 - TQ i j) - 1.2 * ww z ^ 2 * TB i j - (gam0 + 13e-3 - 2 * nu z) * TP i j
    rw [show (mx DD (iW + 0) * _)ᵀ * (mx DD (iW + 0) * _) = ww z ^ 2 • mat DD TB by simp [e_TB h, e_TA h, ← p, damp, zs, s0, mul_assoc, sq, mul_smul], p]
    --> ⊢ 2 • (vecMulVec (e1 z0) (e1 z0) - (damp (zs s0 (ww z)) (nu z)).Qᵀ * mat DD TP) - 1.2 • ww z ^ 2 • mat DD TB - (gam0 + 13e-3) • mat DD TP = …
    simp only [damp, zs, s0, transpose_sub, sub_mul, ← e_TQ h]; ext; simp [vecMulVec, kd_eq, mat]; /-> i✝ j✝ : Fin DD  ⊢ 2 * (e1 z0 i✝ * e1 z0 j✝ - (TQ ↑i✝ ↑j✝ - nu z * TP ↑i✝ ↑j✝)) - 1.2 * (ww z ^ 2 * TB ↑i✝ ↑j✝) - (gam0 + 13e-3) * TP ↑i✝ ↑j✝ = 2 * (e1 z0 i✝ * e1 z0 j✝ - TQ ↑i✝ ↑j✝) - 1.2 * ww z ^ 2 * TB ↑i✝ ↑j✝ - ((gam0 + 13e-3) * TP ↑i✝ ↑j✝ - 2 * nu z * TP ↑i✝ ↑j✝) -/ ring
  --> ⊢ √(nsq ((mx DD (iW + 0) * mx DD (ir + z) - 1) *ᵥ e1 z0)) ≤ xi z
  simp [xi, nsq_sum, sum_range, mul_apply, mx, mat, kd, one_apply, z0]

lemma long {β} [Fintype β] [DecidableEq β] {b : Base β} {L} (e : rho0 ≤ b.ρ) (l : L0 ≤ L) : Long b L wr := by
  obtain ⟨-, -, -, -, a, c, d, -⟩ := f_misc h
  --> a : 0 ≤ rho0;  c : rho0 ≤ 0.97;  d : wr < 1e-30
  refine ⟨?_, ?_, by linarith⟩ <;> simp only [Base.wr, wr, neg_mul]
  --> ⊢ ↑100000 * ↑100000 * (6 * rexp (-(b.ρ * ↑L))) ≤ 60000000000 * rexp (-(rho0 * ↑L0))
  · grw [← e, ← l]; /-> ⊢ ↑100000 * ↑100000 * (6 * rexp (-(rho0 * ↑L0))) ≤ 60000000000 * rexp (-(rho0 * ↑L0)) -/ norm_num [← mul_assoc]
  --> ⊢ rexp (-↑L) ≤ 60000000000 * rexp (-(rho0 * ↑L0))
  grw [← l, c.trans (c := 1) (by norm_num)]; /-> ⊢ rexp (-↑L0) ≤ 60000000000 * rexp (-(1 * ↑L0)) -/ simp [exp_pos]

variable (f : FrZ s0 0)
lemma val_of (z) (e : z < XT) {E : Mat Jt Bt} (k : mF * E = .of fun p j => if p.2 = j ∧ p.1 = ci z then 1 else 0) :
    |f.b.ph (E * f.Z) (E * f.Z) net.mat - (trH z - ep0 * pb 8 z)| ≤ ep0 * pb 8 z := by
  obtain ⟨c, a⟩ : ∃ c : Fin XX, ci z = c := ⟨⟨ci z, by simp only [XX, XT, ci] at *; grind⟩, rfl⟩
  suffices sw E E net.mat = mat DD (Hc z) by
    --> this : (sw E E) net.mat = mat DD (Hc z)
    rw [← ph_sw, this, trH, add_sub_cancel_right, ← trm_mat]; /-> ⊢ |(f.b.ph f.Z f.Z) (mat DD (Hc z)) - (trm (mat DD (Mx (ir + 0)))) (mat DD (Hc z))| ≤ ep0 * pb 8 z -/ exact (f.near _).trans (mul_le_mul_of_nonneg_left ((f.bil _).trans (p_Hc h z e)) f.e0)
  have s (X : Mat (Ct XX) (Ct XX)) (i j) : sw (mF * E) (mF * E) X i j = X (c, i) (c, j) := by simp [k, a, Fin.val_inj, mul_apply, Fintype.sum_prod_type, ite_and]
  ext i j; rw [Net.mat, sw_sw]; refine (s ..).trans ?_; rw [Matrix.add_apply, mat, of_apply, Hc]; refine congrArg₂ _ ?_ ?_; swap; dsimp only [net]; rw [mul_diagonal, diagonal_mul, a]; /-> i j : Bt  ⊢ fv2 XX DD sG (c, i) * gP.mat XX DD (c, i) (c, j) * fv2 XX DD sG (c, j) = sG ↑c ↑i * gent (↑c) (↑i / 12) (↑i % 12) (↑j / 12) (↑j % 12) * sG ↑c ↑j -/ rfl
  --> i j : Bt  ⊢ net.H (c, i) (c, j) = Numerics.gram (iX + ci z) ↑i ↑j
  have w (i : Bt) := ((yes.1 (f_okX h)).1 c c.2 i i.2).1
  --> w : ∀ (i : Bt), wl 0 (iX + ↑c) ↑i + wn 0 (iX + ↑c) ↑i ≤ DD
  rw [a, Numerics.gram]; refine ((sum_win (b := DD) (by have := w i; have := w j; omega) fun k => Ms _ i (k % WD) * Ms _ j (k % WD)).trans ?_).symm
  --> ⊢ (∑ j_1 ∈ range DD, if max (wl 0 (iX + ↑c) ↑i) (wl 0 (iX + ↑c) ↑j) ≤ j_1 ∧ j_1 < max (wl 0 (iX + ↑c) ↑i) (wl 0 (iX + ↑c) ↑j) + (min (wl 0 (iX + ↑c) ↑i + wn 0 (iX + ↑c) ↑i) (wl 0 (iX + ↑c) ↑j + wn 0 (iX + ↑c) ↑j) - max (wl 0 (iX + ↑c) ↑i) (wl 0 (iX + ↑c) ↑j)) then Ms (iX + ↑c) (↑i) (j_1 % WD) * Ms (iX + ↑c) (↑j) (j_1 % WD) else 0) = net.H (c, i) (c, j)
  rw [sum_range]; refine sum_congr rfl fun k _ => ?_
  --> k : Fin DD;  x✝ : k ∈ univ
  --> ⊢ (if … ≤ ↑k ∧ ↑k < … then Ms (iX + ↑c) (↑i) (↑k % WD) * Ms (iX + ↑c) (↑j) (↑k % WD) else 0) = (fun j => stk XX iX (c, i) j) k * (fun j_1 => (stk XX iX)ᵀ j_1 (c, j)) k
  dsimp [stk, mx, mat, Mx]; rw [ite_zero_mul_ite_zero]; /-> ⊢ … = if (wl 0 (iX + ↑c) ↑i ≤ ↑k ∧ ↑k < wl 0 (iX + ↑c) ↑i + wn 0 (iX + ↑c) ↑i) ∧ wl 0 (iX + ↑c) ↑j ≤ ↑k ∧ ↑k < wl 0 (iX + ↑c) ↑j + wn 0 (iX + ↑c) ↑j then Ms (iX + ↑c) (↑i) (↑k % WD) * Ms (iX + ↑c) (↑j) (↑k % WD) else 0 -/ exact if_congr (by omega) rfl rfl

lemma flux : ∃ H, Fb L0 H KF Flux √(pb 15 0 * 4 * pb 15 0 * 1.1 + 2 * ws) ∧
    Hb f.b L0 H (Vm L0 aR (fv X0 (Vc vv))) (KK (fv MO fun j => Vc vu2 j * (2 * Vc vm2 j)) (fv MO (Vc vm2)) om0) eE := by
  obtain ⟨⟨a, -, b, c, d, e⟩, ⟨v1, v2, v3⟩, n, -, -, q⟩ := f_aut h, f_val h, f_base h
  --> a : weak X0 vk (iB + 0) (iB + 1) = 0
  --> b : ∀ c < X0, Vc vb c * Vc vv c = 0 ∧ ∀ d < X0, Mx (iB + 0) c d + kd c 0 * Vc vb d = Mx (iB + 1) c d ∧ Vc vb c * Mx (iB + 0) c d = 0
  --> c : ∀ z < 2, ∑ c ∈ range X0, Mx (iB + z) 0 c ^ 2 ≤ 1
  --> d : ∀ j < MO, 1 < Vc vm2 j ∧ leg (vp + j) (Vc vm2 j) 0 (Vc vu2 j) = 0 ∧ leg (vq + j) (Vc vm2 j) (Vc vu2 j) (-2 * Vc vu2 j) = 0
  --> e : ∑ j ∈ range MO, |Vc vu2 j| * (3 * rexp (-↑L0)) ≤ 1e-30;  v1 : 1 + 2 * ep0 * pb 8 0 ≤ trH 0
  --> v2 : ∀ z < XT, 0 ≤ trH z
  --> v3 : ∀ c < XX, ∀ i < DD, |sG c i| ≤ 10 ^ 20 ∧ ∀ j < DD, |Mx (iX + c) i j| ≤ 10 ^ 20
  --> n : XX * DD ≤ 100000
  --> q : ∀ i < DD, Mx (iW + 0) i 0 = kd i 0 ∧ Mx (iW + 0) 0 i = kd i 0 ∧ (i = 0 ∨ Mx (iQ + 0) i 0 = 0 ∧ Mx (iQ + 0) 0 i = 0) ∧ ∀ j < DD, Mx (iQ + 0) i j * sgn j = sgn i * Mx (iQ + 0) i j ∧ -(Mx (iR + 0) i j * sgn j) = sgn i * Mx (iR + 0) i j
  obtain ⟨H, t, k⟩ := hb_cert (L := L0) (μ := fv MO (Vc vm2)) (u := fv MO (Vc vu2)) (aR_ok h) f.b (v := fv X0 (Vc vv))
    (fun j => (d j j.2).imp le_of_lt (.imp leg_of leg_of)) (fun c => (b c c.2).1) (by rwa [sum_range] at e) om0 eE
  --> H : (N : ℕ) → P (ZMod (nn L0 N))
  --> t : Tot (aR.sys f.b.s) ((emb (Fin DD) (fv X0 (Vc vv) + ∑ j, fv X0 (Vc (vp + ↑j))) + om0 • (emb (Fin DD) (e1 aR.o) * f.b.s.R)) * (emb (Fin DD) (e1 aR.o))ᵀ) ((emb (Fin DD) (fv X0 (Vc vv) + ∑ j, fv X0 (Vc (vp + ↑j)) + ∑ j, fv X0 (Vc (vq + ↑j))) * f.b.s.R - eE • emb (Fin DD) (e1 aR.o)) * (emb (Fin DD) (e1 aR.o))ᵀ) H
  --> k : Hb f.b L0 H (Vm L0 aR (fv X0 (Vc vv))) (KK (fun j => fv MO (Vc vu2) j * (2 * fv MO (Vc vm2) j)) (fv MO (Vc vm2)) om0) eE
  rw [Aut.sys, aR_B h] at t
  --> t : Tot (chan f.b.s aR.k aR.B (mx X0 (iB + 1))) … … H
  obtain ⟨w1, w2, w3, w4, w5⟩ := f_wk h
  --> w1 : Vc (vs + 1) 0 = 1;  w2 : kw 0 = 0
  --> w3 : ∀ c < X0, Vc (vs + 1) c * Vc (vs + 2) c = 1 ∧ (c = 0 ∨ 1 ≤ kw c)
  --> w4 : 11 * ∑ c ∈ range X0, ∑ d ∈ range X0, Mx (iB + 0) c d ^ 2 / slk (kw d) + 10 * ∑ c ∈ range X0, ∑ d ∈ range X0, Mx (iB + 1) d c ^ 2 / slk (kw d) ≤ 1
  --> w5 : pb 15 0 ≤ 1
  have n1 : Fintype.card (Ct XX) ≤ 100000 := by simpa
  have n2 : Fintype.card Jt ≤ 100000 := by simpa [XX, add_mul] using n
  have := f.fb (δ := dl) (u := fv MF (Vc vu1)) (μ := fv MF (Vc vm1)) (G := net.mat) (z := fun j => trH (j + 1)) (y := trH (MF + 1)) (P := mP) (K := mK) (S := mS) (τ := tau) (c := c1)
    (x := dl + 2 * ep0) (long h f.rho.ge le_rfl) (by simp at n2 ⊢; omega) (weak_of a) t rfl ?_ rfl rfl (Δ := fv X0 (Vc (vs + 1)))
    ⟨w1, fun c => left_ne_zero_of_mul_eq_one (w3 c c.2).1, w5.trans (by simp only [f_misc h]), w2, fun c e => (w3 c c.2).2.resolve_left (Fin.val_ne_of_ne e),
      (weak_of a).b0, (weak_of a).b1, by simp only [sum_range] at w4; /-> w4 : 11 * ∑ i, ∑ i_1, Mx (iB + 0) ↑i ↑i_1 ^ 2 / slk (kw ↑i_1) + 10 * ∑ i, ∑ i_1, Mx (iB + 1) ↑i_1 ↑i ^ 2 / slk (kw ↑i_1) ≤ 1  ⊢ 11 * ∑ c, ∑ d, mx X0 (iB + 0) c d ^ 2 / slack (fv X0 (Vc vk) d - 2e-3 * (fv X0 (Vc (vs + 1)) d ^ 2 - 1)) + 10 * ∑ c, ∑ d, mx X0 (iB + 1) d c ^ 2 / slack (fv X0 (Vc vk) d - 2e-3 * (fv X0 (Vc (vs + 1)) d ^ 2 - 1)) ≤ 1 -/ exact w4⟩
    (by rw [inv_eq_of_mul_eq_one_right (a := fv X0 (Vc (vs + 1))) (b := fv X0 (Vc (vs + 2))) (_root_.funext fun c => (w3 c c.2).1)]; exact (p_K h 0 one_pos).trans (by simp [tau])) ((p_S h 0 one_pos).trans (by simp [tau]))
    ((p_Y h 0 one_pos).trans (by grw [tau, ← le_max_right]; linarith)) (p_R h 0 one_pos) (p_K0 h 0 one_pos) ((p_V h 0 one_pos).trans ((f_more h).2.trans (by norm_num)))
    (fun j => ((f_rat h).2.2.1 1 (by simp) j j.2).imp_right (·.resolve_left (by simp))) ⟨p_chain h, ?_⟩ ⟨?_, fun j => ⟨?_, v2 _ (by sizes)⟩, ?_, v2 _ (by sizes)⟩
    (by simpa [nsq_sum, sum_range, mx, mat] using c 0) (by simpa [nsq_sum, sum_range, mx, mat] using c 1) (by simp only [ep, if_true, f_misc h, le_rfl, true_and, and_true]; /-> ⊢ 600 * tau * pb 2 0 ≤ 1e40 -/ exact le_trans (f_misc h).2.2.2.2.2.2.2.2.2.2.2.2.2.2.1 (by norm_num))
  --> this : Fb L0 H (KK (fv MF (Vc vu1)) (fv MF (Vc vm1)) c1) (∑ j, fv MF (Vc vu1) j * (rexp ((dl + 2 * ep0) * 2000) * trH (↑j + 1) + 1e-64 + 520 * (wr * (600 * tau * pb 2 0) ^ 2) / √(fv MF (Vc vm1) j) / fv MF (Vc vm1) j) + c1 * (rexp ((dl + 2 * ep0) * 2000) * ((dl + 2 * nu 0 + 2) * trH (MF + 1)) + 1e-150 + 2 * (wr * (600 * tau * pb 2 0) ^ 2))) √(pb 15 0 * 4 * pb 15 0 * 1.1 + 2 * (wr * (600 * tau * pb 2 0) ^ 2))
  · exact ⟨H, by rwa [Flux, sum_range], k⟩
  --> ⊢ mx DD (iQ + 0) * mP = mP * mx DD (iQ + 0)
  · ext i j; have := (q i i.2).2.2.1; have := (q j j.2).2.2.1
    --> i j : Fin DD;  this✝ : ↑i = 0 ∨ Mx (iQ + 0) (↑i) 0 = 0 ∧ Mx (iQ + 0) 0 ↑i = 0
    --> this : ↑j = 0 ∨ Mx (iQ + 0) (↑j) 0 = 0 ∧ Mx (iQ + 0) 0 ↑j = 0
    --> ⊢ (mx DD (iQ + 0) * mP) i j = (mP * mx DD (iQ + 0)) i j
    by_cases x : i = 0 <;> by_cases y : j = 0 <;> simp [mP, mul_sub, sub_mul, mul_vecMulVec, vecMulVec_mul, vecMulVec_apply, z0, x, y, mx, mat]
    --> x : i = 0;  y : ¬j = 0  ⊢ Mx iQ 0 ↑j = 0
    exacts [((q j j.2).2.2.1.resolve_left (by simpa)).2.trans rfl, ((q i i.2).2.2.1.resolve_left (by simpa)).1.symm]
  --> ⊢ ‖net.mat‖ ≤ 1e130
  · have x : ‖mF‖ ≤ 100000 * 1 := norm_crude n1 n2 zero_le_one (by
      --> ⊢ ∀ (i : Ct XX) (j : Jt), |mF i j| ≤ 1
      rintro i (((j | j) | j) | j) <;> simp [mF, sel, emb, one_apply, Pi.single_apply] <;> split_ifs <;> simp)
    have y : ‖stk XX iX‖ ≤ 100000 * 10 ^ 20 := norm_crude n1 (by simp at n2 ⊢; omega) (by simp) fun p j => (v3 _ p.1.2 _ p.2.2).2 j j.2
    have z : ‖diagonal (fv2 XX DD sG)‖ ≤ 10 ^ 20 := (l2_opNorm_diagonal _).trans_le ((pi_norm_le_iff_of_nonneg (by simp)).2 fun p => (v3 _ p.1.2 _ p.2.2).1)
    have g : ‖gP.mat XX DD‖ ≤ _ := (g_raw h).ok.norm n
    --> g : ‖gP.mat XX DD‖ ≤ 100000 * 1e52
    dsimp only [Net.mat, net]; grw [norm_sw, norm_add_le, l2_opNorm_mul, l2_opNorm_mul, l2_opNorm_mul, norm_tr, x, x, y, y, z, z, g]; /-> ⊢ 100000 * 1 * (100000 * 10 ^ 20 * (100000 * 10 ^ 20) + 10 ^ 20 * (100000 * 1e52) * 10 ^ 20) * (100000 * 1) ≤ 1e130 -/ norm_num
  --> ⊢ 1 ≤ (fun E => (f.b.ph (E * f.Z) (E * f.Z)) net.mat) (((fromRows (emb (Fin DD) (e1 z0)) 0).fromRows 0).fromRows 0)
  on_goal 1 => have := abs_le.1 (val_of h f 0 (by sizes) (E := fromRows (fromRows (fromRows (emb Bt (e1 z0)) 0) 0) 0) ?_); /-> this : -(ep0 * pb 8 0) ≤ (f.b.ph (((fromRows (emb Bt (e1 z0)) 0).fromRows 0).fromRows 0 * f.Z) (((fromRows (emb Bt (e1 z0)) 0).fromRows 0).fromRows 0 * f.Z)) net.mat - (trH 0 - ep0 * pb 8 0) ∧ (f.b.ph (((fromRows (emb Bt (e1 z0)) 0).fromRows 0).fromRows 0 * f.Z) (((fromRows (emb Bt (e1 z0)) 0).fromRows 0).fromRows 0 * f.Z)) net.mat - (trH 0 - ep0 * pb 8 0) ≤ ep0 * pb 8 0 -/ linarith [this.1]
  on_goal 2 => have := abs_le.1 (val_of h f (j + 1) (by sizes) (E := fromRows (fromRows 0 (emb Bt (e1 j))) 0) ?_); linarith [this.2]
  on_goal 3 => have := abs_le.1 (val_of h f (MF + 1) (by sizes) (E := fromRows 0 1) ?_); /-> this : -(ep0 * pb 8 (MF + 1)) ≤ (f.b.ph (fromRows 0 1 * f.Z) (fromRows 0 1 * f.Z)) net.mat - (trH (MF + 1) - ep0 * pb 8 (MF + 1)) ∧ (f.b.ph (fromRows 0 1 * f.Z) (fromRows 0 1 * f.Z)) net.mat - (trH (MF + 1) - ep0 * pb 8 (MF + 1)) ≤ ep0 * pb 8 (MF + 1)  ⊢ (fun E => (f.b.ph (E * f.Z) (E * f.Z)) net.mat) (fromRows 0 1) ≤ trH (MF + 1) -/ linarith [this.2]
  --> ⊢ mF * ((fromRows (emb Bt (e1 z0)) 0).fromRows 0).fromRows 0 = of fun p j => if p.2 = j ∧ ↑p.1 = ci 0 then 1 else 0
  all_goals simp only [mF, fromCols_mul_fromRows, kron_emb]; ext; simp [emb, sel, ci, cA, Pi.single_apply, Fin.ext_iff, ite_and, add_assoc, add_comm 1, -Fin.val_eq_zero_iff]
  --> i✝ : Ct XX;  j✝ : Bt
  --> ⊢ (if ↑i✝.2 = ↑j✝ then if ↑i✝.1 = 0 then 1 else 0 else 0) = if ↑i✝.2 = ↑j✝ then if ↑i✝.1 = 0 then 1 else 0 else 0
  congr!

lemma rf_eq (t s) : KK (fv (rn t) (ru t)) (fv (rn t) (rm t)) (rc t) s = rf t s + rc t := KK_fv _
instance (t) : NeZero (LL t) := by unfold LL; /-> ⊢ NeZero (if t = 0 then L0 else L1) -/ split <;> infer_instance

lemma rings (t) : Zb f.b (LL t) (wz ^ 2) (xx t) (yy t) ∧ EV f.b (LL t) trV (dV t) ∧ En f.b (LL t) (fun s => rf (3 + t) s + rc (3 + t)) (eH t) (dH t) := by
  obtain ⟨⟨l1, l2, l3, -, -, r, w, z1, z2, -, m1, m2, -⟩, n1, n2, -⟩ := f_misc h, f_base h
  --> l1 : 150 ≤ L0;  l2 : L0 < L1;  l3 : L1 ≤ 10000;  r : rho0 ≤ 0.97;  w : wr < 1e-30;  z1 : 0 < wz
  --> z2 : 1.5 ≤ wz ^ 2;  m1 : |trM (ir + 0) (iM + 0) - 1| ≤ pb 9 0;  m2 : ep0 ≤ pb 9 0 ∧ pb 9 0 ≤ 1e-2
  --> n1 : XX * DD ≤ 100000;  n2 : XM * DD ≤ 100000
  obtain ⟨l0, l1, l3⟩ : L0 ≤ LL t ∧ (150 : ℝ) ≤ LL t ∧ (LL t : ℝ) ≤ 1e4 := by norm_num; unfold LL; /-> ⊢ (L0 ≤ if t = 0 then L0 else L1) ∧ (150 ≤ if t = 0 then L0 else L1) ∧ (if t = 0 then L0 else L1) ≤ 10000 -/ split <;> omega
  have l := long h f.rho.ge l0
  --> l : Long f.b (LL t) wr
  have n : Fintype.card Bt ≤ 100000 := by simpa using (Nat.le_mul_of_pos_left _ (NeZero.pos _)).trans n1
  have d : Dd (damp s0 (nu 0)) = Dd s0 := by simp [Dd, damp, sub_mul, mul_sub]; /-> ⊢ s0.R + (s0.Q * s0.R - nu 0 • s0.R) - (s0.R * s0.Q - nu 0 • s0.R) = s0.R + s0.Q * s0.R - s0.R * s0.Q -/ abel
  have v (n d) : 0 < nv n d ∧ nsq (fv n (Vc d)) ≤ nv n d ^ 2 ∧ ∑ j, |fv n (Vc d) j| ≤ nv n d := by
    simp only [nv, sum_range, nsq_sum, fv]
    --> ⊢ 0 < √(∑ i, Vc d ↑i ^ 2 + 1) + ∑ i, |Vc d ↑i| ∧ ∑ i, Vc d ↑i ^ 2 ≤ (√(∑ i, Vc d ↑i ^ 2 + 1) + ∑ i, |Vc d ↑i|) ^ 2 ∧ ∑ i, |Vc d ↑i| ≤ √(∑ i, Vc d ↑i ^ 2 + 1) + ∑ i, |Vc d ↑i|
    exact ⟨by positivity, (sqrt_le_iff.1 (le_add_of_le_of_nonneg (sqrt_le_sqrt (by simp)) (by positivity))).2, by simp⟩
  obtain ⟨⟨g⟩, s⟩ := frames h 1 one_lt_two
  --> s : Fr.St (mx DD (iG + 1)) (damp (zs s0 (ww 1)) (nu 1)) (mx DD (iV + 0)) (mx DD (ir + 1)) (ep 1) (pb 7 1)
  --> g : FrZ (zs s0 (ww 1)) 1
  have z : Zb f.b (LL t) (wz ^ 2) (xx t) (yy t) := by
    have e : damp (zs s0 (ww 1)) (nu 1) = damp (zs (damp s0 (nu 0)) wz) (nu 1 - nu 0) := by simp [damp, zs, ww, sub_smul]
    rw [FrZ] at g; rw [e] at g s
    --> s : Fr.St (mx DD (iG + 1)) (damp (zs (damp s0 (nu 0)) wz) (nu 1 - nu 0)) (mx DD (iV + 0)) (mx DD (ir + 1)) (ep 1) (pb 7 1)
    --> g : Fr (damp (zs (damp s0 (nu 0)) wz) (nu 1 - nu 0)) (mx DD (iW + 0)) (mx DD (iV + 0)) (mx DD (ir + 1)) (e1 z0) rho0 (ep 1)
    refine f.zb g l n s (d ▸ p_D h 0 one_pos) ⟨z1, lt_add_of_pos_right _ (by norm_num), lt_add_of_le_of_pos (le_of_eq ?_) (by norm_num)⟩
    --> ⊢ xx t * max 0 ((trm (mx DD (ir + 1))) ((sw (Dd (damp s0 (nu 0))) (Dd (damp s0 (nu 0)))) (mx DD (iG + 1))) + (5 * ep 1 + 72.6 * pb 7 1 + wr) * pb 3 0 ^ 2) = xx t * max 0 (trZ + (5 * ep1 + 72.6 * pb 7 1 + wr) * pb 3 0 ^ 2)
    rw [trZ, ← trm_mat, e_TE h, e_TF h, d]; congr 3; /-> ⊢ (trm (mx DD (ir + 1))) ((sw (Dd s0) (Dd s0)) (mx DD (iG + 1))) = (trm (Dd s0 * mat DD (Mx (ir + 1)))) ((Dd s0)ᵀ * mat DD (Mx (iG + 1))) -/ simp [trm_eq, mul_assoc, trace_mul_comm (Dd s0), mx]
  have e := f.em (T := aM) l n (by simpa) (weak_of (f_aut h).2.1) rfl (f.nb (τ := nuc1 4 2) (p_R h 0 one_pos) (p_R2 h 0 one_pos) ⟨(f_pos h).1, by simp [nuc1, ep]⟩)
    (v XM vvm).1 (v ..).2.1 (p_M h 0 one_pos) (by rw [trm_stk]; simpa [Pi.single_apply, aM, mx, trm_mat, trM] using m1) m2
  --> e : Em f.b (LL t) (Vm (LL t) aM (fv XM (Vc vvm))) (2 * (trm (mx DD (ir + 0))) ((sw (emb (Fin DD) (fv XM (Vc vvm))) (damp s0 (nu 0)).R) (stk XM iM))) ((132 * pb 9 0 * nuc1 4 2 + (3 * wr + 10 * ep 0) * pb 2 0) * nv XM vvm)
  have k := f.en (t := rc (3 + t)) (y' := dH t) l n z z2 (by simpa [zs, ww] using (frames h 0 two_pos).2) (μ := fv MH (Vc vm3)) (fun j => ((f_rat h).2.2.1 3 (by simp) j j.2).1)
    (d ▸ f.nb (τ := nuc1 5 3) (p_D h 0 one_pos) (p_D2 h 0 one_pos) ⟨(f_pos h).2, by simp [nuc1, ep]⟩) (d ▸ p_H h 0 one_pos) (p_HX h 0 one_pos)
    ⟨(v MH (vu3 + t)).1, (v ..).2.1, (v ..).2.2, le_rfl⟩
  --> k : En f.b (LL t) (KK (fv MH (Vc (vu3 + t)) * fv MH (Vc vm3)) (fv MH (Vc vm3)) (rc (3 + t))) ((trm (mx DD (ir + 0))) ((sw (emb (Fin DD) (fv MH (Vc (vu3 + t)))) (Dd (damp s0 (nu 0)))) (stk MH iH))) (dH t)
  rw [trm_stk] at e k; erw [← e_TR h] at e; erw [d, ← e_TD h] at k
  --> e : Em f.b (LL t) (Vm (LL t) aM (fv XM (Vc vvm))) (2 * ∑ c, fv XM (Vc vvm) c * (trm (mat DD TR)) (mx DD (iM + ↑c))) …
  --> k : En f.b (LL t) … (∑ c, fv MH (Vc (vu3 + t)) c * (trm (mat DD TD)) (mx DD (iH + ↑c))) (dH t)
  refine ⟨z, ?_, ?_⟩
  --> ⊢ EV f.b (LL t) trV (dV t)
  · convert e.ev l1 l3 z2 z (vb_of h l1 (long h r l0) (f_sub h).2 rfl 0) (psi_norm l n w) using 1
    --> ⊢ trV = 2 * ∑ c, fv XM (Vc vvm) c * (trm (mat DD TR)) (mx DD (iM + ↑c))
    rw [trV, sum_range]; congr! 2; simp +contextual [mx, trm_mat, fv]; /-> ⊢ dV t = (132 * pb 9 0 * nuc1 4 2 + (3 * wr + 10 * ep 0) * pb 2 0) * nv XM vvm + 2.02 * √(hc (wz ^ 2) * vb1 1 * yy t) + 1e-24 * √(xx t) -/ rfl
  --> ⊢ En f.b (LL t) (fun s => rf (3 + t) s + rc (3 + t)) (eH t) (dH t)
  convert k using 1
  --> ⊢ … = KK (fv MH (Vc (vu3 + t)) * fv MH (Vc vm3)) (fv MH (Vc vm3)) (rc (3 + t))
  · ext; rw [← rf_eq h]; unfold ru rm; simp (disch := omega) only [if_neg, Nat.add_sub_cancel_left]; rw [show rn (3 + t) = MH by grind [rn]]; /-> x✝ : ℝ  ⊢ KK (fv MH fun j => Vc (vu3 + t) j * Vc vm3 j) (fv MH fun j => Vc vm3 j) (rc (3 + t)) x✝ = KK … (fv MH (Vc vm3)) (rc (3 + t)) x✝ -/ rfl
  --> ⊢ eH t = ∑ c, fv MH (Vc (vu3 + t)) c * (trm (mat DD TD)) (mx DD (iH + ↑c))
  rw [eH, sum_range]; simp only [mx, trm_mat]; /-> ⊢ ∑ i, Vc (vu3 + t) ↑i * trD ↑i = ∑ x, fv MH (Vc (vu3 + t)) x * ∑ i ∈ range DD, ∑ j ∈ range DD, TD i j * Mx (iH + ↑x) j i -/ rfl

omit f in
theorem bounds : Lower LO ∧ Upper HI := by
  obtain ⟨f⟩ : Nonempty (FrZ s0 0) := by simpa [zs, ww] using (frames h 0 two_pos).1
  obtain ⟨⟨l1, l2, l3, l4, -, r, -, -, z2, hi, -⟩, ⟨z, v0, e0⟩, ⟨-, v1, e1⟩, ⟨b1, b2, b3⟩, H, fb, hb⟩ := f_misc h, rings h f 0, rings h f 1, f_lo h, flux h f
  --> l1 : 150 ≤ L0;  l2 : L0 < L1;  l3 : L1 ≤ 10000;  l4 : L0 % 2 = 0;  r : rho0 ≤ 0.97;  z2 : 1.5 ≤ wz ^ 2
  --> hi : HI ≤ 1;  z : Zb f.b (LL 0) (wz ^ 2) (xx 0) (yy 0);  v0 : EV f.b (LL 0) trV (dV 0)
  --> e0 : En f.b (LL 0) (fun s => rf (3 + 0) s + rc (3 + 0)) (eH 0) (dH 0);  v1 : EV f.b (LL 1) trV (dV 1)
  --> e1 : En f.b (LL 1) (fun s => rf (3 + 1) s + rc (3 + 1)) (eH 1) (dH 1);  b1 : 0 ≤ UL
  --> b2 : ↑L1 * UL ≤ 10;  b3 : eH 1 + dH 1 + trV + dV 1 + UL + 1e-25 ≤ 0;  H : (N : ℕ) → P (ZMod (nn L0 N))
  --> fb : Fb L0 H KF Flux √(pb 15 0 * 4 * pb 15 0 * 1.1 + 2 * ws)
  --> hb : Hb f.b L0 H (Vm L0 aR (fv X0 (Vc vv))) (KK (fv MO fun j => Vc vu2 j * (2 * Vc vm2 j)) (fv MO (Vc vm2)) om0) eE
  have l : (150 : ℝ) ≤ L0 := mod_cast l1
  have k (t) (e : t < 2) (s p) := KK_le (u := fv (rn t) (ru t)) (μ := fv _ (rm t)) (c := rc t) (s := s) (fun j => ((f_rat h).2.2.1 t (by omega) j j.2).imp_right (·.resolve_left e.not_ge)) p
  --> k : ∀ t < 2, ∀ (s : ℝ), 0 ≤ s → rc t ≤ KK (fv (rn t) (ru t)) (fv (rn t) (rm t)) (rc t) s ∧ KK (fv (rn t) (ru t)) (fv (rn t) (rm t)) (rc t) s ≤ KK (fv (rn t) (ru t)) (fv (rn t) (rm t)) (rc t) 0
  have c : 0 < min (rc 0) (rc 1) := lt_min ((f_tail h).2.1 0 two_pos).1 ((f_tail h).2.1 1 one_lt_two).1
  have m {N K} {U : ZMod (nn L0 N) → _} (e : ∀ s, min (KV s) (KF s) ≤ K s) : Sp (aa N) (fun s => min (KV s) (KF s)) U ≤ Sp (aa N) K U :=
    mul_le_mul_of_nonneg_left (Wn_mono _ _ _ _ fun s _ => e s) (aa_pos N).le
  have up := ring_up (L := L0) (U := UU) (κ := kap) (θ := th0) (θ' := th1) (θ'' := th2) (k := min (rc 0) (rc 1)) (S := f.A * diagonal (fv DD sgn) * f.Z) l (by norm_num; omega) z2 z
    ((vb_of h l (long h r le_rfl) (f_sub h).1 rfl aR.b).mono fun N ⟨U, a, b, c, d⟩ => ⟨U, a, b, (m (by simp)).trans c, d⟩) (Phi.grid h) (vn_of h l) (f_coer h) ?_ ?_ v0 e0
    (fb.mono fun N ⟨U, V, a, b, c⟩ => ⟨U, V, a, (m (by simp)).trans b, c⟩) hb (fun s p => ?_) ?_
  --> up : ∀ᶠ (N : ℕ) in atTop, ∀ (c : ℝ), |c - cR (aa N) (nn L0 N)| ≤ 1e-28 → RingUp (aa N) (nn L0 N) UU c
  · refine value_mem hi ((up.and (ring_lo (L := L1) v1 e1 (fun _ p => (rat_all h p).2.1) b1 b2 b3)).mono fun N e =>
      pressure_mem (aa_pos N) (aa_le N) (l.trans (aa_nn L0 N).ge) (by simpa [nn]) ((Nat.dvd_of_mod_eq_zero l4).mul_right _) e.1 e.2 (by simp [UU]) (le_of_eq ?_))
    --> N : ℕ
    --> e : (∀ (c : ℝ), |c - cR (aa N) (nn L0 N)| ≤ 1e-28 → RingUp (aa N) (nn L0 N) UU c) ∧ ∀ (c : ℝ), |c - cR (aa N) (nn L1 N)| ≤ 1e-28 → RingLo (aa N) (nn L1 N) UL c
    --> ⊢ (LO + 1e-28) * (↑(nn L1 N) - ↑(nn L0 N)) = ↑(nn L1 N) * UL - ↑(nn L0 N) * HI
    simp [UL, nn]; /-> ⊢ (LO + 1e-28) * (↑L1 * (↑N + 1) - ↑L0 * (↑N + 1)) = ↑L1 * (↑N + 1) * (((LO + 1e-28) * (↑L1 - ↑L0) + ↑L0 * HI) / ↑L1) - ↑L0 * (↑N + 1) * HI -/ field [(npos L1).ne']
  --> ⊢ Hom f.b.s (zs f.b.s (-1)) (f.A * diagonal (fv DD sgn) * f.Z)
  · have q (i j : Bt) := ((f_base h).2.2.2 i i.2).2.2.2 j j.2
    --> q : ∀ (i j : Bt), Mx (iQ + 0) ↑i ↑j * sgn ↑j = sgn ↑i * Mx (iQ + 0) ↑i ↑j ∧ -(Mx (iR + 0) ↑i ↑j * sgn ↑j) = sgn ↑i * Mx (iR + 0) ↑i ↑j
    have : Hom s0 (zs s0 (-1)) (diagonal (fv DD sgn)) := by constructor <;> ext i j <;> simp [zs]; /-> i j : Bt  ⊢ s0.Q i j * fv DD sgn j = fv DD sgn i * s0.Q i j -/ exacts [(q i j).1, (q i j).2]
    simp [Hom, zs, neg_eq_iff_eq_neg] at this
    --> this : s0.Q * diagonal (fv DD sgn) = diagonal (fv DD sgn) * s0.Q ∧ s0.R * diagonal (fv DD sgn) = -(diagonal (fv DD sgn) * s0.R)
    have y (X : Sq DD) : f.Z * (f.A * X) = X := by rw [← mul_assoc, f.za, one_mul]
    simp [Hom, zs, f.sys, cj, damp, mul_sub, sub_mul, mul_assoc, y]; /-> ⊢ f.A * (s0.Q * (diagonal (fv DD sgn) * f.Z)) = f.A * (diagonal (fv DD sgn) * (s0.Q * f.Z)) ∧ -(f.A * (s0.R * (diagonal (fv DD sgn) * f.Z))) = f.A * (diagonal (fv DD sgn) * (s0.R * f.Z)) -/ simp [← mul_assoc s0.Q, ← mul_assoc s0.R, this, mul_assoc (diagonal _)]
  --> ⊢ f.A * diagonal (fv DD sgn) * f.Z * (f.A * diagonal (fv DD sgn) * f.Z) = 1
  · simp [← mul_assoc, mul_assoc _ f.Z f.A, f.za]; /-> ⊢ f.A * diagonal (fv DD sgn) * diagonal (fv DD sgn) * f.Z = 1 -/ simp +contextual [mul_assoc f.A (diagonal _), fv, sgn, f.az]
  --> s : ℝ;  p : 0 ≤ s
  --> ⊢ (min (rc 0) (rc 1) ≤ min (KV s) (KF s) ∧ min (KV s) (KF s) ≤ min (KV 0) (KF 0)) ∧ 2 / min (KV s) (KF s) + CC ≤ 0.999 * √(1 + s) ∧ (1 + s) * (rf (3 + 0) s + rc (3 + 0)) + kap * (min (KV s) (KF s) * (|√(1 + s) - KK (fv MO fun j => Vc vu2 j * (2 * Vc vm2 j)) (fv MO (Vc vm2)) om0 s| + 1e-30) ^ 2) ≤ √(1 + s)
  · obtain ⟨a, -, b⟩ := rat_all h p
    --> a : ∀ t < 2, 2 / (rf t s + rc t) + CC ≤ 0.999 * √(1 + s)
    --> b : ∀ (k : ℝ), 0 ≤ k → k ≤ rf 0 s + rc 0 → (1 + s) * (rf 3 s + rc 3) + kap * (k * (|√(1 + s) - ((1 + s) * rf 2 s + rc 2)| + 1e-30) ^ 2) ≤ √(1 + s)
    have x := min_le_min (k 0 two_pos s p).1 (k 1 one_lt_two s p).1
    --> x : min (rc 0) (rc 1) ≤ min (KK (fv (rn 0) (ru 0)) (fv (rn 0) (rm 0)) (rc 0) s) (KK (fv (rn 1) (ru 1)) (fv (rn 1) (rm 1)) (rc 1) s)
    simp only [← rf_eq h _ s] at a b
    --> a : ∀ t < 2, 2 / KK (fv (rn t) (ru t)) (fv (rn t) (rm t)) (rc t) s + CC ≤ 0.999 * √(1 + s)
    --> b : ∀ (k : ℝ), 0 ≤ k → k ≤ KK (fv (rn 0) (ru 0)) (fv (rn 0) (rm 0)) (rc 0) s → (1 + s) * KK (fv (rn 3) (ru 3)) (fv (rn 3) (rm 3)) (rc 3) s + … ≤ √(1 + s)
    refine ⟨⟨x, min_le_min (k 0 two_pos s p).2 (k 1 one_lt_two s p).2⟩, ?_, ?_⟩
    --> ⊢ 2 / min (KV s) (KF s) + CC ≤ 0.999 * √(1 + s)
    · exact min_rec' (2 / · + CC ≤ _) (a 0 two_pos) (a 1 one_lt_two)
    --> ⊢ (1 + s) * (rf (3 + 0) s + rc (3 + 0)) + kap * (min (KV s) (KF s) * (|√(1 + s) - KK (fv MO fun j => Vc vu2 j * (2 * Vc vm2 j)) (fv MO (Vc vm2)) om0 s| + 1e-30) ^ 2) ≤ √(1 + s)
    rw [KK_fv, show _ + om0 = (1 + s) * rf 2 s + rc 2 from ?_, ← rf_eq h]; /-> ⊢ (1 + s) * KK (fv (rn (3 + 0)) (ru (3 + 0))) (fv (rn (3 + 0)) (rm (3 + 0))) (rc (3 + 0)) s + kap * (min (KV s) (KF s) * (|√(1 + s) - ((1 + s) * rf 2 s + rc 2)| + 1e-30) ^ 2) ≤ √(1 + s) -/ exact b _ (c.le.trans x) (min_le_left ..)
    --> ⊢ ∑ j ∈ range MO, Vc vu2 j * (2 * Vc vm2 j) / (s + Vc vm2 j ^ 2) + om0 = (1 + s) * rf 2 s + rc 2
    simp [rf, rc, rn, ru, rm, mul_sum, add_sub, add_sub_right_comm, ← sum_sub_distrib]; refine sum_congr rfl fun j e => ?_
    --> j : ℕ;  e : j ∈ range MO
    --> ⊢ … = (1 + s) * (Vc vu2 j * (2 * Vc vm2 j) / (1 - Vc vm2 j ^ 2) / (s + Vc vm2 j ^ 2)) - Vc vu2 j * (2 * Vc vm2 j) / (1 - Vc vm2 j ^ 2)
    have := ((f_aut h).2.2.2.2.1 j (mem_range.1 e)).1; /-> this : 1 < Vc vm2 j -/ field [show 1 - Vc vm2 j ^ 2 ≠ 0 by nlinarith only [this]]
  --> ⊢ 0 < min (rc 0) (rc 1) ∧ 0 ≤ UU ∧ ↑L0 * UU ≤ 10 ∧ UU ≤ gA / 2 ∧ 0 < th0 ∧ 0 < th1 ∧ 0 < th2 ∧ 0 < kap ∧ th0 + th1 + th2 + kap⁻¹ ≤ 1 ∧ Flux / th0 + hc (wz ^ 2) * vb0 0 * xx 0 / th1 + ↑L0 * min (KV 0) (KF 0) / 2 / th2 * (√(pb 15 0 * 4 * pb 15 0 * 1.1 + 2 * ws) + √(hc (wz ^ 2) * vb1 0 * yy 0) + 1e-24 * √(xx 0) + 2 * |UU + eE|) ^ 2 + 1e-25 ≤ eH 0 - dH 0 + trV - dV 0 + UU
  obtain ⟨a1, a2, a3, a4, a5, a6, a7, a8, a9⟩ := f_up h
  --> a1 : 0 ≤ UU;  a2 : ↑L0 * UU ≤ 10;  a3 : UU ≤ gA / 2;  a4 : 0 < th0;  a5 : 0 < th1;  a6 : 0 < th2
  --> a7 : 0 < kap;  a8 : th0 + th1 + th2 + 1 / kap ≤ 1
  --> a9 : Flux / th0 + hC * vb0 0 * xx 0 / th1 + ↑L0 * K0 / 2 / th2 * (√(pb 15 0 * 4 * pb 15 0 * 1.1 + 2 * ws) + √(hC * vb1 0 * yy 0) + 1e-24 * √(xx 0) + 2 * |UU + eE|) ^ 2 + 1e-25 ≤ eH 0 - dH 0 + trV - dV 0 + UU
  refine ⟨c, a1, a2, a3, a4, a5, a6, a7, by rwa [← one_div], le_trans ?_ a9⟩
  --> ⊢ … ≤ Flux / th0 + hC * vb0 0 * xx 0 / th1 + ↑L0 * K0 / 2 / th2 * (√(pb 15 0 * 4 * pb 15 0 * 1.1 + 2 * ws) + √(hC * vb1 0 * yy 0) + 1e-24 * √(xx 0) + 2 * |UU + eE|) ^ 2 + 1e-25
  grw [min_le_left, KV, KK_fv]; /-> ⊢ … + ↑L0 * (∑ j ∈ range MV, Vc vu0 j / (0 + Vc vm0 j ^ 2) + c0) / 2 / th2 * … + 1e-25 ≤ … -/ rfl

end Phi
end
end

section -- P.Lower

theorem main : Facts → Lower (0.0027852555570515728) := fun h => le_trans (Phi.f_dec h).1 (Phi.bounds h).1

end
```

## Numerical facts for the upper bound

The proof assumes some finite numerical facts, as the proposition `Facts`, with their definitions in the namespace `Numerics`. They were checked in ball arithmetic by a generated program, which isn't shown.

Some assertions are random. `Passes d` says that those hold for a draw `d` of independent uniform numbers, whose law is `Chance.law`. Of them, `Facts` says only that they hold with probability above 10⁻⁹.

## Proof for the upper bound

What is the same as in the lower bound's proof, or nearly so, is left out.

```lean
-- Left out here: 1245 repetitive declarations (commandFins_, Mat, nsq, …, bounds).
section

theorem main : Facts → Upper (0.0027852555599728306) := fun h => le_trans (Phi.bounds h).2 (Phi.f_dec h).2

end
```
